# Optimal cost of a two-stage decentralised control problem: bounds proved in Lean

## Problem

In this case of Witsenhausen's problem, a state x is normal with mean 0 and variance 16. A first controller sees x and moves it to f(x), at a cost of (f(x) − x)²/16. A second controller sees only y = f(x) + z, where z is an independent standard normal, and makes an estimate g(y), at a cost of (f(x) − g(y))². The number is the infimum of the expected total cost over all measurable functions f and g.

## Result

The exact value is 0.234277334234787500411159785641152705251342738792647049446323726936152166332500… The proved lower and upper bounds agree to 303 decimal places. The gap is 9.4e-304 of its size.

## The claim in Lean 4

```lean
import Mathlib

namespace Problem

noncomputable section

open ProbabilityTheory in
/-- The second argument of `gaussianReal` is the variance. -/
def cost (f g : ℝ → ℝ) : ENNReal :=
  ∫⁻ x, ∫⁻ z, ENNReal.ofReal ((f x - x) ^ 2 / 16 + (f x - g (f x + z)) ^ 2)
    ∂gaussianReal 0 1 ∂gaussianReal 0 16

end

end Problem

noncomputable def value : ℝ :=
  (sInf {c | ∃ f g : ℝ → ℝ, Measurable f ∧ Measurable g ∧ c = Problem.cost f g}).toReal

def Lower (b : ℝ) : Prop := b ≤ value

def Upper (b : ℝ) : Prop := value ≤ b
```

## Numerical facts for the lower bound

The proof assumes some finite numerical facts, as the proposition `Facts`, with their definitions in the namespace `Numerics`. They were checked in ball arithmetic by a generated program, which isn't shown.

## Proof for the lower bound

Comments that start with `-->` or `/->` are Lean's own output: what is new in the first goal and its hypotheses before the next tactic, apart from very long entries. In them, … is a subterm that hasn't changed since that goal or hypothesis was last shown.

```lean
/-! Goes at the top of the final Solution.lean, outside any section. It only makes compiling and replaying faster. -/

namespace W.Shortcut
open Lean Parser.Tactic
open scoped NNReal ENNReal

/-- The context holds the proofs of all earlier `have`s, and each nested `by` would traverse them again. -/
local elab "hide_proofs" : tactic => do
  for g in (← Elab.Tactic.getGoals).take 1 do
    g.modifyLCtx (·.modifyLocalDecls fun
      | .ldecl i id n t _ true k => .cdecl i id n t .default k
      | d => d)

@[macro Lean.Parser.Tactic.tacticHave__] def haveAndHide : Macro := fun stx => do
  `(tactic| ($(⟨← _aux_Init_Tactics___macroRules_Lean_Parser_Tactic_tacticHave___1 stx⟩):tactic; hide_proofs))

-- Otherwise these are found by way of étale algebras and the like, and both kernels replay that theory.
instance (priority := high) : Module.IsTorsionFree ℝ ℝ := instIsTorsionFreeOfIsDomainOfNoZeroSMulDivisors
instance (priority := high) : Module.Free ℝ ℝ := .self ℝ
instance (priority := high) : FaithfulSMul ℝ ℝ := ⟨fun h => mul_right_cancel₀ one_ne_zero (h 1)⟩

local macro "shortcuts" ts:term,* : command => do
  return ⟨mkNullNode (← ts.getElems.mapM fun t => `(instance (priority := high) : $t := inferInstance))⟩

-- `gcongr`, `grw`, `simp` and `fun_prop` look for these again and again, at up to 40 ms a time.
shortcuts AddLeftMono ℝ, AddRightMono ℝ, AddLeftStrictMono ℝ, AddRightStrictMono ℝ,
  AddLeftReflectLE ℝ, AddRightReflectLE ℝ, AddLeftReflectLT ℝ, AddRightReflectLT ℝ,
  AddLeftMono ℕ, AddRightMono ℕ, AddLeftStrictMono ℕ, AddRightStrictMono ℕ,
  AddLeftReflectLE ℕ, AddRightReflectLE ℕ, AddLeftReflectLT ℕ, AddRightReflectLT ℕ,
  AddRightMono ℤ, AddLeftStrictMono ℤ, AddRightStrictMono ℤ,
  AddLeftReflectLE ℤ, AddRightReflectLE ℤ, AddLeftReflectLT ℤ, AddRightReflectLT ℤ, CharZero ℤ,
  PosMulMono ℝ, MulPosMono ℝ, PosMulStrictMono ℝ, MulPosStrictMono ℝ,
  PosMulReflectLE ℝ, MulPosReflectLE ℝ, PosMulReflectLT ℝ, MulPosReflectLT ℝ,
  CharZero ℝ, NeZero (1 : ℝ), OrderedSub ℝ, ExistsAddOfLE ℝ, NoZeroDivisors ℝ,
  IsLeftCancelAdd ℝ, IsRightCancelAdd ℝ, IsLeftCancelMulZero ℝ, IsRightCancelMulZero ℝ,
  IsTopologicalRing ℝ, IsTopologicalAddGroup ℝ, SeparatelyContinuousAdd ℝ, SeparatelyContinuousMul ℝ,
  ContinuousAdd ℝ, ContinuousSub ℝ, ContinuousNeg ℝ, ContinuousMul ℝ, ContinuousInv₀ ℝ,
  ContinuousSMul ℝ ℝ, ContinuousConstSMul ℝ ℝ, T2Space ℝ, OrderClosedTopology ℝ, ClosedIicTopology ℝ, ClosedIciTopology ℝ,
  MeasurableAdd ℝ, MeasurableSub ℝ, MeasurableNeg ℝ, MeasurableMul ℝ, MeasurableInv ℝ, MeasurableDiv ℝ,
  MeasurableAdd₂ ℝ, MeasurableSub₂ ℝ, MeasurableMul₂ ℝ, MeasurableDiv₂ ℝ, MeasurablePow ℝ ℕ,
  MeasureTheory.SFinite (α := ℝ) MeasureTheory.volume, MeasureTheory.IsLocallyFiniteMeasure (α := ℝ) MeasureTheory.volume,
  MulLeftMono ℕ, MulRightMono ℕ, MulLeftMono ℝ≥0, MulRightMono ℝ≥0, MulLeftMono ℝ≥0∞, MulRightMono ℝ≥0∞

end W.Shortcut

-- Multiplication on ℝ is not monotone. Without these, the search finds that out at once.
attribute [-instance] CanonicallyOrderedMul.toMulLeftMono CanonicallyOrderedAdd.toMulLeftMono CanonicallyOrderedAdd.toMulRightMono
  IdemSemiring.toMulLeftMono IdemSemiring.toMulRightMono IdemSemiring.toCanonicallyOrderedAdd
  IsOrderedMonoid.toMulLeftMono IsOrderedMonoid.toMulRightMono covariant_swap_mul_of_covariant_mul
  Quantale.instMulLeftMono Quantale.instMulRightMono AddQuantale.instAddLeftMono AddQuantale.instAddRightMono
  IsOrderedCancelMonoid.toIsOrderedMonoid IsOrderedCancelMonoid.toMulLeftReflectLE IsOrderedCancelMonoid.toMulLeftReflectLT

section -- W.Defs


/-! Definitions shared by all components. See ./PLAN.md. Owner: lead (do not edit; everything depends on it). -/

namespace W

noncomputable section

/-- The standard normal density. -/
def phi (z : ℝ) : ℝ := Real.exp (-z ^ 2 / 2) / Real.sqrt (2 * Real.pi)

/-- The density of the state. -/
def pX (x : ℝ) : ℝ := phi (x / 4) / 4

/-- The second controller's expected cost `h(u)` when the first moves to `u`. -/
def risk (g : ℝ → ℝ) (u : ℝ) : ℝ := ∫ z, phi z * (g (u + z) - u) ^ 2

/-- The derivative of `risk g`. -/
def risk' (g : ℝ → ℝ) (u : ℝ) : ℝ := ∫ z, phi z * ((g (u + z) - u) ^ 2 * z - 2 * (g (u + z) - u))

/-- The cost, as a real number. -/
def J (f g : ℝ → ℝ) : ℝ := ∫ x, pX x * ((f x - x) ^ 2 / 16 + risk g (f x))

/-- Measurable, with at most linear growth. -/
def Lin (f : ℝ → ℝ) : Prop := Measurable f ∧ ∃ C, ∀ x, |f x| ≤ C * (1 + |x|)

/-- A global minimiser, in its best version. -/
structure Sol (f g : ℝ → ℝ) : Prop where
  f_mono : Monotone f
  g_mono : Monotone g
  f_lin : Lin f
  g_lin : Lin g
  f_best : ∀ x u, (f x - x) ^ 2 / 16 + risk g (f x) ≤ (u - x) ^ 2 / 16 + risk g u
  g_best : ∀ y, ∫ x, pX x * (phi (y - f x) * (f x - g y)) = 0
  J_eq : J f g = value

/-- `risk`, with the observation cut off to `[yL, yR]`. -/
def riskT (yL yR : ℝ) (g : ℝ → ℝ) (u : ℝ) : ℝ := ∫ y in yL..yR, phi (y - u) * (u - g y) ^ 2

/-- The derivative of `riskT yL yR g`. -/
def riskT' (yL yR : ℝ) (g : ℝ → ℝ) (u : ℝ) : ℝ :=
  ∫ y in yL..yR, phi (y - u) * ((y - u) * (u - g y) ^ 2 + 2 * (u - g y))

/-- The cost, cut off to `x ∈ [xL, xR]` and `y ∈ [yL, yR]`. -/
def JT (xL xR yL yR : ℝ) (f g : ℝ → ℝ) : ℝ :=
  ∫ x in xL..xR, pX x * ((f x - x) ^ 2 / 16 + riskT yL yR g (f x))

/-- The linear functional that measures the nearly flat direction, a shift of the staircase. -/
def pin (f : ℝ → ℝ) : ℝ := ∫ x in (1 / 4 : ℝ)..(11 / 4), pX x * f x

/-- A reference staircase: for `i < n`, it is `F i` on `[T i, T (i + 1)]`. -/
structure Ref where
  n : ℕ
  T : ℕ → ℝ
  F : ℕ → ℝ → ℝ
  yL : ℝ
  yR : ℝ

namespace Ref

def mom (R : Ref) (k : ℕ) (y : ℝ) : ℝ :=
  ∑ i ∈ Finset.range R.n, ∫ x in R.T i..R.T (i + 1), pX x * (phi (y - R.F i x) * R.F i x ^ k)

/-- The reference's exact posterior mean. -/
def g (R : Ref) (y : ℝ) : ℝ := R.mom 1 y / R.mom 0 y

/-- The cost of `x` on branch `i`. -/
def V (R : Ref) (i : ℕ) (x : ℝ) : ℝ := (R.F i x - x) ^ 2 / 16 + riskT R.yL R.yR R.g (R.F i x)

/-- The reference's cut-off cost. -/
def val (R : Ref) : ℝ := ∑ i ∈ Finset.range R.n, ∫ x in R.T i..R.T (i + 1), pX x * R.V i x

/-- The residual of the first-order condition at `x` on branch `i`. -/
def res (R : Ref) (i : ℕ) (x : ℝ) : ℝ := (R.F i x - x) / 8 + riskT' R.yL R.yR R.g (R.F i x)

/-- The squared norm of the reference's residuals. -/
def res2 (R : Ref) : ℝ :=
  (∑ i ∈ Finset.range R.n, ∫ x in R.T i..R.T (i + 1), pX x * R.res i x ^ 2) +
    ∑ i ∈ Finset.range (R.n - 1), pX (R.T (i + 1)) *
      (R.res i (R.T (i + 1)) ^ 2 + R.res (i + 1) (R.T (i + 1)) ^ 2 +
        (R.V i (R.T (i + 1)) - R.V (i + 1) (R.T (i + 1))) ^ 2)

end Ref

/-- On `[x0, x1]`, `f` is in `[lo, hi]` but not in `(ga, gb)`. There is no gap if `gb ≤ ga`. -/
def InBox (f : ℝ → ℝ) (x0 x1 lo hi ga gb : ℝ) : Prop :=
  ∀ x, x0 ≤ x → x ≤ x1 → lo ≤ f x ∧ f x ≤ hi ∧ (f x ≤ ga ∨ gb ≤ f x)

/-- What the local analysis hands to the global search: for each entry `o < count`, if `f` is in the
entry's `nb o` boxes and `pin f` is in its range, then `f` crosses the level `con o c 2` between
`con o c 0` and `con o c 1`, for each `c < nc o`. An entry with `nc o = 0` concludes `False`. -/
def Oracle (count : ℕ) (nb : ℕ → ℕ) (box : ℕ → ℕ → ℕ → ℝ) (P : ℕ → ℕ → ℝ) (nc : ℕ → ℕ)
    (con : ℕ → ℕ → ℕ → ℝ) (f : ℝ → ℝ) : Prop :=
  ∀ o < count,
    (∀ j < nb o, InBox f (box o j 0) (box o j 1) (box o j 2) (box o j 3) (box o j 4) (box o j 5)) →
    P o 0 ≤ pin f → pin f ≤ P o 1 →
    0 < nc o ∧ ∀ c < nc o, f (con o c 0) ≤ con o c 2 ∧ con o c 2 ≤ f (con o c 1)

end

end W

end

section -- Ex.Tame


/-! Two `fun_prop` predicates that settle all integrability side conditions.
* `Tame f`: measurable, with polynomial growth. For integrals over `ℝ` against `phi` or `pX`.
* `LocB f`: measurable, and bounded on bounded sets. For integrals over intervals. -/

namespace W

open MeasureTheory Set

section General

variable {E F G : Type*} [NormedAddCommGroup E] [MeasurableSpace E]
  [NormedAddCommGroup F] [MeasurableSpace F] [NormedAddCommGroup G] [MeasurableSpace G]

/-- Measurable, with polynomial growth. Prove it with `fun_prop`. -/
@[fun_prop] structure Tame (f : E → F) : Prop where
  measurable : Measurable f
  bound : ∃ n : ℕ, ∀ x, ‖f x‖ ≤ (2 + ‖x‖) ^ n

/-- Measurable, and bounded on bounded sets. Prove it with `fun_prop`. -/
@[fun_prop] structure LocB (f : E → F) : Prop where
  measurable : Measurable f
  bound : ∀ r, ∃ C, ∀ x, ‖x‖ ≤ r → ‖f x‖ ≤ C

theorem tame_pow_le {a : ℝ} (ha : 0 ≤ a) {m n : ℕ} (h : m ≤ n) : (2 + a) ^ m ≤ (2 + a) ^ n :=
  pow_le_pow_right₀ (by linarith) h

theorem tame_pow_add {a : ℝ} (ha : 0 ≤ a) (m n : ℕ) : (2 + a) ^ m + (2 + a) ^ n ≤ (2 + a) ^ (m + n + 1) := by
  have h1 := tame_pow_le ha (Nat.le_add_right m n)
  --> h1 : (2 + a) ^ m ≤ (2 + a) ^ (m + n)
  have h2 := tame_pow_le ha (Nat.le_add_left n m)
  --> h2 : (2 + a) ^ n ≤ (2 + a) ^ (m + n)
  have h3 : 0 ≤ (2 + a) ^ (m + n) * a := by positivity
  rw [pow_succ]; /-> ⊢ (2 + a) ^ m + (2 + a) ^ n ≤ (2 + a) ^ (m + n) * (2 + a) -/ linarith

@[fun_prop] theorem tame_id : Tame fun x : E => x := ⟨measurable_id, 1, fun x => by simp⟩

@[fun_prop] theorem tame_const (c : F) : Tame fun _ : E => c := by
  obtain ⟨n, hn⟩ := pow_unbounded_of_one_lt ‖c‖ (one_lt_two (α := ℝ))
  --> n : ℕ;  hn : ‖c‖ < 2 ^ n
  exact ⟨measurable_const, n, fun x => hn.le.trans (by gcongr; /-> x : E  ⊢ 2 ≤ 2 + ‖x‖ -/ simp)⟩

@[fun_prop] theorem Tame.comp {f : F → G} {g : E → F} (hf : Tame f) (hg : Tame g) : Tame fun x => f (g x) := by
  obtain ⟨m, hm⟩ := hf.bound
  --> m : ℕ;  hm : ∀ (x : F), ‖f x‖ ≤ (2 + ‖x‖) ^ m
  obtain ⟨n, hn⟩ := hg.bound
  --> n : ℕ;  hn : ∀ (x : E), ‖g x‖ ≤ (2 + ‖x‖) ^ n
  refine ⟨hf.1.comp hg.1, (1 + n + 1) * m, fun x => (hm _).trans ?_⟩
  --> x : E  ⊢ (2 + ‖g x‖) ^ m ≤ (2 + ‖x‖) ^ ((1 + n + 1) * m)
  rw [pow_mul]; gcongr
  --> ⊢ 2 + ‖g x‖ ≤ (2 + ‖x‖) ^ (1 + n + 1)
  linarith [tame_pow_add (norm_nonneg x) 1 n, hn x, norm_nonneg x, pow_one (2 + ‖x‖)]

theorem Tame.mono {f : E → F} {g : E → G} (hg : Tame g) (hf : Measurable f) (h : ∀ x, ‖f x‖ ≤ ‖g x‖) : Tame f :=
  ⟨hf, hg.bound.imp fun _ hn x => (h x).trans (hn x)⟩

theorem Tame.of_le {f g : E → ℝ} (hg : Tame g) (hf : Measurable f) (h : ∀ x, |f x| ≤ g x) : Tame f :=
  hg.mono hf fun x => (h x).trans (le_abs_self _)

theorem Tame.of_bounded {f : E → ℝ} (hf : Measurable f) (C : ℝ) (h : ∀ x, |f x| ≤ C) : Tame f :=
  (tame_const C).of_le hf h

theorem Tame.of_le_add {H : Type*} [NormedAddCommGroup H] [MeasurableSpace H] {f : E → F} {g : E → G} {k : E → H}
    (hf : Tame f) (hg : Tame g) (hk : Measurable k) (h : ∀ x, ‖k x‖ ≤ ‖f x‖ + ‖g x‖) : Tame k := by
  obtain ⟨m, hm⟩ := hf.bound
  --> m : ℕ;  hm : ∀ (x : E), ‖f x‖ ≤ (2 + ‖x‖) ^ m
  obtain ⟨n, hn⟩ := hg.bound
  --> n : ℕ;  hn : ∀ (x : E), ‖g x‖ ≤ (2 + ‖x‖) ^ n
  exact ⟨hk, m + n + 1, fun x => by linarith [tame_pow_add (norm_nonneg x) m n, hm x, hn x, h x]⟩

@[fun_prop] theorem Tame.prodMk {f : E → F} {g : E → G} (hf : Tame f) (hg : Tame g) : Tame fun x => (f x, g x) :=
  hf.of_le_add hg (hf.1.prodMk hg.1) fun x => by simp

@[fun_prop] theorem Tame.fst {f : E → F × G} (hf : Tame f) : Tame fun x => (f x).1 :=
  hf.mono hf.1.fst fun _ => norm_fst_le _

@[fun_prop] theorem Tame.snd {f : E → F × G} (hf : Tame f) : Tame fun x => (f x).2 :=
  hf.mono hf.1.snd fun _ => norm_snd_le _

@[fun_prop] theorem locB_id : LocB fun x : E => x := ⟨measurable_id, fun r => ⟨r, fun _ h => h⟩⟩

@[fun_prop] theorem locB_const (c : F) : LocB fun _ : E => c := ⟨measurable_const, fun _ => ⟨_, fun _ _ => le_rfl⟩⟩

@[fun_prop] theorem LocB.comp {f : F → G} {g : E → F} (hf : LocB f) (hg : LocB g) : LocB fun x => f (g x) := by
  refine ⟨hf.1.comp hg.1, fun r => ?_⟩
  --> r : ℝ  ⊢ ∃ C, ∀ (x : E), ‖x‖ ≤ r → ‖f (g x)‖ ≤ C
  obtain ⟨C, hC⟩ := hg.bound r
  --> C : ℝ;  hC : ∀ (x : E), ‖x‖ ≤ r → ‖g x‖ ≤ C
  exact (hf.bound C).imp fun _ h x hx => h _ (hC x hx)

theorem LocB.mono {f : E → F} {g : E → G} (hg : LocB g) (hf : Measurable f) (h : ∀ x, ‖f x‖ ≤ ‖g x‖) : LocB f :=
  ⟨hf, fun r => (hg.bound r).imp fun _ hn x hx => (h x).trans (hn x hx)⟩

theorem LocB.of_le {f g : E → ℝ} (hg : LocB g) (hf : Measurable f) (h : ∀ x, |f x| ≤ g x) : LocB f :=
  hg.mono hf fun x => (h x).trans (le_abs_self _)

theorem LocB.of_bounded {f : E → ℝ} (hf : Measurable f) (C : ℝ) (h : ∀ x, |f x| ≤ C) : LocB f :=
  (locB_const C).of_le hf h

theorem LocB.of_le_add {H : Type*} [NormedAddCommGroup H] [MeasurableSpace H] {f : E → F} {g : E → G} {k : E → H}
    (hf : LocB f) (hg : LocB g) (hk : Measurable k) (h : ∀ x, ‖k x‖ ≤ ‖f x‖ + ‖g x‖) : LocB k := by
  refine ⟨hk, fun r => ?_⟩
  --> r : ℝ  ⊢ ∃ C, ∀ (x : E), ‖x‖ ≤ r → ‖k x‖ ≤ C
  obtain ⟨m, hm⟩ := hf.bound r
  --> m : ℝ;  hm : ∀ (x : E), ‖x‖ ≤ r → ‖f x‖ ≤ m
  obtain ⟨n, hn⟩ := hg.bound r
  --> n : ℝ;  hn : ∀ (x : E), ‖x‖ ≤ r → ‖g x‖ ≤ n
  exact ⟨m + n, fun x hx => by linarith [hm x hx, hn x hx, h x]⟩

@[fun_prop] theorem LocB.prodMk {f : E → F} {g : E → G} (hf : LocB f) (hg : LocB g) : LocB fun x => (f x, g x) :=
  hf.of_le_add hg (hf.1.prodMk hg.1) fun x => by simp

@[fun_prop] theorem LocB.fst {f : E → F × G} (hf : LocB f) : LocB fun x => (f x).1 :=
  hf.mono hf.1.fst fun _ => norm_fst_le _

@[fun_prop] theorem LocB.snd {f : E → F × G} (hf : LocB f) : LocB fun x => (f x).2 :=
  hf.mono hf.1.snd fun _ => norm_snd_le _

@[fun_prop] theorem Tame.locB {f : E → F} (hf : Tame f) : LocB f := by
  obtain ⟨n, hn⟩ := hf.bound
  --> n : ℕ;  hn : ∀ (x : E), ‖f x‖ ≤ (2 + ‖x‖) ^ n
  exact ⟨hf.1, fun r => ⟨(2 + r) ^ n, fun x hx => (hn x).trans (by gcongr)⟩⟩

@[fun_prop] theorem _root_.Continuous.locB [ProperSpace E] [OpensMeasurableSpace E] [BorelSpace F] {f : E → F}
    (hf : Continuous f) : LocB f :=
  ⟨hf.measurable, fun r => ((isCompact_closedBall (0 : E) r).exists_bound_of_continuousOn hf.continuousOn).imp
    fun _ h x hx => h x (by simpa using hx)⟩

variable {f g : E → ℝ}

@[fun_prop] theorem Tame.add (hf : Tame f) (hg : Tame g) : Tame fun x => f x + g x :=
  hf.of_le_add hg (hf.1.add hg.1) fun _ => norm_add_le _ _

@[fun_prop] theorem Tame.sub (hf : Tame f) (hg : Tame g) : Tame fun x => f x - g x :=
  hf.of_le_add hg (hf.1.sub hg.1) fun _ => norm_sub_le _ _

@[fun_prop] theorem Tame.neg (hf : Tame f) : Tame fun x => -f x := hf.mono hf.1.neg fun _ => by simp

@[fun_prop] theorem Tame.abs (hf : Tame f) : Tame fun x => |f x| := hf.mono hf.1.abs fun _ => by simp

@[fun_prop] theorem Tame.mul (hf : Tame f) (hg : Tame g) : Tame fun x => f x * g x := by
  obtain ⟨m, hm⟩ := hf.bound
  --> m : ℕ;  hm : ∀ (x : E), ‖f x‖ ≤ (2 + ‖x‖) ^ m
  obtain ⟨n, hn⟩ := hg.bound
  --> n : ℕ;  hn : ∀ (x : E), ‖g x‖ ≤ (2 + ‖x‖) ^ n
  exact ⟨hf.1.mul hg.1, m + n, fun x => by rw [norm_mul, pow_add]; gcongr; /-> x : E  ⊢ ‖f x‖ ≤ (2 + ‖x‖) ^ m -/ exacts [hm x, hn x]⟩

@[fun_prop] theorem Tame.div_const (hf : Tame f) (c : ℝ) : Tame fun x => f x / c := hf.mul (tame_const c⁻¹)

@[fun_prop] theorem Tame.pow (hf : Tame f) (n : ℕ) : Tame fun x => f x ^ n := by
  induction n with
  --> ⊢ Tame fun x => f x ^ 0
  | zero => simpa using tame_const (1 : ℝ)
  --> ih : Tame fun x => f x ^ n  ⊢ Tame fun x => f x ^ (n + 1)
  | succ n ih => simpa [pow_succ] using ih.mul hf

theorem Tame.ite {p : E → Prop} [DecidablePred p] (hp : MeasurableSet {x | p x}) (hf : Tame f) (hg : Tame g) :
    Tame fun x => if p x then f x else g x :=
  hf.of_le_add hg (hf.1.ite hp hg.1) fun _ => by split_ifs <;> simp

@[fun_prop] theorem Tame.max (hf : Tame f) (hg : Tame g) : Tame fun x => max (f x) (g x) := by
  simpa only [max_def] using hg.ite (measurableSet_le hf.1 hg.1) hf

@[fun_prop] theorem Tame.min (hf : Tame f) (hg : Tame g) : Tame fun x => min (f x) (g x) := by
  simpa only [min_def] using hf.ite (measurableSet_le hf.1 hg.1) hg

@[fun_prop] theorem Tame.sum {ι : Type*} (s : Finset ι) {f : ι → E → ℝ} (hf : ∀ i ∈ s, Tame (f i)) :
    Tame fun x => ∑ i ∈ s, f i x := by
  simpa only [Finset.sum_fn] using Finset.sum_induction f Tame (fun _ _ => Tame.add) (tame_const 0) hf

theorem Tame.indicator {s : Set E} (hf : Tame f) (hs : MeasurableSet s) : Tame (s.indicator f) :=
  hf.mono (hf.1.indicator hs) fun _ => norm_indicator_le_norm_self _ _

theorem LocB.comp₂ {k : ℝ → ℝ → ℝ} (hk : Continuous fun p : ℝ × ℝ => k p.1 p.2) (hf : LocB f) (hg : LocB g) :
    LocB fun x => k (f x) (g x) := hk.locB.comp (hf.prodMk hg)

@[fun_prop] theorem LocB.add (hf : LocB f) (hg : LocB g) : LocB fun x => f x + g x := .comp₂ (by fun_prop) hf hg
@[fun_prop] theorem LocB.sub (hf : LocB f) (hg : LocB g) : LocB fun x => f x - g x := .comp₂ (by fun_prop) hf hg
@[fun_prop] theorem LocB.mul (hf : LocB f) (hg : LocB g) : LocB fun x => f x * g x := .comp₂ (by fun_prop) hf hg
@[fun_prop] theorem LocB.max (hf : LocB f) (hg : LocB g) : LocB fun x => max (f x) (g x) := .comp₂ (by fun_prop) hf hg
@[fun_prop] theorem LocB.min (hf : LocB f) (hg : LocB g) : LocB fun x => min (f x) (g x) := .comp₂ (by fun_prop) hf hg
@[fun_prop] theorem LocB.neg (hf : LocB f) : LocB fun x => -f x := continuous_neg.locB.comp hf
@[fun_prop] theorem LocB.abs (hf : LocB f) : LocB fun x => |f x| := continuous_abs.locB.comp hf
@[fun_prop] theorem LocB.exp (hf : LocB f) : LocB fun x => Real.exp (f x) := Real.continuous_exp.locB.comp hf
@[fun_prop] theorem LocB.sqrt (hf : LocB f) : LocB fun x => Real.sqrt (f x) := Real.continuous_sqrt.locB.comp hf
@[fun_prop] theorem LocB.pow (hf : LocB f) (n : ℕ) : LocB fun x => f x ^ n := (continuous_pow n).locB.comp hf
@[fun_prop] theorem LocB.div_const (hf : LocB f) (c : ℝ) : LocB fun x => f x / c := hf.mul (locB_const c⁻¹)

theorem LocB.ite {p : E → Prop} [DecidablePred p] (hp : MeasurableSet {x | p x}) (hf : LocB f) (hg : LocB g) :
    LocB fun x => if p x then f x else g x :=
  hf.of_le_add hg (hf.1.ite hp hg.1) fun _ => by split_ifs <;> simp

@[fun_prop] theorem LocB.sum {ι : Type*} (s : Finset ι) {f : ι → E → ℝ} (hf : ∀ i ∈ s, LocB (f i)) :
    LocB fun x => ∑ i ∈ s, f i x := by
  simpa only [Finset.sum_fn] using Finset.sum_induction f LocB (fun _ _ => LocB.add) (locB_const 0) hf

theorem LocB.indicator {s : Set E} (hf : LocB f) (hs : MeasurableSet s) : LocB (s.indicator f) :=
  hf.mono (hf.1.indicator hs) fun _ => norm_indicator_le_norm_self _ _

variable {a b : E → ℝ}

@[fun_prop] theorem Tame.ite_le (ha : Tame a) (hb : Tame b) (hf : Tame f) (hg : Tame g) :
    Tame fun x => if a x ≤ b x then f x else g x := .ite (measurableSet_le ha.1 hb.1) hf hg
@[fun_prop] theorem Tame.ite_lt (ha : Tame a) (hb : Tame b) (hf : Tame f) (hg : Tame g) :
    Tame fun x => if a x < b x then f x else g x := .ite (measurableSet_lt ha.1 hb.1) hf hg
@[fun_prop] theorem LocB.ite_le (ha : LocB a) (hb : LocB b) (hf : LocB f) (hg : LocB g) :
    LocB fun x => if a x ≤ b x then f x else g x := .ite (measurableSet_le ha.1 hb.1) hf hg
@[fun_prop] theorem LocB.ite_lt (ha : LocB a) (hb : LocB b) (hf : LocB f) (hg : LocB g) :
    LocB fun x => if a x < b x then f x else g x := .ite (measurableSet_lt ha.1 hb.1) hf hg

theorem LocB.bounded (hf : LocB f) {s : Set E} (hs : Bornology.IsBounded s) : ∃ C, ∀ x ∈ s, |f x| ≤ C := by
  obtain ⟨r, hr⟩ := hs.exists_norm_le
  --> r : ℝ;  hr : ∀ x ∈ s, ‖x‖ ≤ r
  exact (hf.bound r).imp fun _ h x hx => h x (hr x hx)

theorem LocB.integrableOn [ProperSpace E] [OpensMeasurableSpace E] {μ : Measure E} [IsFiniteMeasureOnCompacts μ]
    (hf : LocB f) {s : Set E} (hs : Bornology.IsBounded s) : IntegrableOn f s μ := by
  obtain ⟨C, hC⟩ := hf.bounded hs.closure
  --> C : ℝ;  hC : ∀ x ∈ closure s, |f x| ≤ C
  exact (Measure.integrableOn_of_bounded hs.closure.measure_lt_top.ne hf.1.aestronglyMeasurable
    (ae_restrict_of_forall_mem measurableSet_closure hC)).mono_set subset_closure

end General

section Line

variable {f g : ℝ → ℝ}

attribute [fun_prop] Lin

theorem Lin.measurable (hf : Lin f) : Measurable f := hf.1

@[fun_prop] theorem Lin.tame (hf : Lin f) : Tame f := by
  obtain ⟨hm, C, hC⟩ := hf
  --> hm : Measurable f;  C : ℝ;  hC : ∀ (x : ℝ), |f x| ≤ C * (1 + |x|)
  exact .of_le (by fun_prop) hm hC

@[fun_prop] theorem Lin.locB (hf : Lin f) : LocB f := hf.tame.locB

theorem Lin.bound (hf : Lin f) : ∃ C, 0 ≤ C ∧ ∀ x, |f x| ≤ C * (1 + |x|) := by
  obtain ⟨-, C, hC⟩ := hf
  --> C : ℝ;  hC : ∀ (x : ℝ), |f x| ≤ C * (1 + |x|)
  exact ⟨C, by simpa using (abs_nonneg _).trans (hC 0), hC⟩

theorem Lin.of_le (hf : Measurable f) (A B : ℝ) (h : ∀ x, |f x| ≤ A + B * |x|) : Lin f := by
  refine ⟨hf, |A| + |B|, fun x => (h x).trans ?_⟩
  --> x : ℝ  ⊢ A + B * |x| ≤ (|A| + |B|) * (1 + |x|)
  nlinarith [le_abs_self A, le_abs_self B, abs_nonneg x, abs_nonneg A, abs_nonneg B]

theorem Lin.of_bounded (hf : Measurable f) (C : ℝ) (h : ∀ x, |f x| ≤ C) : Lin f :=
  .of_le hf C 0 (by simpa using h)

theorem Lin.ite {p : ℝ → Prop} [DecidablePred p] (hp : MeasurableSet {x | p x}) (hf : Lin f) (hg : Lin g) :
    Lin fun x => if p x then f x else g x := by
  obtain ⟨A, A0, hA⟩ := hf.bound
  --> A : ℝ;  A0 : 0 ≤ A;  hA : ∀ (x : ℝ), |f x| ≤ A * (1 + |x|)
  obtain ⟨B, B0, hB⟩ := hg.bound
  --> B : ℝ;  B0 : 0 ≤ B;  hB : ∀ (x : ℝ), |g x| ≤ B * (1 + |x|)
  refine ⟨hf.1.ite hp hg.1, A + B, fun x => ?_⟩
  --> x : ℝ  ⊢ |(fun x => if p x then f x else g x) x| ≤ (A + B) * (1 + |x|)
  beta_reduce; split_ifs
  --> h✝ : p x  ⊢ |f x| ≤ (A + B) * (1 + |x|)
  exacts [(hA x).trans (by gcongr; linarith), (hB x).trans (by gcongr; /-> h✝ : ¬p x  ⊢ B ≤ A + B -/ linarith)]

theorem Lin.mirror (hf : Lin f) : Lin fun x => -f (-x) :=
  ⟨(hf.1.comp measurable_neg).neg, hf.2.imp fun _ h x => by simpa using h (-x)⟩

/-- A locally bounded function, continued by constants outside `[a, b]`. -/
theorem LocB.lin_clamp (hf : LocB f) (a b : ℝ) : Lin fun x => f (Max.max a (Min.min b x)) := by
  obtain ⟨C, hC⟩ := hf.bounded (Metric.isBounded_Icc a (Max.max a b))
  --> C : ℝ;  hC : ∀ x ∈ Icc a (Max.max a b), |f x| ≤ C
  exact .of_bounded (hf.1.comp (by fun_prop)) C fun x => hC _ ⟨le_max_left _ _, max_le_max le_rfl (min_le_left _ _)⟩

theorem _root_.Monotone.locB (hf : Monotone f) : LocB f :=
  ⟨hf.measurable, fun r => ⟨_, fun _ hx => abs_le_max_abs_abs (hf (abs_le.1 hx).1) (hf (abs_le.1 hx).2)⟩⟩

theorem LocB.intervalIntegrable (hf : LocB f) {a b : ℝ} : IntervalIntegrable f volume a b :=
  (hf.integrableOn isCompact_uIcc.isBounded).intervalIntegrable

theorem isBounded_uIoc (a b : ℝ) : Bornology.IsBounded (uIoc a b) := Metric.isBounded_Ioc _ _

@[fun_prop] theorem LocB.intervalIntegral {E : Type*} [NormedAddCommGroup E] [MeasurableSpace E] {F : E → ℝ → ℝ}
    (hF : LocB fun p : E × ℝ => F p.1 p.2) (a b : ℝ) : LocB fun x => ∫ y in a..b, F x y := by
  refine ⟨(hF.1.stronglyMeasurable.integral_prod_right'.sub hF.1.stronglyMeasurable.integral_prod_right').measurable,
    fun r => ?_⟩
  --> r : ℝ  ⊢ ∃ C, ∀ (x : E), ‖x‖ ≤ r → ‖∫ (y : ℝ) in a..b, F x y‖ ≤ C
  obtain ⟨C, hC⟩ := hF.bounded ((Metric.isBounded_closedBall (x := (0 : E)) (r := r)).prod (isBounded_uIoc a b))
  --> C : ℝ;  hC : ∀ x ∈ Metric.closedBall 0 r ×ˢ uIoc a b, |F x.1 x.2| ≤ C
  exact ⟨_, fun x hx => intervalIntegral.norm_integral_le_of_norm_le_const fun y hy => hC (x, y) ⟨by simpa using hx, hy⟩⟩

/-- Fubini on a product of bounded sets. -/
theorem LocB.swap_set {F : ℝ → ℝ → ℝ} (hF : LocB fun p : ℝ × ℝ => F p.1 p.2) {s t : Set ℝ}
    (hs : Bornology.IsBounded s) (ht : Bornology.IsBounded t) :
    ∫ x in s, ∫ y in t, F x y = ∫ y in t, ∫ x in s, F x y := by
  apply integral_integral_swap
  --> ⊢ Integrable (Function.uncurry F) ((volume.restrict s).prod (volume.restrict t))
  rw [Measure.prod_restrict]
  --> ⊢ Integrable (Function.uncurry F) ((volume.prod volume).restrict (s ×ˢ t))
  exact hF.integrableOn (hs.prod ht)

/-- Fubini on a rectangle. -/
theorem LocB.swap {F : ℝ → ℝ → ℝ} (hF : LocB fun p : ℝ × ℝ => F p.1 p.2) (a b c d : ℝ) :
    ∫ x in a..b, ∫ y in c..d, F x y = ∫ y in c..d, ∫ x in a..b, F x y := by
  simp only [intervalIntegral.intervalIntegral_eq_integral_uIoc, smul_eq_mul, integral_const_mul]
  --> ⊢ (if a ≤ b then 1 else -1) * ((if c ≤ d then 1 else -1) * ∫ (a : ℝ) in uIoc a b, ∫ (y : ℝ) in uIoc c d, F a y ∂volume ∂volume) = (if c ≤ d then 1 else -1) * ((if a ≤ b then 1 else -1) * ∫ (a_1 : ℝ) in uIoc c d, ∫ (x : ℝ) in uIoc a b, F x a_1 ∂volume ∂volume)
  rw [hF.swap_set (isBounded_uIoc a b) (isBounded_uIoc c d)]; /-> ⊢ (if a ≤ b then 1 else -1) * ((if c ≤ d then 1 else -1) * ∫ (y : ℝ) in uIoc c d, ∫ (x : ℝ) in uIoc a b, F x y) = … -/ ring

/-- A parametric integral is continuous if the integrand is continuous in the parameter. -/
theorem LocB.continuous_integral {F : ℝ → ℝ → ℝ} (hF : LocB fun p : ℝ × ℝ => F p.1 p.2)
    (hc : ∀ y, Continuous fun x => F x y) (a b : ℝ) : Continuous fun x => ∫ y in a..b, F x y := by
  refine continuous_iff_continuousAt.2 fun x => ?_
  --> x : ℝ  ⊢ ContinuousAt (fun x => ∫ (y : ℝ) in a..b, F x y) x
  obtain ⟨C, hC⟩ := hF.bounded ((Metric.isBounded_ball (x := x) (r := 1)).prod (isBounded_uIoc a b))
  --> C : ℝ;  hC : ∀ x_1 ∈ Metric.ball x 1 ×ˢ uIoc a b, |F x_1.1 x_1.2| ≤ C
  refine intervalIntegral.continuousAt_of_dominated_interval (bound := fun _ => C)
    (.of_forall fun x => (hF.1.comp measurable_prodMk_left).aestronglyMeasurable) ?_ intervalIntegrable_const
    (.of_forall fun y _ => (hc y).continuousAt)
  --> ⊢ ∀ᶠ (x : ℝ) in nhds x, ∀ᵐ (t : ℝ), t ∈ uIoc a b → ‖F x t‖ ≤ C
  filter_upwards [Metric.ball_mem_nhds x one_pos] with u hu
  --> u : ℝ;  hu : u ∈ Metric.ball x 1  ⊢ ∀ᵐ (t : ℝ), t ∈ uIoc a b → ‖F u t‖ ≤ C
  exact .of_forall fun y hy => hC (u, y) ⟨hu, hy⟩

/-- Differentiation under the integral sign. -/
theorem LocB.hasDerivAt_integral {F F' : ℝ → ℝ → ℝ} (hF : ∀ x, LocB (F x)) (hF' : LocB fun p : ℝ × ℝ => F' p.1 p.2)
    (hd : ∀ x y, HasDerivAt (fun x => F x y) (F' x y) x) (a b x : ℝ) :
    HasDerivAt (fun x => ∫ y in a..b, F x y) (∫ y in a..b, F' x y) x := by
  obtain ⟨C, hC⟩ := hF'.bounded ((Metric.isBounded_ball (x := x) (r := 1)).prod (isBounded_uIoc a b))
  --> C : ℝ;  hC : ∀ x_1 ∈ Metric.ball x 1 ×ˢ uIoc a b, |F' x_1.1 x_1.2| ≤ C
  exact (intervalIntegral.hasDerivAt_integral_of_dominated_loc_of_deriv_le (bound := fun _ => C)
    (Metric.ball_mem_nhds x one_pos) (.of_forall fun x => (hF x).1.aestronglyMeasurable) (hF x).intervalIntegrable
    (hF'.1.comp measurable_prodMk_left).aestronglyMeasurable (.of_forall fun y hy u hu => hC (u, y) ⟨hu, hy⟩)
    intervalIntegrable_const (.of_forall fun y _ u _ => hd u y)).2

end Line

end W

end

section -- Ex.Basic


/-! Basic facts about `phi`, `pX`, `risk`, `riskT`, `J`, `JT` and `Ref`. Owner: helper4. Frozen: additions go in new files. -/

namespace W

open MeasureTheory ProbabilityTheory Set Filter Topology

noncomputable section

variable {f g F : ℝ → ℝ} {a b : ℝ}

/-! ### The densities -/

theorem phi_pos (z : ℝ) : 0 < phi z := by unfold phi; positivity
theorem phi_nonneg (z : ℝ) : 0 ≤ phi z := (phi_pos z).le
theorem pX_pos (x : ℝ) : 0 < pX x := div_pos (phi_pos _) four_pos
theorem pX_nonneg (x : ℝ) : 0 ≤ pX x := (pX_pos x).le
@[simp] theorem phi_neg (z : ℝ) : phi (-z) = phi z := by simp [phi]
@[simp] theorem pX_neg (x : ℝ) : pX (-x) = pX x := by simp [pX, neg_div]
@[simp] theorem phi_abs (z : ℝ) : phi |z| = phi z := by simp [phi]
theorem phi_sub_comm (a b : ℝ) : phi (a - b) = phi (b - a) := by rw [← phi_neg, neg_sub]

theorem pX_eq (x : ℝ) : pX x = Real.exp (-x ^ 2 / 32) / (4 * Real.sqrt (2 * Real.pi)) := by
  unfold pX phi; rw [div_div]; congr 1; congr 1; ring; /-> ⊢ √(2 * Real.pi) * 4 = 4 * √(2 * Real.pi) -/ ring

theorem phi_le_of_sq_le (h : a ^ 2 ≤ b ^ 2) : phi b ≤ phi a := by unfold phi; /-> ⊢ Real.exp (-b ^ 2 / 2) / √(2 * Real.pi) ≤ Real.exp (-a ^ 2 / 2) / √(2 * Real.pi) -/ gcongr Real.exp (-?_ / 2) / _
theorem phi_le_of_abs_le (h : |a| ≤ |b|) : phi b ≤ phi a := phi_le_of_sq_le (sq_le_sq.2 h)
theorem phi_anti (ha : 0 ≤ a) (h : a ≤ b) : phi b ≤ phi a := phi_le_of_sq_le (by gcongr)
theorem phi_mono (h : a ≤ b) (hb : b ≤ 0) : phi a ≤ phi b := phi_le_of_sq_le (by nlinarith)
theorem pX_le_of_sq_le (h : a ^ 2 ≤ b ^ 2) : pX b ≤ pX a := by rw [pX_eq, pX_eq]; /-> ⊢ Real.exp (-b ^ 2 / 32) / (4 * √(2 * Real.pi)) ≤ Real.exp (-a ^ 2 / 32) / (4 * √(2 * Real.pi)) -/ gcongr Real.exp (-?_ / 32) / _
theorem pX_le_of_abs_le (h : |a| ≤ |b|) : pX b ≤ pX a := pX_le_of_sq_le (sq_le_sq.2 h)
theorem pX_anti (ha : 0 ≤ a) (h : a ≤ b) : pX b ≤ pX a := pX_le_of_sq_le (by gcongr)
theorem pX_mono (h : a ≤ b) (hb : b ≤ 0) : pX a ≤ pX b := pX_le_of_sq_le (by nlinarith)

theorem phi_le (z : ℝ) : phi z ≤ 2 / 5 := by
  have h1 : 5 / 2 ≤ Real.sqrt (2 * Real.pi) := Real.le_sqrt_of_sq_le (by linarith [Real.pi_gt_d2])
  have h2 : Real.exp (-z ^ 2 / 2) ≤ 1 := Real.exp_le_one_iff.2 (by linarith [sq_nonneg z])
  unfold phi; rw [div_le_iff₀ (by positivity)]; /-> ⊢ Real.exp (-z ^ 2 / 2) ≤ 2 / 5 * √(2 * Real.pi) -/ linarith

theorem pX_le (x : ℝ) : pX x ≤ 1 / 10 := by unfold pX; /-> ⊢ phi (x / 4) / 4 ≤ 1 / 10 -/ linarith [phi_le (x / 4)]

theorem phi_eq_mul_exp (a b : ℝ) : phi b = phi a * Real.exp ((a ^ 2 - b ^ 2) / 2) := by
  unfold phi; rw [div_mul_eq_mul_div, ← Real.exp_add]; congr 2; /-> ⊢ -b ^ 2 / 2 = -a ^ 2 / 2 + (a ^ 2 - b ^ 2) / 2 -/ ring

theorem phi_sub (z t : ℝ) : phi (z - t) = phi z * Real.exp (z * t - t ^ 2 / 2) := by
  rw [phi_eq_mul_exp z]; congr 2; /-> ⊢ (z ^ 2 - (z - t) ^ 2) / 2 = z * t - t ^ 2 / 2 -/ ring

theorem phi_add (z t : ℝ) : phi (z + t) = phi z * Real.exp (-(z * t) - t ^ 2 / 2) := by
  rw [phi_eq_mul_exp z]; congr 2; /-> ⊢ (z ^ 2 - (z + t) ^ 2) / 2 = -(z * t) - t ^ 2 / 2 -/ ring

theorem pX_eq_mul_exp (a b : ℝ) : pX b = pX a * Real.exp ((a ^ 2 - b ^ 2) / 32) := by
  rw [pX_eq, pX_eq, div_mul_eq_mul_div, ← Real.exp_add]; congr 2; /-> ⊢ -b ^ 2 / 32 = -a ^ 2 / 32 + (a ^ 2 - b ^ 2) / 32 -/ ring

@[fun_prop] theorem continuous_phi : Continuous phi := by unfold phi; fun_prop
@[fun_prop] theorem continuous_pX : Continuous pX := by unfold pX; /-> ⊢ Continuous fun x => phi (x / 4) / 4 -/ fun_prop
@[fun_prop] theorem measurable_phi : Measurable phi := continuous_phi.measurable
@[fun_prop] theorem measurable_pX : Measurable pX := continuous_pX.measurable
@[fun_prop] theorem tame_phi : Tame phi :=
  .of_bounded measurable_phi _ fun z => (abs_of_pos (phi_pos z)).trans_le (phi_le z)
@[fun_prop] theorem tame_pX : Tame pX := by unfold pX; /-> ⊢ Tame fun x => phi (x / 4) / 4 -/ fun_prop
@[fun_prop] theorem locB_phi : LocB phi := tame_phi.locB
@[fun_prop] theorem locB_pX : LocB pX := tame_pX.locB

theorem hasDerivAt_phi (z : ℝ) : HasDerivAt phi (-z * phi z) z :=
  (((hasDerivAt_pow 2 z).fun_neg.div_const 2).exp.div_const _).congr_deriv (by simp [phi]; /-> ⊢ Real.exp (-z ^ 2 / 2) * (-(2 * z) / 2) / (√2 * √Real.pi) = -(z * (Real.exp (-z ^ 2 / 2) / (√2 * √Real.pi))) -/ ring)

theorem hasDerivAt_pX (x : ℝ) : HasDerivAt pX (-x / 16 * pX x) x :=
  (((hasDerivAt_phi _).comp x ((hasDerivAt_id' x).div_const 4)).div_const 4).congr_deriv (by unfold pX; /-> ⊢ -(x / 4) * phi (x / 4) * (1 / 4) / 4 = -x / 16 * (phi (x / 4) / 4) -/ ring)

theorem hasDerivAt_phi_sub (y u : ℝ) : HasDerivAt (fun u => phi (y - u)) ((y - u) * phi (y - u)) u :=
  ((hasDerivAt_phi _).comp u ((hasDerivAt_id' u).const_sub y)).congr_deriv (by ring)

@[fun_prop] theorem differentiable_phi : Differentiable ℝ phi := fun z => (hasDerivAt_phi z).differentiableAt
@[fun_prop] theorem differentiable_pX : Differentiable ℝ pX := fun z => (hasDerivAt_pX z).differentiableAt

theorem gaussianPDFReal_one : gaussianPDFReal 0 1 = phi := by
  ext z; simp only [gaussianPDFReal, phi, NNReal.coe_one, mul_one, sub_zero]; /-> z : ℝ  ⊢ (√(2 * Real.pi))⁻¹ * Real.exp (-z ^ 2 / 2) = Real.exp (-z ^ 2 / 2) / √(2 * Real.pi) -/ ring

theorem gaussianPDFReal_sixteen : gaussianPDFReal 0 16 = pX := by
  have : Real.sqrt 16 = 4 := by rw [Real.sqrt_eq_iff_eq_sq] <;> norm_num
  ext z; simp only [gaussianPDFReal, pX_eq, NNReal.coe_ofNat, sub_zero]
  --> z : ℝ
  --> ⊢ (√(2 * Real.pi * 16))⁻¹ * Real.exp (-z ^ 2 / (2 * 16)) = Real.exp (-z ^ 2 / 32) / (4 * √(2 * Real.pi))
  rw [Real.sqrt_mul (by positivity), this]; /-> ⊢ (√(2 * Real.pi) * 4)⁻¹ * Real.exp (-z ^ 2 / (2 * 16)) = Real.exp (-z ^ 2 / 32) / (4 * √(2 * Real.pi)) -/ ring_nf

/-! ### Integrability: `(by fun_prop : Tame F).integrable_phi`, or `Tame.integrable_phi (by fun_prop)` -/

theorem Tame.integrable_gaussian (hF : Tame F) (m : ℝ) (v : NNReal) : Integrable F (gaussianReal m v) := by
  obtain ⟨n, hn⟩ := hF.bound
  --> n : ℕ;  hn : ∀ (x : ℝ), ‖F x‖ ≤ (2 + ‖x‖) ^ n
  refine ((memLp_const (2 : ℝ)).add (memLp_id_gaussianReal' (μ := m) (v := v) n (by simp)).norm).integrable_norm_pow'.mono'
    hF.1.aestronglyMeasurable (.of_forall fun x => (hn x).trans ?_)
  --> x : ℝ  ⊢ (2 + ‖x‖) ^ n ≤ ‖((fun x => 2) + fun x => ‖id x‖) x‖ ^ n
  gcongr; /-> ⊢ 2 + ‖x‖ ≤ ‖((fun x => 2) + fun x => ‖id x‖) x‖ -/ exact le_abs_self _

theorem Tame.integrable_pdf (hF : Tame F) {v : NNReal} (hv : v ≠ 0) :
    Integrable fun x => gaussianPDFReal 0 v x * F x := by
  have := hF.integrable_gaussian 0 v
  --> this : Integrable F (gaussianReal 0 v)
  rw [gaussianReal_of_var_ne_zero _ hv, integrable_withDensity_iff_integrable_smul' (measurable_gaussianPDF _ _)
    (.of_forall fun _ => gaussianPDF_lt_top)] at this
  --> this : Integrable (fun x => (gaussianPDF 0 v x).toReal • F x) ℙ
  simpa using this

theorem Tame.integrable_phi (hF : Tame F) : Integrable fun z => phi z * F z :=
  gaussianPDFReal_one ▸ hF.integrable_pdf one_ne_zero

theorem Tame.integrable_pX (hF : Tame F) : Integrable fun x => pX x * F x :=
  gaussianPDFReal_sixteen ▸ hF.integrable_pdf (by norm_num)

theorem Tame.integrable_phi_sub (hF : Tame F) (u : ℝ) : Integrable fun y => phi (y - u) * F y := by
  simpa using (Tame.integrable_phi (F := fun z => F (z + u)) (by fun_prop)).comp_sub_right u

theorem integrable_phi : Integrable phi := by simpa using (tame_const (1 : ℝ)).integrable_phi
theorem integrable_pX : Integrable pX := by simpa using (tame_const (1 : ℝ)).integrable_pX

theorem Tame.bound₂ {E : Type*} [NormedAddCommGroup E] [MeasurableSpace E] {F : E → ℝ → ℝ}
    (hF : Tame fun p : E × ℝ => F p.1 p.2) : ∃ n : ℕ, ∀ u z, |F u z| ≤ (2 + ‖u‖) ^ n * (2 + |z|) ^ n := by
  refine hF.bound.imp fun n hn u z => (hn (u, z)).trans ?_
  --> n : ℕ;  hn : ∀ (x : E × ℝ), ‖F x.1 x.2‖ ≤ (2 + ‖x‖) ^ n;  u : E;  z : ℝ
  --> ⊢ (2 + ‖(u, z)‖) ^ n ≤ (2 + ‖u‖) ^ n * (2 + |z|) ^ n
  have : ‖(u, z)‖ ≤ ‖u‖ + |z| := by simp
  rw [← mul_pow]; gcongr
  --> ⊢ 2 + ‖(u, z)‖ ≤ (2 + ‖u‖) * (2 + |z|)
  nlinarith [norm_nonneg u, abs_nonneg z]

theorem Tame.integral_weight {E : Type*} [NormedAddCommGroup E] [MeasurableSpace E] {F : E → ℝ → ℝ} {w : ℝ → ℝ}
    (hF : Tame fun p : E × ℝ => F p.1 p.2) (hm : Measurable w) (h0 : ∀ z, 0 ≤ w z)
    (hw : ∀ G, Tame G → Integrable fun z => w z * G z) : Tame fun u => ∫ z, w z * F u z := by
  obtain ⟨n, hn⟩ := hF.bound₂
  --> n : ℕ;  hn : ∀ (u : E) (z : ℝ), |F u z| ≤ (2 + ‖u‖) ^ n * (2 + |z|) ^ n
  obtain ⟨m, hm'⟩ := (tame_const (E := E) (∫ z, w z * (2 + |z|) ^ n)).bound
  --> m : ℕ;  hm' : ∀ (x : E), ‖∫ (z : ℝ), w z * (2 + |z|) ^ n‖ ≤ (2 + ‖x‖) ^ m
  refine ⟨((hm.comp measurable_snd).mul hF.1).stronglyMeasurable.integral_prod_right'.measurable, n + m, fun u => ?_⟩
  --> u : E  ⊢ ‖∫ (z : ℝ), w z * F u z‖ ≤ (2 + ‖u‖) ^ (n + m)
  refine (norm_integral_le_of_norm_le ((hw (fun z => (2 + |z|) ^ n) (by fun_prop)).const_mul ((2 + ‖u‖) ^ n))
    (.of_forall fun z => ?_)).trans ?_
  --> z : ℝ  ⊢ ‖w z * F u z‖ ≤ (2 + ‖u‖) ^ n * (w z * (2 + |z|) ^ n)
  · rw [norm_mul, Real.norm_of_nonneg (h0 z), mul_left_comm]
    --> ⊢ w z * ‖F u z‖ ≤ w z * ((2 + ‖u‖) ^ n * (2 + |z|) ^ n)
    exact mul_le_mul_of_nonneg_left (hn u z) (h0 z)
  --> ⊢ ∫ (x : ℝ), (2 + ‖u‖) ^ n * (w x * (2 + |x|) ^ n) ∂ℙ ≤ (2 + ‖u‖) ^ (n + m)
  · rw [integral_const_mul, pow_add]; gcongr; /-> ⊢ ∫ (a : ℝ), w a * (2 + |a|) ^ n ∂ℙ ≤ (2 + ‖u‖) ^ m -/ exact (le_abs_self _).trans (hm' u)

theorem Tame.integral_phi {E : Type*} [NormedAddCommGroup E] [MeasurableSpace E] {F : E → ℝ → ℝ}
    (hF : Tame fun p : E × ℝ => F p.1 p.2) : Tame fun u => ∫ z, phi z * F u z :=
  hF.integral_weight measurable_phi phi_nonneg fun _ => Tame.integrable_phi

theorem Tame.integral_pX {E : Type*} [NormedAddCommGroup E] [MeasurableSpace E] {F : E → ℝ → ℝ}
    (hF : Tame fun p : E × ℝ => F p.1 p.2) : Tame fun y => ∫ x, pX x * F y x :=
  hF.integral_weight measurable_pX pX_nonneg fun _ => Tame.integrable_pX

/-- The change of variable `y = u + z`. -/
theorem integral_phi_shift (F : ℝ → ℝ) (u : ℝ) : ∫ y, phi (y - u) * F y = ∫ z, phi z * F (u + z) := by
  rw [← integral_add_left_eq_self _ u]; /-> ⊢ ∫ (x : ℝ), phi (u + x - u) * F (u + x) ∂ℙ = ∫ (z : ℝ), phi z * F (u + z) -/ simp

theorem Tame.integral_phi_sub {E : Type*} [NormedAddCommGroup E] [MeasurableSpace E] {F : E → ℝ → ℝ} {f : E → ℝ}
    (hf : Tame f) (hF : Tame fun p : E × ℝ => F p.1 p.2) : Tame fun x => ∫ y, phi (y - f x) * F x y := by
  simp only [integral_phi_shift]
  --> ⊢ Tame fun x => ∫ (z : ℝ), phi z * F x (f x + z)
  exact Tame.integral_phi (hF.comp (g := fun p : E × ℝ => (p.1, f p.1 + p.2)) (by fun_prop))

/-- Integrability against the joint density of `(x, y)`. -/
theorem Tame.integrable_joint {F : ℝ → ℝ → ℝ} (hf : Tame f) (hF : Tame fun p : ℝ × ℝ => F p.1 p.2) :
    Integrable (fun p : ℝ × ℝ => pX p.1 * (phi (p.2 - f p.1) * F p.1 p.2)) (volume.prod volume) := by
  refine (integrable_prod_iff (Tame.measurable (by fun_prop)).aestronglyMeasurable).2 ⟨.of_forall fun x => ?_, ?_⟩
  --> x : ℝ  ⊢ Integrable (fun y => pX (x, y).1 * (phi ((x, y).2 - f (x, y).1) * F (x, y).1 (x, y).2)) ℙ
  · exact ((hF.comp (g := fun y : ℝ => (x, y)) (by fun_prop)).integrable_phi_sub (f x)).const_mul (pX x)
  --> ⊢ Integrable (fun x => ∫ (y : ℝ), ‖pX (x, y).1 * (phi ((x, y).2 - f (x, y).1) * F (x, y).1 (x, y).2)‖) ℙ
  · simp only [norm_mul, Real.norm_of_nonneg (pX_nonneg _), Real.norm_of_nonneg (phi_nonneg _), integral_const_mul]
    --> ⊢ Integrable (fun x => pX x * ∫ (a : ℝ), phi (a - f x) * ‖F x a‖) ℙ
    exact (hf.integral_phi_sub hF.abs).integrable_pX

/-- Fubini for the joint density of `(x, y)`, on any product of sets. -/
theorem Tame.swap_set {F : ℝ → ℝ → ℝ} (hf : Tame f) (hF : Tame fun p : ℝ × ℝ => F p.1 p.2) (s t : Set ℝ) :
    ∫ x in s, pX x * ∫ y in t, phi (y - f x) * F x y = ∫ y in t, ∫ x in s, pX x * (phi (y - f x) * F x y) := by
  simp only [← integral_const_mul]
  --> ⊢ ∫ (x : ℝ) in s, ∫ (a : ℝ) in t, pX x * (phi (a - f x) * F x a) = …
  apply integral_integral_swap
  --> ⊢ Integrable (Function.uncurry fun x y => pX x * (phi (y - f x) * F x y)) ((ℙ.restrict s).prod (ℙ.restrict t))
  rw [Measure.prod_restrict]
  --> ⊢ Integrable (Function.uncurry fun x y => pX x * (phi (y - f x) * F x y)) ((ℙ.prod ℙ).restrict (s ×ˢ t))
  exact (hf.integrable_joint hF).integrableOn

theorem Tame.swap {F : ℝ → ℝ → ℝ} (hf : Tame f) (hF : Tame fun p : ℝ × ℝ => F p.1 p.2) :
    ∫ x, pX x * ∫ y, phi (y - f x) * F x y = ∫ y, ∫ x, pX x * (phi (y - f x) * F x y) := by
  simpa using hf.swap_set hF univ univ

theorem Tame.integrable_marginal {F : ℝ → ℝ → ℝ} (hf : Tame f) (hF : Tame fun p : ℝ × ℝ => F p.1 p.2) :
    Integrable fun y => ∫ x, pX x * (phi (y - f x) * F x y) := (hf.integrable_joint hF).integral_prod_right

/-! ### Moments -/

theorem integral_phi : ∫ z, phi z = 1 := gaussianPDFReal_one ▸ integral_gaussianPDFReal_eq_one 0 one_ne_zero
theorem integral_pX : ∫ x, pX x = 1 := gaussianPDFReal_sixteen ▸ integral_gaussianPDFReal_eq_one 0 (by norm_num)
theorem integral_phi_sub (u : ℝ) : ∫ y, phi (y - u) = 1 := by rw [integral_sub_right_eq_self, integral_phi]

theorem integral_pX_scale (F : ℝ → ℝ) : ∫ x, pX x * F x = ∫ z, phi z * F (4 * z) := by
  have := Measure.integral_comp_mul_left (fun x => 4 * (pX x * F x)) 4
  --> this : ∫ (x : ℝ), 4 * (pX (4 * x) * F (4 * x)) = |4⁻¹| • ∫ (y : ℝ), 4 * (pX y * F y)
  rw [integral_const_mul (4 : ℝ) fun x => pX x * F x, abs_of_pos (by norm_num), smul_eq_mul,
    inv_mul_cancel_left₀ four_ne_zero] at this
  --> this : ∫ (x : ℝ), 4 * (pX (4 * x) * F (4 * x)) = ∫ (a : ℝ), pX a * F a
  rw [← this]; congr 1; ext z; simp [pX]; /-> z : ℝ  ⊢ 4 * (phi z / 4 * F (4 * z)) = phi z * F (4 * z) -/ ring

theorem hasDerivAt_phi_mul {F' z : ℝ} (h : HasDerivAt F F' z) :
    HasDerivAt (fun z => -(phi z * F z)) (phi z * (z * F z - F')) z :=
  ((hasDerivAt_phi z).fun_mul h).fun_neg.congr_deriv (by ring)

/-- Stein's identity. -/
theorem stein {F' : ℝ → ℝ} (hF : Tame F) (hF' : Tame F') (h : ∀ z, HasDerivAt F (F' z) z) :
    ∫ z, phi z * (z * F z) = ∫ z, phi z * F' z := by
  have := integral_eq_zero_of_hasDerivAt_of_integrable (fun z => hasDerivAt_phi_mul (h z))
    (Tame.integrable_phi (by fun_prop)) hF.integrable_phi.neg
  --> this : ∫ (x : ℝ), phi x * (x * F x - F' x) = 0
  simp only [mul_sub] at this
  --> this : ∫ (x : ℝ), phi x * (x * F x) - phi x * F' x = 0
  rwa [integral_sub (Tame.integrable_phi (by fun_prop)) hF'.integrable_phi, sub_eq_zero] at this

theorem stein_Ioi {F' : ℝ → ℝ} (hF : Tame F) (hF' : Tame F') (h : ∀ z, HasDerivAt F (F' z) z) (a : ℝ) :
    ∫ z in Ioi a, phi z * (z * F z) = phi a * F a + ∫ z in Ioi a, phi z * F' z := by
  have hi : IntegrableOn (fun z => phi z * (z * F z - F' z)) (Ioi a) := (Tame.integrable_phi (by fun_prop)).integrableOn
  have := integral_Ioi_of_hasDerivAt_of_tendsto' (fun z _ => hasDerivAt_phi_mul (h z)) hi
    (tendsto_zero_of_hasDerivAt_of_integrableOn_Ioi (fun z _ => hasDerivAt_phi_mul (h z)) hi
      hF.integrable_phi.neg.integrableOn)
  --> this : ∫ (x : ℝ) in Ioi a, phi x * (x * F x - F' x) = 0 - -(phi a * F a)
  simp only [mul_sub] at this
  --> this : ∫ (x : ℝ) in Ioi a, phi x * (x * F x) - phi x * F' x = 0 - -(phi a * F a)
  rw [integral_sub (Tame.integrable_phi (by fun_prop)).integrableOn hF'.integrable_phi.integrableOn] at this
  --> this : (∫ (a : ℝ) in Ioi a, phi a * (a * F a)) - ∫ (a : ℝ) in Ioi a, phi a * F' a = 0 - -(phi a * F a)
  linarith

theorem integral_phi_quad (a b c : ℝ) : ∫ z, phi z * (a + b * z + c * z ^ 2) = a + c := by
  have := stein (F := fun z => b + c * z) (F' := fun _ => c) (by fun_prop) (by fun_prop)
    fun z => (hasDerivAt_const_mul c).const_add b
  --> this : ∫ (z : ℝ), phi z * (z * (b + c * z)) = ∫ (z : ℝ), phi z * c
  have e (z) : phi z * (a + b * z + c * z ^ 2) = phi z * a + phi z * (z * (b + c * z)) := by ring
  simp only [e]
  --> ⊢ ∫ (z : ℝ), phi z * a + phi z * (z * (b + c * z)) = a + c
  rw [integral_add (integrable_phi.mul_const _) (Tame.integrable_phi (by fun_prop)), this]
  --> ⊢ (∫ (a_1 : ℝ), phi a_1 * a) + ∫ (z : ℝ), phi z * c = a + c
  simp [integral_mul_const, integral_phi]

theorem integral_phi_mul : ∫ z, phi z * z = 0 := by simpa using integral_phi_quad 0 1 0
theorem integral_phi_sq : ∫ z, phi z * z ^ 2 = 1 := by simpa using integral_phi_quad 0 0 1

theorem integral_phi_pow (n : ℕ) : ∫ z, phi z * z ^ (n + 2) = (n + 1) * ∫ z, phi z * z ^ n := by
  simpa [← pow_succ', ← integral_const_mul, mul_left_comm (phi _) ((n : ℝ) + 1)] using
    stein (by fun_prop) (by fun_prop) (hasDerivAt_pow (n + 1))

theorem integral_pX_quad (a b c : ℝ) : ∫ x, pX x * (a + b * x + c * x ^ 2) = a + 16 * c := by
  rw [integral_pX_scale, ← integral_phi_quad a (4 * b)]; congr 1; ext z; /-> z : ℝ  ⊢ phi z * (a + b * (4 * z) + c * (4 * z) ^ 2) = phi z * (a + 4 * b * z + 16 * c * z ^ 2) -/ ring

theorem integral_pX_mul : ∫ x, pX x * x = 0 := by simpa using integral_pX_quad 0 1 0
theorem integral_pX_sq : ∫ x, pX x * x ^ 2 = 16 := by simpa using integral_pX_quad 0 0 1

/-! ### Tails -/

/-- The standard normal tail probability. -/
def gtail (a : ℝ) : ℝ := ∫ z in Ioi a, phi z

theorem gtail_pos (a : ℝ) : 0 < gtail a := by
  refine (setIntegral_pos_iff_support_of_nonneg_ae (.of_forall phi_nonneg) integrable_phi.integrableOn).2 ?_
  --> ⊢ 0 < ℙ (Function.support phi ∩ Ioi a)
  simp [Function.support, (phi_pos _).ne']

theorem integral_Iic_phi (a : ℝ) : ∫ z in Iic a, phi z = gtail (-a) := by
  simp [gtail, ← integral_comp_neg_Iic]

theorem gtail_neg (a : ℝ) : gtail (-a) = 1 - gtail a := by
  rw [← integral_Iic_phi, ← integral_phi, gtail,
    ← intervalIntegral.integral_Iic_add_Ioi (b := a) integrable_phi.integrableOn integrable_phi.integrableOn]; /-> ⊢ ∫ (z : ℝ) in Iic a, phi z = ∫ (x : ℝ) in Iic a, phi x ∂ℙ + ∫ (x : ℝ) in Ioi a, phi x ∂ℙ - ∫ (z : ℝ) in Ioi a, phi z -/ ring

theorem gtail_zero : gtail 0 = 1 / 2 := by have := gtail_neg 0; rw [neg_zero] at this; /-> this : gtail 0 = 1 - gtail 0 -/ linarith
theorem gtail_lt_one (a : ℝ) : gtail a < 1 := by linarith [gtail_neg a, gtail_pos (-a)]

theorem intervalIntegral_phi (a b : ℝ) : ∫ z in a..b, phi z = gtail a - gtail b := by
  rw [gtail, gtail, ← intervalIntegral.integral_interval_add_Ioi (b := b) integrable_phi.integrableOn
    integrable_phi.integrableOn]; /-> ⊢ ∫ (z : ℝ) in a..b, phi z = (∫ (x : ℝ) in a..b, phi x) + ∫ (x : ℝ) in Ioi b, phi x ∂ℙ - ∫ (z : ℝ) in Ioi b, phi z -/ ring

theorem gtail_anti : Antitone gtail := fun a b h => by
  --> ⊢ gtail b ≤ gtail a
  linarith [intervalIntegral_phi a b, intervalIntegral.integral_nonneg_of_forall (μ := volume) h phi_nonneg]

theorem hasDerivAt_gtail (a : ℝ) : HasDerivAt gtail (-phi a) a := by
  simpa [intervalIntegral_phi] using (continuous_phi.integral_hasStrictDerivAt 0 a).hasDerivAt.const_sub (gtail 0)

@[fun_prop] theorem continuous_gtail : Continuous gtail :=
  continuous_iff_continuousAt.2 fun a => (hasDerivAt_gtail a).continuousAt

/-- The right side is `(1 - Numerics.erf (a / √2)) / 2` by `rfl`. -/
theorem gtail_eq_erf (a : ℝ) :
    gtail a = (1 - 2 / Real.sqrt Real.pi * ∫ t in (0 : ℝ)..(a / Real.sqrt 2), Real.exp (-t ^ 2)) / 2 := by
  have h1 := intervalIntegral.integral_comp_div (a := 0) (b := a) (c := Real.sqrt 2) (fun t => Real.exp (-t ^ 2))
    (by positivity)
  --> h1 : ∫ (x : ℝ) in 0..a, Real.exp (-(x / √2) ^ 2) = √2 • ∫ (x : ℝ) in 0 / √2..a / √2, Real.exp (-x ^ 2)
  have h2 := intervalIntegral_phi 0 a
  --> h2 : ∫ (z : ℝ) in 0..a, phi z = gtail 0 - gtail a
  simp only [div_pow, Real.sq_sqrt zero_le_two, zero_div, smul_eq_mul, ← neg_div] at h1
  --> h1 : ∫ (x : ℝ) in 0..a, Real.exp (-x ^ 2 / 2) = √2 * ∫ (x : ℝ) in 0..a / √2, Real.exp (-x ^ 2)
  simp only [phi, intervalIntegral.integral_div, h1, gtail_zero, Real.sqrt_mul zero_le_two] at h2
  --> h2 : (√2 * ∫ (x : ℝ) in 0..a / √2, Real.exp (-x ^ 2)) / (√2 * √Real.pi) = 1 / 2 - gtail a
  rw [mul_div_mul_left _ _ (by positivity)] at h2
  --> h2 : (∫ (x : ℝ) in 0..a / √2, Real.exp (-x ^ 2)) / √Real.pi = 1 / 2 - gtail a
  linear_combination h2

theorem integral_Ioi_phi_quad (t a b c : ℝ) :
    ∫ z in Ioi t, phi z * (a + b * z + c * z ^ 2) = (a + c) * gtail t + (b + c * t) * phi t := by
  have := stein_Ioi (F := fun z => b + c * z) (F' := fun _ => c) (by fun_prop) (by fun_prop)
    (fun z => (hasDerivAt_const_mul c).const_add b) t
  --> this : ∫ (z : ℝ) in Ioi t, phi z * (z * (b + c * z)) = phi t * (b + c * t) + ∫ (z : ℝ) in Ioi t, phi z * c
  have e (z) : phi z * (a + b * z + c * z ^ 2) = phi z * a + phi z * (z * (b + c * z)) := by ring
  simp only [e]
  --> ⊢ ∫ (z : ℝ) in Ioi t, phi z * a + phi z * (z * (b + c * z)) = (a + c) * gtail t + (b + c * t) * phi t
  rw [integral_add (integrable_phi.mul_const _).integrableOn (Tame.integrable_phi (by fun_prop)).integrableOn, this]
  --> ⊢ (∫ (a_1 : ℝ) in Ioi t, phi a_1 * a) + (phi t * (b + c * t) + ∫ (z : ℝ) in Ioi t, phi z * c) = …
  simp only [integral_mul_const, gtail]; /-> ⊢ (∫ (a : ℝ) in Ioi t, phi a) * a + (phi t * (b + c * t) + (∫ (a : ℝ) in Ioi t, phi a) * c) = ((a + c) * ∫ (a : ℝ) in Ioi t, phi a) + (b + c * t) * phi t -/ ring

theorem integral_Iic_phi_quad (t a b c : ℝ) :
    ∫ z in Iic t, phi z * (a + b * z + c * z ^ 2) = (a + c) * gtail (-t) - (b + c * t) * phi t := by
  have := integral_Ioi_phi_quad (-t) a (-b) c
  --> this : ∫ (z : ℝ) in Ioi (-t), phi z * (a + -b * z + c * z ^ 2) = (a + c) * gtail (-t) + (-b + c * -t) * phi (-t)
  simp only [← integral_comp_neg_Iic, phi_neg, neg_mul_neg, neg_sq] at this
  --> this : ∫ (x : ℝ) in Iic t, phi x * (a + b * x + c * x ^ 2) = (a + c) * gtail (-t) + (-b + c * -t) * phi t
  rw [this]; /-> ⊢ (a + c) * gtail (-t) + (-b + c * -t) * phi t = (a + c) * gtail (-t) - (b + c * t) * phi t -/ ring

theorem intervalIntegral_phi_quad (s t a b c : ℝ) : ∫ z in s..t, phi z * (a + b * z + c * z ^ 2) =
    (a + c) * (gtail s - gtail t) + (b + c * s) * phi s - (b + c * t) * phi t := by
  have hi : Integrable fun z => phi z * (a + b * z + c * z ^ 2) := Tame.integrable_phi (by fun_prop)
  have := intervalIntegral.integral_interval_add_Ioi (a := s) (b := t) hi.integrableOn hi.integrableOn
  --> this : (∫ (x : ℝ) in s..t, phi x * (a + b * x + c * x ^ 2)) + ∫ (x : ℝ) in Ioi t, phi x * (a + b * x + c * x ^ 2) ∂ℙ = ∫ (x : ℝ) in Ioi s, phi x * (a + b * x + c * x ^ 2) ∂ℙ
  rw [integral_Ioi_phi_quad, integral_Ioi_phi_quad] at this
  --> this : … + ((a + c) * gtail t + (b + c * t) * phi t) = (a + c) * gtail s + (b + c * s) * phi s
  linear_combination this

theorem integral_Ioi_phi_mul (t : ℝ) : ∫ z in Ioi t, phi z * z = phi t := by simpa using integral_Ioi_phi_quad t 0 1 0

theorem integral_Ioi_phi_sq (t : ℝ) : ∫ z in Ioi t, phi z * z ^ 2 = gtail t + t * phi t := by
  simpa using integral_Ioi_phi_quad t 0 0 1

/-- Mills' upper bound. -/
theorem mul_gtail_le (t : ℝ) : t * gtail t ≤ phi t := by
  have : 0 ≤ ∫ z in Ioi t, phi z * (-t + 1 * z + 0 * z ^ 2) :=
    setIntegral_nonneg measurableSet_Ioi fun z (hz : t < z) => mul_nonneg (phi_nonneg z) (by linarith)
  rw [integral_Ioi_phi_quad] at this; /-> this : 0 ≤ (-t + 0) * gtail t + (1 + 0 * t) * phi t -/ linarith

/-- Mills' lower bound. -/
theorem le_mul_gtail (t : ℝ) : t * phi t ≤ (1 + t ^ 2) * gtail t := by
  have : 0 ≤ ∫ z in Ioi t, phi z * (t ^ 2 + (-2 * t) * z + 1 * z ^ 2) :=
    integral_nonneg fun z => mul_nonneg (phi_nonneg z) (by linarith [sq_nonneg (z - t)])
  rw [integral_Ioi_phi_quad] at this; /-> this : 0 ≤ (t ^ 2 + 1) * gtail t + (-2 * t + 1 * t) * phi t -/ linarith

theorem integral_Ioi_pX_scale (F : ℝ → ℝ) (t : ℝ) :
    ∫ x in Ioi t, pX x * F x = ∫ z in Ioi (t / 4), phi z * F (4 * z) := by
  have := integral_comp_mul_left_Ioi (fun x => 4 * (pX x * F x)) (t / 4) four_pos
  --> this : ∫ (x : ℝ) in Ioi (t / 4), 4 * (pX (4 * x) * F (4 * x)) = 4⁻¹ • ∫ (x : ℝ) in Ioi (4 * (t / 4)), 4 * (pX x * F x)
  rw [integral_const_mul (4 : ℝ) fun x => pX x * F x, smul_eq_mul, inv_mul_cancel_left₀ four_ne_zero,
    mul_div_cancel₀ _ four_ne_zero] at this
  --> this : ∫ (x : ℝ) in Ioi (t / 4), 4 * (pX (4 * x) * F (4 * x)) = ∫ (a : ℝ) in Ioi t, pX a * F a
  rw [← this]; congr 1; ext z; simp [pX]; ring

theorem integral_Ioi_pX_quad (t a b c : ℝ) :
    ∫ x in Ioi t, pX x * (a + b * x + c * x ^ 2) = (a + 16 * c) * gtail (t / 4) + 16 * (b + c * t) * pX t := by
  rw [integral_Ioi_pX_scale]
  --> ⊢ ∫ (z : ℝ) in Ioi (t / 4), phi z * (a + b * (4 * z) + c * (4 * z) ^ 2) = …
  convert integral_Ioi_phi_quad (t / 4) a (4 * b) (16 * c) using 2
  --> ⊢ (fun z => phi z * (a + b * (4 * z) + c * (4 * z) ^ 2)) = fun z => phi z * (a + 4 * b * z + 16 * c * z ^ 2)
  · ext z; ring
  --> ⊢ 16 * (b + c * t) * pX t = (4 * b + 16 * c * (t / 4)) * phi (t / 4)
  · unfold pX; /-> ⊢ 16 * (b + c * t) * (phi (t / 4) / 4) = (4 * b + 16 * c * (t / 4)) * phi (t / 4) -/ ring

theorem integral_Iic_pX_quad (t a b c : ℝ) :
    ∫ x in Iic t, pX x * (a + b * x + c * x ^ 2) = (a + 16 * c) * gtail (-t / 4) - 16 * (b + c * t) * pX t := by
  have := integral_Ioi_pX_quad (-t) a (-b) c
  --> this : ∫ (x : ℝ) in Ioi (-t), pX x * (a + -b * x + c * x ^ 2) = (a + 16 * c) * gtail (-t / 4) + 16 * (-b + c * -t) * pX (-t)
  simp only [← integral_comp_neg_Iic, pX_neg, neg_mul_neg, neg_sq] at this
  --> this : ∫ (x : ℝ) in Iic t, pX x * (a + b * x + c * x ^ 2) = (a + 16 * c) * gtail (-t / 4) + 16 * (-b + c * -t) * pX t
  rw [this]; /-> ⊢ (a + 16 * c) * gtail (-t / 4) + 16 * (-b + c * -t) * pX t = … -/ ring

theorem intervalIntegral_pX_quad (s t a b c : ℝ) : ∫ x in s..t, pX x * (a + b * x + c * x ^ 2) =
    (a + 16 * c) * (gtail (s / 4) - gtail (t / 4)) + 16 * (b + c * s) * pX s - 16 * (b + c * t) * pX t := by
  have hi : Integrable fun x => pX x * (a + b * x + c * x ^ 2) := Tame.integrable_pX (by fun_prop)
  have := intervalIntegral.integral_interval_add_Ioi (a := s) (b := t) hi.integrableOn hi.integrableOn
  --> this : (∫ (x : ℝ) in s..t, pX x * (a + b * x + c * x ^ 2)) + ∫ (x : ℝ) in Ioi t, pX x * (a + b * x + c * x ^ 2) ∂ℙ = ∫ (x : ℝ) in Ioi s, pX x * (a + b * x + c * x ^ 2) ∂ℙ
  rw [integral_Ioi_pX_quad, integral_Ioi_pX_quad] at this
  --> this : … + ((a + 16 * c) * gtail (t / 4) + 16 * (b + c * t) * pX t) = (a + 16 * c) * gtail (s / 4) + 16 * (b + c * s) * pX s
  linear_combination this

theorem integral_Ioi_pX (t : ℝ) : ∫ x in Ioi t, pX x = gtail (t / 4) := by simpa using integral_Ioi_pX_quad t 1 0 0
theorem integral_Iic_pX (t : ℝ) : ∫ x in Iic t, pX x = gtail (-t / 4) := by simpa using integral_Iic_pX_quad t 1 0 0

theorem intervalIntegral_pX (s t : ℝ) : ∫ x in s..t, pX x = gtail (s / 4) - gtail (t / 4) := by
  simpa using intervalIntegral_pX_quad s t 1 0 0

/-! ### `risk` and `riskT` -/

theorem risk_eq (g : ℝ → ℝ) (u : ℝ) : risk g u = ∫ y, phi (y - u) * (u - g y) ^ 2 := by
  rw [integral_phi_shift, risk]; congr 1; ext z; /-> z : ℝ  ⊢ phi z * (g (u + z) - u) ^ 2 = phi z * (u - g (u + z)) ^ 2 -/ ring

theorem risk'_eq (g : ℝ → ℝ) (u : ℝ) : risk' g u = ∫ y, phi (y - u) * ((y - u) * (u - g y) ^ 2 + 2 * (u - g y)) := by
  rw [integral_phi_shift, risk']; congr 1; ext z; /-> z : ℝ  ⊢ phi z * ((g (u + z) - u) ^ 2 * z - 2 * (g (u + z) - u)) = phi z * ((u + z - u) * (u - g (u + z)) ^ 2 + 2 * (u - g (u + z))) -/ ring

theorem risk_nonneg (g : ℝ → ℝ) (u : ℝ) : 0 ≤ risk g u :=
  integral_nonneg fun _ => mul_nonneg (phi_nonneg _) (sq_nonneg _)

/-! `positivity` knows `phi`, `pX`, `gtail` and `risk`. -/

open Qq Mathlib.Meta.Positivity in
@[positivity W.phi _] meta def evalPhi : PositivityExt where eval {u α} _ pα? e :=
  match pα? with | none => pure .none | some _ => do
  match u, α, e with
  | 0, ~q(ℝ), ~q(W.phi $a) => assertInstancesCommute; pure (.positive q(W.phi_pos $a))
  | _, _, _ => throwError "no match"

open Qq Mathlib.Meta.Positivity in
@[positivity W.pX _] meta def evalPX : PositivityExt where eval {u α} _ pα? e :=
  match pα? with | none => pure .none | some _ => do
  match u, α, e with
  | 0, ~q(ℝ), ~q(W.pX $a) => assertInstancesCommute; pure (.positive q(W.pX_pos $a))
  | _, _, _ => throwError "no match"

open Qq Mathlib.Meta.Positivity in
@[positivity W.gtail _] meta def evalGtail : PositivityExt where eval {u α} _ pα? e :=
  match pα? with | none => pure .none | some _ => do
  match u, α, e with
  | 0, ~q(ℝ), ~q(W.gtail $a) => assertInstancesCommute; pure (.positive q(W.gtail_pos $a))
  | _, _, _ => throwError "no match"

open Qq Mathlib.Meta.Positivity in
@[positivity W.risk _ _] meta def evalRisk : PositivityExt where eval {u α} _ pα? e :=
  match pα? with | none => pure .none | some _ => do
  match u, α, e with
  | 0, ~q(ℝ), ~q(W.risk $g $a) => assertInstancesCommute; pure (.nonnegative q(W.risk_nonneg $g $a))
  | _, _, _ => throwError "no match"

example (x : ℝ) : 0 < phi x * pX x * gtail x + risk g x := by positivity

theorem riskT_nonneg (h : a ≤ b) (g : ℝ → ℝ) (u : ℝ) : 0 ≤ riskT a b g u :=
  intervalIntegral.integral_nonneg_of_forall h fun _ => mul_nonneg (phi_nonneg _) (sq_nonneg _)

theorem integrable_risk (hg : Tame g) (u : ℝ) : Integrable fun z => phi z * (g (u + z) - u) ^ 2 :=
  Tame.integrable_phi (by fun_prop)

theorem integrable_risk' (hg : Tame g) (u : ℝ) :
    Integrable fun z => phi z * ((g (u + z) - u) ^ 2 * z - 2 * (g (u + z) - u)) := Tame.integrable_phi (by fun_prop)

theorem integrable_risk_y (hg : Tame g) (u : ℝ) : Integrable fun y => phi (y - u) * (u - g y) ^ 2 :=
  Tame.integrable_phi_sub (by fun_prop) u

theorem integrable_risk'_y (hg : Tame g) (u : ℝ) :
    Integrable fun y => phi (y - u) * ((y - u) * (u - g y) ^ 2 + 2 * (u - g y)) := Tame.integrable_phi_sub (by fun_prop) u

@[fun_prop] theorem tame_risk (hg : Tame g) : Tame (risk g) := Tame.integral_phi (by fun_prop)
@[fun_prop] theorem tame_risk' (hg : Tame g) : Tame (risk' g) := Tame.integral_phi (by fun_prop)
@[fun_prop] theorem locB_risk (hg : Tame g) : LocB (risk g) := (tame_risk hg).locB
@[fun_prop] theorem locB_risk' (hg : Tame g) : LocB (risk' g) := (tame_risk' hg).locB

@[fun_prop] theorem continuous_riskT (hg : LocB g) (a b : ℝ) : Continuous (riskT a b g) :=
  LocB.continuous_integral (by fun_prop) (by fun_prop) a b

@[fun_prop] theorem continuous_riskT' (hg : LocB g) (a b : ℝ) : Continuous (riskT' a b g) :=
  LocB.continuous_integral (by fun_prop) (by fun_prop) a b

@[fun_prop] theorem locB_riskT (hg : LocB g) (a b : ℝ) : LocB (riskT a b g) := (continuous_riskT hg a b).locB
@[fun_prop] theorem locB_riskT' (hg : LocB g) (a b : ℝ) : LocB (riskT' a b g) := (continuous_riskT' hg a b).locB

theorem hasDerivAt_loss (y v u : ℝ) : HasDerivAt (fun u => phi (y - u) * (u - v) ^ 2)
    (phi (y - u) * ((y - u) * (u - v) ^ 2 + 2 * (u - v))) u :=
  ((hasDerivAt_phi_sub y u).fun_mul (((hasDerivAt_id' u).sub_const v).fun_pow 2)).congr_deriv (by simp; /-> ⊢ (y - u) * phi (y - u) * (u - v) ^ 2 + phi (y - u) * (2 * (u - v)) = phi (y - u) * ((y - u) * (u - v) ^ 2 + 2 * (u - v)) -/ ring)

theorem hasDerivAt_riskT (hg : LocB g) (a b u : ℝ) : HasDerivAt (riskT a b g) (riskT' a b g u) u :=
  LocB.hasDerivAt_integral (by fun_prop) (by fun_prop) (fun u y => hasDerivAt_loss y (g y) u) a b u

theorem intervalIntegral_le_integral (hF : Integrable F) (h0 : ∀ x, 0 ≤ F x) (a b : ℝ) : ∫ x in a..b, F x ≤ ∫ x, F x :=
  (sub_le_self _ (integral_nonneg h0)).trans (setIntegral_le_integral hF (.of_forall h0))

theorem riskT_le_risk (hg : Tame g) (a b u : ℝ) : riskT a b g u ≤ risk g u := by
  rw [risk_eq]
  --> ⊢ riskT a b g u ≤ ∫ (y : ℝ), phi (y - u) * (u - g y) ^ 2
  exact intervalIntegral_le_integral (integrable_risk_y hg u) (fun _ => mul_nonneg (phi_nonneg _) (sq_nonneg _)) a b

theorem riskT_congr {g' : ℝ → ℝ} (hab : a ≤ b) (h : ∀ y, a ≤ y → y ≤ b → g y = g' y) : riskT a b g = riskT a b g' := by
  ext u; refine intervalIntegral.integral_congr fun y hy => ?_
  --> u y : ℝ;  hy : y ∈ uIcc a b  ⊢ phi (y - u) * (u - g y) ^ 2 = phi (y - u) * (u - g' y) ^ 2
  rw [uIcc_of_le hab] at hy; /-> hy : y ∈ Icc a b -/ simp only [h y hy.1 hy.2]

theorem riskT'_congr {g' : ℝ → ℝ} (hab : a ≤ b) (h : ∀ y, a ≤ y → y ≤ b → g y = g' y) : riskT' a b g = riskT' a b g' := by
  ext u; refine intervalIntegral.integral_congr fun y hy => ?_
  --> u y : ℝ;  hy : y ∈ uIcc a b
  --> ⊢ phi (y - u) * ((y - u) * (u - g y) ^ 2 + 2 * (u - g y)) = phi (y - u) * ((y - u) * (u - g' y) ^ 2 + 2 * (u - g' y))
  rw [uIcc_of_le hab] at hy; simp only [h y hy.1 hy.2]

/-! ### `J` and `JT` -/

theorem integrable_J (hf : Tame f) (hg : Tame g) : Integrable fun x => pX x * ((f x - x) ^ 2 / 16 + risk g (f x)) :=
  Tame.integrable_pX (by fun_prop)

theorem intervalIntegrable_JT (hf : LocB f) (hg : LocB g) (xL xR yL yR : ℝ) :
    IntervalIntegrable (fun x => pX x * ((f x - x) ^ 2 / 16 + riskT yL yR g (f x))) volume xL xR :=
  LocB.intervalIntegrable (by fun_prop)

theorem J_integrand_nonneg (f g : ℝ → ℝ) (x : ℝ) : 0 ≤ pX x * ((f x - x) ^ 2 / 16 + risk g (f x)) :=
  mul_nonneg (pX_nonneg x) (add_nonneg (by positivity) (risk_nonneg _ _))

theorem J_nonneg (f g : ℝ → ℝ) : 0 ≤ J f g := integral_nonneg (J_integrand_nonneg f g)

theorem J_eq_add (hf : Tame f) (hg : Tame g) :
    J f g = (∫ x, pX x * ((f x - x) ^ 2 / 16)) + ∫ x, pX x * risk g (f x) := by
  simp only [J, mul_add]
  --> ⊢ ∫ (x : ℝ), pX x * ((f x - x) ^ 2 / 16) + pX x * risk g (f x) = …
  exact integral_add (Tame.integrable_pX (by fun_prop)) (Tame.integrable_pX (by fun_prop))

/-- Fubini for `J`. -/
theorem J_eq_swap (hf : Tame f) (hg : Tame g) :
    J f g = (∫ x, pX x * ((f x - x) ^ 2 / 16)) + ∫ y, ∫ x, pX x * (phi (y - f x) * (f x - g y) ^ 2) := by
  simp only [J_eq_add hf hg, risk_eq]
  --> ⊢ … + ∫ (x : ℝ), pX x * ∫ (y : ℝ), phi (y - f x) * (f x - g y) ^ 2 = (∫ (x : ℝ), pX x * ((f x - x) ^ 2 / 16)) + …
  rw [hf.swap (by fun_prop)]

/-- Fubini for `JT`. -/
theorem JT_eq_swap (hf : LocB f) (hg : LocB g) (xL xR yL yR : ℝ) : JT xL xR yL yR f g =
    (∫ x in xL..xR, pX x * ((f x - x) ^ 2 / 16)) +
      ∫ y in yL..yR, ∫ x in xL..xR, pX x * (phi (y - f x) * (f x - g y) ^ 2) := by
  simp only [JT, mul_add]
  --> ⊢ ∫ (x : ℝ) in xL..xR, pX x * ((f x - x) ^ 2 / 16) + pX x * riskT yL yR g (f x) = …
  rw [intervalIntegral.integral_add (LocB.intervalIntegrable (by fun_prop)) (LocB.intervalIntegrable (by fun_prop)),
    LocB.swap (by fun_prop)]
  --> ⊢ … + ∫ (x : ℝ) in xL..xR, pX x * riskT yL yR g (f x) = (∫ (x : ℝ) in xL..xR, pX x * ((f x - x) ^ 2 / 16)) + ∫ (y : ℝ) in xL..xR, ∫ (x : ℝ) in yL..yR, pX y * (phi (x - f y) * (f y - g x) ^ 2)
  simp only [riskT, intervalIntegral.integral_const_mul]

theorem JT_le_J (hf : Tame f) (hg : Tame g) {xL xR : ℝ} (h : xL ≤ xR) (yL yR : ℝ) : JT xL xR yL yR f g ≤ J f g := by
  refine le_trans ?_ (intervalIntegral_le_integral (integrable_J hf hg) (J_integrand_nonneg f g) xL xR)
  --> ⊢ JT xL xR yL yR f g ≤ ∫ (x : ℝ) in xL..xR, pX x * ((f x - x) ^ 2 / 16 + risk g (f x))
  refine intervalIntegral.integral_mono h (intervalIntegrable_JT hf.locB hg.locB ..) (integrable_J hf hg).intervalIntegrable
    fun x => mul_le_mul_of_nonneg_left ?_ (pX_nonneg x)
  --> x : ℝ  ⊢ (f x - x) ^ 2 / 16 + riskT yL yR g (f x) ≤ (f x - x) ^ 2 / 16 + risk g (f x)
  linarith [riskT_le_risk hg yL yR (f x)]

/-! ### The mirror symmetry -/

/-- The mirror image of a strategy. -/
def mir (f : ℝ → ℝ) (x : ℝ) : ℝ := -f (-x)

@[simp] theorem mir_mir (f : ℝ → ℝ) : mir (mir f) = f := by ext; simp [mir]

theorem risk_mir (g : ℝ → ℝ) (u : ℝ) : risk (mir g) u = risk g (-u) := by
  rw [risk, ← integral_neg_eq_self]; congr 1; ext z; simp only [mir, phi_neg, neg_add, neg_neg]; /-> z : ℝ  ⊢ phi z * (-g (-u + z) - u) ^ 2 = phi z * (g (-u + z) - -u) ^ 2 -/ ring

theorem risk'_mir (g : ℝ → ℝ) (u : ℝ) : risk' (mir g) u = -risk' g (-u) := by
  rw [risk', risk', ← integral_neg, ← integral_neg_eq_self]; congr 1; ext z
  --> z : ℝ
  --> ⊢ phi (-z) * ((mir g (u + -z) - u) ^ 2 * -z - 2 * (mir g (u + -z) - u)) = -(phi z * ((g (-u + z) - -u) ^ 2 * z - 2 * (g (-u + z) - -u)))
  simp only [mir, phi_neg, neg_add, neg_neg]; /-> ⊢ phi z * ((-g (-u + z) - u) ^ 2 * -z - 2 * (-g (-u + z) - u)) = … -/ ring

theorem J_mir (f g : ℝ → ℝ) : J (mir f) (mir g) = J f g := by
  rw [J, ← integral_neg_eq_self]; congr 1; ext x; simp only [risk_mir, mir, pX_neg, neg_neg]; /-> x : ℝ  ⊢ pX x * ((-f x - -x) ^ 2 / 16 + risk g (f x)) = pX x * ((f x - x) ^ 2 / 16 + risk g (f x)) -/ ring

theorem riskT_mir (a b : ℝ) (g : ℝ → ℝ) (u : ℝ) : riskT a b (mir g) u = riskT (-b) (-a) g (-u) := by
  rw [riskT, riskT, ← intervalIntegral.integral_comp_neg]; congr 1; ext y
  --> y : ℝ  ⊢ phi (y - u) * (u - mir g y) ^ 2 = phi (-y - -u) * (-u - g (-y)) ^ 2
  rw [mir, neg_sub_neg, phi_sub_comm]; /-> ⊢ phi (u - y) * (u - -g (-y)) ^ 2 = phi (u - y) * (-u - g (-y)) ^ 2 -/ ring

theorem riskT'_mir (a b : ℝ) (g : ℝ → ℝ) (u : ℝ) : riskT' a b (mir g) u = -riskT' (-b) (-a) g (-u) := by
  rw [riskT', riskT', ← intervalIntegral.integral_comp_neg, ← intervalIntegral.integral_neg]; congr 1; ext y
  --> y : ℝ
  --> ⊢ phi (y - u) * ((y - u) * (u - mir g y) ^ 2 + 2 * (u - mir g y)) = -(phi (-y - -u) * ((-y - -u) * (-u - g (-y)) ^ 2 + 2 * (-u - g (-y))))
  rw [mir, neg_sub_neg, phi_sub_comm]; /-> ⊢ phi (u - y) * ((y - u) * (u - -g (-y)) ^ 2 + 2 * (u - -g (-y))) = -(phi (u - y) * ((u - y) * (-u - g (-y)) ^ 2 + 2 * (-u - g (-y)))) -/ ring

theorem JT_mir (xL xR yL yR : ℝ) (f g : ℝ → ℝ) : JT xL xR yL yR (mir f) (mir g) = JT (-xR) (-xL) (-yR) (-yL) f g := by
  rw [JT, JT, ← intervalIntegral.integral_comp_neg]; congr 1; ext x
  --> x : ℝ
  --> ⊢ pX x * ((mir f x - x) ^ 2 / 16 + riskT yL yR (mir g) (mir f x)) = pX (-x) * ((f (-x) - -x) ^ 2 / 16 + riskT (-yR) (-yL) g (f (-x)))
  simp only [riskT_mir, mir, pX_neg, neg_neg]; /-> ⊢ pX x * ((-f (-x) - x) ^ 2 / 16 + riskT (-yR) (-yL) g (f (-x))) = pX x * … -/ ring

/-! ### References -/

namespace Ref

/-- The regularity that makes every integral of a reference exist. -/
structure Reg (R : Ref) : Prop where
  n_pos : 0 < R.n
  T_lt : ∀ i < R.n, R.T i < R.T (i + 1)
  cont : ∀ i < R.n, Continuous (R.F i)

variable {R : Ref} {i : ℕ}

theorem Reg.T_le (h : R.Reg) {j : ℕ} (hij : i ≤ j) (hj : j ≤ R.n) : R.T i ≤ R.T j := by
  induction j, hij using Nat.le_induction with
  --> hj : i ≤ R.n  ⊢ R.T i ≤ R.T i
  | base => rfl
  --> ih : j ≤ R.n → R.T i ≤ R.T j;  hj : j + 1 ≤ R.n  ⊢ R.T i ≤ R.T (j + 1)
  | succ j _ ih => exact (ih (by omega)).trans (h.T_lt j hj).le

theorem Reg.continuous_mom (h : R.Reg) (k : ℕ) : Continuous (R.mom k) := by
  refine continuous_finsetSum _ fun i hi => ?_
  --> i : ℕ;  hi : i ∈ Finset.range R.n
  --> ⊢ Continuous fun a => ∫ (x : ℝ) in R.T i..R.T (i + 1), pX x * (phi (a - R.F i x) * R.F i x ^ k)
  have := h.cont i (Finset.mem_range.1 hi)
  --> this : Continuous (R.F i)
  exact intervalIntegral.continuous_parametric_intervalIntegral_of_continuous' (by fun_prop) _ _

theorem Reg.mom_pos (h : R.Reg) (y : ℝ) : 0 < R.mom 0 y := by
  refine Finset.sum_pos (fun i hi => ?_) ⟨0, Finset.mem_range.2 h.n_pos⟩
  --> i : ℕ;  hi : i ∈ Finset.range R.n
  --> ⊢ 0 < ∫ (x : ℝ) in R.T i..R.T (i + 1), pX x * (phi (y - R.F i x) * R.F i x ^ 0)
  have := h.cont i (Finset.mem_range.1 hi)
  --> this : Continuous (R.F i)
  exact intervalIntegral.intervalIntegral_pos_of_pos (Continuous.intervalIntegrable (by fun_prop) _ _)
    (fun x => by simpa using mul_pos (pX_pos x) (phi_pos _)) (h.T_lt i (Finset.mem_range.1 hi))

theorem Reg.continuous_g (h : R.Reg) : Continuous R.g :=
  (h.continuous_mom 1).div (h.continuous_mom 0) fun y => (h.mom_pos y).ne'

theorem Reg.continuous_V (h : R.Reg) (hi : i < R.n) : Continuous (R.V i) := by
  have := h.cont i hi; have := h.continuous_g.locB
  --> this✝ : Continuous (R.F i);  this : LocB R.g
  unfold V; /-> ⊢ Continuous fun x => (R.F i x - x) ^ 2 / 16 + riskT R.yL R.yR R.g (R.F i x) -/ fun_prop

theorem Reg.continuous_res (h : R.Reg) (hi : i < R.n) : Continuous (R.res i) := by
  have := h.cont i hi; have := h.continuous_g.locB
  --> this✝ : Continuous (R.F i);  this : LocB R.g
  unfold res; /-> ⊢ Continuous fun x => (R.F i x - x) / 8 + riskT' R.yL R.yR R.g (R.F i x) -/ fun_prop

theorem Reg.sum_quad (h : R.Reg) (y a b c : ℝ) :
    ∑ i ∈ Finset.range R.n, ∫ x in R.T i..R.T (i + 1), pX x * (phi (y - R.F i x) * (a + b * R.F i x + c * R.F i x ^ 2)) =
      a * R.mom 0 y + b * R.mom 1 y + c * R.mom 2 y := by
  simp only [mom, Finset.mul_sum, ← Finset.sum_add_distrib, ← intervalIntegral.integral_const_mul]
  --> ⊢ … = ∑ x ∈ Finset.range R.n, (((∫ (x_1 : ℝ) in R.T x..R.T (x + 1), a * (pX x_1 * (phi (y - R.F x x_1) * R.F x x_1 ^ 0))) + ∫ (x_1 : ℝ) in R.T x..R.T (x + 1), b * (pX x_1 * (phi (y - R.F x x_1) * R.F x x_1 ^ 1))) + ∫ (x_1 : ℝ) in R.T x..R.T (x + 1), c * (pX x_1 * (phi (y - R.F x x_1) * R.F x x_1 ^ 2)))
  refine Finset.sum_congr rfl fun i hi => ?_
  --> i : ℕ;  hi : i ∈ Finset.range R.n
  --> ⊢ … = ((∫ (x : ℝ) in R.T i..R.T (i + 1), a * (pX x * (phi (y - R.F i x) * R.F i x ^ 0))) + ∫ (x : ℝ) in R.T i..R.T (i + 1), b * (pX x * (phi (y - R.F i x) * R.F i x ^ 1))) + ∫ (x : ℝ) in R.T i..R.T (i + 1), c * (pX x * (phi (y - R.F i x) * R.F i x ^ 2))
  have := h.cont i (Finset.mem_range.1 hi)
  --> this : Continuous (R.F i)
  rw [← intervalIntegral.integral_add, ← intervalIntegral.integral_add]
  --> ⊢ … = ∫ (x : ℝ) in R.T i..R.T (i + 1), … + … + …
  · congr 1; ext x; /-> x : ℝ  ⊢ pX x * (phi (y - R.F i x) * (a + b * R.F i x + c * R.F i x ^ 2)) = a * (pX x * (phi (y - R.F i x) * R.F i x ^ 0)) + b * (pX x * (phi (y - R.F i x) * R.F i x ^ 1)) + c * (pX x * (phi (y - R.F i x) * R.F i x ^ 2)) -/ ring
  --> ⊢ IntervalIntegrable (fun x => … + …) ℙ (R.T i) (R.T (i + 1))
  all_goals exact Continuous.intervalIntegrable (by fun_prop) _ _

theorem Reg.mom_one (h : R.Reg) (y : ℝ) : R.mom 1 y = R.g y * R.mom 0 y := (div_mul_cancel₀ _ (h.mom_pos y).ne').symm

theorem Reg.sum_sub (h : R.Reg) (y v : ℝ) :
    ∑ i ∈ Finset.range R.n, ∫ x in R.T i..R.T (i + 1), pX x * (phi (y - R.F i x) * (R.F i x - v)) =
      R.mom 0 y * (R.g y - v) := by
  have := h.sum_quad y (-v) 1 0
  --> this : ∑ i ∈ Finset.range R.n, ∫ (x : ℝ) in R.T i..R.T (i + 1), pX x * (phi (y - R.F i x) * (-v + 1 * R.F i x + 0 * R.F i x ^ 2)) = -v * R.mom 0 y + 1 * R.mom 1 y + 0 * R.mom 2 y
  simp only [zero_mul, add_zero, one_mul, neg_add_eq_sub] at this
  --> this : ∑ x ∈ Finset.range R.n, ∫ (x_1 : ℝ) in R.T x..R.T (x + 1), pX x_1 * (phi (y - R.F x x_1) * (R.F x x_1 - v)) = -v * R.mom 0 y + R.mom 1 y
  rw [this, h.mom_one]; /-> ⊢ -v * R.mom 0 y + R.g y * R.mom 0 y = R.mom 0 y * (R.g y - v) -/ ring

/-- `R.g` is the posterior mean. -/
theorem Reg.g_best (h : R.Reg) (y : ℝ) :
    ∑ i ∈ Finset.range R.n, ∫ x in R.T i..R.T (i + 1), pX x * (phi (y - R.F i x) * (R.F i x - R.g y)) = 0 := by
  simp [h.sum_sub]

theorem Reg.sum_sq (h : R.Reg) (y v : ℝ) :
    ∑ i ∈ Finset.range R.n, ∫ x in R.T i..R.T (i + 1), pX x * (phi (y - R.F i x) * (R.F i x - v) ^ 2) =
      R.mom 2 y - R.mom 0 y * R.g y ^ 2 + R.mom 0 y * (v - R.g y) ^ 2 := by
  have e (u : ℝ) : (u - v) ^ 2 = v ^ 2 + (-2 * v) * u + 1 * u ^ 2 := by ring
  simp only [e]; rw [h.sum_quad, h.mom_one]; /-> ⊢ v ^ 2 * R.mom 0 y + -2 * v * (R.g y * R.mom 0 y) + 1 * R.mom 2 y = … -/ ring

theorem val_eq_sum (R : Ref) : R.val = ∑ i ∈ Finset.range R.n, JT (R.T i) (R.T (i + 1)) R.yL R.yR (R.F i) R.g := rfl

/-- Fubini for `val`. -/
theorem Reg.val_eq_swap (h : R.Reg) : R.val =
    (∑ i ∈ Finset.range R.n, ∫ x in R.T i..R.T (i + 1), pX x * ((R.F i x - x) ^ 2 / 16)) +
      ∫ y in R.yL..R.yR, R.mom 2 y - R.mom 0 y * R.g y ^ 2 := by
  have hg := h.continuous_g.locB
  --> hg : LocB R.g
  rw [val_eq_sum, Finset.sum_congr rfl fun i hi => JT_eq_swap (h.cont i (Finset.mem_range.1 hi)).locB hg ..,
    Finset.sum_add_distrib, ← intervalIntegral.integral_finsetSum]
  --> ⊢ (∑ x ∈ Finset.range R.n, ∫ (x_1 : ℝ) in R.T x..R.T (x + 1), pX x_1 * ((R.F x x_1 - x_1) ^ 2 / 16)) + ∫ (x : ℝ) in R.yL..R.yR, ∑ i ∈ Finset.range R.n, ∫ (x_1 : ℝ) in R.T i..R.T (i + 1), pX x_1 * (phi (x - R.F i x_1) * (R.F i x_1 - R.g x) ^ 2) = …
  · simp [h.sum_sq]
  --> ⊢ ∀ i ∈ Finset.range R.n, IntervalIntegrable (fun y => ∫ (x : ℝ) in R.T i..R.T (i + 1), pX x * (phi (y - R.F i x) * (R.F i x - R.g y) ^ 2)) ℙ R.yL R.yR
  · intro i hi
    --> i : ℕ;  hi : i ∈ Finset.range R.n
    have := (h.cont i (Finset.mem_range.1 hi)).locB
    --> this : LocB (R.F i)
    exact LocB.intervalIntegrable (by fun_prop)

end Ref

end

end W

end

section -- Ex.Value


/-! `Problem.cost` in terms of densities, and `value ≤ J f g`. This is all that the upper bound needs. -/

namespace W

open MeasureTheory ProbabilityTheory

variable {f g F : ℝ → ℝ}

theorem lintegral_gaussian_one (F : ℝ → ENNReal) : ∫⁻ z, F z ∂gaussianReal 0 1 = ∫⁻ z, ENNReal.ofReal (phi z) * F z := by
  rw [gaussianReal_of_var_ne_zero _ one_ne_zero, lintegral_withDensity_eq_lintegral_mul_non_measurable _
    (measurable_gaussianPDF _ _) (.of_forall fun _ => gaussianPDF_lt_top), gaussianPDF_def, gaussianPDFReal_one]; /-> ⊢ ∫⁻ (a : ℝ), ((fun x => ENNReal.ofReal (phi x)) * F) a ∂ℙ = ∫⁻ (z : ℝ), ENNReal.ofReal (phi z) * F z -/ rfl

theorem lintegral_gaussian_sixteen (F : ℝ → ENNReal) :
    ∫⁻ x, F x ∂gaussianReal 0 16 = ∫⁻ x, ENNReal.ofReal (pX x) * F x := by
  rw [gaussianReal_of_var_ne_zero _ (by norm_num), lintegral_withDensity_eq_lintegral_mul_non_measurable _
    (measurable_gaussianPDF _ _) (.of_forall fun _ => gaussianPDF_lt_top), gaussianPDF_def, gaussianPDFReal_sixteen]; /-> ⊢ ∫⁻ (a : ℝ), ((fun x => ENNReal.ofReal (pX x)) * F) a ∂ℙ = ∫⁻ (x : ℝ), ENNReal.ofReal (pX x) * F x -/ rfl

theorem Tame.lintegral_one (hF : Tame F) (h0 : ∀ z, 0 ≤ F z) :
    ∫⁻ z, ENNReal.ofReal (F z) ∂gaussianReal 0 1 = ENNReal.ofReal (∫ z, phi z * F z) := by
  rw [lintegral_gaussian_one, ofReal_integral_eq_lintegral_ofReal hF.integrable_phi
    (.of_forall fun z => mul_nonneg (phi_nonneg z) (h0 z))]
  --> ⊢ ∫⁻ (z : ℝ), ENNReal.ofReal (phi z) * ENNReal.ofReal (F z) = ∫⁻ (x : ℝ), ENNReal.ofReal (phi x * F x)
  simp only [ENNReal.ofReal_mul (phi_nonneg _)]

theorem Tame.lintegral_sixteen (hF : Tame F) (h0 : ∀ x, 0 ≤ F x) :
    ∫⁻ x, ENNReal.ofReal (F x) ∂gaussianReal 0 16 = ENNReal.ofReal (∫ x, pX x * F x) := by
  rw [lintegral_gaussian_sixteen, ofReal_integral_eq_lintegral_ofReal hF.integrable_pX
    (.of_forall fun z => mul_nonneg (pX_nonneg z) (h0 z))]
  --> ⊢ ∫⁻ (x : ℝ), ENNReal.ofReal (pX x) * ENNReal.ofReal (F x) = ∫⁻ (x : ℝ), ENNReal.ofReal (pX x * F x)
  simp only [ENNReal.ofReal_mul (pX_nonneg _)]

theorem lintegral_risk (hg : Tame g) (u : ℝ) :
    ∫⁻ z, ENNReal.ofReal ((u - g (u + z)) ^ 2) ∂gaussianReal 0 1 = ENNReal.ofReal (risk g u) := by
  rw [Tame.lintegral_one (by fun_prop) fun _ => sq_nonneg _, risk_eq, integral_phi_shift]

theorem cost_eq_lintegral (f g : ℝ → ℝ) : Problem.cost f g = ∫⁻ x, (ENNReal.ofReal ((f x - x) ^ 2 / 16) +
    ∫⁻ z, ENNReal.ofReal ((f x - g (f x + z)) ^ 2) ∂gaussianReal 0 1) ∂gaussianReal 0 16 := by
  refine lintegral_congr fun x => ?_
  --> x : ℝ
  --> ⊢ ∫⁻ (z : ℝ), ENNReal.ofReal ((f x - x) ^ 2 / 16 + (f x - g (f x + z)) ^ 2) ∂gaussianReal 0 1 = …
  simp only [ENNReal.ofReal_add (by positivity : 0 ≤ (f x - x) ^ 2 / 16) (sq_nonneg _)]
  --> ⊢ ∫⁻ (z : ℝ), ENNReal.ofReal ((f x - x) ^ 2 / 16) + … ∂gaussianReal 0 1 = ENNReal.ofReal ((f x - x) ^ 2 / 16) + ∫⁻ (z : ℝ), ENNReal.ofReal ((f x - g (f x + z)) ^ 2) ∂gaussianReal 0 1
  rw [lintegral_add_left measurable_const]; /-> ⊢ ∫⁻ (a : ℝ), ENNReal.ofReal ((f x - x) ^ 2 / 16) ∂gaussianReal 0 1 + ∫⁻ (a : ℝ), ENNReal.ofReal ((f x - g (f x + a)) ^ 2) ∂gaussianReal 0 1 = … -/ simp

theorem cost_eq_of_tame (f : ℝ → ℝ) (hg : Tame g) :
    Problem.cost f g = ∫⁻ x, ENNReal.ofReal ((f x - x) ^ 2 / 16 + risk g (f x)) ∂gaussianReal 0 16 := by
  rw [cost_eq_lintegral]; congr 1; ext x
  --> x : ℝ
  --> ⊢ ENNReal.ofReal ((f x - x) ^ 2 / 16) + ∫⁻ (z : ℝ), ENNReal.ofReal ((f x - g (f x + z)) ^ 2) ∂gaussianReal 0 1 = …
  rw [lintegral_risk hg, ENNReal.ofReal_add (by positivity) (risk_nonneg _ _)]

theorem cost_eq_J (hf : Tame f) (hg : Tame g) : Problem.cost f g = ENNReal.ofReal (J f g) := by
  rw [cost_eq_of_tame f hg]
  --> ⊢ ∫⁻ (x : ℝ), ENNReal.ofReal ((f x - x) ^ 2 / 16 + risk g (f x)) ∂gaussianReal 0 16 = ENNReal.ofReal (J f g)
  exact Tame.lintegral_sixteen (by fun_prop) fun x => add_nonneg (by positivity) (risk_nonneg _ _)

theorem value_le_J_of_tame (hf : Tame f) (hg : Tame g) : value ≤ J f g :=
  ENNReal.toReal_le_of_le_ofReal (J_nonneg f g) (sInf_le ⟨f, g, hf.1, hg.1, (cost_eq_J hf hg).symm⟩)

theorem value_le_J (hf : Lin f) (hg : Lin g) : value ≤ J f g := value_le_J_of_tame hf.tame hg.tame

theorem value_nonneg : 0 ≤ value := ENNReal.toReal_nonneg

end W

end

section -- Ex.Best


/-! The derivative of `risk`, and the two best responses `best g` and `post f`. -/

namespace W

open MeasureTheory ProbabilityTheory Set Filter Topology

noncomputable section

variable {f g F : ℝ → ℝ}

theorem phi_sub_le_pX {u r : ℝ} (h : |u| ≤ r) (y : ℝ) : phi (y - u) ≤ pX y * (4 * Real.exp (r ^ 2)) := by
  have : u ^ 2 ≤ r ^ 2 := sq_le_sq.2 (h.trans (le_abs_self r))
  rw [phi_eq_mul_exp (y / 4), pX, ← mul_assoc, div_mul_cancel₀ _ four_ne_zero]
  --> ⊢ phi (y / 4) * Real.exp (((y / 4) ^ 2 - (y - u) ^ 2) / 2) ≤ phi (y / 4) * Real.exp (r ^ 2)
  gcongr
  --> ⊢ ((y / 4) ^ 2 - (y - u) ^ 2) / 2 ≤ r ^ 2
  linarith [sq_nonneg (y - 2 * u), sq_nonneg y, sq_nonneg u]

theorem Tame.dominated {F : ℝ → ℝ → ℝ} (hF : Tame fun p : ℝ × ℝ => F p.1 p.2) (r : ℝ) :
    ∃ B : ℝ → ℝ, Integrable B ∧ ∀ y u, |u| ≤ r → ‖phi (y - u) * F u y‖ ≤ B y := by
  obtain ⟨n, hn⟩ := hF.bound₂
  --> n : ℕ;  hn : ∀ (u z : ℝ), |F u z| ≤ (2 + ‖u‖) ^ n * (2 + |z|) ^ n
  refine ⟨fun y => pX y * (4 * Real.exp (r ^ 2) * ((2 + r) ^ n * (2 + |y|) ^ n)), Tame.integrable_pX (by fun_prop),
    fun y u hu => ?_⟩
  --> y u : ℝ;  hu : |u| ≤ r
  --> ⊢ ‖phi (y - u) * F u y‖ ≤ (fun y => pX y * (4 * Real.exp (r ^ 2) * ((2 + r) ^ n * (2 + |y|) ^ n))) y
  beta_reduce
  --> ⊢ ‖phi (y - u) * F u y‖ ≤ pX y * (4 * Real.exp (r ^ 2) * ((2 + r) ^ n * (2 + |y|) ^ n))
  rw [norm_mul, Real.norm_of_nonneg (phi_nonneg _), ← mul_assoc]
  --> ⊢ phi (y - u) * ‖F u y‖ ≤ pX y * (4 * Real.exp (r ^ 2)) * ((2 + r) ^ n * (2 + |y|) ^ n)
  exact mul_le_mul (phi_sub_le_pX hu y) ((hn u y).trans (by gcongr; exact hu)) (norm_nonneg _) (by positivity)

/-- Differentiation under a Gaussian integral. -/
theorem Tame.hasDerivAt_integral {F F' : ℝ → ℝ → ℝ} (hF : ∀ u, Tame (F u)) (hF' : Tame fun p : ℝ × ℝ => F' p.1 p.2)
    (hd : ∀ u y, HasDerivAt (fun u => phi (y - u) * F u y) (phi (y - u) * F' u y) u) (u : ℝ) :
    HasDerivAt (fun u => ∫ y, phi (y - u) * F u y) (∫ y, phi (y - u) * F' u y) u := by
  obtain ⟨B, hB, hle⟩ := hF'.dominated (|u| + 1)
  --> B : ℝ → ℝ;  hB : Integrable B ℙ
  --> hle : ∀ (y u_1 : ℝ), |u_1| ≤ |u| + 1 → ‖phi (y - u_1) * F' u_1 y‖ ≤ B y
  have hs : {v : ℝ | |v| ≤ |u| + 1} ∈ 𝓝 u := (continuous_abs.tendsto u).eventually_le_const (lt_add_one _)
  have hm : Tame (F' u) := hF'.comp (g := fun y : ℝ => (u, y)) (by fun_prop)
  exact (hasDerivAt_integral_of_dominated_loc_of_deriv_le (F' := fun u y => phi (y - u) * F' u y) hs
    (.of_forall fun v => ((hF v).integrable_phi_sub v).1) ((hF u).integrable_phi_sub u) (hm.integrable_phi_sub u).1
    (.of_forall hle) hB (.of_forall fun y v _ => hd v y)).2

theorem Tame.hasDerivAt_risk (hg : Tame g) (u : ℝ) : HasDerivAt (risk g) (risk' g u) u := by
  rw [funext (risk_eq g), risk'_eq]
  --> ⊢ HasDerivAt (fun x => ∫ (y : ℝ), phi (y - x) * (x - g y) ^ 2) (∫ (y : ℝ), phi (y - u) * ((y - u) * (u - g y) ^ 2 + 2 * (u - g y))) u
  exact Tame.hasDerivAt_integral (by fun_prop) (by fun_prop) (fun u y => hasDerivAt_loss y (g y) u) u

@[fun_prop] theorem continuous_risk (hg : Tame g) : Continuous (risk g) :=
  continuous_iff_continuousAt.2 fun u => (hg.hasDerivAt_risk u).continuousAt

/-! ### The first controller's best response -/

/-- `v` is a best move from `x`. -/
def IsBest (g : ℝ → ℝ) (x v : ℝ) : Prop := ∀ u, (v - x) ^ 2 / 16 + risk g v ≤ (u - x) ^ 2 / 16 + risk g u

theorem IsBest.mono {x x' v v' : ℝ} (h : IsBest g x v) (h' : IsBest g x' v') (hx : x < x') : v ≤ v' :=
  le_of_mul_le_mul_left (by linarith [h v', h' v]) (sub_pos.2 hx)

theorem abs_le_of_cost_le {x v : ℝ} (h : (v - x) ^ 2 / 16 + risk g v ≤ (0 - x) ^ 2 / 16 + risk g 0) :
    |v| ≤ 2 * |x| + (4 + risk g 0) := by
  have h0 := risk_nonneg g 0
  --> h0 : 0 ≤ risk g 0
  have : |v - x| ≤ |x| + (4 + risk g 0) := abs_le_of_sq_le_sq (by
    --> ⊢ (v - x) ^ 2 ≤ (|x| + (4 + risk g 0)) ^ 2
    linarith [risk_nonneg g v, sq_abs x, abs_nonneg x, mul_nonneg (abs_nonneg x) h0, sq_nonneg (4 - risk g 0)]) (by positivity)
  linarith [abs_sub_abs_le_abs_sub v x]

theorem exists_best (hg : Tame g) : ∃ f, Monotone f ∧ Lin f ∧ ∀ x, IsBest g x (f x) := by
  have (x : ℝ) : ∃ v, IsBest g x v :=
    Continuous.exists_forall_le_of_isBounded (f := fun v => (v - x) ^ 2 / 16 + risk g v) (by fun_prop) 0
      (isBounded_iff_forall_norm_le.2 ⟨_, fun _ => abs_le_of_cost_le⟩)
  choose f hf using this
  --> f : ℝ → ℝ;  hf : ∀ (x : ℝ), IsBest g x (f x)
  have hm : Monotone f := monotone_iff_forall_lt.2 fun a b => (hf a).mono (hf b)
  exact ⟨f, hm, .of_le hm.measurable _ 2 fun x => (abs_le_of_cost_le (hf x 0)).trans_eq (add_comm _ _), hf⟩

theorem cost_best_le (hg : Tame g) (h : ∀ x, IsBest g x (f x)) (f' : ℝ → ℝ) : Problem.cost f g ≤ Problem.cost f' g := by
  rw [cost_eq_of_tame _ hg, cost_eq_of_tame _ hg]
  --> ⊢ ∫⁻ (x : ℝ), ENNReal.ofReal ((f x - x) ^ 2 / 16 + risk g (f x)) ∂gaussianReal 0 16 ≤ ∫⁻ (x : ℝ), ENNReal.ofReal ((f' x - x) ^ 2 / 16 + risk g (f' x)) ∂gaussianReal 0 16
  exact lintegral_mono fun x => ENNReal.ofReal_le_ofReal (h x _)

/-! ### The second controller's best response -/

/-- The density of the observation. -/
def dens (f : ℝ → ℝ) (y : ℝ) : ℝ := ∫ x, pX x * phi (y - f x)

/-- The posterior mean. -/
def post (f : ℝ → ℝ) (y : ℝ) : ℝ := (∫ x, pX x * (phi (y - f x) * f x)) / dens f y

theorem phi_mul_sq_le (z : ℝ) : phi z * (2 + z ^ 2) ≤ 1 := by
  have h := phi_le 0
  --> h : phi 0 ≤ 2 / 5
  rw [phi_eq_mul_exp z] at h
  --> h : phi z * Real.exp ((z ^ 2 - 0 ^ 2) / 2) ≤ 2 / 5
  linarith [mul_le_mul_of_nonneg_left (Real.add_one_le_exp ((z ^ 2 - 0 ^ 2) / 2)) (phi_nonneg z)]

theorem integrable_lik (hf : Measurable f) (y a b c : ℝ) :
    Integrable fun x => pX x * (phi (y - f x) * (a + b * f x + c * f x ^ 2)) := by
  have h (k : ℕ) (hk : k ≤ 2) : Tame fun x => phi (y - f x) * (y - f x) ^ k := by
    refine .of_bounded (by fun_prop) 1 fun x => le_trans ?_ (phi_mul_sq_le (y - f x))
    --> x : ℝ  ⊢ |phi (y - f x) * (y - f x) ^ k| ≤ phi (y - f x) * (2 + (y - f x) ^ 2)
    rw [abs_mul, abs_of_pos (phi_pos _), abs_pow, ← sq_abs (y - f x)]
    --> ⊢ phi (y - f x) * |y - f x| ^ k ≤ phi (y - f x) * (2 + |y - f x| ^ 2)
    gcongr
    --> ⊢ |y - f x| ^ k ≤ 2 + |y - f x| ^ 2
    interval_cases k <;> linarith [sq_nonneg (|y - f x| - 1), sq_nonneg |y - f x|]
  refine Tame.integrable_pX ?_
  --> ⊢ Tame fun x => phi (y - f x) * (a + b * f x + c * f x ^ 2)
  convert (((h 0 (by simp)).mul (tame_const (a + b * y + c * y ^ 2))).sub
    ((h 1 (by simp)).mul (tame_const (b + 2 * c * y)))).add ((h 2 le_rfl).mul (tame_const c)) using 2
  --> ⊢ phi (y - f x✝) * (a + b * f x✝ + c * f x✝ ^ 2) = phi (y - f x✝) * (y - f x✝) ^ 0 * (a + b * y + c * y ^ 2) - phi (y - f x✝) * (y - f x✝) ^ 1 * (b + 2 * c * y) + phi (y - f x✝) * (y - f x✝) ^ 2 * c
  ring

theorem integrable_lik_zero (hf : Measurable f) (y : ℝ) : Integrable fun x => pX x * phi (y - f x) := by
  simpa using integrable_lik hf y 1 0 0

theorem integrable_lik_one (hf : Measurable f) (y v : ℝ) : Integrable fun x => pX x * (phi (y - f x) * (f x - v)) := by
  simpa [neg_add_eq_sub] using integrable_lik hf y (-v) 1 0

theorem integrable_lik_two (hf : Measurable f) (y v : ℝ) :
    Integrable fun x => pX x * (phi (y - f x) * (f x - v) ^ 2) :=
  (integrable_lik hf y (v ^ 2) (-2 * v) 1).congr (.of_forall fun x => by ring)

theorem dens_pos (hf : Measurable f) (y : ℝ) : 0 < dens f y := by
  refine (integral_pos_iff_support_of_nonneg (fun x => by positivity) (integrable_lik_zero hf y)).2 ?_
  --> ⊢ 0 < ℙ (Function.support fun x => pX x * phi (y - f x))
  simp [Function.support, (phi_pos _).ne', (pX_pos _).ne']

theorem integral_lik_one (hf : Measurable f) (y v : ℝ) :
    ∫ x, pX x * (phi (y - f x) * (f x - v)) = dens f y * (post f y - v) := by
  rw [mul_sub, post, mul_div_cancel₀ _ (dens_pos hf y).ne', dens, ← integral_mul_const,
    ← integral_sub (by simpa using integrable_lik_one hf y 0) ((integrable_lik_zero hf y).mul_const v)]
  --> ⊢ … = ∫ (a : ℝ), pX a * (phi (y - f a) * f a) - pX a * phi (y - f a) * v
  congr 1; ext x; /-> x : ℝ  ⊢ pX x * (phi (y - f x) * (f x - v)) = pX x * (phi (y - f x) * f x) - pX x * phi (y - f x) * v -/ ring

theorem integral_lik_two (hf : Measurable f) (y v : ℝ) : ∫ x, pX x * (phi (y - f x) * (f x - v) ^ 2) =
    (∫ x, pX x * (phi (y - f x) * (f x - post f y) ^ 2)) + dens f y * (post f y - v) ^ 2 := by
  have e (x) : pX x * (phi (y - f x) * (f x - v) ^ 2) = pX x * (phi (y - f x) * (f x - post f y) ^ 2) +
    2 * (post f y - v) * (pX x * (phi (y - f x) * (f x - (post f y + v) / 2))) := by ring
  simp only [e]
  --> ⊢ ∫ (x : ℝ), … + 2 * (post f y - v) * (pX x * (phi (y - f x) * (f x - (post f y + v) / 2))) = (∫ (x : ℝ), pX x * (phi (y - f x) * (f x - post f y) ^ 2)) + dens f y * (post f y - v) ^ 2
  rw [integral_add (integrable_lik_two hf ..) ((integrable_lik_one hf ..).const_mul _), integral_const_mul,
    integral_lik_one hf]
  --> ⊢ (∫ (a : ℝ), pX a * (phi (y - f a) * (f a - post f y) ^ 2)) + 2 * (post f y - v) * (dens f y * (post f y - (post f y + v) / 2)) = …
  ring

theorem post_best (hf : Measurable f) (y : ℝ) : ∫ x, pX x * (phi (y - f x) * (f x - post f y)) = 0 := by
  simp [integral_lik_one hf]

theorem le_post_iff (hf : Measurable f) {y v : ℝ} : v ≤ post f y ↔ 0 ≤ ∫ x, pX x * (phi (y - f x) * (f x - v)) := by
  rw [integral_lik_one hf, mul_nonneg_iff_of_pos_left (dens_pos hf y), sub_nonneg]

theorem post_le_iff (hf : Measurable f) {y v : ℝ} : post f y ≤ v ↔ ∫ x, pX x * (phi (y - f x) * (f x - v)) ≤ 0 := by
  rw [integral_lik_one hf, ← not_lt, ← not_lt, mul_pos_iff_of_pos_left (dens_pos hf y), sub_pos]

theorem post_mono (hf : Measurable f) : Monotone (post f) := fun y y' h => by
  --> ⊢ post f y ≤ post f y'
  have h0 := post_best hf y
  --> h0 : ∫ (x : ℝ), pX x * (phi (y - f x) * (f x - post f y)) = 0
  generalize post f y = v at h0 ⊢
  --> v : ℝ;  h0 : ∫ (x : ℝ), pX x * (phi (y - f x) * (f x - v)) = 0  ⊢ v ≤ post f y'
  rw [le_post_iff hf, ← mul_zero (Real.exp (((y - v) ^ 2 - (y' - v) ^ 2) / 2)), ← h0, ← integral_const_mul]
  --> ⊢ ∫ (a : ℝ), Real.exp (((y - v) ^ 2 - (y' - v) ^ 2) / 2) * (pX a * (phi (y - f a) * (f a - v))) ≤ ∫ (x : ℝ), pX x * (phi (y' - f x) * (f x - v))
  refine integral_mono ((integrable_lik_one hf ..).const_mul _) (integrable_lik_one hf ..) fun x => ?_
  --> x : ℝ  ⊢ … * (pX x * (phi (y - f x) * (f x - v))) ≤ pX x * (phi (y' - f x) * (f x - v))
  have m : Monotone fun v => Real.exp (((y - v) ^ 2 - (y' - v) ^ 2) / 2) := fun a b hab =>
    Real.exp_le_exp.2 (by linarith [mul_nonneg (sub_nonneg.2 h) (sub_nonneg.2 hab)])
  have := mul_nonneg (by positivity : 0 ≤ pX x * phi (y - f x)) ((m.monovary monotone_id).sub_mul_sub_nonneg v (f x))
  --> this : 0 ≤ pX x * phi (y - f x) * ((Real.exp (((y - f x) ^ 2 - (y' - f x) ^ 2) / 2) - Real.exp (((y - v) ^ 2 - (y' - v) ^ 2) / 2)) * (id (f x) - id v))
  simp only [id] at this ⊢
  --> this : 0 ≤ pX x * phi (y - f x) * (… * (f x - v))
  rw [phi_eq_mul_exp (y - f x) (y' - f x)]
  --> ⊢ … ≤ pX x * (phi (y - f x) * Real.exp (((y - f x) ^ 2 - (y' - f x) ^ 2) / 2) * (f x - v))
  linarith

theorem post_mir (f : ℝ → ℝ) : post (mir f) = mir (post f) := by
  ext y
  --> y : ℝ  ⊢ post (mir f) y = mir (post f) y
  have e (u : ℝ) : phi (y - -u) = phi (-y - u) := by rw [← phi_neg]; congr 1; /-> ⊢ -(y - -u) = -y - u -/ ring
  simp only [post, mir, dens]
  --> ⊢ (∫ (x : ℝ), pX x * (phi (y - -f (-x)) * -f (-x))) / ∫ (x : ℝ), pX x * phi (y - -f (-x)) = -((∫ (x : ℝ), pX x * (phi (-y - f x) * f x)) / ∫ (x : ℝ), pX x * phi (-y - f x))
  rw [← neg_div, ← integral_neg]
  --> ⊢ … = (∫ (a : ℝ), -(pX a * (phi (-y - f a) * f a))) / ∫ (x : ℝ), pX x * phi (-y - f x)
  congr 1 <;> rw [← integral_neg_eq_self] <;> simp only [e, pX_neg, neg_neg, mul_neg]

theorem post_le (hf : Measurable f) (hi : Integrable fun x => pX x * |f x|) (y : ℝ) :
    post f y ≤ y + (|y| + ∫ x, pX x * |f x|) := by
  set K := ∫ x, pX x * |f x| with hK
  --> ⊢ post f y ≤ y + (|y| + K)
  have h0 : 0 ≤ |y| + K := by positivity
  have : ∫ x, phi (|y| + K) * (pX x * |f x| - pX x * K) = 0 := by
    rw [integral_const_mul, integral_sub hi (integrable_pX.mul_const K), integral_mul_const, integral_pX]; /-> ⊢ phi (|y| + K) * ((∫ (a : ℝ), pX a * |f a|) - 1 * K) = 0 -/ simp [K]
  rw [post_le_iff hf, ← this]
  --> ⊢ ∫ (x : ℝ), pX x * (phi (y - f x) * (f x - (y + (|y| + K)))) ≤ ∫ (x : ℝ), phi (|y| + K) * (pX x * |f x| - pX x * K)
  refine integral_mono (integrable_lik_one hf ..) ((hi.sub (integrable_pX.mul_const K)).const_mul _) fun x => ?_
  --> x : ℝ  ⊢ pX x * (phi (y - f x) * (f x - (y + (|y| + K)))) ≤ phi (|y| + K) * (pX x * |f x| - pX x * K)
  beta_reduce
  rw [← mul_sub, mul_left_comm _ (pX x)]
  --> ⊢ pX x * (phi (y - f x) * (f x - (y + (|y| + K)))) ≤ pX x * (phi (|y| + K) * (|f x| - K))
  refine mul_le_mul_of_nonneg_left ?_ (pX_nonneg x)
  --> ⊢ phi (y - f x) * (f x - (y + (|y| + K))) ≤ phi (|y| + K) * (|f x| - K)
  calc _ ≤ phi |y - f x| * (|y - f x| - (|y| + K)) := by rw [phi_abs]; gcongr 1; /-> ⊢ f x - (y + (|y| + K)) ≤ |y - f x| - (|y| + K) -/ linarith [neg_abs_le (y - f x)]
    _ ≤ phi (|y| + K) * (|y - f x| - (|y| + K)) := by
      rcases le_total |y - f x| (|y| + K) with h | h
      --> h : |y - f x| ≤ |y| + K
      · exact mul_le_mul_of_nonpos_right (phi_anti (abs_nonneg _) h) (by linarith)
      --> h : |y| + K ≤ |y - f x|
      · exact mul_le_mul_of_nonneg_right (phi_anti h0 h) (by linarith)
    _ ≤ _ := by gcongr 1; /-> ⊢ |y - f x| - (|y| + K) ≤ |f x| - K -/ linarith [abs_sub y (f x)]

theorem abs_post_le (hf : Measurable f) (hi : Integrable fun x => pX x * |f x|) (y : ℝ) :
    |post f y| ≤ (∫ x, pX x * |f x|) + 2 * |y| := by
  have h := post_le (f := mir f) (hf.comp measurable_neg).neg (by simpa [mir] using hi.comp_neg) (-y)
  --> h : post (mir f) (-y) ≤ -y + (|(-y)| + ∫ (x : ℝ), pX x * |mir f x|)
  rw [post_mir, ← integral_neg_eq_self] at h
  --> h : mir (post f) (-y) ≤ -y + (|(-y)| + ∫ (x : ℝ), pX (-x) * |mir f (-x)|)
  simp only [mir, neg_neg, abs_neg, pX_neg] at h
  --> h : -post f y ≤ -y + (|y| + ∫ (x : ℝ), pX x * |f x|)
  rw [abs_le]; /-> ⊢ -((∫ (x : ℝ), pX x * |f x|) + 2 * |y|) ≤ post f y ∧ post f y ≤ (∫ (x : ℝ), pX x * |f x|) + 2 * |y| -/ constructor <;> linarith [post_le hf hi y, le_abs_self y, neg_abs_le y]

theorem cost_eq_swap (hf : Measurable f) (hg : Measurable g) : Problem.cost f g =
    (∫⁻ x, ENNReal.ofReal (pX x * ((f x - x) ^ 2 / 16))) +
      ∫⁻ y, ENNReal.ofReal (∫ x, pX x * (phi (y - f x) * (f x - g y) ^ 2)) := by
  rw [cost_eq_lintegral, lintegral_add_left (by fun_prop)]
  --> ⊢ ∫⁻ (a : ℝ), ENNReal.ofReal ((f a - a) ^ 2 / 16) ∂gaussianReal 0 16 + ∫⁻ (a : ℝ), ∫⁻ (z : ℝ), ENNReal.ofReal ((f a - g (f a + z)) ^ 2) ∂gaussianReal 0 1 ∂gaussianReal 0 16 = …
  have (y : ℝ) := ofReal_integral_eq_lintegral_ofReal (integrable_lik_two hf y (g y)) (.of_forall fun x => by positivity)
  --> this : ∀ (y : ℝ), ENNReal.ofReal (∫ (x : ℝ), pX x * (phi (y - f x) * (f x - g y) ^ 2)) = ∫⁻ (x : ℝ), ENNReal.ofReal (pX x * (phi (y - f x) * (f x - g y) ^ 2))
  simp only [this, lintegral_gaussian_sixteen, lintegral_gaussian_one, ENNReal.ofReal_mul (pX_nonneg _),
    ENNReal.ofReal_mul (phi_nonneg _)]
  --> ⊢ (∫⁻ (x : ℝ), ENNReal.ofReal (pX x) * ENNReal.ofReal ((f x - x) ^ 2 / 16)) + ∫⁻ (x : ℝ), ENNReal.ofReal (pX x) * ∫⁻ (z : ℝ), ENNReal.ofReal (phi z) * ENNReal.ofReal ((f x - g (f x + z)) ^ 2) = (∫⁻ (x : ℝ), ENNReal.ofReal (pX x) * ENNReal.ofReal ((f x - x) ^ 2 / 16)) + ∫⁻ (y : ℝ) (x : ℝ), ENNReal.ofReal (pX x) * (ENNReal.ofReal (phi (y - f x)) * ENNReal.ofReal ((f x - g y) ^ 2))
  rw [lintegral_lintegral_swap (by fun_prop)]
  --> ⊢ … = … + ∫⁻ (y : ℝ) (x : ℝ), ENNReal.ofReal (pX y) * (ENNReal.ofReal (phi (x - f y)) * ENNReal.ofReal ((f y - g x) ^ 2))
  congr 2; ext x
  --> x : ℝ
  --> ⊢ … = ∫⁻ (x_1 : ℝ), ENNReal.ofReal (pX x) * (ENNReal.ofReal (phi (x_1 - f x)) * ENNReal.ofReal ((f x - g x_1) ^ 2))
  rw [lintegral_const_mul' _ _ ENNReal.ofReal_ne_top, eq_comm, ← lintegral_add_left_eq_self _ (f x)]
  --> ⊢ ENNReal.ofReal (pX x) * ∫⁻ (x_1 : ℝ), ENNReal.ofReal (phi (f x + x_1 - f x)) * ENNReal.ofReal ((f x - g (f x + x_1)) ^ 2) ∂ℙ = …
  simp

theorem cost_post_le (hf : Measurable f) (hg : Measurable g) : Problem.cost f (post f) ≤ Problem.cost f g := by
  rw [cost_eq_swap hf hg, cost_eq_swap hf (post_mono hf).measurable]
  --> ⊢ (∫⁻ (x : ℝ), ENNReal.ofReal (pX x * ((f x - x) ^ 2 / 16))) + ∫⁻ (y : ℝ), ENNReal.ofReal (∫ (x : ℝ), pX x * (phi (y - f x) * (f x - post f y) ^ 2)) ≤ (∫⁻ (x : ℝ), ENNReal.ofReal (pX x * ((f x - x) ^ 2 / 16))) + ∫⁻ (y : ℝ), ENNReal.ofReal (∫ (x : ℝ), pX x * (phi (y - f x) * (f x - g y) ^ 2))
  gcongr _ + ∫⁻ y, ENNReal.ofReal ?_ with y
  --> y : ℝ
  --> ⊢ ∫ (x : ℝ), pX x * (phi (y - f x) * (f x - post f y) ^ 2) ≤ ∫ (x : ℝ), pX x * (phi (y - f x) * (f x - g y) ^ 2)
  rw [integral_lik_two hf y (g y)]
  --> ⊢ … ≤ (∫ (x : ℝ), pX x * (phi (y - f x) * (f x - post f y) ^ 2)) + dens f y * (post f y - g y) ^ 2
  exact le_add_of_nonneg_right (mul_nonneg (dens_pos hf y).le (sq_nonneg _))

end

end W

end

section -- Ex.Exist


/-! A minimiser exists: Helly's theorem applied to a minimising sequence of monotone pairs. -/

namespace W

open MeasureTheory ProbabilityTheory Set Filter Topology

variable {f g : ℝ → ℝ}

/-- A compact class that contains a minimising sequence. -/
structure Nice (f : ℝ → ℝ) : Prop where
  mono : Monotone f
  bound : ∀ x, |f x| ≤ 1000 + 2 * |x|

theorem Nice.lin (h : Nice f) : Lin f := .of_le h.mono.measurable _ _ h.bound

theorem mean_le_of_cost_le (hf : Measurable f) (hg : Measurable g) (h : Problem.cost f g ≤ ENNReal.ofReal 2) :
    Integrable (fun x => pX x * |f x|) ∧ ∫ x, pX x * |f x| ≤ 10 := by
  rw [cost_eq_swap hf hg] at h
  --> h : (∫⁻ (x : ℝ), ENNReal.ofReal (pX x * ((f x - x) ^ 2 / 16))) + ∫⁻ (y : ℝ), ENNReal.ofReal (∫ (x : ℝ), pX x * (phi (y - f x) * (f x - g y) ^ 2)) ≤ ENNReal.ofReal 2
  replace h := le_self_add.trans h
  --> h : ∫⁻ (x : ℝ), ENNReal.ofReal (pX x * ((f x - x) ^ 2 / 16)) ≤ ENNReal.ofReal 2
  have h0 : 0 ≤ᵐ[volume] fun x => pX x * ((f x - x) ^ 2 / 16) := .of_forall fun x => by positivity
  have h1 : Integrable fun x => pX x * ((f x - x) ^ 2 / 16) :=
    ⟨by fun_prop, (hasFiniteIntegral_iff_ofReal h0).2 (h.trans_lt ENNReal.ofReal_lt_top)⟩
  rw [← ofReal_integral_eq_lintegral_ofReal h1 h0, ENNReal.ofReal_le_ofReal_iff zero_le_two] at h
  --> h : ∫ (x : ℝ), pX x * ((f x - x) ^ 2 / 16) ≤ 2
  have h2 : Integrable fun x => pX x * (4 + 0 * x + 1 / 8 * x ^ 2) := Tame.integrable_pX (by fun_prop)
  have h3 (x) : pX x * |f x| ≤ 2 * (pX x * ((f x - x) ^ 2 / 16)) + pX x * (4 + 0 * x + 1 / 8 * x ^ 2) := by
    rw [mul_left_comm, ← mul_add]; gcongr
    --> ⊢ |f x| ≤ 2 * ((f x - x) ^ 2 / 16) + (4 + 0 * x + 1 / 8 * x ^ 2)
    linarith [abs_sub_abs_le_abs_sub (f x) x, sq_abs x, sq_abs (f x - x), sq_nonneg (|x| - 4), sq_nonneg (|f x - x| - 4)]
  have h4 := (h1.const_mul 2).add h2
  --> h4 : Integrable ((fun x => 2 * (pX x * ((f x - x) ^ 2 / 16))) + fun x => pX x * (4 + 0 * x + 1 / 8 * x ^ 2)) ℙ
  have h5 : Integrable fun x => pX x * |f x| :=
    h4.mono' (by fun_prop) (.of_forall fun x => (abs_of_nonneg (by positivity)).trans_le (h3 x))
  refine ⟨h5, (integral_mono h5 h4 h3).trans ?_⟩
  --> ⊢ ∫ (x : ℝ), ((fun x => 2 * (pX x * ((f x - x) ^ 2 / 16))) + fun x => pX x * (4 + 0 * x + 1 / 8 * x ^ 2)) x ≤ 10
  rw [integral_add' (h1.const_mul 2) h2, integral_const_mul, integral_pX_quad]
  --> ⊢ (2 * ∫ (a : ℝ), pX a * ((f a - a) ^ 2 / 16)) + (4 + 16 * (1 / 8)) ≤ 10
  linarith

theorem exists_nice_le (hf : Measurable f) (hg : Measurable g) (h : Problem.cost f g ≤ ENNReal.ofReal 2) :
    ∃ f' g', Nice f' ∧ Nice g' ∧ Problem.cost f' g' ≤ Problem.cost f g := by
  obtain ⟨h1, h2⟩ := mean_le_of_cost_le hf hg h
  --> h1 : Integrable (fun x => pX x * |f x|) ℙ;  h2 : ∫ (x : ℝ), pX x * |f x| ≤ 10
  have hb (y) : |post f y| ≤ 10 + 2 * |y| := by linarith [abs_post_le hf h1 y]
  have hn : Nice (post f) := ⟨post_mono hf, fun y => by linarith [hb y]⟩
  have hr : risk (post f) 0 ≤ 200 + 8 := by
    rw [← integral_phi_quad 200 0 8]
    --> ⊢ risk (post f) 0 ≤ ∫ (z : ℝ), phi z * (200 + 0 * z + 8 * z ^ 2)
    refine integral_mono (integrable_risk hn.lin.tame 0) (Tame.integrable_phi (by fun_prop)) fun z => ?_
    --> z : ℝ  ⊢ phi z * (post f (0 + z) - 0) ^ 2 ≤ phi z * (200 + 0 * z + 8 * z ^ 2)
    simp only [zero_add, sub_zero]; gcongr
    --> ⊢ post f z ^ 2 ≤ 200 + 0 * z + 8 * z ^ 2
    linarith [sq_le_sq' (abs_le.1 (hb z)).1 (abs_le.1 (hb z)).2, sq_abs z, sq_nonneg (10 - 2 * |z|)]
  obtain ⟨f', hm, -, hf'⟩ := exists_best hn.lin.tame
  --> f' : ℝ → ℝ;  hm : Monotone f';  hf' : ∀ (x : ℝ), IsBest (post f) x (f' x)
  exact ⟨f', post f, ⟨hm, fun x => by linarith [abs_le_of_cost_le (hf' x 0)]⟩, hn,
    (cost_best_le hn.lin.tame hf' f).trans (cost_post_le hf hg)⟩

theorem J_id : J (fun x => x) (fun x => x) = 1 := by simp [J, risk, integral_phi_sq, integral_pX]

theorem value_le_one : value ≤ 1 := J_id ▸ value_le_J_of_tame tame_id tame_id

theorem exists_nice_approx {ε : ℝ} (h0 : 0 < ε) (h1 : ε ≤ 1) : ∃ f g, Nice f ∧ Nice g ∧ J f g ≤ value + ε := by
  have ht : sInf {c | ∃ f g : ℝ → ℝ, Measurable f ∧ Measurable g ∧ c = Problem.cost f g} ≠ ⊤ :=
    ne_top_of_le_ne_top ENNReal.ofReal_ne_top
      (sInf_le ⟨_, _, measurable_id, measurable_id, (cost_eq_J tame_id tame_id).symm⟩)
  obtain ⟨_, ⟨f, g, hf, hg, rfl⟩, h⟩ :=
    sInf_lt_iff.1 ((ENNReal.lt_ofReal_iff_toReal_lt ht).2 (lt_add_of_pos_right value h0))
  --> f g : ℝ → ℝ;  hf : Measurable f;  hg : Measurable g
  --> h : Problem.cost f g < ENNReal.ofReal (value + ε)
  obtain ⟨f', g', hf', hg', h'⟩ := exists_nice_le hf hg (h.le.trans (ENNReal.ofReal_le_ofReal (by linarith [value_le_one])))
  --> f' g' : ℝ → ℝ;  hf' : Nice f';  hg' : Nice g';  h' : Problem.cost f' g' ≤ Problem.cost f g
  rw [cost_eq_J hf'.lin.tame hg'.lin.tame] at h'
  --> h' : ENNReal.ofReal (J f' g') ≤ Problem.cost f g
  exact ⟨f', g', hf', hg', (ENNReal.ofReal_lt_ofReal_iff'.1 (h'.trans_lt h)).1.le⟩

theorem helly {F : ℕ → ℝ → ℝ} (h : ∀ n, Nice (F n)) :
    ∃ (f : ℝ → ℝ) (s : ℕ → ℕ), Nice f ∧ StrictMono s ∧ ∀ᵐ x, Tendsto (fun n => F (s n) x) atTop (𝓝 (f x)) := by
  have mem (n x) : F n x ∈ Icc (-(1000 + 2 * |x|)) (1000 + 2 * |x|) := abs_le.1 ((h n).bound x)
  obtain ⟨a, -, s, hs, ha⟩ := (isCompact_univ_pi fun q : ℚ => isCompact_Icc).tendsto_subseq
    (x := fun n (q : ℚ) => F n q) fun n q _ => mem n q
  --> a : ℚ → ℝ;  s : ℕ → ℕ;  hs : StrictMono s;  ha : Tendsto ((fun n q => F n ↑q) ∘ s) atTop (𝓝 a)
  have (x : ℝ) := isCompact_Icc.ultrafilter_le_nhds' ((Ultrafilter.of atTop).map fun n => F (s n) x)
    (Ultrafilter.mem_map.2 (univ_mem' fun n => mem (s n) x))
  --> this : ∀ (x : ℝ), ∃ x_1 ∈ Icc (-(1000 + 2 * |x|)) (1000 + 2 * |x|), ↑(Ultrafilter.map (fun n => F (s n) x) (Ultrafilter.of atTop)) ≤ 𝓝 x_1
  choose f hb hf using this
  --> f : ℝ → ℝ;  hb : ∀ (x : ℝ), f x ∈ Icc (-(1000 + 2 * |x|)) (1000 + 2 * |x|)
  --> hf : ∀ (x : ℝ), ↑(Ultrafilter.map (fun n => F (s n) x) (Ultrafilter.of atTop)) ≤ 𝓝 (f x)
  have hm : Monotone f := fun x y hxy => le_of_tendsto_of_tendsto' (hf x) (hf y) fun n => (h _).mono hxy
  have hq (q : ℚ) : Tendsto (fun n => F (s n) q) atTop (𝓝 (f q)) := by
    have := tendsto_pi_nhds.1 ha q
    --> this : Tendsto (fun i => ((fun n q => F n ↑q) ∘ s) i q) atTop (𝓝 (a q))
    rwa [tendsto_nhds_unique (this.mono_left (Ultrafilter.of_le _)) (hf q)] at this
  refine ⟨f, s, ⟨hm, fun x => abs_le.2 (hb x)⟩, hs, ?_⟩
  --> ⊢ ∀ᵐ (x : ℝ), Tendsto (fun n => F (s n) x) atTop (𝓝 (f x))
  filter_upwards [hm.countable_not_continuousAt.ae_notMem volume] with x hx
  --> x : ℝ;  hx : ¬¬ContinuousAt f x
  replace hx : ContinuousAt f x := not_not.1 hx
  refine (nhds_basis_Ioo (f x)).tendsto_right_iff.2 fun p hp => ?_
  --> p : ℝ × ℝ;  hp : p.1 < f x ∧ f x < p.2  ⊢ ∀ᶠ (x_1 : ℕ) in atTop, F (s x_1) x ∈ Ioo p.1 p.2
  obtain ⟨l, u, hlu, H⟩ := (hx.eventually (Ioo_mem_nhds hp.1 hp.2)).exists_Ioo_subset
  --> l u : ℝ;  hlu : x ∈ Ioo l u;  H : Ioo l u ⊆ {x | p.1 < f x ∧ f x < p.2}
  obtain ⟨q, q1, q2⟩ := exists_rat_btwn hlu.1
  --> q : ℚ;  q1 : l < ↑q;  q2 : ↑q < x
  obtain ⟨r, r1, r2⟩ := exists_rat_btwn hlu.2
  --> r : ℚ;  r1 : x < ↑r;  r2 : ↑r < u
  filter_upwards [(hq q).eventually_const_lt (H ⟨q1, q2.trans hlu.2⟩).1,
    (hq r).eventually_lt_const (H ⟨hlu.1.trans r1, r2⟩).2] with n n1 n2
  --> n : ℕ;  n1 : p.1 < F (s n) ↑q;  n2 : F (s n) ↑r < p.2  ⊢ F (s n) x ∈ Ioo p.1 p.2
  exact ⟨n1.trans_le ((h _).mono q2.le), ((h _).mono r1.le).trans_lt n2⟩

theorem tendsto_J {F G : ℕ → ℝ → ℝ} (hF : ∀ n, Nice (F n)) (hG : ∀ n, Nice (G n))
    (hf : ∀ᵐ x, Tendsto (fun n => F n x) atTop (𝓝 (f x))) (hg : ∀ᵐ y, Tendsto (fun n => G n y) atTop (𝓝 (g y))) :
    Tendsto (fun n => J (F n) (G n)) atTop (𝓝 (J f g)) := by
  have hB : Tame fun x : ℝ => ∫ z, phi z * (1000 + 2 * (1000 + 2 * |x| + |z|) + (1000 + 2 * |x|)) ^ 2 :=
    Tame.integral_phi (by fun_prop)
  refine tendsto_integral_of_dominated_convergence _ (fun n => (integrable_J (hF n).lin.tame (hG n).lin.tame).1)
    (Tame.add (f := fun x : ℝ => (1000 + 3 * |x|) ^ 2 / 16) (by fun_prop) hB).integrable_pX
    (fun n => .of_forall fun x => ?_) ?_
  --> n : ℕ;  x : ℝ
  --> ⊢ ‖pX x * ((F n x - x) ^ 2 / 16 + risk (G n) (F n x))‖ ≤ pX x * ((1000 + 3 * |x|) ^ 2 / 16 + ∫ (z : ℝ), phi z * (1000 + 2 * (1000 + 2 * |x| + |z|) + (1000 + 2 * |x|)) ^ 2)
  · have := (hF n).bound x
    --> this : |F n x| ≤ 1000 + 2 * |x|
    rw [Real.norm_of_nonneg (by positivity), ← sq_abs]
    --> ⊢ pX x * (|F n x - x| ^ 2 / 16 + risk (G n) (F n x)) ≤ …
    gcongr
    --> ⊢ |F n x - x| ≤ 1000 + 3 * |x|
    · linarith [abs_sub (F n x) x]
    --> ⊢ risk (G n) (F n x) ≤ ∫ (z : ℝ), phi z * (1000 + 2 * (1000 + 2 * |x| + |z|) + (1000 + 2 * |x|)) ^ 2
    refine integral_mono (integrable_risk (hG n).lin.tame _) (Tame.integrable_phi (by fun_prop)) fun z => ?_
    --> z : ℝ
    --> ⊢ phi z * (G n (F n x + z) - F n x) ^ 2 ≤ phi z * (1000 + 2 * (1000 + 2 * |x| + |z|) + (1000 + 2 * |x|)) ^ 2
    beta_reduce; rw [← sq_abs]; gcongr
    --> ⊢ |G n (F n x + z) - F n x| ≤ 1000 + 2 * (1000 + 2 * |x| + |z|) + (1000 + 2 * |x|)
    linarith [abs_sub (G n (F n x + z)) (F n x), (hG n).bound (F n x + z), abs_add_le (F n x) z]
  --> ⊢ ∀ᵐ (a : ℝ), Tendsto (fun n => pX a * ((F n a - a) ^ 2 / 16 + risk (G n) (F n a))) atTop (𝓝 (pX a * ((f a - a) ^ 2 / 16 + risk g (f a))))
  filter_upwards [hf] with x hx
  --> x : ℝ;  hx : Tendsto (fun n => F n x) atTop (𝓝 (f x))
  --> ⊢ Tendsto (fun n => pX x * ((F n x - x) ^ 2 / 16 + risk (G n) (F n x))) atTop (𝓝 (pX x * ((f x - x) ^ 2 / 16 + risk g (f x))))
  refine ((((hx.sub_const x).pow 2).div_const 16).add ?_).const_mul _
  --> ⊢ Tendsto (fun n => risk (G n) (F n x)) atTop (𝓝 (risk g (f x)))
  simp only [risk_eq]
  --> ⊢ Tendsto (fun n => ∫ (y : ℝ), phi (y - F n x) * (F n x - G n y) ^ 2) atTop (𝓝 (∫ (y : ℝ), phi (y - f x) * (f x - g y) ^ 2))
  refine tendsto_integral_of_dominated_convergence
    (fun y => pX y * (4 * Real.exp ((1000 + 2 * |x|) ^ 2) * (1000 + 2 * |x| + (1000 + 2 * |y|)) ^ 2))
    (fun n => (integrable_risk_y (hG n).lin.tame _).1) (Tame.integrable_pX (by fun_prop))
    (fun n => .of_forall fun y => ?_) ?_
  --> n : ℕ;  y : ℝ
  --> ⊢ ‖…‖ ≤ pX y * (4 * Real.exp ((1000 + 2 * |x|) ^ 2) * (1000 + 2 * |x| + (1000 + 2 * |y|)) ^ 2)
  · rw [Real.norm_of_nonneg (by positivity), ← sq_abs, ← mul_assoc]
    --> ⊢ phi (y - F n x) * |F n x - G n y| ^ 2 ≤ pX y * (4 * Real.exp ((1000 + 2 * |x|) ^ 2)) * …
    gcongr
    --> ⊢ phi (y - F n x) ≤ pX y * (4 * Real.exp ((1000 + 2 * |x|) ^ 2))
    · exact phi_sub_le_pX ((hF n).bound x) y
    --> ⊢ |F n x - G n y| ≤ 1000 + 2 * |x| + (1000 + 2 * |y|)
    · linarith [abs_sub (F n x) (G n y), (hF n).bound x, (hG n).bound y]
  --> ⊢ ∀ᵐ (a : ℝ), Tendsto (fun n => phi (a - F n x) * (F n x - G n a) ^ 2) atTop (𝓝 (phi (a - f x) * (f x - g a) ^ 2))
  filter_upwards [hg] with y hy
  --> y : ℝ;  hy : Tendsto (fun n => G n y) atTop (𝓝 (g y))
  --> ⊢ Tendsto (fun n => phi (y - F n x) * (F n x - G n y) ^ 2) atTop (𝓝 (phi (y - f x) * (f x - g y) ^ 2))
  exact ((continuous_phi.tendsto _).comp (hx.const_sub y)).mul ((hx.sub hy).pow 2)

theorem exists_minimiser : ∃ f g, Lin f ∧ Lin g ∧ J f g ≤ value := by
  choose F G hF hG h using fun n : ℕ => exists_nice_approx (ε := 1 / (n + 1)) (by positivity)
    (div_le_self zero_le_one (by simp))
  --> F G : ℕ → ℝ → ℝ;  hF : ∀ (n : ℕ), Nice (F n);  hG : ∀ (n : ℕ), Nice (G n)
  --> h : ∀ (n : ℕ), J (F n) (G n) ≤ value + 1 / (↑n + 1)
  obtain ⟨f, s, hf, hs, lf⟩ := helly hF
  --> f : ℝ → ℝ;  s : ℕ → ℕ;  hf : Nice f;  hs : StrictMono s
  --> lf : ∀ᵐ (x : ℝ), Tendsto (fun n => F (s n) x) atTop (𝓝 (f x))
  obtain ⟨g, t, hg, ht, lg⟩ := helly fun n => hG (s n)
  --> g : ℝ → ℝ;  t : ℕ → ℕ;  hg : Nice g;  ht : StrictMono t
  --> lg : ∀ᵐ (x : ℝ), Tendsto (fun n => G (s (t n)) x) atTop (𝓝 (g x))
  refine ⟨f, g, hf.lin, hg.lin, ?_⟩
  --> ⊢ J f g ≤ value
  simpa using le_of_tendsto_of_tendsto'
    (tendsto_J (fun n => hF (s (t n))) (fun n => hG (s (t n))) (lf.mono fun x hx => hx.comp ht.tendsto_atTop) lg)
    ((tendsto_one_div_add_atTop_nhds_zero_nat.const_add value).comp (hs.comp ht).tendsto_atTop) fun n => h _

theorem Tame.lin_post (hf : Tame f) : Lin (post f) :=
  .of_le (post_mono hf.1).measurable _ _ (abs_post_le hf.1 hf.abs.integrable_pX)

theorem J_post_le (hf : Tame f) (hg : Tame g) : J f (post f) ≤ J f g := by
  have := cost_post_le hf.1 hg.1
  --> this : Problem.cost f (post f) ≤ Problem.cost f g
  rwa [cost_eq_J hf hg, cost_eq_J hf hf.lin_post.tame, ENNReal.ofReal_le_ofReal_iff (J_nonneg _ _)] at this

/-- A minimiser agrees almost everywhere with the best response to its posterior mean. -/
theorem sol_of_minimiser (hf : Tame f) (h : J f (post f) ≤ value) : ∃ f', Sol f' (post f) := by
  have hg := hf.lin_post
  --> hg : Lin (post f)
  obtain ⟨f', hm, hl, hb⟩ := exists_best hg.tame
  --> f' : ℝ → ℝ;  hm : Monotone f';  hl : Lin f';  hb : ∀ (x : ℝ), IsBest (post f) x (f' x)
  have hle (x) := mul_le_mul_of_nonneg_left (hb x (f x)) (pX_nonneg x)
  --> hle : ∀ (x : ℝ), pX x * ((f' x - x) ^ 2 / 16 + risk (post f) (f' x)) ≤ pX x * ((f x - x) ^ 2 / 16 + risk (post f) (f x))
  have i1 := integrable_J hl.tame hg.tame
  --> i1 : Integrable (fun x => pX x * ((f' x - x) ^ 2 / 16 + risk (post f) (f' x))) ℙ
  have i2 := integrable_J hf hg.tame
  --> i2 : Integrable (fun x => pX x * ((f x - x) ^ 2 / 16 + risk (post f) (f x))) ℙ
  have h1 : J f' (post f) ≤ J f (post f) := integral_mono i1 i2 hle
  have h2 := value_le_J hl hg
  --> h2 : value ≤ J f' (post f)
  refine ⟨f', hm, post_mono hf.1, hl, hg, hb, fun y => ?_, by linarith⟩
  --> y : ℝ  ⊢ ∫ (x : ℝ), pX x * (phi (y - f' x) * (f' x - post f y)) = 0
  rw [← post_best hf.1 y]
  --> ⊢ ∫ (x : ℝ), pX x * (phi (y - f' x) * (f' x - post f y)) = ∫ (x : ℝ), pX x * (phi (y - f x) * (f x - post f y))
  refine integral_congr_ae ?_
  --> ⊢ (fun x => …) =ᵐ[ℙ] fun x => …
  filter_upwards [hm.countable_not_continuousAt.ae_notMem volume,
    (integral_eq_iff_of_ae_le i1 i2 (.of_forall hle)).1 (h1.antisymm (h.trans h2))] with x hx he
  --> x : ℝ;  hx : ¬¬ContinuousAt f' x
  --> he : pX x * ((f' x - x) ^ 2 / 16 + risk (post f) (f' x)) = pX x * ((f x - x) ^ 2 / 16 + risk (post f) (f x))
  --> ⊢ pX x * (phi (y - f' x) * (f' x - post f y)) = pX x * (phi (y - f x) * (f x - post f y))
  replace hx : ContinuousAt f' x := not_not.1 hx
  have hb' : IsBest (post f) x (f x) := fun u => mul_left_cancel₀ (pX_pos x).ne' he ▸ hb x u
  rw [le_antisymm (a := f' x) (b := f x)]
  --> ⊢ f' x ≤ f x
  · exact le_of_tendsto (hx.continuousWithinAt (s := Iio x)) (eventually_nhdsWithin_of_forall fun t => (hb t).mono hb')
  --> ⊢ f x ≤ f' x
  · exact ge_of_tendsto (hx.continuousWithinAt (s := Ioi x)) (eventually_nhdsWithin_of_forall fun t => hb'.mono (hb t))

end W

end

section -- Ex.Main


/-! Existence and first properties of a minimiser. (`value_le_J` is in Ex.Value.) -/

namespace W

open MeasureTheory

variable {f g : ℝ → ℝ}

theorem exists_sol : ∃ f g, Sol f g := by
  obtain ⟨f, g, hf, hg, h⟩ := exists_minimiser
  --> f g : ℝ → ℝ;  hf : Lin f;  hg : Lin g;  h : J f g ≤ value
  obtain ⟨f', h'⟩ := sol_of_minimiser hf.tame ((J_post_le hf.tame hg.tame).trans h)
  --> f' : ℝ → ℝ;  h' : Sol f' (post f)
  exact ⟨_, _, h'⟩

theorem hasDerivAt_risk (hg : Tame g) (u : ℝ) : HasDerivAt (risk g) (risk' g u) u := hg.hasDerivAt_risk u

theorem IsBest.foc {x v : ℝ} (h : IsBest g x v) (hg : Tame g) : risk' g v = (x - v) / 8 := by
  have := IsLocalMin.hasDerivAt_eq_zero (f := fun u => (u - x) ^ 2 / 16 + risk g u) (.of_forall h)
    (((((hasDerivAt_id' v).sub_const x).fun_pow 2).div_const 16).add (hasDerivAt_risk hg v))
  --> this : ↑2 * (v - x) ^ (2 - 1) * 1 / 16 + risk' g v = 0
  norm_num at this; /-> this : 2 * (v - x) / 16 + risk' g v = 0 -/ linarith

theorem Sol.foc (h : Sol f g) (x : ℝ) : risk' g (f x) = (x - f x) / 8 := IsBest.foc (h.f_best x) h.g_lin.tame

theorem Sol.g_eq (h : Sol f g) : g = post f := funext fun y =>
  ((le_post_iff h.f_lin.1).2 (h.g_best y).ge).antisymm ((post_le_iff h.f_lin.1).2 (h.g_best y).le)

theorem mir_mono (h : Monotone f) : Monotone (mir f) := fun _ _ hab => neg_le_neg (h (neg_le_neg hab))

theorem Sol.mirror (h : Sol f g) : Sol (mir f) (mir g) where
  f_mono := mir_mono h.f_mono
  g_mono := mir_mono h.g_mono
  f_lin := h.f_lin.mirror
  g_lin := h.g_lin.mirror
  f_best x u := by simp only [risk_mir, mir, neg_neg]; /-> ⊢ (-f (-x) - x) ^ 2 / 16 + risk g (f (-x)) ≤ (u - x) ^ 2 / 16 + risk g (-u) -/ linarith [h.f_best (-x) (-u)]
  g_best y := by rw [h.g_eq, ← post_mir]; /-> ⊢ ∫ (x : ℝ), pX x * (phi (y - mir f x) * (mir f x - post (mir f) y)) = 0 -/ exact post_best (mir_mono h.f_mono).measurable y
  J_eq := (J_mir f g).trans h.J_eq

end W

end

section -- Dee.MathK


/-! The one-sided risks `Kp` and `Km`, the wall inequality, the Psi inequality and `risk''`. -/

namespace W.Dee

open MeasureTheory Set

noncomputable section

variable {f g F G : ℝ → ℝ} {I K : ℝ}

/-- An integrable function together with its integral, for taking linear combinations. -/
structure HasInt (F : ℝ → ℝ) (I : ℝ) : Prop where
  int : Integrable F
  eq : ∫ x, F x = I

theorem hasInt (h : Integrable F) : HasInt F (∫ x, F x) := ⟨h, rfl⟩
theorem hasInt_zero : HasInt (fun _ => 0) 0 := ⟨integrable_zero .., integral_zero ..⟩
theorem hasInt_phi : HasInt phi 1 := ⟨integrable_phi, integral_phi⟩
theorem hasInt_pX : HasInt pX 1 := ⟨integrable_pX, integral_pX⟩

theorem HasInt.add (h : HasInt F I) (k : HasInt G K) : HasInt (fun x => F x + G x) (I + K) :=
  ⟨h.1.add k.1, by rw [integral_add h.1 k.1, h.2, k.2]⟩
theorem HasInt.sub (h : HasInt F I) (k : HasInt G K) : HasInt (fun x => F x - G x) (I - K) :=
  ⟨h.1.sub k.1, by rw [integral_sub h.1 k.1, h.2, k.2]⟩
theorem HasInt.mul (h : HasInt F I) (c : ℝ) : HasInt (fun x => c * F x) (c * I) :=
  ⟨h.1.const_mul c, by rw [integral_const_mul, h.2]⟩
theorem HasInt.shift (h : HasInt F I) (c : ℝ) : HasInt (fun x => F (x + c)) I :=
  ⟨h.1.comp_add_right c, by rw [integral_add_right_eq_self, h.2]⟩
theorem HasInt.flip (h : HasInt F I) : HasInt (fun x => F (-x)) I := ⟨h.1.comp_neg, by rw [integral_neg_eq_self, h.2]⟩
theorem HasInt.le (h : HasInt F I) (k : HasInt G K) (H : ∀ x, F x ≤ G x) : I ≤ K := h.2 ▸ k.2 ▸ integral_mono h.1 k.1 H
theorem HasInt.congr (h : HasInt F I) (H : ∀ x, F x = G x) (e : I = K) : HasInt G K := funext H ▸ e ▸ h
theorem HasInt.le_of (h : HasInt F I) {a b : ℝ} (e : I ≤ b - a) (H : ∀ x, 0 ≤ F x) : a ≤ b := by
  linarith [hasInt_zero.le h H]

theorem hasInt_risk (hg : Tame g) (u : ℝ) : HasInt (fun z => phi z * (g (u + z) - u) ^ 2) (risk g u) :=
  hasInt (integrable_risk hg u)
theorem hasInt_risk_y (hg : Tame g) (u : ℝ) : HasInt (fun y => phi (y - u) * (u - g y) ^ 2) (risk g u) :=
  ⟨integrable_risk_y hg u, (risk_eq g u).symm⟩
theorem hasInt_risk' (hg : Tame g) (u : ℝ) :
    HasInt (fun z => phi z * ((g (u + z) - u) ^ 2 * z - 2 * (g (u + z) - u))) (risk' g u) :=
  hasInt (integrable_risk' hg u)

/-- The cost of the state `x`. -/
def V (f g : ℝ → ℝ) (x : ℝ) : ℝ := (f x - x) ^ 2 / 16 + risk g (f x)

/-! ### One-sided risks -/

def Kp (g : ℝ → ℝ) (w v : ℝ) : ℝ := ∫ z, phi z * max (g (w + z) - v) 0 ^ 2
def Km (g : ℝ → ℝ) (w v : ℝ) : ℝ := ∫ z, phi z * max (v - g (w + z)) 0 ^ 2

theorem hasInt_Kp (hg : Tame g) (w v : ℝ) : HasInt (fun z => phi z * max (g (w + z) - v) 0 ^ 2) (Kp g w v) :=
  hasInt (Tame.integrable_phi (by fun_prop))
theorem hasInt_Km (hg : Tame g) (w v : ℝ) : HasInt (fun z => phi z * max (v - g (w + z)) 0 ^ 2) (Km g w v) :=
  hasInt (Tame.integrable_phi (by fun_prop))
theorem hasInt_Kp_y (hg : Tame g) (w v : ℝ) : HasInt (fun y => phi (y - w) * max (g y - v) 0 ^ 2) (Kp g w v) :=
  ⟨Tame.integrable_phi_sub (by fun_prop) w, integral_phi_shift _ w⟩
theorem hasInt_Km_y (hg : Tame g) (w v : ℝ) : HasInt (fun y => phi (y - w) * max (v - g y) 0 ^ 2) (Km g w v) :=
  ⟨Tame.integrable_phi_sub (by fun_prop) w, integral_phi_shift _ w⟩

theorem Kp_nonneg (g : ℝ → ℝ) (w v : ℝ) : 0 ≤ Kp g w v := by unfold Kp; /-> ⊢ 0 ≤ ∫ (z : ℝ), phi z * max (g (w + z) - v) 0 ^ 2 -/ positivity
theorem Km_nonneg (g : ℝ → ℝ) (w v : ℝ) : 0 ≤ Km g w v := by unfold Km; /-> ⊢ 0 ≤ ∫ (z : ℝ), phi z * max (v - g (w + z)) 0 ^ 2 -/ positivity

theorem Kp_mir (g : ℝ → ℝ) (w v : ℝ) : Kp (mir g) w v = Km g (-w) (-v) := by
  rw [Kp, ← integral_neg_eq_self]; congr 1; ext z; /-> z : ℝ  ⊢ phi (-z) * max (mir g (w + -z) - v) 0 ^ 2 = phi z * max (-v - g (-w + z)) 0 ^ 2 -/ simp only [mir, phi_neg, neg_add, neg_neg, neg_sub_comm v]

theorem Km_mir (g : ℝ → ℝ) (w v : ℝ) : Km (mir g) w v = Kp g (-w) (-v) := by
  simpa using (Kp_mir (mir g) (-w) (-v)).symm

theorem sq_eq_parts (a b : ℝ) : (a - b) ^ 2 = max (a - b) 0 ^ 2 + max (b - a) 0 ^ 2 := by
  rcases le_total a b with h | h <;> simp [h, sub_sq_comm]

theorem risk_split (hg : Tame g) (u : ℝ) : risk g u = Kp g u u + Km g u u := by
  simp only [← ((hasInt_Kp hg u u).add (hasInt_Km hg u u)).2, ← mul_add, ← sq_eq_parts, risk]

variable {w w' v v' A d : ℝ}

theorem Kp_mono (hg : Tame g) (hm : Monotone g) (hw : w ≤ w') (hv : v' ≤ v) : Kp g w v ≤ Kp g w' v' :=
  (hasInt_Kp hg w v).le (hasInt_Kp hg w' v') fun z => by gcongr; /-> ⊢ g (w + z) ≤ g (w' + z) -/ exact hm (by linarith)

theorem Km_mono (hg : Tame g) (hm : Monotone g) (hw : w' ≤ w) (hv : v ≤ v') : Km g w v ≤ Km g w' v' :=
  (hasInt_Km hg w v).le (hasInt_Km hg w' v') fun z => by gcongr; /-> ⊢ g (w' + z) ≤ g (w + z) -/ exact hm (by linarith)

/-- A bound on `Kp` bounds `g` from above. -/
theorem gtail_le_Kp (hg : Tame g) (hm : Monotone g) (w v y : ℝ) : gtail (y - w) * max (g y - v) 0 ^ 2 ≤ Kp g w v := by
  rw [gtail, ← integral_mul_const]
  --> ⊢ ∫ (a : ℝ) in Ioi (y - w), phi a * max (g y - v) 0 ^ 2 ≤ Kp g w v
  refine (setIntegral_mono_on (integrable_phi.mul_const _).integrableOn (hasInt_Kp hg w v).1.integrableOn
    measurableSet_Ioi fun z (hz : _ < z) => ?_).trans
    (setIntegral_le_integral (hasInt_Kp hg w v).1 (.of_forall fun z => by positivity))
  --> z : ℝ;  hz : y - w < z  ⊢ phi z * max (g y - v) 0 ^ 2 ≤ phi z * max (g (w + z) - v) 0 ^ 2
  gcongr; /-> ⊢ g y ≤ g (w + z) -/ exact hm (by linarith)

theorem gtail_le_Km (hg : Tame g) (hm : Monotone g) (w v y : ℝ) : gtail (w - y) * max (v - g y) 0 ^ 2 ≤ Km g w v := by
  simpa only [Kp_mir, mir, neg_neg, neg_sub_neg] using
    gtail_le_Kp (g := mir g) (by unfold mir; fun_prop) (mir_mono hm) (-w) (-v) (-y)

/-! ### The wall inequality -/

def wallInt (d l : ℝ) : ℝ := ∫ t, phi t * (1 / (1 + Real.exp (d * t + d ^ 2 / 2 - l)))

theorem tame_wall (d l : ℝ) : Tame fun t : ℝ => 1 / (1 + Real.exp (d * t + d ^ 2 / 2 - l)) :=
  .of_bounded (by fun_prop) 1 fun t => by
    --> ⊢ |1 / (1 + Real.exp (d * t + d ^ 2 / 2 - l))| ≤ 1
    rw [abs_of_pos (by positivity)]; /-> ⊢ 1 / (1 + Real.exp (d * t + d ^ 2 / 2 - l)) ≤ 1 -/ exact div_le_self zero_le_one (le_add_of_nonneg_right (by positivity))

theorem wall_ineq (hg : Tame g) (hm : Monotone g) (hA : 0 ≤ A) (hv : A ≤ v' - v) (hw : w' - w ≤ d) (l : ℝ) :
    A ^ 2 * wallInt d l ≤ Real.exp l * Kp g w v + Km g w' v' := by
  grw [← Km_mono hg hm (sub_le_iff_le_add'.1 hw) le_rfl]
  --> ⊢ A ^ 2 * wallInt d l ≤ Real.exp l * Kp g w v + Km g (w + d) v'
  refine ((hasInt (tame_wall d l).integrable_phi).mul _).le
    ((((hasInt_Kp hg w v).shift d).mul _).add (hasInt_Km hg _ _)) fun t => ?_
  --> t : ℝ
  --> ⊢ A ^ 2 * (phi t * (1 / (1 + Real.exp (d * t + d ^ 2 / 2 - l)))) ≤ Real.exp l * (phi (t + d) * max (g (w + (t + d)) - v) 0 ^ 2) + phi t * max (v' - g (w + d + t)) 0 ^ 2
  have e : phi t = Real.exp l * phi (t + d) * Real.exp (d * t + d ^ 2 / 2 - l) := by
    rw [phi_eq_mul_exp (t + d) t, mul_comm (Real.exp l), mul_assoc, ← Real.exp_add]; congr 2; /-> ⊢ ((t + d) ^ 2 - t ^ 2) / 2 = l + (d * t + d ^ 2 / 2 - l) -/ ring
  rw [e, show w + (t + d) = w + d + t by ring]
  --> ⊢ A ^ 2 * (Real.exp l * phi (t + d) * Real.exp (d * t + d ^ 2 / 2 - l) * …) ≤ Real.exp l * (phi (t + d) * max (g (w + d + t) - v) 0 ^ 2) + Real.exp l * phi (t + d) * Real.exp (d * t + d ^ 2 / 2 - l) * max (v' - g (w + d + t)) 0 ^ 2
  generalize g (w + d + t) = s
  --> s : ℝ  ⊢ … ≤ Real.exp l * (phi (t + d) * max (s - v) 0 ^ 2) + … * max (v' - s) 0 ^ 2
  have h1 : A ≤ max (s - v) 0 + max (v' - s) 0 := by linarith [le_max_left (s - v) 0, le_max_left (v' - s) 0]
  replace h1 := pow_le_pow_left₀ hA h1 2
  --> h1 : A ^ 2 ≤ (max (s - v) 0 + max (v' - s) 0) ^ 2
  have hE := Real.exp_pos (d * t + d ^ 2 / 2 - l)
  --> hE : 0 < Real.exp (d * t + d ^ 2 / 2 - l)
  generalize Real.exp (d * t + d ^ 2 / 2 - l) = E, max (s - v) 0 = a, max (v' - s) 0 = b at h1 hE ⊢
  --> E a b : ℝ;  h1 : A ^ 2 ≤ (a + b) ^ 2;  hE : 0 < E
  --> ⊢ A ^ 2 * (Real.exp l * phi (t + d) * E * (1 / (1 + E))) ≤ Real.exp l * (phi (t + d) * a ^ 2) + Real.exp l * phi (t + d) * E * b ^ 2
  have : A ^ 2 * E / (1 + E) ≤ a ^ 2 + E * b ^ 2 := by
    rw [div_le_iff₀ (by positivity)]; /-> ⊢ A ^ 2 * E ≤ (a ^ 2 + E * b ^ 2) * (1 + E) -/ linarith [mul_le_mul_of_nonneg_right h1 hE.le, sq_nonneg (a - E * b)]
  linear_combination (Real.exp l * phi (t + d)) * this

/-- The statement that a wall table entry proves. -/
def Wall (d e R : ℝ) : Prop := ∀ ⦃g : ℝ → ℝ⦄ ⦃w w' v v' A : ℝ⦄, Tame g → Monotone g → 0 ≤ A → A ≤ v' - v → w' - w ≤ d →
  Kp g w v ≤ A ^ 2 * e → A ^ 2 * R ≤ Km g w' v'

theorem wall_zero (d e : ℝ) : Wall d e 0 := by simp [Wall, Km_nonneg]

theorem wall_of_le {e R : ℝ} (l : ℝ) (h : R + Real.exp l * e ≤ wallInt d l) : Wall d e R := by
  intro g w w' v v' A hg hm hA hv hw hK
  --> g : ℝ → ℝ;  w w' v v' A : ℝ;  hg : Tame g;  hm : Monotone g;  hA : 0 ≤ A;  hv : A ≤ v' - v
  --> hw : w' - w ≤ d;  hK : Kp g w v ≤ A ^ 2 * e  ⊢ A ^ 2 * R ≤ Km g w' v'
  linear_combination wall_ineq hg hm hA hv hw l + A ^ 2 * h + Real.exp l * hK

theorem Wall.mirror {e R : ℝ} (h : Wall d e R) (hg : Tame g) (hm : Monotone g) (hA : 0 ≤ A) (hv : A ≤ v' - v)
    (hw : w' - w ≤ d) (hK : Km g w' v' ≤ A ^ 2 * e) : A ^ 2 * R ≤ Kp g w v := by
  simpa [Km_mir] using h (g := mir g) (w := -w') (w' := -w) (v := -v') (v' := -v) (by unfold mir; fun_prop) (mir_mono hm) hA
    (by linarith) (by linarith) (by simpa [Kp_mir] using hK)

/-! ### The Psi inequality -/

def psiA (s : ℝ) : ℝ := Real.exp s - 1 - s
def psiF (m s : ℝ) : ℝ := (Real.exp s - 1) ^ 2 / (m + psiA s)
def psiH (m s : ℝ) : ℝ := (psiA s + psiA (-s)) / (m + psiA s)
def psiG (m s : ℝ) : ℝ := 4 - psiH m s - psiF m (-s)
def psiInt (m d : ℝ) : ℝ := ∫ z, phi z * psiG m (max (d * z + d ^ 2 / 2) 0)

variable {m s t : ℝ}

theorem psiA_nonneg (s : ℝ) : 0 ≤ psiA s := by unfold psiA; linarith [Real.add_one_le_exp s]

theorem psiA_le (h : 0 ≤ (Real.exp s - 1) * (t - s)) : psiA s ≤ psiA t := by
  have := mul_le_mul_of_nonneg_right (Real.add_one_le_exp (t - s)) (Real.exp_pos s).le
  --> this : (t - s + 1) * Real.exp s ≤ Real.exp (t - s) * Real.exp s
  rw [← Real.exp_add, sub_add_cancel] at this
  --> this : (t - s + 1) * Real.exp s ≤ Real.exp t
  unfold psiA; /-> ⊢ Real.exp s - 1 - s ≤ Real.exp t - 1 - t -/ linarith

theorem psiA_mono (hs : 0 ≤ s) (h : s ≤ t) : psiA s ≤ psiA t := psiA_le (mul_nonneg (by simpa) (by linarith))

theorem psiA_neg_mono (hs : 0 ≤ s) (h : s ≤ t) : psiA (-s) ≤ psiA (-t) :=
  psiA_le (mul_nonneg_of_nonpos_of_nonpos (by simpa) (by linarith))

theorem psiH_le (hm : 0 < m) (hs : 0 ≤ s) : |psiH m s| ≤ 2 := by
  have := psiA_nonneg s; have := psiA_nonneg (-s)
  --> this✝ : 0 ≤ psiA s;  this : 0 ≤ psiA (-s)
  rw [psiH, abs_of_nonneg (by positivity), div_le_iff₀ (by positivity), psiA, psiA]
  --> ⊢ Real.exp s - 1 - s + (Real.exp (-s) - 1 - -s) ≤ 2 * (m + (Real.exp s - 1 - s))
  linarith [Real.self_le_sinh_iff.2 hs, Real.sinh_eq s]

theorem psiF_le (hm : 0 < m) (hs : 0 ≤ s) : |psiF m (-s)| ≤ 2 := by
  have := psiA_nonneg (-s)
  --> this : 0 ≤ psiA (-s)
  rw [psiF, abs_of_nonneg (by positivity), div_le_iff₀ (by positivity), psiA]
  --> ⊢ (Real.exp (-s) - 1) ^ 2 ≤ 2 * (m + (Real.exp (-s) - 1 - -s))
  have h0 : 0 ≤ 1 - Real.exp (-s) := by simpa
  have := sum_le_hasSum (Finset.range 2) (fun _ _ => by positivity) (Real.hasSum_pow_div_log_of_abs_lt_one
    (x := 1 - Real.exp (-s)) (by simp [abs_of_nonneg h0, Real.exp_pos]))
  --> this : ∑ i ∈ Finset.range 2, (1 - Real.exp (-s)) ^ (i + 1) / (↑i + 1) ≤ -Real.log (1 - (1 - Real.exp (-s)))
  norm_num [Finset.sum_range_succ] at this
  --> this : 1 - Real.exp (-s) + (1 - Real.exp (-s)) ^ 2 / 2 ≤ s
  linarith

theorem psiG_nonneg (hm : 0 < m) (hs : 0 ≤ s) : 0 ≤ psiG m s := by
  unfold psiG; /-> ⊢ 0 ≤ 4 - psiH m s - psiF m (-s) -/ linarith [le_of_abs_le (psiH_le hm hs), le_of_abs_le (psiF_le hm hs)]

theorem le_psiG {a b : ℝ} (hm : 0 < m) (h0 : 0 ≤ a) (ha : a ≤ s) (hb : s ≤ b) :
    3 + m / (m + psiA b) - psiA (-b) / (m + psiA a) - (1 - Real.exp (-b)) ^ 2 / (m + psiA (-a)) ≤ psiG m s := by
  have hs := h0.trans ha
  --> hs : 0 ≤ s
  have := psiA_nonneg s; have := psiA_nonneg a; have := psiA_nonneg (-a); have := psiA_nonneg (-b)
  --> this✝² : 0 ≤ psiA s;  this✝¹ : 0 ≤ psiA a;  this✝ : 0 ≤ psiA (-a);  this : 0 ≤ psiA (-b)
  have : 0 ≤ 1 - Real.exp (-s) := by simpa
  calc _ ≤ 3 + m / (m + psiA s) - psiA (-s) / (m + psiA s) - (1 - Real.exp (-s)) ^ 2 / (m + psiA (-s)) := by
        gcongr
        --> ⊢ psiA s ≤ psiA b
        exacts [psiA_mono hs hb, psiA_neg_mono hs hb, psiA_mono h0 ha, psiA_neg_mono h0 ha]
    _ = _ := by rw [psiG, psiH, psiF, sub_sq_comm]; congr 1; field_simp; /-> ⊢ 3 * (m + psiA s) + m - psiA (-s) = (m + psiA s) * 4 - (psiA s + psiA (-s)) -/ ring

theorem tame_psiH (hm : 0 < m) (d : ℝ) : Tame fun z : ℝ => psiH m (max (d * z + d ^ 2 / 2) 0) :=
  .of_bounded (by unfold psiH psiA; fun_prop) 2 fun _ => psiH_le hm (le_max_right ..)

theorem tame_psiF (hm : 0 < m) (d : ℝ) : Tame fun z : ℝ => psiF m (-max (d * z + d ^ 2 / 2) 0) :=
  .of_bounded (by unfold psiF psiA; fun_prop) 2 fun _ => psiF_le hm (le_max_right ..)

theorem tame_psiG (hm : 0 < m) (d : ℝ) : Tame fun z : ℝ => psiG m (max (d * z + d ^ 2 / 2) 0) :=
  ((tame_const 4).sub (tame_psiH hm d)).sub (tame_psiF hm d)

theorem psiF_split (m s : ℝ) : Real.exp s * psiH m (max s 0) + psiF m (-max (-s) 0) = psiF m s := by
  rcases le_total s 0 with h | h
  --> h : s ≤ 0
  · simp [h, psiH, psiA]
  --> h : 0 ≤ s
  · simp [h, psiH, psiF, ← mul_div_assoc]; congr 1
    --> ⊢ Real.exp s * (psiA s + psiA (-s)) = (Real.exp s - 1) ^ 2
    simp only [psiA, Real.exp_neg]; field_simp; /-> ⊢ Real.exp s * (Real.exp s - 1 - s) + (1 - Real.exp s - -(Real.exp s * s)) = (Real.exp s - 1) ^ 2 -/ ring

theorem psi_ineq (hg : Tame g) (hm : 0 < m) (b d : ℝ) :
    d ^ 2 * (psiInt m d - 3) - (d ^ 2 / 2 + m) * risk g b ≤ risk g (b + d) - risk g b - d * risk' g b := by
  have iH := hasInt (tame_psiH hm d).integrable_phi
  --> iH : HasInt (fun z => phi z * psiH m (max (d * z + d ^ 2 / 2) 0)) (∫ (x : ℝ), phi x * psiH m (max (d * x + d ^ 2 / 2) 0))
  have iF := hasInt (tame_psiF hm d).integrable_phi
  --> iF : HasInt (fun z => phi z * psiF m (-max (d * z + d ^ 2 / 2) 0)) (∫ (x : ℝ), phi x * psiF m (-max (d * x + d ^ 2 / 2) 0))
  rw [psiInt, ((((hasInt_phi.mul 4).sub iH).sub iF).congr (G := fun z => phi z * psiG m (max (d * z + d ^ 2 / 2) 0))
    (fun z => by unfold psiG; ring) rfl).2]
  --> ⊢ d ^ 2 * (((4 * 1 - ∫ (x : ℝ), phi x * psiH m (max (d * x + d ^ 2 / 2) 0)) - ∫ (x : ℝ), phi x * psiF m (-max (d * x + d ^ 2 / 2) 0)) - 3) - (d ^ 2 / 2 + m) * risk g b ≤ …
  refine ((((((hasInt_risk hg (b + d)).add ((iH.sub hasInt_phi).mul (d ^ 2))).shift (-d)).add (iF.flip.mul (d ^ 2))).add
    ((hasInt_risk hg b).mul (d ^ 2 / 2 + m - 1))).sub ((hasInt_risk' hg b).mul d)).le_of (by linarith) fun z => ?_
  --> z : ℝ
  --> ⊢ 0 ≤ phi (z + -d) * (g (b + d + (z + -d)) - (b + d)) ^ 2 + d ^ 2 * (phi (z + -d) * psiH m (max (d * (z + -d) + d ^ 2 / 2) 0) - phi (z + -d)) + d ^ 2 * (phi (-z) * psiF m (-max (d * -z + d ^ 2 / 2) 0)) + (d ^ 2 / 2 + m - 1) * (phi z * (g (b + z) - b) ^ 2) - d * (phi z * ((g (b + z) - b) ^ 2 * z - 2 * (g (b + z) - b)))
  rw [← sub_eq_add_neg, phi_sub, phi_neg, show b + d + (z - d) = b + z by ring,
    show d * (z - d) + d ^ 2 / 2 = z * d - d ^ 2 / 2 by ring, show d * -z + d ^ 2 / 2 = -(z * d - d ^ 2 / 2) by ring]
  --> ⊢ 0 ≤ phi z * Real.exp (z * d - d ^ 2 / 2) * (g (b + z) - (b + d)) ^ 2 + d ^ 2 * (phi z * Real.exp (z * d - d ^ 2 / 2) * psiH m (max (z * d - d ^ 2 / 2) 0) - phi z * Real.exp (z * d - d ^ 2 / 2)) + d ^ 2 * (phi z * psiF m (-max (-(z * d - d ^ 2 / 2)) 0)) + … - …
  have key (s e : ℝ) : 0 ≤ (m + psiA s) * e ^ 2 - 2 * d * e * (Real.exp s - 1) + d ^ 2 * psiF m s := by
    have := psiA_nonneg s
    --> this : 0 ≤ psiA s
    convert (by positivity : 0 ≤ ((m + psiA s) * e - d * (Real.exp s - 1)) ^ 2 / (m + psiA s)) using 1
    --> ⊢ … = ((m + psiA s) * e - d * (Real.exp s - 1)) ^ 2 / (m + psiA s)
    unfold psiF; field_simp; /-> ⊢ (m + psiA s) * e * ((m + psiA s) * e - 2 * d * (Real.exp s - 1)) + d ^ 2 * (Real.exp s - 1) ^ 2 = … -/ ring
  have := key (z * d - d ^ 2 / 2) (g (b + z) - b)
  --> this : 0 ≤ (m + psiA (z * d - d ^ 2 / 2)) * (g (b + z) - b) ^ 2 - 2 * d * (g (b + z) - b) * (Real.exp (z * d - d ^ 2 / 2) - 1) + d ^ 2 * psiF m (z * d - d ^ 2 / 2)
  rw [← psiF_split, psiA] at this
  --> this : 0 ≤ (m + (Real.exp (z * d - d ^ 2 / 2) - 1 - (z * d - d ^ 2 / 2))) * (g (b + z) - b) ^ 2 - … + d ^ 2 * (Real.exp (z * d - d ^ 2 / 2) * psiH m (max (z * d - d ^ 2 / 2) 0) + psiF m (-max (-(z * d - d ^ 2 / 2)) 0))
  linear_combination phi z * this

/-- The statement that a Psi table entry proves. -/
def Psi (d H D : ℝ) : Prop := ∀ ⦃g : ℝ → ℝ⦄ ⦃x b u : ℝ⦄, Tame g → IsBest g x b → risk g b ≤ H → |u - b| = d →
  (b - x) ^ 2 / 16 + risk g b + D ≤ (u - x) ^ 2 / 16 + risk g u

theorem psi_zero (d H : ℝ) : Psi d H 0 := fun _ _ _ _ _ h _ _ => by simpa using h _

theorem Psi.mono {H D D' : ℝ} (h : Psi d H D) (k : D' ≤ D) : Psi d H D' := fun _ _ _ _ a b c e => by linarith [h a b c e]

theorem psi_of_int (hm : 0 < m) (d H : ℝ) : Psi d H (d ^ 2 * (psiInt m d - 47 / 16 - H / 2) - m * H) := by
  intro g x b u hg hb hH hd
  --> g : ℝ → ℝ;  x b u : ℝ;  hg : Tame g;  hb : IsBest g x b;  hH : risk g b ≤ H;  hd : |u - b| = d
  --> ⊢ (b - x) ^ 2 / 16 + risk g b + (d ^ 2 * (psiInt m d - 47 / 16 - H / 2) - m * H) ≤ (u - x) ^ 2 / 16 + risk g u
  replace hH := mul_le_mul_of_nonneg_left hH (by positivity : 0 ≤ d ^ 2 / 2 + m)
  --> hH : (d ^ 2 / 2 + m) * risk g b ≤ (d ^ 2 / 2 + m) * H
  have h1 := psi_ineq hg hm b d
  --> h1 : d ^ 2 * (psiInt m d - 3) - (d ^ 2 / 2 + m) * risk g b ≤ risk g (b + d) - risk g b - d * risk' g b
  have h2 := psi_ineq (g := mir g) (by unfold mir; fun_prop) hm (-b) d
  --> h2 : d ^ 2 * (psiInt m d - 3) - (d ^ 2 / 2 + m) * risk (mir g) (-b) ≤ risk (mir g) (-b + d) - risk (mir g) (-b) - d * risk' (mir g) (-b)
  simp only [risk_mir, risk'_mir, neg_add, neg_neg, hb.foc hg] at h1 h2
  --> h1 : d ^ 2 * (psiInt m d - 3) - (d ^ 2 / 2 + m) * risk g b ≤ risk g (b + d) - risk g b - d * ((x - b) / 8)
  --> h2 : d ^ 2 * (psiInt m d - 3) - (d ^ 2 / 2 + m) * risk g b ≤ risk g (b + -d) - risk g b - d * -((x - b) / 8)
  obtain h | h := eq_or_eq_neg_of_abs_eq hd <;> rw [eq_add_of_sub_eq' h] <;> linarith

/-! ### The second derivative -/

def risk'' (g : ℝ → ℝ) (u : ℝ) : ℝ := 2 + ∫ z, phi z * ((g (u + z) - u) ^ 2 * (z ^ 2 - 1) - 4 * (g (u + z) - u) * z)

theorem hasDerivAt_risk' (hg : Tame g) (u : ℝ) : HasDerivAt (risk' g) (risk'' g u) u := by
  rw [funext (risk'_eq g)]
  --> ⊢ HasDerivAt (fun x => ∫ (y : ℝ), phi (y - x) * ((y - x) * (x - g y) ^ 2 + 2 * (x - g y))) (risk'' g u) u
  refine (Tame.hasDerivAt_integral (F' := fun u y => 2 + ((g y - u) ^ 2 * ((y - u) ^ 2 - 1) - 4 * (g y - u) * (y - u)))
    (by fun_prop) (by fun_prop) (fun u y => ?_) u).congr_deriv ?_
  --> y : ℝ
  --> ⊢ HasDerivAt (fun u => phi (y - u) * ((y - u) * (u - g y) ^ 2 + 2 * (u - g y))) (phi (y - u) * (2 + ((g y - u) ^ 2 * ((y - u) ^ 2 - 1) - 4 * (g y - u) * (y - u)))) u
  · have h := (hasDerivAt_id' u).sub_const (g y)
    --> h : HasDerivAt (fun x => x - g y) 1 u
    exact ((hasDerivAt_phi_sub y u).fun_mul ((((hasDerivAt_id' u).const_sub y).fun_mul (h.fun_pow 2)).fun_add
      (h.const_mul 2))).congr_deriv (by simp; /-> ⊢ (y - u) * phi (y - u) * … + phi (y - u) * (-(u - g y) ^ 2 + (y - u) * (2 * (u - g y)) + 2) = phi (y - u) * … -/ ring)
  --> ⊢ ∫ (y : ℝ), phi (y - u) * (2 + ((g y - u) ^ 2 * ((y - u) ^ 2 - 1) - 4 * (g y - u) * (y - u))) = risk'' g u
  · rw [integral_phi_shift]; simp only [add_sub_cancel_left, mul_add]
    --> ⊢ ∫ (z : ℝ), phi z * 2 + phi z * ((g (u + z) - u) ^ 2 * (z ^ 2 - 1) - 4 * (g (u + z) - u) * z) = risk'' g u
    rw [integral_add (integrable_phi.mul_const 2) (Tame.integrable_phi (by fun_prop)), integral_mul_const, integral_phi,
      one_mul, risk'']

@[fun_prop] theorem continuous_risk' (hg : Tame g) : Continuous (risk' g) :=
  continuous_iff_continuousAt.2 fun u => (hasDerivAt_risk' hg u).continuousAt

end

end W.Dee

end

section -- Dee.MathSol


/-! Properties of a minimiser: the force identity, surgery, a priori tubes, far tails, and the shape of `phi (y - u) * (u - v)`. -/

namespace W.Dee

open MeasureTheory Set

noncomputable section

variable {f g F : ℝ → ℝ} {a b c r u v w x y : ℝ}

theorem V_nonneg (f g : ℝ → ℝ) (x : ℝ) : 0 ≤ V f g x := by unfold V; /-> ⊢ 0 ≤ (f x - x) ^ 2 / 16 + risk g (f x) -/ positivity
theorem hasInt_V (h : Sol f g) : HasInt (fun x => pX x * V f g x) value := ⟨integrable_J h.f_lin.tame h.g_lin.tame, h.J_eq⟩
theorem V_mir (f g : ℝ → ℝ) (x : ℝ) : V (mir f) (mir g) x = V f g (-x) := by simp only [V, risk_mir, mir, neg_neg]; /-> ⊢ (-f (-x) - x) ^ 2 / 16 + risk g (f (-x)) = (f (-x) - -x) ^ 2 / 16 + risk g (f (-x)) -/ ring

/-! ### The force identity -/

/-- The error is orthogonal to every function of the observation. -/
theorem orthogonal (h : Sol f g) {ζ : ℝ → ℝ} (hζ : Tame ζ) :
    HasInt (fun x => pX x * ∫ y, phi (y - f x) * (ζ y * (g y - f x))) 0 := by
  have hf := h.f_lin.tame; have hg := h.g_lin.tame
  --> hf : Tame f;  hg : Tame g
  refine ⟨(hf.integral_phi_sub (by fun_prop)).integrable_pX, ?_⟩
  --> ⊢ ∫ (x : ℝ), pX x * ∫ (y : ℝ), phi (y - f x) * (ζ y * (g y - f x)) = 0
  have e (x y) : pX x * (phi (y - f x) * (ζ y * (g y - f x))) = -ζ y * (pX x * (phi (y - f x) * (f x - g y))) := by ring
  rw [hf.swap (by fun_prop)]
  --> ⊢ ∫ (y : ℝ) (x : ℝ), pX x * (phi (y - f x) * (ζ y * (g y - f x))) = 0
  simp only [e, integral_const_mul, h.g_best, mul_zero, integral_zero]

/-- The force identity, with any weights `χ` (on moves) and `ζ` (on observations). -/
theorem force (h : Sol f g) (χ : ℝ → ℝ) {ζ : ℝ → ℝ} (hζ : Tame ζ) :
    HasInt (fun x => pX x * (χ (f x) * ((f x - x) / 8) + ∫ y, phi (y - f x) *
      (χ (f x) * (y - f x) * (g y - f x) ^ 2 + 2 * (ζ y - χ (f x)) * (g y - f x)))) 0 := by
  have hg := h.g_lin.tame
  --> hg : Tame g
  refine ((orthogonal h hζ).mul 2).congr (fun x => ?_) (mul_zero 2)
  --> x : ℝ  ⊢ 2 * (pX x * ∫ (y : ℝ), phi (y - f x) * (ζ y * (g y - f x))) = …
  rw [((((hasInt (integrable_risk'_y hg (f x))).mul (χ (f x))).add
    ((hasInt (Tame.integrable_phi_sub (F := fun y => ζ y * (g y - f x)) (by fun_prop) (f x))).mul 2)).congr
    (G := fun y => phi (y - f x) * (χ (f x) * (y - f x) * (g y - f x) ^ 2 + 2 * (ζ y - χ (f x)) * (g y - f x)))
    (fun y => by ring) rfl).2, ← risk'_eq, h.foc]
  --> ⊢ … = pX x * (χ (f x) * ((f x - x) / 8) + (χ (f x) * ((x - f x) / 8) + 2 * ∫ (x_1 : ℝ), phi (x_1 - f x) * (ζ x_1 * (g x_1 - f x))))
  ring

/-! ### Surgery -/

/-- If against `g'` every `x` has a move that costs at most `D x` more than now, then `E D ≥ 0`. -/
theorem surgery (h : Sol f g) {g' D : ℝ → ℝ} {I : ℝ} (hg' : Tame g') (hD : HasInt (fun x => pX x * D x) I)
    (H : ∀ x, ∃ u, (u - x) ^ 2 / 16 + risk g' u ≤ V f g x + D x) : 0 ≤ I := by
  obtain ⟨f', -, hl, hb⟩ := exists_best hg'
  --> f' : ℝ → ℝ;  hl : Lin f';  hb : ∀ (x : ℝ), IsBest g' x (f' x)
  have : J f' g' ≤ value + I := (hasInt (integrable_J hl.tame hg')).le ((hasInt_V h).add hD) fun x => by
    --> x : ℝ  ⊢ pX x * ((f' x - x) ^ 2 / 16 + risk g' (f' x)) ≤ pX x * V f g x + pX x * D x
    obtain ⟨u, hu⟩ := H x
    --> u : ℝ;  hu : (u - x) ^ 2 / 16 + risk g' u ≤ V f g x + D x
    rw [← mul_add]; gcongr 1; /-> ⊢ (f' x - x) ^ 2 / 16 + risk g' (f' x) ≤ V f g x + D x -/ exact (hb x u).trans hu
  linarith [value_le_J_of_tame hl.tame hg']

/-- `g`, capped at `v`, up to `s`, and `g1` from there. -/
def graft (g g1 : ℝ → ℝ) (v s y : ℝ) : ℝ := if y ≤ s then min (g y) v else g1 y

theorem tame_graft {g1 : ℝ → ℝ} (hg : Tame g) (h1 : Tame g1) (v s : ℝ) : Tame (graft g g1 v s) := by unfold graft; /-> ⊢ Tame fun y => if y ≤ s then min (g y) v else g1 y -/ fun_prop

theorem risk_graft {g1 : ℝ → ℝ} (hg : Tame g) (h1 : Tame g1) (v s u : ℝ) : risk (graft g g1 v s) u =
    (∫ y in Iic s, phi (y - u) * (u - min (g y) v) ^ 2) + ∫ y in Ioi s, phi (y - u) * (u - g1 y) ^ 2 := by
  have := integrable_risk_y (tame_graft hg h1 v s) u
  --> this : Integrable (fun y => phi (y - u) * (u - graft g g1 v s y) ^ 2) volume
  rw [risk_eq, ← intervalIntegral.integral_Iic_add_Ioi (b := s) this.integrableOn this.integrableOn]
  --> ⊢ ∫ (x : ℝ) in Iic s, phi (x - u) * (u - graft g g1 v s x) ^ 2 ∂volume + ∫ (x : ℝ) in Ioi s, phi (x - u) * (u - graft g g1 v s x) ^ 2 ∂volume = …
  congr 1 <;> refine setIntegral_congr_fun (by measurability) fun y hy => ?_
  --> y : ℝ;  hy : y ∈ Iic s
  --> ⊢ phi (y - u) * (u - graft g g1 v s y) ^ 2 = phi (y - u) * (u - min (g y) v) ^ 2
  · rw [graft, if_pos (mem_Iic.1 hy)]
  --> y : ℝ;  hy : y ∈ Ioi s  ⊢ phi (y - u) * (u - graft g g1 v s y) ^ 2 = phi (y - u) * (u - g1 y) ^ 2
  · rw [graft, if_neg (not_le.2 hy)]

theorem risk_cap_le (hg : Tame g) (hu : u ≤ v) : risk (fun y => min (g y) v) u ≤ risk g u - Kp g u v := by
  refine (hasInt_risk (by fun_prop) u).le ((hasInt_risk hg u).sub (hasInt_Kp hg u v)) fun z => ?_
  --> z : ℝ
  --> ⊢ phi z * (min (g (u + z)) v - u) ^ 2 ≤ phi z * (g (u + z) - u) ^ 2 - phi z * max (g (u + z) - v) 0 ^ 2
  rw [← mul_sub]; gcongr 1
  --> ⊢ (min (g (u + z)) v - u) ^ 2 ≤ (g (u + z) - u) ^ 2 - max (g (u + z) - v) 0 ^ 2
  rcases le_total (g (u + z)) v with h | h
  --> h : g (u + z) ≤ v
  · simp [h]
  --> h : v ≤ g (u + z)
  · rw [min_eq_right h, max_eq_left (sub_nonneg.2 h)]; /-> ⊢ (v - u) ^ 2 ≤ (g (u + z) - u) ^ 2 - (g (u + z) - v) ^ 2 -/ linarith [mul_nonneg (sub_nonneg.2 h) (sub_nonneg.2 hu)]

theorem risk_graft_le {g1 : ℝ → ℝ} (hg : Tame g) (h1 : Tame g1) (hu : u ≤ v) (s : ℝ) :
    risk (graft g g1 v s) u ≤ risk g u - Kp g u v + ∫ y in Ioi s, phi (y - u) * (u - g1 y) ^ 2 := by
  grw [risk_graft hg h1, ← risk_cap_le hg hu, risk_eq]
  --> ⊢ (∫ (y : ℝ) in Iic s, phi (y - u) * (u - min (g y) v) ^ 2) + … ≤ (∫ (y : ℝ), phi (y - u) * (u - min (g y) v) ^ 2) + ∫ (y : ℝ) in Ioi s, phi (y - u) * (u - g1 y) ^ 2
  exact add_le_add (setIntegral_le_integral (Tame.integrable_phi_sub (by fun_prop) u) (.of_forall fun y => by positivity)) le_rfl

/-! ### A priori tubes -/

theorem abs_sub_le_of_V (hr : 0 ≤ r) (h : V f g x ≤ r ^ 2 / 16) : |f x - x| ≤ r :=
  abs_le_of_sq_le_sq (by unfold V at h; linarith [risk_nonneg g (f x)]) hr

/-- `4 √V` is 1-Lipschitz. -/
theorem V_lipschitz (h : Sol f g) (hr : 0 ≤ r) (H : V f g a ≤ r ^ 2 / 16) (x : ℝ) : V f g x ≤ (r + |x - a|) ^ 2 / 16 := by
  have h1 := mul_le_mul_of_nonneg_right (abs_sub_le_of_V hr H) (abs_nonneg (x - a))
  --> h1 : |f a - a| * |x - a| ≤ r * |x - a|
  rw [← abs_mul] at h1
  --> h1 : |(f a - a) * (x - a)| ≤ r * |x - a|
  unfold V at H ⊢
  --> H : (f a - a) ^ 2 / 16 + risk g (f a) ≤ r ^ 2 / 16
  --> ⊢ (f x - x) ^ 2 / 16 + risk g (f x) ≤ (r + |x - a|) ^ 2 / 16
  linarith [h.f_best x (f a), sq_abs (x - a), (abs_le.1 h1).1]

/-- The sharpest a priori bound on `V a`. The integrals have closed forms (`intervalIntegral_pX_quad`). -/
theorem V_le_of_integral (h : Sol f g) (hr : 0 ≤ r)
    (H : 16 * value < (∫ x in a - r..a, pX x * (x - (a - r)) ^ 2) + ∫ x in a..a + r, pX x * (a + r - x) ^ 2) :
    V f g a ≤ r ^ 2 / 16 := by
  contrapose! H
  --> H : r ^ 2 / 16 < V f g a
  --> ⊢ (∫ (x : ℝ) in a - r..a, pX x * (x - (a - r)) ^ 2) + ∫ (x : ℝ) in a..a + r, pX x * (a + r - x) ^ 2 ≤ 16 * value
  have key (x t : ℝ) (ht : 0 ≤ t) (e : t + |a - x| = r) : pX x * t ^ 2 ≤ 16 * (pX x * V f g x) := by
    rw [mul_left_comm]; gcongr 1
    --> ⊢ t ^ 2 ≤ 16 * V f g x
    contrapose! H; /-> H : 16 * V f g x < t ^ 2  ⊢ V f g a ≤ r ^ 2 / 16 -/ exact e ▸ V_lipschitz h ht (by linarith) a
  have i := (hasInt_V h).mul 16
  --> i : HasInt (fun x => 16 * (pX x * V f g x)) (16 * value)
  grw [← i.2, ← intervalIntegral_le_integral i.1 (fun x => by have := V_nonneg f g x; positivity) (a - r) (a + r),
    ← intervalIntegral.integral_add_adjacent_intervals (b := a) i.1.intervalIntegrable i.1.intervalIntegrable]
  --> ⊢ … ≤ (∫ (x : ℝ) in a - r..a, 16 * (pX x * V f g x)) + ∫ (x : ℝ) in a..a + r, 16 * (pX x * V f g x)
  apply add_le_add <;> refine intervalIntegral.integral_mono_on (by linarith) (LocB.intervalIntegrable (by fun_prop))
    i.1.intervalIntegrable fun x hx => key x _ (by linarith [hx.1, hx.2]) ?_
  --> x : ℝ;  hx : x ∈ Icc (a - r) a  ⊢ x - (a - r) + |a - x| = r
  · rw [abs_of_nonneg (sub_nonneg.2 hx.2)]; /-> ⊢ x - (a - r) + (a - x) = r -/ ring
  --> x : ℝ;  hx : x ∈ Icc a (a + r)  ⊢ a + r - x + |a - x| = r
  · rw [abs_of_nonpos (sub_nonpos.2 hx.1)]; /-> ⊢ a + r - x + -(a - x) = r -/ ring

theorem le_pX (x : ℝ) : 0.099 * (1 - x ^ 2 / 32) ≤ pX x := by
  have h1 : Real.sqrt (2 * Real.pi) ≤ 2.52 := Real.sqrt_le_iff.2 ⟨by norm_num, by linarith [Real.pi_lt_d2]⟩
  grw [pX_eq, h1]; norm_num
  --> ⊢ 99 / 1000 * (1 - x ^ 2 / 32) ≤ Real.exp (-x ^ 2 / 32) / (252 / 25)
  linarith [Real.add_one_le_exp (-x ^ 2 / 32), Real.exp_pos (-x ^ 2 / 32)]

theorem V_le (h : Sol f g) (hv : value ≤ 0.2343) (x : ℝ) : V f g x ≤ (4 + |x|) ^ 2 / 16 := by
  suffices V f g 0 ≤ 4 ^ 2 / 16 by simpa using V_lipschitz h zero_le_four this x
  refine V_le_of_integral h zero_le_four ?_
  --> ⊢ 16 * value < (∫ (x : ℝ) in 0 - 4..0, pX x * (x - (0 - 4)) ^ 2) + ∫ (x : ℝ) in 0..0 + 4, pX x * (0 + 4 - x) ^ 2
  have h1 := intervalIntegral.integral_comp_neg (a := 0) (b := 4) fun x => pX x * (x + 4) ^ 2
  --> h1 : ∫ (x : ℝ) in 0..4, pX (-x) * (-x + 4) ^ 2 = ∫ (x : ℝ) in -4..-0, pX x * (x + 4) ^ 2
  have h2 : ∫ x in (0 : ℝ)..4, 0.099 * ((x - 4) ^ 2 / 2 - (x - 4) ^ 3 / 4 - (x - 4) ^ 4 / 32) ≤
      ∫ x in (0 : ℝ)..4, pX x * (4 - x) ^ 2 :=
    intervalIntegral.integral_mono zero_le_four (LocB.intervalIntegrable (by fun_prop))
      (LocB.intervalIntegrable (by fun_prop)) fun x => by beta_reduce; /-> ⊢ 99e-3 * ((x - 4) ^ 2 / 2 - (x - 4) ^ 3 / 4 - (x - 4) ^ 4 / 32) ≤ pX x * (4 - x) ^ 2 -/ linear_combination (4 - x) ^ 2 * le_pX x
  rw [intervalIntegral.integral_comp_sub_right fun x => 0.099 * (x ^ 2 / 2 - x ^ 3 / 4 - x ^ 4 / 32)] at h2
  --> h2 : ∫ (x : ℝ) in 0 - 4..4 - 4, 99e-3 * (x ^ 2 / 2 - x ^ 3 / 4 - x ^ 4 / 32) ≤ …
  simp (disch := exact LocB.intervalIntegrable (by fun_prop)) only [intervalIntegral.integral_const_mul,
    intervalIntegral.integral_sub] at h2
  --> h2 : 99e-3 * (((∫ (x : ℝ) in 0 - 4..4 - 4, x ^ 2 / 2) - ∫ (x : ℝ) in 0 - 4..4 - 4, x ^ 3 / 4) - ∫ (x : ℝ) in 0 - 4..4 - 4, x ^ 4 / 32) ≤ …
  norm_num [neg_add_eq_sub] at h1 h2 ⊢
  --> h1 : ∫ (x : ℝ) in 0..4, pX x * (4 - x) ^ 2 = ∫ (x : ℝ) in -4..0, pX x * (x + 4) ^ 2
  --> h2 : 1254 / 625 ≤ ∫ (x : ℝ) in 0..4, pX x * (4 - x) ^ 2
  --> ⊢ 16 * value < (∫ (x : ℝ) in -4..0, pX x * (x + 4) ^ 2) + ∫ (x : ℝ) in 0..4, pX x * (4 - x) ^ 2
  linarith

theorem f_tube (h : Sol f g) (hv : value ≤ 0.2343) (x : ℝ) : |f x - x| ≤ 4 + |x| :=
  abs_sub_le_of_V (by positivity) (V_le h hv x)

theorem hasInt_pX_abs : HasInt (fun x => pX x * |x|) (32 * pX 0) := by
  refine ⟨Tame.integrable_pX (by fun_prop), ?_⟩
  --> ⊢ ∫ (x : ℝ), pX x * |x| = 32 * pX 0
  have h1 := integral_comp_abs (f := fun x => pX x * (0 + 1 * x + 0 * x ^ 2))
  --> h1 : ∫ (x : ℝ), pX |x| * (0 + 1 * |x| + 0 * |x| ^ 2) = 2 * ∫ (x : ℝ) in Ioi 0, pX x * (0 + 1 * x + 0 * x ^ 2)
  have e (x) : pX |x| = pX x := by simp [pX_eq]
  rw [integral_Ioi_pX_quad] at h1
  --> h1 : ∫ (x : ℝ), pX |x| * (0 + 1 * |x| + 0 * |x| ^ 2) = 2 * ((0 + 16 * 0) * gtail (0 / 4) + 16 * (1 + 0 * 0) * pX 0)
  simp [e] at h1; /-> h1 : ∫ (x : ℝ), pX x * |x| = 2 * (16 * pX 0) -/ linarith

theorem mean_abs_le (h : Sol f g) (hv : value ≤ 0.2343) : ∫ x, pX x * |f x| ≤ 5.14 := by
  refine ((hasInt h.f_lin.tame.abs.integrable_pX).le ((hasInt_pX_abs.add hasInt_pX).add ((hasInt_V h).mul 4))
    fun x => ?_).trans (by linarith [pX_le 0])
  --> x : ℝ  ⊢ pX x * |f x| ≤ pX x * |x| + pX x + 4 * (pX x * V f g x)
  have : |f x| ≤ |x| + 1 + 4 * V f g x := by
    unfold V
    --> ⊢ |f x| ≤ |x| + 1 + 4 * ((f x - x) ^ 2 / 16 + risk g (f x))
    linarith [abs_sub_abs_le_abs_sub (f x) x, sq_abs (f x - x), sq_nonneg (|f x - x| - 2), risk_nonneg g (f x)]
  linear_combination pX x * this

theorem g_le (h : Sol f g) (hv : value ≤ 0.2343) (y : ℝ) : g y ≤ y + |y| + 5.14 := by
  rw [h.g_eq]; /-> ⊢ post f y ≤ y + |y| + 5.14 -/ linarith [post_le h.f_lin.1 h.f_lin.tame.abs.integrable_pX y, mean_abs_le h hv]

theorem g_tube (h : Sol f g) (hv : value ≤ 0.2343) (y : ℝ) : |g y - y| ≤ |y| + 5.14 := by
  have := g_le h.mirror hv (-y)
  --> this : mir g (-y) ≤ -y + |(-y)| + 5.14
  simp only [mir, neg_neg, abs_neg] at this
  --> this : -g y ≤ -y + |y| + 5.14
  rw [abs_le]; /-> ⊢ -(|y| + 5.14) ≤ g y - y ∧ g y - y ≤ |y| + 5.14 -/ constructor <;> linarith [g_le h hv y]

/-! ### The parts `|z| > 7` of integrals -/

theorem phi_seven : phi 7 ≤ 9.2e-12 := by
  have h1 : Real.exp ((0 ^ 2 - 7 ^ 2) / 2) ^ 2 ≤ 2.3e-11 ^ 2 := by
    grw [← Real.exp_nat_mul, show ((2 : ℕ) : ℝ) * ((0 ^ 2 - 7 ^ 2) / 2) = (49 : ℕ) * (-1) by norm_num, Real.exp_nat_mul,
      Real.exp_neg_one_lt_d9]
    --> ⊢ 0.3678794412 ^ 49 ≤ 23e-12 ^ 2
    norm_num
  grw [phi_eq_mul_exp 0 7, phi_le 0, le_of_sq_le_sq h1 (by norm_num)]
  --> ⊢ 2 / 5 * 23e-12 ≤ 92e-13
  norm_num

theorem far_right (H : ∀ z, 7 ≤ z → |F z| ≤ c * z ^ 4) : |∫ z in Ioi 7, phi z * F z| ≤ c * 3.36e-9 := by
  have hc : 0 ≤ c := by linarith [H 7 le_rfl, abs_nonneg (F 7)]
  have h1 := stein_Ioi (by fun_prop) (by fun_prop) (hasDerivAt_pow 3) 7
  --> h1 : ∫ (z : ℝ) in Ioi 7, phi z * (z * z ^ 3) = phi 7 * 7 ^ 3 + ∫ (z : ℝ) in Ioi 7, phi z * (↑3 * z ^ (3 - 1))
  simp only [mul_left_comm (phi _) ((3 : ℕ) : ℝ), integral_const_mul, ← pow_succ'] at h1
  --> h1 : ∫ (z : ℝ) in Ioi 7, phi z * z ^ (3 + 1) = phi 7 * 7 ^ 3 + ↑3 * ∫ (a : ℝ) in Ioi 7, phi a * a ^ (3 - 1)
  norm_num [integral_Ioi_phi_sq] at h1
  --> h1 : ∫ (z : ℝ) in Ioi 7, phi z * z ^ 4 = phi 7 * 343 + 3 * (gtail 7 + 7 * phi 7)
  refine (norm_integral_le_of_norm_le (f := fun z => phi z * F z)
    (((tame_id.pow 4).integrable_phi.const_mul c).integrableOn (s := Ioi 7))
    (ae_restrict_of_forall_mem measurableSet_Ioi fun z hz => ?_)).trans ?_
  --> z : ℝ;  hz : z ∈ Ioi 7  ⊢ ‖phi z * F z‖ ≤ c * (phi z * z ^ 4)
  · rw [norm_mul, Real.norm_of_nonneg (phi_nonneg z), mul_left_comm]; gcongr; /-> ⊢ ‖F z‖ ≤ c * z ^ 4 -/ exact H z hz.le
  --> ⊢ ∫ (x : ℝ) in Ioi 7, c * (phi x * x ^ 4) ≤ c * 336e-11
  · rw [integral_const_mul, h1]; gcongr; /-> ⊢ phi 7 * 343 + 3 * (gtail 7 + 7 * phi 7) ≤ 336e-11 -/ linarith [phi_seven, mul_gtail_le 7]

theorem far_tails (hF : Tame F) (H : ∀ z, 7 ≤ |z| → |F z| ≤ c * |z| ^ 4) (ha : a ≤ -7) (hb : 7 ≤ b) :
    |(∫ z, phi z * F z) - ∫ z in a..b, phi z * F z| ≤ c * 6.72e-9 := by
  have key {F : ℝ → ℝ} {b : ℝ} (H : ∀ z, 7 ≤ |z| → |F z| ≤ c * |z| ^ 4) (hb : 7 ≤ b) :
      |∫ z in Ioi b, phi z * F z| ≤ c * 3.36e-9 := by
    have := far_right (F := (Ioi b).indicator F) (c := c) fun z hz => (norm_indicator_le_norm_self F z).trans
      ((H z (hz.trans (le_abs_self z))).trans_eq (by rw [abs_of_nonneg (by linarith)]))
    --> this : |∫ (z : ℝ) in Ioi 7, phi z * (Ioi b).indicator F z| ≤ c * 336e-11
    simpa [← indicator_mul_right, setIntegral_indicator, hb] using this
  have i := hF.integrable_phi
  --> i : Integrable (fun z => phi z * F z) volume
  have h1 := key (F := fun z => F (-z)) (b := -a) (fun z hz => by simpa using H (-z) (by simpa)) (by linarith)
  --> h1 : |∫ (z : ℝ) in Ioi (-a), phi z * F (-z)| ≤ c * 336e-11
  simp only [← integral_comp_neg_Iic, phi_neg, neg_neg] at h1
  --> h1 : |∫ (x : ℝ) in Iic a, phi x * F x| ≤ c * 336e-11
  rw [← intervalIntegral.integral_Iic_add_Ioi (b := a) i.integrableOn i.integrableOn,
    ← intervalIntegral.integral_interval_add_Ioi (b := b) i.integrableOn i.integrableOn, add_sub_assoc, add_sub_cancel_left]
  --> ⊢ |∫ (x : ℝ) in Iic a, phi x * F x ∂volume + ∫ (x : ℝ) in Ioi b, phi x * F x ∂volume| ≤ c * 672e-11
  grw [abs_add_le, h1, key H hb]; /-> ⊢ c * 336e-11 + c * 336e-11 ≤ c * 672e-11 -/ linarith

theorem err_le (h : Sol f g) (hv : value ≤ 0.2343) (w v z : ℝ) : |g (w + z) - v| ≤ |w - v| + |w| + 2 * |z| + 5.14 := by
  have := abs_add_three (g (w + z) - (w + z)) (w - v) z
  --> this : |g (w + z) - (w + z) + (w - v) + z| ≤ |g (w + z) - (w + z)| + |w - v| + |z|
  rw [show g (w + z) - (w + z) + (w - v) + z = g (w + z) - v by ring] at this
  --> this : |g (w + z) - v| ≤ |g (w + z) - (w + z)| + |w - v| + |z|
  linarith [g_tube h hv (w + z), abs_add_le w z]

/-- The general far-tail bound: `e` is the error, and the integrand is at most quadratic in each of `e` and `z`. -/
theorem far_err (h : Sol f g) (hv : value ≤ 0.2343) (hw : |w - v| + |w| ≤ 400) (hF : Tame F) (c0 c1 c2 : ℝ)
    (H : ∀ z, 7 ≤ |z| → |g (w + z) - v| ≤ 60 * |z| → |F z| ≤ c0 * |z| ^ 2 + c1 * |z| ^ 3 + c2 * |z| ^ 4)
    (h0 : 0 ≤ c0) (h1 : 0 ≤ c1) (ha : a ≤ -7) (hb : 7 ≤ b) :
    |(∫ z, phi z * F z) - ∫ z in a..b, phi z * F z| ≤ (c0 / 49 + c1 / 7 + c2) * 6.72e-9 := by
  refine far_tails hF (fun z hz => (H z hz (by linarith [err_le h hv w v z])).trans ?_) ha hb
  --> z : ℝ;  hz : 7 ≤ |z|
  --> ⊢ c0 * |z| ^ 2 + c1 * |z| ^ 3 + c2 * |z| ^ 4 ≤ (c0 / 49 + c1 / 7 + c2) * |z| ^ 4
  linear_combination (c0 * |z| ^ 2 * (|z| + 7) / 49 + c1 * |z| ^ 3 / 7) * hz

theorem far_sq (h : Sol f g) (hv : value ≤ 0.2343) (hw : |w - v| + |w| ≤ 400) (hF : Tame F)
    (H : ∀ z, |F z| ≤ |g (w + z) - v|) (ha : a ≤ -7) (hb : 7 ≤ b) :
    ∫ z, phi z * F z ^ 2 ≤ (∫ z in a..b, phi z * F z ^ 2) + 5e-7 := by
  linarith [le_of_abs_le (far_err h hv hw (hF.pow 2) 3600 0 0 (fun z _ hz => by grw [abs_pow, H, hz]; /-> z : ℝ;  x✝ : 7 ≤ |z|;  hz : |g (w + z) - v| ≤ 60 * |z|  ⊢ (60 * |z|) ^ 2 ≤ 3600 * |z| ^ 2 + 0 * |z| ^ 3 + 0 * |z| ^ 4 -/ linarith)
    (by norm_num) le_rfl ha hb)]

theorem far_risk (h : Sol f g) (hv : value ≤ 0.2343) (hu : |u| ≤ 400) (ha : a ≤ -7) (hb : 7 ≤ b) :
    risk g u ≤ (∫ z in a..b, phi z * (g (u + z) - u) ^ 2) + 5e-7 :=
  have := h.g_lin.tame
  far_sq (w := u) (v := u) h hv (by simpa) (by fun_prop) (fun _ => le_rfl) ha hb

theorem far_Kp (h : Sol f g) (hv : value ≤ 0.2343) (hw : |w - v| + |w| ≤ 400) (ha : a ≤ -7) (hb : 7 ≤ b) :
    Kp g w v ≤ (∫ z in a..b, phi z * max (g (w + z) - v) 0 ^ 2) + 5e-7 :=
  have := h.g_lin.tame
  far_sq h hv hw (by fun_prop) (fun _ => abs_max_le_max_abs_abs.trans (by simp)) ha hb

theorem far_Km (h : Sol f g) (hv : value ≤ 0.2343) (hw : |w - v| + |w| ≤ 400) (ha : a ≤ -7) (hb : 7 ≤ b) :
    Km g w v ≤ (∫ z in a..b, phi z * max (v - g (w + z)) 0 ^ 2) + 5e-7 :=
  have := h.g_lin.tame
  far_sq h hv hw (by fun_prop) (fun _ => abs_max_le_max_abs_abs.trans (by simp [abs_sub_comm])) ha hb

theorem far_risk' (h : Sol f g) (hv : value ≤ 0.2343) (hu : |u| ≤ 400) (ha : a ≤ -7) (hb : 7 ≤ b) :
    |risk' g u - ∫ z in a..b, phi z * ((g (u + z) - u) ^ 2 * z - 2 * (g (u + z) - u))| ≤ 3.5e-6 := by
  have := h.g_lin.tame
  --> this : Tame g
  refine (far_err (w := u) (v := u) h hv (by simpa) (by fun_prop) 20 3600 0 (fun z h7 hz => ?_) (by norm_num) (by norm_num)
    ha hb).trans (by norm_num)
  --> z : ℝ;  h7 : 7 ≤ |z|;  hz : |g (u + z) - u| ≤ 60 * |z|
  --> ⊢ |(g (u + z) - u) ^ 2 * z - 2 * (g (u + z) - u)| ≤ 20 * |z| ^ 2 + 3600 * |z| ^ 3 + 0 * |z| ^ 4
  grw [abs_sub, abs_mul, abs_mul, abs_pow, hz, abs_two]; /-> ⊢ (60 * |z|) ^ 2 * |z| + 2 * (60 * |z|) ≤ 20 * |z| ^ 2 + 3600 * |z| ^ 3 + 0 * |z| ^ 4 -/ nlinarith

theorem far_risk'' (h : Sol f g) (hv : value ≤ 0.2343) (hu : |u| ≤ 400) (ha : a ≤ -7) (hb : 7 ≤ b) :
    |risk'' g u - (2 + ∫ z in a..b, phi z * ((g (u + z) - u) ^ 2 * (z ^ 2 - 1) - 4 * (g (u + z) - u) * z))| ≤ 2.5e-5 := by
  have := h.g_lin.tame
  --> this : Tame g
  rw [risk'', add_sub_add_left_eq_sub]
  --> ⊢ |(∫ (z : ℝ), …) - ∫ (z : ℝ) in a..b, phi z * ((g (u + z) - u) ^ 2 * (z ^ 2 - 1) - 4 * (g (u + z) - u) * z)| ≤ 25e-6
  refine (far_err (w := u) (v := u) h hv (by simpa) (by fun_prop) 3840 0 3600 (fun z h7 hz => ?_) (by norm_num) le_rfl
    ha hb).trans (by norm_num)
  --> z : ℝ;  h7 : 7 ≤ |z|;  hz : |g (u + z) - u| ≤ 60 * |z|
  --> ⊢ |(g (u + z) - u) ^ 2 * (z ^ 2 - 1) - 4 * (g (u + z) - u) * z| ≤ 3840 * |z| ^ 2 + 0 * |z| ^ 3 + 3600 * |z| ^ 4
  grw [abs_sub, abs_mul, abs_mul, abs_mul, abs_pow, hz, abs_sub, abs_pow, abs_one, Nat.abs_ofNat]; /-> ⊢ (60 * |z|) ^ 2 * (|z| ^ 2 + 1) + 4 * (60 * |z|) * |z| ≤ 3840 * |z| ^ 2 + 0 * |z| ^ 3 + 3600 * |z| ^ 4 -/ linarith

/-! ### The shape of `pull y v u = phi (y - u) * (u - v)`: it rises exactly where `(u - y) * (u - v) ≤ 1` -/

def pull (y v u : ℝ) : ℝ := phi (y - u) * (u - v)

theorem pull_neg (y v u : ℝ) : pull (-y) (-v) (-u) = -pull y v u := by rw [pull, pull, neg_sub_neg, phi_sub_comm]; /-> ⊢ phi (y - u) * (-u - -v) = -(phi (y - u) * (u - v)) -/ ring
theorem pull_nonneg (h : v ≤ u) : 0 ≤ pull y v u := mul_nonneg (phi_nonneg _) (sub_nonneg.2 h)
theorem pull_nonpos (h : u ≤ v) : pull y v u ≤ 0 := mul_nonpos_of_nonneg_of_nonpos (phi_nonneg _) (sub_nonpos.2 h)

/-- Log-concavity. -/
theorem pull_tangent (hc : v < c) (u : ℝ) :
    pull y v u ≤ pull y v c * Real.exp ((1 - (c - y) * (c - v)) * (u - c) / (c - v) - (u - c) ^ 2 / 2) := by
  have h0 := sub_pos.2 hc
  --> h0 : 0 < c - v
  have : u - v ≤ (c - v) * Real.exp ((u - c) / (c - v)) := by
    grw [← Real.add_one_le_exp]; field_simp; /-> ⊢ u - v ≤ u - c + (c - v) -/ linarith
  grw [pull, this, pull, phi_eq_mul_exp (y - c) (y - u), mul_mul_mul_comm, ← Real.exp_add]
  --> ⊢ phi (y - c) * (c - v) * Real.exp (((y - c) ^ 2 - (y - u) ^ 2) / 2 + (u - c) / (c - v)) ≤ phi (y - c) * (c - v) * …
  apply le_of_eq; congr 2; field_simp; /-> ⊢ ((y - c) ^ 2 - (y - u) ^ 2) * (c - v) + 2 * (u - c) = (u - c) * (2 * (1 - (c - v) * (c - y)) - (u - c) * (c - v)) -/ ring

theorem pull_le_of_sign (hc : v < c) (h : (1 - (c - y) * (c - v)) * (u - c) ≤ 0) : pull y v u ≤ pull y v c :=
  (pull_tangent hc u).trans (mul_le_of_le_one_right (pull_nonneg hc.le) (Real.exp_le_one_iff.2
    (by linarith [div_nonpos_of_nonpos_of_nonneg h (sub_pos.2 hc).le, sq_nonneg (u - c)])))

/-- Left of the peak. -/
theorem pull_le_right (hv : v ≤ b) (hb : (b - y) * (b - v) ≤ 1) (h : u ≤ b) : pull y v u ≤ pull y v b := by
  rcases hv.eq_or_lt with rfl | hv
  --> hv : v ≤ v;  hb : (v - y) * (v - v) ≤ 1;  h : u ≤ v  ⊢ pull y v u ≤ pull y v v
  · exact (pull_nonpos h).trans (pull_nonneg le_rfl)
  --> hv : v < b
  · exact pull_le_of_sign hv (mul_nonpos_of_nonneg_of_nonpos (by linarith) (by linarith))

/-- Right of the peak. -/
theorem pull_le_left (hv : v ≤ a) (ha : 1 ≤ (a - y) * (a - v)) (h : a ≤ u) : pull y v u ≤ pull y v a := by
  rcases hv.eq_or_lt with rfl | hv
  --> hv : v ≤ v;  ha : 1 ≤ (v - y) * (v - v);  h : v ≤ u  ⊢ pull y v u ≤ pull y v v
  · linarith
  --> hv : v < a
  · exact pull_le_of_sign hv (mul_nonpos_of_nonpos_of_nonneg (by linarith) (by linarith))

/-- The peak is in `[a, b]`. -/
theorem pull_le_peak (hv : v ≤ a) (hy : y ≤ a) (hab : a ≤ b) (ha : (a - y) * (a - v) ≤ 1) (hb : 1 ≤ (b - y) * (b - v))
    (u : ℝ) : pull y v u ≤ phi (y - a) * (b - v) := by
  have key {u} (h1 : a ≤ u) (h2 : u ≤ b) : pull y v u ≤ phi (y - a) * (b - v) :=
    mul_le_mul (phi_mono (by linarith) (by linarith)) (by linarith) (by linarith) (phi_nonneg _)
  rcases le_total u a with h1 | h1
  --> h1 : u ≤ a
  · exact (pull_le_right hv ha h1).trans (key le_rfl hab)
  --> h1 : a ≤ u
  rcases le_total u b with h2 | h2
  --> h2 : u ≤ b
  exacts [key h1 h2, (pull_le_left (hv.trans hab) hb h2).trans (key hab le_rfl)]

/-- Anywhere left of the peak, the maximum over an interval is at an end. -/
theorem pull_le_max (hb : b ≤ v ∨ (b - y) * (b - v) ≤ 1) (h1 : a ≤ u) (h2 : u ≤ b) :
    pull y v u ≤ max (pull y v a) (pull y v b) := by
  rcases lt_or_ge v b with h | h
  --> h : v < b
  · exact le_max_of_le_right (pull_le_right h.le (hb.resolve_left h.not_ge) h2)
  --> h : b ≤ v
  rw [le_max_iff, ← neg_le_neg_iff, ← neg_le_neg_iff (a := pull y v b), ← pull_neg, ← pull_neg, ← pull_neg]
  --> ⊢ pull (-y) (-v) (-a) ≤ pull (-y) (-v) (-u) ∨ pull (-y) (-v) (-b) ≤ pull (-y) (-v) (-u)
  rcases le_total ((u - y) * (u - v)) 1 with k | k
  --> k : (u - y) * (u - v) ≤ 1
  · exact .inr (pull_le_right (by linarith) (by linarith) (by linarith))
  --> k : 1 ≤ (u - y) * (u - v)
  · exact .inl (pull_le_left (by linarith) (by linarith) (by linarith))

/-- How `g` is bounded: by a function above the pull of each `x` whose mean is nonpositive. -/
theorem g_le_of_pull (h : Sol f g) {I : ℝ} (hF : HasInt (fun x => pX x * F x) I) (hI : I ≤ 0)
    (H : ∀ x, pull y v (f x) ≤ F x) : g y ≤ v := by
  rw [h.g_eq, post_le_iff h.f_lin.1]
  --> ⊢ ∫ (x : ℝ), pX x * (phi (y - f x) * (f x - v)) ≤ 0
  exact ((hasInt (integrable_lik_one h.f_lin.1 y v)).le hF fun x => mul_le_mul_of_nonneg_left (H x) (pX_nonneg x)).trans hI

end

end W.Dee

end

section -- Kn.Defs


/-! Records: what is known about the staircase, relative to a fixed point of `f`. See ./DEE.md. Owner: lead. -/

namespace W

noncomputable section

/-- Staying put is a best move for the state `a`. -/
def Anchor (g : ℝ → ℝ) (a : ℝ) : Prop := IsBest g a a

/-- `f` leaves the well `[a - 1, a + 1]` upwards at `a + top f a` (or `top f a = 16` and it hasn't yet). -/
def top (f : ℝ → ℝ) (a : ℝ) : ℝ := sSup {ξ | ξ ≤ 16 ∧ f (a + ξ) ≤ a + 1}

/-- `f` jumps from the well of `a` straight into that of the anchor `a + G`. -/
structure Next (f g : ℝ → ℝ) (a G : ℝ) : Prop where
  anchor : Anchor g (a + G)
  gap : 2 < G
  lt : top f a < 16
  lt' : top (mir f) (-(a + G)) < 16
  eq : top f a + top (mir f) (-(a + G)) = G

structure Rec where
  (a0 a1 H0 H1 t0 t1 land G0 G1 : ℝ)
  (s0 s1 : ℕ → ℝ)

/-- What a record says about the right-hand side of `a`. -/
structure Side (f g : ℝ → ℝ) (a : ℝ) (r : Rec) : Prop where
  H0 : r.H0 ≤ risk g a
  H1 : risk g a ≤ r.H1
  t0 : r.t0 ≤ top f a
  t1 : top f a ≤ r.t1
  land : ∀ ξ, top f a < ξ → a + r.land ≤ f (a + ξ)
  G0 : ∀ G, Next f g a G → r.G0 ≤ G
  G1 : ∀ G, Next f g a G → G ≤ r.G1
  next : r.G1 < 32 → ∃ G, Next f g a G
  s0 : ∀ (j : ℕ) (ξ : ℝ), j < ξ → ξ ≤ j + 1 → ξ < top f a → a + r.s0 j * ξ ≤ f (a + ξ)
  s1 : ∀ (j : ℕ) (ξ : ℝ), j < ξ → ξ ≤ j + 1 → ξ < top f a → f (a + ξ) ≤ a + r.s1 j * ξ
  gap : Anchor g (a + top f a) → r.land ≤ top f a

/-- The record holds at every anchor in `[a0, a1]` of every minimiser.
The left-hand side of `a` is the right-hand side of `-a` in the mirror image. -/
def Know (r : Rec) : Prop := ∀ ⦃f g : ℝ → ℝ⦄ ⦃a : ℝ⦄, Sol f g → Anchor g a → r.a0 ≤ a → a ≤ r.a1 → Side f g a r

/-- Every best move within `B` of zero is in the well of an anchor within `A` of zero. -/
def Cover (B A : ℝ) : Prop :=
  ∀ ⦃f g : ℝ → ℝ⦄ ⦃x u : ℝ⦄, Sol f g → IsBest g x u → |u| ≤ B → ∃ a, Anchor g a ∧ |u - a| ≤ 1 ∧ |a| ≤ A

end

end W

end

section -- Kn.Basic


/-! First properties of anchors, `top` and `Next`. Owner: lead. Frozen. -/

namespace W

open Set Dee

variable {f g : ℝ → ℝ} {a x u ξ G c : ℝ} {r : Rec}

theorem Sol.isBest (h : Sol f g) (x : ℝ) : IsBest g x (f x) := h.f_best x

theorem IsBest.mirror (h : IsBest g x u) : IsBest (mir g) (-x) (-u) := fun v => by
  --> ⊢ (-u - -x) ^ 2 / 16 + risk (mir g) (-u) ≤ (v - -x) ^ 2 / 16 + risk (mir g) v
  simp only [risk_mir, neg_neg]; /-> ⊢ (-u - -x) ^ 2 / 16 + risk g u ≤ (v - -x) ^ 2 / 16 + risk g (-v) -/ linarith [h (-v)]

theorem IsBest.V_eq (h : IsBest g x u) (hs : Sol f g) : V f g x = (u - x) ^ 2 / 16 + risk g u :=
  (hs.f_best x u).antisymm (h _)

theorem isClosed_isBest (hg : Tame g) : IsClosed {p : ℝ × ℝ | IsBest g p.1 p.2} := by
  simp only [IsBest, ofPred_forall]
  --> ⊢ IsClosed (⋂ i, {x | (x.2 - x.1) ^ 2 / 16 + risk g x.2 ≤ (i - x.1) ^ 2 / 16 + risk g i})
  have := continuous_risk hg
  --> this : Continuous (risk g)
  exact isClosed_iInter fun u => isClosed_le (by fun_prop) (by fun_prop)

/-- The right limit of `f` is a best move. -/
theorem Sol.exists_right (h : Sol f g) (t : ℝ) :
    ∃ b, IsBest g t b ∧ ∀ c, c ≤ b ↔ ∀ x, t < x → c ≤ f x := by
  have T := h.f_mono.tendsto_rightLim t
  --> T : Filter.Tendsto f (nhdsWithin t (Ioi t)) (nhds (Function.rightLim f t))
  refine ⟨Function.rightLim f t, ?_, fun c => ⟨fun k x hx => k.trans (h.f_mono.rightLim_le hx), fun k => ?_⟩⟩
  --> ⊢ IsBest g t (Function.rightLim f t)
  · exact (isClosed_isBest h.g_lin.tame).mem_of_tendsto ((Filter.tendsto_id'.2 nhdsWithin_le_nhds).prodMk_nhds T)
      (.of_forall h.f_best)
  --> c : ℝ;  k : ∀ (x : ℝ), t < x → c ≤ f x  ⊢ c ≤ Function.rightLim f t
  · exact ge_of_tendsto T (eventually_nhdsWithin_of_forall k)

theorem Sol.exists_left (h : Sol f g) (t : ℝ) :
    ∃ v, IsBest g t v ∧ ∀ c, v ≤ c ↔ ∀ x, x < t → f x ≤ c := by
  obtain ⟨b, h1, h2⟩ := h.mirror.exists_right (-t)
  --> b : ℝ;  h1 : IsBest (mir g) (-t) b;  h2 : ∀ (c : ℝ), c ≤ b ↔ ∀ (x : ℝ), -t < x → c ≤ mir f x
  refine ⟨-b, by simpa using h1.mirror, fun c => ?_⟩
  --> c : ℝ  ⊢ -b ≤ c ↔ ∀ x < t, f x ≤ c
  rw [neg_le, h2, neg_surjective.forall]; /-> ⊢ (∀ (x : ℝ), -t < -x → -c ≤ mir f (-x)) ↔ ∀ x < t, f x ≤ c -/ simp [mir]

theorem Anchor.mirror (h : Anchor g a) : Anchor (mir g) (-a) := IsBest.mirror h
theorem Anchor.le_f (h : Anchor g a) (hs : Sol f g) (hx : a < x) : a ≤ f x := IsBest.mono h (hs.isBest x) hx
theorem Anchor.f_le (h : Anchor g a) (hs : Sol f g) (hx : x < a) : f x ≤ a := (hs.isBest x).mono h hx
theorem Anchor.risk'_eq (h : Anchor g a) (hs : Sol f g) : risk' g a = 0 := by simpa using IsBest.foc h hs.g_lin.tame

theorem top_le (f : ℝ → ℝ) (a : ℝ) : top f a ≤ 16 := Real.sSup_le (fun _ h => h.1) (by norm_num)
theorem le_top_of (h : ξ ≤ 16) (k : f (a + ξ) ≤ a + 1) : ξ ≤ top f a := le_csSup ⟨16, fun _ h => h.1⟩ ⟨h, k⟩

theorem le_top_of_forall (h : c ≤ 16) (k : ∀ ξ < c, f (a + ξ) ≤ a + 1) : c ≤ top f a :=
  le_of_forall_lt_imp_le_of_dense fun ξ hξ => le_top_of (hξ.le.trans h) (k ξ hξ)

theorem Anchor.top_nonneg (h : Anchor g a) (hs : Sol f g) : 0 ≤ top f a :=
  le_top_of_forall (by norm_num) fun ξ hξ => by linarith [h.f_le (x := a + ξ) hs (by linarith)]

theorem Anchor.before (h : Anchor g a) (hs : Sol f g) (hx : x < a + top f a) : f x ≤ a + 1 := by
  obtain ⟨ξ, h1, h2⟩ := exists_lt_of_lt_csSup (s := {ξ | ξ ≤ 16 ∧ f (a + ξ) ≤ a + 1})
    ⟨-1, by norm_num, by linarith [h.f_le (x := a + -1) hs (by linarith)]⟩ (sub_lt_iff_lt_add'.2 hx)
  --> ξ : ℝ;  h1 : ξ ∈ {ξ | ξ ≤ 16 ∧ f (a + ξ) ≤ a + 1};  h2 : x - a < ξ
  exact (hs.f_mono (by linarith)).trans h1.2

theorem Sol.after (hs : Sol f g) (h : top f a < 16) (hx : a + top f a < x) : a + 1 < f x := by
  by_contra! k
  --> k : f x ≤ a + 1  ⊢ False
  exact (le_top_of (min_le_right (x - a) 16) ((hs.f_mono (by linarith [min_le_left (x - a) 16])).trans k)).not_gt
    (lt_min (by linarith) h)

theorem Anchor.top_le_of_isBest (h : Anchor g a) (hs : Sol f g) (hb : IsBest g x u) (hu : a + 1 < u) : a + top f a ≤ x := by
  by_contra! k
  --> k : x < a + top f a  ⊢ False
  obtain ⟨y, h1, h2⟩ := exists_between k
  --> y : ℝ;  h1 : x < y;  h2 : y < a + top f a
  linarith [hb.mono (hs.isBest y) h1, h.before hs h2]

/-- `Side.gap` and `Side.land` both follow from a bound on the best moves at the exit time. -/
theorem Anchor.gap_land (h : Anchor g a) (hs : Sol f g)
    (k : c ≤ 0 ∨ 1 ≤ top f a ∧ top f a < 16 ∧ ∀ u, IsBest g (a + top f a) u → a + 1 ≤ u → a + c ≤ u) :
    (Anchor g (a + top f a) → c ≤ top f a) ∧ ∀ ξ, top f a < ξ → a + c ≤ f (a + ξ) := by
  have := h.top_nonneg hs
  --> this : 0 ≤ top f a
  rcases k with k | ⟨le, lt, k⟩
  --> k : c ≤ 0
  · exact ⟨fun _ => by linarith, fun ξ _ => by linarith [h.le_f (x := a + ξ) hs (by linarith)]⟩
  --> le : 1 ≤ top f a;  lt : top f a < 16;  k : ∀ (u : ℝ), IsBest g (a + top f a) u → a + 1 ≤ u → a + c ≤ u
  obtain ⟨b, h1, h2⟩ := hs.exists_right (a + top f a)
  --> b : ℝ;  h1 : IsBest g (a + top f a) b;  h2 : ∀ (c : ℝ), c ≤ b ↔ ∀ (x : ℝ), a + top f a < x → c ≤ f x
  exact ⟨fun h => by linarith [k _ h (by linarith)],
    fun ξ _ => (h2 _).1 (k b h1 ((h2 _).2 fun _ k => (hs.after lt k).le)) _ (by linarith)⟩

theorem Next.symm (h : Next f g a G) (ha : Anchor g a) : Next (mir f) (mir g) (-(a + G)) G := by
  have e : -(a + G) + G = -a := by ring
  refine ⟨e ▸ ha.mirror, h.gap, h.lt', ?_, ?_⟩ <;> rw [e, neg_neg, mir_mir] <;> linarith [h.lt, h.eq]

theorem Next.le (h : Next f g a G) : G ≤ 32 := by linarith [h.lt, h.lt', h.eq]

theorem Next.after (h : Next f g a G) (hs : Sol f g) (hx : a + top f a < x) : a + G - 1 ≤ f x := by
  have := h.anchor.mirror.before (x := -x) hs.mirror (by linarith [h.eq])
  --> this : mir f (-x) ≤ -(a + G) + 1
  simp only [mir, neg_neg] at this; /-> this : -f x ≤ -(a + G) + 1 -/ linarith

theorem Know.left (h : Know r) (hs : Sol f g) (ha : Anchor g a) (h0 : r.a0 ≤ -a) (h1 : -a ≤ r.a1) :
    Side (mir f) (mir g) (-a) r := h hs.mirror ha.mirror h0 h1

end W

end

section -- Pf.Defs


/-! Profiles: the shape of `risk g` just above a gap in the range of `f`. Interface between Pf (helper5) and Sg (lead).
Lengths are in units of 1/32, costs in units of 2^-14, and slopes in units of 2^-16. -/

namespace W.Pf

structure Prof where
  (G H κ β0 β1 H' d0 : ℕ)
  (psi xi s : ℕ → ℕ)

/-- What a profile assumes: at `t`, `f` jumps to `b` across a gap. -/
structure Pre (f g : ℝ → ℝ) (t b : ℝ) (p : Prof) : Prop where
  best : IsBest g t b
  below : ∀ x < t, f x ≤ b - p.G / 32
  pos : |b| ≤ 200
  H : risk g b ≤ p.H / 16384
  P : Dee.Kp g b b ≤ Real.exp (-(p.κ / 32))
  β0 : p.β0 / 32 ≤ b - t
  β1 : b - t ≤ p.β1 / 32

/-- What it concludes. `97 ≤ j`, `xi k = 0` and `32 < d0` mean that there is no claim. -/
structure Post (g : ℝ → ℝ) (t b : ℝ) (p : Prof) : Prop where
  H : risk g b ≤ p.H' / 16384
  psi : ∀ (i j : ℕ) (u : ℝ), j < 97 → i / 32 ≤ u - b → u - b ≤ j / 32 →
    (b - t) ^ 2 / 16 + risk g b + (min (p.psi i) (p.psi j) : ℕ) / 16384 ≤ (u - t) ^ 2 / 16 + risk g u
  xi : ∀ (k : ℕ) (x u : ℝ), 32 ≤ k → k < 97 → 0 < p.xi k → IsBest g x u → k / 32 ≤ u - b → u - b ≤ (k + 1) / 32 →
    b + p.xi k / 32 ≤ x
  d0 : p.d0 ≤ 32 → ∀ a, Anchor g a → b ≤ a → a ≤ b + 1 → a ≤ b + p.d0 / 32
  right : p.d0 ≤ 32 → ∀ a, Anchor g a → b ≤ a → a ≤ b + 1 → ∀ (j : ℕ) (ξ u : ℝ), j < 16 → j < ξ → ξ ≤ j + 1 →
    IsBest g (a + ξ) u → u ≤ a + 1 → u ≤ a + p.s j / 65536 * ξ
  left : p.d0 ≤ 32 → ∀ a, Anchor g a → b ≤ a → a ≤ b + 1 → ∀ x u : ℝ, x < a →
    IsBest g x u → b ≤ u → a - u ≤ p.s 16 / 65536 * (a - x)

def Prof.Valid (p : Prof) : Prop := ∀ ⦃f g : ℝ → ℝ⦄ ⦃t b : ℝ⦄, Sol f g → Pre f g t b p → Post g t b p

end W.Pf

end

section -- Final.L.Pf.Data



namespace W.Pf

open Numerics

noncomputable def prof (p : ℕ) : Prof :=
  ⟨pf_head p 0, pf_head p 1, pf_head p 2, pf_head p 3, pf_head p 4, pf_head p 5, pf_head p 6, pf_psi p, pf_xi p, pf_s p⟩

end W.Pf

end

section -- Pf.Hat


/-! The derivatives of `phi`, and linear interpolation on the grid of spacing 1/32. -/

namespace W.Pf

open MeasureTheory Set Dee

noncomputable section

variable {a b c d t u v x z K σ : ℝ} {e F : ℝ → ℝ} {j k n : ℕ}

def he (s : ℝ) : ℕ → ℝ → ℝ
  | 0, _ => 1
  | 1, t => t
  | j + 2, t => t * he s (j + 1) t + s * (j + 1) * he s j t

def der (j : ℕ) (t : ℝ) : ℝ := phi t * he (-1) j t
def sup (j : ℕ) (t : ℝ) : ℝ := |der j t| + phi (max (|t| - 1 / 16) 0) * he 1 (j + 1) (|t| + 1 / 16) / 16

theorem der_add_two (j : ℕ) : der (j + 2) = fun t => t * der (j + 1) t - (j + 1) * der j t := by
  ext t; simp only [der, he]; /-> t : ℝ  ⊢ phi t * (t * he (-1) (j + 1) t + -1 * (↑j + 1) * he (-1) j t) = t * (phi t * he (-1) (j + 1) t) - (↑j + 1) * (phi t * he (-1) j t) -/ ring

theorem hasDerivAt_der (j : ℕ) (t : ℝ) : HasDerivAt (der j) (-der (j + 1) t) t := by
  induction j using Nat.twoStepInduction with
  --> ⊢ HasDerivAt (der 0) (-der (0 + 1) t) t
  | zero => exact ((hasDerivAt_phi t).mul_const 1).congr_deriv (by simp only [der, he]; /-> ⊢ -t * phi t * 1 = -(phi t * t) -/ ring)
  --> ⊢ HasDerivAt (der 1) (-der (1 + 1) t) t
  | one => exact ((hasDerivAt_phi t).fun_mul (hasDerivAt_id' t)).congr_deriv (by simp only [der, he]; push_cast; /-> ⊢ -t * phi t * t + phi t * 1 = -(phi t * (t * t + -1 * (0 + 1) * 1)) -/ ring)
  | more j h0 h1 =>
    --> h0 : HasDerivAt (der j) (-der (j + 1) t) t;  h1 : HasDerivAt (der (j + 1)) (-der (j + 1 + 1) t) t
    --> ⊢ HasDerivAt (der (j + 2)) (-der (j + 2 + 1) t) t
    rw [der_add_two (j + 1)]; nth_rw 1 [der_add_two]
    --> ⊢ HasDerivAt (fun t => t * der (j + 1) t - (↑j + 1) * der j t) (-(fun t => t * der (j + 1 + 1) t - (↑(j + 1) + 1) * der (j + 1) t) t) t
    exact (((hasDerivAt_id' t).fun_mul h1).fun_sub (h0.const_mul _)).congr_deriv (by push_cast; /-> ⊢ 1 * der (j + 1) t + t * -der (j + 1 + 1) t - (↑j + 1) * -der (j + 1) t = -(t * der (j + 1 + 1) t - (↑j + 1 + 1) * der (j + 1) t) -/ ring)

theorem abs_he_le (j : ℕ) (h : |t| ≤ u) : |he (-1) j t| ≤ he 1 j u := by
  have := (abs_nonneg t).trans h
  --> this : 0 ≤ u
  induction j using Nat.twoStepInduction with
  --> ⊢ |he (-1) 0 t| ≤ he 1 0 u
  | zero => exact abs_one.le
  --> ⊢ |he (-1) 1 t| ≤ he 1 1 u
  | one => exact h
  --> h0 : |he (-1) j t| ≤ he 1 j u;  h1 : |he (-1) (j + 1) t| ≤ he 1 (j + 1) u
  --> ⊢ |he (-1) (j + 2) t| ≤ he 1 (j + 2) u
  | more j h0 h1 => grw [he, he, abs_add_le, abs_mul, abs_mul, abs_mul, abs_neg, abs_one, h, h0, h1, abs_of_pos j.cast_add_one_pos]

theorem abs_der_le (j : ℕ) (h : |u - t| ≤ 1 / 16) : |der j u| ≤ sup j t := by
  have key (x : ℝ) (hx : |x - t| ≤ 1 / 16) : |-der (j + 1) x| ≤ phi (max (|t| - 1 / 16) 0) * he 1 (j + 1) (|t| + 1 / 16) := by
    obtain ⟨h1, h2⟩ := abs_le.1 ((abs_abs_sub_abs_le_abs_sub x t).trans hx)
    --> h1 : -(1 / 16) ≤ |x| - |t|;  h2 : |x| - |t| ≤ 1 / 16
    rw [abs_neg, der, abs_mul, abs_of_pos (phi_pos x), ← phi_abs x]
    --> ⊢ phi |x| * |he (-1) (j + 1) x| ≤ phi (max (|t| - 1 / 16) 0) * he 1 (j + 1) (|t| + 1 / 16)
    exact mul_le_mul (phi_anti (le_max_right ..) (max_le (by linarith) (abs_nonneg x))) (abs_he_le _ (by linarith))
      (abs_nonneg _) (phi_nonneg _)
  have := ((convex_closedBall t (1 / 16)).norm_image_sub_le_of_norm_hasDerivWithin_le
    (fun x _ => (hasDerivAt_der j x).hasDerivWithinAt) key (Metric.mem_closedBall_self (by norm_num)) h).trans
    (mul_le_mul_of_nonneg_left h ((abs_nonneg _).trans (key u h)))
  --> this : ‖der j u - der j t‖ ≤ phi (max (|t| - 1 / 16) 0) * he 1 (j + 1) (|t| + 1 / 16) * (1 / 16)
  unfold sup; /-> ⊢ |der j u| ≤ |der j t| + phi (max (|t| - 1 / 16) 0) * he 1 (j + 1) (|t| + 1 / 16) / 16 -/ linarith [(abs_sub_abs_le_abs_sub _ _).trans this]

theorem interp {F' F'' : ℝ → ℝ} (h1 : ∀ x, HasDerivAt F (F' x) x) (h2 : ∀ x, HasDerivAt F' (F'' x) x) (hσ : |σ| = 1)
    (hx : x ∈ Icc a b) (hb : b = a + 1 / 32) (hK : ∀ x ∈ Icc a b, |F'' x| ≤ K) :
    σ * F x ≤ 32 * (b - x) * (σ * F a) + 32 * (x - a) * (σ * F b) + K / 8192 := by
  have C : ConvexOn ℝ (Icc a b) fun x => σ * F x + K / 2 * x ^ 2 :=
    convexOn_of_hasDerivWithinAt2_nonneg (f' := fun x => σ * F' x + K * x) (convex_Icc a b)
      (fun x _ => by have := (h1 x).continuousAt; /-> hx : x✝¹ ∈ Icc a b;  this : ContinuousAt F x  ⊢ ContinuousWithinAt (fun x => σ * F x + K / 2 * x ^ 2) (Icc a b) x -/ fun_prop)
      (fun x _ => ((((h1 x).const_mul σ).fun_add ((hasDerivAt_pow 2 x).const_mul _)).congr_deriv
        (by push_cast; ring)).hasDerivWithinAt)
      (fun x _ => (((h2 x).const_mul σ).fun_add (hasDerivAt_const_mul K)).hasDerivWithinAt) fun x hx => by
        --> hx✝ : x✝ ∈ Icc a b;  hx : x ∈ interior (Icc a b)  ⊢ 0 ≤ σ * F'' x + K
        grw [← neg_abs_le (σ * _), abs_mul, hσ]; /-> ⊢ 0 ≤ -(1 * |F'' x|) + K -/ linarith [hK x (interior_subset hx)]
  have ab := hx.1.trans hx.2
  --> ab : a ≤ b
  have := C.2 (left_mem_Icc.2 ab) (right_mem_Icc.2 ab) (by linarith [hx.2] : 0 ≤ 32 * (b - x))
    (by linarith [hx.1] : 0 ≤ 32 * (x - a)) (by linarith)
  --> this : (fun x => σ * F x + K / 2 * x ^ 2) ((32 * (b - x)) • a + (32 * (x - a)) • b) ≤ (32 * (b - x)) • (fun x => σ * F x + K / 2 * x ^ 2) a + (32 * (x - a)) • (fun x => σ * F x + K / 2 * x ^ 2) b
  simp only [smul_eq_mul, show 32 * (b - x) * a + 32 * (x - a) * b = x by rw [hb]; ring] at this
  --> this : σ * F x + K / 2 * x ^ 2 ≤ 32 * (b - x) * (σ * F a + K / 2 * a ^ 2) + 32 * (x - a) * (σ * F b + K / 2 * b ^ 2)
  subst hb
  --> hx : x ∈ Icc a (a + 1 / 32);  hK : ∀ x ∈ Icc a (a + 1 / 32), |F'' x| ≤ K
  --> C : ConvexOn ℝ (Icc a (a + 1 / 32)) fun x => σ * F x + K / 2 * x ^ 2;  ab : a ≤ a + 1 / 32
  --> this : σ * F x + K / 2 * x ^ 2 ≤ 32 * (a + 1 / 32 - x) * (σ * F a + K / 2 * a ^ 2) + 32 * (x - a) * (σ * F (a + 1 / 32) + K / 2 * (a + 1 / 32) ^ 2)
  --> ⊢ σ * F x ≤ 32 * (a + 1 / 32 - x) * (σ * F a) + 32 * (x - a) * (σ * F (a + 1 / 32)) + K / 8192
  linear_combination this + (x - a - 1 / 64) ^ 2 / 2 * (abs_nonneg _).trans (hK x hx)

/-! ### The integrands -/

/-- Up to sign, the derivative, `i` times in `z` and `j` times in `d`, of `phi (z - d) * (v ^ 2 - 2 * d * v)`. -/
def ker (i j : ℕ) (v z d : ℝ) : ℝ := der (j + i) (z - d) * (v ^ 2 - 2 * v * d) - der (j - 1 + i) (z - d) * (2 * j * v)

def err (j k : ℕ) (v z : ℝ) : ℝ :=
  sup (j + 2) (z - k / 32) * (v ^ 2 + 2 * |v| * ((k + 1) / 32)) + sup (j + 1) (z - k / 32) * (2 * (j + 2) * |v|)

theorem ker_z (i j : ℕ) (v d z : ℝ) : HasDerivAt (ker i j v · d) (-ker (i + 1) j v z d) z :=
  ((((hasDerivAt_der _ _).comp_sub_const z d).mul_const _).fun_sub
    (((hasDerivAt_der _ _).comp_sub_const z d).mul_const _)).congr_deriv (by simp only [ker, add_assoc]; /-> ⊢ -der (j + (i + 1)) (z - d) * (v ^ 2 - 2 * v * d) - -der (j - 1 + (i + 1)) (z - d) * (2 * ↑j * v) = -(der (j + (i + 1)) (z - d) * (v ^ 2 - 2 * v * d) - der (j - 1 + (i + 1)) (z - d) * (2 * ↑j * v)) -/ ring)

theorem ker_d (j : ℕ) (v z d : ℝ) : HasDerivAt (ker 0 j v z) (ker 0 (j + 1) v z d) d :=
  ((((hasDerivAt_der _ _).comp_const_sub z d).fun_mul ((hasDerivAt_const_mul _).const_sub _)).fun_sub
    (((hasDerivAt_der _ _).comp_const_sub z d).mul_const _)).congr_deriv (by cases j <;> simp [ker] <;> ring)

theorem ker_le (j : ℕ) (v : ℝ) (hz : |x - z| ≤ 1 / 32) (hd : |d - k / 32| ≤ 1 / 32) :
    max |ker 2 j v x d| |ker 0 (j + 2) v x d| ≤ err j k v z := by
  have h (j : ℕ) := abs_der_le j (u := x - d) (t := z - k / 32) (by grw [sub_sub_sub_comm, abs_sub]; /-> ⊢ |x - z| + |d - ↑k / 32| ≤ 1 / 16 -/ linarith)
  --> h : ∀ (j : ℕ), |der j (x - d)| ≤ sup j (z - ↑k / 32)
  have h0 (j : ℕ) := (abs_nonneg _).trans (h j)
  --> h0 : ∀ (j : ℕ), 0 ≤ sup j (z - ↑k / 32)
  have hk : |d| ≤ (k + 1) / 32 := by
    linarith [abs_sub_abs_le_abs_sub d (k / 32), abs_of_nonneg (by positivity : (0 : ℝ) ≤ k / 32)]
  have key (m : ℕ) (hm : m ≤ j + 2) :
      |der (j + 2) (x - d) * (v ^ 2 - 2 * v * d) - der (j + 1) (x - d) * (2 * m * v)| ≤ err j k v z := by
    grw [abs_sub, abs_mul, abs_sub]
    --> ⊢ |der (j + 2) (x - d)| * (|v ^ 2| + |2 * v * d|) + |der (j + 1) (x - d) * (2 * ↑m * v)| ≤ err j k v z
    simp only [err, abs_mul, abs_two, abs_sq, Nat.abs_cast]
    --> ⊢ |der (j + 2) (x - d)| * (v ^ 2 + 2 * |v| * |d|) + |der (j + 1) (x - d)| * (2 * ↑m * |v|) ≤ sup (j + 2) (z - ↑k / 32) * (v ^ 2 + 2 * |v| * ((↑k + 1) / 32)) + sup (j + 1) (z - ↑k / 32) * (2 * (↑j + 2) * |v|)
    gcongr; /-> ⊢ 0 ≤ sup (j + 2) (z - ↑k / 32) -/ exacts [h0 _, h _, h0 _, h _, mod_cast hm]
  refine max_le ((key j (by omega)).trans_eq' ?_) (key _ le_rfl)
  --> ⊢ |der (j + 2) (x - d) * (v ^ 2 - 2 * v * d) - der (j + 1) (x - d) * (2 * ↑j * v)| = |ker 2 j v x d|
  cases j <;> simp [ker]

theorem near_ends (hx : x ∈ Icc a b) (hb : b = a + 1 / 32) : |x - a| ≤ 1 / 32 ∧ |x - b| ≤ 1 / 32 := by
  simp only [abs_le]; /-> ⊢ (-(1 / 32) ≤ x - a ∧ x - a ≤ 1 / 32) ∧ -(1 / 32) ≤ x - b ∧ x - b ≤ 1 / 32 -/ and_intros <;> linarith [hx.1, hx.2]

theorem grid_succ (k : ℕ) : ((k + 1 : ℕ) / 32 : ℝ) = k / 32 + 1 / 32 := by push_cast; /-> ⊢ (↑k + 1) / 32 = ↑k / 32 + 1 / 32 -/ ring

def term (σ : ℝ) (j k : ℕ) (z v : ℝ) : ℝ := σ * ker 0 j v z (k / 32) + err j k v z / 4096

theorem bilinear (hσ : |σ| = 1) (hz : z ∈ Icc a b) (hb : b = a + 1 / 32) (hd : d ∈ Icc (k / 32 : ℝ) ((k + 1 : ℕ) / 32)) :
    σ * ker 0 j v z d ≤
      32 * (b - z) * (32 * ((k + 1 : ℕ) / 32 - d) * term σ j k a v + 32 * (d - k / 32) * term σ j (k + 1) a v) +
      32 * (z - a) * (32 * ((k + 1 : ℕ) / 32 - d) * term σ j k b v + 32 * (d - k / 32) * term σ j (k + 1) b v) := by
  obtain ⟨K, hle, hK⟩ : ∃ K ≤ min (min (err j k v a) (err j (k + 1) v a)) (min (err j k v b) (err j (k + 1) v b)),
      ∀ z ∈ Icc a b, ∀ d ∈ Icc (k / 32 : ℝ) ((k + 1 : ℕ) / 32), max |ker 2 j v z d| |ker 0 (j + 2) v z d| ≤ K := by
    refine ⟨_, le_rfl, fun z hz d hd => ?_⟩
    --> hz✝ : z✝ ∈ Icc a b;  hd✝ : d✝ ∈ Icc (↑k / 32) (↑(k + 1) / 32)
    --> ⊢ … ≤ min (min (err j k v a) (err j (k + 1) v a)) (min (err j k v b) (err j (k + 1) v b))
    obtain ⟨z0, z1⟩ := near_ends hz hb
    --> z0 : |z - a| ≤ 1 / 32;  z1 : |z - b| ≤ 1 / 32
    obtain ⟨d0, d1⟩ := near_ends hd (grid_succ k)
    --> d0 : |d - ↑k / 32| ≤ 1 / 32;  d1 : |d - ↑(k + 1) / 32| ≤ 1 / 32
    exact le_min (le_min (ker_le j v z0 d0) (ker_le j v z0 d1)) (le_min (ker_le j v z1 d0) (ker_le j v z1 d1))
  simp only [le_min_iff, max_le_iff] at hle hK
  --> hle : (K ≤ err j k v a ∧ K ≤ err j (k + 1) v a) ∧ K ≤ err j k v b ∧ K ≤ err j (k + 1) v b
  --> hK : ∀ z ∈ Icc a b, ∀ d ∈ Icc (↑k / 32) (↑(k + 1) / 32), |ker 2 j v z d| ≤ K ∧ |ker 0 (j + 2) v z d| ≤ K
  have h1 := interp (ker_z 0 j v d) (fun z => (ker_z 1 j v d z).fun_neg.congr_deriv (neg_neg _)) hσ hz hb
    fun z hz => (hK z hz d hd).1
  --> h1 : σ * ker 0 j v z d ≤ 32 * (b - z) * (σ * ker 0 j v a d) + 32 * (z - a) * (σ * ker 0 j v b d) + K / 8192
  have h2 (z hz) := interp (ker_d j v z) (ker_d _ v z) hσ hd (grid_succ k) fun d hd => (hK z hz d hd).2
  --> h2 : ∀ z ∈ Icc a b, σ * ker 0 j v z d ≤ 32 * (↑(k + 1) / 32 - d) * (σ * ker 0 j v z (↑k / 32)) + 32 * (d - ↑k / 32) * (σ * ker 0 j v z (↑(k + 1) / 32)) + K / 8192
  have ab := hz.1.trans hz.2
  --> ab : a ≤ b
  have := sub_nonneg.2 hz.1; have := sub_nonneg.2 hz.2; have := sub_nonneg.2 hd.1; have := sub_nonneg.2 hd.2
  --> this✝² : 0 ≤ z - a;  this✝¹ : 0 ≤ b - z;  this✝ : 0 ≤ d - ↑k / 32;  this : 0 ≤ ↑(k + 1) / 32 - d
  unfold term
  --> ⊢ σ * ker 0 j v z d ≤ 32 * (b - z) * (32 * (↑(k + 1) / 32 - d) * (σ * ker 0 j v a (↑k / 32) + err j k v a / 4096) + 32 * (d - ↑k / 32) * (σ * ker 0 j v a (↑(k + 1) / 32) + err j (k + 1) v a / 4096)) + 32 * (z - a) * (32 * (↑(k + 1) / 32 - d) * (σ * ker 0 j v b (↑k / 32) + err j k v b / 4096) + 32 * (d - ↑k / 32) * (σ * ker 0 j v b (↑(k + 1) / 32) + err j (k + 1) v b / 4096))
  grw [h1, h2 a ⟨le_rfl, ab⟩, h2 b ⟨ab, le_rfl⟩, ← hle.1.1, ← hle.1.2, ← hle.2.1, ← hle.2.2]
  apply le_of_eq; simp only [grid_succ, hb]; ring

/-! ### Averages against hat functions -/

def zz (n : ℕ) : ℝ := n / 32 - 7

theorem zz_succ (n : ℕ) : zz (n + 1) = zz n + 1 / 32 := by unfold zz; push_cast; /-> ⊢ (↑n + 1) / 32 - 7 = ↑n / 32 - 7 + 1 / 32 -/ ring
theorem zz_le (n : ℕ) : zz n ≤ zz (n + 1) := by linarith [zz_succ n]

def avg (e : ℝ → ℝ) (Q : ℕ → ℝ → ℝ) : ℝ :=
  ∑ n ∈ Finset.range 545, ∫ z in zz n..zz (n + 1), 32 * (zz (n + 1) - z) * Q n (e z) + 32 * (z - zz n) * Q (n + 1) (e z)

structure Under (e : ℝ → ℝ) (Q : ℕ → ℝ → ℝ) (v : ℝ) : Prop where
  reg : ∀ n, LocB fun z => Q n (e z)
  le : v ≤ avg e Q

variable {Q R : ℕ → ℝ → ℝ}

theorem cell_int (h : ∀ n, LocB fun z => Q n (e z)) (n : ℕ) : IntervalIntegrable
    (fun z => 32 * (zz (n + 1) - z) * Q n (e z) + 32 * (z - zz n) * Q (n + 1) (e z)) volume (zz n) (zz (n + 1)) :=
  ((LocB.mul (by fun_prop) (h _)).add (.mul (by fun_prop) (h _))).intervalIntegrable

theorem le_avg (hQ : ∀ n, LocB fun z => Q n (e z)) (hF : ∀ a b, IntervalIntegrable F volume a b)
    (h : ∀ n, ∀ z ∈ Icc (zz n) (zz (n + 1)), F z ≤ 32 * (zz (n + 1) - z) * Q n (e z) + 32 * (z - zz n) * Q (n + 1) (e z)) :
    ∫ z in zz 0..zz 545, F z ≤ avg e Q := by
  rw [← intervalIntegral.sum_integral_adjacent_intervals fun _ _ => hF ..]
  --> ⊢ ∑ k ∈ Finset.range 545, ∫ (x : ℝ) in zz k..zz (k + 1), F x ≤ avg e Q
  exact Finset.sum_le_sum fun n _ => intervalIntegral.integral_mono_on (zz_le n) (hF ..) (cell_int hQ n) (h n)

theorem avg_comb (h : ∀ n, LocB fun z => Q n (e z)) (k : ∀ n, LocB fun z => R n (e z)) (a b : ℝ) :
    avg e (fun n x => a * Q n x + b * R n x) = a * avg e Q + b * avg e R := by
  simp only [avg, Finset.mul_sum, ← Finset.sum_add_distrib, ← intervalIntegral.integral_const_mul]
  refine Finset.sum_congr rfl fun n _ => ?_
  --> n : ℕ;  x✝ : n ∈ Finset.range 545
  --> ⊢ ∫ (z : ℝ) in zz n..zz (n + 1), 32 * (zz (n + 1) - z) * (a * Q n (e z) + b * R n (e z)) + 32 * (z - zz n) * (a * Q (n + 1) (e z) + b * R (n + 1) (e z)) = (∫ (x : ℝ) in zz n..zz (n + 1), a * (32 * (zz (n + 1) - x) * Q n (e x) + 32 * (x - zz n) * Q (n + 1) (e x))) + ∫ (x : ℝ) in zz n..zz (n + 1), b * (32 * (zz (n + 1) - x) * R n (e x) + 32 * (x - zz n) * R (n + 1) (e x))
  rw [← intervalIntegral.integral_add ((cell_int h n).const_mul a) ((cell_int k n).const_mul b)]; congr 1; ext z; /-> z : ℝ  ⊢ … = a * (32 * (zz (n + 1) - z) * Q n (e z) + 32 * (z - zz n) * Q (n + 1) (e z)) + b * (32 * (zz (n + 1) - z) * R n (e z) + 32 * (z - zz n) * R (n + 1) (e z)) -/ ring

theorem Under.add (h : Under e Q u) (k : Under e R v) (w : ℕ) : Under e (fun n x => Q n x + w * R n x) (u + w * v) := by
  have := avg_comb h.1 k.1 1 w
  --> this : (avg e fun n x => 1 * Q n x + ↑w * R n x) = 1 * avg e Q + ↑w * avg e R
  simp only [one_mul] at this
  --> this : (avg e fun n x => Q n x + ↑w * R n x) = avg e Q + ↑w * avg e R
  exact ⟨fun n => (h.1 n).add ((locB_const _).mul (k.1 n)), by grw [this, h.2, k.2]⟩

theorem under_zero : Under e (fun _ _ => 0) 0 := ⟨fun _ => locB_const _, Finset.sum_nonneg fun _ _ => by simp⟩

theorem Under.le_sum (h : Under e Q v) {V : ℕ → ℝ} (hV : ∀ n < 546, ∀ z, |z - zz n| ≤ 1 / 32 → Q n (e z) ≤ V n) :
    v ≤ (V 0 + 2 * ∑ n ∈ Finset.range 544, V (n + 1) + V 545) / 64 := by
  calc v ≤ ∑ n ∈ Finset.range 545, (V n + V (n + 1)) / 64 := h.2.trans (Finset.sum_le_sum fun n hn => ?_)
    _ = _ := by rw [← Finset.sum_div, Finset.sum_add_distrib, Finset.sum_range_succ' V, Finset.sum_range_succ _ 544]; /-> ⊢ (∑ k ∈ Finset.range 544, V (k + 1) + V 0 + (∑ x ∈ Finset.range 544, V (x + 1) + V (544 + 1))) / 64 = … -/ ring
  --> n : ℕ;  hn : n ∈ Finset.range 545
  --> ⊢ ∫ (z : ℝ) in zz n..zz (n + 1), 32 * (zz (n + 1) - z) * Q n (e z) + 32 * (z - zz n) * Q (n + 1) (e z) ≤ (V n + V (n + 1)) / 64
  rw [Finset.mem_range] at hn
  --> hn : n < 545
  calc _ ≤ ∫ z in zz n..zz (n + 1), 32 * (zz (n + 1) * V n - zz n * V (n + 1)) + 32 * (V (n + 1) - V n) * z := by
        refine intervalIntegral.integral_mono_on (zz_le n) (cell_int h.1 n) (LocB.intervalIntegrable (by fun_prop)) fun z hz => ?_
        --> z : ℝ;  hz : z ∈ Icc (zz n) (zz (n + 1))
        --> ⊢ 32 * (zz (n + 1) - z) * Q n (e z) + 32 * (z - zz n) * Q (n + 1) (e z) ≤ 32 * (zz (n + 1) * V n - zz n * V (n + 1)) + 32 * (V (n + 1) - V n) * z
        obtain ⟨z0, z1⟩ := near_ends hz (zz_succ n)
        --> z0 : |z - zz n| ≤ 1 / 32;  z1 : |z - zz (n + 1)| ≤ 1 / 32
        have := sub_nonneg.2 hz.1; have := sub_nonneg.2 hz.2
        --> this✝ : 0 ≤ z - zz n;  this : 0 ≤ zz (n + 1) - z
        linear_combination 32 * (zz (n + 1) - z) * hV n (by omega) z z0 + 32 * (z - zz n) * hV (n + 1) (by omega) z z1
    _ = _ := by
      rw [intervalIntegral.integral_add intervalIntegrable_const (LocB.intervalIntegrable (by fun_prop)),
        intervalIntegral.integral_const, intervalIntegral.integral_const_mul, integral_id, zz_succ, smul_eq_mul]; /-> ⊢ (zz n + 1 / 32 - zz n) * (32 * ((zz n + 1 / 32) * V n - zz n * V (n + 1))) + 32 * (V (n + 1) - V n) * (((zz n + 1 / 32) ^ 2 - zz n ^ 2) / 2) = (V n + V (n + 1)) / 64 -/ ring

end

end W.Pf

end

section -- Pf.Rows


/-! Rows: linear forms in the error that bound `risk g` and its derivatives between grid points. Also, a gap makes `g` steep. -/

namespace W.Pf

open MeasureTheory Set Dee

noncomputable section

variable {f g : ℝ → ℝ} {a b c d t u v w x y z G : ℝ} {i j k n r : ℕ}

def sgn (r : ℕ) : ℝ := if r % 2 = 0 then 1 else -1

theorem abs_sgn (r : ℕ) : |sgn r| = 1 := by unfold sgn; /-> ⊢ |if r % 2 = 0 then 1 else -1| = 1 -/ split_ifs <;> simp

def Phi (g : ℝ → ℝ) (b : ℝ) : ℕ → ℝ → ℝ
  | 0, d => d ^ 2 / 16 + risk g (b + d)
  | 1, d => d / 8 + risk' g (b + d)
  | _, d => 1 / 8 + risk'' g (b + d)

def poly (j : ℕ) (d : ℝ) : ℝ := if j = 0 then d ^ 2 / 2 else if j = 1 then d else 1

theorem Phi_eq (hg : Tame g) (hj : j < 3) : Phi g b j d - 17 / 8 * poly j d = ∫ t, phi t *
    (he (-1) j t * ((g (b + d + t) - b) ^ 2 - 2 * (g (b + d + t) - b) * d) - he (-1) (j - 1) t * (2 * j * (g (b + d + t) - b))) := by
  have q (a b c : ℝ) : HasInt _ _ := ⟨Tame.integrable_phi (by fun_prop), integral_phi_quad a b c⟩
  --> q : ∀ (a b c : ℝ), HasInt (fun z => phi z * (a + b * z + c * z ^ 2)) (a + c)
  refine (HasInt.eq ?_).symm
  --> ⊢ HasInt (fun t => …) (Phi g b j d - 17 / 8 * poly j d)
  interval_cases j
  --> hj : 0 < 3
  --> ⊢ HasInt (fun t => phi t * (he (-1) 0 t * … - he (-1) (0 - 1) t * (2 * ↑0 * (g (b + d + t) - b)))) (Phi g b 0 d - 17 / 8 * poly 0 d)
  · exact ((hasInt_risk hg (b + d)).sub (q (d ^ 2) 0 0)).congr (fun t => by norm_num [he]; ring) (by norm_num [Phi, poly]; /-> ⊢ risk g (b + d) - d ^ 2 = d ^ 2 / 16 + risk g (b + d) - 17 / 8 * (d ^ 2 / 2) -/ ring)
  --> hj : 1 < 3
  --> ⊢ HasInt (fun t => phi t * (he (-1) 1 t * … - he (-1) (1 - 1) t * (2 * ↑1 * (g (b + d + t) - b)))) (Phi g b 1 d - 17 / 8 * poly 1 d)
  · exact ((hasInt_risk' hg (b + d)).sub (q (2 * d) (d ^ 2) 0)).congr (fun t => by norm_num [he]; /-> t : ℝ  ⊢ phi t * ((g (b + d + t) - (b + d)) ^ 2 * t - 2 * (g (b + d + t) - (b + d))) - phi t * (2 * d + d ^ 2 * t) = phi t * (t * … - 2 * (g (b + d + t) - b)) -/ ring)
      (by norm_num [Phi, poly]; /-> ⊢ risk' g (b + d) - 2 * d = d / 8 + risk' g (b + d) - 17 / 8 * d -/ ring)
  --> hj : 2 < 3
  --> ⊢ HasInt (fun t => phi t * (he (-1) 2 t * … - he (-1) (2 - 1) t * (2 * ↑2 * (g (b + d + t) - b)))) (Phi g b 2 d - 17 / 8 * poly 2 d)
  · have : HasInt _ (risk'' g (b + d) - 2) := ⟨Tame.integrable_phi (by fun_prop), (add_sub_cancel_left ..).symm⟩
    --> this : HasInt (fun z => phi z * ((g (b + d + z) - (b + d)) ^ 2 * (z ^ 2 - 1) - 4 * (g (b + d + z) - (b + d)) * z)) (risk'' g (b + d) - 2)
    exact (this.sub (q (-d ^ 2) (4 * d) (d ^ 2))).congr (fun t => by norm_num [he]; ring) (by norm_num [Phi, poly]; /-> ⊢ risk'' g (b + d) - 2 = 1 / 8 + risk'' g (b + d) - 17 / 8 -/ ring)

/-- The standing assumptions. -/
structure Base (f g : ℝ → ℝ) (b : ℝ) : Prop where
  sol : Sol f g
  val : value ≤ 0.2343
  pos : |b| ≤ 200

theorem Base.tame (B : Base f g b) : Tame g := B.sol.g_lin.tame

theorem Base.tail (B : Base f g b) (hj : j < 3) (h0 : 0 ≤ d) (h1 : d ≤ 97 / 32) :
    |Phi g b j d - 17 / 8 * poly j d - ∫ z in zz 0..zz 545, ker 0 j (g (b + z) - b) z d| ≤ 0.00003 := by
  have hg := B.tame
  --> hg : Tame g
  have hd : |d| ≤ 4 := by rw [abs_of_nonneg h0]; /-> ⊢ d ≤ 4 -/ linarith
  rw [Phi_eq hg hj, ← add_sub_cancel d (zz 0), ← add_sub_cancel d (zz 545), ← intervalIntegral.integral_comp_add_left]
  --> ⊢ |(∫ (t : ℝ), phi t * (he (-1) j t * ((g (b + d + t) - b) ^ 2 - 2 * (g (b + d + t) - b) * d) - he (-1) (j - 1) t * (2 * ↑j * (g (b + d + t) - b)))) - ∫ (x : ℝ) in zz 0 - d..zz 545 - d, ker 0 j (g (b + (d + x)) - b) (d + x) d| ≤ 3e-5
  simp only [ker, der, add_sub_cancel_left, add_zero, ← add_assoc, mul_assoc (phi _), ← mul_sub (phi _)]
  --> ⊢ |… - ∫ (x : ℝ) in zz 0 - d..zz 545 - d, phi x * (he (-1) j x * ((g (b + d + x) - b) ^ 2 - 2 * (g (b + d + x) - b) * d) - he (-1) (j - 1) x * (2 * ↑j * (g (b + d + x) - b)))| ≤ 3e-5
  refine (far_err (w := b + d) (v := b) B.sol B.val (by grw [add_sub_cancel_left, abs_add_le, hd, B.pos]; /-> ⊢ 4 + (200 + 4) ≤ 400 -/ norm_num)
    (by interval_cases j <;> simp only [Nat.reduceSub, he] <;> fun_prop) 0 720 3600 (fun z h7 hz => ?_) le_rfl (by norm_num)
    (by norm_num [zz]; linarith) (by norm_num [zz]; linarith)).trans (by norm_num)
  --> z : ℝ;  h7 : 7 ≤ |z|;  hz : |g (b + d + z) - b| ≤ 60 * |z|
  --> ⊢ |he (-1) j z * ((g (b + d + z) - b) ^ 2 - 2 * (g (b + d + z) - b) * d) - he (-1) (j - 1) z * (2 * ↑j * (g (b + d + z) - b))| ≤ 0 * |z| ^ 2 + 720 * |z| ^ 3 + 3600 * |z| ^ 4
  have h2 := mul_le_mul_of_nonneg_left h7 (abs_nonneg z)
  --> h2 : |z| * 7 ≤ |z| * |z|
  have key (j : ℕ) (hj : j < 3) : |he (-1) j z| ≤ |z| ^ 2 := by
    interval_cases j <;> simp only [he, Nat.cast_zero, abs_one]
    --> hj : 0 < 3  ⊢ 1 ≤ |z| ^ 2
    exacts [by linarith, by linarith, abs_le.2 (by constructor <;> linarith [sq_abs z])]
  grw [abs_sub, abs_mul, abs_sub]
  --> ⊢ |he (-1) j z| * (|(g (b + d + z) - b) ^ 2| + |2 * (g (b + d + z) - b) * d|) + |…| ≤ …
  simp only [abs_mul, abs_pow, abs_two, Nat.abs_cast]
  --> ⊢ |he (-1) j z| * (|g (b + d + z) - b| ^ 2 + 2 * |g (b + d + z) - b| * |d|) + |he (-1) (j - 1) z| * (2 * ↑j * |g (b + d + z) - b|) ≤ …
  grw [key j hj, key (j - 1) (by omega), hz, hd, Nat.le_of_lt_succ hj]
  --> ⊢ |z| ^ 2 * ((60 * |z|) ^ 2 + 2 * (60 * |z|) * 4) + |z| ^ 2 * (2 * ↑2 * (60 * |z|)) ≤ …
  push_cast; /-> ⊢ … + |z| ^ 2 * (2 * 2 * (60 * |z|)) ≤ … -/ linarith

def row (r n : ℕ) : ℝ → ℝ := term (sgn r) (r / 2 % 3) (r / 6) (zz n)

def cst (r : ℕ) : ℝ := 17 / 8 * sgn r * poly (r / 2 % 3) ((r / 6 : ℕ) / 32) + if r % 6 = 1 then 0.00029 else 0.00003

def U (g : ℝ → ℝ) (b : ℝ) (r : ℕ) : ℝ := avg (fun z => g (b + z) - b) (row r) + cst r

theorem Base.under (B : Base f g b) (r : ℕ) : Under (fun z => g (b + z) - b) (row r) (U g b r - cst r) :=
  ⟨fun n => by have := B.tame.locB; unfold row term ker err; fun_prop, (add_sub_cancel_right ..).le⟩

@[fun_prop] theorem locB_der (j : ℕ) : LocB (der j) :=
  (continuous_iff_continuousAt.2 fun t => (hasDerivAt_der j t).continuousAt).locB

theorem Base.le_lerp (B : Base f g b) (hr : r < 6) (hk : k < 97) (hd : d ∈ Icc (k / 32 : ℝ) ((k + 1 : ℕ) / 32)) :
    sgn r * Phi g b (r / 2) d ≤
      32 * ((k + 1 : ℕ) / 32 - d) * U g b (6 * k + r) + 32 * (d - k / 32) * U g b (6 * (k + 1) + r) := by
  have hg := B.tame.locB
  --> hg : LocB g
  have E (k : ℕ) : sgn (6 * k + r) = sgn r ∧ (6 * k + r) / 2 % 3 = r / 2 ∧ (6 * k + r) / 6 = k ∧ (6 * k + r) % 6 = r :=
    ⟨if_congr (by omega) rfl rfl, by omega⟩
  have h1 := B.tail (j := r / 2) (by omega) (le_trans (by positivity) hd.1) (hd.2.trans (by gcongr; /-> ⊢ ↑(k + 1) ≤ 97 -/ exact mod_cast hk))
  --> h1 : |Phi g b (r / 2) d - 17 / 8 * poly (r / 2) d - ∫ (z : ℝ) in zz 0..zz 545, ker 0 (r / 2) (g (b + z) - b) z d| ≤ 3e-5
  rw [← one_mul |_|, ← abs_sgn r, ← abs_mul] at h1
  --> h1 : |sgn r * (… - …)| ≤ 3e-5
  have r0 := (B.under (6 * k + r)).1; have r1 := (B.under (6 * (k + 1) + r)).1
  --> r0 : ∀ (n : ℕ), LocB fun z => row (6 * k + r) n (g (b + z) - b)
  --> r1 : ∀ (n : ℕ), LocB fun z => row (6 * (k + 1) + r) n (g (b + z) - b)
  have h2 := (avg_comb r0 r1 (32 * ((k + 1 : ℕ) / 32 - d)) (32 * (d - k / 32))).le.trans'
    (le_avg (F := fun z => sgn r * ker 0 (r / 2) (g (b + z) - b) z d)
      (fun n => ((locB_const _).mul (r0 n)).add ((locB_const _).mul (r1 n)))
      (fun _ _ => LocB.intervalIntegrable (by unfold ker; /-> ⊢ LocB fun z => sgn r * (der (r / 2 + 0) (z - d) * ((g (b + z) - b) ^ 2 - 2 * (g (b + z) - b) * d) - der (r / 2 - 1 + 0) (z - d) * (2 * ↑(r / 2) * (g (b + z) - b))) -/ fun_prop))
      fun n z hz => by simpa only [row, E] using bilinear (abs_sgn r) hz (zz_succ n) hd)
  --> h2 : ∫ (z : ℝ) in zz 0..zz 545, sgn r * ker 0 (r / 2) (g (b + z) - b) z d ≤ 32 * (↑(k + 1) / 32 - d) * avg (fun z => g (b + z) - b) (row (6 * k + r)) + 32 * (d - ↑k / 32) * avg (fun z => g (b + z) - b) (row (6 * (k + 1) + r))
  have h3 : 17 / 8 * sgn r * poly (r / 2) d + 0.00003 ≤
      32 * ((k + 1 : ℕ) / 32 - d) * cst (6 * k + r) + 32 * (d - k / 32) * cst (6 * (k + 1) + r) := by
    have := mul_nonneg (sub_nonneg.2 hd.1) (sub_nonneg.2 hd.2)
    --> this : 0 ≤ (d - ↑k / 32) * (↑(k + 1) / 32 - d)
    simp only [cst, E, grid_succ] at this ⊢
    --> this : 0 ≤ (d - ↑k / 32) * (↑k / 32 + 1 / 32 - d)
    --> ⊢ … ≤ 32 * (↑k / 32 + 1 / 32 - d) * (17 / 8 * sgn r * poly (r / 2) (↑k / 32) + if r = 1 then 29e-5 else 3e-5) + 32 * (d - ↑k / 32) * (17 / 8 * sgn r * poly (r / 2) (↑k / 32 + 1 / 32) + if r = 1 then 29e-5 else 3e-5)
    generalize (k / 32 : ℝ) = s at this ⊢
    --> s : ℝ;  this : 0 ≤ (d - s) * (s + 1 / 32 - d)
    --> ⊢ … ≤ 32 * (s + 1 / 32 - d) * (17 / 8 * sgn r * poly (r / 2) s + if r = 1 then 29e-5 else 3e-5) + 32 * (d - s) * (17 / 8 * sgn r * poly (r / 2) (s + 1 / 32) + if r = 1 then 29e-5 else 3e-5)
    interval_cases r <;> norm_num [sgn, poly] <;> linarith only [this, sq_nonneg (d - s - 1 / 64)]
  rw [intervalIntegral.integral_const_mul] at h2
  --> h2 : sgn r * ∫ (x : ℝ) in zz 0..zz 545, ker 0 (r / 2) (g (b + x) - b) x d ≤ …
  unfold U; /-> ⊢ sgn r * Phi g b (r / 2) d ≤ 32 * (↑(k + 1) / 32 - d) * (avg (fun z => g (b + z) - b) (row (6 * k + r)) + cst (6 * k + r)) + 32 * (d - ↑k / 32) * (avg (fun z => g (b + z) - b) (row (6 * (k + 1) + r)) + cst (6 * (k + 1) + r)) -/ linear_combination le_of_abs_le h1 + h2 + h3

theorem exists_cell (i n : ℕ) (h0 : i / 32 ≤ d) (h1 : d ≤ (i + n + 1 : ℕ) / 32) :
    ∃ l < n + 1, d ∈ Icc ((i + l : ℕ) / 32 : ℝ) ((i + l + 1 : ℕ) / 32) := by
  induction n with
  --> h1 : d ≤ ↑(i + 0 + 1) / 32  ⊢ ∃ l < 0 + 1, d ∈ Icc (↑(i + l) / 32) (↑(i + l + 1) / 32)
  | zero => exact ⟨0, one_pos, h0, h1⟩
  | succ n ih =>
    --> ih : d ≤ ↑(i + n + 1) / 32 → ∃ l < n + 1, d ∈ Icc (↑(i + l) / 32) (↑(i + l + 1) / 32)
    --> h1 : d ≤ ↑(i + (n + 1) + 1) / 32  ⊢ ∃ l < n + 1 + 1, d ∈ Icc (↑(i + l) / 32) (↑(i + l + 1) / 32)
    exact (le_total _ _).elim (fun h => (ih h).imp fun _ h => ⟨h.1.trans (lt_add_one _), h.2⟩) fun h => ⟨n + 1, lt_add_one _, h, h1⟩

theorem Base.le_range (B : Base f g b) (r : ℕ) (hr : r < 6) (hj : j ≤ 97) (h0 : i / 32 ≤ d) (h1 : d ≤ j / 32) (c0 c1 : ℝ)
    (h : ∀ k, i ≤ k → k ≤ j → U g b (6 * k + r) ≤ c0 + c1 * k) : sgn r * Phi g b (r / 2) d ≤ c0 + c1 * (32 * d) := by
  obtain ⟨k, hk, hd⟩ := exists_cell 0 96 (le_trans (by gcongr; omega) h0) (h1.trans (by gcongr))
  --> k : ℕ;  hk : k < 96 + 1;  hd : d ∈ Icc (↑(0 + k) / 32) (↑(0 + k + 1) / 32)
  rw [zero_add] at hd
  --> hd : d ∈ Icc (↑k / 32) (↑(k + 1) / 32)
  have key {w a b : ℝ} (h0 : 0 ≤ w) (h : 0 < w → a ≤ b) : w * a ≤ w * b :=
    h0.eq_or_lt.elim (fun e => by simp [← e]) fun e => mul_le_mul_of_nonneg_left (h e) h0
  have h2 := B.le_lerp hr hk hd
  --> h2 : sgn r * Phi g b (r / 2) d ≤ 32 * (↑(k + 1) / 32 - d) * U g b (6 * k + r) + 32 * (d - ↑k / 32) * U g b (6 * (k + 1) + r)
  have h3 := h (k + 1)
  --> h3 : i ≤ k + 1 → k + 1 ≤ j → U g b (6 * (k + 1) + r) ≤ c0 + c1 * ↑(k + 1)
  obtain ⟨d0, d1⟩ := hd
  --> d0 : ↑k / 32 ≤ d;  d1 : d ≤ ↑(k + 1) / 32
  push_cast at h2 h3 d1
  --> h2 : sgn r * Phi g b (r / 2) d ≤ 32 * ((↑k + 1) / 32 - d) * U g b (6 * k + r) + …
  --> h3 : i ≤ k + 1 → k + 1 ≤ j → U g b (6 * (k + 1) + r) ≤ c0 + c1 * (↑k + 1);  d1 : d ≤ (↑k + 1) / 32
  linear_combination h2 +
    32 * key (sub_nonneg.2 d1) (fun _ => h k (Nat.le_of_lt_add_one (by rify; linarith)) (by rify; linarith)) +
    32 * key (sub_nonneg.2 d0) fun _ => h3 (by rify; linarith) (Nat.add_one_le_of_lt (by rify; /-> x✝ : 0 < d - ↑k / 32  ⊢ ↑k < ↑j -/ linarith))

theorem Base.le_node (B : Base f g b) (r : ℕ) (hr : r < 6) (hk : k ≤ 97) : sgn r * Phi g b (r / 2) (k / 32) ≤ U g b (6 * k + r) := by
  simpa using B.le_range r hr hk le_rfl le_rfl (U g b (6 * k + r)) 0 fun j h0 h1 => by simp [h0.antisymm h1]

theorem Base.le_cell (B : Base f g b) (r : ℕ) (hr : r < 6) (hk : k < 97) (hd : d ∈ Icc (k / 32 : ℝ) ((k + 1 : ℕ) / 32)) (c0 c1 : ℝ)
    (h : ∀ e < 2, U g b (6 * (k + e) + r) ≤ c0 + c1 * (k + e : ℕ)) : sgn r * Phi g b (r / 2) d ≤ c0 + c1 * (32 * d) :=
  B.le_range r hr hk hd.1 hd.2 c0 c1 fun j h0 (h1 : j ≤ k + 1) => Nat.add_sub_cancel' h0 ▸ h (j - k) (by omega)

theorem under_sq {e ψ : ℝ → ℝ} (hψ : Tame fun z => ψ (e z)) (h : ∫ z, phi z * ψ (e z) ^ 2 ≤ v) :
    Under e (fun n x => (sup 2 (zz n) / 4096 - der 0 (zz n)) * ψ x ^ 2) (-v) := by
  have r (n : ℕ) := (locB_const (sup 2 (zz n) / 4096 - der 0 (zz n))).mul (hψ.pow 2).locB
  --> r : ∀ (n : ℕ), LocB fun x => (sup 2 (zz n) / 4096 - der 0 (zz n)) * ψ (e x) ^ 2
  have i := (hψ.pow 2).integrable_phi
  --> i : Integrable (fun z => phi z * ψ (e z) ^ 2) volume
  refine ⟨r, le_trans ?_ (le_avg (F := fun z => -(phi z * ψ (e z) ^ 2)) r (fun _ _ => i.neg.intervalIntegrable) fun n z hz => ?_)⟩
  --> ⊢ -v ≤ ∫ (z : ℝ) in zz 0..zz 545, -(phi z * ψ (e z) ^ 2)
  · grw [intervalIntegral.integral_neg, intervalIntegral_le_integral i fun z => by positivity, h]
  --> n : ℕ;  z : ℝ;  hz : z ∈ Icc (zz n) (zz (n + 1))
  --> ⊢ -(phi z * ψ (e z) ^ 2) ≤ 32 * (zz (n + 1) - z) * (… * ψ (e z) ^ 2) + 32 * (z - zz n) * ((sup 2 (zz (n + 1)) / 4096 - der 0 (zz (n + 1))) * ψ (e z) ^ 2)
  have key (z : ℝ) (hz : z ∈ Icc (zz n) (zz (n + 1))) : |der 2 z| ≤ min (sup 2 (zz n)) (sup 2 (zz (n + 1))) := by
    obtain ⟨z0, z1⟩ := near_ends hz (zz_succ n)
    --> z0 : |z - zz n| ≤ 1 / 32;  z1 : |z - zz (n + 1)| ≤ 1 / 32
    apply le_min <;> apply abs_der_le <;> linarith
  have h1 := interp (σ := -1) (hasDerivAt_der 0) (fun z => (hasDerivAt_der 1 z).fun_neg.congr_deriv (neg_neg _)) (by simp)
    hz (zz_succ n) key
  --> h1 : -1 * der 0 z ≤ 32 * (zz (n + 1) - z) * (-1 * der 0 (zz n)) + 32 * (z - zz n) * (-1 * der 0 (zz (n + 1))) + min (sup 2 (zz n)) (sup 2 (zz (n + 1))) / 8192
  have h2 := (abs_nonneg _).trans (key z hz)
  --> h2 : 0 ≤ min (sup 2 (zz n)) (sup 2 (zz (n + 1)))
  have h3 := mul_le_mul_of_nonneg_left (min_le_left (sup 2 (zz n)) (sup 2 (zz (n + 1)))) (sub_nonneg.2 hz.2)
  --> h3 : (zz (n + 1) - z) * min (sup 2 (zz n)) (sup 2 (zz (n + 1))) ≤ (zz (n + 1) - z) * sup 2 (zz n)
  have h4 := mul_le_mul_of_nonneg_left (min_le_right (sup 2 (zz n)) (sup 2 (zz (n + 1)))) (sub_nonneg.2 hz.1)
  --> h4 : (z - zz n) * min (sup 2 (zz n)) (sup 2 (zz (n + 1))) ≤ (z - zz n) * sup 2 (zz (n + 1))
  rw [der, he] at h1
  --> h1 : -1 * (phi z * 1) ≤ …
  simp only [zz_succ] at h1 h2 h3 h4 ⊢
  --> h1 : -1 * (phi z * 1) ≤ 32 * (zz n + 1 / 32 - z) * (-1 * der 0 (zz n)) + 32 * (z - zz n) * (-1 * der 0 (zz n + 1 / 32)) + min (sup 2 (zz n)) (sup 2 (zz n + 1 / 32)) / 8192
  --> h2 : 0 ≤ min (sup 2 (zz n)) (sup 2 (zz n + 1 / 32))
  --> h3 : (zz n + 1 / 32 - z) * min (sup 2 (zz n)) (sup 2 (zz n + 1 / 32)) ≤ (zz n + 1 / 32 - z) * sup 2 (zz n)
  --> h4 : (z - zz n) * min (sup 2 (zz n)) (sup 2 (zz n + 1 / 32)) ≤ (z - zz n) * sup 2 (zz n + 1 / 32)
  --> ⊢ -(phi z * ψ (e z) ^ 2) ≤ 32 * (zz n + 1 / 32 - z) * … + 32 * (z - zz n) * ((sup 2 (zz n + 1 / 32) / 4096 - der 0 (zz n + 1 / 32)) * ψ (e z) ^ 2)
  linear_combination ψ (e z) ^ 2 * (h1 + h2 / 8192 + (h3 + h4) / 128)

/-! ### Best moves -/

theorem Base.foc (B : Base f g b) (h : IsBest g x (b + d)) : Phi g b 1 d = (x - b) / 8 := by
  rw [Phi, h.foc B.tame]; /-> ⊢ d / 8 + (x - (b + d)) / 8 = (x - b) / 8 -/ ring

theorem Base.secant (B : Base f g b) (hj : j ≤ 97) (h : ∀ k ≤ j, U g b (6 * k + 5) ≤ -c) (h0 : 0 ≤ u) (huv : u ≤ v) (h1 : v ≤ j / 32)
    (hu : IsBest g x (b + u)) (hv : IsBest g y (b + v)) : 8 * c * (v - u) ≤ y - x := by
  have D (d : ℝ) : HasDerivAt (Phi g b 1) (Phi g b 2 d) d :=
    ((hasDerivAt_id' d).div_const 8).fun_add ((hasDerivAt_risk' B.tame _).comp_const_add b d)
  have D' : Differentiable ℝ (Phi g b 1) := fun d => (D d).differentiableAt
  have := (convex_Icc u v).mul_sub_le_image_sub_of_le_deriv D'.continuous.continuousOn D'.differentiableOn (C := c)
    (fun d hd => ?_) u ⟨le_rfl, huv⟩ v ⟨huv, le_rfl⟩ huv
  --> this : c * (v - u) ≤ Phi g b 1 v - Phi g b 1 u
  · linarith [B.foc hu, B.foc hv]
  --> d : ℝ;  hd : d ∈ interior (Icc u v)  ⊢ c ≤ deriv (Phi g b 1) d
  obtain ⟨d0, d1⟩ := interior_subset hd
  --> d0 : u ≤ d;  d1 : d ≤ v
  simpa [(D d).deriv, sgn] using B.le_range (i := 0) 5 (by decide) hj (by simpa using h0.trans d0) (d1.trans h1) (-c) 0 (by simpa)

/-! ### A gap makes `g` steep -/

theorem steep (hs : Sol f g) (hG : 0 ≤ G) (gap : ∀ᵐ x, f x ≤ b - G ∨ b ≤ f x) (hw : 0 ≤ w)
    (h : b - G / (1 + Real.exp c) ≤ g y) : b - G / (1 + Real.exp (c + G * w)) ≤ g (y + w) := by
  have hf := hs.f_lin.1
  --> hf : Measurable f
  have key (u : ℝ) (hu : u ≤ b - G ∨ b ≤ u) : (1 + Real.exp c) / (1 + Real.exp (c + G * w)) * (u - (b - G / (1 + Real.exp c))) ≤
      Real.exp ((u - b) * w) * (u - (b - G / (1 + Real.exp (c + G * w)))) := by
    have : 0 ≤ (u - b + G) * (Real.exp ((u - b) * w) - 1) ∧ 0 ≤ (u - b) * (Real.exp ((u - b + G) * w) - 1) := by
      rcases hu with hu | hu
      --> hu : u ≤ b - G
      · constructor <;> exact mul_nonneg_of_nonpos_of_nonpos (by linarith)
          (sub_nonpos.2 (Real.exp_le_one_iff.2 (mul_nonpos_of_nonpos_of_nonneg (by linarith) hw)))
      --> hu : b ≤ u
      · constructor <;> exact mul_nonneg (by linarith) (sub_nonneg.2 (Real.one_le_exp (mul_nonneg (by linarith) hw)))
    rw [add_mul _ G w, Real.exp_add] at this
    --> this : 0 ≤ (u - b + G) * (Real.exp ((u - b) * w) - 1) ∧ 0 ≤ (u - b) * (Real.exp ((u - b) * w) * Real.exp (G * w) - 1)
    rw [Real.exp_add]
    --> ⊢ (1 + Real.exp c) / (1 + Real.exp c * Real.exp (G * w)) * (u - (b - G / (1 + Real.exp c))) ≤ Real.exp ((u - b) * w) * (u - (b - G / (1 + Real.exp c * Real.exp (G * w))))
    generalize Real.exp ((u - b) * w) = E at this ⊢
    --> E : ℝ;  this : 0 ≤ (u - b + G) * (E - 1) ∧ 0 ≤ (u - b) * (E * Real.exp (G * w) - 1)
    --> ⊢ (1 + Real.exp c) / (1 + Real.exp c * Real.exp (G * w)) * (u - (b - G / (1 + Real.exp c))) ≤ E * (u - (b - G / (1 + Real.exp c * Real.exp (G * w))))
    field_simp
    --> ⊢ (1 + Real.exp c) * u - ((1 + Real.exp c) * b - G) ≤ E * ((1 + Real.exp c * Real.exp (G * w)) * u - ((1 + Real.exp c * Real.exp (G * w)) * b - G))
    linear_combination this.1 + Real.exp c * this.2
  rw [hs.g_eq, le_post_iff hf] at h ⊢
  --> h : 0 ≤ ∫ (x : ℝ), pX x * (phi (y - f x) * (f x - (b - G / (1 + Real.exp c))))
  --> ⊢ 0 ≤ ∫ (x : ℝ), pX x * (phi (y + w - f x) * (f x - (b - G / (1 + Real.exp (c + G * w)))))
  refine (mul_nonneg (by positivity :
    0 ≤ Real.exp ((b - y) * w - w ^ 2 / 2) * ((1 + Real.exp c) / (1 + Real.exp (c + G * w)))) h).trans ?_
  --> ⊢ Real.exp ((b - y) * w - w ^ 2 / 2) * ((1 + Real.exp c) / (1 + Real.exp (c + G * w))) * ∫ (x : ℝ), pX x * (phi (y - f x) * (f x - (b - G / (1 + Real.exp c)))) ≤ …
  rw [← integral_const_mul]
  --> ⊢ ∫ (a : ℝ), … * (pX a * (phi (y - f a) * (f a - (b - G / (1 + Real.exp c))))) ≤ …
  refine integral_mono_ae ((integrable_lik_one hf ..).const_mul _) (integrable_lik_one hf ..) (gap.mono fun x hx => ?_)
  --> x : ℝ;  hx : f x ≤ b - G ∨ b ≤ f x  ⊢ (fun a => …) x ≤ (fun x => …) x
  have : phi (y + w - f x) = phi (y - f x) * (Real.exp ((b - y) * w - w ^ 2 / 2) * Real.exp ((f x - b) * w)) := by
    rw [phi_eq_mul_exp (y - f x), ← Real.exp_add]; congr 2; /-> ⊢ ((y - f x) ^ 2 - (y + w - f x) ^ 2) / 2 = (b - y) * w - w ^ 2 / 2 + (f x - b) * w -/ ring
  simp only [this]
  --> ⊢ … * (pX x * (phi (y - f x) * (f x - (b - G / (1 + Real.exp c))))) ≤ pX x * (phi (y - f x) * (Real.exp ((b - y) * w - w ^ 2 / 2) * Real.exp ((f x - b) * w)) * …)
  linear_combination pX x * phi (y - f x) * Real.exp ((b - y) * w - w ^ 2 / 2) * key _ hx

theorem steep' (hs : Sol f g) (hG : 0 ≤ G) (gap : ∀ᵐ x, f x ≤ b - G ∨ b ≤ f x) (hw : 0 ≤ w)
    (h : g y ≤ b - G / (1 + Real.exp c)) : g (y - w) ≤ b - G / (1 + Real.exp (c + G * -w)) := by
  have e (c : ℝ) : G - b - G / (1 + Real.exp (-c)) = -(b - G / (1 + Real.exp c)) := by rw [Real.exp_neg]; field_simp; /-> ⊢ ((G - b) * (Real.exp c + 1) - G * Real.exp c) * (1 + Real.exp c) = -((Real.exp c + 1) * (b * (1 + Real.exp c) - G)) -/ ring
  have := steep (b := G - b) (c := -c) (y := -y) hs.mirror hG
    (((Measure.measurePreserving_neg volume).quasiMeasurePreserving.ae gap).mono fun x hx =>
      hx.symm.imp (fun _ => by unfold mir; linarith) fun _ => by unfold mir; linarith) hw (by rw [e, mir, neg_neg]; /-> ⊢ -(b - G / (1 + Real.exp c)) ≤ -g y -/ linarith)
  --> this : G - b - G / (1 + Real.exp (-c + G * w)) ≤ mir g (-y + w)
  rwa [show -c + G * w = -(c + G * -w) by ring, e, mir, neg_le_neg_iff, neg_add', neg_neg] at this

end

end W.Pf

end

section -- Final.L.Pf.Dual



/-! Soundness of the dual bounds of Pf/Part.py: `plain` and `tied`. -/

namespace W.Pf

open MeasureTheory Set Numerics Dee

noncomputable section

def Hyp : Prop := (∀ r < 588, ∀ n < 546, ∀ c < 3, pf_entry r n c ≤ pf_T r n c) ∧ (∀ n < 546, pf_F n + pf_T 1 n 0 ≤ 17179869184) ∧
  ∀ p < pf_count, pf_okEnv p = 1 ∧ pf_okH p = 1 ∧ (∀ k < 97, pf_okPsi p k = 1 ∧ pf_okXi p k = 1) ∧
    (32 < pf_head p 6 ∨ pf_okS p = 1 ∧ ∀ i < 32, pf_okCell p i = 1)

theorem of_ite {P : Prop} {_ : Decidable P} (h : (if P then 1 else 0 : ℕ) = 1) : P :=
  of_not_not fun k => zero_ne_one ((if_neg k).symm.trans h)

/-! ### Integer arithmetic -/

section

variable {A B x : ℝ} {a b lo hi : ℕ}

def off (a : ℕ) : ℝ := (a - 281474976710656) / 2 ^ 32
def big (a : ℕ) : ℝ := (a - 1152921504606851071) / 2 ^ 44

theorem sub_le_cast (a b : ℕ) : (a - b : ℝ) ≤ (a - b : ℕ) := sub_le_iff_le_add.2 (mod_cast le_tsub_add)

theorem le_cast_div (a : ℕ) {b : ℕ} (h : 0 < b) : (a + 1) / b - 1 ≤ ((a / b : ℕ) : ℝ) :=
  sub_le_iff_le_add.2 ((div_le_iff₀' (by positivity)).2 (mod_cast Nat.lt_mul_div_succ a h))

theorem big_le (a : ℕ) : big a ≤ off (a / 4096) := by
  grw [big, off, ← le_cast_div a (by norm_num)]; push_cast; /-> ⊢ (↑a - 1152921504606851071) / 2 ^ 44 ≤ ((↑a + 1) / 4096 - 1 - 281474976710656) / 2 ^ 32 -/ linarith

theorem lin_ok (ha : A ≤ off a) (hb : B ≤ off b) (x : ℕ) : A * (x / 65536) + B ≤ off (pf_lin a b x) := by
  have (o : ℕ) : (a - o : ℕ) + (o : ℝ) = (o - a : ℕ) + a := mod_cast (by omega)
  grw [ha, hb, off, off, off, pf_lin, ← sub_le_cast, Nat.cast_div_le, Nat.cast_add, ← le_cast_div _ (by norm_num)]
  --> ⊢ (↑a - 281474976710656) / 2 ^ 32 * (↑x / 65536) + (↑b - 281474976710656) / 2 ^ 32 ≤ (↑b + ((↑((a - 281474976710656) * x + 65535) + 1) / ↑65536 - 1) - ↑((281474976710656 - a) * x) / ↑65536 - 281474976710656) / 2 ^ 32
  linear_combination (norm := (push_cast; linarith)) -x / 2 ^ 48 * this 281474976710656

theorem quad_ok (ha : A ≤ off a) (hb : B ≤ off b) (h0 : 0 ≤ x) (h1 : x ≤ hi / 65536) :
    (A * x + B) * x ≤ pf_quad a b hi / 2 ^ 48 := by
  rw [pf_quad]; split_ifs with h
  --> h : a < 281474976710656 ∧ 32768 * (b - 281474976710656) / (281474976710656 - a) < hi
  --> ⊢ (A * x + B) * x ≤ ↑((b - 281474976710656) * (32768 * (b - 281474976710656) / (281474976710656 - a) / 2 + 1)) / 2 ^ 48
  · have key (α β : ℕ) (h : 0 < α) : (β - α * x) * x ≤ β * ((32768 * β / α / 2 : ℕ) + 1) / 65536 := by
      grw [← le_cast_div _ two_pos, ← le_cast_div _ h]
      --> ⊢ (↑β - ↑α * x) * x ≤ ↑β * (((↑(32768 * β) + 1) / ↑α - 1 + 1) / ↑2 - 1 + 1) / 65536
      push_cast; field_simp; /-> ⊢ ↑α * x * (↑β - ↑α * x) * 2 * 65536 ≤ ↑β * (↑β * 32768 + 1 - ↑α + ↑α - ↑α * 2 + ↑α * 2) -/ linarith [sq_nonneg (β - 2 * α * x), β.cast_nonneg (α := ℝ)]
    have := key _ (b - 281474976710656) (Nat.sub_pos_of_lt h.1)
    --> this : (↑(b - 281474976710656) - ↑(281474976710656 - a) * x) * x ≤ ↑(b - 281474976710656) * (↑(32768 * (b - 281474976710656) / (281474976710656 - a) / 2) + 1) / 65536
    rw [Nat.cast_sub h.1.le] at this
    --> this : (↑(b - 281474976710656) - (↑281474976710656 - ↑a) * x) * x ≤ …
    linear_combination (norm := (push_cast [off]; linarith)) x ^ 2 * ha + x * hb + (this + x * sub_le_cast b 281474976710656) / 2 ^ 32
  --> h : ¬(a < 281474976710656 ∧ 32768 * (b - 281474976710656) / (281474976710656 - a) < hi)
  --> ⊢ (A * x + B) * x ≤ ↑((pf_lin a b hi - 281474976710656) * hi) / 2 ^ 48
  have h2 := lin_ok (a := a) (b := b) le_rfl le_rfl hi
  --> h2 : off a * (↑hi / 65536) + off b ≤ off (pf_lin a b hi)
  have h3 : off (pf_lin a b hi) ≤ (pf_lin a b hi - 281474976710656 : ℕ) / 2 ^ 32 := by grw [off, ← sub_le_cast, Nat.cast_ofNat]
  rw [Nat.cast_mul]
  --> ⊢ (A * x + B) * x ≤ ↑(pf_lin a b hi - 281474976710656) * ↑hi / 2 ^ 48
  generalize pf_lin a b hi - 281474976710656 = L at h3 ⊢
  --> L : ℕ;  h3 : off (pf_lin a b hi) ≤ ↑L / 2 ^ 32  ⊢ (A * x + B) * x ≤ ↑L * ↑hi / 2 ^ 48
  grw [ha, hb]
  --> ⊢ (off a * x + off b) * x ≤ ↑L * ↑hi / 2 ^ 48
  rcases h0.eq_or_lt with rfl | h0
  --> h0 : 0 ≤ 0;  h1 : 0 ≤ ↑hi / 65536  ⊢ (off a * 0 + off b) * 0 ≤ ↑L * ↑hi / 2 ^ 48
  · rw [mul_zero]; /-> ⊢ 0 ≤ ↑L * ↑hi / 2 ^ 48 -/ positivity
  --> h0 : 0 < x
  by_cases k : a < 281474976710656
  --> k : a < 281474976710656
  · have key (o c : ℕ) (k : a < o) (h : ¬c * (b - o) / (o - a) < hi) : (hi * (o - a) : ℝ) ≤ c * (b - o) := by
      have h4 := (Nat.le_div_iff_mul_le (Nat.sub_pos_of_lt k)).1 (not_lt.1 h)
      --> h4 : hi * (o - a) ≤ c * (b - o)
      have h5 := Nat.lt_of_sub_pos (Nat.pos_of_mul_pos_left
        ((Nat.mul_pos (by rify; linarith : 0 < hi) (Nat.sub_pos_of_lt k)).trans_le h4))
      --> h5 : o < b
      rify [k.le, h5.le] at h4; /-> h4 : ↑hi * (↑o - ↑a) ≤ ↑c * (↑b - ↑o) -/ exact h4
    have h4 := key 281474976710656 32768 k (not_and.1 h k)
    --> h4 : ↑hi * (↑281474976710656 - ↑a) ≤ ↑32768 * (↑b - ↑281474976710656)
    have h6 := sub_nonneg.2 h1
    --> h6 : 0 ≤ ↑hi / 65536 - x
    rify at k h4
    --> h4 : ↑hi * (281474976710656 - ↑a) ≤ 32768 * (↑b - 281474976710656);  k : ↑a < 281474976710656
    linear_combination (norm := (unfold off; linarith only)) hi / 65536 * (h2.trans h3) + (hi / 65536 - x) / 2 ^ 47 * h4 +
      (hi / 65536 - x) ^ 2 / 2 ^ 32 * k.le
  --> k : ¬a < 281474976710656
  · have : 0 ≤ off a := by rify at k; unfold off; /-> k : ¬↑a < 281474976710656  ⊢ 0 ≤ (↑a - 281474976710656) / 2 ^ 32 -/ linarith
    grw [mul_le_mul_of_nonneg_left h1 this, h2, h3, h1]; /-> ⊢ ↑L / 2 ^ 32 * (↑hi / 65536) ≤ ↑L * ↑hi / 2 ^ 48 -/ linarith only

theorem beyond_ok (ha : A ≤ off a) (hb : B ≤ off b) (h0 : lo / 65536 ≤ x) (h1 : x ≤ 256) :
    (A * x + B) * x ≤ (pf_beyond a b lo - 2 ^ 63) / 2 ^ 48 := by
  have h2 := quad_ok (hi := 16777216) ha (lin_ok ha hb (2 * lo)) (sub_nonneg.2 h0) (by push_cast; /-> ⊢ x - ↑lo / 65536 ≤ 16777216 / 65536 -/ linarith [lo.cast_nonneg (α := ℝ)])
  --> h2 : (A * (x - ↑lo / 65536) + (A * (↑(2 * lo) / 65536) + B)) * (x - ↑lo / 65536) ≤ ↑(pf_quad a (pf_lin a b (2 * lo)) 16777216) / 2 ^ 48
  have (a o : ℕ) : (a - o : ℕ) + (o : ℝ) = (o - a : ℕ) + a := mod_cast (by omega)
  grw [pf_beyond, ← sub_le_cast]
  --> ⊢ (A * x + B) * x ≤ (↑(9223372036854775808 + pf_quad a (pf_lin a b (2 * lo)) 16777216 + (pf_lin a b lo - 281474976710656) * lo) - ↑((281474976710656 - pf_lin a b lo) * lo) - 2 ^ 63) / 2 ^ 48
  linear_combination (norm := (push_cast [off]; linarith only)) h2 + lo / 65536 * lin_ok ha hb lo -
    lo / 2 ^ 48 * this (pf_lin a b lo) 281474976710656

theorem node_ok {P : Prop} [Decidable P] (a l b c : ℕ) (hx : |x| ≤ 256) (h0 : P → lo / 65536 ≤ -x) (h1 : -x ≤ hi / 65536) :
    big a * x ^ 2 - l / 2 ^ 44 * max x 0 ^ 2 + big b * max x 0 + big c * max (-x) 0 ≤
      (((if P then pf_beyond (a / 4096) (c / 4096) lo else 9223372036854775808 +
        max (pf_quad (a / 4096) (c / 4096) hi) (pf_quad ((a - l) / 4096) (b / 4096) 16777216)) / 4096 + 1 : ℕ) - 2 ^ 51) / 2 ^ 36 := by
  grw [Nat.cast_succ, ← le_cast_div _ (by norm_num)]
  --> ⊢ … ≤ ((↑… + 1) / ↑4096 - 1 + 1 - 2 ^ 51) / 2 ^ 36
  rw [abs_le] at hx
  --> hx : -256 ≤ x ∧ x ≤ 256
  rcases le_or_gt x 0 with h | h
  --> h : x ≤ 0
  · rw [max_eq_right h, max_eq_left (neg_nonneg.2 h)]
    --> ⊢ big a * x ^ 2 - ↑l / 2 ^ 44 * 0 ^ 2 + big b * 0 + big c * -x ≤ …
    split_ifs with k <;> push_cast
    --> k : P  ⊢ … ≤ ((↑(pf_beyond (a / 4096) (c / 4096) lo) + 1) / 4096 - 1 + 1 - 2 ^ 51) / 2 ^ 36
    · linarith [beyond_ok (big_le a) (big_le c) (h0 k) (by linarith)]
    --> k : ¬P
    --> ⊢ … ≤ ((9223372036854775808 + max ↑(pf_quad (a / 4096) (c / 4096) hi) ↑… + 1) / 4096 - 1 + 1 - 2 ^ 51) / 2 ^ 36
    · grw [← le_max_left]; /-> ⊢ … ≤ ((9223372036854775808 + ↑(pf_quad (a / 4096) (c / 4096) hi) + 1) / 4096 - 1 + 1 - 2 ^ 51) / 2 ^ 36 -/ linarith [quad_ok (big_le a) (big_le c) (neg_nonneg.2 h) h1]
  --> h : 0 < x
  · have := quad_ok (hi := 16777216) (big_le (a - l)) (big_le b) h.le (by push_cast; /-> ⊢ x ≤ 16777216 / 65536 -/ linarith)
    --> this : (big (a - l) * x + big b) * x ≤ ↑(pf_quad ((a - l) / 4096) (b / 4096) 16777216) / 2 ^ 48
    grw [big, ← sub_le_cast] at this
    --> this : ((↑a - ↑l - 1152921504606851071) / 2 ^ 44 * x + big b) * x ≤ …
    grw [max_eq_left h.le, max_eq_right (neg_nonpos.2 h.le), if_neg fun k => by linarith [h0 k, lo.cast_nonneg (α := ℝ)],
      ← le_max_right, big]
    --> ⊢ (↑a - 1152921504606851071) / 2 ^ 44 * x ^ 2 - ↑l / 2 ^ 44 * x ^ 2 + big b * x + big c * 0 ≤ ((↑(9223372036854775808 + pf_quad ((a - l) / 4096) (b / 4096) 16777216) + 1) / ↑4096 - 1 + 1 - 2 ^ 51) / 2 ^ 36
    push_cast; /-> ⊢ … ≤ ((9223372036854775808 + ↑(pf_quad ((a - l) / 4096) (b / 4096) 16777216) + 1) / 4096 - 1 + 1 - 2 ^ 51) / 2 ^ 36 -/ linarith

end

/-! ### The tables -/

variable {f g : ℝ → ℝ} {a b c d t u v x z : ℝ} {i j k l n p q r r1 r2 r3 s w : ℕ}

theorem he_eq (s t : ℝ) (j : ℕ) : pf_he s j t = he s j t := by
  induction j using Nat.twoStepInduction with
  --> ⊢ pf_he s 0 t = he s 0 t
  | zero => rw [pf_he]; /-> ⊢ (if 0 = 0 then 1 else t * pf_he s (0 - 1) t + s * ↑(0 - 1) * pf_he s (0 - 2) t) = he s 0 t -/ simp [he]
  --> ⊢ pf_he s 1 t = he s 1 t
  | one => rw [pf_he, pf_he]; /-> ⊢ (if 1 = 0 then 1 else (t * if 1 - 1 = 0 then 1 else t * pf_he s (1 - 1 - 1) t + s * ↑(1 - 1 - 1) * pf_he s (1 - 1 - 2) t) + s * ↑(1 - 1) * if 1 - 1 = 0 then 1 else t * pf_he s (1 - 1 - 1) t + s * ↑(1 - 1 - 1) * pf_he s (1 - 1 - 2) t) = he s 1 t -/ simp [he]
  --> h0 : pf_he s j t = he s j t;  h1 : pf_he s (j + 1) t = he s (j + 1) t
  --> ⊢ pf_he s (j + 2) t = he s (j + 2) t
  | more j h0 h1 => rw [pf_he]; /-> ⊢ (if j + 2 = 0 then 1 else t * pf_he s (j + 2 - 1) t + s * ↑(j + 2 - 1) * pf_he s (j + 2 - 2) t) = he s (j + 2) t -/ simp [he, h0, h1]

theorem sign_eq : pf_sign = sgn := rfl
theorem cst_eq : pf_C = cst := rfl
theorem der_eq : pf_der = der := by ext j t; rw [pf_der, he_eq]; /-> j : ℕ;  t : ℝ  ⊢ pf_phi t * he (-1) j t = der j t -/ rfl
theorem sup_eq : pf_sup = sup := by ext j t; rw [pf_sup, he_eq, der_eq]; /-> j : ℕ;  t : ℝ  ⊢ |der j t| + pf_phi (max (|t| - 1 / 16) 0) * he 1 (j + 1) (|t| + 1 / 16) / 16 = sup j t -/ rfl

theorem index_eq (hr : r < 588) (n : ℕ) : (((n + 97 - r / 6 : ℕ) : ℝ) - 321) / 32 = zz n - (r / 6 : ℕ) / 32 := by
  rw [Nat.cast_sub (by omega), zz]; push_cast; /-> ⊢ (↑n + 97 - ↑(r / 6) - 321) / 32 = ↑n / 32 - 7 - ↑(r / 6) / 32 -/ ring

theorem Hyp.row_le (H : Hyp) (hr : r < 588) (hn : n < 546) (v : ℝ) : row r n v ≤
    ((pf_T r n 0 - 2 ^ 34) * v ^ 2 + (pf_T r n 1 - 2 ^ 34) * max v 0 + (pf_T r n 2 - 2 ^ 34) * max (-v) 0) / 2 ^ 32 := by
  have h := H.1 r hr n hn
  --> h : ∀ c < 3, pf_entry r n c ≤ ↑(pf_T r n c)
  grw [← h 0 (by decide), ← h 1 (by decide), ← h 2 (by decide)]
  --> ⊢ row r n v ≤ ((pf_entry r n 0 - 2 ^ 34) * v ^ 2 + (pf_entry r n 1 - 2 ^ 34) * max v 0 + (pf_entry r n 2 - 2 ^ 34) * max (-v) 0) / 2 ^ 32
  simp only [pf_entry, pf_coef, pf_D, pf_K, index_eq hr, sign_eq, der_eq, sup_eq, row, term, ker, err]
  generalize sgn r = σ, r / 2 % 3 = j, r / 6 = k
  --> σ : ℝ;  j k : ℕ  ⊢ (long)
  rcases le_total v 0 with h | h <;> simp [h, sgn, abs_of_nonneg, abs_of_nonpos] <;> linarith only

theorem Hyp.F_le (H : Hyp) (hn : n < 546) : sup 2 (zz n) / 4096 - der 0 (zz n) ≤ -pf_F n / 2 ^ 32 := by
  have h1 := H.1 1 (by norm_num) n hn 0 (by decide)
  --> h1 : pf_entry 1 n 0 ≤ ↑(pf_T 1 n 0)
  have h2 := H.2.1 n hn
  --> h2 : pf_F n + pf_T 1 n 0 ≤ 17179869184
  simp only [pf_entry, pf_coef, pf_D, pf_K] at h1
  rw [index_eq (r := 1) (by norm_num)] at h1
  norm_num [pf_sign, der_eq, sup_eq] at h1
  --> h1 : 32768 * (-(131072 * der 0 (zz n)) + 32 * sup 2 (zz n)) + 17179869184 ≤ ↑(pf_T 1 n 0)
  rify at h2; /-> h2 : ↑(pf_F n) + ↑(pf_T 1 n 0) ≤ 17179869184 -/ linarith

/-! ### Slices -/

structure Ctx (f g : ℝ → ℝ) (t b : ℝ) (p : ℕ) : Prop extends Base f g b where
  hyp : Hyp
  lt : p < pf_count
  pre : Pre f g t b (prof p)

/-- `g` passes the level between the cuts `c0` and `c1`. -/
def Slice (g : ℝ → ℝ) (b : ℝ) (p c0 c1 : ℕ) : Prop :=
  (0 < c0 → g (b + zz c0) ≤ b - pf_env p 0) ∧ (c1 < 545 → b - pf_env p 0 ≤ g (b + zz c1))

theorem exists_slice (g : ℝ → ℝ) (b : ℝ) (p q : ℕ) : ∃ n < pf_cuts q + 1, Slice g b p (pf_cut q n) (pf_cut q (n + 1)) := by
  by_contra h
  --> h : ¬∃ n < pf_cuts q + 1, Slice g b p (pf_cut q n) (pf_cut q (n + 1))  ⊢ False
  simp only [Slice] at h; push Not at h
  --> h : ∀ n < pf_cuts q + 1, (0 < pf_cut q n → g (b + zz (pf_cut q n)) ≤ b - pf_env p 0) → pf_cut q (n + 1) < 545 ∧ g (b + zz (pf_cut q (n + 1))) < b - pf_env p 0
  have (n : ℕ) (hn : n < pf_cuts q + 1) : 0 < pf_cut q n → g (b + zz (pf_cut q n)) ≤ b - pf_env p 0 := by
    induction n with
    --> hn : 0 < pf_cuts q + 1  ⊢ 0 < pf_cut q 0 → g (b + zz (pf_cut q 0)) ≤ b - pf_env p 0
    | zero => simp [pf_cut]
    --> ih : n < pf_cuts q + 1 → 0 < pf_cut q n → g (b + zz (pf_cut q n)) ≤ b - pf_env p 0
    --> hn : n + 1 < pf_cuts q + 1  ⊢ 0 < pf_cut q (n + 1) → g (b + zz (pf_cut q (n + 1))) ≤ b - pf_env p 0
    | succ n ih => exact fun _ => (h n (by omega) (ih (by omega))).2.le
  simpa [pf_cut] using (h _ (lt_add_one _) (this _ (lt_add_one _))).1

theorem Ctx.envelope (C : Ctx f g t b p) {c0 c1 : ℕ} (S : Slice g b p c0 c1) (hc : c0 ≤ 545) (hn : n < 546) (hz : |z - zz n| ≤ 1 / 32) :
    |g (b + z) - b| ≤ 256 ∧ (n < c0 → pf_lo p (c0 - n) / 65536 ≤ -(g (b + z) - b)) ∧ -(g (b + z) - b) ≤ pf_hi p (n - c1) / 65536 := by
  have E := of_ite (C.hyp.2.2 p C.lt).1
  --> E : ∀ q < 545, ↑(pf_lo p (q + 1)) ≤ 65536 * pf_env p (-(↑q / 32)) ∧ 65536 * pf_env p (↑q / 32) ≤ ↑(pf_hi p (q + 1))
  have gap : ∀ᵐ x, f x ≤ b - pf_head p 0 / 32 ∨ b ≤ f x :=
    (Measure.ae_ne volume t).mono fun x hx => hx.lt_or_gt.imp (C.pre.below x) (C.pre.best.mono (C.sol.isBest x))
  rw [abs_le, zz] at hz
  --> hz : -(1 / 32) ≤ z - (↑n / 32 - 7) ∧ z - (↑n / 32 - 7) ≤ 1 / 32
  have h0 : |g (b + z) - b| ≤ 256 := by
    have : |z| ≤ 11 := by rify at hn; /-> hn : ↑n < 546 -/ exact abs_le.2 (by constructor <;> linarith [n.cast_nonneg (α := ℝ)])
    grw [err_le C.sol C.val, C.pos, this]; /-> ⊢ |b - b| + 200 + 2 * 11 + 5.14 ≤ 256 -/ norm_num
  simp only [Slice, pf_env, mul_zero, add_zero] at S E
  --> E : ∀ q < 545, ↑(pf_lo p (q + 1)) ≤ 65536 * (↑(pf_head p 0) / 32 / (1 + Real.exp (↑(pf_level p) / 32 + ↑(pf_head p 0) / 32 * -(↑q / 32)))) ∧ 65536 * (↑(pf_head p 0) / 32 / (1 + Real.exp (↑(pf_level p) / 32 + ↑(pf_head p 0) / 32 * (↑q / 32)))) ≤ ↑(pf_hi p (q + 1))
  --> S : (0 < c0 → g (b + zz c0) ≤ b - ↑(pf_head p 0) / 32 / (1 + Real.exp (↑(pf_level p) / 32))) ∧ (c1 < 545 → b - ↑(pf_head p 0) / 32 / (1 + Real.exp (↑(pf_level p) / 32)) ≤ g (b + zz c1))
  refine ⟨h0, fun h => ?_, ?_⟩
  --> h : n < c0  ⊢ ↑(pf_lo p (c0 - n)) / 65536 ≤ -(g (b + z) - b)
  · obtain ⟨q, rfl⟩ := Nat.exists_eq_add_of_lt h
    --> q : ℕ;  hc : n + q + 1 ≤ 545;  S : (0 < n + q + 1 → g (b + zz (n + q + 1)) ≤ …) ∧ …
    --> h : n < n + q + 1  ⊢ ↑(pf_lo p (n + q + 1 - n)) / 65536 ≤ -(g (b + z) - b)
    have := (steep' (w := q / 32) C.sol (by positivity) gap (by positivity) (S.1 (by omega))).trans'
      (C.sol.g_mono (a := b + z) (by push_cast [zz]; /-> ⊢ b + z ≤ b + ((↑n + ↑q + 1) / 32 - 7) - ↑q / 32 -/ linarith))
    --> this : g (b + z) ≤ b - ↑(pf_head p 0) / 32 / (1 + Real.exp (↑(pf_level p) / 32 + ↑(pf_head p 0) / 32 * -(↑q / 32)))
    rw [show n + q + 1 - n = q + 1 by omega]; /-> ⊢ ↑(pf_lo p (q + 1)) / 65536 ≤ -(g (b + z) - b) -/ linarith [E q (by omega)]
  --> ⊢ -(g (b + z) - b) ≤ ↑(pf_hi p (n - c1)) / 65536
  rcases le_or_gt n c1 with h | h
  --> h : n ≤ c1
  · rw [pf_hi, if_pos (by omega)]; push_cast; /-> ⊢ -(g (b + z) - b) ≤ 16777216 / 65536 -/ linarith [abs_le.1 h0]
  --> h : c1 < n
  · obtain ⟨q, rfl⟩ := Nat.exists_eq_add_of_lt h
    --> q : ℕ;  hn : c1 + q + 1 < 546
    --> hz : -(1 / 32) ≤ z - (↑(c1 + q + 1) / 32 - 7) ∧ z - (↑(c1 + q + 1) / 32 - 7) ≤ 1 / 32
    --> h : c1 < c1 + q + 1  ⊢ -(g (b + z) - b) ≤ ↑(pf_hi p (c1 + q + 1 - c1)) / 65536
    have := (steep (w := q / 32) C.sol (by positivity) gap (by positivity) (S.2 (by omega))).trans
      (C.sol.g_mono (b := b + z) (by push_cast [zz] at hz ⊢; /-> hz : -(1 / 32) ≤ z - ((↑c1 + ↑q + 1) / 32 - 7) ∧ z - ((↑c1 + ↑q + 1) / 32 - 7) ≤ 1 / 32  ⊢ b + (↑c1 / 32 - 7) + ↑q / 32 ≤ b + z -/ linarith))
    --> this : b - ↑(pf_head p 0) / 32 / (1 + Real.exp (↑(pf_level p) / 32 + ↑(pf_head p 0) / 32 * (↑q / 32))) ≤ g (b + z)
    rw [show c1 + q + 1 - c1 = q + 1 by omega]; /-> ⊢ -(g (b + z) - b) ≤ ↑(pf_hi p (q + 1)) / 65536 -/ linarith [E q (by omega)]

theorem Ctx.sum (C : Ctx f g t b p) {c0 c1 : ℕ} (S : Slice g b p c0 c1) (hc : c0 ≤ 545) (h1 : r1 < 588) (w1 : ℕ)
    (h2 : r2 < 588) (w2 : ℕ) (h3 : r3 < 588) (w3 lam mu : ℕ) :
    0 + w1 * (U g b r1 - cst r1) + w2 * (U g b r2 - cst r2) + w3 * (U g b r3 - cst r3) + lam * -Real.exp (-(pf_head p 2 / 32)) +
      mu * -(pf_head p 1 / 16384) ≤ pf_sum p c0 c1 r1 w1 r2 w2 r3 w3 lam mu / 1073741824 - 2285895680 := by
  have hg := C.tame
  --> hg : Tame g
  have h := ((((under_zero.add (C.under r1) w1).add (C.under r2) w2).add (C.under r3) w3).add
    (under_sq (ψ := (max · 0)) (by fun_prop) C.pre.P) lam).add (under_sq (ψ := (·)) (by fun_prop) C.pre.H) mu
  --> h : Under (fun z => g (b + z) - b) (fun n x => 0 + ↑w1 * row r1 n x + ↑w2 * row r2 n x + ↑w3 * row r3 n x + ↑lam * ((sup 2 (zz n) / 4096 - der 0 (zz n)) * max x 0 ^ 2) + ↑mu * ((sup 2 (zz n) / 4096 - der 0 (zz n)) * x ^ 2)) (0 + ↑w1 * (U g b r1 - cst r1) + ↑w2 * (U g b r2 - cst r2) + ↑w3 * (U g b r3 - cst r3) + ↑lam * -Real.exp (-(↑(prof p).κ / 32)) + ↑mu * -(↑(prof p).H / 16384))
  delta pf_sum; extract_lets -underBinder base mix node
  --> base : ℕ;  mix : ℕ → ℕ → ℕ;  node : ℕ → ℕ
  --> ⊢ … ≤ ↑(node 0 + 2 * ∑ n ∈ Finset.range 544, node (n + 1) + node 545) / 1073741824 - 2285895680
  have hmix (n c : ℕ) :
      (w1 * (pf_T r1 n c - 2 ^ 34) + w2 * (pf_T r2 n c - 2 ^ 34) + w3 * (pf_T r3 n c - 2 ^ 34)) / 2 ^ 44 ≤ big (mix n c) := by
    have : _ ≤ (base : ℝ) := sub_le_cast ..
    --> this : ↑1152921504606851071 - ↑(17179869184 * (w1 + w2 + w3)) ≤ ↑base
    simp only [big, mix]; push_cast at this ⊢; /-> this : 1152921504606851071 - 17179869184 * (↑w1 + ↑w2 + ↑w3) ≤ ↑base  ⊢ … ≤ (↑base + ↑w1 * ↑(pf_T r1 n c) + ↑w2 * ↑(pf_T r2 n c) + ↑w3 * ↑(pf_T r3 n c) - 1152921504606851071) / 2 ^ 44 -/ linarith
  have hV := h.le_sum (V := fun n => 4096 * ((node n - 2 ^ 51) / 2 ^ 36)) fun n hn z hz => by
    --> n : ℕ;  hn : n < 546;  z : ℝ;  hz : |z - zz n| ≤ 1 / 32
    --> ⊢ 0 + ↑w1 * row r1 n (g (b + z) - b) + ↑w2 * row r2 n (g (b + z) - b) + ↑w3 * row r3 n (g (b + z) - b) + ↑lam * ((sup 2 (zz n) / 4096 - der 0 (zz n)) * max (g (b + z) - b) 0 ^ 2) + ↑mu * ((sup 2 (zz n) / 4096 - der 0 (zz n)) * (g (b + z) - b) ^ 2) ≤ 4096 * ((↑(node n) - 2 ^ 51) / 2 ^ 36)
    obtain ⟨e0, e1, e2⟩ := C.envelope S hc hn hz
    --> e0 : |g (b + z) - b| ≤ 256;  e1 : n < c0 → ↑(pf_lo p (c0 - n)) / 65536 ≤ -(g (b + z) - b)
    --> e2 : -(g (b + z) - b) ≤ ↑(pf_hi p (n - c1)) / 65536
    generalize g (b + z) - b = v at e0 e1 e2 ⊢
    --> v : ℝ;  e0 : |v| ≤ 256;  e1 : n < c0 → ↑(pf_lo p (c0 - n)) / 65536 ≤ -v
    --> e2 : -v ≤ ↑(pf_hi p (n - c1)) / 65536
    --> ⊢ 0 + ↑w1 * row r1 n v + ↑w2 * row r2 n v + ↑w3 * row r3 n v + ↑lam * (… * max v 0 ^ 2) + ↑mu * (… * v ^ 2) ≤ …
    have : _ ≤ ((node n : ℝ) - 2 ^ 51) / 2 ^ 36 := node_ok (mix n 0 - mu * pf_F n) (lam * pf_F n) (mix n 1) (mix n 2) e0 e1 e2
    --> this : big (mix n 0 - mu * pf_F n) * v ^ 2 - ↑(lam * pf_F n) / 2 ^ 44 * max v 0 ^ 2 + big (mix n 1) * max v 0 + big (mix n 2) * max (-v) 0 ≤ (↑(node n) - 2 ^ 51) / 2 ^ 36
    clear_value node mix
    linear_combination (norm := (push_cast [big]; linarith only)) 4096 * (this + v ^ 2 * hmix n 0 + max v 0 * hmix n 1 + max (-v) 0 * hmix n 2) +
      (w1 : ℝ) * C.hyp.row_le h1 hn v + (w2 : ℝ) * C.hyp.row_le h2 hn v + (w3 : ℝ) * C.hyp.row_le h3 hn v +
      (lam * max v 0 ^ 2 + mu * v ^ 2) * C.hyp.F_le hn + v ^ 2 / 2 ^ 32 * sub_le_cast (mix n 0) (mu * pf_F n)
  --> hV : 0 + ↑w1 * (U g b r1 - cst r1) + ↑w2 * (U g b r2 - cst r2) + ↑w3 * (U g b r3 - cst r3) + ↑lam * -Real.exp (-(↑(prof p).κ / 32)) + ↑mu * -(↑(prof p).H / 16384) ≤ (4096 * ((↑(node 0) - 2 ^ 51) / 2 ^ 36) + 2 * ∑ n ∈ Finset.range 544, 4096 * ((↑(node (n + 1)) - 2 ^ 51) / 2 ^ 36) + 4096 * ((↑(node 545) - 2 ^ 51) / 2 ^ 36)) / 64
  clear_value node
  refine hV.trans_eq ?_
  --> ⊢ (4096 * ((↑(node 0) - 2 ^ 51) / 2 ^ 36) + 2 * ∑ n ∈ Finset.range 544, 4096 * ((↑(node (n + 1)) - 2 ^ 51) / 2 ^ 36) + 4096 * ((↑(node 545) - 2 ^ 51) / 2 ^ 36)) / 64 = …
  rw [← Finset.mul_sum, ← Finset.sum_div, Finset.sum_sub_distrib, Finset.sum_const, Finset.card_range, nsmul_eq_mul]
  --> ⊢ (… + 2 * (4096 * ((∑ x ∈ Finset.range 544, ↑(node (x + 1)) - ↑544 * 2 ^ 51) / 2 ^ 36)) + …) / 64 = …
  push_cast; /-> ⊢ (… + 2 * (4096 * ((… - 544 * 2 ^ 51) / 2 ^ 36)) + …) / 64 = (↑(node 0) + 2 * ∑ x ∈ Finset.range 544, ↑(node (x + 1)) + ↑(node 545)) / 1073741824 - 2285895680 -/ ring

theorem Ctx.bound (C : Ctx f g t b p) (S : Slice g b p (pf_cut q n) (pf_cut q (n + 1))) (h1 : r1 < 588) (w1 : ℕ)
    (h2 : r2 < 588) (w2 s : ℕ) : w1 * U g b r1 + w2 * U g b r2 + s * ((t - b) / 8) ≤ pf_bound p q n r1 w1 r2 w2 s := by
  simp only [pf_bound, cst_eq, sign_eq]
  generalize pf_nu q n s = nu
  --> nu : ℕ
  --> ⊢ … ≤ ↑(pf_sum p (pf_cut q n) (pf_cut q (n + 1)) r1 w1 r2 w2 (2 + nu % 2) (nu / 2) (pf_hint q n 1) (pf_hint q n 2)) / 1073741824 - 2285895680 + ↑w1 * cst r1 + ↑w2 * cst r2 + ↑(nu / 2) * cst (2 + nu % 2) + ↑(pf_hint q n 1) * Real.exp (-(↑(pf_head p 2) / 32)) + ↑(pf_hint q n 2) * (↑(pf_head p 1) / 16384) + max ((sgn nu * ↑(nu / 2) - ↑s) * ↑(pf_head p 3)) ((sgn nu * ↑(nu / 2) - ↑s) * ↑(pf_head p 4)) / 256
  have h := C.sum S (by unfold pf_cut; split_ifs <;> omega) h1 w1 h2 w2 (by omega : 2 + nu % 2 < 588) (nu / 2)
    (pf_hint q n 1) (pf_hint q n 2)
  --> h : 0 + ↑w1 * (U g b r1 - cst r1) + ↑w2 * (U g b r2 - cst r2) + ↑(nu / 2) * (U g b (2 + nu % 2) - cst (2 + nu % 2)) + ↑(pf_hint q n 1) * -Real.exp (-(↑(pf_head p 2) / 32)) + ↑(pf_hint q n 2) * -(↑(pf_head p 1) / 16384) ≤ ↑(pf_sum p (pf_cut q n) (pf_cut q (n + 1)) r1 w1 r2 w2 (2 + nu % 2) (nu / 2) (pf_hint q n 1) (pf_hint q n 2)) / 1073741824 - 2285895680
  have h3 := C.le_node (k := 0) (2 + nu % 2) (by omega) (by decide)
  --> h3 : sgn (2 + nu % 2) * Phi g b ((2 + nu % 2) / 2) (↑0 / 32) ≤ U g b (6 * 0 + (2 + nu % 2))
  rw [show sgn (2 + nu % 2) = sgn nu from if_congr (by omega) rfl rfl, show (2 + nu % 2) / 2 = 1 by omega,
    C.foc (x := t) (by simpa using C.pre.best), mul_zero, zero_add] at h3
  --> h3 : sgn nu * ((t - b) / 8) ≤ U g b (2 + nu % 2)
  have h4 (z : ℝ) : z * (32 * (b - t)) ≤ max (z * pf_head p 3) (z * pf_head p 4) := by
    have b0 : pf_head p 3 / 32 ≤ b - t := C.pre.β0
    have b1 : b - t ≤ pf_head p 4 / 32 := C.pre.β1
    exact le_max_iff.2 ((le_total z 0).imp (mul_le_mul_of_nonpos_left (by linarith)) (mul_le_mul_of_nonneg_left (by linarith)))
  linear_combination h + ((nu / 2 : ℕ) : ℝ) * h3 + h4 (sgn nu * (nu / 2 : ℕ) - s) / 256

theorem Ctx.plain (C : Ctx f g t b p) (h : pf_plain p q r1 r2 w s c = 1) (h1 : r1 < 588) (h2 : r2 < 588) :
    U g b r1 + (w * U g b r2 + s * ((t - b) / 8)) / 4096 + c ≤ 0 := by
  obtain ⟨n, hn, S⟩ := exists_slice g b p q
  --> n : ℕ;  hn : n < pf_cuts q + 1;  S : Slice g b p (pf_cut q n) (pf_cut q (n + 1))
  have := C.bound S h1 4096 h2 w s
  --> this : ↑4096 * U g b r1 + ↑w * U g b r2 + ↑s * ((t - b) / 8) ≤ pf_bound p q n r1 4096 r2 w s
  push_cast at this; /-> this : 4096 * U g b r1 + ↑w * U g b r2 + ↑s * ((t - b) / 8) ≤ pf_bound p q n r1 4096 r2 w s -/ linarith [of_ite h n hn]

theorem Ctx.tied (C : Ctx f g t b p) (ha : Anchor g (b + d)) (hi : i < 32) (hd : d ∈ Icc (i / 32 : ℝ) ((i + 1 : ℕ) / 32))
    {c0 c1 : ℝ} (h : pf_tied p q i r w c0 c1 = 1) (hr : r < 588) : w * U g b r / 4096 + c0 + 32 * c1 * d ≤ 0 := by
  obtain ⟨n, hn, S⟩ := exists_slice g b p q
  --> n : ℕ;  hn : n < pf_cuts q + 1;  S : Slice g b p (pf_cut q n) (pf_cut q (n + 1))
  replace h := of_ite h n hn
  --> h : ∀ e < 2, pf_bound p q n r w (6 * (i + e) + 2 + pf_hint q n 4 % 2) (pf_hint q n 4 / 2) 0 + 4096 * c0 + (4096 * c1 - pf_sign (pf_hint q n 4) * ↑(pf_hint q n 4 / 2) / 256) * ↑(i + e) ≤ 0
  generalize pf_hint q n 4 = τ at h
  --> τ : ℕ
  --> h : ∀ e < 2, pf_bound p q n r w (6 * (i + e) + 2 + τ % 2) (τ / 2) 0 + 4096 * c0 + (4096 * c1 - pf_sign τ * ↑(τ / 2) / 256) * ↑(i + e) ≤ 0
  have key (e : ℕ) (he : e < 2) := (h e he).trans' (add_le_add_left (add_le_add_left (C.bound S hr w (by omega) _ 0) _) _)
  --> key : ∀ e < 2, ↑w * U g b r + ↑(τ / 2) * U g b (6 * (i + e) + 2 + τ % 2) + ↑0 * ((t - b) / 8) + 4096 * c0 + (4096 * c1 - pf_sign τ * ↑(τ / 2) / 256) * ↑(i + e) ≤ 0
  have h3 := C.le_lerp (r := 2 + τ % 2) (by omega) (by omega) hd
  --> h3 : sgn (2 + τ % 2) * Phi g b ((2 + τ % 2) / 2) d ≤ 32 * (↑(i + 1) / 32 - d) * U g b (6 * i + (2 + τ % 2)) + 32 * (d - ↑i / 32) * U g b (6 * (i + 1) + (2 + τ % 2))
  rw [show sgn (2 + τ % 2) = pf_sign τ from if_congr (by omega) rfl rfl, show (2 + τ % 2) / 2 = 1 by omega, C.foc ha] at h3
  --> h3 : pf_sign τ * ((b + d - b) / 8) ≤ …
  have := sub_nonneg.2 hd.1; have := sub_nonneg.2 hd.2
  --> this✝ : 0 ≤ d - ↑i / 32;  this : 0 ≤ ↑(i + 1) / 32 - d
  simp only [← add_assoc] at h3
  --> h3 : pf_sign τ * ((b + d - b) / 8) ≤ 32 * (↑(i + 1) / 32 - d) * U g b (6 * i + 2 + τ % 2) + 32 * (d - ↑i / 32) * U g b (6 * (i + 1) + 2 + τ % 2)
  linear_combination (norm := (push_cast [add_zero]; linarith only)) ((i + 1 : ℕ) / 32 - d) / 128 * key 0 two_pos +
    (d - i / 32) / 128 * key 1 one_lt_two + (τ / 2 : ℕ) / 4096 * h3

end

end W.Pf

end

section -- Final.L.Pf.Main


/-! Every profile in the table is valid. -/

namespace W.Pf

open Set Numerics

variable {f g : ℝ → ℝ} {a b d t u x : ℝ} {i j k l p : ℕ}

theorem Ctx.risk_le (C : Ctx f g t b p) : risk g b ≤ pf_head p 5 / 16384 := by
  obtain h | h := of_ite (C.hyp.2.2 p C.lt).2.1
  --> h : pf_head p 1 ≤ pf_head p 5
  · exact C.pre.H.trans (by gcongr; /-> ⊢ (prof p).H ≤ pf_head p 5 -/ exact h)
  --> h : pf_plain p (pf_plan p 0) 0 0 0 0 (-(↑(pf_head p 5) / 16384)) = 1
  · have h1 := C.le_node (k := 0) 0 (by decide) (by decide)
    --> h1 : sgn 0 * Phi g b (0 / 2) (↑0 / 32) ≤ U g b (6 * 0 + 0)
    have h2 := C.plain h (by norm_num) (by norm_num)
    --> h2 : U g b 0 + (↑0 * U g b 0 + ↑0 * ((t - b) / 8)) / 4096 + -(↑(pf_head p 5) / 16384) ≤ 0
    norm_num [sgn, Phi] at h1 h2; /-> h1 : risk g b ≤ U g b 0;  h2 : U g b 0 ≤ ↑(pf_head p 5) / 16384 -/ linarith

theorem Ctx.psi (C : Ctx f g t b p) (i j : ℕ) (u : ℝ) (hj : j < 97) (h0 : i / 32 ≤ u - b) (h1 : u - b ≤ j / 32) :
    (b - t) ^ 2 / 16 + risk g b + (min (pf_psi p i) (pf_psi p j) : ℕ) / 16384 ≤ (u - t) ^ 2 / 16 + risk g u := by
  generalize hm : min (pf_psi p i) (pf_psi p j) = m
  --> m : ℕ;  hm : min (pf_psi p i) (pf_psi p j) = m
  --> ⊢ (b - t) ^ 2 / 16 + risk g b + ↑m / 16384 ≤ (u - t) ^ 2 / 16 + risk g u
  rcases m.eq_zero_or_pos with rfl | m0
  --> hm : min (pf_psi p i) (pf_psi p j) = 0
  --> ⊢ (b - t) ^ 2 / 16 + risk g b + ↑0 / 16384 ≤ (u - t) ^ 2 / 16 + risk g u
  · simpa using C.pre.best u
  --> m0 : m > 0
  have h2 := C.le_node (k := 0) 0 (by decide) (by decide)
  --> h2 : sgn 0 * Phi g b (0 / 2) (↑0 / 32) ≤ U g b (6 * 0 + 0)
  have h3 := C.le_range 1 (by decide) hj.le h0 h1 (-U g b 0 - m / 16384) ((b - t) / 256) fun k k0 k1 => by
    --> k : ℕ;  k0 : i ≤ k;  k1 : k ≤ j  ⊢ U g b (6 * k + 1) ≤ -U g b 0 - ↑m / 16384 + (b - t) / 256 * ↑k
    obtain ⟨h, hk⟩ := of_ite ((C.hyp.2.2 p C.lt).2.2.1 k (by omega)).1
    --> h : pf_psi p k = 0 ∨ pf_plain p (pf_plan p (1 + k)) (6 * k + 1) 0 4096 (128 * k) (↑(pf_psi p k) / 16384) = 1
    --> hk : ∀ i < k + 1, ∀ j < 97, j < k ∨ min (pf_psi p i) (pf_psi p j) ≤ pf_psi p k
    replace hk := hm ▸ (hk i (by omega) j hj).resolve_left k1.not_gt
    --> hk : m ≤ pf_psi p k
    have := C.plain (h.resolve_left (by omega)) (by omega) (by omega)
    --> this : U g b (6 * k + 1) + (↑4096 * U g b 0 + ↑(128 * k) * ((t - b) / 8)) / 4096 + ↑(pf_psi p k) / 16384 ≤ 0
    rify at hk this; /-> hk : ↑m ≤ ↑(pf_psi p k);  this : U g b (6 * k + 1) + (4096 * U g b 0 + 128 * ↑k * ((t - b) / 8)) / 4096 + ↑(pf_psi p k) / 16384 ≤ 0 -/ linarith
  --> h3 : sgn 1 * Phi g b (1 / 2) (u - b) ≤ -U g b 0 - ↑m / 16384 + (b - t) / 256 * (32 * (u - b))
  norm_num [sgn, Phi] at h2 h3; /-> h2 : risk g b ≤ U g b 0;  h3 : -risk g u ≤ -U g b 0 - ↑m / 16384 + (b - t) / 256 * (32 * (u - b)) + (u - b) ^ 2 / 16 -/ linarith

theorem Ctx.xi (C : Ctx f g t b p) (k : ℕ) (x u : ℝ) (k0 : 32 ≤ k) (k1 : k < 97) (pos : 0 < pf_xi p k) (hu : IsBest g x u)
    (h0 : k / 32 ≤ u - b) (h1 : u - b ≤ (k + 1) / 32) : b + pf_xi p k / 32 ≤ x := by
  have h := ((of_ite ((C.hyp.2.2 p C.lt).2.2.1 k k1).2).resolve_left k0.not_gt).resolve_left pos.ne'
  --> h : ∀ e < 2, if pf_from p k < k then pf_plain p (pf_plan p (66 + k)) (6 * (k + e) + 1) (6 * pf_from p k) 4096 0 (↑(pf_xi p k) * (↑(k + e) - ↑(pf_from p k)) / 8192) = 1 else pf_plain p (pf_plan p (66 + k)) (6 * (k + e) + 3) 0 0 0 (↑(pf_xi p k) / 256) = 1
  have hd : u - b ∈ Icc (k / 32 : ℝ) ((k + 1 : ℕ) / 32) := ⟨h0, mod_cast h1⟩
  generalize pf_from p k = j at h
  --> j : ℕ
  --> h : ∀ e < 2, if j < k then pf_plain p (pf_plan p (66 + k)) (6 * (k + e) + 1) (6 * j) 4096 0 (↑(pf_xi p k) * (↑(k + e) - ↑j) / 8192) = 1 else …
  split_ifs at h with hj
  --> hj : j < k
  --> h : ∀ e < 2, pf_plain p (pf_plan p (66 + k)) (6 * (k + e) + 1) (6 * j) 4096 0 (↑(pf_xi p k) * (↑(k + e) - ↑j) / 8192) = 1
  · have h2 := C.le_node (k := j) 0 (by decide) (by omega)
    --> h2 : sgn 0 * Phi g b (0 / 2) (↑j / 32) ≤ U g b (6 * j + 0)
    have h3 := C.le_cell 1 (by decide) k1 hd (pf_xi p k * j / 8192 - U g b (6 * j)) (-pf_xi p k / 8192) fun e he => by
      --> e : ℕ;  he : e < 2
      --> ⊢ U g b (6 * (k + e) + 1) ≤ ↑(pf_xi p k) * ↑j / 8192 - U g b (6 * j) + -↑(pf_xi p k) / 8192 * ↑(k + e)
      have := C.plain (h e he) (by omega) (by omega)
      --> this : U g b (6 * (k + e) + 1) + (↑4096 * U g b (6 * j) + ↑0 * ((t - b) / 8)) / 4096 + ↑(pf_xi p k) * (↑(k + e) - ↑j) / 8192 ≤ 0
      push_cast at this ⊢; /-> this : U g b (6 * (k + e) + 1) + (4096 * U g b (6 * j) + 0 * ((t - b) / 8)) / 4096 + ↑(pf_xi p k) * (↑k + ↑e - ↑j) / 8192 ≤ 0  ⊢ U g b (6 * (k + e) + 1) ≤ ↑(pf_xi p k) * ↑j / 8192 - U g b (6 * j) + -↑(pf_xi p k) / 8192 * (↑k + ↑e) -/ linarith
    --> h3 : sgn 1 * Phi g b (1 / 2) (u - b) ≤ ↑(pf_xi p k) * ↑j / 8192 - U g b (6 * j) + -↑(pf_xi p k) / 8192 * (32 * (u - b))
    norm_num [sgn, Phi] at h2 h3
    --> h2 : (↑j / 32) ^ 2 / 16 + risk g (b + ↑j / 32) ≤ U g b (6 * j);  h3 : -risk g u ≤ … + (u - b) ^ 2 / 16
    exact le_of_mul_le_mul_left (a := u - b - j / 32) (by linarith [hu (b + j / 32)]) (by rify at hj; /-> hj : ↑j < ↑k  ⊢ 0 < u - b - ↑j / 32 -/ linarith)
  --> hj : ¬j < k
  --> h : ∀ e < 2, pf_plain p (pf_plan p (66 + k)) (6 * (k + e) + 3) 0 0 0 (↑(pf_xi p k) / 256) = 1
  · have h3 := C.le_cell 3 (by decide) k1 hd (-pf_xi p k / 256) 0 fun e he => by
      --> e : ℕ;  he : e < 2  ⊢ U g b (6 * (k + e) + 3) ≤ -↑(pf_xi p k) / 256 + 0 * ↑(k + e)
      have := C.plain (h e he) (by omega) (by omega)
      --> this : U g b (6 * (k + e) + 3) + (↑0 * U g b 0 + ↑0 * ((t - b) / 8)) / 4096 + ↑(pf_xi p k) / 256 ≤ 0
      push_cast at this ⊢; /-> this : U g b (6 * (k + e) + 3) + (0 * U g b 0 + 0 * ((t - b) / 8)) / 4096 + ↑(pf_xi p k) / 256 ≤ 0  ⊢ U g b (6 * (k + e) + 3) ≤ -↑(pf_xi p k) / 256 + 0 * (↑k + ↑e) -/ linarith
    --> h3 : sgn 3 * Phi g b (3 / 2) (u - b) ≤ -↑(pf_xi p k) / 256 + 0 * (32 * (u - b))
    norm_num [sgn, C.foc (x := x) (d := u - b) (by simpa)] at h3; /-> h3 : -((x - b) / 8) ≤ -↑(pf_xi p k) / 256 -/ linarith

/-- The anchor `b + d` is in cell `i`. -/
structure Held (g : ℝ → ℝ) (b d : ℝ) (p i : ℕ) : Prop where
  anchor : Anchor g (b + d)
  lt : i < 32
  mem : d ∈ Icc (i / 32 : ℝ) ((i + 1 : ℕ) / 32)
  okS : pf_okS p = 1
  ok : pf_okCell p i = 1

theorem Ctx.held (C : Ctx f g t b p) (on : pf_head p 6 ≤ 32) (ha : Anchor g a) (h0 : b ≤ a) (h1 : a ≤ b + 1) :
    ∃ d i, a = b + d ∧ Held g b d p i := by
  obtain ⟨i, hi, hd⟩ := exists_cell (d := a - b) 0 31 (by simpa) (by norm_num; /-> ⊢ a ≤ 1 + b -/ linarith)
  --> i : ℕ;  hi : i < 31 + 1;  hd : a - b ∈ Icc (↑(0 + i) / 32) (↑(0 + i + 1) / 32)
  have h := (C.hyp.2.2 p C.lt).2.2.2.resolve_left on.not_gt
  --> h : pf_okS p = 1 ∧ ∀ i < 32, pf_okCell p i = 1
  exact ⟨a - b, i, by ring, by simpa, hi, by simpa using hd, h.1, h.2 i hi⟩

theorem Held.nonneg (A : Held g b d p i) : 0 ≤ d := le_trans (by positivity) A.mem.1

theorem Ctx.lt_d0 (C : Ctx f g t b p) (A : Held g b d p i) : i < pf_head p 6 := by
  by_contra! k
  --> k : pf_head p 6 ≤ i  ⊢ False
  have := C.tied A.anchor A.lt A.mem ((if_pos k).mp (of_ite A.ok)) (by norm_num)
  --> this : ↑0 * U g b 0 / 4096 + 1 / 1024 + 32 * 0 * d ≤ 0
  norm_num at this

theorem Ctx.curv (C : Ctx f g t b p) (A : Held g b d p i) (hl : l < 2) (k : ℕ) (hk : k ≤ i + l + 1) :
    U g b (6 * k + 5) ≤ -(pf_sigma p l / 8192) := by
  have h := C.tied A.anchor A.lt A.mem (((if_neg (C.lt_d0 A).not_ge).mp (of_ite A.ok)).1 k (by omega)) (by have := A.lt; /-> this : i < 32  ⊢ 6 * k + 5 < 588 -/ omega)
  --> h : ↑4096 * U g b (6 * k + 5) / 4096 + ↑(pf_sigma p (k - (i + 1))) / 8192 + 32 * 0 * d ≤ 0
  have : pf_sigma p l ≤ pf_sigma p (k - (i + 1)) := by
    obtain e | e : l = k - (i + 1) ∨ l = k - (i + 1) + 1 := by omega
    exacts [e ▸ le_rfl, e ▸ ((of_ite A.okS).2 _ (by omega)).1]
  rify at this h; /-> h : 4096 * U g b (6 * k + 5) / 4096 + ↑(pf_sigma p (k - (i + 1))) / 8192 + 32 * 0 * d ≤ 0;  this : ↑(pf_sigma p l) ≤ ↑(pf_sigma p (k - (i + 1))) -/ linarith

theorem Ctx.slope (C : Ctx f g t b p) (A : Held g b d p i) (hl : l < 33) (hu : IsBest g x (b + u)) (h0 : d ≤ u)
    (hd : u ∈ Icc ((i + l : ℕ) / 32 : ℝ) ((i + l + 1 : ℕ) / 32)) : pf_sigma p (l + 1) * (u - d) ≤ 1024 * (x - (b + d)) := by
  have hi := A.lt; have := sub_nonneg.2 h0
  --> hi : i < 32;  this : 0 ≤ u - d
  have mono : pf_sigma p (l + 1) * (u - d) ≤ pf_sigma p l * (u - d) := by grw [((of_ite A.okS).2 l hl).1]
  rcases lt_or_ge l 2 with k | k
  --> k : l < 2
  · linarith [C.secant (by omega) (C.curv A k) A.nonneg h0 hd.2 A.anchor hu]
  --> k : 2 ≤ l
  have h3 := C.le_cell 3 (by decide) (by omega) hd ((pf_sigma p (l + 1) - 1024) * d / 8192) (-pf_sigma p (l + 1) / 262144) fun e he => by
    --> e : ℕ;  he : e < 2
    --> ⊢ U g b (6 * (i + l + e) + 3) ≤ (↑(pf_sigma p (l + 1)) - 1024) * d / 8192 + -↑(pf_sigma p (l + 1)) / 262144 * ↑(i + l + e)
    have h := C.tied A.anchor hi A.mem
      ((((if_neg (C.lt_d0 A).not_ge).mp (of_ite A.ok)).2 (l + e) (by omega)).resolve_left (by omega)) (by omega)
    --> h : ↑4096 * U g b (6 * (i + (l + e)) + 3) / 4096 + ↑(pf_sigma p (l + e) * (i + (l + e))) / 262144 + 32 * ((1024 - ↑(pf_sigma p (l + e))) / 262144) * d ≤ 0
    have h1 : pf_sigma p (l + 1) ≤ pf_sigma p (l + e) := by interval_cases e; /-> he : 0 < 2;  h : ↑4096 * U g b (6 * (i + (l + 0)) + 3) / 4096 + ↑(pf_sigma p (l + 0) * (i + (l + 0))) / 262144 + 32 * ((1024 - ↑(pf_sigma p (l + 0))) / 262144) * d ≤ 0  ⊢ pf_sigma p (l + 1) ≤ pf_sigma p (l + 0) -/ exacts [((of_ite A.okS).2 l hl).1, le_rfl]
    have h2 : d ≤ (i + l + e : ℕ) / 32 := A.mem.2.trans (div_le_div_of_nonneg_right (Nat.cast_le.2 (by omega)) (by norm_num))
    rw [← add_assoc] at h
    --> h : ↑4096 * U g b (6 * (i + l + e) + 3) / 4096 + ↑(pf_sigma p (l + e) * (i + l + e)) / 262144 + … ≤ 0
    rify at h h1 h2 ⊢; /-> h : 4096 * U g b (6 * (i + l + e) + 3) / 4096 + ↑(pf_sigma p (l + e)) * (↑i + ↑l + ↑e) / 262144 + … ≤ 0;  h1 : ↑(pf_sigma p (l + 1)) ≤ ↑(pf_sigma p (l + e));  h2 : d ≤ (↑i + ↑l + ↑e) / 32  ⊢ U g b (6 * (i + l + e) + 3) ≤ … + -↑(pf_sigma p (l + 1)) / 262144 * (↑i + ↑l + ↑e) -/ linarith [mul_le_mul_of_nonneg_right h1 (sub_nonneg.2 h2)]
  --> h3 : sgn 3 * Phi g b (3 / 2) u ≤ (↑(pf_sigma p (l + 1)) - 1024) * d / 8192 + -↑(pf_sigma p (l + 1)) / 262144 * (32 * u)
  norm_num [sgn, C.foc hu] at h3; /-> h3 : -((x - b) / 8) ≤ (↑(pf_sigma p (l + 1)) - 1024) * d / 8192 + -↑(pf_sigma p (l + 1)) / 262144 * (32 * u) -/ linarith

theorem Ctx.right (C : Ctx f g t b p) (A : Held g b d p i) (j : ℕ) (ξ u : ℝ) (hj : j < 16) (h0 : j < ξ) (h1 : ξ ≤ j + 1)
    (hu : IsBest g (b + d + ξ) u) (h2 : u ≤ b + d + 1) : u ≤ b + d + pf_s p j / 65536 * ξ := by
  obtain ⟨u, rfl⟩ := add_left_surjective b u
  --> hu : IsBest g (b + d + ξ) ((fun x => b + x) u);  h2 : (fun x => b + x) u ≤ b + d + 1
  --> ⊢ (fun x => b + x) u ≤ b + d + ↑(pf_s p j) / 65536 * ξ
  have h3 : d ≤ u := by linarith [IsBest.mono A.anchor hu (by linarith [j.cast_nonneg (α := ℝ)])]
  have d1 := A.mem.2
  --> d1 : d ≤ ↑(i + 1) / 32
  obtain ⟨l, hl, hd⟩ := exists_cell i 32 (A.mem.1.trans h3) (by push_cast at d1 ⊢; /-> d1 : d ≤ (↑i + 1) / 32  ⊢ u ≤ (↑i + 32 + 1) / 32 -/ linarith)
  --> l : ℕ;  hl : l < 32 + 1;  hd : u ∈ Icc (↑(i + l) / 32) (↑(i + l + 1) / 32)
  have h := C.slope A hl hu h3 hd
  --> h : ↑(pf_sigma p (l + 1)) * (u - d) ≤ 1024 * (b + d + ξ - (b + d))
  have := sub_nonneg.2 h3
  --> this : 0 ≤ u - d
  obtain k | k | k := ((of_ite A.okS).2 l hl).2 j hj <;> rify at k
  --> k : 67108864 ≤ ↑(pf_s p j) * ↑(pf_sigma p (l + 1))
  · linear_combination (k * (u - d) + (pf_s p j : ℝ) * h) / 67108864
  --> k : 32768 * (↑j + 1) < ↑(pf_sigma p (l + 1)) * ↑(l - 1)
  · have : ((l - 1 : ℕ) : ℝ) ≤ 32 * (u - d) := by have := hd.1; /-> this : ↑(i + l) / 32 ≤ u -/ cases l <;> norm_num at this d1 ⊢ <;> linarith
    grw [this] at k; /-> k : 32768 * (↑j + 1) < ↑(pf_sigma p (l + 1)) * (32 * (u - d)) -/ linarith
  --> k : 65536 ≤ ↑(pf_s p j) * ↑j
  · linear_combination h2 + (k + (pf_s p j : ℝ) * h0.le) / 65536

theorem Ctx.left (C : Ctx f g t b p) (A : Held g b d p i) (x u : ℝ) (hx : x < b + d) (hu : IsBest g x u) (h0 : b ≤ u) :
    b + d - u ≤ pf_s p 16 / 65536 * (b + d - x) := by
  obtain ⟨u, rfl⟩ := add_left_surjective b u
  --> hu : IsBest g x ((fun x => b + x) u);  h0 : b ≤ (fun x => b + x) u
  --> ⊢ b + d - (fun x => b + x) u ≤ ↑(pf_s p 16) / 65536 * (b + d - x)
  have h3 : 0 ≤ d - u := by linarith [hu.mono A.anchor hx]
  have h := C.secant (by have := A.lt; omega) (C.curv A two_pos) (by linarith) (sub_nonneg.1 h3) A.mem.2 hu A.anchor
  --> h : 8 * (↑(pf_sigma p 0) / 8192) * (d - u) ≤ b + d - x
  have k := (of_ite A.okS).1
  --> k : 67108864 ≤ pf_s p 16 * pf_sigma p 0
  rify at k; /-> k : 67108864 ≤ ↑(pf_s p 16) * ↑(pf_sigma p 0) -/ linear_combination (k * (d - u) + (1024 * pf_s p 16 : ℝ) * h) / 67108864

theorem valid (H : Hyp) (hv : value ≤ 0.2343) (hp : p < pf_count) : (prof p).Valid := by
  intro f g t b hs pre
  --> f g : ℝ → ℝ;  t b : ℝ;  hs : Sol f g;  pre : Pre f g t b (prof p)  ⊢ Post g t b (prof p)
  have C : Ctx f g t b p := ⟨⟨hs, hv, pre.pos⟩, H, hp, pre⟩
  refine ⟨C.risk_le, C.psi, C.xi, ?_, ?_, ?_⟩ <;> intro on a ha h0 h1 <;> obtain ⟨d, i, rfl, A⟩ := C.held on ha h0 h1
  --> on : (prof p).d0 ≤ 32;  d : ℝ;  i : ℕ;  A : Held g b d p i;  ha : Anchor g (b + d);  h0 : b ≤ b + d
  --> h1 : b + d ≤ b + 1  ⊢ b + d ≤ b + ↑(prof p).d0 / 32
  exacts [by grw [A.mem.2]; gcongr; exact C.lt_d0 A, C.right A, C.left A]

end W.Pf

end

section -- Final.L.Kn.Main



/-! The table of records, and the merge step. -/

namespace W.Kn

open Numerics

noncomputable def rec (i : ℕ) : Rec :=
  ⟨kn_a0 i, kn_a1 i, kn_num 2 i, kn_num 3 i, kn_num 4 i, kn_num 5 i, kn_num 6 i, kn_num 7 i, kn_num 8 i,
    fun j => kn_num (9 + j) i, fun j => kn_num (25 + j) i⟩

def Hyp : Prop := kn_kind 0 = 0 ∧ ∀ i < kn_count, kn_kind i ≠ 1 ∨ 0 < kn_nsrc i ∧ kn_data 0 (kn_src i 0) ≤ kn_data 0 i ∧
  ∀ n < kn_nsrc i, kn_sub (kn_src i n) i = 1 ∧
    (if n + 1 < kn_nsrc i then kn_data 0 (kn_src i (n + 1)) else kn_data 1 i) ≤ kn_data 1 (kn_src i n)

variable {f g : ℝ → ℝ} {a : ℝ} {i j k l : ℕ}

theorem src_lt (H : Hyp) (h : kn_kind i ≠ 0) (n : ℕ) : kn_src i n < i := by
  have : i ≠ 0 := fun e => h (e ▸ H.1)
  unfold kn_src; /-> ⊢ i - 1 - kn_back (kn_off i + n) < i -/ omega

theorem num_nonneg (k i : ℕ) : 0 ≤ kn_num k i := by unfold kn_num; /-> ⊢ 0 ≤ ↑(kn_data k i) / 65536 -/ positivity
theorem num_le (h : kn_data k i ≤ kn_data l j) : kn_num k i ≤ kn_num l j := by unfold kn_num; /-> ⊢ ↑(kn_data k i) / 65536 ≤ ↑(kn_data l j) / 65536 -/ gcongr

theorem side_sub (h : kn_sub j i = 1) (S : Side f g a (rec j)) : Side f g a (rec i) := by
  obtain ⟨h2, h3, h4, h5, h6, h7, h8, h9⟩ := of_not_not fun k => zero_ne_one ((if_neg k).symm.trans h)
  --> h2 : kn_data 2 i ≤ kn_data 2 j;  h3 : kn_data 3 j ≤ kn_data 3 i;  h4 : kn_data 4 i ≤ kn_data 4 j
  --> h5 : kn_data 5 j ≤ kn_data 5 i;  h6 : kn_data 6 i ≤ kn_data 6 j;  h7 : kn_data 7 i ≤ kn_data 7 j
  --> h8 : kn_data 8 j ≤ kn_data 8 i
  --> h9 : (∑ k ∈ Finset.range 16, if kn_data 5 j ≤ 65536 * k ∨ kn_data (9 + k) i ≤ kn_data (9 + k) j ∧ kn_data (25 + k) j ≤ kn_data (25 + k) i then 0 else 1) = 0
  have key {k : ℕ} {ξ : ℝ} (h1 : k < ξ) (h2 : ξ < top f a) :
      kn_data (9 + k) i ≤ kn_data (9 + k) j ∧ kn_data (25 + k) j ≤ kn_data (25 + k) i := by
    have := Finset.sum_eq_zero_iff.1 h9 k (Finset.mem_range.2 (by rify; /-> ⊢ ↑k < 16 -/ linarith [top_le f a]))
    --> this : (if kn_data 5 j ≤ 65536 * k ∨ kn_data (9 + k) i ≤ kn_data (9 + k) j ∧ kn_data (25 + k) j ≤ kn_data (25 + k) i then 0 else 1) = 0
    have t : top f a ≤ kn_data 5 j / 65536 := S.t1
    split_ifs at this with e
    --> e : kn_data 5 j ≤ 65536 * k ∨ kn_data (9 + k) i ≤ kn_data (9 + k) j ∧ kn_data (25 + k) j ≤ kn_data (25 + k) i
    --> this : 0 = 0
    exact e.resolve_left (by rify; /-> ⊢ ¬↑(kn_data 5 j) ≤ 65536 * ↑k -/ linarith)
  refine ⟨(num_le h2).trans S.H0, S.H1.trans (num_le h3), (num_le h4).trans S.t0, S.t1.trans (num_le h5),
    fun ξ k => le_trans (add_le_add le_rfl (num_le h6)) (S.land ξ k), fun G k => (num_le h7).trans (S.G0 G k),
    fun G k => (S.G1 G k).trans (num_le h8), fun k => S.next ((num_le h8).trans_lt k),
    fun k ξ a b c => le_trans ?_ (S.s0 k ξ a b c), fun k ξ a b c => (S.s1 k ξ a b c).trans ?_,
    fun k => (num_le h6).trans (S.gap k)⟩ <;>
    have := k.cast_nonneg.trans a.le <;> gcongr
  --> S : Side f g a✝ (rec j);  key : ∀ {k : ℕ} {ξ : ℝ}, ↑k < ξ → ξ < top f a✝ → …;  k : ℕ;  ξ : ℝ
  --> a : ↑k < ξ;  b : ξ ≤ ↑k + 1;  c : ξ < top f a✝;  this : 0 ≤ ξ  ⊢ (rec i).s0 k ≤ (rec j).s0 k
  exacts [num_le (key a c).1, num_le (key a c).2]

/-- Consecutive intervals cover. -/
theorem chain {lo hi : ℕ → ℝ} {N : ℕ} {b : ℝ} (hN : 0 < N) (h0 : lo 0 ≤ a) (h1 : a ≤ b)
    (h : ∀ n < N, (if n + 1 < N then lo (n + 1) else b) ≤ hi n) : ∃ n < N, lo n ≤ a ∧ a ≤ hi n := by
  by_contra! k
  --> k : ∀ n < N, lo n ≤ a → hi n < a  ⊢ False
  have (n : ℕ) (hn : n < N) : lo n ≤ a := by
    induction n with
    --> hn : 0 < N  ⊢ lo 0 ≤ a
    | zero => exact h0
    --> ih : n < N → lo n ≤ a;  hn : n + 1 < N  ⊢ lo (n + 1) ≤ a
    | succ n ih => linarith [(if_pos hn).symm.trans_le (h n (by omega)), k n (by omega) (ih (by omega))]
  linarith [(if_neg (by omega)).symm.trans_le (h (N - 1) (by omega)), k (N - 1) (by omega) (this _ (by omega))]

theorem merge (H : Hyp) (hi : i < kn_count) (hk : kn_kind i = 1) (ih : ∀ n, Know (rec (kn_src i n))) : Know (rec i) := by
  obtain ⟨hN, h0, h⟩ := (H.2 i hi).resolve_left (not_not.2 hk)
  --> hN : 0 < kn_nsrc i;  h0 : kn_data 0 (kn_src i 0) ≤ kn_data 0 i
  --> h : ∀ n < kn_nsrc i, kn_sub (kn_src i n) i = 1 ∧ (if n + 1 < kn_nsrc i then kn_data 0 (kn_src i (n + 1)) else kn_data 1 i) ≤ kn_data 1 (kn_src i n)
  intro f g a hs ha a0 a1
  --> f g : ℝ → ℝ;  a : ℝ;  hs : Sol f g;  ha : Anchor g a;  a0 : (rec i).a0 ≤ a;  a1 : a ≤ (rec i).a1
  --> ⊢ Side f g a (rec i)
  have le {k i l j} (h : kn_data k i ≤ kn_data l j) := sub_le_sub_right (num_le h) 256
  --> le : ∀ {k i l j : ℕ}, kn_data k i ≤ kn_data l j → kn_num k i - 256 ≤ kn_num l j - 256
  obtain ⟨n, hn, b0, b1⟩ := chain (lo := fun n => kn_a0 (kn_src i n)) (hi := fun n => kn_a1 (kn_src i n)) hN
    ((le h0).trans a0) a1 fun n hn => by have := (h n hn).2; /-> n : ℕ;  hn : n < kn_nsrc i;  this : (if n + 1 < kn_nsrc i then kn_data 0 (kn_src i (n + 1)) else kn_data 1 i) ≤ kn_data 1 (kn_src i n)  ⊢ (if n + 1 < kn_nsrc i then kn_a0 (kn_src i (n + 1)) else (rec i).a1) ≤ kn_a1 (kn_src i n) -/ split_ifs at this ⊢ <;> exact le this
  --> n : ℕ;  hn : n < kn_nsrc i;  b0 : kn_a0 (kn_src i n) ≤ a;  b1 : a ≤ kn_a1 (kn_src i n)
  exact side_sub (h n hn).1 (ih n hs ha b0 b1)

end W.Kn

end

section -- Final.L.Tab.Main



/-! What the tables of Tab/Part.py mean: `wall`, `wall_mirror` and `psi`. They need no hypothesis. -/

namespace W.Tab

open MeasureTheory Set Numerics Dee

theorem cast_sub (a b : ℕ) : ((a - b : ℕ) : ℝ) = max ((a : ℝ) - b) 0 := by
  rcases le_total a b with h | h <;> simp [h]

theorem cast_div_le (a b : ℕ) : b * ((a / b : ℕ) : ℝ) ≤ a := mod_cast Nat.mul_div_le a b
theorem le_cast_div (a : ℕ) {b : ℕ} (h : 0 < b) : a + 1 ≤ b * (((a / b : ℕ) : ℝ) + 1) := mod_cast Nat.lt_mul_div_succ a h

variable {x t : ℝ}

theorem floorAux_le (h : x ≤ t) (n : ℕ) {r : ℕ} (hr : r ≤ t) : tb_floorAux x r n ≤ t := by
  induction n generalizing r with
  --> ⊢ ↑(tb_floorAux x r 0) ≤ t
  | zero => rwa [tb_floorAux, if_pos rfl]
  --> ih : ∀ {r : ℕ}, ↑r ≤ t → ↑(tb_floorAux x r n) ≤ t  ⊢ ↑(tb_floorAux x r (n + 1)) ≤ t
  | succ n ih => rw [tb_floorAux, if_neg n.succ_ne_zero]; apply ih; /-> ⊢ ↑(if ↑(r + 2 ^ (n + 1 - 1)) ≤ x then r + 2 ^ (n + 1 - 1) else r) ≤ t -/ split_ifs <;> linarith

theorem lt_floorAux (n : ℕ) {r : ℕ} (hr : x < r + 2 ^ n) : x < tb_floorAux x r n + 1 := by
  induction n generalizing r with
  --> hr : x < ↑r + 2 ^ 0  ⊢ x < ↑(tb_floorAux x r 0) + 1
  | zero => rwa [tb_floorAux, if_pos rfl, ← pow_zero 2]
  | succ n ih =>
    --> ih : ∀ {r : ℕ}, x < ↑r + 2 ^ n → x < ↑(tb_floorAux x r n) + 1;  hr : x < ↑r + 2 ^ (n + 1)
    --> ⊢ x < ↑(tb_floorAux x r (n + 1)) + 1
    rw [tb_floorAux, if_neg n.succ_ne_zero]; apply ih
    --> ⊢ x < ↑(if ↑(r + 2 ^ (n + 1 - 1)) ≤ x then r + 2 ^ (n + 1 - 1) else r) + 2 ^ n
    rw [pow_succ] at hr
    --> hr : x < ↑r + 2 ^ n * 2
    split_ifs with h <;> push_cast at h ⊢ <;> linarith

theorem floor_le (h : x ≤ t) (h0 : 0 ≤ t) : tb_floor x ≤ t := floorAux_le h _ (by simpa)
theorem lt_floor (h : x < 2 ^ 36) : x < tb_floor x + 1 := lt_floorAux _ (by simpa using h)

theorem cdfR_eq (n : ℕ) : tb_cdfR n = ∫ t in Iic (n / 256 - 8 : ℝ), phi t := by
  rw [integral_Iic_phi, neg_sub, gtail_eq_erf]; rfl

theorem quad_le {F : ℝ → ℝ} (hF : Tame F) (h0 : ∀ t, 0 ≤ F t) {c : ℕ → ℕ} {S : ℝ} (hS : 0 ≤ S)
    (h : ∀ (n : ℕ) (t : ℝ), t ≤ n / 256 - 8 → c n ≤ S * F t) (a N : ℕ) :
    (tb_cdf a * c a + ∑ n ∈ Finset.range N, tb_mass (a + n) * c (a + n + 1) : ℕ) ≤ 4294967296 * S * ∫ t, phi t * F t := by
  have i := hF.integrable_phi
  --> i : Integrable (fun z => phi z * F z) volume
  have key {s : Set ℝ} (hs : MeasurableSet s) (n : ℕ) (hn : ∀ t ∈ s, t ≤ n / 256 - 8) :
      tb_floor (4294967296 * ∫ t in s, phi t) * c n ≤ 4294967296 * S * ∫ t in s, phi t * F t := by
    grw [floor_le le_rfl (by positivity), mul_assoc, mul_assoc, ← integral_mul_const, ← integral_const_mul S]
    --> ⊢ 4294967296 * ∫ (a : ℝ) in s, phi a * ↑(c n) ≤ 4294967296 * ∫ (a : ℝ) in s, S * (phi a * F a)
    gcongr 1
    --> ⊢ ∫ (a : ℝ) in s, phi a * ↑(c n) ≤ ∫ (a : ℝ) in s, S * (phi a * F a)
    exact setIntegral_mono_on (integrable_phi.mul_const _).integrableOn (i.const_mul _).integrableOn hs fun t ht => by
      --> t : ℝ;  ht : t ∈ s  ⊢ phi t * ↑(c n) ≤ S * (phi t * F t)
      linear_combination phi t * h n t (hn t ht)
  grw [← setIntegral_le_integral (s := Iic ((a + N : ℕ) / 256 - 8 : ℝ)) i (.of_forall fun t => mul_nonneg (phi_nonneg t) (h0 t))]
  --> ⊢ … ≤ 4294967296 * S * ∫ (x : ℝ) in Iic (↑(a + N) / 256 - 8), phi x * F x
  induction N with
  --> ⊢ ↑(tb_cdf a * c a + ∑ n ∈ Finset.range 0, tb_mass (a + n) * c (a + n + 1)) ≤ 4294967296 * S * ∫ (x : ℝ) in Iic (↑(a + 0) / 256 - 8), phi x * F x
  | zero => simpa [tb_cdf, cdfR_eq] using key measurableSet_Iic a fun _ h => h
  | succ N ih =>
    --> ih : ↑(tb_cdf a * c a + ∑ n ∈ Finset.range N, tb_mass (a + n) * c (a + n + 1)) ≤ 4294967296 * S * ∫ (x : ℝ) in Iic (↑(a + N) / 256 - 8), phi x * F x
    --> ⊢ ↑(tb_cdf a * c a + ∑ n ∈ Finset.range (N + 1), tb_mass (a + n) * c (a + n + 1)) ≤ 4294967296 * S * ∫ (x : ℝ) in Iic (↑(a + (N + 1)) / 256 - 8), phi x * F x
    have := key (measurableSet_Ioc (a := ((a + N : ℕ) / 256 - 8 : ℝ))) (a + N + 1) fun _ h => h.2
    --> this : ↑(tb_floor (4294967296 * ∫ (t : ℝ) in Ioc (↑(a + N) / 256 - 8) (↑(a + N + 1) / 256 - 8), phi t)) * ↑(c (a + N + 1)) ≤ 4294967296 * S * ∫ (t : ℝ) in Ioc (↑(a + N) / 256 - 8) (↑(a + N + 1) / 256 - 8), phi t * F t
    rw [← intervalIntegral.integral_of_le (by push_cast; linarith), ← intervalIntegral.integral_of_le (by push_cast; /-> this : ↑(tb_floor (4294967296 * ∫ (x : ℝ) in ↑(a + N) / 256 - 8..↑(a + N + 1) / 256 - 8, phi x)) * ↑(c (a + N + 1)) ≤ …  ⊢ (↑a + ↑N) / 256 - 8 ≤ (↑a + ↑N + 1) / 256 - 8 -/ linarith),
      ← intervalIntegral.integral_Iic_sub_Iic i.integrableOn i.integrableOn,
      ← intervalIntegral.integral_Iic_sub_Iic integrable_phi.integrableOn integrable_phi.integrableOn] at this
    --> this : ↑(tb_floor (4294967296 * (∫ (x : ℝ) in Iic (↑(a + N + 1) / 256 - 8), phi x ∂volume - ∫ (x : ℝ) in Iic (↑(a + N) / 256 - 8), phi x ∂volume))) * ↑(c (a + N + 1)) ≤ 4294967296 * S * (∫ (x : ℝ) in Iic (↑(a + N + 1) / 256 - 8), phi x * F x ∂volume - ∫ (x : ℝ) in Iic (↑(a + N) / 256 - 8), phi x * F x ∂volume)
    rw [Finset.sum_range_succ, ← add_assoc, ← add_assoc, Nat.cast_add, Nat.cast_mul, tb_mass, cdfR_eq, cdfR_eq]
    --> ⊢ ↑(tb_cdf a * c a + ∑ x ∈ Finset.range N, tb_mass (a + x) * c (a + x + 1)) + ↑(tb_floor (4294967296 * ((∫ (t : ℝ) in Iic (↑(a + N + 1) / 256 - 8), phi t) - ∫ (t : ℝ) in Iic (↑(a + N) / 256 - 8), phi t))) * ↑(c (a + N + 1)) ≤ 4294967296 * S * ∫ (x : ℝ) in Iic (↑(a + N + 1) / 256 - 8), phi x * F x
    linarith

/-! ### WALL -/

theorem sig_le {m : ℕ} (h : x ≤ m / 1024 - 10) : tb_sig (min m 32768) ≤ 2147483648 * (1 / (1 + Real.exp x)) := by
  unfold tb_sig; split_ifs with k
  --> k : min m 32768 < 32768
  --> ⊢ ↑(tb_floor (2147483648 / (1 + Real.exp (↑(min m 32768) / 1024 - 10)))) ≤ 2147483648 * (1 / (1 + Real.exp x))
  · rw [min_eq_left (by omega), mul_one_div]; /-> ⊢ ↑(tb_floor (2147483648 / (1 + Real.exp (↑m / 1024 - 10)))) ≤ 2147483648 / (1 + Real.exp x) -/ exact floor_le (by gcongr) (by positivity)
  --> k : ¬min m 32768 < 32768  ⊢ ↑0 ≤ 2147483648 * (1 / (1 + Real.exp x))
  · push_cast; /-> ⊢ 0 ≤ 2147483648 * (1 / (1 + Real.exp x)) -/ positivity

theorem le_exp (m : ℕ) : 4294967296 * Real.exp (-(m / 32)) ≤ tb_exp m := by
  have : Real.exp (-(m / 32)) ≤ 1 := by simp; /-> ⊢ 0 ≤ ↑m / 32 -/ positivity
  rw [tb_exp, Nat.cast_succ]; /-> ⊢ 4294967296 * Real.exp (-(↑m / 32)) ≤ ↑(tb_floor (4294967296 * Real.exp (-(↑m / 32)))) + 1 -/ exact (lt_floor (by linarith)).le

theorem wallSum_le (i l a b : ℕ) : tb_wallSum i l a b ≤ 4294967296 * wallInt (i / 64) (l / 32 - 16) := by
  grw [tb_wallSum, Nat.cast_div_le, quad_le (tame_wall (i / 64) (l / 32 - 16)) (fun _ => by positivity) (c := tb_wallTerm i l)
    (S := 2147483648) (by norm_num), wallInt]
  --> ⊢ (4294967296 * 2147483648 * ∫ (t : ℝ), phi t * (1 / (1 + Real.exp (↑i / 64 * t + (↑i / 64) ^ 2 / 2 - (↑l / 32 - 16))))) / ↑2147483648 ≤ 4294967296 * ∫ (t : ℝ), phi t * (1 / (1 + Real.exp (↑i / 64 * t + (↑i / 64) ^ 2 / 2 - (↑l / 32 - 16))))
  · push_cast; /-> ⊢ … / 2147483648 ≤ … -/ linarith
  --> ⊢ ∀ (n : ℕ), ∀ t ≤ ↑n / 256 - 8, ↑(tb_wallTerm i l n) ≤ 2147483648 * (1 / (1 + Real.exp (↑i / 64 * t + (↑i / 64) ^ 2 / 2 - (↑l / 32 - 16))))
  refine fun n t ht => sig_le ?_
  --> n : ℕ;  t : ℝ;  ht : t ≤ ↑n / 256 - 8
  --> ⊢ ↑i / 64 * t + (↑i / 64) ^ 2 / 2 - (↑l / 32 - 16) ≤ ↑((i * n + 2 * i * i + 425999 - (2048 * i + 512 * l)) / 16) / 1024 - 10
  generalize e : (i * n + 2 * i * i + 425999 - (2048 * i + 512 * l)) / 16 = m
  --> m : ℕ;  e : (i * n + 2 * i * i + 425999 - (2048 * i + 512 * l)) / 16 = m
  --> ⊢ ↑i / 64 * t + (↑i / 64) ^ 2 / 2 - (↑l / 32 - 16) ≤ ↑m / 1024 - 10
  have : i * n + 2 * i * i + 425984 ≤ 16 * m + 2048 * i + 512 * l := by omega
  rify at this; grw [ht]; /-> this : ↑i * ↑n + 2 * ↑i * ↑i + 425984 ≤ 16 * ↑m + 2048 * ↑i + 512 * ↑l  ⊢ ↑i / 64 * (↑n / 256 - 8) + (↑i / 64) ^ 2 / 2 - (↑l / 32 - 16) ≤ ↑m / 1024 - 10 -/ linarith

theorem wall_entry (i k : ℕ) : Wall (i / 64) (Real.exp (-(k / 32))) (tb_wall i k / 2 ^ 32) := by
  rw [tb_wall, tb_wallLine]
  --> ⊢ Wall (↑i / 64) (Real.exp (-(↑k / 32))) (↑(if tb_wallLam i (tb_wallBest i k) ≤ k + 512 then tb_wallInt i (tb_wallBest i k) - tb_exp (min (k + 512 - tb_wallLam i (tb_wallBest i k)) 768) else 0) / 2 ^ 32)
  generalize tb_wallBest i k = j
  --> j : ℕ
  --> ⊢ Wall (↑i / 64) (Real.exp (-(↑k / 32))) (↑(if tb_wallLam i j ≤ k + 512 then tb_wallInt i j - tb_exp (min (k + 512 - tb_wallLam i j) 768) else 0) / 2 ^ 32)
  have h1 : (tb_wallInt i j : ℝ) ≤ _ := wallSum_le ..
  --> h1 : ↑(tb_wallInt i j) ≤ 4294967296 * wallInt (↑i / 64) (↑(tb_wallLam i j) / 32 - 16)
  generalize tb_wallLam i j = l at h1 ⊢
  --> l : ℕ;  h1 : ↑(tb_wallInt i j) ≤ 4294967296 * wallInt (↑i / 64) (↑l / 32 - 16)
  --> ⊢ Wall (↑i / 64) (Real.exp (-(↑k / 32))) (↑(if l ≤ k + 512 then tb_wallInt i j - tb_exp (min (k + 512 - l) 768) else 0) / 2 ^ 32)
  split_ifs with h
  swap; /-> h : ¬l ≤ k + 512  ⊢ Wall (↑i / 64) (Real.exp (-(↑k / 32))) (↑0 / 2 ^ 32) -/ · rw [Nat.cast_zero, zero_div]; /-> ⊢ Wall (↑i / 64) (Real.exp (-(↑k / 32))) 0 -/ exact wall_zero _ _
  --> h : l ≤ k + 512
  --> ⊢ Wall (↑i / 64) (Real.exp (-(↑k / 32))) (↑(tb_wallInt i j - tb_exp (min (k + 512 - l) 768)) / 2 ^ 32)
  rw [cast_sub, max_def]; split_ifs
  --> h✝ : ↑(tb_wallInt i j) - ↑(tb_exp (min (k + 512 - l) 768)) ≤ 0
  --> ⊢ Wall (↑i / 64) (Real.exp (-(↑k / 32))) (0 / 2 ^ 32)
  · rw [zero_div]; exact wall_zero _ _
  --> h✝ : ¬↑(tb_wallInt i j) - ↑(tb_exp (min (k + 512 - l) 768)) ≤ 0
  --> ⊢ Wall (↑i / 64) (Real.exp (-(↑k / 32))) ((↑(tb_wallInt i j) - ↑(tb_exp (min (k + 512 - l) 768))) / 2 ^ 32)
  refine wall_of_le (l / 32 - 16) ?_
  --> ⊢ … / 2 ^ 32 + Real.exp (↑l / 32 - 16) * Real.exp (-(↑k / 32)) ≤ wallInt (↑i / 64) (↑l / 32 - 16)
  grw [h1, ← le_exp, min_le_left, Nat.cast_sub h, ← Real.exp_add]
  --> ⊢ (4294967296 * wallInt (↑i / 64) (↑l / 32 - 16) - 4294967296 * Real.exp (-((↑(k + 512) - ↑l) / 32))) / 2 ^ 32 + Real.exp (↑l / 32 - 16 + -(↑k / 32)) ≤ wallInt (↑i / 64) (↑l / 32 - 16)
  push_cast; rw [show (l / 32 - 16 + -(k / 32) : ℝ) = -((k + 512 - l) / 32) by ring]; /-> ⊢ (… - 4294967296 * Real.exp (-((↑k + 512 - ↑l) / 32))) / 2 ^ 32 + Real.exp (-((↑k + 512 - ↑l) / 32)) ≤ wallInt (↑i / 64) (↑l / 32 - 16) -/ linarith

variable {g : ℝ → ℝ} {w w' v v' A : ℝ}

theorem wall (hg : Tame g) (hm : Monotone g) (i k : ℕ) (hA : 0 ≤ A) (hv : A ≤ v' - v) (hw : w' - w ≤ i / 64)
    (hK : Kp g w v ≤ A ^ 2 * Real.exp (-(k / 32))) : A ^ 2 * (tb_wall i k / 2 ^ 32) ≤ Km g w' v' :=
  wall_entry i k hg hm hA hv hw hK

theorem wall_mirror (hg : Tame g) (hm : Monotone g) (i k : ℕ) (hA : 0 ≤ A) (hv : A ≤ v' - v) (hw : w' - w ≤ i / 64)
    (hK : Km g w' v' ≤ A ^ 2 * Real.exp (-(k / 32))) : A ^ 2 * (tb_wall i k / 2 ^ 32) ≤ Kp g w v :=
  Wall.mirror (wall_entry i k) hg hm hA hv hw hK

/-! ### PSI -/

theorem psiR_pos (q : ℕ) : 0 < tb_psiR q := Nat.succ_pos _
theorem psiM_pos (q : ℕ) : (0 : ℝ) < (tb_psiR q / 65536) ^ 2 := by have := psiR_pos q; /-> this : 0 < tb_psiR q -/ positivity

theorem psiG_le (q j : ℕ) (h0 : 0 ≤ x) (h : j < 1536 → x ≤ tb_psiS q j) :
    tb_psiG q j ≤ 536870912 * psiG ((tb_psiR q / 65536) ^ 2) x := by
  have := psiG_nonneg (psiM_pos q) h0
  --> this : 0 ≤ psiG ((↑(tb_psiR q) / 65536) ^ 2) x
  induction j with
  | zero =>
    --> h : 0 < 1536 → x ≤ tb_psiS q 0  ⊢ ↑(tb_psiG q 0) ≤ 536870912 * psiG ((↑(tb_psiR q) / 65536) ^ 2) x
    obtain rfl : x = 0 := le_antisymm (by simpa [tb_psiS] using h) h0
    --> ⊢ ↑(tb_psiG q 0) ≤ 536870912 * psiG ((↑(tb_psiR q) / 65536) ^ 2) 0
    rw [tb_psiG]; /-> ⊢ ↑(if 0 = 0 then 2147483648 else if 0 < 1536 then min (tb_psiG q (0 - 1)) (tb_psiC q (0 - 1)) else 0) ≤ … -/ norm_num [psiG, psiH, psiF, psiA]
  | succ j ih =>
    --> ih : (j < 1536 → x ≤ tb_psiS q j) → ↑(tb_psiG q j) ≤ 536870912 * psiG ((↑(tb_psiR q) / 65536) ^ 2) x
    --> h : j + 1 < 1536 → x ≤ tb_psiS q (j + 1)
    --> ⊢ ↑(tb_psiG q (j + 1)) ≤ 536870912 * psiG ((↑(tb_psiR q) / 65536) ^ 2) x
    rw [tb_psiG, if_neg j.succ_ne_zero]; split_ifs with hj <;> push_cast
    swap; /-> hj : ¬j + 1 < 1536  ⊢ 0 ≤ 536870912 * psiG ((↑(tb_psiR q) / 65536) ^ 2) x -/ positivity
    --> hj : j + 1 < 1536
    --> ⊢ min ↑(tb_psiG q j) ↑(tb_psiC q j) ≤ 536870912 * psiG ((↑(tb_psiR q) / 65536) ^ 2) x
    rcases le_total x (tb_psiS q j) with k | k
    --> k : x ≤ tb_psiS q j
    · exact min_le_of_left_le (ih fun _ => k)
    --> k : tb_psiS q j ≤ x
    refine min_le_of_right_le (floor_le ?_ (by positivity))
    --> ⊢ 536870912 * tb_psiCell ((↑(tb_psiR q) / 65536) ^ 2) (tb_psiS q j) (tb_psiS q (j + 1)) (tb_psiE q j) (tb_psiE q (j + 1)) ≤ …
    grw [← le_psiG (psiM_pos q) (by unfold tb_psiS; positivity) k (h hj)]
    --> ⊢ … ≤ 536870912 * (3 + (↑(tb_psiR q) / 65536) ^ 2 / ((↑(tb_psiR q) / 65536) ^ 2 + psiA (tb_psiS q (j + 1))) - psiA (-tb_psiS q (j + 1)) / ((↑(tb_psiR q) / 65536) ^ 2 + psiA (tb_psiS q j)) - (1 - Real.exp (-tb_psiS q (j + 1))) ^ 2 / ((↑(tb_psiR q) / 65536) ^ 2 + psiA (-tb_psiS q j)))
    simp only [tb_psiCell, tb_psiE, psiA, one_div, ← Real.exp_neg, neg_neg, sub_neg_eq_add, le_rfl]

variable {d : ℝ}

theorem psiSum_le {D : ℕ} (h0 : 0 ≤ d) (hD : d ≤ D / 65536) (q a : ℕ) :
    tb_psiSum D q (tb_psiR q) a ≤ 16777216 * psiInt ((tb_psiR q / 65536) ^ 2) d := by
  grw [tb_psiSum, Nat.cast_div_le, quad_le (tame_psiG (psiM_pos q) d) (fun _ => psiG_nonneg (psiM_pos q) (le_max_right ..))
    (c := tb_psiTerm D q (tb_psiR q)) (S := 536870912) (by norm_num), psiInt]
  --> ⊢ (4294967296 * 536870912 * ∫ (t : ℝ), phi t * psiG ((↑(tb_psiR q) / 65536) ^ 2) (max (d * t + d ^ 2 / 2) 0)) / ↑137438953472 ≤ 16777216 * ∫ (z : ℝ), phi z * psiG ((↑(tb_psiR q) / 65536) ^ 2) (max (d * z + d ^ 2 / 2) 0)
  · push_cast; /-> ⊢ … / 137438953472 ≤ … -/ linarith
  --> ⊢ ∀ (n : ℕ), ∀ t ≤ ↑n / 256 - 8, ↑(tb_psiTerm D q (tb_psiR q) n) ≤ 536870912 * psiG ((↑(tb_psiR q) / 65536) ^ 2) (max (d * t + d ^ 2 / 2) 0)
  refine fun n t ht => psiG_le _ _ (le_max_right ..) fun hj => ?_
  --> n : ℕ;  t : ℝ;  ht : t ≤ ↑n / 256 - 8
  --> hj : min (D * (512 * n + D - 1048576) / (512 * tb_psiR q) + 1) 1536 < 1536
  --> ⊢ max (d * t + d ^ 2 / 2) 0 ≤ tb_psiS q (min (D * (512 * n + D - 1048576) / (512 * tb_psiR q) + 1) 1536)
  rw [min_eq_left ((min_lt_iff.1 hj).resolve_right (lt_irrefl _)).le, tb_psiS]
  --> ⊢ max (d * t + d ^ 2 / 2) 0 ≤ ↑(tb_psiR q * (D * (512 * n + D - 1048576) / (512 * tb_psiR q) + 1)) / 16777216
  refine max_le ?_ (by positivity)
  --> ⊢ d * t + d ^ 2 / 2 ≤ ↑(tb_psiR q * (D * (512 * n + D - 1048576) / (512 * tb_psiR q) + 1)) / 16777216
  have := le_cast_div (D * (512 * n + D - 1048576)) (Nat.mul_pos (by norm_num : 0 < 512) (psiR_pos q))
  --> this : ↑(D * (512 * n + D - 1048576)) + 1 ≤ ↑(512 * tb_psiR q) * (↑(D * (512 * n + D - 1048576) / (512 * tb_psiR q)) + 1)
  push_cast [cast_sub] at this ⊢
  --> this : ↑D * max (512 * ↑n + ↑D - 1048576) 0 + 1 ≤ 512 * ↑(tb_psiR q) * …
  --> ⊢ d * t + d ^ 2 / 2 ≤ ↑(tb_psiR q) * (↑(D * (512 * n + D - 1048576) / (512 * tb_psiR q)) + 1) / 16777216
  have h1 : d * (131072 * t + 65536 * d) ≤ D / 65536 * max (512 * (n : ℝ) + D - 1048576) 0 := by
    grw [← le_max_left (131072 * t + 65536 * d) 0 |>.trans (max_le_max (by linarith : _ ≤ 512 * (n : ℝ) + D - 1048576) le_rfl)
      |> (mul_le_mul_of_nonneg hD · h0 (le_max_right ..))]
  linarith

theorem psi_max {H a b : ℝ} (ha : Psi d H a) (hb : Psi d H b) : Psi d H (max a b) := by
  rw [max_def]; /-> ⊢ Psi d H (if a ≤ b then b else a) -/ split_ifs <;> assumption

theorem psiLine_ok (h n k : ℕ) (h0 : tb_psiD n / 65536 ≤ d) (h1 : d ≤ tb_psiD (n + 1) / 65536) :
    Psi d (h / 128) (tb_psiLine h n k / 2 ^ 32) := by
  have hI : (tb_psiInt n k : ℝ) ≤ _ := psiSum_le (le_trans (by positivity) h0) h1 ..
  --> hI : ↑(tb_psiInt n k) ≤ 16777216 * psiInt ((↑(tb_psiR (3 * n / 64 + k)) / 65536) ^ 2) d
  refine Psi.mono (psi_max (psi_of_int (psiM_pos (3 * n / 64 + k)) _ _) (psi_zero _ _)) ?_
  --> ⊢ ↑(tb_psiLine h n k) / 2 ^ 32 ≤ max (d ^ 2 * (psiInt ((↑(tb_psiR (3 * n / 64 + k)) / 65536) ^ 2) d - 47 / 16 - ↑h / 128 / 2) - (↑(tb_psiR (3 * n / 64 + k)) / 65536) ^ 2 * (↑h / 128)) 0
  rw [tb_psiLine]
  --> ⊢ ↑((tb_psiD n ^ 2 * (tb_psiInt n k - (49283072 + 65536 * h)) / 131072 - tb_psiR (3 * n / 64 + k) ^ 2 * h) / 128) / 2 ^ 32 ≤ …
  generalize tb_psiR _ = r, tb_psiInt n k = I, tb_psiD n = D at hI h0 ⊢
  --> r I D : ℕ;  hI : ↑I ≤ 16777216 * psiInt ((↑r / 65536) ^ 2) d;  h0 : ↑D / 65536 ≤ d
  --> ⊢ ↑((D ^ 2 * (I - (49283072 + 65536 * h)) / 131072 - r ^ 2 * h) / 128) / 2 ^ 32 ≤ max (d ^ 2 * (psiInt ((↑r / 65536) ^ 2) d - 47 / 16 - ↑h / 128 / 2) - (↑r / 65536) ^ 2 * (↑h / 128)) 0
  rcases le_total I (49283072 + 65536 * h) with k1 | k1
  --> k1 : I ≤ 49283072 + 65536 * h
  · simp [k1]
  --> k1 : 49283072 + 65536 * h ≤ I
  rcases le_total (D ^ 2 * (I - (49283072 + 65536 * h)) / 131072) (r ^ 2 * h) with k2 | k2
  --> k2 : D ^ 2 * (I - (49283072 + 65536 * h)) / 131072 ≤ r ^ 2 * h
  · simp [k2]
  --> k2 : r ^ 2 * h ≤ D ^ 2 * (I - (49283072 + 65536 * h)) / 131072
  grw [← le_max_left, Nat.cast_div_le, Nat.cast_sub k2, Nat.cast_div_le]
  --> ⊢ (↑(D ^ 2 * (I - (49283072 + 65536 * h))) / ↑131072 - ↑(r ^ 2 * h)) / ↑128 / 2 ^ 32 ≤ … - (↑r / 65536) ^ 2 * (↑h / 128)
  push_cast
  --> ⊢ (↑D ^ 2 * ↑(I - (49283072 + 65536 * h)) / 131072 - ↑r ^ 2 * ↑h) / 128 / 2 ^ 32 ≤ …
  grw [show (D : ℝ) ≤ 65536 * d by linarith, Nat.cast_sub k1, hI]
  --> ⊢ ((65536 * d) ^ 2 * (16777216 * psiInt ((↑r / 65536) ^ 2) d - ↑(49283072 + 65536 * h)) / 131072 - ↑r ^ 2 * ↑h) / 128 / 2 ^ 32 ≤ …
  push_cast; /-> ⊢ ((65536 * d) ^ 2 * (… - (49283072 + 65536 * ↑h)) / 131072 - ↑r ^ 2 * ↑h) / 128 / 2 ^ 32 ≤ … -/ linarith

theorem psiMax_ok (h n k : ℕ) (h0 : tb_psiD n / 65536 ≤ d) (h1 : d ≤ tb_psiD (n + 1) / 65536) :
    Psi d (h / 128) (tb_psiMax h n k / 2 ^ 32) := by
  induction k with
  --> ⊢ Psi d (↑h / 128) (↑(tb_psiMax h n 0) / 2 ^ 32)
  | zero => exact Psi.mono (psi_zero _ _) (by rw [tb_psiMax]; /-> ⊢ ↑(if 0 = 0 then 0 else max (tb_psiMax h n (0 - 1)) (tb_psiLine h n (0 - 1))) / 2 ^ 32 ≤ 0 -/ simp)
  --> ih : Psi d (↑h / 128) (↑(tb_psiMax h n k) / 2 ^ 32)
  --> ⊢ Psi d (↑h / 128) (↑(tb_psiMax h n (k + 1)) / 2 ^ 32)
  | succ k ih => rw [tb_psiMax, if_neg k.succ_ne_zero, max_def]; split_ifs; /-> h✝ : tb_psiMax h n (k + 1 - 1) ≤ tb_psiLine h n (k + 1 - 1)  ⊢ Psi d (↑h / 128) (↑(tb_psiLine h n (k + 1 - 1)) / 2 ^ 32) -/ exacts [psiLine_ok _ _ _ h0 h1, ih]

theorem psiScan_ok (h n : ℕ) {lo hi : ℕ} (h0 : lo ≤ 65536 * d) (h1 : 65536 * d ≤ hi) (hn : 65536 * d < tb_psiD n) :
    Psi d (h / 128) (tb_psiScan h lo hi n / 2 ^ 32) := by
  induction n with
  --> hn : 65536 * d < ↑(tb_psiD 0)  ⊢ Psi d (↑h / 128) (↑(tb_psiScan h lo hi 0) / 2 ^ 32)
  | zero => rw [tb_psiScan, if_neg (by rify; linarith)]; /-> ⊢ Psi d (↑h / 128) (↑(if 0 = 0 then 0 else min (tb_psiScan h lo hi (0 - 1)) (if hi < tb_psiD (0 - 1) then 68719476736 else tb_psiLeaf h (0 - 1))) / 2 ^ 32) -/ exact Psi.mono (psi_zero _ _) (by simp)
  | succ n ih =>
    --> ih : 65536 * d < ↑(tb_psiD n) → Psi d (↑h / 128) (↑(tb_psiScan h lo hi n) / 2 ^ 32)
    --> hn : 65536 * d < ↑(tb_psiD (n + 1))  ⊢ Psi d (↑h / 128) (↑(tb_psiScan h lo hi (n + 1)) / 2 ^ 32)
    rw [tb_psiScan, if_neg (by rify; linarith), if_neg n.succ_ne_zero, Nat.add_sub_cancel]
    --> ⊢ Psi d (↑h / 128) (↑(min (tb_psiScan h lo hi n) (if hi < tb_psiD n then 68719476736 else tb_psiLeaf h n)) / 2 ^ 32)
    rcases lt_or_ge (65536 * d) (tb_psiD n) with k | k
    --> k : 65536 * d < ↑(tb_psiD n)
    · exact Psi.mono (ih k) (by grw [min_le_left])
    --> k : ↑(tb_psiD n) ≤ 65536 * d
    · rw [if_neg (by rify; /-> ⊢ ¬↑hi < ↑(tb_psiD n) -/ linarith)]
      --> ⊢ Psi d (↑h / 128) (↑(min (tb_psiScan h lo hi n) (tb_psiLeaf h n)) / 2 ^ 32)
      exact Psi.mono (psiMax_ok h n 52 (by linarith) (by linarith)) (by grw [min_le_right, tb_psiLeaf])

theorem psi_entry (h i : ℕ) (H : i < 512 → min (1024 * i : ℝ) (tb_psiPeak h) ≤ 65536 * d ∧
    65536 * d ≤ max (1024 * i : ℝ) (tb_psiPeak h)) : Psi d (h / 128) (tb_psi h i / 2 ^ 32) := by
  rw [tb_psi, tb_psiSeg]; split_ifs with k1 k2
  --> k1 : i < 512;  k2 : max (1024 * i) (tb_psiPeak h) < tb_psiD 1600
  --> ⊢ Psi d (↑h / 128) (↑(tb_psiScan h (min (1024 * i) (tb_psiPeak h)) (max (1024 * i) (tb_psiPeak h)) 1600) / 2 ^ 32)
  · exact psiScan_ok _ _ (mod_cast (H k1).1) (mod_cast (H k1).2) ((H k1).2.trans_lt (mod_cast k2))
  --> k1 : i < 512;  k2 : ¬max (1024 * i) (tb_psiPeak h) < tb_psiD 1600  ⊢ Psi d (↑h / 128) (↑0 / 2 ^ 32)
  all_goals exact Psi.mono (psi_zero _ _) (by simp)

theorem psi_range (h : ℕ) {i j : ℕ} (hi : i / 64 ≤ d) (hj : j < 512 → d ≤ j / 64) :
    Psi d (h / 128) ((min (tb_psi h i) (tb_psi h j) : ℕ) / 2 ^ 32) := by
  rcases le_total (65536 * d) (tb_psiPeak h) with k | k
  --> k : 65536 * d ≤ ↑(tb_psiPeak h)
  · exact Psi.mono (psi_entry h i fun _ => ⟨min_le_of_left_le (by linarith), le_max_of_le_right k⟩) (by grw [min_le_left])
  --> k : ↑(tb_psiPeak h) ≤ 65536 * d
  · exact Psi.mono (psi_entry h j fun e => ⟨min_le_of_right_le k, le_max_of_le_left (by linarith [hj e])⟩)
      (by grw [min_le_right])

theorem psi {f : ℝ → ℝ} (hs : Sol f g) {u : ℝ} (h i j : ℕ) (hH : risk g (f x) ≤ h / 128) (hi : i / 64 ≤ |u - f x|)
    (hj : j < 512 → |u - f x| ≤ j / 64) :
    V f g x + (min (tb_psi h i) (tb_psi h j) : ℕ) / 2 ^ 32 ≤ (u - x) ^ 2 / 16 + risk g u :=
  psi_range h hi hj hs.g_lin.tame (hs.f_best x) hH rfl

end W.Tab

end

section -- St.Math


/-! The part of Start that needs no numerics: weighted risks, their wall, hat weights, and links between anchors. -/

namespace W.St

open MeasureTheory Set Dee Pf

noncomputable section

variable {f g F : ℝ → ℝ} {a b b' c s t u x y z L : ℝ} {w w' : ℕ → ℕ} {i m n N : ℕ}

@[fun_prop] theorem locB_mir (hg : LocB g) : LocB (mir g) := by unfold mir; /-> ⊢ LocB fun x => -g (-x) -/ fun_prop

/-! ### Rounding at random -/

def mix (n : ℕ) (s : ℝ) (F : ℕ → ℝ) : ℝ := (1 - s) * F n + s * F (n + 1)

theorem mix_le {F G : ℕ → ℝ} (hs : s ∈ Icc 0 1) (h : ∀ i, n ≤ i → i ≤ n + 1 → F i ≤ G i) : mix n s F ≤ mix n s G :=
  add_le_add (mul_le_mul_of_nonneg_left (h n le_rfl n.le_succ) (sub_nonneg.2 hs.2))
    (mul_le_mul_of_nonneg_left (h _ n.le_succ le_rfl) hs.1)

theorem of_mix_le {F : ℕ → ℝ} (hs : s ∈ Icc 0 1) (h : mix n s F ≤ c) : ∃ i, n ≤ i ∧ i ≤ n + 1 ∧ F i ≤ c := by
  have := hs.1; have := sub_nonneg.2 hs.2
  --> this✝ : 0 ≤ s;  this : 0 ≤ 1 - s
  unfold mix at h
  --> h : (1 - s) * F n + s * F (n + 1) ≤ c
  rcases le_total (F n) (F (n + 1)) with k | k
  --> k : F n ≤ F (n + 1)
  exacts [⟨n, le_rfl, n.le_succ, by linear_combination h + s * k⟩, ⟨n + 1, n.le_succ, le_rfl, by linear_combination h + (1 - s) * k⟩]

theorem exists_between' (F : ℕ → ℝ) (N : ℕ) (h0 : F 0 ≤ x) (h1 : x ≤ F (N + 1)) : ∃ i < N + 1, F i ≤ x ∧ x ≤ F (i + 1) := by
  induction N with
  | zero => exact ⟨0, one_pos, h0, h1⟩
  | succ n ih =>
    exact (le_total _ _).elim (fun h => (ih h).imp fun _ h => ⟨h.1.trans (lt_add_one _), h.2⟩) fun h => ⟨n + 1, lt_add_one _, h, h1⟩

theorem exists_unit (i N : ℕ) (h0 : i ≤ x) (h1 : x ≤ i + N + 1) : ∃ k : ℕ, i ≤ k ∧ k ≤ i + N ∧ k ≤ x ∧ x ≤ k + 1 := by
  obtain ⟨k, hk, h⟩ := exists_between' (x := x) (i + ·) N (by simpa) (by simpa [add_assoc] using h1)
  --> k : ℕ;  hk : k < N + 1;  h : ↑i + ↑k ≤ x ∧ x ≤ ↑i + ↑(k + 1)
  exact ⟨i + k, by omega, by omega, by simpa [add_assoc] using h⟩

theorem exists_floor (h : 0 ≤ x) : ∃ k : ℕ, k ≤ x ∧ x < k + 1 := ⟨_, Nat.floor_le h, Nat.lt_floor_add_one x⟩

theorem le_of_rec {F G : ℕ → ℕ} (h : ∀ n, F n = if n = 0 then m else min (F (n - 1)) (G n)) (hi : i < N) : F N ≤ G (i + 1) :=
  have h (n : ℕ) := (h (n + 1)).trans (if_neg n.succ_ne_zero)
  (antitone_nat_of_succ_le (fun n => (h n).trans_le (min_le_left ..)) hi).trans ((h i).trans_le (min_le_right ..))

/-! ### Piecewise linear weights -/

def pl (w : ℕ → ℕ) (z : ℝ) : ℝ := ((⌊32 * z⌋₊ + 1 - 32 * z) * w ⌊32 * z⌋₊ + (32 * z - ⌊32 * z⌋₊) * w (⌊32 * z⌋₊ + 1)) / 2 ^ 28

structure Wt (w : ℕ → ℕ) : Prop where
  anti : Antitone w
  zero : ∀ i, 208 ≤ i → w i = 0

theorem pl_eq (i : ℕ) (h0 : i ≤ 32 * z) (h1 : 32 * z ≤ i + 1) :
    pl w z = ((i + 1 - 32 * z) * w i + (32 * z - i) * w (i + 1)) / 2 ^ 28 := by
  rcases h1.eq_or_lt with h | h
  --> h : 32 * z = ↑i + 1
  · simp [pl, h, Nat.floor_add_one]
  --> h : 32 * z < ↑i + 1
  · rw [pl, Nat.floor_eq_on_Ico i _ ⟨h0, h⟩]

theorem Wt.le_pl (h : Wt w) (z : ℝ) : w (⌊32 * z⌋₊ + 1) / 2 ^ 28 ≤ pl w z := by
  have := sub_pos.2 (Nat.lt_floor_add_one (32 * z))
  --> this : 0 < ↑⌊32 * z⌋₊ + 1 - 32 * z
  grw [pl, ← h.anti (Nat.le_add_right ⌊32 * z⌋₊ 1)]; /-> ⊢ ↑(w (⌊32 * z⌋₊ + 1)) / 2 ^ 28 ≤ ((↑⌊32 * z⌋₊ + 1 - 32 * z) * ↑(w (⌊32 * z⌋₊ + 1)) + (32 * z - ↑⌊32 * z⌋₊) * ↑(w (⌊32 * z⌋₊ + 1))) / 2 ^ 28 -/ linarith

theorem Wt.nonneg (h : Wt w) (z : ℝ) : 0 ≤ pl w z := (h.le_pl z).trans' (by positivity)

theorem Wt.pl_anti (h : Wt w) : Antitone (pl w) := fun x y k => by
  --> ⊢ pl w y ≤ pl w x
  have e : (w (⌊32 * y⌋₊ + 1) : ℝ) ≤ w ⌊32 * y⌋₊ := mod_cast h.anti (Nat.le_succ _)
  rcases (Nat.floor_mono (by linarith : 32 * x ≤ 32 * y)).eq_or_lt with l | l
  --> l : ⌊32 * x⌋₊ = ⌊32 * y⌋₊
  · rw [pl, pl, l]; /-> ⊢ ((↑⌊32 * y⌋₊ + 1 - 32 * y) * ↑(w ⌊32 * y⌋₊) + (32 * y - ↑⌊32 * y⌋₊) * ↑(w (⌊32 * y⌋₊ + 1))) / 2 ^ 28 ≤ ((↑⌊32 * y⌋₊ + 1 - 32 * x) * ↑(w ⌊32 * y⌋₊) + (32 * x - ↑⌊32 * y⌋₊) * ↑(w (⌊32 * y⌋₊ + 1))) / 2 ^ 28 -/ linarith [mul_nonneg (sub_nonneg.2 e) (sub_nonneg.2 k)]
  --> l : ⌊32 * x⌋₊ < ⌊32 * y⌋₊
  · have := sub_nonneg.2 (Nat.floor_le (Nat.pos_of_floor_pos (Nat.zero_lt_of_lt l)).le)
    --> this : 0 ≤ 32 * y - ↑⌊32 * y⌋₊
    grw [← h.le_pl x, pl, e, ← h.anti (Nat.add_one_le_of_lt l)]; /-> ⊢ ((↑⌊32 * y⌋₊ + 1 - 32 * y) * ↑(w ⌊32 * y⌋₊) + (32 * y - ↑⌊32 * y⌋₊) * ↑(w ⌊32 * y⌋₊)) / 2 ^ 28 ≤ ↑(w ⌊32 * y⌋₊) / 2 ^ 28 -/ linarith

theorem Wt.locB (h : Wt w) : LocB (pl w) := by simpa using h.pl_anti.neg.locB.neg

theorem Wt.pl_zero (h : Wt w) (hz : 13 / 2 ≤ z) : pl w z = 0 := by
  have : 208 ≤ ⌊32 * z⌋₊ := Nat.le_floor (by push_cast; /-> ⊢ 208 ≤ 32 * z -/ linarith)
  simp [pl, h.zero _ this, h.zero _ (Nat.le_succ_of_le this)]

theorem Wt.le_phi (h : Wt w) (k : ∀ i : ℕ, i < 209 → sup 2 (i / 32) / 4096 - der 0 (i / 32) ≤ -w i / 2 ^ 28) (hz : 0 ≤ z) :
    pl w z ≤ phi z := by
  rcases le_total (13 / 2) z with l | l
  --> l : 13 / 2 ≤ z
  · exact (h.pl_zero l).trans_le (phi_nonneg z)
  --> l : z ≤ 13 / 2
  obtain ⟨i, -, hi, z0, z1⟩ := exists_unit (x := 32 * z) 0 207 (by simpa) (by push_cast; /-> ⊢ 32 * z ≤ 0 + 207 + 1 -/ linarith)
  --> i : ℕ;  hi : i ≤ 0 + 207;  z0 : ↑i ≤ 32 * z;  z1 : 32 * z ≤ ↑i + 1
  have hz : z ∈ Icc (i / 32 : ℝ) ((i + 1) / 32) := by constructor <;> linarith
  have key (z : ℝ) (hz : z ∈ Icc (i / 32 : ℝ) ((i + 1) / 32)) : |der 2 z| ≤ min (sup 2 (i / 32)) (sup 2 ((i + 1) / 32)) := by
    obtain ⟨z0, z1⟩ := near_ends hz (add_div ..)
    --> z0 : |z - ↑i / 32| ≤ 1 / 32;  z1 : |z - (↑i + 1) / 32| ≤ 1 / 32
    apply le_min <;> apply abs_der_le <;> linarith
  have h1 := interp (σ := -1) (hasDerivAt_der 0) (fun z => (hasDerivAt_der 1 z).fun_neg.congr_deriv (neg_neg _)) (by simp)
    hz (add_div ..) key
  --> h1 : -1 * der 0 z ≤ 32 * ((↑i + 1) / 32 - z) * (-1 * der 0 (↑i / 32)) + 32 * (z - ↑i / 32) * (-1 * der 0 ((↑i + 1) / 32)) + min (sup 2 (↑i / 32)) (sup 2 ((↑i + 1) / 32)) / 8192
  have h2 := (abs_nonneg _).trans (key z hz)
  --> h2 : 0 ≤ min (sup 2 (↑i / 32)) (sup 2 ((↑i + 1) / 32))
  have k0 := k i (by omega); have k1 := k (i + 1) (by omega)
  --> k0 : sup 2 (↑i / 32) / 4096 - der 0 (↑i / 32) ≤ -↑(w i) / 2 ^ 28
  --> k1 : sup 2 (↑(i + 1) / 32) / 4096 - der 0 (↑(i + 1) / 32) ≤ -↑(w (i + 1)) / 2 ^ 28
  have := sub_nonneg.2 z0; have := sub_nonneg.2 z1
  --> this✝ : 0 ≤ 32 * z - ↑i;  this : 0 ≤ ↑i + 1 - 32 * z
  push_cast at k1; rw [der, he] at h1; rw [pl_eq i z0 z1]
  --> h1 : -1 * (phi z * 1) ≤ …
  --> k1 : sup 2 ((↑i + 1) / 32) / 4096 - der 0 ((↑i + 1) / 32) ≤ -↑(w (i + 1)) / 2 ^ 28
  --> ⊢ ((↑i + 1 - 32 * z) * ↑(w i) + (32 * z - ↑i) * ↑(w (i + 1))) / 2 ^ 28 ≤ phi z
  linear_combination h1 + h2 / 8192 + (i + 1 - 32 * z) * (k0 + min_le_left (sup 2 (i / 32)) (sup 2 ((i + 1) / 32)) / 4096) +
    (32 * z - i) * (k1 + min_le_right (sup 2 (i / 32)) (sup 2 ((i + 1) / 32)) / 4096)

/-- The risk of `b` from observations above `b`, with the weight `pl w` in place of `phi`. -/
def half (w : ℕ → ℕ) (g : ℝ → ℝ) (b : ℝ) : ℝ := ∫ z in 0..13 / 2, pl w z * (g (b + z) - b) ^ 2

def full (w : ℕ → ℕ) (g : ℝ → ℝ) (b : ℝ) : ℝ := half w g b + half w (mir g) (-b)

theorem full_mir : full w (mir g) (-b) = full w g b := by simp [full, add_comm]

theorem Wt.half_nonneg (h : Wt w) (g : ℝ → ℝ) (b : ℝ) : 0 ≤ half w g b :=
  intervalIntegral.integral_nonneg (by norm_num) fun z _ => mul_nonneg (h.nonneg z) (sq_nonneg _)

theorem Wt.full_nonneg (h : Wt w) (g : ℝ → ℝ) (b : ℝ) : 0 ≤ full w g b := add_nonneg (h.half_nonneg ..) (h.half_nonneg ..)

theorem Wt.half_eq (h : Wt w) (hg : LocB g) (hL : 13 / 2 ≤ L) : half w g b = ∫ z in 0..L, pl w z * (g (b + z) - b) ^ 2 := by
  have := h.locB
  --> this : LocB (pl w)
  have i : LocB fun z => pl w z * (g (b + z) - b) ^ 2 := by fun_prop
  rw [← intervalIntegral.integral_add_adjacent_intervals (b := 13 / 2) i.intervalIntegrable i.intervalIntegrable, half, left_eq_add]
  --> ⊢ ∫ (x : ℝ) in 13 / 2..L, pl w x * (g (b + x) - b) ^ 2 = 0
  exact (intervalIntegral.integral_congr fun z hz => by simp [h.pl_zero (uIcc_of_le hL ▸ hz).1]).trans intervalIntegral.integral_zero

theorem Wt.le_half (h : Wt w) (hg : LocB g) (h0 : 0 ≤ s) (h1 : s ≤ t) : ∫ z in s..t, pl w z * (g (b + z) - b) ^ 2 ≤ half w g b := by
  have := h.locB
  --> this : LocB (pl w)
  rw [h.half_eq hg (le_max_right t _)]
  --> ⊢ ∫ (z : ℝ) in s..t, pl w z * (g (b + z) - b) ^ 2 ≤ ∫ (z : ℝ) in 0..max t (13 / 2), pl w z * (g (b + z) - b) ^ 2
  exact intervalIntegral.integral_mono_interval h0 h1 (le_max_left ..) (.of_forall fun z => mul_nonneg (h.nonneg z) (sq_nonneg _))
    (LocB.intervalIntegrable (by fun_prop))

theorem Wt.full_eq (h : Wt w) (hg : LocB g) (h0 : s ≤ -(13 / 2)) (h1 : 13 / 2 ≤ t) :
    full w g b = ∫ z in s..t, pl w |z| * (g (b + z) - b) ^ 2 := by
  have := h.locB
  --> this : LocB (pl w)
  have i : LocB fun z : ℝ => pl w |z| * (g (b + z) - b) ^ 2 := (this.comp locB_id.abs).mul (by fun_prop)
  rw [← intervalIntegral.integral_add_adjacent_intervals (b := 0) i.intervalIntegrable i.intervalIntegrable, full, add_comm,
    h.half_eq hg h1, h.half_eq (locB_mir hg) (le_neg.1 h0)]
  --> ⊢ (∫ (z : ℝ) in 0..-s, pl w z * (mir g (-b + z) - -b) ^ 2) + ∫ (z : ℝ) in 0..t, pl w z * (g (b + z) - b) ^ 2 = (∫ (x : ℝ) in s..0, pl w |x| * (g (b + x) - b) ^ 2) + ∫ (x : ℝ) in 0..t, pl w |x| * (g (b + x) - b) ^ 2
  congr 1
  --> ⊢ ∫ (z : ℝ) in 0..-s, pl w z * (mir g (-b + z) - -b) ^ 2 = ∫ (x : ℝ) in s..0, pl w |x| * (g (b + x) - b) ^ 2
  · nth_rw 1 [← neg_zero, ← intervalIntegral.integral_comp_neg]
    --> ⊢ ∫ (x : ℝ) in s..0, pl w (-x) * (mir g (-b + -x) - -b) ^ 2 = ∫ (x : ℝ) in s..0, pl w |x| * (g (b + x) - b) ^ 2
    exact intervalIntegral.integral_congr fun z hz => by
      --> z : ℝ;  hz : z ∈ uIcc s 0  ⊢ pl w (-z) * (mir g (-b + -z) - -b) ^ 2 = pl w |z| * (g (b + z) - b) ^ 2
      rw [uIcc_of_le (by linarith)] at hz; simp only [abs_of_nonpos hz.2, mir, neg_add, neg_neg]; /-> hz : z ∈ Icc s 0  ⊢ pl w (-z) * (-g (b + z) - -b) ^ 2 = pl w (-z) * (g (b + z) - b) ^ 2 -/ ring
  --> ⊢ ∫ (z : ℝ) in 0..t, pl w z * (g (b + z) - b) ^ 2 = ∫ (x : ℝ) in 0..t, pl w |x| * (g (b + x) - b) ^ 2
  · exact intervalIntegral.integral_congr fun z hz => by rw [uIcc_of_le (by linarith)] at hz; /-> z : ℝ;  hz : z ∈ Icc 0 t  ⊢ pl w z * (g (b + z) - b) ^ 2 = pl w |z| * (g (b + z) - b) ^ 2 -/ simp only [abs_of_nonneg hz.1]

theorem Wt.full_le (h : Wt w) (hg : Tame g) (k : ∀ z, 0 ≤ z → pl w z ≤ phi z) : full w g b ≤ risk g b := by
  have := h.locB; have := hg.locB
  --> this✝ : LocB (pl w);  this : LocB g
  rw [h.full_eq this le_rfl le_rfl]
  --> ⊢ ∫ (z : ℝ) in -(13 / 2)..13 / 2, pl w |z| * (g (b + z) - b) ^ 2 ≤ risk g b
  exact (intervalIntegral.integral_mono (by norm_num) (LocB.intervalIntegrable ((h.locB.comp locB_id.abs).mul (by fun_prop)))
    (integrable_risk hg b).intervalIntegrable
    fun z => mul_le_mul_of_nonneg_right (phi_abs z ▸ k _ (abs_nonneg z)) (sq_nonneg _)).trans
    (intervalIntegral_le_integral (integrable_risk hg b) (fun _ => by positivity) _ _)

theorem Wt.under (h : Wt w) (hg : LocB g) (hm : m < 7) (a c : ℝ) : Under (fun z => g (a + z) - a)
    (fun n x => c * w (max (n - (221 + m)) (221 + m - n)) / 2 ^ 28 * (x - (m - 3) / 32) ^ 2) (c * full w g (a + (m - 3) / 32)) := by
  have := h.locB
  --> this : LocB (pl w)
  refine ⟨fun _ => by fun_prop, le_of_eq_of_le ?_ (le_avg (F := fun z => c * (pl w |z - (m - 3) / 32| * (g (a + z) - (a + (m - 3) / 32)) ^ 2))
    (fun _ => by fun_prop) (fun _ _ => LocB.intervalIntegrable (by fun_prop)) fun n z hz => le_of_eq ?_)⟩
  --> ⊢ c * full w g (a + (↑m - 3) / 32) = ∫ (z : ℝ) in zz 0..zz 545, c * (pl w |z - (↑m - 3) / 32| * (g (a + z) - (a + (↑m - 3) / 32)) ^ 2)
  · rify at hm; have := m.cast_nonneg (α := ℝ)
    --> hm : ↑m < 7;  this : 0 ≤ ↑m
    rw [h.full_eq (s := zz 0 - (m - 3) / 32) (t := zz 545 - (m - 3) / 32) hg (by push_cast [zz]; linarith) (by push_cast [zz]; /-> ⊢ 13 / 2 ≤ 545 / 32 - 7 - (↑m - 3) / 32 -/ linarith),
      ← intervalIntegral.integral_comp_sub_right]
    --> ⊢ c * ∫ (x : ℝ) in zz 0..zz 545, pl w |x - (↑m - 3) / 32| * (g (a + (↑m - 3) / 32 + (x - (↑m - 3) / 32)) - (a + (↑m - 3) / 32)) ^ 2 = …
    simp
  --> n : ℕ;  z : ℝ;  hz : z ∈ Icc (zz n) (zz (n + 1))
  --> ⊢ c * (pl w |z - (↑m - 3) / 32| * (g (a + z) - (a + (↑m - 3) / 32)) ^ 2) = 32 * (zz (n + 1) - z) * (… * (g (a + z) - a - (↑m - 3) / 32) ^ 2) + 32 * (z - zz n) * (c * ↑(w (max (n + 1 - (221 + m)) (221 + m - (n + 1)))) / 2 ^ 28 * (g (a + z) - a - (↑m - 3) / 32) ^ 2)
  obtain ⟨z0, z1⟩ := hz
  --> z0 : zz n ≤ z;  z1 : z ≤ zz (n + 1)
  simp only [zz, Nat.cast_succ] at z0 z1 ⊢
  --> z0 : ↑n / 32 - 7 ≤ z;  z1 : z ≤ (↑n + 1) / 32 - 7
  --> ⊢ … = 32 * ((↑n + 1) / 32 - 7 - z) * … + 32 * (z - (↑n / 32 - 7)) * …
  rcases le_or_gt (221 + m) n with k | k
  --> k : 221 + m ≤ n
  · obtain ⟨i, e⟩ := Nat.exists_eq_add_of_le k
    --> i : ℕ;  e : n = 221 + m + i
    rw [show max (n - _) _ = i by omega, show max _ _ = i + 1 by omega]
    --> ⊢ … = 32 * ((↑n + 1) / 32 - 7 - z) * (c * ↑(w i) / 2 ^ 28 * (g (a + z) - a - (↑m - 3) / 32) ^ 2) + 32 * (z - (↑n / 32 - 7)) * (c * ↑(w (i + 1)) / 2 ^ 28 * (g (a + z) - a - (↑m - 3) / 32) ^ 2)
    rify at e; rw [abs_of_nonneg (by linarith), pl_eq i (by linarith) (by linarith), e]; /-> e : ↑n = 221 + ↑m + ↑i  ⊢ c * (((↑i + 1 - 32 * (z - (↑m - 3) / 32)) * ↑(w i) + (32 * (z - (↑m - 3) / 32) - ↑i) * ↑(w (i + 1))) / 2 ^ 28 * …) = 32 * ((221 + ↑m + ↑i + 1) / 32 - 7 - z) * … + 32 * (z - ((221 + ↑m + ↑i) / 32 - 7)) * … -/ ring
  --> k : n < 221 + m
  · obtain ⟨i, e⟩ := Nat.exists_eq_add_of_lt k
    --> i : ℕ;  e : 221 + m = n + i + 1
    rw [show max (n - _) _ = i + 1 by omega, show max _ _ = i by omega]
    --> ⊢ … = 32 * ((↑n + 1) / 32 - 7 - z) * (c * ↑(w (i + 1)) / 2 ^ 28 * (g (a + z) - a - (↑m - 3) / 32) ^ 2) + 32 * (z - (↑n / 32 - 7)) * (c * ↑(w i) / 2 ^ 28 * (g (a + z) - a - (↑m - 3) / 32) ^ 2)
    rify at e; rw [abs_of_nonpos (by linarith), pl_eq i (by linarith) (by linarith), eq_sub_of_add_eq' e]; ring

theorem wall (h : Wt w) (h' : Wt w') (hg : LocB g) {c : ℕ → ℝ} (hL : 0 ≤ L) (hs : 0 ≤ s) (hN : N * s ≤ b' - b)
    (hc : ∀ i < N, ∀ x y, c i * (x + y) ^ 2 ≤ L * pl w ((i + 1) * s) * x ^ 2 + pl w' (b' - b - i * s) * y ^ 2) :
    (∑ i ∈ Finset.range N, c i) * (s * (b' - b) ^ 2) ≤ L * half w g b + half w' (mir g) (-b') := by
  have := h.locB; have := h'.locB; have hg' := locB_mir hg
  --> this✝ : LocB (pl w);  this : LocB (pl w');  hg' : LocB (mir g)
  grw [← h.le_half (s := (0 : ℕ) * s) (t := N * s) hg (by simp) (by simp; /-> ⊢ 0 ≤ ↑N * s -/ positivity),
    ← h'.le_half (t := b' - b - (0 : ℕ) * s) hg' (sub_nonneg.2 hN) (by simp; positivity)]
  --> ⊢ … ≤ (L * ∫ (z : ℝ) in ↑0 * s..↑N * s, pl w z * (g (b + z) - b) ^ 2) + ∫ (z : ℝ) in b' - b - ↑N * s..b' - b - ↑0 * s, pl w' z * (mir g (-b' + z) - -b') ^ 2
  rw [← intervalIntegral.integral_comp_sub_left, ← intervalIntegral.integral_const_mul,
    ← intervalIntegral.integral_add (LocB.intervalIntegrable (by fun_prop)) (LocB.intervalIntegrable (by fun_prop)),
    ← intervalIntegral.sum_integral_adjacent_intervals (a := (· * s)) fun _ _ => LocB.intervalIntegrable (by fun_prop), Finset.sum_mul]
  --> ⊢ ∑ i ∈ Finset.range N, c i * (s * (b' - b) ^ 2) ≤ ∑ k ∈ Finset.range N, ∫ (x : ℝ) in ↑k * s..↑(k + 1) * s, L * (pl w x * (g (b + x) - b) ^ 2) + pl w' (b' - b - x) * (mir g (-b' + (b' - b - x)) - -b') ^ 2
  refine Finset.sum_le_sum fun i hi => le_of_eq_of_le (b := ∫ _ in i * s..(i + 1 : ℕ) * s, c i * (b' - b) ^ 2) (by
    --> i : ℕ;  hi : i ∈ Finset.range N
    --> ⊢ c i * (s * (b' - b) ^ 2) = ∫ (x : ℝ) in ↑i * s..↑(i + 1) * s, c i * (b' - b) ^ 2
    push_cast [intervalIntegral.integral_const, smul_eq_mul]; /-> ⊢ c i * (s * (b' - b) ^ 2) = ((↑i + 1) * s - ↑i * s) * (c i * (b' - b) ^ 2) -/ ring)
    (intervalIntegral.integral_mono_on (by push_cast; linarith) intervalIntegrable_const (LocB.intervalIntegrable (by fun_prop))
      fun z hz => ?_)
  --> i : ℕ;  hi : i ∈ Finset.range N;  z : ℝ;  hz : z ∈ Icc (↑i * s) (↑(i + 1) * s)
  --> ⊢ c i * (b' - b) ^ 2 ≤ L * (pl w z * (g (b + z) - b) ^ 2) + pl w' (b' - b - z) * (mir g (-b' + (b' - b - z)) - -b') ^ 2
  grw [← h.pl_anti hz.2, ← h'.pl_anti (sub_le_sub_left hz.1 _), mir, show -(-b' + (b' - b - z)) = b + z by ring]
  --> ⊢ c i * (b' - b) ^ 2 ≤ L * (pl w (↑(i + 1) * s) * (g (b + z) - b) ^ 2) + pl w' (b' - b - ↑i * s) * (-g (b + z) - -b') ^ 2
  push_cast; /-> ⊢ c i * (b' - b) ^ 2 ≤ L * (pl w ((↑i + 1) * s) * (g (b + z) - b) ^ 2) + … -/ linarith [hc i (Finset.mem_range.1 hi) (g (b + z) - b) (b' - g (b + z))]

/-! ### Sampling `V` on a grid -/

def X (k : ℕ) : ℝ := k / 16 - 20
def ramp (y : ℝ) : ℝ := 4 * phi (y / 4) - y * gtail (y / 4)
def second (F : ℝ → ℝ) (y : ℝ) : ℝ := 16 * (F (y - 1 / 16) - 2 * F y + F (y + 1 / 16))

theorem hasInt_ramp (y : ℝ) : HasInt (fun x => pX x * max (x - y) 0) (ramp y) := by
  refine ⟨Tame.integrable_pX (by fun_prop), ?_⟩
  --> ⊢ ∫ (x : ℝ), pX x * max (x - y) 0 = ramp y
  rw [← setIntegral_eq_integral_of_forall_compl_eq_zero (s := Ioi y) (by simp +contextual),
    setIntegral_congr_fun (g := fun x => pX x * (-y + 1 * x + 0 * x ^ 2)) measurableSet_Ioi
      fun x (h : y < x) => by simp [h.le, neg_add_eq_sub], integral_Ioi_pX_quad, ramp, pX]
  --> ⊢ (-y + 16 * 0) * gtail (y / 4) + 16 * (1 + 0 * y) * (phi (y / 4) / 4) = 4 * phi (y / 4) - y * gtail (y / 4)
  ring

theorem second_eq (x y : ℝ) : second (fun y => max (x - y) 0) y =
    if y + 1 / 16 ≤ x then 0 else if y ≤ x then 16 * (y - x) + 1 else if y ≤ x + 1 / 16 then 16 * (x - y) + 1 else 0 := by
  unfold second; /-> ⊢ 16 * ((fun y => max (x - y) 0) (y - 1 / 16) - 2 * (fun y => max (x - y) 0) y + (fun y => max (x - y) 0) (y + 1 / 16)) = … -/ grind

theorem hat_sum (hs : Sol f g) (hc : 0 ≤ c) {p : ℕ → ℝ} (hp : ∀ k, 0 ≤ second ramp (X k) → p k ≤ second ramp (X k)) (N : ℕ) :
    ∑ k ∈ Finset.range N, p k * (V f g (X k) + c) ≤ value + (c + 1 / 16384) := by
  have I (y : ℝ) : HasInt (fun x => pX x * second (fun y => max (x - y) 0) y) (second ramp y) :=
    ((((hasInt_ramp (y - 1 / 16)).sub ((hasInt_ramp y).mul 2)).add (hasInt_ramp (y + 1 / 16))).mul 16).congr
      (fun x => by simp only [second]; ring) rfl
  have h0 (x y : ℝ) : 0 ≤ second (fun y => max (x - y) 0) y := by rw [second_eq]; /-> ⊢ 0 ≤ if y + 1 / 16 ≤ x then 0 else if y ≤ x then 16 * (y - x) + 1 else if y ≤ x + 1 / 16 then 16 * (x - y) + 1 else 0 -/ split_ifs <;> linarith
  have S : HasInt (fun x => pX x * ∑ k ∈ Finset.range N, second (fun y => max (x - y) 0) (X k) * (V f g (X k) + c))
      (∑ k ∈ Finset.range N, second ramp (X k) * (V f g (X k) + c)) := by
    induction N with
    --> ⊢ HasInt (fun x => pX x * ∑ k ∈ Finset.range 0, …) (∑ k ∈ Finset.range 0, …)
    | zero => simpa using hasInt_zero
    | succ n ih =>
      --> n : ℕ
      --> ih : HasInt (fun x => pX x * ∑ k ∈ Finset.range n, second (fun y => max (x - y) 0) (X k) * (V f g (X k) + c)) (∑ k ∈ Finset.range n, second ramp (X k) * (V f g (X k) + c))
      --> ⊢ HasInt (fun x => pX x * ∑ k ∈ Finset.range (n + 1), …) (∑ k ∈ Finset.range (n + 1), …)
      simp only [Finset.sum_range_succ]; /-> ⊢ HasInt (fun x => pX x * (∑ k ∈ Finset.range n, … + second (fun y => max (x - y) 0) (X n) * (V f g (X n) + c))) (∑ k ∈ Finset.range n, … + second ramp (X n) * (V f g (X n) + c)) -/ exact (ih.add ((I (X n)).mul (V f g (X n) + c))).congr (fun _ => by ring) (by ring)
  have V0 (y : ℝ) := add_nonneg (V_nonneg f g y) hc
  --> V0 : ∀ (y : ℝ), 0 ≤ V f g y + c
  refine (Finset.sum_le_sum fun k _ => mul_le_mul_of_nonneg_right
    (hp k (hasInt_zero.le (I _) fun x => mul_nonneg (pX_nonneg x) (h0 ..))) (V0 _)).trans
    (S.le (((hasInt_V hs).add (hasInt_pX.mul (c + 1 / 16384))).congr (G := fun x => pX x * (V f g x + c + 1 / 16384))
      (fun _ => by ring) (by ring)) fun x => mul_le_mul_of_nonneg_left ?_ (pX_nonneg x))
  --> x : ℝ
  --> ⊢ ∑ k ∈ Finset.range N, second (fun y => max (x - y) 0) (X k) * (V f g (X k) + c) ≤ V f g x + c + 1 / 16384
  have key (y : ℝ) (h0 : y ≤ x + 1 / 16) (h1 : x < y) :
      16 * (y - x) * (V f g (y - 1 / 16) + c) + (16 * (x - y) + 1) * (V f g y + c) ≤ V f g x + c + 1 / 16384 := by
    have := sub_nonneg.2 h0; have := sub_pos.2 h1
    --> this✝ : 0 ≤ x + 1 / 16 - y;  this : 0 < y - x
    unfold V
    --> ⊢ 16 * (y - x) * ((f (y - 1 / 16) - (y - 1 / 16)) ^ 2 / 16 + risk g (f (y - 1 / 16)) + c) + (16 * (x - y) + 1) * ((f y - y) ^ 2 / 16 + risk g (f y) + c) ≤ (f x - x) ^ 2 / 16 + risk g (f x) + c + 1 / 16384
    linear_combination 16 * (y - x) * hs.f_best (y - 1 / 16) (f x) + 16 * (x + 1 / 16 - y) * hs.f_best y (f x) + sq_nonneg (x - y + 1 / 32) / 16
  trans if X N ≤ x then 0 else if X N ≤ x + 1 / 16 then 16 * (X N - x) * (V f g (X N - 1 / 16) + c) else V f g x + c + 1 / 16384
  --> ⊢ … ≤ if X N ≤ x then 0 else if X N ≤ x + 1 / 16 then 16 * (X N - x) * (V f g (X N - 1 / 16) + c) else V f g x + c + 1 / 16384
  · clear S
    induction N with
    --> ⊢ ∑ k ∈ Finset.range 0, … ≤ if X 0 ≤ x then 0 else if X 0 ≤ x + 1 / 16 then 16 * (X 0 - x) * (V f g (X 0 - 1 / 16) + c) else V f g x + c + 1 / 16384
    | zero => rw [Finset.sum_range_zero]; split_ifs; /-> h✝ : X 0 ≤ x  ⊢ 0 ≤ 0 -/ exacts [le_rfl, mul_nonneg (by linarith) (V0 _), by linarith [V0 x]]
    | succ n ih =>
      --> n : ℕ
      --> ih : ∑ k ∈ Finset.range n, second (fun y => max (x - y) 0) (X k) * (V f g (X k) + c) ≤ if X n ≤ x then 0 else if X n ≤ x + 1 / 16 then 16 * (X n - x) * (V f g (X n - 1 / 16) + c) else V f g x + c + 1 / 16384
      --> ⊢ ∑ k ∈ Finset.range (n + 1), … ≤ if X (n + 1) ≤ x then 0 else if X (n + 1) ≤ x + 1 / 16 then 16 * (X (n + 1) - x) * (V f g (X (n + 1) - 1 / 16) + c) else V f g x + c + 1 / 16384
      grw [Finset.sum_range_succ, ih, second_eq, show X (n + 1) = X n + 1 / 16 by unfold X; push_cast; ring, add_sub_cancel_right]
      --> ⊢ (if X n ≤ x then 0 else if X n ≤ x + 1 / 16 then 16 * (X n - x) * (V f g (X n - 1 / 16) + c) else V f g x + c + 1 / 16384) + (if X n + 1 / 16 ≤ x then 0 else if X n ≤ x then 16 * (X n - x) + 1 else if X n ≤ x + 1 / 16 then 16 * (x - X n) + 1 else 0) * (V f g (X n) + c) ≤ if X n + 1 / 16 ≤ x then 0 else if X n + 1 / 16 ≤ x + 1 / 16 then 16 * (X n + 1 / 16 - x) * (V f g (X n) + c) else V f g x + c + 1 / 16384
      clear ih; split_ifs <;> first | linarith | linarith [key (X n) ‹_› (not_le.1 ‹_›)]
  --> ⊢ (if X N ≤ x then 0 else if X N ≤ x + 1 / 16 then 16 * (X N - x) * (V f g (X N - 1 / 16) + c) else V f g x + c + 1 / 16384) ≤ V f g x + c + 1 / 16384
  · split_ifs with h1 h2
    --> h1 : X N ≤ x  ⊢ 0 ≤ V f g x + c + 1 / 16384
    exacts [by linarith [V0 x], by linarith [key _ h2 (not_le.1 h1), mul_nonneg (sub_nonneg.2 h2) (V0 (X N))], le_rfl]

theorem sum_mirror {M : Type} [AddCommMonoid M] {F G : ℕ → M} (h : ∀ k, G k = if k < 641 then F (640 - k) else 0) (k : ℕ) :
    ∑ i ∈ Finset.range k, G i + ∑ i ∈ Finset.range (641 - k), F i = ∑ i ∈ Finset.range 641, F i := by
  induction k with
  --> ⊢ ∑ i ∈ Finset.range 0, G i + ∑ i ∈ Finset.range (641 - 0), F i = ∑ i ∈ Finset.range 641, F i
  | zero => simp
  | succ k ih =>
    --> ih : ∑ i ∈ Finset.range k, G i + ∑ i ∈ Finset.range (641 - k), F i = ∑ i ∈ Finset.range 641, F i
    --> ⊢ ∑ i ∈ Finset.range (k + 1), G i + ∑ i ∈ Finset.range (641 - (k + 1)), F i = ∑ i ∈ Finset.range 641, F i
    rw [← ih, Finset.sum_range_succ, h]; split_ifs
    --> h✝ : k < 641
    --> ⊢ ∑ x ∈ Finset.range k, G x + F (640 - k) + … = ∑ x ∈ Finset.range k, G x + ∑ i ∈ Finset.range (641 - k), F i
    · rw [show 641 - k = 640 - k + 1 by omega, Finset.sum_range_succ_comm, add_assoc]; /-> ⊢ ∑ x ∈ Finset.range k, G x + (F (640 - k) + …) = ∑ x ∈ Finset.range k, G x + (F (640 - k) + ∑ x ∈ Finset.range (640 - k), F x) -/ simp
    --> h✝ : ¬k < 641
    --> ⊢ ∑ x ∈ Finset.range k, G x + 0 + … = ∑ x ∈ Finset.range k, G x + ∑ i ∈ Finset.range (641 - k), F i
    · rw [add_zero]; congr 3; /-> ⊢ 641 - (k + 1) = 641 - k -/ omega

/-! ### Anchors -/

theorem exists_crit (hg : Tame g) (h0 : risk g u < risk g (u - 3)) (h1 : risk g u < risk g (u + 3)) :
    ∃ a ∈ Icc (u - 3) (u + 3), risk' g a = 0 ∧ risk g a ≤ risk g u := by
  have hu : u ∈ Icc (u - 3) (u + 3) := by simp
  obtain ⟨a, ha, h⟩ := isCompact_Icc.exists_isMinOn ⟨u, hu⟩ (continuous_risk hg).continuousOn
  --> a : ℝ;  ha : a ∈ Icc (u - 3) (u + 3);  h : IsMinOn (risk g) (Icc (u - 3) (u + 3)) a
  exact ⟨a, ha, (h.isLocalMin (Icc_mem_nhds (ha.1.lt_of_ne fun e => h0.not_ge (e ▸ h hu))
    (ha.2.lt_of_ne fun e => h1.not_ge (e ▸ h hu)))).hasDerivAt_eq_zero (hasDerivAt_risk hg a), h hu⟩

/-- No best move lies in `[a + 1, b)`. -/
def Gap (g : ℝ → ℝ) (a b : ℝ) : Prop := ∀ ⦃x u⦄, IsBest g x u → a + 1 ≤ u → b ≤ u

theorem Gap.mono (h : Gap g a b) (k : c ≤ b) : Gap g a c := fun _ _ h1 h2 => k.trans (h h1 h2)

theorem Gap.next (h : Gap g a (b - 1)) (hs : Sol f g) (ha : Anchor g a) (hb : Anchor g b) (h0 : a + 2 < b) (h1 : b < a + 16) :
    Next f g a (b - a) := by
  have t : top f a < 16 := by linarith [ha.top_le_of_isBest hs hb (by linarith)]
  have t' : top (mir f) (-b) < 16 := by linarith [hb.mirror.top_le_of_isBest hs.mirror ha.mirror (by linarith)]
  refine ⟨by simpa, by linarith, t, by simpa, ?_⟩
  --> ⊢ top f a + top (mir f) (-(a + (b - a))) = b - a
  rw [add_sub_cancel]
  --> ⊢ top f a + top (mir f) (-b) = b - a
  obtain ⟨x, hx⟩ : ∃ x, x = (a + top f a + b - top (mir f) (-b)) / 2 := ⟨_, rfl⟩
  have e : mir f (-x) = -f x := by simp [mir]
  apply le_antisymm <;> by_contra! k
  --> k : b - a < top f a + top (mir f) (-b)  ⊢ False
  · linarith [ha.before (x := x) hs (by linarith), hb.mirror.before (x := -x) hs.mirror (by linarith)]
  --> k : top f a + top (mir f) (-b) < b - a  ⊢ False
  · linarith [h (hs.isBest x) (hs.after t (by linarith)).le, hs.mirror.after (x := -x) t' (by linarith)]

theorem Gap.near (h : Gap g a (b - 1)) (hs : Sol f g) (ha : Anchor g a) (hx : a + 1 < f x) (hb : f (x + 1) ≤ b) (N : Next f g a L) :
    |a + L - b| ≤ 1 :=
  abs_le.2 ⟨by linarith [h N.anchor (by linarith [N.gap])],
    by linarith [N.after hs ((ha.top_le_of_isBest hs (hs.isBest x) hx).trans_lt (lt_add_one x))]⟩

end

end W.St

end

section -- Final.L.St.Cut




/-! Every good point has a class, and `st_cut` bounds its rows. -/

namespace W.St

open Set Numerics Dee Pf

noncomputable section

def Hyp : Prop := st_all = 1

structure Ctx (f g : ℝ → ℝ) : Prop where
  sol : Sol f g
  val : value ≤ 0.2343
  pf : Pf.Hyp
  hyp : Hyp

structure Good (g : ℝ → ℝ) (a : ℝ) : Prop where
  crit : risk' g a = 0
  low : risk g a ≤ 0.3
  pos : |a| ≤ 30

def cen (a : ℝ) (m : ℕ) : ℝ := a + (m - 3) / 32

structure Cls (f g : ℝ → ℝ) (a : ℝ) (m q : ℕ) : Prop extends ctx : St.Ctx f g, good : Good g a where
  hm : m < 7
  hq : q < 288
  C : 2 ^ 20 * full (st_w 0) g (cen a m) ∈ Icc (st_C m (q / 24) : ℝ) (st_C m (q / 24 + 1))
  N : 2 ^ 20 * (full (st_w 1) g a - full (st_w 0) g (cen a m) + 1) ∈ Icc (st_N m (q / 24) (q % 24) : ℝ) (st_N m (q / 24) (q % 24 + 1))

variable {f g : ℝ → ℝ} {a x z : ℝ} {m o q r s : ℕ}

theorem Ctx.mirror (C : Ctx f g) : Ctx (mir f) (mir g) := { C with sol := C.sol.mirror }
theorem Ctx.tame (C : Ctx f g) : Tame g := C.sol.g_lin.tame
theorem Ctx.base (C : Ctx f g) (G : Good g a) : Base f g a := ⟨C.sol, C.val, G.pos.trans (by norm_num)⟩

theorem Good.mirror (G : Good g a) : Good (mir g) (-a) :=
  ⟨by simp [risk'_mir, G.crit], by simpa [risk_mir] using G.low, by simpa using G.pos⟩

theorem cen_mirror (hm : m < 7) : cen (-a) (6 - m) = -cen a m := by rw [cen, cen, Nat.cast_sub (by omega)]; push_cast; /-> ⊢ -a + (6 - ↑m - 3) / 32 = -(a + (↑m - 3) / 32) -/ ring
theorem dist_mirror (hm : m < 7) : st_dist (6 - m) 3 = st_dist m 3 := by unfold st_dist; /-> ⊢ max (6 - m - 3) (3 - (6 - m)) = max (m - 3) (3 - m) -/ lia

theorem Cls.mirror (K : Cls f g a m q) : Cls (mir f) (mir g) (-a) (6 - m) q := by
  refine ⟨K.ctx.mirror, K.good.mirror, by omega, K.hq, ?_, ?_⟩ <;> simp only [st_C, st_N, cen_mirror K.hm, dist_mirror K.hm, full_mir]
  --> ⊢ 2 ^ 20 * full (st_w 0) g (cen a m) ∈ Icc ↑(st_cgrid (st_dist m 3) (q / 24)) ↑(st_cgrid (st_dist m 3) (q / 24 + 1))
  exacts [K.C, K.N]

theorem Ctx.wt (C : Ctx f g) (o : ℕ) (ho : o < 2 := by decide) : Wt (st_w o) := by
  have z (i : ℕ) (h : 208 ≤ i) : st_w o i = 0 := if_neg h.not_gt
  exact ⟨antitone_nat_of_succ_le fun i => (lt_or_ge i 209).elim (fun h => ((of_ite (of_ite C.hyp).1).1 o ho i h).1)
    fun h => (z _ (by lia)).trans_le (Nat.zero_le _), z⟩

theorem Ctx.full_le (C : Ctx f g) (a : ℝ) : full (st_w 1) g a ≤ risk g a := by
  refine (C.wt 1).full_le C.tame fun z => (C.wt 1).le_phi fun i hi => ?_
  --> z : ℝ;  i : ℕ;  hi : i < 209  ⊢ sup 2 (↑i / 32) / 4096 - der 0 (↑i / 32) ≤ -↑(st_w 1 i) / 2 ^ 28
  have h1 := C.pf.F_le (n := 224 + i) (by omega)
  --> h1 : sup 2 (zz (224 + i)) / 4096 - der 0 (zz (224 + i)) ≤ -↑(pf_F (224 + i)) / 2 ^ 32
  have h2 := ((of_ite (of_ite C.hyp).1).1 0 two_pos i hi).2
  --> h2 : 16 * st_w 1 i ≤ pf_F (224 + i)
  rw [show zz (224 + i) = i / 32 by push_cast [zz]; ring] at h1
  --> h1 : sup 2 (↑i / 32) / 4096 - der 0 (↑i / 32) ≤ -↑(pf_F (224 + i)) / 2 ^ 32
  rify at h2; /-> h2 : 16 * ↑(st_w 1 i) ≤ ↑(pf_F (224 + i)) -/ linarith

theorem dist_cast (i j : ℕ) : (st_dist i j : ℝ) = |(i - j : ℝ)| := by
  rcases le_total i j with h | h <;> simp [st_dist, h, abs_of_nonneg, abs_of_nonpos]

theorem sq_cast (i : ℕ) : (st_sq i : ℝ) = 4096 * i ^ 2 := by push_cast [st_sq]; /-> ⊢ 4096 * ↑i * ↑i = 4096 * ↑i ^ 2 -/ ring

theorem quads_ok {A B C : ℝ} {a b c : ℕ} (ha : A ≤ off a) (hb : B ≤ off b) (hc : C ≤ off c) (hx : |x| ≤ 64) :
    A * x ^ 2 + B * max x 0 + C * max (-x) 0 ≤ (max (pf_quad a b 4194304) (pf_quad a c 4194304) : ℕ) / 2 ^ 48 := by
  rw [abs_le] at hx
  --> hx : -64 ≤ x ∧ x ≤ 64
  rcases le_total x 0 with h | h
  --> h : x ≤ 0
  · grw [max_eq_right h, max_eq_left (neg_nonneg.2 h), ← le_max_right, ← quad_ok ha hc (neg_nonneg.2 h)] <;> push_cast <;> linarith
  --> h : 0 ≤ x
  · grw [max_eq_left h, max_eq_right (neg_nonpos.2 h), ← le_max_left, ← quad_ok ha hb h] <;> push_cast <;> linarith

theorem Ctx.sum (C : Ctx f g) (G : Good g a) (hm : m < 7) (hr : r < 588) (hs : s < 588) (nu mu lam : ℕ) :
    4096 * (U g a r - cst r) + nu * (U g a s - cst s) + (mu - 2 ^ 22) * full (st_w 1) g a + (lam - 2 ^ 22) * full (st_w 0) g (cen a m) ≤
      st_sum m r s nu mu lam / 2 ^ 44 - 139520 := by
  have h := (((under_zero.add ((C.base G).under r) 4096).add ((C.base G).under s) nu).add
    ((C.wt 1).under (m := 3) C.tame.locB (by decide) a (mu - 2 ^ 22)) 1).add ((C.wt 0).under C.tame.locB hm a (lam - 2 ^ 22)) 1
  delta st_sum; extract_lets -underBinder mm mix peak node
  --> mm : ℕ;  mix : ℕ → ℕ → ℕ → ℕ → ℕ;  peak : ℕ → ℕ → ℕ → ℕ;  node : ℕ → ℕ
  --> ⊢ … ≤ ↑(node 0 + 2 * ∑ n ∈ Finset.range 544, node (n + 1) + node 545) / 2 ^ 44 - 139520
  have hmm : (mm : ℝ) = (m - 3) ^ 2 := by simp [mm, dist_cast, sq]
  have hmix (n c x y : ℕ) : (4096 * (pf_T r n c - 2 ^ 34) + nu * (pf_T s n c - 2 ^ 34) + x - y) / 2 ^ 44 ≤ off (mix n c x y) := by
    simp only [mix]; grw [← big_le, big, ← sub_le_cast]; push_cast; /-> ⊢ … ≤ (1152921504606851071 + 4096 * ↑(pf_T r n c) + ↑nu * ↑(pf_T s n c) + ↑x - (17179869184 * (4096 + ↑nu) + ↑y) - 1152921504606851071) / 2 ^ 44 -/ linarith
  have hV := h.le_sum (V := fun n => (node n - 2 ^ 51) / 2 ^ 38) fun n hn z hz => by
    --> n : ℕ;  hn : n < 546;  z : ℝ;  hz : |z - zz n| ≤ 1 / 32
    --> ⊢ 0 + ↑4096 * row r n (g (a + z) - a) + ↑nu * row s n (g (a + z) - a) + ↑1 * ((↑mu - 2 ^ 22) * ↑(st_w 1 (max (n - (221 + 3)) (221 + 3 - n))) / 2 ^ 28 * (g (a + z) - a - (↑3 - 3) / 32) ^ 2) + ↑1 * ((↑lam - 2 ^ 22) * ↑(st_w 0 (max (n - (221 + m)) (221 + m - n))) / 2 ^ 28 * (g (a + z) - a - (↑m - 3) / 32) ^ 2) ≤ (↑(node n) - 2 ^ 51) / 2 ^ 38
    have hv : |g (a + z) - a| ≤ 64 := by
      have : |z| ≤ 11 := by rify at hn; rw [abs_le] at hz ⊢; unfold zz at hz; /-> hz : -(1 / 32) ≤ z - (↑n / 32 - 7) ∧ z - (↑n / 32 - 7) ≤ 1 / 32;  hn : ↑n < 546  ⊢ -11 ≤ z ∧ z ≤ 11 -/ constructor <;> linarith [n.cast_nonneg (α := ℝ)]
      grw [err_le C.sol C.val, G.pos, this]; /-> ⊢ |a - a| + 30 + 2 * 11 + 5.14 ≤ 64 -/ norm_num
    simp only [node, peak, ← st_dist.eq_1, ← st_W.eq_1]
    generalize g (a + z) - a = v, st_W 1 3 n = F, st_W 0 m n = W at hv ⊢
    --> v : ℝ;  F W : ℕ;  hv : |v| ≤ 64  ⊢ (long)
    clear_value node peak mix mm
    grw [← sub_le_cast, Nat.cast_add, Nat.cast_add, Nat.cast_mul, ← (le_div_iff₀ (by positivity)).1 (quads_ok (hmix ..) (hmix ..) (hmix ..) hv),
      C.pf.row_le hr hn v, C.pf.row_le hs hn v, eq_add_of_sub_eq (max_zero_sub_max_neg_zero_eq_self v)]
    push_cast [hmm]; linarith only
  --> hV : 0 + ↑4096 * (U g a r - cst r) + ↑nu * (U g a s - cst s) + ↑1 * ((↑mu - 2 ^ 22) * full (st_w 1) g (a + (↑3 - 3) / 32)) + ↑1 * ((↑lam - 2 ^ 22) * full (st_w 0) g (a + (↑m - 3) / 32)) ≤ ((↑(node 0) - 2 ^ 51) / 2 ^ 38 + 2 * ∑ n ∈ Finset.range 544, (↑(node (n + 1)) - 2 ^ 51) / 2 ^ 38 + (↑(node 545) - 2 ^ 51) / 2 ^ 38) / 64
  clear_value node
  rw [← Finset.sum_div, Finset.sum_sub_distrib, Finset.sum_const, Finset.card_range, nsmul_eq_mul] at hV
  --> hV : … ≤ ((↑(node 0) - 2 ^ 51) / 2 ^ 38 + 2 * ((∑ x ∈ Finset.range 544, ↑(node (x + 1)) - ↑544 * 2 ^ 51) / 2 ^ 38) + (↑(node 545) - 2 ^ 51) / 2 ^ 38) / 64
  push_cast [cen, sub_self, zero_div, add_zero] at hV ⊢; /-> hV : 0 + 4096 * (U g a r - cst r) + ↑nu * (U g a s - cst s) + 1 * ((↑mu - 2 ^ 22) * full (st_w 1) g a) + 1 * … ≤ ((↑(node 0) - 2 ^ 51) / 2 ^ 38 + 2 * ((… - 544 * 2 ^ 51) / 2 ^ 38) + (↑(node 545) - 2 ^ 51) / 2 ^ 38) / 64  ⊢ … + (↑lam - 2 ^ 22) * full (st_w 0) g (a + (↑m - 3) / 32) ≤ (↑(node 0) + 2 * ∑ x ∈ Finset.range 544, ↑(node (x + 1)) + ↑(node 545)) / 2 ^ 44 - 139520 -/ linarith

theorem const_ok (hr : r < 588) : 2 ^ 30 * (cst r + 16) ≤ st_const r := by
  have : cst r < 40 := by
    have h0 : (0 : ℝ) ≤ (r / 6 : ℕ) / 32 := by positivity
    have h1 : (r / 6 : ℕ) / 32 ≤ (4 : ℝ) := by grw [hr]; /-> ⊢ ↑(588 / 6) / 32 ≤ 4 -/ norm_num
    unfold cst sgn poly; /-> ⊢ (((17 / 8 * if r % 2 = 0 then 1 else -1) * if r / 2 % 3 = 0 then (↑(r / 6) / 32) ^ 2 / 2 else if r / 2 % 3 = 1 then ↑(r / 6) / 32 else 1) + if r % 6 = 1 then 29e-5 else 3e-5) < 40 -/ split_ifs <;> linarith [mul_self_le_mul_self h0 h1, mul_nonneg h0 h0]
  rw [st_const, cst_eq]; /-> ⊢ 2 ^ 30 * (cst r + 16) ≤ ↑(tb_floor (1073741824 * (cst r + 16) + 8 / 7)) -/ linarith [Tab.lt_floor (x := 1073741824 * (cst r + 16) + 8 / 7) (by linarith)]

theorem Ctx.dual (C : Ctx f g) (G : Good g a) (hm : m < 7) (q e : ℕ) : 2 ^ 47 + 2 ^ 32 * U g a (st_row e) +
    2 ^ 20 * ((st_hint 1 m q e - 2 ^ 22) * full (st_w 1) g a + (st_lam m q e - 2 ^ 22) * full (st_w 0) g (cen a m)) ≤ st_dual m q e := by
  rw [st_dual, st_bound]
  --> ⊢ … ≤ ↑(st_sum m (st_row e) (2 + st_hint 0 m q e % 2) (st_hint 0 m q e / 2) (st_hint 1 m q e) (st_lam m q e) / 16777216 + 4 * st_const (st_row e) + st_hint 0 m q e / 2 * st_const (2 + st_hint 0 m q e % 2) / 1024 + 140522471555074 - 16777216 * (st_hint 0 m q e / 2))
  generalize st_hint 0 m q e = nu, st_hint 1 m q e = mu, st_lam m q e = lam
  --> nu mu lam : ℕ
  --> ⊢ 2 ^ 47 + 2 ^ 32 * U g a (st_row e) + 2 ^ 20 * ((↑mu - 2 ^ 22) * full (st_w 1) g a + (↑lam - 2 ^ 22) * full (st_w 0) g (cen a m)) ≤ ↑(st_sum m (st_row e) (2 + nu % 2) (nu / 2) mu lam / 16777216 + 4 * st_const (st_row e) + nu / 2 * st_const (2 + nu % 2) / 1024 + 140522471555074 - 16777216 * (nu / 2))
  have hr : st_row e < 588 := by unfold st_row; /-> ⊢ (if e < 97 then 6 * e + 1 else if e < 161 then 6 * (e - 96) + 3 else if e < 163 then 6 * (e - 161) + 5 else 0) < 588 -/ split_ifs <;> lia
  have hs : 2 + nu % 2 < 588 := by omega
  have h0 : 0 ≤ U g a (2 + nu % 2) := by simpa [Phi, G.crit] using (C.base G).le_node (k := 0) (2 + nu % 2) (by omega) (by decide)
  grw [← sub_le_cast]; push_cast
  --> ⊢ … ≤ ↑(… / 16777216) + 4 * ↑(st_const (st_row e)) + ↑(nu / 2 * st_const (2 + nu % 2) / 1024) + 140522471555074 - 16777216 * ↑(nu / 2)
  grw [← le_cast_div _ (by norm_num : 0 < 16777216), ← le_cast_div _ (by norm_num : 0 < 1024)]; push_cast
  --> ⊢ … ≤ (↑(st_sum m (st_row e) (2 + nu % 2) (nu / 2) mu lam) + 1) / 16777216 - 1 + 4 * ↑(st_const (st_row e)) + ((↑(nu / 2) * ↑(st_const (2 + nu % 2)) + 1) / 1024 - 1) + 140522471555074 - 16777216 * ↑(nu / 2)
  linear_combination 2 ^ 20 * C.sum G hm hr hs (nu / 2) mu lam + 4 * const_ok hr + (nu / 2 : ℕ) / 1024 * const_ok hs +
    2 ^ 20 * (nu / 2 : ℕ) * h0

theorem span_ok {lo hi : ℕ} (h : x ∈ Icc (lo : ℝ) hi) (a b : ℕ) : 2 ^ 46 + (a - b) * x ≤ st_span a b lo hi := by
  have : (a - b : ℕ) + (b : ℝ) = (b - a : ℕ) + a := mod_cast (by lia)
  grw [st_span, ← sub_le_cast]; push_cast; grw [h.1, ← h.2]
  --> ⊢ 2 ^ 46 + (↑a - ↑b) * x ≤ 70368744177664 + ↑(a - b) * x - ↑(b - a) * x
  linear_combination -x * this

theorem Cls.cut (K : Cls f g a m q) (e r x y z : ℕ) (hr : st_row e = r := by unfold st_row; split_ifs <;> omega) :
    2 ^ 48 + 2 ^ 32 * U g a r + 2 ^ 20 * ((x - z) * full (st_w 1) g a + (y - x) * full (st_w 0) g (cen a m)) ≤ st_cut m q e x y z := by
  have box (x α y β k : ℕ) : 2 ^ 47 + 2 ^ 20 * ((x - α) * (full (st_w 1) g a - full (st_w 0) g (cen a m)) +
      (y - β) * full (st_w 0) g (cen a m)) ≤ st_box m q x α y β k := by
    grw [st_box, ← sub_le_cast]; push_cast; grw [← span_ok K.N, ← span_ok K.C]; push_cast
    --> ⊢ … ≤ 2 ^ 46 + (↑x - (↑α + ↑k)) * (2 ^ 20 * (full (st_w 1) g a - full (st_w 0) g (cen a m) + 1)) + (2 ^ 46 + (↑y - (↑β + ↑k)) * (2 ^ 20 * full (st_w 0) g (cen a m))) + 1048576 * ↑α + 1363149 * ↑k - 1048576 * ↑x
    linarith [mul_le_mul_of_nonneg_left ((K.ctx.full_le a).trans K.low) k.cast_nonneg, k.cast_nonneg (α := ℝ)]
  grw [st_cut, Nat.cast_add, ← K.ctx.dual K.good K.hm, st_poly, Nat.cast_min, Nat.cast_min, ← box, ← box, ← box, min_self, min_self, hr]
  --> ⊢ … ≤ 2 ^ 47 + 2 ^ 32 * U g a r + 2 ^ 20 * ((↑(st_hint 1 m q e) - 2 ^ 22) * full (st_w 1) g a + (↑(st_lam m q e) - 2 ^ 22) * full (st_w 0) g (cen a m)) + (2 ^ 47 + 2 ^ 20 * ((↑(x + 4194304) - ↑(st_hint 1 m q e + z)) * (full (st_w 1) g a - full (st_w 0) g (cen a m)) + (↑(y + 8388608) - ↑(st_hint 1 m q e + st_lam m q e + z)) * full (st_w 0) g (cen a m)))
  push_cast; /-> ⊢ … ≤ … + (2 ^ 47 + 2 ^ 20 * ((↑x + 4194304 - (↑(st_hint 1 m q e) + ↑z)) * … + (↑y + 8388608 - (↑(st_hint 1 m q e) + ↑(st_lam m q e) + ↑z)) * full (st_w 0) g (cen a m))) -/ linarith

theorem Ctx.maxOk (C : Ctx f g) (hm : m < 7) : st_maxOk m = 1 := (of_ite (of_ite C.hyp).2.1).2.1 m hm
theorem Ctx.classOk (C : Ctx f g) (hm : m < 7) (hq : q < 288) : st_classOk m q = 1 := (of_ite (of_ite C.hyp).2.1).2.2 q hq m hm

theorem Ctx.le_max (C : Ctx f g) (G : Good g a) (hm : m < 7) : 2 ^ 20 * full (st_w 0) g (cen a m) ≤ st_C m 12 := by
  obtain ⟨-, -, h1, h2⟩ := of_ite (C.maxOk hm)
  --> h1 : 4194304 < st_lam m 288 0
  --> h2 : st_dual m 288 0 + 314573 * (4194304 - st_hint 1 m 288 0 + 4096) ≤ 140737488355328 + (st_lam m 288 0 - 4194304) * st_C m 12
  have h3 := C.dual G hm 288 0
  --> h3 : 2 ^ 47 + 2 ^ 32 * U g a (st_row 0) + 2 ^ 20 * ((↑(st_hint 1 m 288 0) - 2 ^ 22) * full (st_w 1) g a + (↑(st_lam m 288 0) - 2 ^ 22) * full (st_w 0) g (cen a m)) ≤ ↑(st_dual m 288 0)
  have h4 : -risk g a ≤ U g a (st_row 0) := by simpa [Phi, sgn, st_row] using (C.base G).le_node (k := 0) 1 (by decide) (by decide)
  have h5 := mul_le_mul (sub_le_cast 4194304 (st_hint 1 m 288 0)) ((C.full_le a).trans G.low) ((C.wt 1).full_nonneg ..) (Nat.cast_nonneg _)
  --> h5 : (↑4194304 - ↑(st_hint 1 m 288 0)) * full (st_w 1) g a ≤ ↑(4194304 - st_hint 1 m 288 0) * 0.3
  generalize 4194304 - st_hint 1 m 288 0 = k at h2 h5
  --> k : ℕ
  --> h2 : st_dual m 288 0 + 314573 * (k + 4096) ≤ 140737488355328 + (st_lam m 288 0 - 4194304) * st_C m 12
  --> h5 : (↑4194304 - ↑(st_hint 1 m 288 0)) * full (st_w 1) g a ≤ ↑k * 0.3
  rify [h1.le] at h2; rify at h1 h5
  --> h5 : (4194304 - ↑(st_hint 1 m 288 0)) * full (st_w 1) g a ≤ ↑k * 0.3
  --> h2 : ↑(st_dual m 288 0) + 314573 * (↑k + 4096) ≤ 140737488355328 + (↑(st_lam m 288 0) - 4194304) * ↑(st_C m 12)
  --> h1 : 4194304 < ↑(st_lam m 288 0)
  exact le_of_mul_le_mul_left (by linarith [G.low, k.cast_nonneg (α := ℝ)]) (sub_pos.2 h1)

theorem Ctx.cls (C : Ctx f g) (G : Good g a) (m : ℕ) (hm : m < 7 := by decide) : ∃ q, Cls f g a m q := by
  have h0 := (C.wt 0).full_nonneg g (cen a m)
  --> h0 : 0 ≤ full (st_w 0) g (cen a m)
  obtain ⟨c, hc, h1⟩ := exists_between' (st_C m ·) 11 (by simpa [(of_ite (C.maxOk hm)).1]) (C.le_max G hm)
  --> c : ℕ;  hc : c < 11 + 1
  --> h1 : ↑(st_C m c) ≤ 2 ^ 20 * full (st_w 0) g (cen a m) ∧ 2 ^ 20 * full (st_w 0) g (cen a m) ≤ ↑(st_C m (c + 1))
  obtain ⟨h2, h3, -⟩ := of_ite (C.classOk (q := 24 * c) hm (by omega))
  --> h2 : st_N m (24 * c / 24) 0 + st_C m 12 ≤ 1048576;  h3 : 1363149 ≤ st_N m (24 * c / 24) 24
  rw [show 24 * c / 24 = c by lia] at h2 h3; rify at h2 h3
  --> h2 : ↑(st_N m c 0) + ↑(st_C m 12) ≤ 1048576;  h3 : 1363149 ≤ ↑(st_N m c 24)
  obtain ⟨i, hi, h4⟩ := exists_between' (x := 2 ^ 20 * (full (st_w 1) g a - full (st_w 0) g (cen a m) + 1)) (st_N m c ·) 23
    (by linarith [C.le_max G hm, (C.wt 1).full_nonneg g a]) (by linarith [C.full_le a, G.low])
  --> i : ℕ;  hi : i < 23 + 1
  --> h4 : ↑(st_N m c i) ≤ 2 ^ 20 * (full (st_w 1) g a - full (st_w 0) g (cen a m) + 1) ∧ 2 ^ 20 * (full (st_w 1) g a - full (st_w 0) g (cen a m) + 1) ≤ ↑(st_N m c (i + 1))
  have : (24 * c + i) / 24 = c ∧ (24 * c + i) % 24 = i := by lia
  exact ⟨24 * c + i, C, G, hm, by lia, by rwa [this.1], by rwa [this.1, this.2]⟩

end

end W.St

end

section -- Final.L.St.Well


/-! The shape of the risk around a good point. -/

namespace W.St

open Set Numerics Dee Pf

variable {f g : ℝ → ℝ} {a d u x : ℝ} {j k m q : ℕ}

theorem Cls.base (K : Cls f g a m q) : Base f g a := K.ctx.base K.good
theorem Cls.ok (K : Cls f g a m q) : st_classOk m q = 1 := K.ctx.classOk K.hm K.hq

theorem Cls.le_U (K : Cls f g a m q) : risk g a ≤ U g a 0 := by simpa [Phi, sgn] using K.base.le_node (k := 0) 0 (by decide) (by decide)

theorem Cls.le_H (K : Cls f g a m q) : 2 ^ 26 * risk g a ≤ st_H m q := by
  have := K.cut 163 0 0 0 0
  --> this : 2 ^ 48 + 2 ^ 32 * U g a 0 + 2 ^ 20 * ((↑0 - ↑0) * full (st_w 1) g a + (↑0 - ↑0) * full (st_w 0) g (cen a m)) ≤ ↑(st_cut m q 163 0 0 0)
  grw [st_H, Nat.cast_min, Nat.cast_add_one (_ / 64), ← le_cast_div _ (by norm_num), ← sub_le_cast]
  --> ⊢ 2 ^ 26 * risk g a ≤ min (↑20132660) ((↑(st_cut m q 163 0 0 0) - ↑281474976710656 + 1) / ↑64 - 1 + 1)
  push_cast at this ⊢; /-> this : 2 ^ 48 + 2 ^ 32 * U g a 0 + 2 ^ 20 * ((0 - 0) * full (st_w 1) g a + (0 - 0) * full (st_w 0) g (cen a m)) ≤ ↑(st_cut m q 163 0 0 0)  ⊢ 2 ^ 26 * risk g a ≤ min 20132660 ((↑(st_cut m q 163 0 0 0) - 281474976710656 + 1) / 64 - 1 + 1) -/ apply le_min <;> linarith [K.low, K.le_U]

theorem Cls.best (K : Cls f g a m q) (j : ℕ) (h0 : a ≤ u) (h1 : u ≤ a + 60 / 32) :
    st_best m q j 61 + 2 ^ 20 * st_theta (st_line m q) * full (st_w 0) g (cen a m) ≤
      2 ^ 26 * (risk g u + (cen a m + (j - 81) / 16 - u) ^ 2 / 16 + 1 / 8) := by
  have hB (k : ℕ) (hk : k < 61) : st_best m q j 61 ≤ st_psi m q k + st_sq (st_dist (2 * j + m) (k + 165)) :=
    le_of_rec (st_best.eq_1 m q j) hk
  generalize st_best m q j 61 = B at hB
  --> B : ℕ;  hB : ∀ k < 61, B ≤ st_psi m q k + st_sq (st_dist (2 * j + m) (k + 165))
  --> ⊢ ↑B + 2 ^ 20 * ↑(st_theta (st_line m q)) * full (st_w 0) g (cen a m) ≤ 2 ^ 26 * (risk g u + (cen a m + (↑j - 81) / 16 - u) ^ 2 / 16 + 1 / 8)
  have := K.base.le_range (i := 0) (j := 60) (d := u - a) 1 (by decide) (by decide) (by simpa) (by push_cast; /-> ⊢ u - a ≤ 60 / 32 -/ linarith)
    (1 / 8 + (2 * j + m - 165) ^ 2 / 16384 - (B + 2 ^ 20 * st_theta (st_line m q) * full (st_w 0) g (cen a m)) / 2 ^ 26)
    (-(2 * j + m - 165) / 8192) fun k _ hk => by
      --> k : ℕ;  x✝ : 0 ≤ k;  hk : k ≤ 60
      --> ⊢ U g a (6 * k + 1) ≤ 1 / 8 + (2 * ↑j + ↑m - 165) ^ 2 / 16384 - (↑B + …) / 2 ^ 26 + -(2 * ↑j + ↑m - 165) / 8192 * ↑k
      have h1 := K.cut k (6 * k + 1) 0 (64 * st_theta (st_line m q)) 0
      --> h1 : 2 ^ 48 + 2 ^ 32 * U g a (6 * k + 1) + 2 ^ 20 * ((↑0 - ↑0) * full (st_w 1) g a + (↑(64 * st_theta (st_line m q)) - ↑0) * full (st_w 0) g (cen a m)) ≤ ↑(st_cut m q k 0 (64 * st_theta (st_line m q)) 0)
      have key {a b c : ℕ} (h : 0 < (a - b) / 64 - c) : 64 * ((a - b) / 64 - c + c) + b ≤ a := by omega
      have h2 := key (st_psi.eq_1 .. ▸ (of_ite K.ok).2.2.1 k (by omega))
      --> h2 : 64 * ((281475513581568 - st_cut m q k 0 (64 * st_theta (st_line m q)) 0) / 64 - st_sq k + st_sq k) + st_cut m q k 0 (64 * st_theta (st_line m q)) 0 ≤ 281475513581568
      have h3 := hB k (by omega)
      --> h3 : B ≤ st_psi m q k + st_sq (st_dist (2 * j + m) (k + 165))
      rw [← st_psi] at h2; rify [sq_cast, dist_cast, sq_abs] at h1 h2 h3; /-> h1 : 2 ^ 48 + 2 ^ 32 * U g a (6 * k + 1) + 2 ^ 20 * ((0 - 0) * full (st_w 1) g a + (64 * ↑(st_theta (st_line m q)) - 0) * full (st_w 0) g (cen a m)) ≤ …;  h2 : 64 * (↑(st_psi m q k) + 4096 * ↑k ^ 2) + ↑(st_cut m q k 0 (64 * st_theta (st_line m q)) 0) ≤ 281475513581568;  h3 : ↑B ≤ ↑(st_psi m q k) + 4096 * (2 * ↑j + ↑m - (↑k + 165)) ^ 2 -/ linarith
  --> this : sgn 1 * Phi g a (1 / 2) (u - a) ≤ 1 / 8 + (2 * ↑j + ↑m - 165) ^ 2 / 16384 - (↑B + 2 ^ 20 * ↑(st_theta (st_line m q)) * full (st_w 0) g (cen a m)) / 2 ^ 26 + -(2 * ↑j + ↑m - 165) / 8192 * (32 * (u - a))
  norm_num [sgn, Phi] at this
  --> this : -risk g u ≤ … - (↑B + 1048576 * ↑(st_theta (st_line m q)) * full (st_w 0) g (cen a m)) / 67108864 + (165 - (2 * ↑j + ↑m)) / 8192 * (32 * (u - a)) + (u - a) ^ 2 / 16
  nth_rw 2 [cen]; /-> ⊢ … ≤ 2 ^ 26 * (risk g u + (a + (↑m - 3) / 32 + (↑j - 81) / 16 - u) ^ 2 / 16 + 1 / 8) -/ linarith

theorem Cls.well (K : Cls f g a m q) (hj : j ≤ 162) (h0 : cen a m - 57 / 32 ≤ u) (h1 : u ≤ cen a m + 57 / 32) :
    st_U m j q + 2 ^ 20 * st_theta (st_line m q) * full (st_w 0) g (cen a m) ≤
      2 ^ 26 * (risk g u + (cen a m + (j - 81) / 16 - u) ^ 2 / 16 + 1 / 8) := by
  have := Nat.le_of_lt_succ K.hm
  --> this : m ≤ 6
  rify at this; unfold cen at h0 h1
  --> h0 : a + (↑m - 3) / 32 - 57 / 32 ≤ u;  h1 : u ≤ a + (↑m - 3) / 32 + 57 / 32;  this : ↑m ≤ 6
  rcases le_total a u with h | h
  --> h : a ≤ u
  · grw [st_U, min_le_left]; /-> ⊢ ↑(st_best m q j 61) + … ≤ … -/ exact K.best j h (by linarith)
  --> h : u ≤ a
  · have := K.mirror.best (162 - j) (neg_le_neg h) (by linarith [m.cast_nonneg (α := ℝ)])
    --> this : ↑(st_best (6 - m) q (162 - j) 61) + 2 ^ 20 * ↑(st_theta (st_line (6 - m) q)) * full (st_w 0) (mir g) (cen (-a) (6 - m)) ≤ 2 ^ 26 * (risk (mir g) (-u) + (cen (-a) (6 - m) + (↑(162 - j) - 81) / 16 - -u) ^ 2 / 16 + 1 / 8)
    rw [st_line, dist_mirror K.hm, ← st_line, cen_mirror K.hm, full_mir, risk_mir, neg_neg, Nat.cast_sub hj] at this
    --> this : ↑(st_best (6 - m) q (162 - j) 61) + 2 ^ 20 * ↑(st_theta (st_line m q)) * full (st_w 0) g (cen a m) ≤ 2 ^ 26 * (risk g u + (-cen a m + (↑162 - ↑j - 81) / 16 - -u) ^ 2 / 16 + 1 / 8)
    grw [st_U, min_le_right]; push_cast at this; /-> this : … ≤ 2 ^ 26 * (risk g u + (-cen a m + (162 - ↑j - 81) / 16 - -u) ^ 2 / 16 + 1 / 8)  ⊢ ↑(st_best (6 - m) q (162 - j) 61) + … ≤ … -/ linarith

theorem of_le_div {s A B D : ℕ} (h0 : 0 < s) (h : s ≤ (A - B) / D) : 0 < D ∧ (s * D + B : ℝ) ≤ A := by
  have h1 := (Nat.div_pos_iff.1 (h0.trans_le h)).1
  --> h1 : 0 < D
  have := (Nat.le_div_iff_mul_le h1).1 h; have := Nat.mul_pos h0 h1
  --> this✝ : s * D ≤ A - B;  this : 0 < s * D
  exact ⟨h1, mod_cast (by omega)⟩

theorem Cls.ratio (K : Cls f g a m q) {s e : ℕ} (h0 : 0 < s) (h : s ≤ st_ratio m q e k) (r : ℕ)
    (hr : st_row e = r := by unfold st_row; split_ifs <;> omega) : U g a r ≤ 0 + -s / 65536 * k := by
  have h1 := K.cut e r 0 0 0 hr
  --> h1 : 2 ^ 48 + 2 ^ 32 * U g a r + 2 ^ 20 * ((↑0 - ↑0) * full (st_w 1) g a + (↑0 - ↑0) * full (st_w 0) g (cen a m)) ≤ ↑(st_cut m q e 0 0 0)
  have h2 := (of_le_div h0 (h.trans_eq (st_ratio.eq_1 ..))).2
  --> h2 : ↑s * ↑(65536 * k) + ↑(st_cut m q e 0 0 0) ≤ ↑281474976710656
  push_cast at h1 h2; /-> h1 : 2 ^ 48 + 2 ^ 32 * U g a r + 2 ^ 20 * ((0 - 0) * full (st_w 1) g a + (0 - 0) * full (st_w 0) g (cen a m)) ≤ ↑(st_cut m q e 0 0 0);  h2 : ↑s * (65536 * ↑k) + ↑(st_cut m q e 0 0 0) ≤ 281474976710656 -/ linarith

theorem mem_cell (h0 : k ≤ 32 * d) (h1 : 32 * d ≤ k + 1) : d ∈ Icc (k / 32 : ℝ) ((k + 1 : ℕ) / 32) := by
  push_cast; /-> ⊢ d ∈ Icc (↑k / 32) ((↑k + 1) / 32) -/ constructor <;> linarith

theorem Cls.sig (K : Cls f g a m q) (hk : k < 64) (pos : 0 < st_sig m q k) (hu : IsBest g x u) (h0 : k ≤ 32 * (u - a))
    (h1 : 32 * (u - a) ≤ k + 1) : st_sig m q k * (u - a) ≤ 256 * (x - a) := by
  have foc := K.base.foc (x := x) (d := u - a) (by simpa)
  --> foc : Phi g a 1 (u - a) = (x - a) / 8
  have h := (st_sig.eq_1 m q k).le
  --> h : st_sig m q k ≤ if k = 0 then min (st_ratio m q 161 32) (st_ratio m q 162 32) else min (st_ratio m q (k + 96) k) (st_ratio m q (k + 97) (k + 1))
  generalize st_sig m q k = s at *
  --> s : ℕ;  pos : 0 < s
  --> h : s ≤ if k = 0 then min (st_ratio m q 161 32) (st_ratio m q 162 32) else min (st_ratio m q (k + 96) k) (st_ratio m q (k + 97) (k + 1))
  --> ⊢ ↑s * (u - a) ≤ 256 * (x - a)
  split_ifs at h with e <;> rw [le_min_iff] at h
  --> e : k = 0;  h : s ≤ st_ratio m q 161 32 ∧ s ≤ st_ratio m q 162 32
  · have D (d : ℝ) : HasDerivAt (Phi g a 1) (Phi g a 2 d) d :=
      ((hasDerivAt_id' d).div_const 8).fun_add ((hasDerivAt_risk' K.ctx.tame _).comp_const_add a d)
    have D' : Differentiable ℝ (Phi g a 1) := fun d => (D d).differentiableAt
    subst e
    --> hk : 0 < 64;  h0 : ↑0 ≤ 32 * (u - a);  h1 : 32 * (u - a) ≤ ↑0 + 1
    have := (convex_Icc ..).mul_sub_le_image_sub_of_le_deriv D'.continuous.continuousOn D'.differentiableOn (C := s / 2048)
      (fun d hd => ?_) 0 (by simp) _ (mem_cell h0 h1) (by simpa using h0)
    --> this : ↑s / 2048 * (u - a - 0) ≤ Phi g a 1 (u - a) - Phi g a 1 0
    · rw [foc, Phi, add_zero, K.crit] at this; /-> this : ↑s / 2048 * (u - a - 0) ≤ (x - a) / 8 - (0 / 8 + 0) -/ linarith
    --> d : ℝ;  hd : d ∈ interior (Icc (↑0 / 32) (↑(0 + 1) / 32))  ⊢ ↑s / 2048 ≤ deriv (Phi g a 1) d
    have := K.base.le_cell 5 (by decide) (by decide) (interior_subset hd) (0 + -s / 65536 * (32 : ℕ)) 0 fun e he => by
      --> e : ℕ;  he : e < 2  ⊢ U g a (6 * (0 + e) + 5) ≤ 0 + -↑s / 65536 * ↑32 + 0 * ↑(0 + e)
      rw [zero_mul, add_zero]; interval_cases e; /-> he : 0 < 2  ⊢ U g a (6 * (0 + 0) + 5) ≤ 0 + -↑s / 65536 * ↑32 -/ exacts [K.ratio pos h.1 5, K.ratio pos h.2 11]
    --> this : sgn 5 * Phi g a (5 / 2) d ≤ 0 + -↑s / 65536 * ↑32 + 0 * (32 * d)
    norm_num [sgn] at this; /-> this : -Phi g a 2 d ≤ -↑s / 65536 * 32 -/ linarith [(D d).deriv]
  --> e : ¬k = 0;  h : s ≤ st_ratio m q (k + 96) k ∧ s ≤ st_ratio m q (k + 97) (k + 1)
  · have := K.base.le_cell 3 (by decide) (by omega) (mem_cell h0 h1) 0 (-s / 65536) fun e he => by
      --> e : ℕ;  he : e < 2  ⊢ U g a (6 * (k + e) + 3) ≤ 0 + -↑s / 65536 * ↑(k + e)
      interval_cases e; /-> he : 0 < 2  ⊢ U g a (6 * (k + 0) + 3) ≤ 0 + -↑s / 65536 * ↑(k + 0) -/ exacts [K.ratio pos h.1 _, K.ratio pos h.2 _]
    --> this : sgn 3 * Phi g a (3 / 2) (u - a) ≤ 0 + -↑s / 65536 * (32 * (u - a))
    norm_num [sgn] at this; /-> this : -Phi g a 1 (u - a) ≤ -↑s / 65536 * (32 * (u - a)) -/ linarith

theorem Cls.xi (K : Cls f g a m q) (pos : 0 < st_xi m q k) (hu : IsBest g x u) (h0 : k ≤ 32 * (u - a)) (h1 : 32 * (u - a) ≤ k + 1) :
    st_xi m q k ≤ 32 * (x - a) := by
  have h := le_max_iff.1 (st_xi.eq_1 m q k).le
  --> h : (st_xi m q k ≤ if k < 64 then st_sig m q k * k / 256 else 0) ∨ st_xi m q k ≤ if k < 96 then min (st_rise m q k) (st_rise m q (k + 1)) else 0
  generalize st_xi m q k = s at *
  --> s : ℕ;  pos : 0 < s
  --> h : (s ≤ if k < 64 then st_sig m q k * k / 256 else 0) ∨ s ≤ if k < 96 then min (st_rise m q k) (st_rise m q (k + 1)) else 0
  --> ⊢ ↑s ≤ 32 * (x - a)
  rcases h with h | h <;> split_ifs at h with hk <;> try omega
  --> hk : k < 64;  h : s ≤ st_sig m q k * k / 256
  · replace h := (Nat.le_div_iff_mul_le (by decide)).1 h
    --> h : s * 256 ≤ st_sig m q k * k
    have := K.sig hk (Nat.pos_of_mul_pos_right (b := k) (by lia)) hu h0 h1
    --> this : ↑(st_sig m q k) * (u - a) ≤ 256 * (x - a)
    rify at h; /-> h : ↑s * 256 ≤ ↑(st_sig m q k) * ↑k -/ linear_combination (h + (st_sig m q k : ℝ) * h0) / 256 + this / 8
  --> hk : k < 96;  h : s ≤ min (st_rise m q k) (st_rise m q (k + 1))
  · rw [le_min_iff, st_rise, st_rise] at h
    --> h : s ≤ (562949953421312 - (st_cut m q k 4096 4096 0 + st_cut m q 163 0 0 4096)) / (524288 * k) ∧ s ≤ (562949953421312 - (st_cut m q (k + 1) 4096 4096 0 + st_cut m q 163 0 0 4096)) / (524288 * (k + 1))
    have := K.base.le_cell 1 (by decide) (by omega) (mem_cell h0 h1) (-U g a 0) (-s / 8192) fun e he => by
      --> e : ℕ;  he : e < 2  ⊢ U g a (6 * (k + e) + 1) ≤ -U g a 0 + -↑s / 8192 * ↑(k + e)
      have h2 := K.cut (k + e) (6 * (k + e) + 1) 4096 4096 0
      --> h2 : 2 ^ 48 + 2 ^ 32 * U g a (6 * (k + e) + 1) + 2 ^ 20 * ((↑4096 - ↑0) * full (st_w 1) g a + (↑4096 - ↑4096) * full (st_w 0) g (cen a m)) ≤ ↑(st_cut m q (k + e) 4096 4096 0)
      have h3 := K.cut 163 0 0 0 4096
      --> h3 : 2 ^ 48 + 2 ^ 32 * U g a 0 + 2 ^ 20 * ((↑0 - ↑4096) * full (st_w 1) g a + (↑0 - ↑0) * full (st_w 0) g (cen a m)) ≤ ↑(st_cut m q 163 0 0 4096)
      have h4 := (of_le_div pos h.1).2; have h5 := (of_le_div pos h.2).2
      --> h4 : ↑s * ↑(524288 * k) + ↑(st_cut m q k 4096 4096 0 + st_cut m q 163 0 0 4096) ≤ ↑562949953421312
      --> h5 : ↑s * ↑(524288 * (k + 1)) + ↑(st_cut m q (k + 1) 4096 4096 0 + st_cut m q 163 0 0 4096) ≤ ↑562949953421312
      interval_cases e <;> push_cast [add_zero] at h2 h3 h4 h5 ⊢ <;> linarith only [h2, h3, h4, h5]
    --> this : sgn 1 * Phi g a (1 / 2) (u - a) ≤ -U g a 0 + -↑s / 8192 * (32 * (u - a))
    have k0 := Nat.pos_of_mul_pos_left (of_le_div pos h.1).1
    --> k0 : 0 < k
    clear h; norm_num [sgn, Phi] at this; rify at k0
    --> this : U g a 0 + (-risk g u + -((u - a) ^ 2 / 16)) ≤ -↑s / 8192 * (32 * (u - a));  k0 : 0 < ↑k
    exact le_of_mul_le_mul_left (a := u - a) (by linarith [hu a, K.le_U]) (by linarith)

variable (C : Ctx f g)
include C

theorem Good.lt (G : Good g a) (hu : IsBest g x u) (h0 : a < u) (h1 : u ≤ a + 1) : u < x := by
  obtain ⟨q, K⟩ := C.cls G 3
  --> q : ℕ;  K : Cls f g a 3 q
  obtain ⟨k, -, hk, k0, k1⟩ := exists_unit (x := 32 * (u - a)) 0 31 (by push_cast; linarith) (by push_cast; /-> ⊢ 32 * (u - a) ≤ 0 + 31 + 1 -/ linarith)
  --> k : ℕ;  hk : k ≤ 0 + 31;  k0 : ↑k ≤ 32 * (u - a);  k1 : 32 * (u - a) ≤ ↑k + 1
  have h := (of_ite K.ok).2.2.2.1 k (by omega)
  --> h : 256 < st_sig 3 q k
  have := K.sig (by omega) (by omega) hu k0 k1
  --> this : ↑(st_sig 3 q k) * (u - a) ≤ 256 * (x - a)
  rify at h; /-> h : 256 < ↑(st_sig 3 q k) -/ linarith [mul_lt_mul_of_pos_right h (sub_pos.2 h0)]

theorem Good.high (G : Good g a) (h0 : a + 54 / 32 ≤ u) (h1 : u ≤ a + 3) : 0.55 ≤ risk g u := by
  obtain ⟨q, K⟩ := C.cls G 3
  --> q : ℕ;  K : Cls f g a 3 q
  obtain ⟨k, k0, k1, h0, h1⟩ := exists_unit (x := 32 * (u - a)) 54 41 (by push_cast; linarith) (by push_cast; /-> ⊢ 32 * (u - a) ≤ 54 + 41 + 1 -/ linarith)
  --> k : ℕ;  k0 : 54 ≤ k;  k1 : k ≤ 54 + 41;  h0 : ↑k ≤ 32 * (u - a);  h1 : 32 * (u - a) ≤ ↑k + 1
  have := K.base.le_cell 1 (by decide) (by omega) (mem_cell h0 h1) (-0.55 - (k + 1) ^ 2 / 16384) 0 fun e he => by
    --> e : ℕ;  he : e < 2  ⊢ U g a (6 * (k + e) + 1) ≤ -0.55 - (↑k + 1) ^ 2 / 16384 + 0 * ↑(k + e)
    obtain ⟨i, hi⟩ := Nat.exists_eq_add_of_le' (k0.trans (k.le_add_right e))
    --> i : ℕ;  hi : k + e = i + 54
    have h2 := K.cut (i + 54) (6 * (k + e) + 1) 0 0 0
    --> h2 : 2 ^ 48 + 2 ^ 32 * U g a (6 * (k + e) + 1) + 2 ^ 20 * ((↑0 - ↑0) * full (st_w 1) g a + (↑0 - ↑0) * full (st_w 0) g (cen a 3)) ≤ ↑(st_cut 3 q (i + 54) 0 0 0)
    have h4 := Nat.mul_self_le_mul_self (by lia : k + 1 ≤ i + 55)
    --> h4 : (k + 1) * (k + 1) ≤ (i + 55) * (i + 55)
    have h3 := (of_ite K.ok).2.2.2.2.2.2 i (by omega)
    --> h3 : st_cut 3 q (i + 54) 0 0 0 + 64 * st_sq (i + 55) ≤ 281472614478640
    rify [sq_cast] at h2 h3 h4; /-> h2 : … + 2 ^ 20 * ((0 - 0) * full (st_w 1) g a + (0 - 0) * full (st_w 0) g (cen a 3)) ≤ ↑(st_cut 3 q (i + 54) 0 0 0);  h3 : ↑(st_cut 3 q (i + 54) 0 0 0) + 64 * (4096 * (↑i + 55) ^ 2) ≤ 281472614478640;  h4 : (↑k + 1) * (↑k + 1) ≤ (↑i + 55) * (↑i + 55) -/ linarith
  --> this : sgn 1 * Phi g a (1 / 2) (u - a) ≤ -0.55 - (↑k + 1) ^ 2 / 16384 + 0 * (32 * (u - a))
  norm_num [sgn, Phi] at this; /-> this : -risk g u ≤ -(11 / 20) - (↑k + 1) ^ 2 / 16384 + (u - a) ^ 2 / 16 -/ linarith [mul_self_le_mul_self (k.cast_nonneg.trans h0) h1]

theorem Ctx.barrier (h : risk g a ≤ 0.3) (h0 : a + 3 ≤ u) (h1 : u ≤ a + 15 / 4) : 0.3 < risk g u := by
  obtain ⟨k, k0, k1, h0, h1⟩ := exists_unit (x := 64 * (u - a)) 192 47 (by push_cast; linarith) (by push_cast; /-> ⊢ 64 * (u - a) ≤ 192 + 47 + 1 -/ linarith)
  --> k : ℕ;  k0 : 192 ≤ k;  k1 : k ≤ 192 + 47;  h0 : ↑k ≤ 64 * (u - a);  h1 : 64 * (u - a) ≤ ↑k + 1
  have := (of_ite (of_ite C.hyp).2.1).1 (k - 192) (by omega)
  --> this : st_barrier (k - 192 + 192) = 1
  rw [Nat.sub_add_cancel k0] at this
  --> this : st_barrier k = 1
  obtain ⟨h2, h3⟩ := of_ite this
  --> h2 : 0.3 ≤ (↑k / 64) ^ 2 * Real.exp (-(↑(tb_floor (32 * Real.log ((↑k / 64) ^ 2 / 0.3))) / 32))
  --> h3 : 0.3 < (↑k / 64) ^ 2 * (↑(tb_wall (k + 1) (tb_floor (32 * Real.log ((↑k / 64) ^ 2 / 0.3)))) / ↑(2 ^ 32))
  have := h3.trans_le (le_of_eq_of_le (by norm_num) (Tab.wall (w := a) (v := a) (w' := u) (v' := u) C.tame C.sol.g_mono (k + 1) _
    (by positivity) (by linarith) (by push_cast; linarith) (h2.trans' (by linarith [risk_split C.tame a, Km_nonneg g a a]))))
  --> this : 0.3 < Km g u u
  linarith [risk_split C.tame u, Kp_nonneg g u u]

theorem Good.barrier (G : Good g a) (h0 : a + 54 / 32 ≤ u) (h1 : u ≤ a + 15 / 4) : 0.3 < risk g u :=
  (le_total ..).elim (fun h => by linarith [G.high C h0 h]) (C.barrier G.low · h1)

theorem Good.late (G : Good g a) (hu : IsBest g x u) (h0 : a + 1 ≤ u) : a + 39 / 32 < x := by
  rcases le_total u (a + 3) with h | h
  --> h : u ≤ a + 3
  · obtain ⟨q, K⟩ := C.cls G 3
    --> q : ℕ;  K : Cls f g a 3 q
    obtain ⟨k, k0, k1, h0, h1⟩ := exists_unit (x := 32 * (u - a)) 32 63 (by push_cast; linarith) (by push_cast; /-> ⊢ 32 * (u - a) ≤ 32 + 63 + 1 -/ linarith)
    --> k : ℕ;  k0 : 32 ≤ k;  k1 : k ≤ 32 + 63;  h0 : ↑k ≤ 32 * (u - a);  h1 : 32 * (u - a) ≤ ↑k + 1
    have h := Nat.sub_add_cancel k0 ▸ (of_ite K.ok).2.2.2.2.1 (k - 32) (by omega)
    --> h : 39 < st_xi 3 q k
    have := K.xi (by omega) hu h0 h1
    --> this : ↑(st_xi 3 q k) ≤ 32 * (x - a)
    rify at h; /-> h : 39 < ↑(st_xi 3 q k) -/ linarith
  --> h : a + 3 ≤ u
  refine lt_of_mul_lt_mul_left (a := u - a) ?_ (by linarith)
  --> ⊢ (u - a) * (a + 39 / 32) < (u - a) * x
  have := hu a; have := G.low
  --> this✝ : (u - x) ^ 2 / 16 + risk g u ≤ (a - x) ^ 2 / 16 + risk g a;  this : risk g a ≤ 0.3
  rcases le_total u (a + 15 / 4) with k | k
  --> k : u ≤ a + 15 / 4
  · linarith [C.barrier G.low h k, sq_nonneg (u - a - 3)]
  --> k : a + 15 / 4 ≤ u
  · linarith [risk_nonneg g u, sq_nonneg (u - a - 15 / 4)]

theorem Good.le (G : Good g a) (hu : IsBest g a u) : u ≤ a := by
  by_contra! h
  --> h : a < u  ⊢ False
  rcases le_total u (a + 1) with k | k
  --> k : u ≤ a + 1
  exacts [h.not_gt (G.lt C hu h k), by linarith [G.late C hu k]]

theorem Good.anchor (G : Good g a) : Anchor g a := by
  have h := C.sol.isBest a
  --> h : IsBest g a (f a)
  rwa [(G.le C h).antisymm (neg_le_neg_iff.1 (G.mirror.le C.mirror h.mirror))] at h

theorem Good.unique (G : Good g a) (hu : Anchor g u) (h : |u - a| ≤ 1) : u = a := by
  rw [abs_le] at h
  --> h : -1 ≤ u - a ∧ u - a ≤ 1
  apply le_antisymm <;> by_contra! k
  --> k : a < u  ⊢ False
  exacts [(G.lt C hu k (by linarith)).false, (G.mirror.lt C.mirror hu.mirror (neg_lt_neg k) (by linarith)).false]

theorem Good.apart (G : Good g a) (hu : Anchor g u) (h : a + 1 ≤ u) : a + st_K / 32 ≤ u := by
  by_contra! l
  --> l : u < a + ↑st_K / 32  ⊢ False
  obtain ⟨q, K⟩ := C.cls G 3
  --> q : ℕ;  K : Cls f g a 3 q
  obtain ⟨k, k0, k1⟩ := exists_floor (x := 32 * (u - a)) (by linarith)
  --> k : ℕ;  k0 : ↑k ≤ 32 * (u - a);  k1 : 32 * (u - a) < ↑k + 1
  have h := Nat.add_one_le_of_lt (((of_ite K.ok).2.2.2.2.2.1 k (by rify; linarith)).resolve_left
    (Nat.not_lt.2 (Nat.le_of_lt_add_one (by rify; /-> ⊢ 32 < ↑k + 1 -/ linarith))))
  --> h : k + 1 ≤ st_xi 3 q k
  have := K.xi (by omega) hu k0 k1.le
  --> this : ↑(st_xi 3 q k) ≤ 32 * (u - a)
  rify at h; /-> h : ↑k + 1 ≤ ↑(st_xi 3 q k) -/ linarith

theorem Good.own (G : Good g a) (h : x ≤ a + 39 / 32) : f x < a + 1 := not_le.1 fun k => (G.late C (C.sol.isBest x) k).not_ge h

theorem Ctx.descend (h : risk g u ≤ 0.3) (hu : |u| ≤ 27) : ∃ a, Good g a ∧ a - 54 / 32 < u ∧ u < a + 54 / 32 := by
  obtain ⟨a, ⟨a0, a1⟩, h1, h2⟩ := exists_crit (u := u) C.tame
    (not_le.1 fun k => (C.barrier (k.trans h) (by linarith) (by linarith)).not_ge h) (h.trans_lt (C.barrier h le_rfl (by linarith)))
  --> a : ℝ;  a0 : u - 3 ≤ a;  a1 : a ≤ u + 3;  h1 : risk' g a = 0;  h2 : risk g a ≤ risk g u
  rw [abs_le] at hu
  --> hu : -27 ≤ u ∧ u ≤ 27
  have G : Good g a := ⟨h1, h2.trans h, abs_le.2 (by constructor <;> linarith)⟩
  refine ⟨a, G, not_le.1 fun k => ?_, not_le.1 fun k => (G.barrier C k (by linarith)).not_ge h⟩
  --> k : u ≤ a - 54 / 32  ⊢ False
  exact (G.mirror.barrier (u := -u) C.mirror (by linarith) (by linarith)).not_ge (by rwa [risk_mir, neg_neg])

theorem Ctx.closed : IsClosed {a | Good g a} := by
  have := C.tame
  --> this : Tame g
  rw [show {a | Good g a} = {a | risk' g a = 0} ∩ ({a | risk g a ≤ 0.3} ∩ {a | |a| ≤ 30}) from
    ext fun _ => ⟨fun ⟨a, b, c⟩ => ⟨a, b, c⟩, fun ⟨a, b, c⟩ => ⟨a, b, c⟩⟩]
  --> ⊢ IsClosed ({a | risk' g a = 0} ∩ ({a | risk g a ≤ 0.3} ∩ {a | |a| ≤ 30}))
  refine (isClosed_eq ?_ ?_).inter ((isClosed_le ?_ ?_).inter (isClosed_le ?_ ?_)) <;> fun_prop

/-- The next good point, or else 20. -/
theorem Good.next (G : Good g a) (h0 : -20 ≤ a) (h1 : a ≤ 16) :
    ∃ b, (Good g b ∨ b = 20) ∧ a + 15 / 4 < b ∧ ∀ u, a + 54 / 32 ≤ u → u ≤ b - 54 / 32 → 0.3 < risk g u := by
  obtain ⟨b, ⟨⟨b0, b1⟩, hb⟩, least⟩ := ((isCompact_Icc (a := a + 15 / 4) (b := 20)).inter_right (C.closed.union (isClosed_singleton (x := 20)))).exists_isLeast
    ⟨20, ⟨by linarith, le_rfl⟩, .inr rfl⟩
  --> b : ℝ;  least : b ∈ lowerBounds (Icc (a + 15 / 4) 20 ∩ ({a | Good g a} ∪ {20}))
  --> hb : b ∈ {a | Good g a} ∪ {20};  b0 : a + 15 / 4 ≤ b;  b1 : b ≤ 20
  refine ⟨b, hb, not_le.1 fun k => hb.elim (fun h => (G.barrier C (by linarith) k).not_ge (Good.low h)) fun (h : b = 20) => by linarith,
    fun u u0 u1 => not_le.1 fun h => ?_⟩
  --> u : ℝ;  u0 : a + 54 / 32 ≤ u;  u1 : u ≤ b - 54 / 32;  h : risk g u ≤ 0.3  ⊢ False
  obtain ⟨c, G', c0, c1⟩ := C.descend h (abs_le.2 (by constructor <;> linarith))
  --> c : ℝ;  G' : Good g c;  c0 : c - 54 / 32 < u;  c1 : u < c + 54 / 32
  have h2 := not_le.1 fun k => (G.barrier C u0 k).not_ge h
  --> h2 : a + 15 / 4 < u
  have h3 := not_le.1 fun k => (G.barrier C (by linarith) k).not_ge G'.low
  --> h3 : a + 15 / 4 < c
  linarith [least ⟨⟨h3.le, by linarith⟩, .inl G'⟩]

end W.St

end

section -- Final.L.St.Wall


/-! Walls between a centre and the points beyond it. -/

namespace W.St

open Set Numerics Dee Pf

noncomputable def Pw (g : ℝ → ℝ) (b : ℝ) : ℝ := 2 ^ 20 * half (st_w 0) g b

def Fence (g : ℝ → ℝ) (b : ℝ) (v : ℕ) : Prop :=
  ∀ ⦃k : ℕ⦄ ⦃u : ℝ⦄, k ≤ 32 * (u - b) → 32 * (u - b) ≤ k + 1 → st_R v k ≤ 2 ^ 26 * risk g u

structure Level (P p : ℝ) (v : ℕ) : Prop where
  hv : v < 31
  hp : p ∈ Icc 0 1
  eq : P = mix v p (st_P ·)

variable {f g : ℝ → ℝ} {a b b' p r x P σ σ' : ℝ} {c c' d i j k m o u v w D0 D1 : ℕ}

theorem harm_le (a b : ℕ) (x y : ℝ) : st_harm a b * (x + y) ^ 2 ≤ a * x ^ 2 + b * y ^ 2 := by
  grw [st_harm, Nat.cast_div_le, div_mul_eq_mul_div]
  --> ⊢ ↑(a * b) * (x + y) ^ 2 / ↑(a + b) ≤ ↑a * x ^ 2 + ↑b * y ^ 2
  exact div_le_of_le_mul₀ (by positivity) (by positivity) (by push_cast; /-> ⊢ ↑a * ↑b * (x + y) ^ 2 ≤ (↑a * x ^ 2 + ↑b * y ^ 2) * (↑a + ↑b) -/ linarith [sq_nonneg (a * x - b * y)])

theorem cast_sub_le (h : i - j ≤ x) (h0 : 0 ≤ x) : (i - j : ℕ) ≤ x := (Tab.cast_sub i j).trans_le (max_le h h0)

theorem sq_le (h1 : i - j ≤ 32 * x) (h2 : k - m ≤ -(32 * x)) : st_sq (max (i - j) (k - m)) ≤ 2 ^ 22 * x ^ 2 := by
  grw [sq_cast, Nat.cast_max, max_le (cast_sub_le (h1.trans (le_abs_self _)) (abs_nonneg _)) (cast_sub_le (h2.trans (neg_le_abs _)) (abs_nonneg _)),
    sq_abs]
  --> ⊢ 4096 * (32 * x) ^ 2 ≤ 2 ^ 22 * x ^ 2
  linarith

variable (C : Ctx f g)
include C

theorem Ctx.grids : st_grids = 1 := (of_ite C.hyp).1

theorem Ctx.P_mono (h : v ≤ w) (hw : w ≤ 32) : (st_P v : ℝ) ≤ st_P w := by
  induction w, h using Nat.le_induction with
  --> hw : v ≤ 32  ⊢ ↑(st_P v) ≤ ↑(st_P v)
  | base => rfl
  --> ih : w ≤ 32 → ↑(st_P v) ≤ ↑(st_P w);  hw : w + 1 ≤ 32  ⊢ ↑(st_P v) ≤ ↑(st_P (w + 1))
  | succ w _ ih => exact (ih (by omega)).trans (mod_cast (of_ite C.grids).2.1 w hw)

theorem Level.le (h : Level P p v) (h0 : v < w) (h1 : w ≤ 32) : P ≤ st_P w := by
  grw [h.eq, mix_le h.hp fun _ _ k => C.P_mono (k.trans h0) h1, mix]; /-> ⊢ (1 - p) * ↑(st_P w) + p * ↑(st_P w) ≤ ↑(st_P w) -/ linarith

theorem Good.Pw_mem (G : Good g a) (hm : m < 7) : Pw g (cen a m) ∈ Icc (st_P 0 : ℝ) (st_P 31) := by
  have h1 := C.le_max G hm
  --> h1 : 2 ^ 20 * full (st_w 0) g (cen a m) ≤ ↑(st_C m 12)
  have h2 := (of_ite (C.maxOk hm)).2.1
  --> h2 : st_C m 12 ≤ st_P 31
  rw [(of_ite C.grids).2.2.1, Pw, Nat.cast_zero]; rw [full] at h1; rify at h2
  --> h1 : 2 ^ 20 * (half (st_w 0) g (cen a m) + half (st_w 0) (mir g) (-cen a m)) ≤ ↑(st_C m 12)
  --> h2 : ↑(st_C m 12) ≤ ↑(st_P 31)  ⊢ 2 ^ 20 * half (st_w 0) g (cen a m) ∈ Icc 0 ↑(st_P 31)
  constructor <;> linarith [(C.wt 0).half_nonneg g (cen a m), (C.wt 0).half_nonneg (mir g) (-cen a m)]

theorem Good.level (G : Good g a) (hm : m < 7) : ∃ p v, Level (Pw g (cen a m)) p v := by
  obtain ⟨v, hv, h⟩ := exists_between' (st_P ·) 30 (G.Pw_mem C hm).1 (G.Pw_mem C hm).2
  --> v : ℕ;  hv : v < 30 + 1;  h : ↑(st_P v) ≤ Pw g (cen a m) ∧ Pw g (cen a m) ≤ ↑(st_P (v + 1))
  obtain ⟨s, p, h0, h1, e, h⟩ := Icc_subset_segment h
  --> s p : ℝ;  h0 : 0 ≤ s;  h1 : 0 ≤ p;  e : s + p = 1
  --> h : s • ↑(st_P v) + p • ↑(st_P (v + 1)) = Pw g (cen a m)
  exact ⟨p, v, hv, ⟨h1, by linarith⟩, by rw [← h, eq_sub_of_add_eq e]; /-> ⊢ (1 - p) • ↑(st_P v) + p • ↑(st_P (v + 1)) = mix v p fun x => ↑(st_P x) -/ rfl⟩

theorem Ctx.lo_le (ho : o < 2) (h : x ≤ i / 4096) : st_lo o i ≤ 2 ^ 32 * pl (st_w o) x := by
  have h1 := Nat.div_add_mod i 128
  --> h1 : 128 * (i / 128) + i % 128 = i
  have h2 := (Nat.mod_lt i (by decide : 0 < 128)).le
  --> h2 : i % 128 ≤ 128
  rw [st_lo]; generalize i / 128 = j, i % 128 = k at *
  --> j k : ℕ;  h1 : 128 * j + k = i;  h2 : k ≤ 128
  --> ⊢ ↑(((128 - k) * st_w o j + k * st_w o (j + 1)) / 8) ≤ 2 ^ 32 * pl (st_w o) x
  have h3 := h2; rify at h1 h3
  --> h1 : 128 * ↑j + ↑k = ↑i;  h3 : ↑k ≤ 128
  grw [← (C.wt o ho).pl_anti h, pl_eq j (by linarith [k.cast_nonneg (α := ℝ)]) (by linarith), Nat.cast_div_le, ← h1]
  --> ⊢ ↑… / ↑8 ≤ 2 ^ 32 * (((↑j + 1 - 32 * ((128 * ↑j + ↑k) / 4096)) * ↑(st_w o j) + (32 * ((128 * ↑j + ↑k) / 4096) - ↑j) * ↑(st_w o (j + 1))) / 2 ^ 28)
  push_cast [h2]; /-> ⊢ ((128 - ↑k) * ↑(st_w o j) + ↑k * ↑(st_w o (j + 1))) / 8 ≤ … -/ linarith

theorem Ctx.wall (ho : o < 2) (lam s : ℕ) (h0 : D0 ≤ 4096 * (b' - b)) (h1 : 4096 * (b' - b) ≤ D1) :
    st_wall o lam D0 D1 s ≤ lam * Pw g b + 2 ^ 36 * half (st_w o) (mir g) (-b') := by
  have := St.wall (b := b) (b' := b') (L := lam / 65536) (s := s / 4096) (N := D0 / s) (C.wt 0) (C.wt o ho) C.tame.locB
    (c := fun i => st_harm (min (lam * st_lo 0 (s * (i + 1)) / 65536) 4294967296) (st_lo o (D1 - s * i)) / 2 ^ 32)
    (by positivity) (by positivity) (by linarith [Tab.cast_div_le D0 s]) fun i _ x y => by
      --> i : ℕ;  x✝ : i < D0 / s;  x y : ℝ
      --> ⊢ ↑(st_harm (min (lam * st_lo 0 (s * (i + 1)) / 65536) 4294967296) (st_lo o (D1 - s * i))) / 2 ^ 32 * (x + y) ^ 2 ≤ ↑lam / 65536 * pl (st_w 0) ((↑i + 1) * (↑s / 4096)) * x ^ 2 + pl (st_w o) (b' - b - ↑i * (↑s / 4096)) * y ^ 2
      grw [div_mul_eq_mul_div, harm_le, min_le_left, Nat.cast_div_le, Nat.cast_mul,
        C.lo_le (i := s * (i + 1)) (x := (i + 1) * (s / 4096)) two_pos (by push_cast; /-> ⊢ (↑i + 1) * (↑s / 4096) ≤ ↑s * (↑i + 1) / 4096 -/ linarith),
        C.lo_le (i := D1 - s * i) (x := b' - b - i * (s / 4096)) ho (by grw [← sub_le_cast]; push_cast; /-> ⊢ b' - b - ↑i * (↑s / 4096) ≤ (↑D1 - ↑s * ↑i) / 4096 -/ linarith)]
      --> ⊢ (↑lam * (2 ^ 32 * …) / ↑65536 * x ^ 2 + 2 ^ 32 * … * y ^ 2) / 2 ^ 32 ≤ ↑lam / 65536 * pl (st_w 0) ((↑i + 1) * (↑s / 4096)) * x ^ 2 + pl (st_w o) (b' - b - ↑i * (↑s / 4096)) * y ^ 2
      push_cast; /-> ⊢ (… / 65536 * x ^ 2 + …) / 2 ^ 32 ≤ … -/ linarith
  --> this : (∑ i ∈ Finset.range (D0 / s), ↑(st_harm (min (lam * st_lo 0 (s * (i + 1)) / 65536) 4294967296) (st_lo o (D1 - s * i))) / 2 ^ 32) * (↑s / 4096 * (b' - b) ^ 2) ≤ ↑lam / 65536 * half (st_w 0) g b + half (st_w o) (mir g) (-b')
  grw [st_wall, Nat.cast_div_le, Nat.cast_mul, Nat.cast_mul, Nat.cast_div_le, mul_assoc, ← sq, h0, Pw]
  --> ⊢ ↑((∑ i ∈ Finset.range (D0 / s), st_harm (min (lam * st_lo 0 (s * (i + 1)) / 65536) 4294967296) (st_lo o (D1 - s * i))) * s) / ↑4096 * (4096 * (b' - b)) ^ 2 / ↑1048576 ≤ ↑lam * (2 ^ 20 * half (st_w 0) g b) + …
  rw [← Finset.sum_div] at this; push_cast; /-> this : (∑ i ∈ Finset.range (D0 / s), …) / 2 ^ 32 * (↑s / 4096 * (b' - b) ^ 2) ≤ …  ⊢ (∑ x ∈ Finset.range (D0 / s), ↑(st_harm (min (lam * st_lo 0 (s * (x + 1)) / 65536) 4294967296) (st_lo o (D1 - s * x)))) * ↑s / 4096 * (4096 * (b' - b)) ^ 2 / 1048576 ≤ … -/ linarith

theorem Good.fence (G : Good g a) (hm : m < 7) (h : v < 31 → Pw g (cen a m) ≤ st_P v) : Fence g (cen a m) v := fun k u h0 h1 => by
  --> ⊢ ↑(st_R v k) ≤ 2 ^ 26 * risk g u
  have z : (0 : ℕ) ≤ 2 ^ 26 * risk g u := by push_cast; /-> ⊢ 0 ≤ 2 ^ 26 * risk g u -/ positivity
  rw [st_R, Nat.cast_max]; apply max_le <;> split_ifs with e <;> try exact z
  --> e : v < 33 ∧ 57 ≤ k ∧ k < 93  ⊢ ↑36909875 ≤ 2 ^ 26 * risk g u
  · obtain ⟨k0, k1⟩ : 57 ≤ k + m ∧ k + m ≤ 98 := by omega
    rify at k0 k1; unfold cen at h0 h1; push_cast; /-> h0 : ↑k ≤ 32 * (u - (a + (↑m - 3) / 32));  h1 : 32 * (u - (a + (↑m - 3) / 32)) ≤ ↑k + 1;  k0 : 57 ≤ ↑k + ↑m;  k1 : ↑k + ↑m ≤ 98  ⊢ 36909875 ≤ 2 ^ 26 * risk g u -/ linarith [G.high (u := u) C (by linarith) (by linarith)]
  --> e : v < 31 ∧ k < 256
  --> ⊢ ↑((st_wall 1 (st_mul 2 v k) (128 * k) (128 * k + 128) 16 - st_mul 2 v k * st_P v) / 1024) ≤ 2 ^ 26 * risk g u
  · have h2 := C.full_le u
    --> h2 : full (st_w 1) g u ≤ risk g u
    grw [Nat.cast_div_le, cast_sub_le (x := 2 ^ 36 * risk g u) ?_ (by positivity)]
    --> ⊢ 2 ^ 36 * risk g u / ↑1024 ≤ 2 ^ 26 * risk g u
    · push_cast; /-> ⊢ 2 ^ 36 * risk g u / 1024 ≤ 2 ^ 26 * risk g u -/ linarith
    --> ⊢ ↑(st_wall 1 (st_mul 2 v k) (128 * k) (128 * k + 128) 16) - ↑(st_mul 2 v k * st_P v) ≤ 2 ^ 36 * risk g u
    grw [C.wall (b := cen a m) (b' := u) one_lt_two, h e.1] <;> push_cast [full] at h2 ⊢ <;> linarith [(C.wt 1).half_nonneg g u]

theorem Ctx.below {y p q : ℕ} (h : st_below v d j y p q = 0) (hσ : σ ∈ Icc 0 1) (hσ' : σ' ∈ Icc 0 1)
    (hb : 16 * (b + b') + d + 2 = σ + σ') :
    65536 * (y + p * (σ + σ') + q * (σ * σ')) + st_mul 0 v d * st_P j ≤ st_mul 0 v d * Pw g b + 65536 * Pw (mir g) b' := by
  obtain ⟨s, hs⟩ : ∃ s, st_res v d = s := ⟨_, rfl⟩
  have s0 : 0 < s := hs ▸ Nat.succ_pos _
  obtain ⟨a0, a1⟩ := hσ; obtain ⟨b0, b1⟩ := hσ'
  --> a0 : 0 ≤ σ;  a1 : σ ≤ 1;  b0 : 0 ≤ σ';  b1 : σ' ≤ 1
  obtain ⟨e, e0, e1⟩ := exists_floor (x := 256 * (2 - σ - σ') / s) (div_nonneg (by linarith) s.cast_nonneg)
  --> e : ℕ;  e0 : ↑e ≤ 256 * (2 - σ - σ') / ↑s;  e1 : 256 * (2 - σ - σ') / ↑s < ↑e + 1
  rw [le_div_iff₀' (mod_cast s0)] at e0; rw [div_lt_iff₀' (mod_cast s0)] at e1
  --> e0 : ↑s * ↑e ≤ 256 * (2 - σ - σ');  e1 : 256 * (2 - σ - σ') < ↑s * (↑e + 1)
  have le : s * e ≤ 512 := by rify; /-> ⊢ ↑s * ↑e ≤ 512 -/ linarith
  simp only [st_below, hs] at h
  --> h : ∑ x ∈ Finset.range (512 / s + 1), (262144 * y + (1024 * p + q * (512 - s * x)) * (512 - s * x) + 4 * st_mul 0 v d * st_P j - 4 * st_X v d x) = 0
  replace h := Nat.le_of_sub_eq_zero (Finset.sum_eq_zero_iff.1 h e (Finset.mem_range_succ_iff.2 ((Nat.le_div_iff_mul_le s0).2 (by rwa [mul_comm]))))
  --> h : 262144 * y + (1024 * p + q * (512 - s * e)) * (512 - s * e) + 4 * st_mul 0 v d * st_P j ≤ 4 * st_X v d e
  have hX : st_X v d e ≤ st_mul 0 v d * Pw g b + 2 ^ 36 * half (st_w 0) (mir g) (- -b') := by
    simp only [st_X, hs]; split_ifs
    --> h✝ : d < 158 ∧ s * e ≤ 512
    --> ⊢ ↑(st_wall 0 (st_mul 0 v d) (256 * d + s * e) (256 * d + s * e + s) s) ≤ …
    · apply C.wall two_pos <;> push_cast <;> linarith
    --> h✝ : ¬(d < 158 ∧ s * e ≤ 512)
    --> ⊢ ↑0 ≤ ↑(st_mul 0 v d) * Pw g b + 2 ^ 36 * half (st_w 0) (mir g) (- -b')
    · have := (C.wt 0).half_nonneg g b; have := (C.wt 0).half_nonneg (mir g) (- -b'); push_cast [Pw]; /-> this✝ : 0 ≤ half (st_w 0) g b;  this : 0 ≤ half (st_w 0) (mir g) (- -b')  ⊢ 0 ≤ ↑(st_mul 0 v d) * (2 ^ 20 * half (st_w 0) g b) + 2 ^ 36 * half (st_w 0) (mir g) (- -b') -/ positivity
  have h1 : 256 * (σ + σ') ≤ (512 - s * e : ℕ) := by push_cast [le]; /-> ⊢ 256 * (σ + σ') ≤ 512 - ↑s * ↑e -/ linarith
  rify at h; grw [← h1, ← h1, hX, neg_neg] at h
  --> h : 262144 * ↑y + (1024 * ↑p + ↑q * (256 * (σ + σ'))) * (256 * (σ + σ')) + 4 * ↑(st_mul 0 v d) * ↑(st_P j) ≤ 4 * (↑(st_mul 0 v d) * Pw g b + 2 ^ 36 * half (st_w 0) (mir g) b')
  rw [Pw.eq_1 (mir g)]; /-> ⊢ … ≤ ↑(st_mul 0 v d) * Pw g b + 65536 * (2 ^ 20 * half (st_w 0) (mir g) b') -/ linear_combination h / 4 + 16384 * (q : ℝ) * sq_nonneg (σ - σ')

theorem Ctx.walls (L : Level (Pw g b) p v) (hu : u < 6) (hM : Pw (mir g) b' ∈ Icc (st_P (st_top u) : ℝ) (st_P (st_top (u + 1))))
    (hσ : σ ∈ Icc 0 1) (hσ' : σ' ∈ Icc 0 1) (hb : 16 * b + 320 = c + σ) (hb' : 16 * b' + 320 = c' + σ') (h0 : 128 ≤ c) (h1 : c + c' ≤ 638) :
    mix c σ (fun n => mix v p fun w => mix c' σ' fun n' => st_M u w (640 - n - n')) ≤ Pw (mir g) b' := by
  obtain ⟨d, hd⟩ := Nat.exists_eq_add_of_le h1
  --> d : ℕ;  hd : 638 = c + c' + d
  have e : 16 * (b + b') + d + 2 = σ + σ' := by rify at hd; /-> hd : 638 = ↑c + ↑c' + ↑d -/ linarith
  rcases of_ite (of_ite (of_ite C.hyp).2.2.1 d (by omega) v L.hv u hu) with h | ⟨k0, k1⟩ | h
  --> h : st_below v d (v + 1) (st_P (st_top (u + 1)) + 1) 0 0 = 0
  · have := C.below h hσ hσ' e
    --> this : 65536 * (↑(st_P (st_top (u + 1)) + 1) + ↑0 * (σ + σ') + ↑0 * (σ * σ')) + ↑(st_mul 0 v d) * ↑(st_P (v + 1)) ≤ ↑(st_mul 0 v d) * Pw g b + 65536 * Pw (mir g) b'
    grw [L.le C (lt_add_one v) (by have := L.hv; omega), hM.2] at this; push_cast at this; /-> this : 65536 * (↑(st_P (st_top (u + 1))) + 1 + 0 * (σ + σ') + 0 * (σ * σ')) + ↑(st_mul 0 v d) * ↑(st_P (v + 1)) ≤ ↑(st_mul 0 v d) * ↑(st_P (v + 1)) + 65536 * ↑(st_P (st_top (u + 1))) -/ linarith
  --> k0 : st_under u v d v = 0;  k1 : st_under u v d (v + 1) = 0
  · have key (w : ℕ) (h : st_under u v d w = 0) : 65536 * mix c σ (fun n => mix c' σ' fun n' => st_M u w (640 - n - n')) +
        st_mul 0 v d * st_P w ≤ st_mul 0 v d * Pw g b + 65536 * Pw (mir g) b' := by
      delta st_under at h; extract_lets y p at h
      --> L : Level (Pw g b) p✝ v;  y p : ℕ;  h : st_below v d w y p (st_M u w d - (y + 2 * p)) = 0
      generalize hq : st_M u w d - _ = q at h
      --> q : ℕ;  hq : st_M u w d - (y + 2 * p) = q;  h : st_below v d w y p q = 0
      grw [← C.below h hσ hσ' e, mix_le hσ fun n n0 n1 =>
        mix_le (G := fun n' => y + p * (n - c + (n' - c')) + q * ((n - c) * (n' - c'))) hσ' fun n' m0 m1 => ?_]
      --> ⊢ (65536 * mix c σ fun n => mix c' σ' fun n' => ↑y + ↑p * (↑n - ↑c + (↑n' - ↑c')) + ↑q * ((↑n - ↑c) * (↑n' - ↑c'))) + ↑(st_mul 0 v d) * ↑(st_P w) ≤ 65536 * (↑y + ↑p * (σ + σ') + ↑q * (σ * σ')) + ↑(st_mul 0 v d) * ↑(st_P w)
      · push_cast [mix]; /-> ⊢ 65536 * ((1 - σ) * ((1 - σ') * (↑y + ↑p * (↑c - ↑c + (↑c' - ↑c')) + ↑q * ((↑c - ↑c) * (↑c' - ↑c'))) + σ' * (↑y + ↑p * (↑c - ↑c + (↑c' + 1 - ↑c')) + ↑q * ((↑c - ↑c) * (↑c' + 1 - ↑c')))) + σ * ((1 - σ') * (↑y + ↑p * (↑c + 1 - ↑c + (↑c' - ↑c')) + ↑q * ((↑c + 1 - ↑c) * (↑c' - ↑c'))) + σ' * (↑y + ↑p * (↑c + 1 - ↑c + (↑c' + 1 - ↑c')) + ↑q * ((↑c + 1 - ↑c) * (↑c' + 1 - ↑c'))))) + ↑(st_mul 0 v d) * ↑(st_P w) ≤ … -/ linarith
      --> n : ℕ;  n0 : c ≤ n;  n1 : n ≤ c + 1;  n' : ℕ;  m0 : c' ≤ n';  m1 : n' ≤ c' + 1
      --> ⊢ ↑(st_M u w (640 - n - n')) ≤ ↑y + ↑p * (↑n - ↑c + (↑n' - ↑c')) + ↑q * ((↑n - ↑c) * (↑n' - ↑c'))
      obtain ⟨i, rfl⟩ := Nat.exists_eq_add_of_le n0; obtain ⟨j, rfl⟩ := Nat.exists_eq_add_of_le m0
      --> i : ℕ;  n0 : c ≤ c + i;  n1 : c + i ≤ c + 1;  j : ℕ;  m0 : c' ≤ c' + j;  m1 : c' + j ≤ c' + 1
      --> ⊢ ↑(st_M u w (640 - (c + i) - (c' + j))) ≤ ↑y + ↑p * (↑(c + i) - ↑c + (↑(c' + j) - ↑c')) + ↑q * ((↑(c + i) - ↑c) * (↑(c' + j) - ↑c'))
      rw [show 640 - (c + i) - (c' + j) = d + (2 - i - j) by lia]
      --> ⊢ ↑(st_M u w (d + (2 - i - j))) ≤ …
      push_cast [add_sub_cancel_left]; norm_cast
      --> ⊢ st_M u w (d + (2 - i - j)) ≤ y + p * (i + j) + q * (i * j)
      rw [add_le_add_iff_left] at n1 m1
      --> n1 : i ≤ 1;  m1 : j ≤ 1
      interval_cases i <;> interval_cases j <;> norm_num <;> lia
    have := L.hp.1; have := sub_nonneg.2 L.hp.2
    --> this✝ : 0 ≤ p;  this : 0 ≤ 1 - p
    replace k0 := key _ k0; replace k1 := key _ k1
    --> k0 : (65536 * mix c σ fun n => mix c' σ' fun n' => ↑(st_M u v (640 - n - n'))) + ↑(st_mul 0 v d) * ↑(st_P v) ≤ ↑(st_mul 0 v d) * Pw g b + 65536 * Pw (mir g) b'
    --> k1 : (65536 * mix c σ fun n => mix c' σ' fun n' => ↑(st_M u (v + 1) (640 - n - n'))) + ↑(st_mul 0 v d) * ↑(st_P (v + 1)) ≤ ↑(st_mul 0 v d) * Pw g b + 65536 * Pw (mir g) b'
    simp only [L.eq, mix] at k0 k1 ⊢
    --> k0 : 65536 * ((1 - σ) * ((1 - σ') * ↑(st_M u v (640 - c - c')) + σ' * ↑(st_M u v (640 - c - (c' + 1)))) + σ * ((1 - σ') * ↑(st_M u v (640 - (c + 1) - c')) + σ' * ↑(st_M u v (640 - (c + 1) - (c' + 1))))) + ↑(st_mul 0 v d) * ↑(st_P v) ≤ ↑(st_mul 0 v d) * ((1 - p) * ↑(st_P v) + p * ↑(st_P (v + 1))) + 65536 * Pw (mir g) b'
    --> k1 : 65536 * ((1 - σ) * ((1 - σ') * ↑(st_M u (v + 1) (640 - c - c')) + σ' * ↑(st_M u (v + 1) (640 - c - (c' + 1)))) + σ * ((1 - σ') * ↑(st_M u (v + 1) (640 - (c + 1) - c')) + σ' * ↑(st_M u (v + 1) (640 - (c + 1) - (c' + 1))))) + ↑(st_mul 0 v d) * ↑(st_P (v + 1)) ≤ ↑(st_mul 0 v d) * ((1 - p) * ↑(st_P v) + p * ↑(st_P (v + 1))) + 65536 * Pw (mir g) b'
    --> ⊢ (long)
    linear_combination ((1 - p) * k0 + p * k1) / 65536
  --> h : ∀ j < 2, ∀ i < 3, st_M u (v + j) (d + i) ≤ st_P (st_top u)
  · grw [mix_le hσ fun n _ _ => mix_le L.hp fun w _ _ => mix_le (G := fun _ => Pw (mir g) b') hσ' fun n' _ _ => hM.1.trans' ?_]
    --> ⊢ (mix c σ fun n => mix v p fun w => mix c' σ' fun x => Pw (mir g) b') ≤ Pw (mir g) b'
    · simp only [mix]; /-> ⊢ (1 - σ) * ((1 - p) * ((1 - σ') * Pw (mir g) b' + σ' * Pw (mir g) b') + p * ((1 - σ') * Pw (mir g) b' + σ' * Pw (mir g) b')) + σ * ((1 - p) * ((1 - σ') * Pw (mir g) b' + σ' * Pw (mir g) b') + p * ((1 - σ') * Pw (mir g) b' + σ' * Pw (mir g) b')) ≤ Pw (mir g) b' -/ linarith
    --> n : ℕ;  x✝⁵ : c ≤ n;  x✝⁴ : n ≤ c + 1;  w : ℕ;  x✝³ : v ≤ w;  x✝² : w ≤ v + 1;  n' : ℕ;  x✝¹ : c' ≤ n'
    --> x✝ : n' ≤ c' + 1  ⊢ ↑(st_M u w (640 - n - n')) ≤ ↑(st_P (st_top u))
    norm_cast; /-> ⊢ st_M u w (640 - n - n') ≤ st_P (st_top u) -/ convert h (w - v) (by omega) (640 - n - n' - d) (by lia) using 2 <;> lia

end W.St

end

section -- Final.L.St.Span


/-! The energy of the nodes between two consecutive centres. The right one is described in the mirror image. -/

namespace W.St

open Set Numerics Dee Pf

noncomputable section

def E (f g : ℝ → ℝ) (i : ℕ) : ℝ := 2 ^ 26 * (V f g (X i) + (1 / 8 + 1 / 16384))
def Cum (f g : ℝ → ℝ) (k : ℕ) : ℝ := ∑ i ∈ Finset.range k, st_p i * E f g i

/-- `T` is the first node that the centre `b` doesn't own. -/
structure End (f : ℝ → ℝ) (b σ : ℝ) (c T : ℕ) : Prop where
  hσ : σ ∈ Icc 0 1
  hb : 16 * b + 320 = c + σ
  hT : c + 19 ≤ T ∧ T ≤ c + 80
  out : T < c + 80 → b + 57 / 32 < f (X T)

structure Span (f g : ℝ → ℝ) (b b' σ σ' : ℝ) (c c' T T' : ℕ) : Prop extends ctx : St.Ctx f g where
  R : End f b σ c T
  L : End (mir f) b' σ' c' T'
  le : T + T' ≤ 641 ∧ c + c' ≤ 582
  high : ∀ u, b + 57 / 32 < u → b' + 57 / 32 < -u → 0.3 < risk g u

variable {f g : ℝ → ℝ} {b b' x σ σ' : ℝ} {c c' d i j k n r s s' t u v w N T T' : ℕ}

theorem X_mirror (h : i + j = 640) : X j = -X i := by rify at h; unfold X; /-> h : ↑i + ↑j = 640  ⊢ ↑j / 16 - 20 = -(↑i / 16 - 20) -/ linarith
@[gcongr] theorem X_le (h : i ≤ j) : X i ≤ X j := by unfold X; /-> ⊢ ↑i / 16 - 20 ≤ ↑j / 16 - 20 -/ gcongr
theorem E_mirror (h : i + j = 640) : E (mir f) (mir g) j = E f g i := by rw [E, E, V_mir, X_mirror h, neg_neg]
theorem E_nonneg : 0 ≤ st_p i * E f g i := by unfold E V; /-> ⊢ 0 ≤ ↑(st_p i) * (2 ^ 26 * ((f (X i) - X i) ^ 2 / 16 + risk g (f (X i)) + (1 / 8 + 1 / 16384))) -/ positivity

theorem p_mirror (k : ℕ) : st_p k = if k < 641 then st_p (640 - k) else 0 := by
  rw [st_p]; split_ifs
  --> h✝ : k < 641  ⊢ min (st_hat (↑k / 16 - 20)) (st_hat (↑(640 - k) / 16 - 20)) = st_p (640 - k)
  exacts [by rw [st_p, if_pos (by omega), Nat.sub_sub_self (by omega), min_comm], rfl]

theorem cum_mirror (k : ℕ) : st_cum k + st_cum (641 - k) = st_cum 641 := by simp only [st_cum, sum_mirror p_mirror]

theorem Cum_mirror (f g : ℝ → ℝ) (k : ℕ) : Cum (mir f) (mir g) k + Cum f g (641 - k) = Cum f g 641 := by
  refine sum_mirror (fun k => ?_) k
  --> ⊢ ↑(st_p k) * E (mir f) (mir g) k = if k < 641 then ↑(st_p (640 - k)) * E f g (640 - k) else 0
  rw [p_mirror k]; split_ifs
  --> h✝ : k < 641  ⊢ ↑(st_p (640 - k)) * E (mir f) (mir g) k = ↑(st_p (640 - k)) * E f g (640 - k)
  exacts [by rw [E_mirror (i := 640 - k) (by omega)], by simp]

theorem Cum_nonneg (f g : ℝ → ℝ) (k : ℕ) : 0 ≤ Cum f g k := Finset.sum_nonneg fun _ _ => E_nonneg

theorem le_Cum {F : ℕ → ℝ} (e : T + N = k) (h : ∀ i < N, F i ≤ E f g (T + i)) :
    ∑ i ∈ Finset.range N, st_p (T + i) * F i + Cum f g T ≤ Cum f g k := by
  rw [← e, Cum, Cum, Finset.sum_range_add, add_comm]; gcongr with i hi; /-> i : ℕ;  hi : i ∈ Finset.range N  ⊢ F i ≤ E f g (T + i) -/ exact h i (Finset.mem_range.1 hi)

theorem Ctx.total (C : Ctx f g) : Cum f g 641 ≤ st_J := by
  have e (x : ℝ) : st_ramp x = ramp x := by rw [ramp, gtail_eq_erf]; rfl
  generalize 641 = N
  --> N : ℕ  ⊢ Cum f g N ≤ ↑st_J
  have := hat_sum (c := 1 / 8 + 1 / 16384) (p := fun k => st_p k / 2 ^ 28) C.sol (by norm_num) (fun k h => by
    --> k : ℕ;  h : 0 ≤ second ramp (X k)  ⊢ ↑(st_p k) / 2 ^ 28 ≤ second ramp (X k)
    rw [st_p]; split_ifs
    --> h✝ : k < 641
    --> ⊢ ↑(min (st_hat (↑k / 16 - 20)) (st_hat (↑(640 - k) / 16 - 20))) / 2 ^ 28 ≤ second ramp (X k)
    · grw [min_le_left, div_le_iff₀ (by norm_num), st_hat]
      --> ⊢ ↑(tb_floor (4294967296 * (st_ramp (↑k / 16 - 20 - 1 / 16) - 2 * st_ramp (↑k / 16 - 20) + st_ramp (↑k / 16 - 20 + 1 / 16)))) ≤ second ramp (X k) * 2 ^ 28
      exact Tab.floor_le (by simp only [e, second, X]; linarith only) (by positivity)
    --> h✝ : ¬k < 641  ⊢ ↑0 / 2 ^ 28 ≤ second ramp (X k)
    · simpa) N
  --> this : ∑ k ∈ Finset.range N, ↑(st_p k) / 2 ^ 28 * (V f g (X k) + (1 / 8 + 1 / 16384)) ≤ value + (1 / 8 + 1 / 16384 + 1 / 16384)
  refine le_of_eq_of_le ?_ ((mul_le_mul_of_nonneg_left (a := 2 ^ 54) this (by norm_num)).trans (by push_cast [st_J]; /-> ⊢ 2 ^ 54 * (value + (1 / 8 + 1 / 16384 + 1 / 16384)) ≤ 6474772407712500 -/ linarith [C.val]))
  --> ⊢ Cum f g N = 2 ^ 54 * ∑ k ∈ Finset.range N, ↑(st_p k) / 2 ^ 28 * (V f g (X k) + (1 / 8 + 1 / 16384))
  rw [Finset.mul_sum]; /-> ⊢ Cum f g N = ∑ i ∈ Finset.range N, 2 ^ 54 * (↑(st_p i) / 2 ^ 28 * (V f g (X i) + (1 / 8 + 1 / 16384))) -/ exact Finset.sum_congr rfl fun _ _ => by unfold E; /-> x✝ : x✝¹ ∈ Finset.range N  ⊢ ↑(st_p x✝¹) * (2 ^ 26 * (V f g (X x✝¹) + (1 / 8 + 1 / 16384))) = 2 ^ 54 * (↑(st_p x✝¹) / 2 ^ 28 * (V f g (X x✝¹) + (1 / 8 + 1 / 16384))) -/ ring

theorem End.late (R : End f b σ c T) (C : Ctx f g) (hi : T ≤ i) (h : f (X i) ≤ b + 57 / 32) : c + 80 ≤ i :=
  hi.trans' (not_lt.1 fun k => (R.out k).not_ge ((C.sol.f_mono (X_le hi)).trans h))

theorem cap_le (h : 79 ≤ j) (k : 2 * j - 59 ≤ 32 * x) : st_cap j ≤ 2 ^ 22 * x ^ 2 := by
  grw [st_cap, if_neg h.not_gt, sq_cast, cast_sub_le (x := 32 * x) (mod_cast k) (by rify at h; linarith)]; /-> ⊢ 4096 * (32 * x) ^ 2 ≤ 2 ^ 22 * x ^ 2 -/ linarith

theorem Span.mirror (S : Span f g b b' σ σ' c c' T T') : Span (mir f) (mir g) b' b σ' σ c' c T' T :=
  ⟨S.ctx.mirror, S.L, by simpa using S.R, by have := S.le; omega, fun u h k => risk_mir g u ▸ S.high _ k (by rwa [neg_neg])⟩

theorem Span.junk (S : Span f g b b' σ σ' c c' T T') (F : Fence g b v) (h : T ≤ i ∧ i + T' ≤ 640 ∧ (79 ≤ k ∨ 639 ≤ i + c' + k))
    (hr : c + j ≤ i ∧ i ≤ c + j + 1 ∧ 638 ≤ c + c' + d ∧ i + c' + k ≤ 640) : st_junkAt d v j k ≤ E f g i := by
  have e : mir f (X (640 - i)) = -f (X i) := by rw [mir, X_mirror (i := i) (by omega), neg_neg]
  have R := S.R.late S.ctx h.1
  --> R : f (X i) ≤ b + 57 / 32 → c + 80 ≤ i
  have L := e ▸ S.L.late (i := 640 - i) S.ctx.mirror (by omega)
  --> L : -f (X i) ≤ b' + 57 / 32 → c' + 80 ≤ 640 - i
  rw [st_junkAt, E, V]; clear e; generalize f (X i) = u at *
  --> u : ℝ;  R : u ≤ b + 57 / 32 → c + 80 ≤ i;  L : -u ≤ b' + 57 / 32 → c' + 80 ≤ 640 - i
  --> ⊢ ↑(8388608 + min (st_strays v d j) (min (st_cap j) (st_cap k))) ≤ 2 ^ 26 * ((u - X i) ^ 2 / 16 + risk g u + (1 / 8 + 1 / 16384))
  have ⟨r1, r2, r3, r4⟩ := hr; rify at r1 r2 r3 r4
  --> r1 : ↑c + ↑j ≤ ↑i;  r2 : ↑i ≤ ↑c + ↑j + 1;  r3 : 638 ≤ ↑c + ↑c' + ↑d;  r4 : ↑i + ↑c' + ↑k ≤ 640
  have ⟨_, _⟩ := S.R.hσ; have ⟨_, _⟩ := S.L.hσ; have := S.R.hb; have := S.L.hb; have := risk_nonneg g u
  --> left✝¹ : 0 ≤ σ;  right✝¹ : σ ≤ 1;  left✝ : 0 ≤ σ';  right✝ : σ' ≤ 1;  this✝¹ : 16 * b + 320 = ↑c + σ
  --> this✝ : 16 * b' + 320 = ↑c' + σ';  this : 0 ≤ risk g u
  push_cast [X]
  --> ⊢ 8388608 + min (↑(st_strays v d j)) (min ↑(st_cap j) ↑(st_cap k)) ≤ 2 ^ 26 * ((u - (↑i / 16 - 20)) ^ 2 / 16 + risk g u + (1 / 8 + 1 / 16384))
  rcases le_or_gt u (b + 57 / 32) with u0 | u0
  --> u0 : u ≤ b + 57 / 32
  · grw [min_le_right, min_le_left, cap_le (x := i / 16 - 20 - u) (by have := R u0; omega)] <;> linarith
  --> u0 : b + 57 / 32 < u
  rcases le_or_gt (-u) (b' + 57 / 32) with u1 | u1
  --> u1 : -u ≤ b' + 57 / 32
  · grw [min_le_right, min_le_right, cap_le (x := u - (i / 16 - 20)) (by have := L u1; lia)] <;> linarith
  --> u1 : b' + 57 / 32 < -u
  obtain ⟨n, n0, n1⟩ := exists_floor (x := 32 * (u - b)) (by linarith)
  --> n : ℕ;  n0 : ↑n ≤ 32 * (u - b);  n1 : 32 * (u - b) < ↑n + 1
  have hn : 56 < n ∧ n + 53 < 2 * d := by rify; /-> ⊢ 56 < ↑n ∧ ↑n + 53 < 2 * ↑d -/ constructor <;> linarith
  have key := le_of_rec (F := (st_strays v · j)) (st_strays.eq_1 v · j) (by omega : (n + 53) / 2 < d)
  --> key : st_strays v d j ≤ min (st_stray v j (2 * ((n + 53) / 2 + 1) - 54)) (st_stray v j (2 * ((n + 53) / 2 + 1) - 55))
  rw [le_min_iff] at key
  --> key : st_strays v d j ≤ st_stray v j (2 * ((n + 53) / 2 + 1) - 54) ∧ st_strays v d j ≤ st_stray v j (2 * ((n + 53) / 2 + 1) - 55)
  replace key : st_strays v d j ≤ st_stray v j n := by
    rcases Nat.mod_two_eq_zero_or_one n with e | e
    --> e : n % 2 = 0
    exacts [key.1.trans_eq (congrArg _ (by lia)), key.2.trans_eq (congrArg _ (by lia))]
  grw [min_le_left, key, st_stray, if_neg (by omega), Nat.cast_add, sq_le (x := u - (i / 16 - 20)), Nat.cast_max, max_le ?_ (F n0 n1.le)] <;>
    push_cast <;> linarith [S.high u u0 u1]

theorem Span.junk' (S : Span f g b b' σ σ' c c' T T') (F : Fence (mir g) b' v) (h : T ≤ i ∧ i + T' ≤ 640 ∧ (79 ≤ k ∨ i ≤ c + k + 1) ∧
    i + c' + j ≤ 640 ∧ 639 ≤ i + c' + j ∧ 638 ≤ c + c' + d ∧ c + k ≤ i) : st_junkAt d v j k ≤ E f g i :=
  (S.mirror.junk (i := 640 - i) F (by omega) (by omega)).trans_eq (E_mirror (by omega))

theorem run_le (R : ℕ → ℕ) {J Y : ℕ → ℕ} (hR : ∀ s, R s = min (Y s) (if s = 0 then st_inf else R (s - 1) + st_p (N - s) * J s))
    (h : s ≤ s') (hJ : ∀ k, s < k → k ≤ s' → k ≤ N ∧ J k ≤ E f g (N - k)) : R s' + Cum f g (N - s') ≤ Y s + Cum f g (N - s) := by
  induction s', h using Nat.le_induction with
  --> hJ : ∀ (k : ℕ), s < k → k ≤ s → k ≤ N ∧ ↑(J k) ≤ E f g (N - k)
  --> ⊢ ↑(R s) + Cum f g (N - s) ≤ ↑(Y s) + Cum f g (N - s)
  | base => grw [hR, min_le_left]
  | succ k h ih =>
    --> k : ℕ;  h : s ≤ k
    --> ih : (∀ (k_1 : ℕ), s < k_1 → k_1 ≤ k → k_1 ≤ N ∧ ↑(J k_1) ≤ E f g (N - k_1)) → ↑(R k) + Cum f g (N - k) ≤ ↑(Y s) + Cum f g (N - s)
    --> hJ : ∀ (k_1 : ℕ), s < k_1 → k_1 ≤ k + 1 → k_1 ≤ N ∧ ↑(J k_1) ≤ E f g (N - k_1)
    --> ⊢ ↑(R (k + 1)) + Cum f g (N - (k + 1)) ≤ ↑(Y s) + Cum f g (N - s)
    obtain ⟨h1, h2⟩ := hJ _ (Nat.lt_add_one_of_le h) le_rfl
    --> h1 : k + 1 ≤ N;  h2 : ↑(J (k + 1)) ≤ E f g (N - (k + 1))
    grw [← ih fun _ h0 h1 => hJ _ h0 (by omega), hR, min_le_right, if_neg k.succ_ne_zero, Nat.add_sub_cancel, Nat.cast_add, Nat.cast_mul, h2,
      show N - k = N - (k + 1) + 1 by omega, Cum, Cum, Finset.sum_range_succ_comm, add_assoc]

theorem le_sum (F : ℕ → ℕ) (h : i < N) : F i ≤ ∑ k ∈ Finset.range N, F k :=
  Finset.single_le_sum_of_canonicallyOrdered (Finset.mem_range.2 h)

theorem Span.flags (S : Span f g b b' σ σ' c c' T T') (F : Fence g b (v + 1)) (F' : Fence (mir g) b' (st_far (n + d) u))
    (h : c ≤ n ∧ n ≤ c + 1 ∧ 639 ≤ n + d + c' ∧ n + d + c' ≤ 640 ∧ T = n + 18 + t ∧ T' + n + d = 658 + s ∧ 128 ≤ c ∧ n < 541 ∧ v < 32)
    (ok : st_flags n d v u < 100) :
    ∃ r, st_flag n v t r ≤ st_flags n d v u ∧ r + Cum f g T ≤ st_Yat (n + d) (st_low u v d) s + Cum f g (641 - T') := by
  have h1 := S.le; have h2 := S.R.hT; have h3 := S.L.hT
  --> h1 : T + T' ≤ 641 ∧ c + c' ≤ 582;  h2 : c + 19 ≤ T ∧ T ≤ c + 80;  h3 : c' + 19 ≤ T' ∧ T' ≤ c' + 80
  rw [show 641 - T' = n + d - 17 - s by lia]
  --> ⊢ ∃ r, st_flag n v t r ≤ st_flags n d v u ∧ ↑r + Cum f g T ≤ ↑(st_Yat (n + d) (st_low u v d) s) + Cum f g (n + d - 17 - s)
  rcases lt_or_ge d 163 with hd | hd
  --> hd : d < 163
  · rw [st_flags, if_pos hd]; generalize st_low u v d = i
    --> i : ℕ
    --> ⊢ ∃ r, (st_flag n v t r ≤ if i = 2047 ∧ st_small (n + d) = 0 then 0 else st_short n d v i (st_far (n + d) u)) ∧ ↑r + Cum f g T ≤ ↑(st_Yat (n + d) i s) + Cum f g (n + d - 17 - s)
    have run := run_le (s := s) (s' := d - 35 - t) (f := f) (g := g) (st_short.run n d v i (st_far (n + d) u))
      (fun s => by rw [st_short.run]) (by lia) fun k _ _ => ⟨by omega, by
        --> k : ℕ;  x✝¹ : s < k;  x✝ : k ≤ d - 35 - t
        --> ⊢ ↑(max (st_junk d (v + 1) (d - 17 - k)) (st_junk d (st_far (n + d) u) (17 + k))) ≤ E f g (n + d - 17 - k)
        rw [Nat.cast_max, st_junk, st_junk]; /-> ⊢ max ↑(st_junkAt d (v + 1) (d - 17 - k) (d - (d - 17 - k))) ↑(st_junkAt d (st_far (n + d) u) (17 + k) (d - (17 + k))) ≤ E f g (n + d - 17 - k) -/ exact max_le (S.junk F (by lia) (by lia)) (S.junk' F' (by lia))⟩
    --> run : ↑(st_short.run n d v i (st_far (n + d) u) (d - 35 - t)) + Cum f g (n + d - 17 - (d - 35 - t)) ≤ ↑(st_Yat (n + d) i s) + Cum f g (n + d - 17 - s)
    rw [show n + d - 17 - (d - 35 - t) = T by lia] at run
    --> run : … + Cum f g T ≤ …
    split_ifs with e
    --> e : i = 2047 ∧ st_small (n + d) = 0
    --> ⊢ ∃ r, st_flag n v t r ≤ 0 ∧ ↑r + Cum f g T ≤ ↑(st_Yat (n + d) i s) + Cum f g (n + d - 17 - s)
    · refine ⟨_, ?_, add_le_add le_rfl (Finset.sum_le_sum_of_subset_of_nonneg (Finset.range_mono (by omega)) fun _ _ _ => E_nonneg)⟩
      --> ⊢ st_flag n v t (st_Yat (n + d) i s) ≤ 0
      rw [st_small, Finset.sum_eq_zero_iff] at e
      --> e : i = 2047 ∧ ∀ i ∈ Finset.range 64, 9007199254740992 - st_Yat (n + d) 2047 i = 0
      have := Nat.le_of_sub_eq_zero (e.2 s (Finset.mem_range.2 (by omega)))
      --> this : 9007199254740992 ≤ st_Yat (n + d) 2047 s
      have : st_code n v t < 65536 := by rw [st_code]; /-> ⊢ (((st_diff n v t + 131072 + if t = 0 then 0 else st_code n v (t - 1)) + if v = 0 then 0 else st_code n (v - 1) t) - (128 + if v = 0 then 0 else if t = 0 then 0 else st_code n (v - 1) (t - 1))) % 65536 < 65536 -/ exact Nat.mod_lt _ (by decide)
      rw [e.1, st_flag, if_neg (by rw [st_Z]; split_ifs <;> lia), if_pos (by rw [st_J]; /-> ⊢ 6474772407712500 < st_Yat (n + d) 2047 s + st_Y (640 - n) v t -/ omega)]
    --> e : ¬(i = 2047 ∧ st_small (n + d) = 0)
    --> ⊢ ∃ r, st_flag n v t r ≤ st_short n d v i (st_far (n + d) u) ∧ …
    · refine ⟨_, ?_, run⟩
      --> ⊢ st_flag n v t (st_short.run n d v i (st_far (n + d) u) (d - 35 - t)) ≤ st_short n d v i (st_far (n + d) u)
      rw [st_short]; /-> ⊢ … ≤ ∑ t ∈ Finset.range (min 64 (d - 34)), st_flag n v t (st_short.run n d v i (st_far (n + d) u) (d - 35 - t)) -/ exact le_sum (fun t => st_flag n v t (st_short.run n d v i _ (d - 35 - t))) (by lia)
  --> hd : 163 ≤ d
  obtain ⟨o, ho, k1, k2⟩ : ∃ o < 2, st_need n v o ≤ st_back (n + d) u (d - 98) ∧ 99 * o = st_flags n d v u := by
    rw [st_flags, if_neg hd.not_gt] at ok ⊢; split_ifs at ok ⊢
    --> h✝ : st_need n v 0 ≤ st_back (n + d) u (d - 98);  ok : 0 < 100
    --> ⊢ ∃ o < 2, st_need n v o ≤ st_back (n + d) u (d - 98) ∧ 99 * o = 0
    exacts [⟨0, two_pos, ‹_›, rfl⟩, ⟨1, one_lt_two, ‹_›, rfl⟩, ok.false.elim]
  refine ⟨st_front n v t + st_need n v o, ?_, ?_⟩
  --> ⊢ st_flag n v t (st_front n v t + st_need n v o) ≤ st_flags n d v u
  · grw [← k2, ← of_ite (of_ite S.hyp).2.2.2.1 n (by omega) v (by omega) o ho, st_long]
    --> ⊢ … ≤ ∑ t ∈ Finset.range 64, st_flag n v t (st_front n v t + st_need n v o)
    exact le_sum (fun t => st_flag n v t (st_front n v t + _)) (by omega)
  --> ⊢ ↑(st_front n v t + st_need n v o) + Cum f g T ≤ ↑(st_Yat (n + d) (st_low u v d) s) + Cum f g (n + d - 17 - s)
  grw [st_low, if_neg hd.not_gt, ← run_le (s := s) (s' := d - 98) (st_back (n + d) u) (fun s => by rw [st_back]) (by lia)
    fun k _ _ => ⟨by lia, S.junk' F' (by lia)⟩, k1, st_front, h.2.2.2.2.1]
  --> ⊢ ↑(∑ i ∈ Finset.range (63 - t), st_p (n + 18 + t + i) * st_junkAt 512 (v + 1) (18 + t + i) (145 - (t + i)) + st_back (n + d) u (d - 98)) + Cum f g (n + 18 + t) ≤ ↑(st_back (n + d) u (d - 98)) + Cum f g (n + d - 17 - (d - 98))
  push_cast
  --> ⊢ ∑ x ∈ Finset.range (63 - t), ↑(st_p (n + 18 + t + x)) * ↑(st_junkAt 512 (v + 1) (18 + t + x) (145 - (t + x))) + ↑(st_back (n + d) u (d - 98)) + Cum f g (n + 18 + t) ≤ …
  grw [add_right_comm, le_Cum (k := n + d - 17 - (d - 98)) (by lia) fun i _ => S.junk F (by lia) (by lia), add_comm]

end

end W.St

end

section -- Final.L.St.Chain


/-! The dynamic programme bounds the energy on each side of a good point, and so confines it. -/

namespace W.St

open Set Numerics Dee Pf

def Zone (m c : ℕ) : Prop := m < 7 ∧ c < 640 ∧ (m = 6 ∨ 457 ≤ c + 56 * m) ∧ (m = 0 ∨ c + 56 * m ≤ 518)

structure Wing (f g : ℝ → ℝ) (a σ p : ℝ) (m q c v T : ℕ) : Prop
    extends cls : Cls f g a m q, R : End f (cen a m) σ c T, level : Level (Pw g (cen a m)) p v where
  zone : Zone m c
  own : f (X T - 1 / 16) ≤ cen a m + 57 / 32

/-- The far end of a span is a good point, unless it is at the end of the grid. -/
def Far (f g : ℝ → ℝ) (b σ : ℝ) (c T u : ℕ) : Prop :=
  c = 0 ∨ ∃ a p m q v, Wing f g a σ p m q c v T ∧ cen a m = b ∧ Pw g b ∈ Icc (st_P (st_top u) : ℝ) (st_P (st_top (u + 1)))

def Pay (f g : ℝ → ℝ) (b σ : ℝ) (c T r : ℕ) : Prop := ∃ B : ℕ → ℝ, r * Pw g b + mix c σ B ≤ Cum f g T ∧
  ∀ n, c ≤ n → n ≤ c + 1 → ∀ w, st_Y (640 - n) w (T - n - 18) ≤ r * st_P w + B n

def Tail (f g : ℝ → ℝ) (σ p : ℝ) (c v T : ℕ) (F : ℕ → ℕ → ℝ) : Prop := mix c σ (fun n => mix v p (F n)) + Cum f g T ≤ Cum f g 641

def Alive (c e v u T : ℕ) : Prop := st_good c e v u = 1 ∧ st_cell 0 c ≤ T ∧ T ≤ st_cell 1 c

variable {f g : ℝ → ℝ} {a b b' p σ σ' B : ℝ} {c c' i j m n q r s t u v w Q S T T' : ℕ}

theorem Zone.mu (h : Zone m c) (h0 : c ≤ n) (h1 : n ≤ c + 1) : st_mu n 0 = m ∨ st_mu n 1 = m := by unfold Zone st_mu at *; /-> h : m < 7 ∧ c < 640 ∧ (m = 6 ∨ 457 ≤ c + 56 * m) ∧ (m = 0 ∨ c + 56 * m ≤ 518)  ⊢ min ((519 - 7 * 0 - n) / 56) 6 = m ∨ min ((519 - 7 * 1 - n) / 56) 6 = m -/ lia

theorem Zone.slot (h : Zone m c) (hq : q < 288) (h0 : c ≤ n) (h1 : n ≤ c + 1) :
    st_slot n m q < 576 ∧ st_mu n (st_slot n m q / 288) = m ∧ st_slot n m q % 288 = q := by
  rw [st_slot]; split_ifs with e
  --> e : st_mu n 0 = m  ⊢ q < 576 ∧ st_mu n (q / 288) = m ∧ q % 288 = q
  exacts [⟨by omega, by rwa [Nat.div_eq_of_lt hq], by lia⟩,
    ⟨by omega, (congrArg _ (by lia)).trans ((h.mu h0 h1).resolve_left e), by lia⟩]

theorem cen_mem (a : ℝ) (hm : m < 7) : a - 3 / 32 ≤ cen a m ∧ cen a m ≤ a + 3 / 32 := by
  have := Nat.le_of_lt_succ hm
  --> this : m ≤ 6
  rify at this; unfold cen; /-> this : ↑m ≤ 6  ⊢ a - 3 / 32 ≤ a + (↑m - 3) / 32 ∧ a + (↑m - 3) / 32 ≤ a + 3 / 32 -/ constructor <;> linarith [m.cast_nonneg (α := ℝ)]

theorem Cls.wing (K : Cls f g a m q) (Z : Zone m c) (hσ : σ ∈ Icc 0 1) (hb : 16 * cen a m + 320 = c + σ) :
    ∃ p v T, Wing f g a σ p m q c v T := by
  obtain ⟨p, v, L⟩ := K.good.level K.ctx K.hm
  --> p : ℝ;  v : ℕ;  L : Level (Pw g (cen a m)) p v
  have ex : ∃ k, 61 ≤ k ∨ cen a m + 57 / 32 < f (X (c + 19 + k)) := ⟨61, .inl le_rfl⟩
  obtain ⟨h1, h2⟩ := (Nat.find_eq_iff ex).1 rfl
  --> h1 : 61 ≤ Nat.find ex ∨ cen a m + 57 / 32 < f (X (c + 19 + Nat.find ex))
  --> h2 : ∀ n < Nat.find ex, ¬(61 ≤ n ∨ cen a m + 57 / 32 < f (X (c + 19 + n)))
  generalize Nat.find ex = k at h1 h2
  --> k : ℕ;  h1 : 61 ≤ k ∨ cen a m + 57 / 32 < f (X (c + 19 + k))
  --> h2 : ∀ n < k, ¬(61 ≤ n ∨ cen a m + 57 / 32 < f (X (c + 19 + n)))
  refine ⟨p, v, c + 19 + k, K, ⟨hσ, hb, ⟨by omega, not_lt.1 fun h => h2 61 (by omega) (.inl le_rfl)⟩,
    fun _ => h1.resolve_left (by omega)⟩, L, Z, ?_⟩
  --> ⊢ f (X (c + 19 + k) - 1 / 16) ≤ cen a m + 57 / 32
  rcases k with _ | k
  --> h1 : 61 ≤ 0 ∨ cen a m + 57 / 32 < f (X (c + 19 + 0))
  --> h2 : ∀ n < 0, ¬(61 ≤ n ∨ cen a m + 57 / 32 < f (X (c + 19 + n)))
  --> ⊢ f (X (c + 19 + 0) - 1 / 16) ≤ cen a m + 57 / 32
  · obtain ⟨_, _⟩ := cen_mem a K.hm
    --> left✝ : a - 3 / 32 ≤ cen a m;  right✝ : cen a m ≤ a + 3 / 32
    exact (K.good.own K.ctx (by push_cast [X]; linarith [hσ.1])).le.trans (by linarith)
  --> h1 : 61 ≤ k + 1 ∨ cen a m + 57 / 32 < f (X (c + 19 + (k + 1)))
  --> h2 : ∀ n < k + 1, ¬(61 ≤ n ∨ cen a m + 57 / 32 < f (X (c + 19 + n)))
  --> ⊢ f (X (c + 19 + (k + 1)) - 1 / 16) ≤ cen a m + 57 / 32
  · exact le_of_eq_of_le (congrArg f (by push_cast [X]; ring)) (not_lt.1 (not_or.1 (h2 k k.lt_add_one)).2)

theorem Good.wing (G : Good g a) (C : Ctx f g) (h0 : -19.9 ≤ a) (h1 : a ≤ 19.9) : ∃ σ m q c p v T, Wing f g a σ p m q c v T := by
  obtain ⟨m, hm, m0, m1⟩ : ∃ m < 7, (m = 6 ∨ 457 ≤ 16 * cen a m + 320 + 56 * m) ∧ (m = 0 ∨ 16 * cen a m + 320 + 56 * m ≤ 518) := by
    simp only [Nat.exists_lt_succ_right, cen]; grind
  obtain ⟨q, K⟩ := C.cls G m hm
  --> q : ℕ;  K : Cls f g a m q
  obtain ⟨_, _⟩ := cen_mem a hm
  --> left✝ : a - 3 / 32 ≤ cen a m;  right✝ : cen a m ≤ a + 3 / 32
  obtain ⟨c, c0, c1⟩ := exists_floor (x := 16 * cen a m + 320) (by linarith)
  --> c : ℕ;  c0 : ↑c ≤ 16 * cen a m + 320;  c1 : 16 * cen a m + 320 < ↑c + 1
  exact ⟨_, m, q, c, K.wing ⟨hm, by rify; linarith, m0.imp_right fun _ => Nat.le_of_lt_add_one (by rify; /-> x✝ : 457 ≤ 16 * cen a m + 320 + 56 * ↑m  ⊢ 457 < ↑c + 56 * ↑m + 1 -/ linarith),
    m1.imp_right fun _ => by rify; linarith⟩ (by constructor <;> linarith) (add_sub_cancel ..).symm⟩

theorem Wing.mirror (H : Wing f g a σ p m q c v T) : ∃ p v T, Wing (mir f) (mir g) (-a) (1 - σ) p (6 - m) q (639 - c) v T := by
  have := H.zone; unfold Zone at this
  --> this : m < 7 ∧ c < 640 ∧ (m = 6 ∨ 457 ≤ c + 56 * m) ∧ (m = 0 ∨ c + 56 * m ≤ 518)
  refine H.cls.mirror.wing (by unfold Zone; lia) (Icc.one_sub_mem H.hσ) ?_
  --> ⊢ 16 * cen (-a) (6 - m) + 320 = ↑(639 - c) + (1 - σ)
  push_cast [cen_mirror H.hm, show c ≤ 639 by omega]; /-> ⊢ 16 * -cen a m + 320 = 639 - ↑c + (1 - σ) -/ linarith [H.hb]

theorem Wing.own' (H : Wing (mir f) (mir g) a σ p m q c v T) (h : 641 ≤ S + T) : -cen a m - 57 / 32 ≤ f (X S) := by
  rify at h
  --> h : 641 ≤ ↑S + ↑T
  have := (H.sol.f_mono (a := -X S) (by unfold X; linarith)).trans H.own
  --> this : mir f (-X S) ≤ cen a m + 57 / 32
  rw [mir, neg_neg] at this; /-> this : -f (X S) ≤ cen a m + 57 / 32 -/ linarith

theorem Wing.target (H : Wing f g a σ p m q c v T) (hc : 128 ≤ c ∧ c < 540) :
    ∃ b' σ' c' T', Span f g (cen a m) b' σ σ' c c' T T' ∧ ∃ u < 6, Far (mir f) (mir g) b' σ' c' T' u := by
  have ⟨c0, c1⟩ := hc; rify at c0 c1
  --> c0 : 128 ≤ ↑c;  c1 : ↑c < 540
  have ⟨_, _⟩ := cen_mem a H.hm; have ⟨⟨_, _⟩, _, _, _⟩ := H.R; have C := H.ctx.mirror
  --> left✝¹ : a - 3 / 32 ≤ cen a m;  right✝¹ : cen a m ≤ a + 3 / 32;  left✝ : 0 ≤ σ;  right✝ : σ ≤ 1
  --> hb✝ : 16 * cen a m + 320 = ↑c + σ;  hT✝ : c + 19 ≤ T ∧ T ≤ c + 80
  --> out✝ : T < c + 80 → cen a m + 57 / 32 < f (X T);  C : Ctx (mir f) (mir g)
  obtain ⟨b, hb, h1, h2⟩ := H.good.next H.ctx (by linarith) (by linarith)
  --> b : ℝ;  hb : Good g b ∨ b = 20;  h1 : a + 15 / 4 < b
  --> h2 : ∀ (u : ℝ), a + 54 / 32 ≤ u → u ≤ b - 54 / 32 → 0.3 < risk g u
  rcases le_or_gt 19.9 b with k | k
  --> k : 19.9 ≤ b
  · refine ⟨1 / 16 - 20, 1, 0, min 80 (641 - T), ⟨H.ctx, H.R, ⟨by simp, by norm_num, by omega, fun h => ?_⟩, by omega,
      fun u _ _ => h2 u (by linarith) (by linarith)⟩, 0, by decide, .inl rfl⟩
    --> h : min 80 (641 - T) < 0 + 80  ⊢ 1 / 16 - 20 + 57 / 32 < mir f (X (min 80 (641 - T)))
    rw [min_eq_right (by omega), mir, show -X (641 - T) = X T - 1 / 16 by push_cast [X, show T ≤ 641 by omega]; /-> ⊢ -((641 - ↑T) / 16 - 20) = ↑T / 16 - 20 - 1 / 16 -/ ring]
    --> ⊢ 1 / 16 - 20 + 57 / 32 < -f (X T - 1 / 16)
    linarith [H.own]
  --> k : b < 19.9
  obtain ⟨σ', m', q', c', p', v', T', H'⟩ := (hb.resolve_right (by linarith)).mirror.wing C (by linarith) (by linarith)
  --> σ' : ℝ;  m' q' c' : ℕ;  p' : ℝ;  v' T' : ℕ;  H' : Wing (mir f) (mir g) (-b) σ' p' m' q' c' v' T'
  have ⟨_, _⟩ := cen_mem (-b) H'.hm; have ⟨⟨_, _⟩, _, _, _⟩ := H'.R
  --> left✝¹ : -b - 3 / 32 ≤ cen (-b) m';  right✝¹ : cen (-b) m' ≤ -b + 3 / 32;  left✝ : 0 ≤ σ'
  --> right✝ : σ' ≤ 1;  hb✝ : 16 * cen (-b) m' + 320 = ↑c' + σ';  hT✝ : c' + 19 ≤ T' ∧ T' ≤ c' + 80
  --> out✝ : T' < c' + 80 → cen (-b) m' + 57 / 32 < mir f (X T')
  obtain ⟨-, -, -, -, t0, t1, -⟩ := of_ite C.grids
  --> t0 : st_top 0 = 0;  t1 : st_top 6 = 31
  have P := H'.good.Pw_mem C H'.hm
  --> P : Pw (mir g) (cen (-b) m') ∈ Icc ↑(st_P 0) ↑(st_P 31)
  obtain ⟨u, hu, h⟩ := exists_between' (fun u => st_P (st_top u)) 5 (P.1.trans' (by rw [t0])) (P.2.trans (by rw [← t1]))
  --> u : ℕ;  hu : u < 5 + 1
  --> h : ↑(st_P (st_top u)) ≤ Pw (mir g) (cen (-b) m') ∧ Pw (mir g) (cen (-b) m') ≤ ↑(st_P (st_top (u + 1)))
  refine ⟨_, σ', c', T', ⟨H.ctx, H.R, H'.R, ⟨not_lt.1 fun l => ?_, Nat.le_of_lt_add_one (by rify; /-> ⊢ ↑c + ↑c' < 582 + 1 -/ linarith)⟩,
    fun u _ _ => h2 u (by linarith) (by linarith)⟩, u, hu, .inr ⟨_, _, _, _, _, H', rfl, h⟩⟩
  --> l : 641 < T + T'  ⊢ False
  have := H'.own' (S := T - 1) (by omega)
  --> this : -cen (-b) m' - 57 / 32 ≤ f (X (T - 1))
  rw [show X (T - 1) = X T - 1 / 16 by push_cast [X, show 1 ≤ T by omega]; ring] at this; /-> this : -cen (-b) m' - 57 / 32 ≤ f (X T - 1 / 16) -/ linarith [H.own]

theorem part_eq (hn : 128 ≤ n) (h : i ≤ j) (Q : ℕ) :
    st_part n i j Q = ∑ k ∈ Finset.Ico i j, st_p (n + k - 81) * st_U (st_mu n (Q / 288)) k (Q % 288) := by
  have key (j : ℕ) : st_own (n - 128) j Q = ∑ k ∈ Finset.range j, st_p (n + k - 81) * st_U (st_mu n (Q / 288)) k (Q % 288) := by
    induction j with
    --> h : i ≤ j
    --> ⊢ st_own (n - 128) 0 Q = ∑ k ∈ Finset.range 0, st_p (n + k - 81) * st_U (st_mu n (Q / 288)) k (Q % 288)
    | zero => rw [st_own]; /-> ⊢ (if 0 = 0 then 0 else st_own (n - 128) (0 - 1) Q + st_p (n - 128 + 0 + 46) * st_U (st_mu (n - 128 + 128) (Q / 288)) (0 - 1) (Q % 288)) = … -/ simp
    | succ j ih =>
      --> ih : st_own (n - 128) j Q = ∑ k ∈ Finset.range j, st_p (n + k - 81) * st_U (st_mu n (Q / 288)) k (Q % 288)
      --> ⊢ st_own (n - 128) (j + 1) Q = ∑ k ∈ Finset.range (j + 1), …
      rw [st_own, if_neg j.succ_ne_zero, Nat.add_sub_cancel, ih, Finset.sum_range_succ, Nat.sub_add_cancel hn,
        show n - 128 + (j + 1) + 46 = n + j - 81 by lia]
  rw [st_part, key, key, ← Finset.sum_range_add_sum_Ico _ h, Nat.add_sub_cancel_left]

theorem rate_eq (hj : j < 6) : st_rate n s (6 * t + j) = st_theta j * (st_cum (n + 18 + t) - st_cum (n - 17 - s)) := by
  rw [st_rate, show (6 * t + j) % 6 = j by lia, show (6 * t + j) / 6 = t by lia]

theorem rest_le (hj : j < 6) (hv : v < 32) : st_rest n s (6 * t + j) ≤ st_rate n s (6 * t + j) * st_P v + st_Z n v t := by
  rw [st_rest, show (6 * t + j) / 6 = t by lia, ← st_on]; split_ifs
  --> h✝ : 128 ≤ n ∧ n < 540
  --> ⊢ st_ons n t (st_rate n s (6 * t + j)) 32 ≤ st_on n t (st_rate n s (6 * t + j)) v
  exacts [le_of_rec (st_ons.eq_1 n t _) hv, Nat.zero_le _]

theorem line_lt (m q : ℕ) : st_line m q < 6 := Nat.mod_lt _ (by decide)

theorem Y_le (hQ : Q < 576) (e : st_kind n Q = j) (h : s < 64 ∧ t < 64 ∧ v < 32) :
    st_Y n w s ≤ st_rate n s (6 * t + j) * (st_P w + st_P v) + st_part n (64 - s) (99 + t) Q + st_Z n v t := by
  have hj : j < 6 := e ▸ line_lt ..
  rw [st_Y]; split_ifs with hn; swap; /-> hn : ¬(128 ≤ n ∧ n < 636)  ⊢ 0 ≤ st_rate n s (6 * t + j) * (st_P w + st_P v) + st_part n (64 - s) (99 + t) Q + st_Z n v t -/ exact Nat.zero_le _
  --> hn : 128 ≤ n ∧ n < 636  ⊢ st_Ys n (st_P w) s 384 ≤ …
  have parts (a b : ℕ) : st_parts n a b ((6 * (Q / 24) + j) % 6) (24 * ((6 * (Q / 24) + j) / 6)) 24 ≤ st_part n a b Q := by
    refine (le_of_rec (st_parts.eq_1 n a b _ _) (Nat.mod_lt Q (by decide))).trans ?_
    --> ⊢ (if st_kind n (24 * ((6 * (Q / 24) + j) / 6) + (Q % 24 + 1 - 1)) = (6 * (Q / 24) + j) % 6 then st_part n a b (24 * ((6 * (Q / 24) + j) / 6) + (Q % 24 + 1 - 1)) else st_inf) ≤ st_part n a b Q
    rw [show 24 * _ + _ = Q by lia, if_pos (by lia)]
  have least := le_of_rec (st_least.eq_1 n s t j) (by lia : Q / 24 < 24)
  --> least : st_least n s t j 24 ≤ st_half n s (6 * (Q / 24 + 1 - 1) + j) + st_half n (t + 64) (6 * (Q / 24 + 1 - 1) + j)
  grw [Nat.add_sub_cancel, st_half, st_half, if_neg hn.1.not_gt, if_neg hn.1.not_gt, if_pos h.1, if_neg (by lia), parts, parts,
    part_eq hn.1 (by omega), part_eq hn.1 (by omega), Finset.sum_Ico_consecutive _ (by omega) (by omega), ← part_eq hn.1 (by omega),
    show t + 64 + 35 = 99 + t by omega] at least
  --> least : st_least n s t j 24 ≤ st_part n (64 - s) (99 + t) Q
  refine (le_of_rec (st_Ys.eq_1 n _ s) (by omega : 6 * t + j < 384)).trans ?_
  --> ⊢ st_rate n s (6 * t + j + 1 - 1) * st_P w + st_base n s (6 * t + j + 1 - 1) ≤ …
  grw [Nat.add_sub_cancel, st_base, if_neg hn.1.not_gt, show (6 * t + j) / 6 = t by omega, show (6 * t + j) % 6 = j by omega, least,
    rest_le hj h.2.2, mul_add]
  --> ⊢ st_rate n s (6 * t + j) * st_P w + (st_part n (64 - s) (99 + t) Q + (st_rate n s (6 * t + j) * st_P v + st_Z n v t)) ≤ st_rate n s (6 * t + j) * st_P w + st_rate n s (6 * t + j) * st_P v + st_part n (64 - s) (99 + t) Q + st_Z n v t
  lia

theorem Yat_le (hs : s < 64) (h : ∀ w, st_Y n w s ≤ r * st_P w + B) (i : ℕ) : st_Yat n i s ≤ r * st_level i + B := by
  have := (Nat.mod_lt i (by decide : 0 < 64)).le
  --> this : i % 64 ≤ 64
  grw [st_Yat, if_pos hs, Nat.cast_div_le, Nat.cast_add, Nat.cast_mul, Nat.cast_mul, h, h, st_level, ← le_cast_div _ (by decide)]
  --> ⊢ (↑(64 - i % 64) * (↑r * ↑(st_P (i / 64)) + B) + ↑(i % 64) * (↑r * ↑(st_P (i / 64 + 1)) + B)) / ↑64 ≤ ↑r * ((↑((64 - i % 64) * st_P (i / 64) + i % 64 * st_P (i / 64 + 1) + 63) + 1) / ↑64 - 1) + B
  push_cast [this]; /-> ⊢ ((64 - ↑(i % 64)) * (↑r * ↑(st_P (i / 64)) + B) + …) / 64 ≤ ↑r * (((64 - ↑(i % 64)) * ↑(st_P (i / 64)) + ↑(i % 64) * ↑(st_P (i / 64 + 1)) + 63 + 1) / 64 - 1) + B -/ linarith only

theorem Wing.inside (H : Wing f g a σ p m q c v T) (hS : 128 ≤ c ∧ c ≤ S + 78 ∧ S + 17 ≤ c) (own : cen a m - 57 / 32 ≤ f (X S))
    (hr : st_theta (st_line m q) * (st_cum T - st_cum S) = r) :
    mix c σ (fun n => st_part n (S + 81 - n) (T + 81 - n) (st_slot n m q)) + r * (Pw g (cen a m) + Pw (mir g) (-cen a m)) + Cum f g S ≤
      Cum f g T := by
  have hT := H.hT
  --> hT : c + 19 ≤ T ∧ T ≤ c + 80
  obtain ⟨N, rfl⟩ := Nat.exists_eq_add_of_le (by omega : S ≤ T)
  --> N : ℕ;  H : Wing f g a σ p m q c v (S + N)
  --> hr : st_theta (st_line m q) * (st_cum (S + N) - st_cum S) = r;  hT : c + 19 ≤ S + N ∧ S + N ≤ c + 80
  --> ⊢ (mix c σ fun n => ↑(st_part n (S + 81 - n) (S + N + 81 - n) (st_slot n m q))) + … + Cum f g S ≤ Cum f g (S + N)
  grw [← le_Cum (F := fun i => mix c σ (fun n => st_U m (S + i + 81 - n) q) + 2 ^ 20 * st_theta (st_line m q) * full (st_w 0) g (cen a m))
    (T := S) (N := N) rfl fun i hi => ?_,
    mix_le (G := fun n => ∑ i ∈ Finset.range N, st_p (S + i) * st_U m (S + i + 81 - n) q) H.hσ fun n n0 n1 => le_of_eq ?_]
  --> ⊢ (mix c σ fun n => ∑ i ∈ Finset.range N, ↑(st_p (S + i)) * ↑(st_U m (S + i + 81 - n) q)) + … + Cum f g S ≤ ∑ i ∈ Finset.range N, ↑(st_p (S + i)) * ((mix c σ fun n => ↑(st_U m (S + i + 81 - n) q)) + 2 ^ 20 * ↑(st_theta (st_line m q)) * full (st_w 0) g (cen a m)) + Cum f g S
  · rw [← hr, st_cum, st_cum, Finset.sum_range_add, Nat.add_sub_cancel_left, add_le_add_iff_right]
    --> ⊢ … + ↑(st_theta (st_line m q) * ∑ x ∈ Finset.range N, st_p (S + x)) * … ≤ …
    push_cast [mix, Finset.mul_sum, Finset.sum_mul, ← Finset.sum_add_distrib, Pw, full]
    exact Finset.sum_le_sum fun _ _ => le_of_eq (by ring)
  --> n : ℕ;  n0 : c ≤ n;  n1 : n ≤ c + 1
  --> ⊢ … = ∑ i ∈ Finset.range N, ↑(st_p (S + i)) * ↑(st_U m (S + i + 81 - n) q)
  · obtain ⟨-, e1, e2⟩ := H.zone.slot H.hq n0 n1
    --> e1 : st_mu n (st_slot n m q / 288) = m;  e2 : st_slot n m q % 288 = q
    rw [part_eq (by omega) (by omega), e1, e2, Finset.sum_Ico_eq_sum_range]; push_cast
    --> ⊢ ∑ x ∈ Finset.range (S + N + 81 - n - (S + 81 - n)), ↑(st_p (n + (S + 81 - n + x) - 81)) * ↑(st_U m (S + 81 - n + x) q) = …
    exact Finset.sum_congr (congrArg _ (by lia)) fun i _ => by
      --> i : ℕ;  x✝ : i ∈ Finset.range N
      --> ⊢ ↑(st_p (n + (S + 81 - n + i) - 81)) * ↑(st_U m (S + 81 - n + i) q) = …
      rw [show n + _ - 81 = S + i by lia, show S + 81 - n + i = S + i + 81 - n by lia]
  --> i : ℕ;  hi : i < N
  --> ⊢ (mix c σ fun n => ↑(st_U m (S + i + 81 - n) q)) + 2 ^ 20 * ↑(st_theta (st_line m q)) * full (st_w 0) g (cen a m) ≤ E f g (S + i)
  have u0 := own.trans (H.sol.f_mono (X_le (S.le_add_right i)))
  --> u0 : cen a m - 57 / 32 ≤ f (X (S + i))
  have u1 := (H.sol.f_mono (a := X (S + i)) (by have := Nat.add_one_le_of_lt hi; rify at this; push_cast [X]; linarith)).trans H.own
  --> u1 : f (X (S + i)) ≤ cen a m + 57 / 32
  have h0 := H.cls.well (j := S + i + 81 - c) (by omega) u0 u1
  --> h0 : ↑(st_U m (S + i + 81 - c) q) + 2 ^ 20 * ↑(st_theta (st_line m q)) * full (st_w 0) g (cen a m) ≤ 2 ^ 26 * (risk g (f (X (S + i))) + (cen a m + (↑(S + i + 81 - c) - 81) / 16 - f (X (S + i))) ^ 2 / 16 + 1 / 8)
  have h1 := H.cls.well (j := S + i + 81 - (c + 1)) (by omega) u0 u1
  --> h1 : ↑(st_U m (S + i + 81 - (c + 1)) q) + 2 ^ 20 * ↑(st_theta (st_line m q)) * full (st_w 0) g (cen a m) ≤ 2 ^ 26 * (risk g (f (X (S + i))) + (cen a m + (↑(S + i + 81 - (c + 1)) - 81) / 16 - f (X (S + i))) ^ 2 / 16 + 1 / 8)
  have := H.hσ.1; have := sub_nonneg.2 H.hσ.2
  --> this✝ : 0 ≤ σ;  this : 0 ≤ 1 - σ
  rw [Nat.cast_sub (by omega)] at h0 h1; rw [mix, E, V]
  --> h0 : … ≤ 2 ^ 26 * (risk g (f (X (S + i))) + (cen a m + (↑(S + i + 81) - ↑c - 81) / 16 - f (X (S + i))) ^ 2 / 16 + 1 / 8)
  --> h1 : … ≤ 2 ^ 26 * (risk g (f (X (S + i))) + (cen a m + (↑(S + i + 81) - ↑(c + 1) - 81) / 16 - f (X (S + i))) ^ 2 / 16 + 1 / 8)
  --> ⊢ (1 - σ) * ↑(st_U m (S + i + 81 - c) q) + σ * ↑(st_U m (S + i + 81 - (c + 1)) q) + … ≤ 2 ^ 26 * ((f (X (S + i)) - X (S + i)) ^ 2 / 16 + risk g (f (X (S + i))) + (1 / 8 + 1 / 16384))
  generalize f (X (S + i)) = u at h0 h1
  --> u : ℝ;  h0 : … ≤ 2 ^ 26 * (risk g u + (… - u) ^ 2 / 16 + 1 / 8)
  --> h1 : … ≤ 2 ^ 26 * (risk g u + (… - u) ^ 2 / 16 + 1 / 8)
  --> ⊢ … ≤ 2 ^ 26 * ((u - X (S + i)) ^ 2 / 16 + risk g u + (1 / 8 + 1 / 16384))
  push_cast [X, eq_sub_of_add_eq H.hb.symm] at h0 h1 ⊢
  --> h0 : … ≤ 2 ^ 26 * (risk g u + (cen a m + (↑S + ↑i + 81 - (16 * cen a m + 320 - σ) - 81) / 16 - u) ^ 2 / 16 + 1 / 8)
  --> h1 : ↑(st_U m (S + i + 80 - c) q) + … ≤ 2 ^ 26 * (risk g u + (cen a m + (↑S + ↑i + 81 - (16 * cen a m + 320 - σ + 1) - 81) / 16 - u) ^ 2 / 16 + 1 / 8)
  --> ⊢ … + σ * ↑(st_U m (S + i + 80 - c) q) + … ≤ 2 ^ 26 * ((u - ((↑S + ↑i) / 16 - 20)) ^ 2 / 16 + risk g u + (1 / 8 + 1 / 16384))
  linear_combination (1 - σ) * h0 + σ * h1 + 4096 * sq_nonneg (2 * σ - 1)

theorem flag_ok (h : st_flag n v t r ≤ i) (hi : i < 100) :
    st_Z n v t ≤ r ∧ (r + st_Y (640 - n) v t ≤ st_J → i ≠ 0 ∧ st_timely n (n + 18 + t) = 1) := by
  rw [st_flag] at h; /-> h : (if r < st_Z n v t then 100 else if st_J < r + st_Y (640 - n) v t then 0 else if st_timely n (n + 18 + t) = 1 then 1 else 100) ≤ i -/ split_ifs at h <;> omega

theorem Wing.step (H : Wing f g a σ p m q c v T) (hc : 128 ≤ c ∧ c < 540) (S : Span f g (cen a m) b' σ σ' c c' T T') (hu : u < 6)
    (far : Far (mir f) (mir g) b' σ' c' T' u)
    (ih : ∀ {f g a σ p m q v T}, Wing f g a σ p m q c' v T → ∃ r, Pay f g (cen a m) σ c' T r) (F : ℕ → ℕ → ℝ)
    (hF : ∀ n w r, st_Z n w (T - n - 18) ≤ r → (r + st_Y (640 - n) w (T - n - 18) ≤ st_J → Alive c (639 - c') v u T) → F n w ≤ r) :
    Tail f g σ p c v T F := by
  have h1 := S.le; have h2 := S.R.hT; have h3 := S.L.hT; have h4 := H.hv
  --> h1 : T + T' ≤ 641 ∧ c + c' ≤ 582;  h2 : c + 19 ≤ T ∧ T ≤ c + 80;  h3 : c' + 19 ≤ T' ∧ T' ≤ c' + 80
  --> h4 : v < 31
  obtain ⟨r, ⟨B, hB, hY⟩, hM, F'⟩ : ∃ r, Pay (mir f) (mir g) b' σ' c' T' r ∧
      r * mix c σ (fun n => mix v p fun w => mix c' σ' fun n' => st_M u w (640 - n - n')) ≤ r * Pw (mir g) b' ∧
      ∀ n, 639 ≤ n + c' → Fence (mir g) b' (st_far n u) := by
    rcases far with rfl | ⟨a', p', m', q', v', H', rfl, hM⟩
    --> S : Span f g (cen a m) b' σ σ' c 0 T T'
    --> ih : ∀ {f g : ℝ → ℝ} {a σ p : ℝ} {m q v T : ℕ}, Wing f g a σ p m q 0 v T → ∃ r, Pay f g (cen a m) σ 0 T r
    --> hF : ∀ (n w r : ℕ), st_Z n w (T - n - 18) ≤ r → (… → Alive c (639 - 0) v u T) → F n w ≤ ↑r
    --> h1 : T + T' ≤ 641 ∧ c + 0 ≤ 582;  h3 : 0 + 19 ≤ T' ∧ T' ≤ 0 + 80
    --> ⊢ ∃ r, Pay (mir f) (mir g) b' σ' 0 T' r ∧ (↑r * mix c σ fun n => mix v p fun w => mix 0 σ' …) ≤ ↑r * Pw (mir g) b' ∧ ∀ (n : ℕ), 639 ≤ n + 0 → Fence (mir g) b' (st_far n u)
    · refine ⟨0, ⟨0, by simpa [mix] using Cum_nonneg .., fun n _ _ w => ?_⟩, by simp, fun n _ k u _ _ => ?_⟩
      --> n : ℕ;  x✝¹ : 0 ≤ n;  x✝ : n ≤ 0 + 1;  w : ℕ
      --> ⊢ ↑(st_Y (640 - n) w (T' - n - 18)) ≤ ↑0 * ↑(st_P w) + 0 n
      · rw [st_Y, if_neg (by omega)]; /-> ⊢ ↑0 ≤ ↑0 * ↑(st_P w) + 0 n -/ simp
      --> hu : u✝ < 6
      --> hF : ∀ (n w r : ℕ), st_Z n w (T - n - 18) ≤ r → (… → Alive c (639 - 0) v u✝ T) → F n w ≤ ↑r;  n : ℕ
      --> x✝² : 639 ≤ n + 0;  k : ℕ;  u : ℝ;  x✝¹ : ↑k ≤ 32 * (u - b');  x✝ : 32 * (u - b') ≤ ↑k + 1
      --> ⊢ ↑(st_R (st_far n u✝) k) ≤ 2 ^ 26 * risk (mir g) u
      · rw [st_far, if_neg (by omega)]; /-> ⊢ ↑(st_R 33 k) ≤ 2 ^ 26 * risk (mir g) u -/ simpa [st_R] using risk_nonneg ..
    --> a' p' : ℝ;  m' q' v' : ℕ;  H' : Wing (mir f) (mir g) a' σ' p' m' q' c' v' T'
    --> S : Span f g (cen a m) (cen a' m') σ σ' c c' T T'
    --> hM : Pw (mir g) (cen a' m') ∈ Icc ↑(st_P (st_top u)) ↑(st_P (st_top (u + 1)))
    --> ⊢ ∃ r, Pay (mir f) (mir g) (cen a' m') σ' c' T' r ∧ … ≤ ↑r * Pw (mir g) (cen a' m') ∧ ∀ (n : ℕ), 639 ≤ n + c' → Fence (mir g) (cen a' m') (st_far n u)
    obtain ⟨r, h⟩ := ih H'
    --> r : ℕ;  h : Pay (mir f) (mir g) (cen a' m') σ' c' T' r
    refine ⟨r, h, by grw [H.ctx.walls H.level hu hM H.hσ H'.hσ H.hb H'.hb hc.1 (by omega)], fun n _ => H'.good.fence H'.ctx H'.hm ?_⟩
    --> n : ℕ;  x✝ : 639 ≤ n + c'  ⊢ st_far n u < 31 → Pw (mir g) (cen a' m') ≤ ↑(st_P (st_far n u))
    rw [st_far]; split_ifs; /-> h✝ : n < 636  ⊢ st_top (u + 1) < 31 → Pw (mir g) (cen a' m') ≤ ↑(st_P (st_top (u + 1))) -/ exacts [fun _ => hM.2, fun _ => by omega]
  clear ih far
  grw [Tail, mix_le H.hσ fun n n0 n1 => mix_le H.hp fun w w0 w1 => le_of_eq_of_le (b := mix c' σ' fun _ => F n w) (by rw [mix]; /-> n : ℕ;  n0 : c ≤ n;  n1 : n ≤ c + 1;  w : ℕ;  w0 : v ≤ w;  w1 : w ≤ v + 1  ⊢ F n w = (1 - σ') * F n w + σ' * F n w -/ ring)
    (mix_le (G := fun n' => r * st_M u w (640 - n - n') + B n' + Cum f g (641 - T') - Cum f g T) S.L.hσ fun n' m0 m1 => ?_)]
  --> ⊢ (mix c σ fun n => mix v p fun w => mix c' σ' fun n' => ↑r * ↑(st_M u w (640 - n - n')) + B n' + Cum f g (641 - T') - Cum f g T) + Cum f g T ≤ Cum f g 641
  · simp only [mix] at hB hM ⊢; /-> hB : ↑r * Pw (mir g) b' + ((1 - σ') * B c' + σ' * B (c' + 1)) ≤ Cum (mir f) (mir g) T'  ⊢ (long) -/ linear_combination hB + hM + Cum_mirror f g T'
  --> n : ℕ;  n0 : c ≤ n;  n1 : n ≤ c + 1;  w : ℕ;  w0 : v ≤ w;  w1 : w ≤ v + 1;  n' : ℕ;  m0 : c' ≤ n'
  --> m1 : n' ≤ c' + 1  ⊢ F n w ≤ ↑r * ↑(st_M u w (640 - n - n')) + B n' + Cum f g (641 - T') - Cum f g T
  obtain ⟨d, hd⟩ : ∃ d, 640 - n - n' = d := ⟨_, rfl⟩
  have V := of_ite (((of_ite (of_ite H.hyp).2.2.2.2.1 n (by omega) d (by lia) w (by omega) u hu).resolve_left (by omega)).resolve_left
    (by lia))
  --> V : st_flags n d w u = 0 ∨ st_flags n d w u < 100 ∧ ∀ i < 2, ∀ j < 2, ∀ k < 2, st_good (n - i) (n + d - j) (w - k) u = 1
  have ok : st_flags n d w u < 100 := V.elim (·.trans_lt (by decide)) (·.1)
  obtain ⟨ρ, k1, k2⟩ := S.flags (t := T - n - 18) (s := T' - n' - 18) (H.good.fence H.ctx H.hm fun _ => H.level.le H.ctx (by omega) (by omega))
    (F' _ (by omega)) (by omega) ok
  --> ρ : ℕ;  k1 : st_flag n w (T - n - 18) ρ ≤ st_flags n d w u
  --> k2 : ↑ρ + Cum f g T ≤ ↑(st_Yat (n + d) (st_low u w d) (T' - n' - 18)) + Cum f g (641 - T')
  replace k1 := flag_ok k1 ok
  --> k1 : st_Z n w (T - n - 18) ≤ ρ ∧ (ρ + st_Y (640 - n) w (T - n - 18) ≤ st_J → st_flags n d w u ≠ 0 ∧ st_timely n (n + 18 + (T - n - 18)) = 1)
  have := Yat_le (by omega) (hY n' m0 m1) (st_low u w d)
  --> this : ↑(st_Yat (640 - n') (st_low u w d) (T' - n' - 18)) ≤ ↑r * ↑(st_level (st_low u w d)) + B n'
  rw [show 640 - n' = n + d by lia] at this
  --> this : ↑(st_Yat (n + d) (st_low u w d) (T' - n' - 18)) ≤ ↑r * ↑(st_level (st_low u w d)) + B n'
  refine (hF n w ρ k1.1 fun h => ?_).trans (by rw [hd, st_M]; /-> ⊢ ↑ρ ≤ ↑r * ↑(st_level (st_low u w d)) + B n' + Cum f g (641 - T') - Cum f g T -/ linarith only [this, k2])
  --> h : ρ + st_Y (640 - n) w (T - n - 18) ≤ st_J  ⊢ Alive c (639 - c') v u T
  obtain ⟨k3, k4⟩ := k1.2 h
  --> k3 : st_flags n d w u ≠ 0;  k4 : st_timely n (n + 18 + (T - n - 18)) = 1
  have := (V.resolve_left k3).2 (n - c) (by omega) (c' + 1 - n') (by omega) (w - v) (by omega)
  --> this : st_good (n - (n - c)) (n + d - (c' + 1 - n')) (w - (w - v)) u = 1
  rw [Nat.sub_sub_self n0, Nat.sub_sub_self w0, show n + d - _ = 639 - c' by lia] at this
  --> this : st_good c (639 - c') v u = 1
  refine ⟨this, ?_⟩
  --> ⊢ st_cell 0 c ≤ T ∧ T ≤ st_cell 1 c
  replace k4 := of_ite k4
  --> k4 : max (st_cell 0 (n - 1)) (st_cell 0 n) ≤ n + 18 + (T - n - 18) ∧ n + 18 + (T - n - 18) ≤ min (st_cell 1 (n - 1)) (st_cell 1 n)
  rw [show n + 18 + _ = T by omega, max_le_iff, le_min_iff] at k4
  --> k4 : (st_cell 0 (n - 1) ≤ T ∧ st_cell 0 n ≤ T) ∧ T ≤ st_cell 1 (n - 1) ∧ T ≤ st_cell 1 n
  rcases Nat.le_and_le_add_one_iff.1 ⟨n0, n1⟩ with rfl | rfl
  --> H : Wing f g a σ p m q n v T;  hc : 128 ≤ n ∧ n < 540;  S : Span f g (cen a m) b' σ σ' n c' T T'
  --> hF : ∀ (n_1 w r : ℕ), st_Z n_1 w (T - n_1 - 18) ≤ r → (r + st_Y (640 - n_1) w (T - n_1 - 18) ≤ st_J → Alive n (639 - c') v u T) → F n_1 w ≤ ↑r
  --> h1 : T + T' ≤ 641 ∧ n + c' ≤ 582;  h2 : n + 19 ≤ T ∧ T ≤ n + 80
  --> hM : (↑r * mix n σ fun n => mix v p fun w => mix c' σ' fun n' => ↑(st_M u w (640 - n - n'))) ≤ ↑r * Pw (mir g) b'
  --> n0 : n ≤ n;  n1 : n ≤ n + 1;  this : st_good n (639 - c') v u = 1
  --> ⊢ st_cell 0 n ≤ T ∧ T ≤ st_cell 1 n
  exacts [⟨k4.1.2, k4.2.2⟩, ⟨k4.1.1, k4.2.1⟩]

theorem Wing.tail (H : Wing f g a σ p m q c v T) (hc : 128 ≤ c)
    (ih : ∀ c', c + c' ≤ 582 → ∀ {f g a σ p m q v T}, Wing f g a σ p m q c' v T → ∃ r, Pay f g (cen a m) σ c' T r) :
    Tail f g σ p c v T fun n w => st_Z n w (T - n - 18) := by
  rcases lt_or_ge c 540 with h | h
  --> h : c < 540
  · obtain ⟨b', σ', c', T', S, u, hu, far⟩ := H.target ⟨hc, h⟩
    --> b' σ' : ℝ;  c' T' : ℕ;  S : Span f g (cen a m) b' σ σ' c c' T T';  u : ℕ;  hu : u < 6
    --> far : Far (mir f) (mir g) b' σ' c' T' u
    exact H.step ⟨hc, h⟩ S hu far (ih c' S.le.2) _ fun _ _ _ h _ => mod_cast h
  --> h : 540 ≤ c
  · simpa [Tail, mix, st_Z, h.not_gt, show ¬c + 1 < 540 by omega, ← Cum_mirror (mir f) (mir g) T, ← Cum_mirror f g 641, Cum.eq_1 f g 0]
      using Cum_nonneg (mir f) (mir g) (641 - T)

theorem Wing.pay (H : Wing f g a σ p m q c v T) (hc : c < 512) : ∃ r, Pay f g (cen a m) σ c T r := by
  induction c using Nat.strong_induction_on generalizing f g a σ p m q v T with | _ c ih
  --> ih : ∀ m < c, ∀ {f g : ℝ → ℝ} {a p σ : ℝ} {m_1 q v T : ℕ}, Wing f g a σ p m_1 q m v T → m < 512 → ∃ r, Pay f g (cen a m_1) σ m T r
  obtain ⟨p', v', T', H'⟩ := H.mirror
  --> p' : ℝ;  v' T' : ℕ;  H' : Wing (mir f) (mir g) (-a) (1 - σ) p' (6 - m) q (639 - c) v' T'
  have hT := H.hT; have hT' := H'.hT; have hv := H'.hv
  --> hT : c + 19 ≤ T ∧ T ≤ c + 80;  hT' : 639 - c + 19 ≤ T' ∧ T' ≤ 639 - c + 80;  hv : v' < 31
  have h1 := H'.tail (by omega) fun c' _ _ _ _ _ _ _ _ _ _ h => ih c' (by omega) h (by omega)
  --> h1 : Tail (mir f) (mir g) (1 - σ) p' (639 - c) v' T' fun n w => ↑(st_Z n w (T' - n - 18))
  obtain ⟨r, hr⟩ : ∃ r, st_theta (st_line (6 - m) q) * (st_cum T' - st_cum (641 - T)) = r := ⟨_, rfl⟩
  have h2 := H'.inside (by omega) (cen_mirror H.hm ▸ Wing.own' (g := mir g) (T := T) (by rw [mir_mir, mir_mir]; exact H) (by omega)) hr
  --> h2 : (mix (639 - c) (1 - σ) fun n => ↑(st_part n (641 - T + 81 - n) (T' + 81 - n) (st_slot n (6 - m) q))) + ↑r * (Pw (mir g) (cen (-a) (6 - m)) + Pw (mir (mir g)) (-cen (-a) (6 - m))) + Cum (mir f) (mir g) (641 - T) ≤ Cum (mir f) (mir g) T'
  refine ⟨r, fun n => st_part (640 - n) (641 - T + 81 - (640 - n)) (T' + 81 - (640 - n)) (st_slot (640 - n) (6 - m) q) +
    mix v' p' fun w => r * st_P w + st_Z (640 - n) w (T' - (640 - n) - 18), ?_, fun n n0 n1 w => ?_⟩
  --> ⊢ (↑r * Pw g (cen a m) + mix c σ fun n => ↑(st_part (640 - n) (641 - T + 81 - (640 - n)) (T' + 81 - (640 - n)) (st_slot (640 - n) (6 - m) q)) + mix v' p' fun w => ↑r * ↑(st_P w) + ↑(st_Z (640 - n) w (T' - (640 - n) - 18))) ≤ Cum f g T
  · have h3 := Cum_mirror (mir f) (mir g) T
    --> h3 : Cum (mir (mir f)) (mir (mir g)) T + Cum (mir f) (mir g) (641 - T) = Cum (mir f) (mir g) 641
    rw [H'.eq, cen_mirror H.hm] at h2
    --> h2 : … + ↑r * ((mix v' p' fun x => ↑(st_P x)) + Pw (mir (mir g)) (- -cen a m)) + Cum (mir f) (mir g) (641 - T) ≤ Cum (mir f) (mir g) T'
    simp only [Tail, mix, mir_mir, neg_neg, show 640 - c = 639 - c + 1 by omega, show 640 - (c + 1) = 639 - c by lia] at h1 h2 h3 ⊢
    --> h1 : (1 - (1 - σ)) * ((1 - p') * ↑(st_Z (639 - c) v' (T' - (639 - c) - 18)) + p' * ↑(st_Z (639 - c) (v' + 1) (T' - (639 - c) - 18))) + (1 - σ) * ((1 - p') * ↑(st_Z (639 - c + 1) v' (T' - (639 - c + 1) - 18)) + p' * ↑(st_Z (639 - c + 1) (v' + 1) (T' - (639 - c + 1) - 18))) + Cum (mir f) (mir g) T' ≤ Cum (mir f) (mir g) 641
    --> h2 : (1 - (1 - σ)) * ↑(st_part (639 - c) (641 - T + 81 - (639 - c)) (T' + 81 - (639 - c)) (st_slot (639 - c) (6 - m) q)) + (1 - σ) * ↑(st_part (639 - c + 1) (641 - T + 81 - (639 - c + 1)) (T' + 81 - (639 - c + 1)) (st_slot (639 - c + 1) (6 - m) q)) + ↑r * ((1 - p') * ↑(st_P v') + p' * ↑(st_P (v' + 1)) + Pw g (cen a m)) + Cum (mir f) (mir g) (641 - T) ≤ Cum (mir f) (mir g) T'
    --> h3 : Cum f g T + Cum (mir f) (mir g) (641 - T) = Cum (mir f) (mir g) 641  ⊢ (long)
    linear_combination h1 + h2 - h3
  --> n : ℕ;  n0 : c ≤ n;  n1 : n ≤ c + 1;  w : ℕ
  --> ⊢ ↑(st_Y (640 - n) w (T - n - 18)) ≤ ↑r * ↑(st_P w) + (fun n => ↑(st_part (640 - n) (641 - T + 81 - (640 - n)) (T' + 81 - (640 - n)) (st_slot (640 - n) (6 - m) q)) + mix v' p' fun w => ↑r * ↑(st_P w) + ↑(st_Z (640 - n) w (T' - (640 - n) - 18))) n
  obtain ⟨e0, e1, e2⟩ := H'.zone.slot (n := 640 - n) H.hq (by omega) (by omega)
  --> e0 : st_slot (640 - n) (6 - m) q < 576
  --> e1 : st_mu (640 - n) (st_slot (640 - n) (6 - m) q / 288) = 6 - m
  --> e2 : st_slot (640 - n) (6 - m) q % 288 = q
  obtain ⟨w', -, w1, h⟩ := of_mix_le (n := v') (F := fun w => r * st_P w + st_Z (640 - n) w (T' - (640 - n) - 18)) H'.hp le_rfl
  --> w' : ℕ;  w1 : w' ≤ v' + 1
  --> h : ↑r * ↑(st_P w') + ↑(st_Z (640 - n) w' (T' - (640 - n) - 18)) ≤ mix v' p' fun w => ↑r * ↑(st_P w) + ↑(st_Z (640 - n) w (T' - (640 - n) - 18))
  dsimp only
  --> ⊢ ↑(st_Y (640 - n) w (T - n - 18)) ≤ ↑r * ↑(st_P w) + (… + …)
  grw [← h, Y_le (t := T' - (640 - n) - 18) (v := w') e0 (by rw [st_kind, e1, e2]) (by omega), rate_eq (line_lt ..),
    show 640 - n + 18 + _ = T' by omega, show 640 - n - 17 - _ = 641 - T by lia, hr, show 64 - _ = 641 - T + 81 - (640 - n) by lia,
    show 99 + _ = T' + 81 - (640 - n) by lia]
  --> ⊢ ↑(r * (st_P w + st_P w') + st_part (640 - n) (641 - T + 81 - (640 - n)) (T' + 81 - (640 - n)) (st_slot (640 - n) (6 - m) q) + st_Z (640 - n) w' (T' - (640 - n) - 18)) ≤ ↑r * ↑(st_P w) + (… + (↑r * ↑(st_P w') + ↑(st_Z (640 - n) w' (T' - (640 - n) - 18))))
  push_cast; /-> ⊢ ↑r * (↑(st_P w) + ↑(st_P w')) + … + … ≤ ↑r * ↑(st_P w) + (↑(st_part (640 - n) (641 - T + 81 - (640 - n)) (T' + 81 - (640 - n)) (st_slot (640 - n) (6 - m) q)) + (↑r * ↑(st_P w') + ↑(st_Z (640 - n) w' (T' - (640 - n) - 18)))) -/ linarith only

theorem Wing.alive (H : Wing f g a σ p m q c v T) (hc : 128 ≤ c ∧ c < 512) :
    ∃ b σ c' T' u, c + c' ≤ 582 ∧ u < 6 ∧ Far (mir f) (mir g) b σ c' T' u ∧ Alive c (639 - c') v u T := by
  obtain ⟨b', σ', c', T', S, u, hu, far⟩ := H.target (by omega)
  --> b' σ' : ℝ;  c' T' : ℕ;  S : Span f g (cen a m) b' σ σ' c c' T T';  u : ℕ;  hu : u < 6
  --> far : Far (mir f) (mir g) b' σ' c' T' u
  have le := S.le.2
  --> le : c + c' ≤ 582
  refine ⟨b', σ', c', T', u, le, hu, far, by_contra fun k => ?_⟩
  --> k : ¬Alive c (639 - c') v u T  ⊢ False
  obtain ⟨r, B, hB, hY⟩ := H.pay hc.2
  --> r : ℕ;  B : ℕ → ℝ;  hB : ↑r * Pw g (cen a m) + mix c σ B ≤ Cum f g T
  --> hY : ∀ (n : ℕ), c ≤ n → n ≤ c + 1 → ∀ (w : ℕ), ↑(st_Y (640 - n) w (T - n - 18)) ≤ ↑r * ↑(st_P w) + B n
  have h1 := H.step (by omega) S hu far (·.pay (by omega)) (fun n w => st_J + 1 - st_Y (640 - n) w (T - n - 18)) fun n w r _ h =>
    sub_le_iff_le_add.2 (mod_cast Nat.add_one_le_of_lt (not_le.1 (mt h k)))
  --> h1 : Tail f g σ p c v T fun n w => ↑st_J + 1 - ↑(st_Y (640 - n) w (T - n - 18))
  have h2 := mix_le H.hσ fun n n0 n1 => mix_le (n := v) H.hp fun w _ _ => hY n n0 n1 w
  --> h2 : (mix c σ fun n => mix v p fun w => ↑(st_Y (640 - n) w (T - n - 18))) ≤ mix c σ fun n => mix v p fun w => ↑r * ↑(st_P w) + B n
  simp only [Tail, H.eq, mix] at h1 h2 hB
  --> h1 : (1 - σ) * ((1 - p) * (↑st_J + 1 - ↑(st_Y (640 - c) v (T - c - 18))) + p * (↑st_J + 1 - ↑(st_Y (640 - c) (v + 1) (T - c - 18)))) + σ * ((1 - p) * (↑st_J + 1 - ↑(st_Y (640 - (c + 1)) v (T - (c + 1) - 18))) + p * (↑st_J + 1 - ↑(st_Y (640 - (c + 1)) (v + 1) (T - (c + 1) - 18)))) + Cum f g T ≤ Cum f g 641
  --> h2 : (1 - σ) * ((1 - p) * ↑(st_Y (640 - c) v (T - c - 18)) + p * ↑(st_Y (640 - c) (v + 1) (T - c - 18))) + σ * ((1 - p) * ↑(st_Y (640 - (c + 1)) v (T - (c + 1) - 18)) + p * ↑(st_Y (640 - (c + 1)) (v + 1) (T - (c + 1) - 18))) ≤ (1 - σ) * ((1 - p) * (↑r * ↑(st_P v) + B c) + p * (↑r * ↑(st_P (v + 1)) + B c)) + σ * ((1 - p) * (↑r * ↑(st_P v) + B (c + 1)) + p * (↑r * ↑(st_P (v + 1)) + B (c + 1)))
  --> hB : ↑r * ((1 - p) * ↑(st_P v) + p * ↑(st_P (v + 1))) + ((1 - σ) * B c + σ * B (c + 1)) ≤ Cum f g T
  exact lt_irrefl (0 : ℝ) (by linear_combination h1 + h2 + hB + H.ctx.total)

theorem Wing.unbanned (H : Wing f g a σ p m q c v T) (hc : 128 ≤ c ∧ c < 512) : st_ban c m q ≠ 1 := fun ban => by
  --> ⊢ False
  obtain ⟨p', v', T', H'⟩ := H.mirror
  --> p' : ℝ;  v' T' : ℕ;  H' : Wing (mir f) (mir g) (-a) (1 - σ) p' (6 - m) q (639 - c) v' T'
  have hT := H.hT; have hT' := H'.hT; have hv := H.hv; have hv' := H'.hv
  --> hT : c + 19 ≤ T ∧ T ≤ c + 80;  hT' : 639 - c + 19 ≤ T' ∧ T' ≤ 639 - c + 80;  hv : v < 31
  --> hv' : v' < 31
  have L := cen_mirror H.hm ▸ H'.level
  --> L : Level (Pw (mir g) (-cen a m)) p' v'
  obtain ⟨r, hr⟩ : ∃ r, st_theta (st_line m q) * (st_cum T - st_cum (641 - T')) = r := ⟨_, rfl⟩
  have h : mix c σ (fun n => mix v' p' fun w' => mix v p fun w => st_part n (641 - T' + 81 - n) (T + 81 - n) (st_slot n m q) +
      (r * st_P w' + st_Z (640 - n) w' (T' - (640 - n) - 18)) + (r * st_P w + st_Z n w (T - n - 18))) ≤ st_J := by
    have h1 := H.tail hc.1 fun _ _ _ _ _ _ _ _ _ _ _ h => h.pay (by lia)
    --> h1 : Tail f g σ p c v T fun n w => ↑(st_Z n w (T - n - 18))
    have h2 := H'.tail (by omega) fun _ _ _ _ _ _ _ _ _ _ _ h => h.pay (by lia)
    --> h2 : Tail (mir f) (mir g) (1 - σ) p' (639 - c) v' T' fun n w => ↑(st_Z n w (T' - n - 18))
    have h3 := H.inside (by omega) (by simpa only [cen_mirror H.hm, neg_neg] using H'.own' (by omega)) hr
    --> h3 : (mix c σ fun n => ↑(st_part n (641 - T' + 81 - n) (T + 81 - n) (st_slot n m q))) + ↑r * (Pw g (cen a m) + Pw (mir g) (-cen a m)) + Cum f g (641 - T') ≤ Cum f g T
    have h4 := Cum_mirror f g 641
    --> h4 : Cum (mir f) (mir g) 641 + Cum f g (641 - 641) = Cum f g 641
    simp only [Tail, H.eq, L.eq, mix, show 640 - c = 639 - c + 1 by omega, show 640 - (c + 1) = 639 - c by lia,
      Nat.sub_self, Cum.eq_1 f g 0, Finset.sum_range_zero] at h1 h2 h3 h4 ⊢
    --> h1 : (1 - σ) * ((1 - p) * ↑(st_Z c v (T - c - 18)) + p * ↑(st_Z c (v + 1) (T - c - 18))) + σ * ((1 - p) * ↑(st_Z (c + 1) v (T - (c + 1) - 18)) + p * ↑(st_Z (c + 1) (v + 1) (T - (c + 1) - 18))) + Cum f g T ≤ Cum f g 641
    --> h2 : (1 - (1 - σ)) * ((1 - p') * ↑(st_Z (639 - c) v' (T' - (639 - c) - 18)) + p' * ↑(st_Z (639 - c) (v' + 1) (T' - (639 - c) - 18))) + (1 - σ) * ((1 - p') * ↑(st_Z (639 - c + 1) v' (T' - (639 - c + 1) - 18)) + p' * ↑(st_Z (639 - c + 1) (v' + 1) (T' - (639 - c + 1) - 18))) + Cum (mir f) (mir g) T' ≤ Cum (mir f) (mir g) 641
    --> h3 : (1 - σ) * ↑(st_part c (641 - T' + 81 - c) (T + 81 - c) (st_slot c m q)) + σ * ↑(st_part (c + 1) (641 - T' + 81 - (c + 1)) (T + 81 - (c + 1)) (st_slot (c + 1) m q)) + ↑r * ((1 - p) * ↑(st_P v) + p * ↑(st_P (v + 1)) + ((1 - p') * ↑(st_P v') + p' * ↑(st_P (v' + 1)))) + Cum f g (641 - T') ≤ Cum f g T
    --> h4 : Cum (mir f) (mir g) 641 + 0 = Cum f g 641  ⊢ (long)
    linear_combination h1 + h2 + h3 + h4 - Cum_mirror f g T' + H.ctx.total
  obtain ⟨n, n0, n1, h⟩ := of_mix_le H.hσ h
  --> n : ℕ;  n0 : c ≤ n;  n1 : n ≤ c + 1;  h : (mix v' p' …) ≤ ↑st_J
  obtain ⟨w', a0, a1, h⟩ := of_mix_le H'.hp h
  --> w' : ℕ;  a0 : v' ≤ w';  a1 : w' ≤ v' + 1;  h : (mix v p …) ≤ ↑st_J
  obtain ⟨w, b0, b1, h⟩ := of_mix_le H.hp h
  --> w : ℕ;  b0 : v ≤ w;  b1 : w ≤ v + 1;  h : … ≤ ↑st_J
  norm_cast at h
  --> h : st_part n (641 - T' + 81 - n) (T + 81 - n) (st_slot n m q) + (r * st_P w' + st_Z (640 - n) w' (T' - (640 - n) - 18)) + (r * st_P w + st_Z n w (T - n - 18)) ≤ st_J
  obtain ⟨t, ht⟩ : ∃ t, T - n - 18 = t := ⟨_, rfl⟩; obtain ⟨s, hs⟩ : ∃ s, T' - (640 - n) - 18 = s := ⟨_, rfl⟩
  rw [ht, hs, show 641 - T' + 81 - n = 64 - s by lia, show T + 81 - n = 99 + t by lia] at h
  --> h : st_part n (64 - s) (99 + t) (st_slot n m q) + (r * st_P w' + st_Z (640 - n) w' s) + (r * st_P w + st_Z n w t) ≤ st_J
  have r1 : st_rate n s (6 * t + st_line m q) = r := by
    rw [rate_eq (line_lt ..), show n + 18 + t = T by lia, show n - 17 - s = 641 - T' by lia, hr]
  have r2 : st_rate (640 - n) t (6 * s + st_line m q) = r := by
    rw [rate_eq (line_lt ..), show 640 - n + 18 + s = T' by lia, show 640 - n - 17 - t = 641 - T by lia, ← hr]
    --> ⊢ st_theta (st_line m q) * (st_cum T' - st_cum (641 - T)) = st_theta (st_line m q) * (st_cum T - st_cum (641 - T'))
    have := cum_mirror T; have := cum_mirror T'; /-> this✝ : st_cum T + st_cum (641 - T) = st_cum 641;  this : st_cum T' + st_cum (641 - T') = st_cum 641 -/ exact congrArg _ (by lia)
  have k1 := r1 ▸ rest_le (n := n) (s := s) (t := t) (v := w) (line_lt m q) (by lia)
  --> k1 : st_rest n s (6 * t + st_line m q) ≤ r * st_P w + st_Z n w t
  have k2 := r2 ▸ rest_le (n := 640 - n) (s := t) (t := s) (v := w') (line_lt m q) (by lia)
  --> k2 : st_rest (640 - n) t (6 * s + st_line m q) ≤ r * st_P w' + st_Z (640 - n) w' s
  have k3 : st_C m (q / 24) ≤ st_P (w' + 1) + st_P (w + 1) := by
    rify; grw [H.C.1, ← L.le H.ctx (Nat.lt_add_one_of_le a0) (by lia), ← H.level.le H.ctx (Nat.lt_add_one_of_le b0) (by lia), Pw, Pw, full]
    --> ⊢ 2 ^ 20 * (half (st_w 0) g (cen a m) + half (st_w 0) (mir g) (-cen a m)) ≤ 2 ^ 20 * half (st_w 0) (mir g) (-cen a m) + 2 ^ 20 * half (st_w 0) g (cen a m)
    linarith only
  rcases of_ite ((of_ite (of_ite H.hyp).2.2.2.2.2.1 n (by omega) m H.hm q H.hq).resolve_left (by lia)) with k | k | k
  --> k : st_mu n 0 ≠ m ∧ st_mu n 1 ≠ m
  · exact (H.zone.mu n0 n1).elim k.1 k.2
  --> k : st_ban (n - 1) m q + st_ban n m q = 0
  · rcases Nat.le_and_le_add_one_iff.1 ⟨n0, n1⟩ with rfl | rfl <;> simp [ban] at k
  --> k : st_banned n (st_slot n m q) (st_line m q) (st_C m (q / 24)) = 1
  replace k := of_ite ((of_ite k s (by lia) t (by lia)).resolve_left (by omega)) w' (by omega)
  --> k : st_J < st_part n (64 - s) (99 + t) (st_slot n m q) + st_on (640 - n) s (st_rate n s (6 * t + st_line m q)) w' + st_rest n s (6 * t + st_line m q) ∨ ∀ v < 32, st_P (w' + 1) + st_P (v + 1) < st_C m (q / 24) ∨ st_J < st_part n (64 - s) (99 + t) (st_slot n m q) + st_on (640 - n) s (st_rate n s (6 * t + st_line m q)) w' + st_on n t (st_rate n s (6 * t + st_line m q)) v
  simp only [r1, st_on] at k
  --> k : st_J < … + (r * st_P w' + st_Z (640 - n) w' s) + st_rest n s (6 * t + st_line m q) ∨ ∀ v < 32, … ∨ st_J < … + (r * st_P w' + st_Z (640 - n) w' s) + (r * st_P v + st_Z n v t)
  replace k := k.resolve_left (by omega) w (by omega)
  --> k : st_P (w' + 1) + st_P (w + 1) < st_C m (q / 24) ∨ st_J < … + (r * st_P w + st_Z n w t)
  omega

end W.St

end

section -- Final.L.St.Main



/-! The Start rows hold at good points, and every best move near zero is in the well of one. -/

namespace W.St

open Set Numerics Dee Pf

variable {f g : ℝ → ℝ} {a p u x σ B : ℝ} {c i k m q t v w N T : ℕ}

theorem A_le : (st_A : ℝ) ≤ 380 := by norm_num [st_A]
theorem B_le : (st_B : ℝ) ≤ 380 := by norm_num [st_B]

theorem Wing.loc (H : Wing f g a σ p m q c v T) (hc : 2 ≤ c) : st_alo c ≤ 32 * a + 640 ∧ 32 * a + 640 ≤ st_ahi c := by
  obtain ⟨h0, h1⟩ : st_alo c + m ≤ 2 * c + 3 ∧ 2 * c + 5 ≤ st_ahi c + m := by have := H.zone; unfold Zone st_alo st_ahi st_mu at *; /-> this : m < 7 ∧ c < 640 ∧ (m = 6 ∨ 457 ≤ c + 56 * m) ∧ (m = 0 ∨ c + 56 * m ≤ 518)  ⊢ 2 * c + 3 - min ((519 - 7 * 0 - c) / 56) 6 + m ≤ 2 * c + 3 ∧ 2 * c + 5 ≤ 2 * c + 5 - min ((519 - 7 * 1 - c) / 56) 6 + m -/ omega
  obtain ⟨⟨_, _⟩, h, -⟩ := H.R
  --> h : 16 * cen a m + 320 = ↑c + σ;  out✝ : T < c + 80 → cen a m + 57 / 32 < f (X T);  left✝ : 0 ≤ σ
  --> right✝ : σ ≤ 1
  rify at h0 h1; unfold cen at h; /-> h : 16 * (a + (↑m - 3) / 32) + 320 = ↑c + σ;  h0 : ↑(st_alo c) + ↑m ≤ 2 * ↑c + 3;  h1 : 2 * ↑c + 5 ≤ ↑(st_ahi c) + ↑m -/ constructor <;> linarith

theorem Good.wing' (G : Good g a) (C : Ctx f g) (h0 : -11.9 ≤ a) (h1 : a ≤ 11.9) :
    ∃ σ m q c p v T, Wing f g a σ p m q c v T ∧ 128 ≤ c ∧ c < 512 := by
  obtain ⟨σ, m, q, c, p, v, T, H⟩ := G.wing C (by linarith) (by linarith)
  --> σ : ℝ;  m q c : ℕ;  p : ℝ;  v T : ℕ;  H : Wing f g a σ p m q c v T
  obtain ⟨⟨_, _⟩, h, -⟩ := H.R; obtain ⟨_, _⟩ := cen_mem a H.hm
  --> h : 16 * cen a m + 320 = ↑c + σ;  out✝ : T < c + 80 → cen a m + 57 / 32 < f (X T);  left✝¹ : 0 ≤ σ
  --> right✝¹ : σ ≤ 1;  left✝ : a - 3 / 32 ≤ cen a m;  right✝ : cen a m ≤ a + 3 / 32
  exact ⟨σ, m, q, c, p, v, T, H, Nat.le_of_lt_add_one (by rify; linarith), by rify; /-> ⊢ ↑c < 512 -/ linarith⟩

theorem Cls.clear (K : Cls f g a m q) (F : Fence g (cen a m) v) (h : ∀ k < N, st_clear m q v t (k + 32) = 1) (hu : IsBest g x u)
    (hx : x ≤ a + t / 32) (h0 : a + 1 ≤ u) : a + 1 + N / 32 ≤ u := by
  by_contra! h1
  --> h1 : u < a + 1 + ↑N / 32  ⊢ False
  obtain ⟨k, k0, k1⟩ := exists_floor (x := 32 * (u - a)) (by linarith)
  --> k : ℕ;  k0 : ↑k ≤ 32 * (u - a);  k1 : 32 * (u - a) < ↑k + 1
  have hk : 31 < k ∧ k < N + 32 := by rify; /-> ⊢ 31 < ↑k ∧ ↑k < ↑N + 32 -/ constructor <;> linarith
  rcases (of_ite (Nat.sub_add_cancel (m := 32) hk.1 ▸ h (k - 32) (by omega) :)).2 with h | h
  --> h : t < st_xi m q k
  · have := K.xi (by omega) hu k0 k1.le
    --> this : ↑(st_xi m q k) ≤ 32 * (x - a)
    rify at h; /-> h : ↑t < ↑(st_xi m q k) -/ linarith
  --> h : st_H m q + st_sq t < max (st_R v (k + 3 - m)) (if 54 ≤ k ∧ k < 120 then 20132659 else 0) + st_sq (max (k - t) (t - (k + 1)))
  have e : ((k + 3 - m : ℕ) : ℝ) = k + 3 - m := by rw [Nat.cast_sub (by have := K.hm; omega)]; /-> ⊢ ↑(k + 3) - ↑m = ↑k + 3 - ↑m -/ simp
  have R : (max (st_R v (k + 3 - m)) (if 54 ≤ k ∧ k < 120 then 20132659 else 0) : ℕ) ≤ 2 ^ 26 * risk g u := by
    rw [Nat.cast_max]; refine max_le (by apply F <;> unfold cen <;> linarith) ?_
    --> ⊢ ↑(if 54 ≤ k ∧ k < 120 then 20132659 else 0) ≤ 2 ^ 26 * risk g u
    split_ifs with l
    --> l : 54 ≤ k ∧ k < 120  ⊢ ↑20132659 ≤ 2 ^ 26 * risk g u
    · obtain ⟨l0, l1⟩ : 54 ≤ k ∧ k ≤ 119 := by omega
      rify at l0 l1; push_cast; /-> l0 : 54 ≤ ↑k;  l1 : ↑k ≤ 119  ⊢ 20132659 ≤ 2 ^ 26 * risk g u -/ linarith [K.good.barrier (u := u) K.ctx (by linarith) (by linarith)]
    --> l : ¬(54 ≤ k ∧ k < 120)  ⊢ ↑0 ≤ 2 ^ 26 * risk g u
    · push_cast; positivity
  rw [← Nat.cast_lt (α := ℝ), Nat.cast_add, Nat.cast_add, sq_cast t] at h
  --> h : ↑(st_H m q) + 4096 * ↑t ^ 2 < ↑(max (st_R v (k + 3 - m)) …) + ↑(st_sq (max (k - t) (t - (k + 1))))
  linarith [sq_le (i := k) (j := t) (k := t) (m := k + 1) (x := u - a - t / 32) (by linarith) (by push_cast; linarith), K.le_H, hu a,
    mul_le_mul_of_nonneg_left hx (by linarith : 0 ≤ u - a)]

theorem Wing.crude (H : Wing f g a σ p m q c v T) (hc : 128 ≤ c ∧ c < 512) :
    Fence g (cen a m) (st_cell 2 c) ∧ st_cell 0 c ≤ T ∧ (st_t1 c < 512 → a + 1 < f (a + st_t1 c / 32)) := by
  obtain ⟨_, _, _, _, _, -, -, -, h, h0, h1⟩ := H.alive hc
  --> h : st_good c (639 - w✝²) v w✝ = 1;  h0 : st_cell 0 c ≤ T;  h1 : T ≤ st_cell 1 c
  refine ⟨H.good.fence H.ctx H.hm fun _ => H.level.le H.ctx (of_ite h).1 (by lia), h0, ?_⟩
  --> ⊢ st_t1 c < 512 → a + 1 < f (a + ↑(st_t1 c) / 32)
  rw [st_t1]; split_ifs; swap; /-> h✝ : ¬st_cell 1 c ≤ c + 79  ⊢ 512 < 512 → a + 1 < f (a + ↑512 / 32) -/ exact False.elim ∘ lt_irrefl _
  --> h✝ : st_cell 1 c ≤ c + 79
  --> ⊢ 2 * st_cell 1 c - st_alo c < 512 → a + 1 < f (a + ↑(2 * st_cell 1 c - st_alo c) / 32)
  refine fun _ => lt_of_lt_of_le ((H.out (by omega)).trans' (by linarith [(cen_mem a H.hm).1])) (H.sol.f_mono ?_)
  --> x✝ : 2 * st_cell 1 c - st_alo c < 512  ⊢ X T ≤ a + ↑(2 * st_cell 1 c - st_alo c) / 32
  grw [← sub_le_cast, h1, X]; push_cast; /-> ⊢ ↑(st_cell 1 c) / 16 - 20 ≤ a + (2 * ↑(st_cell 1 c) - ↑(st_alo c)) / 32 -/ linarith [(H.loc (by omega)).1]

theorem Wing.gap (H : Wing f g a σ p m q c v T) (hw : w < 32) (h : Pw g (cen a m) ≤ st_P w) : Gap g a (a + st_gap c w / 32) := by
  intro x u hu h0
  --> x u : ℝ;  hu : IsBest g x u;  h0 : a + 1 ≤ u  ⊢ a + ↑(st_gap c w) / 32 ≤ u
  rcases le_or_gt (st_gap c w) 32 with k | k
  --> k : st_gap c w ≤ 32
  · grw [k]; /-> ⊢ a + ↑32 / 32 ≤ u -/ simpa
  --> k : 32 < st_gap c w
  have hc : 128 ≤ c ∧ c < 512 := by_contra fun h => k.ne' (if_neg h)
  obtain ⟨F, -, out⟩ := H.crude hc
  --> F : Fence g (cen a m) (st_cell 2 c);  out : st_t1 c < 512 → a + 1 < f (a + ↑(st_t1 c) / 32)
  have ok : st_gapOk c m q = 1 := by
    rcases H.zone.mu le_rfl c.le_succ with rfl | rfl <;> exact of_ite (of_ite H.hyp).2.2.2.2.2.2.1 c hc.2 _ (by decide) q H.hq
  replace ok := (of_ite ok).resolve_left (H.unbanned hc) w hw
  --> ok : ∀ k < st_gap c w - 32, st_clear m q (min w (st_cell 2 c)) (st_t1 c) (k + 32) = 1
  replace F : Fence g (cen a m) (min w (st_cell 2 c)) := min_rec' _ (H.good.fence H.ctx H.hm fun _ => h) F
  refine le_of_eq_of_le (b := a + 1 + (st_gap c w - 32 : ℕ) / 32) (by push_cast [k.le]; ring) ?_
  --> ⊢ a + 1 + ↑(st_gap c w - 32) / 32 ≤ u
  exact (le_or_gt ..).elim (H.cls.clear F ok hu · h0) fun l =>
    (H.cls.clear F ok (H.sol.isBest _) le_rfl (out (of_ite (ok 0 (by omega))).1).le).trans ((H.sol.isBest _).mono hu l)

theorem Wing.beyond (H : Wing f g a σ p m q c v T) (hc : 128 ≤ c ∧ c < 512) :
    ∃ b e u, st_good c e v u = 1 ∧ Gap g a (a + st_gap c (v + 1) / 32) ∧ (e < 638 → Good g b ∧ a + 2 < b ∧ (e < c + 200 → b < a + 16) ∧
      Gap (mir g) (-b) (-b + st_gap (639 - e) (st_top (u + 1)) / 32) ∧ st_alo e ≤ 32 * b + 640 ∧ 32 * b + 640 ≤ st_ahi e) := by
  have hv := H.hv
  --> hv : v < 31
  have G := H.gap (w := v + 1) (by omega) (H.level.le H.ctx (by omega) (by omega))
  --> G : Gap g a (a + ↑(st_gap c (v + 1)) / 32)
  obtain ⟨_, _, c', _, u, le, hu, rfl | ⟨b, _, _, _, _, H', rfl, hM⟩, h, -⟩ := H.alive hc
  --> u : ℕ;  hu : u < 6;  le : c + 0 ≤ 582;  h : st_good c (639 - 0) v u = 1
  · exact ⟨0, _, u, h, G, fun _ => by omega⟩
  --> c' u : ℕ;  le : c + c' ≤ 582;  hu : u < 6;  b : ℝ
  --> H' : Wing (mir f) (mir g) b w✝⁵ w✝³ w✝² w✝¹ c' w✝ w✝⁴
  --> hM : Pw (mir g) (cen b w✝²) ∈ Icc ↑(st_P (st_top u)) ↑(st_P (st_top (u + 1)))
  --> h : st_good c (639 - c') v u = 1
  obtain ⟨_, _, _, K⟩ := H'.mirror
  --> H' : Wing (mir f) (mir g) b w✝⁸ w✝⁶ w✝⁵ w✝⁴ c' w✝³ w✝⁷
  --> hM : Pw (mir g) (cen b w✝⁵) ∈ Icc ↑(st_P (st_top u)) ↑(st_P (st_top (u + 1)))
  --> K : Wing (mir (mir f)) (mir (mir g)) (-b) (1 - w✝⁸) w✝² (6 - w✝⁵) w✝⁴ (639 - c') w✝¹ w✝
  have G' := H'.gap ((of_ite H.ctx.grids).2.2.2.1 _ (by omega)) hM.2
  --> G' : Gap (mir g) b (b + ↑(st_gap c' (st_top (u + 1))) / 32)
  obtain ⟨⟨_, _⟩, _, -⟩ := H.R; obtain ⟨⟨_, _⟩, _, -⟩ := H'.R; obtain ⟨_, _⟩ := cen_mem a H.hm; obtain ⟨_, _⟩ := cen_mem b H'.hm
  --> hb✝¹ : 16 * cen a m + 320 = ↑c + σ;  out✝¹ : T < c + 80 → cen a m + 57 / 32 < f (X T);  left✝³ : 0 ≤ σ
  --> right✝³ : σ ≤ 1;  hb✝ : 16 * cen b w✝⁵ + 320 = ↑c' + w✝⁸
  --> out✝ : w✝⁷ < c' + 80 → cen b w✝⁵ + 57 / 32 < mir f (X w✝⁷);  left✝² : 0 ≤ w✝⁸;  right✝² : w✝⁸ ≤ 1
  --> left✝¹ : a - 3 / 32 ≤ cen a m;  right✝¹ : cen a m ≤ a + 3 / 32;  left✝ : b - 3 / 32 ≤ cen b w✝⁵
  --> right✝ : cen b w✝⁵ ≤ b + 3 / 32
  refine ⟨-b, _, u, h, G, fun _ => ⟨by simpa using K.good, by rify at le; linarith, fun _ => ?_,
    by rwa [neg_neg, Nat.sub_sub_self (by omega)], K.loc (by lia)⟩⟩
  --> x✝¹ : 639 - c' < 638;  x✝ : 639 - c' < c + 200  ⊢ -b < a + 16
  have : 439 < c + c' := by omega
  rify at this; /-> this : 439 < ↑c + ↑c' -/ linarith

theorem Wing.link (H : Wing f g a σ p m q c v T) (hc : 128 ≤ c ∧ c < 512) : Gap g a (a + st_cell 3 c / 32) ∧
    (∀ G, Next f g a G → st_cell 4 c ≤ 32 * G ∧ 32 * G ≤ st_cell 5 c) ∧ (st_cell 5 c < 1024 → ∃ G, Next f g a G) := by
  obtain ⟨b, e, u, h, G, far⟩ := H.beyond hc
  --> b : ℝ;  e u : ℕ;  h : st_good c e v u = 1;  G : Gap g a (a + ↑(st_gap c (v + 1)) / 32)
  --> far : e < 638 → Good g b ∧ a + 2 < b ∧ (e < c + 200 → b < a + 16) ∧ Gap (mir g) (-b) (-b + ↑(st_gap (639 - e) (st_top (u + 1))) / 32) ∧ ↑(st_alo e) ≤ 32 * b + 640 ∧ 32 * b + 640 ≤ ↑(st_ahi e)
  obtain ⟨_, _⟩ := H.loc (by omega)
  --> left✝ : ↑(st_alo c) ≤ 32 * a + 640;  right✝ : 32 * a + 640 ≤ ↑(st_ahi c)
  obtain ⟨he, h1, h2, h3⟩ | ⟨h1, h2⟩ := (of_ite h).2.2.2.2; swap
  --> h1 : max (st_cell 3 c) (st_cell 4 c) ≤ st_gap c (v + 1);  h2 : st_cell 5 c = 1024
  · obtain ⟨h0, h1⟩ := max_le_iff.1 h1
    --> h0 : st_cell 3 c ≤ st_gap c (v + 1);  h1 : st_cell 4 c ≤ st_gap c (v + 1)
    rify at h0 h1
    --> h0 : ↑(st_cell 3 c) ≤ ↑(st_gap c (v + 1));  h1 : ↑(st_cell 4 c) ≤ ↑(st_gap c (v + 1))
    exact ⟨G.mono (by linarith), fun L N => ⟨by linarith [G N.anchor (by linarith [N.gap])], by push_cast [h2]; /-> L : ℝ;  N : Next f g a L  ⊢ 32 * L ≤ 1024 -/ linarith [N.le]⟩,
      fun _ => by omega⟩
  --> he : e < min (c + 200) 638
  --> h1 : st_ahi e < st_alo c + st_gap c (v + 1) + st_gap (639 - e) (st_top (u + 1))
  --> h2 : st_ahi c + max (st_cell 3 c + 32) (st_cell 4 c) ≤ st_alo e
  --> h3 : st_ahi e ≤ st_alo c + st_cell 5 c
  obtain ⟨B, b0, b1, G', _, _⟩ := far (by omega)
  --> B : Good g b;  b0 : a + 2 < b;  b1 : e < c + 200 → b < a + 16
  --> G' : Gap (mir g) (-b) (-b + ↑(st_gap (639 - e) (st_top (u + 1))) / 32)
  --> left✝ : ↑(st_alo e) ≤ 32 * b + 640;  right✝ : 32 * b + 640 ≤ ↑(st_ahi e)
  obtain ⟨h4, h5⟩ := max_le_iff.1 ((max_add_add_left ..).trans_le h2)
  --> h4 : st_ahi c + (st_cell 3 c + 32) ≤ st_alo e;  h5 : st_ahi c + st_cell 4 c ≤ st_alo e
  rify at h1 h3 h4 h5
  --> h1 : ↑(st_ahi e) < ↑(st_alo c) + ↑(st_gap c (v + 1)) + ↑(st_gap (639 - e) (st_top (u + 1)))
  --> h3 : ↑(st_ahi e) ≤ ↑(st_alo c) + ↑(st_cell 5 c)
  --> h4 : ↑(st_ahi c) + (↑(st_cell 3 c) + 32) ≤ ↑(st_alo e)
  --> h5 : ↑(st_ahi c) + ↑(st_cell 4 c) ≤ ↑(st_alo e)
  have gap : Gap g a (b - 1) := fun x u hu k => not_lt.1 fun _ => by linarith [G hu k, G' hu.mirror (by linarith)]
  have A := H.good.anchor H.ctx; have A' := B.anchor H.ctx
  --> A : Anchor g a;  A' : Anchor g b
  refine ⟨gap.mono (by linarith), fun L N => ?_, fun _ => ⟨_, gap.next H.sol A A' b0 (b1 (by omega))⟩⟩
  --> L : ℝ;  N : Next f g a L  ⊢ ↑(st_cell 4 c) ≤ 32 * L ∧ 32 * L ≤ ↑(st_cell 5 c)
  have := B.mirror.own (x := -(b - 39 / 32)) H.ctx.mirror (by linarith)
  --> this : mir f (-(b - 39 / 32)) < -b + 1
  rw [mir, neg_neg] at this
  --> this : -f (b - 39 / 32) < -b + 1
  have := B.unique H.ctx N.anchor (gap.near (x := b - 39 / 32) H.sol A (by linarith) (A'.f_le H.sol (by linarith)) N)
  --> this : a + L = b
  constructor <;> linarith

theorem Wing.stays (H : Wing f g a σ p m q c v T) (hc : 128 ≤ c ∧ c < 512) (h : st_stays c m q t = 1) : t / 32 ≤ top f a := by
  obtain ⟨F, hT, -⟩ := H.crude hc
  --> F : Fence g (cen a m) (st_cell 2 c);  hT : st_cell 0 c ≤ T
  obtain ⟨ht, h⟩ := of_ite h
  --> ht : t < 116
  --> h : ∀ k < if t + st_ahi c + 2 ≤ 2 * st_cell 0 c then 29 else 224, st_clear m q (st_cell 2 c) t (k + 32) = 1
  replace ht := Nat.le_of_lt_succ ht
  --> ht : t ≤ 115
  rify at ht hT
  --> ht : ↑t ≤ 115;  hT : ↑(st_cell 0 c) ≤ ↑T
  refine le_top_of (by linarith) (not_lt.1 fun k => ?_)
  --> k : a + 1 < f (a + ↑t / 32)  ⊢ False
  have := H.cls.clear F h (H.sol.isBest _) le_rfl k.le
  --> this : a + 1 + ↑(if t + st_ahi c + 2 ≤ 2 * st_cell 0 c then 29 else 224) / 32 ≤ f (a + ↑t / 32)
  split_ifs at this with l <;> push_cast at this
  --> l : t + st_ahi c + 2 ≤ 2 * st_cell 0 c;  this : a + 1 + 29 / 32 ≤ f (a + ↑t / 32)
  · rify at l
    --> l : ↑t + ↑(st_ahi c) + 2 ≤ 2 * ↑(st_cell 0 c)
    linarith [(H.sol.f_mono (a := a + t / 32) (by unfold X; linarith [(H.loc (by omega)).2])).trans H.own, (cen_mem a H.hm).2]
  --> l : ¬t + st_ahi c + 2 ≤ 2 * st_cell 0 c;  this : a + 1 + 224 / 32 ≤ f (a + ↑t / 32)
  · linarith [H.sol.f_best (a + t / 32) a, H.low, risk_nonneg g (f (a + t / 32)), mul_self_le_mul_self t.cast_nonneg ht,
      sq_nonneg (f (a + t / 32) - (a + t / 32) - 4.4)]

theorem Wing.side (H : Wing f g a σ p m q c v T) (hc : 128 ≤ c ∧ c < 512) (h : st_fits i c m q = 1) : Side f g a (Kn.rec i) := by
  obtain ⟨h2, h3, h4, h5, h6, h6', h7, h8, h9⟩ := (of_ite h).resolve_left (H.unbanned hc)
  --> h2 : kn_data 2 i = 0;  h3 : st_H m q ≤ 1024 * kn_data 3 i
  --> h4 : st_stays c m q ((kn_data 4 i + 2047) / 2048) = 1;  h5 : 2048 * st_t1 c ≤ kn_data 5 i
  --> h6 : kn_data 6 i ≤ 2048 * st_cell 3 c;  h6' : kn_data 6 i = 0 ∨ st_t1 c < 512
  --> h7 : kn_data 7 i ≤ 2048 * st_cell 4 c;  h8 : 2048 * st_cell 5 c ≤ kn_data 8 i
  --> h9 : ∀ j < 16, kn_data 5 i ≤ 65536 * j ∨ kn_data (9 + j) i = 0 ∧ ∀ k < 32, min (32 * (j + 1)) (st_t1 c) < st_xi m q k ∨ 16777216 ≤ kn_data (25 + j) i * st_sig m q k ∨ 2048 * (k + 1) ≤ kn_data (25 + j) i * j
  obtain ⟨gap, hG, next⟩ := H.link hc
  --> gap : Gap g a (a + ↑(st_cell 3 c) / 32)
  --> hG : ∀ (G : ℝ), Next f g a G → ↑(st_cell 4 c) ≤ 32 * G ∧ 32 * G ≤ ↑(st_cell 5 c)
  --> next : st_cell 5 c < 1024 → ∃ G, Next f g a G
  have A := H.good.anchor H.ctx
  --> A : Anchor g a
  have t1 : top f a ≤ st_t1 c / 32 := (lt_or_ge ..).elim
    (fun k => by linarith [A.top_le_of_isBest H.sol (H.sol.isBest _) ((H.crude hc).2.2 k)]) fun k => by grw [← k, top_le]; /-> k : 512 ≤ st_t1 c  ⊢ 16 ≤ ↑512 / 32 -/ norm_num
  have t0 : kn_data 4 i ≤ 2048 * ((kn_data 4 i + 2047) / 2048) := by omega
  replace h4 := H.stays hc h4
  --> h4 : ↑((kn_data 4 i + 2047) / 2048) / 32 ≤ top f a
  generalize (kn_data 4 i + 2047) / 2048 = t at *
  --> t : ℕ;  t0 : kn_data 4 i ≤ 2048 * t;  h4 : ↑t / 32 ≤ top f a
  rify at h3 h5 h6 h7 h8 t0
  --> h3 : ↑(st_H m q) ≤ 1024 * ↑(kn_data 3 i);  h5 : 2048 * ↑(st_t1 c) ≤ ↑(kn_data 5 i)
  --> h6 : ↑(kn_data 6 i) ≤ 2048 * ↑(st_cell 3 c);  h7 : ↑(kn_data 7 i) ≤ 2048 * ↑(st_cell 4 c)
  --> h8 : 2048 * ↑(st_cell 5 c) ≤ ↑(kn_data 8 i);  t0 : ↑(kn_data 4 i) ≤ 2048 * ↑t
  obtain ⟨l1, l2⟩ := A.gap_land (c := kn_data 6 i / 65536) H.sol (h6'.imp (fun h => by simp [h]) fun k =>
    ⟨le_top_of (by norm_num) (H.good.own H.ctx (by linarith)).le, by rify at k; linarith, fun u h k => by linarith [gap h k]⟩)
  --> l1 : Anchor g (a + top f a) → ↑(kn_data 6 i) / 65536 ≤ top f a
  --> l2 : ∀ (ξ : ℝ), top f a < ξ → a + ↑(kn_data 6 i) / 65536 ≤ f (a + ξ)
  replace h9 {j : ℕ} {ξ : ℝ} (h0 : j < ξ) (h1 : ξ < top f a) := (h9 j (by rify; linarith [top_le f a])).resolve_left (by rify; /-> j : ℕ;  ξ : ℝ;  h0 : ↑j < ξ;  h1 : ξ < top f a  ⊢ ¬↑(kn_data 5 i) ≤ 65536 * ↑j -/ linarith)
  --> h9 : ∀ {j : ℕ} {ξ : ℝ}, ↑j < ξ → ξ < top f a → …
  constructor <;> simp only [Kn.rec, kn_num]
  --> ⊢ ↑(kn_data 2 i) / 65536 ≤ risk g a
  exacts [by simpa [h2] using risk_nonneg g a, by linarith [H.cls.le_H], by linarith, by linarith, l2, fun G N => by linarith [(hG G N).1],
    fun G N => by linarith [(hG G N).2], fun _ => next (by rify; /-> x✝ : ↑(kn_data 8 i) / 65536 < 32  ⊢ ↑(st_cell 5 c) < 1024 -/ linarith),
    fun j ξ h0 _ h1 => by simpa [(h9 h0 h1).1] using A.le_f (x := a + ξ) H.sol (by linarith [j.cast_nonneg (α := ℝ)]),
    fun j ξ h0 hj h1 => by
      --> j : ℕ;  ξ : ℝ;  h0 : ↑j < ξ;  hj : ξ ≤ ↑j + 1;  h1 : ξ < top f a
      --> ⊢ f (a + ξ) ≤ a + ↑(kn_data (25 + j) i) / 65536 * ξ
      have pos := j.cast_nonneg.trans_lt h0
      --> pos : 0 < ξ
      have u0 := sub_nonneg.2 (A.le_f (x := a + ξ) H.sol (by linarith))
      --> u0 : 0 ≤ f (a + ξ) - a
      obtain ⟨k, -, hk, k0, k1⟩ := exists_unit (x := 32 * (f (a + ξ) - a)) 0 31 (by push_cast; /-> ⊢ 0 ≤ 32 * (f (a + ξ) - a) -/ linarith)
        (by push_cast; /-> ⊢ 32 * (f (a + ξ) - a) ≤ 0 + 31 + 1 -/ linarith [A.before (x := a + ξ) H.sol (by linarith)])
      --> k : ℕ;  hk : k ≤ 0 + 31;  k0 : ↑k ≤ 32 * (f (a + ξ) - a);  k1 : 32 * (f (a + ξ) - a) ≤ ↑k + 1
      rcases (h9 h0 h1).2 k (by omega) with h | h | h
      --> h : min (32 * (j + 1)) (st_t1 c) < st_xi m q k
      · have := H.cls.xi (by lia) (H.sol.isBest _) k0 k1
        --> this : ↑(st_xi m q k) ≤ 32 * (a + ξ - a)
        rcases min_lt_iff.1 h with h | h <;> rify at h <;> linarith
      --> h : 16777216 ≤ kn_data (25 + j) i * st_sig m q k
      · have := H.cls.sig (by omega) (Nat.pos_of_mul_pos_left (h.trans_lt' (by norm_num))) (H.sol.isBest _) k0 k1
        --> this : ↑(st_sig m q k) * (f (a + ξ) - a) ≤ 256 * (a + ξ - a)
        rify at h; /-> h : 16777216 ≤ ↑(kn_data (25 + j) i) * ↑(st_sig m q k) -/ linear_combination ((f (a + ξ) - a) * h + (kn_data (25 + j) i : ℝ) * this) / 2 ^ 24
      --> h : 2048 * (k + 1) ≤ kn_data (25 + j) i * j
      · rify at h; grw [← h0.le]; linarith, l1]

variable (C : Ctx f g)
include C

theorem Good.last (G : Good g a) (h0 : -11.9 ≤ a) (h1 : a ≤ u) (h2 : u ≤ 11.9) :
    ∃ a ≤ u, (∀ b, Good g b → a < b → u < b) ∧ ∃ σ m q c p v T, Wing f g a σ p m q c v T ∧ 128 ≤ c ∧ c < 512 := by
  obtain ⟨a, ⟨⟨a0, a1⟩, G⟩, h⟩ := (isCompact_Icc.inter_right C.closed).exists_isGreatest ⟨a, ⟨h0, h1⟩, G⟩
  --> G✝ : Good g a✝;  h0 : -11.9 ≤ a✝;  h1 : a✝ ≤ u;  h : a ∈ upperBounds (Icc (-11.9) u ∩ {a | Good g a})
  --> G : a ∈ {a | Good g a};  a0 : -11.9 ≤ a;  a1 : a ≤ u
  exact ⟨a, a1, fun b G k => not_le.1 fun l => k.not_ge (h ⟨⟨a0.trans k.le, l⟩, G⟩), Good.wing' G C a0 (a1.trans h2)⟩

theorem Ctx.start : ∃ a, Good g a ∧ -11.9 ≤ a ∧ a ≤ 0 := by
  obtain ⟨i, hi, h⟩ : ∃ i < 209, E f g (216 + i) < 28521267 := by
    have h := (of_ite C.grids).2.2.2.2.2.2
    --> h : st_J < 28521267 * ∑ k ∈ Finset.range 209, st_p (216 + k)
    generalize 209 = N at h ⊢; by_contra! k
    --> N : ℕ;  h : st_J < 28521267 * ∑ k ∈ Finset.range N, st_p (216 + k)
    --> k : ∀ i < N, 28521267 ≤ E f g (216 + i)  ⊢ False
    have := le_Cum rfl k
    --> this : ∑ i ∈ Finset.range N, ↑(st_p (216 + i)) * 28521267 + Cum f g 216 ≤ Cum f g (216 + N)
    rw [← Finset.sum_mul] at this; rify at h
    --> this : (∑ i ∈ Finset.range N, ↑(st_p (216 + i))) * 28521267 + Cum f g 216 ≤ Cum f g (216 + N)
    --> h : ↑st_J < 28521267 * ∑ x ∈ Finset.range N, ↑(st_p (216 + x))
    have e := Cum_mirror (mir f) (mir g) (216 + N)
    --> e : Cum (mir (mir f)) (mir (mir g)) (216 + N) + Cum (mir f) (mir g) (641 - (216 + N)) = Cum (mir f) (mir g) 641
    rw [mir_mir, mir_mir] at e
    --> e : Cum f g (216 + N) + Cum (mir f) (mir g) (641 - (216 + N)) = Cum (mir f) (mir g) 641
    linarith [C.mirror.total, Cum_nonneg f g 216, Cum_nonneg (mir f) (mir g) (641 - (216 + N))]
  have : |X (216 + i)| ≤ 7 := by rify at hi; push_cast [X, abs_le]; /-> hi : ↑i < 209  ⊢ -7 ≤ (216 + ↑i) / 16 - 20 ∧ (216 + ↑i) / 16 - 20 ≤ 7 -/ constructor <;> linarith [i.cast_nonneg (α := ℝ)]
  rw [E] at h; generalize X (216 + i) = x at *
  --> x : ℝ;  h : 2 ^ 26 * (V f g x + (1 / 8 + 1 / 16384)) < 28521267;  this : |x| ≤ 7
  obtain ⟨_, _⟩ := abs_le.1 this; obtain ⟨_, _⟩ := abs_le.1 (abs_sub_le_of_V (f := f) (g := g) (x := x) zero_le_three (by linarith))
  --> left✝¹ : -7 ≤ x;  right✝¹ : x ≤ 7;  left✝ : -3 ≤ f x - x;  right✝ : f x - x ≤ 3
  obtain ⟨a, G, _, _⟩ := C.descend (u := f x) (by unfold V at h; linarith [sq_nonneg (f x - x)]) (abs_le.2 (by constructor <;> linarith))
  --> a : ℝ;  G : Good g a;  left✝ : a - 54 / 32 < f x;  right✝ : f x < a + 54 / 32
  rcases le_total a 0 with k | k
  --> k : a ≤ 0
  · exact ⟨a, G, by linarith, k⟩
  --> k : 0 ≤ a
  obtain ⟨a, a0, last, _, _, _, c, _, _, _, H, hc⟩ := G.mirror.last (u := 0) C.mirror (by linarith) (by linarith) (by linarith)
  --> G : Good g a✝;  left✝ : a✝ - 54 / 32 < f x;  right✝ : f x < a✝ + 54 / 32;  k : 0 ≤ a✝;  a0 : a ≤ 0
  --> last : ∀ (b : ℝ), Good (mir g) b → a < b → 0 < b;  c : ℕ
  --> H : Wing (mir f) (mir g) a w✝⁵ w✝² w✝⁴ w✝³ c w✝¹ w✝;  hc : 128 ≤ c ∧ c < 512
  obtain ⟨b, e, u, h, -, far⟩ := H.beyond hc
  --> b : ℝ;  e u : ℕ;  h : st_good c e w✝¹ u = 1
  --> far : e < 638 → Good (mir g) b ∧ a + 2 < b ∧ (e < c + 200 → b < a + 16) ∧ Gap (mir (mir g)) (-b) (-b + ↑(st_gap (639 - e) (st_top (u + 1))) / 32) ∧ ↑(st_alo e) ≤ 32 * b + 640 ∧ 32 * b + 640 ≤ ↑(st_ahi e)
  replace h := (of_ite h).2.1.resolve_right (by rify; /-> ⊢ ¬640 < ↑(st_alo c) -/ linarith [(H.loc (by omega)).1])
  --> h : st_ahi e ≤ 1020
  obtain ⟨G, _, -, -, -, _⟩ := far (by unfold st_ahi st_mu at h; /-> h : 2 * e + 5 - min ((519 - 7 * 1 - e) / 56) 6 ≤ 1020  ⊢ e < 638 -/ omega)
  --> G : Good (mir g) b;  left✝ : a + 2 < b;  right✝ : 32 * b + 640 ≤ ↑(st_ahi e)
  exact ⟨-b, by simpa using G.mirror, by rify at h; linarith, by linarith [last b G (by linarith)]⟩

theorem Ctx.sweep (hu : IsBest g x u) (h : |u| ≤ st_B / 32 ∨ x = u ∧ |u| ≤ st_A / 32) : ∃ a, Good g a ∧ |u - a| ≤ 1 := by
  wlog h0 : 0 ≤ u
  --> this : ∀ {f g : ℝ → ℝ} {u x : ℝ}, Ctx f g → IsBest g x u → |u| ≤ ↑st_B / 32 ∨ x = u ∧ |u| ≤ ↑st_A / 32 → 0 ≤ u → ∃ a, Good g a ∧ |u - a| ≤ 1
  --> h0 : ¬0 ≤ u
  · obtain ⟨a, G, h⟩ := this C.mirror hu.mirror (by simpa) (by linarith)
    --> a : ℝ;  G : Good (mir g) a;  h : |-u - a| ≤ 1
    exact ⟨-a, by simpa using G.mirror, by rwa [← abs_neg, neg_sub', neg_neg]⟩
  --> h0 : 0 ≤ u
  rw [abs_of_nonneg h0] at h
  --> h : u ≤ ↑st_B / 32 ∨ x = u ∧ u ≤ ↑st_A / 32
  obtain ⟨_, G, a0, a1⟩ := C.start
  --> G : Good g w✝;  a0 : -11.9 ≤ w✝;  a1 : w✝ ≤ 0
  obtain ⟨a, a0, last, _, _, _, c, _, _, _, H, hc⟩ := G.last C a0 (a1.trans h0) (by rcases h with h | ⟨-, h⟩ <;> linarith [A_le, B_le])
  --> G : Good g w✝⁶;  a0✝ : -11.9 ≤ w✝⁶;  a1 : w✝⁶ ≤ 0;  a : ℝ;  a0 : a ≤ u
  --> last : ∀ (b : ℝ), Good g b → a < b → u < b;  w✝⁴ w✝³ c w✝¹ w✝ : ℕ
  --> H : Wing f g a w✝⁵ w✝² w✝⁴ w✝³ c w✝¹ w✝;  hc : 128 ≤ c ∧ c < 512
  obtain ⟨b, e, w, ok, G, far⟩ := H.beyond hc
  --> b : ℝ;  e w : ℕ;  ok : st_good c e w✝¹ w = 1;  G : Gap g a (a + ↑(st_gap c (w✝¹ + 1)) / 32)
  --> far : e < 638 → Good g b ∧ a + 2 < b ∧ (e < c + 200 → b < a + 16) ∧ Gap (mir g) (-b) (-b + ↑(st_gap (639 - e) (st_top (w + 1))) / 32) ∧ ↑(st_alo e) ≤ 32 * b + 640 ∧ 32 * b + 640 ≤ ↑(st_ahi e)
  by_contra! k
  --> k : ∀ (a : ℝ), Good g a → 1 < |u - a|  ⊢ False
  have k0 : a + 1 ≤ u := by cases lt_abs.1 (k a H.good) <;> linarith
  have k1 (he : e < 638) : -b + 1 ≤ -u := by
    have := last b (far he).1 (by linarith [(far he).2.1])
    --> this : u < b
    cases lt_abs.1 (k b (far he).1) <;> linarith
  have key {L K B : ℕ} (h : st_covers c e L K B = 1) (hB : u ≤ B / 32) (hL : a + L / 32 ≤ u) (hK : e < 638 → -b + K / 32 ≤ -u) : False := by
    have := (H.loc (by omega)).1
    --> this : ↑(st_alo c) ≤ 32 * a + 640
    rcases of_ite h with h | ⟨he, h⟩
    --> h : 640 + B < st_alo c + L
    · rify at h; /-> h : 640 + ↑B < ↑(st_alo c) + ↑L -/ linarith
    --> he : e < 638;  h : st_ahi e < max (st_alo c + L) 640 + K
    rcases lt_max_iff.1 (h.trans_eq (max_add ..)) with h | h <;> rify at h <;> linarith [hK he, (far he).2.2.2.2.2]
  have G' (he : e < 638) := (far he).2.2.2.1 hu.mirror (k1 he)
  --> G' : e < 638 → -b + ↑(st_gap (639 - e) (st_top (w + 1))) / 32 ≤ -u
  rcases h with h | ⟨rfl, h⟩
  --> h : u ≤ ↑st_B / 32
  · exact key (of_ite ok).2.2.1 h (G hu k0) G'
  --> hu : IsBest g x x;  h0 : 0 ≤ x;  a0 : a ≤ x;  last : ∀ (b : ℝ), Good g b → a < b → x < b
  --> k : ∀ (a : ℝ), Good g a → 1 < |x - a|;  k0 : a + 1 ≤ x;  k1 : e < 638 → -b + 1 ≤ -x
  --> key : ∀ {L K B : ℕ}, st_covers c e L K B = 1 → x ≤ ↑B / 32 → a + ↑L / 32 ≤ x → (e < 638 → -b + ↑K / 32 ≤ -x) → False
  --> G' : e < 638 → -b + ↑(st_gap (639 - e) (st_top (w + 1))) / 32 ≤ -x;  h : x ≤ ↑st_A / 32
  · exact key (of_ite ok).2.2.2.1 h (max_rec' (fun n : ℕ => a + n / 32 ≤ x) (G hu k0) (H.good.apart C hu k0))
      fun he => max_rec' (fun n : ℕ => -b + n / 32 ≤ -x) (G' he) ((far he).1.mirror.apart C.mirror hu.mirror (k1 he))

theorem Good.side (G : Good g a) (h : st_rowOk i = 1) (h0 : kn_data 0 i / 65536 - 256 ≤ a) (h1 : a ≤ kn_data 1 i / 65536 - 256)
    (ha : |a| ≤ 11.9) : Side f g a (Kn.rec i) := by
  obtain ⟨_, m, q, c, _, _, _, H, hc⟩ := G.wing' C (abs_le.1 ha).1 (abs_le.1 ha).2
  --> m q c : ℕ;  H : Wing f g a w✝³ w✝² m q c w✝¹ w✝;  hc : 128 ≤ c ∧ c < 512
  obtain ⟨_, _⟩ := H.loc (by omega)
  --> left✝ : ↑(st_alo c) ≤ 32 * a + 640;  right✝ : 32 * a + 640 ≤ ↑(st_ahi c)
  have := (((of_ite h).2.2 c hc.2).resolve_left (by rify; linarith)).resolve_left (by rify; /-> ⊢ ¬↑(kn_data 1 i) < 2048 * (↑(st_alo c) + 7552) -/ linarith)
  --> this : ∀ e < 2, ∀ q < 288, st_fits i c (st_mu c e) q = 1
  rcases H.zone.mu le_rfl c.le_succ with rfl | rfl <;> exact H.side hc (this _ (by decide) q H.hq)

omit C

theorem step (H : Hyp) (HP : Pf.Hyp) (hv : value ≤ 0.2343) (hi : i < kn_count) (hk : kn_kind i = 0) : Know (Kn.rec i) := by
  intro f g a hs A (a0 : kn_data 0 i / 65536 - 256 ≤ a) (a1 : a ≤ kn_data 1 i / 65536 - 256)
  --> f g : ℝ → ℝ;  a : ℝ;  hs : Sol f g;  A : Anchor g a;  a0 : ↑(kn_data 0 i) / 65536 - 256 ≤ a
  --> a1 : a ≤ ↑(kn_data 1 i) / 65536 - 256  ⊢ Side f g a (Kn.rec i)
  have C : Ctx f g := ⟨hs, hv, HP, H⟩
  have h := ((of_ite H).2.2.2.2.2.2.2 i hi).resolve_left (not_not.2 hk)
  --> h : st_rowOk i = 1
  have ha : |a| ≤ st_A / 32 := by obtain ⟨h0, h1, -⟩ := of_ite h; rify at h0 h1; /-> h0 : 16777216 ≤ ↑(kn_data 0 i) + 2048 * ↑st_A;  h1 : ↑(kn_data 1 i) ≤ 16777216 + 2048 * ↑st_A -/ exact abs_le.2 (by constructor <;> linarith)
  obtain ⟨b, G, k⟩ := C.sweep A (.inr ⟨rfl, ha⟩)
  --> b : ℝ;  G : Good g b;  k : |a - b| ≤ 1
  exact (G.unique C A k ▸ G : Good g a).side C h a0 a1 (by linarith [A_le])

theorem cover (H : Hyp) (HP : Pf.Hyp) (hv : value ≤ 0.2343) {A : ℝ} (hB : B ≤ st_B / 32) (hA : B + 1 ≤ A) : Cover B A := by
  intro f g x u hs hu h
  --> f g : ℝ → ℝ;  x u : ℝ;  hs : Sol f g;  hu : IsBest g x u;  h : |u| ≤ B
  --> ⊢ ∃ a, Anchor g a ∧ |u - a| ≤ 1 ∧ |a| ≤ A
  have C : Ctx f g := ⟨hs, hv, HP, H⟩
  obtain ⟨a, G, k⟩ := C.sweep hu (.inl (h.trans hB))
  --> a : ℝ;  G : Good g a;  k : |u - a| ≤ 1
  exact ⟨a, G.anchor C, k, by linarith [abs_sub_abs_le_abs_sub a u, abs_sub_comm a u]⟩

end W.St

end

section -- Sg.Math


/-! The mathematics of Sg: a competitor with three steps, and how to integrate a bound on what it loses. -/

namespace W.Sg

open MeasureTheory Set Dee

noncomputable section

variable {f g D : ℝ → ℝ} {c : ℕ → ℝ} {a b t u v w y L H : ℝ}

def Q (z : ℝ) : ℝ := Real.exp (-z ^ 2 / 2) * (2 * (z ^ 2 + 2) / (5 * (z ^ 3 + 3 * z)))

theorem gtail_le_Q (h : 0 < t) : gtail t ≤ Q t := by
  have h1 := stein_Ioi (F := fun z => (z - t) ^ 2) (F' := fun z => -2 * t + 2 * z + 0 * z ^ 2) (by fun_prop) (by fun_prop)
    (fun z => (((hasDerivAt_id' z).sub_const t).fun_pow 2).congr_deriv (by simp; ring)) t
  --> h1 : ∫ (z : ℝ) in Ioi t, phi z * (z * (z - t) ^ 2) = phi t * (t - t) ^ 2 + ∫ (z : ℝ) in Ioi t, phi z * (-2 * t + 2 * z + 0 * z ^ 2)
  have h2 : ∫ z in Ioi t, phi z * (t ^ 3 + (-2 * t ^ 2) * z + t * z ^ 2) ≤ ∫ z in Ioi t, phi z * (z * (z - t) ^ 2) :=
    setIntegral_mono_on (Tame.integrable_phi (by fun_prop)).integrableOn (Tame.integrable_phi (by fun_prop)).integrableOn
      measurableSet_Ioi fun z (hz : t < z) => by linear_combination phi z * (z - t) ^ 2 * hz.le
  rw [h1, integral_Ioi_phi_quad, integral_Ioi_phi_quad] at h2
  --> h2 : (t ^ 3 + t) * gtail t + (-2 * t ^ 2 + t * t) * phi t ≤ phi t * (t - t) ^ 2 + ((-2 * t + 0) * gtail t + (2 + 0 * t) * phi t)
  have h3 : phi t ≤ 2 / 5 * Real.exp (-t ^ 2 / 2) := by grw [phi_eq_mul_exp 0 t, phi_le]; /-> ⊢ 2 / 5 * Real.exp ((0 ^ 2 - t ^ 2) / 2) ≤ 2 / 5 * Real.exp (-t ^ 2 / 2) -/ simp
  rw [Q, ← mul_div_assoc, le_div_iff₀ (by positivity)]
  --> ⊢ gtail t * (5 * (t ^ 3 + 3 * t)) ≤ Real.exp (-t ^ 2 / 2) * (2 * (t ^ 2 + 2))
  linear_combination 5 * h2 + 5 * (t ^ 2 + 2) * h3

theorem hasInt_le (a s u : ℝ) : HasInt (fun y => if y ≤ a + s then phi (y - (a + u)) else 0) (gtail (u - s)) := by
  refine ((hasInt (integrable_phi.indicator (measurableSet_Iic (a := s - u)))).shift (-(a + u))).congr (fun y => ?_) ?_
  --> y : ℝ  ⊢ (Iic (s - u)).indicator phi (y + -(a + u)) = if y ≤ a + s then phi (y - (a + u)) else 0
  · simp only [indicator_apply, mem_Iic, ← sub_eq_add_neg]; /-> ⊢ (if y - (a + u) ≤ s - u then phi (y - (a + u)) else 0) = if y ≤ a + s then phi (y - (a + u)) else 0 -/ split_ifs <;> linarith
  --> ⊢ ∫ (x : ℝ), (Iic (s - u)).indicator phi x = gtail (u - s)
  · rw [integral_indicator measurableSet_Iic, integral_Iic_phi, neg_sub]

theorem hasInt_gt (a s u : ℝ) : HasInt (fun y => if y ≤ a + s then 0 else phi (y - (a + u))) (gtail (s - u)) :=
  ((hasInt_phi.shift (-(a + u))).sub (hasInt_le a s u)).congr (fun y => by rw [← sub_eq_add_neg]; /-> ⊢ (phi (y - (a + u)) - if y ≤ a + s then phi (y - (a + u)) else 0) = if y ≤ a + s then 0 else phi (y - (a + u)) -/ split_ifs <;> ring)
    (by rw [← gtail_neg, neg_sub])

def Shape (c : ℕ → ℝ) : Prop := 5 / 2 ≤ c 0 ∧ 5 / 2 ≤ c 1 ∧ c 0 ≤ c 2 ∧ c 1 ≤ c 3 ∧ c 2 < c 3 ∧ c 3 < c 4 ∧ c 4 < c 5

def rival (g : ℝ → ℝ) (c : ℕ → ℝ) (a v y : ℝ) : ℝ :=
  if y ≤ a + c 0 then min (g y) v else if y ≤ a + c 2 then a + c 1 else if y ≤ a + c 4 then a + c 3 else a + c 5

theorem tame_rival (hg : Tame g) (c : ℕ → ℝ) (a v : ℝ) : Tame (rival g c a v) := by unfold rival; /-> ⊢ Tame fun y => if y ≤ a + c 0 then min (g y) v else if y ≤ a + c 2 then a + c 1 else if y ≤ a + c 4 then a + c 3 else a + c 5 -/ fun_prop

def dam (c : ℕ → ℝ) (u : ℝ) : ℝ :=
  Q (c 0 - u) * (c 1 - u) ^ 2 + Q (c 2 - u) * ((c 3 - u) ^ 2 - (c 1 - u) ^ 2) + Q (c 4 - u) * (c 5 - u) ^ 2

def own (c : ℕ → ℝ) (L H : ℝ) : ℝ :=
  Q (L - c 0) * ((L + √(2 * H)) ^ 2 - (L - c 1) ^ 2) + Q (L - c 2) * (L - c 1) ^ 2 +
    Real.exp (-L ^ 2 / 2) * (L + √(2 * H)) ^ 2 + Q |L - c 4| * (c 5 - c 3) ^ 2

theorem dam_nonneg (hc : Shape c) (hu : u ≤ 1) : 0 ≤ dam c u := by
  obtain ⟨_, _, _, _, _, _, _⟩ := hc
  --> left✝⁵ : 5 / 2 ≤ c 0;  left✝⁴ : 5 / 2 ≤ c 1;  left✝³ : c 0 ≤ c 2;  left✝² : c 1 ≤ c 3
  --> left✝¹ : c 2 < c 3;  left✝ : c 3 < c 4;  right✝ : c 4 < c 5
  have : 0 ≤ (c 3 - u) ^ 2 - (c 1 - u) ^ 2 := sub_nonneg.2 (by gcongr; /-> ⊢ 0 ≤ c 1 - u -/ linarith)
  grw [dam, ← gtail_le_Q (by linarith), ← gtail_le_Q (by linarith), ← gtail_le_Q (by linarith)]
  --> ⊢ 0 ≤ gtail (c 0 - u) * (c 1 - u) ^ 2 + gtail (c 2 - u) * ((c 3 - u) ^ 2 - (c 1 - u) ^ 2) + gtail (c 4 - u) * (c 5 - u) ^ 2
  positivity

theorem loss_mono (h : w ≤ u) (hy : u + 3 / 2 ≤ y) (hL : u + 3 / 2 ≤ L) :
    phi (y - w) * (w - L) ^ 2 ≤ phi (y - u) * (L - u) ^ 2 := by
  have : 0 ≤ L - w := by linarith
  have : 0 ≤ L - u := by linarith
  have d := sub_nonneg.2 h
  --> d : 0 ≤ u - w
  have : L - w ≤ (L - u) * Real.exp (2 / 3 * (u - w)) := by
    grw [← Real.add_one_le_exp]; /-> ⊢ L - w ≤ (L - u) * (2 / 3 * (u - w) + 1) -/ linear_combination 2 / 3 * (u - w) * hL
  grw [sub_sq_comm, this, phi_eq_mul_exp (y - u) (y - w), mul_pow, mul_mul_mul_comm, ← Real.exp_nat_mul, ← Real.exp_add,
    Real.exp_le_one_iff.2, mul_one]
  --> ⊢ ((y - u) ^ 2 - (y - w) ^ 2) / 2 + ↑2 * (2 / 3 * (u - w)) ≤ 0
  push_cast; /-> ⊢ ((y - u) ^ 2 - (y - w) ^ 2) / 2 + 2 * (2 / 3 * (u - w)) ≤ 0 -/ linear_combination (u - w) * hy + d / 6 + sq_nonneg (u - w) / 2

theorem risk_stay (hg : Tame g) (hc : Shape c) (hv : w ≤ v) (hw : w ≤ a + u) (hu : u ≤ 1) :
    risk (rival g c a v) w ≤ risk g w - Kp g w v + dam c u := by
  obtain ⟨_, _, _, _, _, _, _⟩ := hc
  --> left✝⁵ : 5 / 2 ≤ c 0;  left✝⁴ : 5 / 2 ≤ c 1;  left✝³ : c 0 ≤ c 2;  left✝² : c 1 ≤ c 3
  --> left✝¹ : c 2 < c 3;  left✝ : c 3 < c 4;  right✝ : c 4 < c 5
  have : 0 ≤ (c 3 - u) ^ 2 - (c 1 - u) ^ 2 := sub_nonneg.2 (by gcongr; linarith)
  grw [← risk_cap_le hg hv, dam, ← gtail_le_Q (by linarith), ← gtail_le_Q (by linarith), ← gtail_le_Q (by linarith)]
  --> ⊢ risk (rival g c a v) w ≤ risk (fun y => min (g y) v) w + (gtail (c 0 - u) * (c 1 - u) ^ 2 + gtail (c 2 - u) * ((c 3 - u) ^ 2 - (c 1 - u) ^ 2) + gtail (c 4 - u) * (c 5 - u) ^ 2)
  simp only [mul_comm (gtail _)]
  --> ⊢ risk (rival g c a v) w ≤ risk (fun y => min (g y) v) w + ((c 1 - u) ^ 2 * gtail (c 0 - u) + ((c 3 - u) ^ 2 - (c 1 - u) ^ 2) * gtail (c 2 - u) + (c 5 - u) ^ 2 * gtail (c 4 - u))
  refine (hasInt_risk_y (tame_rival hg ..) w).le ((hasInt_risk_y (by fun_prop) w).add
    ((((hasInt_gt a _ u).mul _).add ((hasInt_gt a _ u).mul _)).add ((hasInt_gt a _ u).mul _))) fun y => ?_
  --> y : ℝ
  --> ⊢ phi (y - w) * (w - rival g c a v y) ^ 2 ≤ phi (y - w) * (w - min (g y) v) ^ 2 + ((((c 1 - u) ^ 2 * if y ≤ a + c 0 then 0 else phi (y - (a + u))) + ((c 3 - u) ^ 2 - (c 1 - u) ^ 2) * if y ≤ a + c 2 then 0 else phi (y - (a + u))) + (c 5 - u) ^ 2 * if y ≤ a + c 4 then 0 else phi (y - (a + u)))
  have : 0 ≤ phi (y - (a + u)) * (c 3 - u) ^ 2 := by positivity
  have : 0 ≤ phi (y - w) * (w - min (g y) v) ^ 2 := by positivity
  unfold rival
  --> ⊢ phi (y - w) * (w - if y ≤ a + c 0 then min (g y) v else if y ≤ a + c 2 then a + c 1 else if y ≤ a + c 4 then a + c 3 else a + c 5) ^ 2 ≤ …
  by_cases h : y ≤ a + c 0
  --> h : y ≤ a + c 0
  · simp [h, show y ≤ a + c 2 by linarith, show y ≤ a + c 4 by linarith]
  --> h : ¬y ≤ a + c 0
  split_ifs <;> refine (loss_mono hw ?_ ?_).trans ?_ <;> linarith

theorem risk_own (hs : Sol f g) (hc : Shape c) (h0 : a ≤ v) (h1 : v ≤ a + 1) (hH : risk g a < H) (hL : L = c 3 ∨ L = c 5) :
    risk (rival g c a v) (a + L) ≤ own c L H := by
  obtain ⟨_, _, _, _, _, _, _⟩ := hc
  --> left✝⁵ : 5 / 2 ≤ c 0;  left✝⁴ : 5 / 2 ≤ c 1;  left✝³ : c 0 ≤ c 2;  left✝² : c 1 ≤ c 3
  --> left✝¹ : c 2 < c 3;  left✝ : c 3 < c 4;  right✝ : c 4 < c 5
  have hg := hs.g_lin.tame
  --> hg : Tame g
  have L3 : c 3 ≤ L := by rcases hL with h | h <;> linarith
  have L0 : 0 ≤ L := by linarith
  have H0 : 0 < 2 * H := by linarith [risk_nonneg g a]
  have hK : 2 * Km g a a ≤ √(2 * H) ^ 2 := by linarith [Real.sq_sqrt H0.le, risk_split hg a, Kp_nonneg g a a]
  have hl := Real.sqrt_pos.2 H0
  --> hl : 0 < √(2 * H)
  rw [own]; generalize √(2 * H) = l at hK hl
  --> l : ℝ;  hK : 2 * Km g a a ≤ l ^ 2;  hl : 0 < l
  --> ⊢ risk (rival g c a v) (a + L) ≤ Q (L - c 0) * ((L + l) ^ 2 - (L - c 1) ^ 2) + Q (L - c 2) * (L - c 1) ^ 2 + Real.exp (-L ^ 2 / 2) * (L + l) ^ 2 + Q |L - c 4| * (c 5 - c 3) ^ 2
  have ga : a - g a ≤ l := (le_max_left _ 0).trans <| le_of_sq_le_sq (by
    --> ⊢ max (a - g a) 0 ^ 2 ≤ l ^ 2
    have := gtail_le_Km hg hs.g_mono a a a
    --> this : gtail (a - a) * max (a - g a) 0 ^ 2 ≤ Km g a a
    rw [sub_self, gtail_zero] at this; linarith) hl.le
  have i : HasInt (fun y => phi (y - (a + L)) * (L - if y ≤ a + c 4 then c 3 else c 5) ^ 2) ((c 5 - c 3) ^ 2 * gtail |L - c 4|) := by
    rcases hL with rfl | rfl
    --> L3 : c 3 ≤ c 3;  L0 : 0 ≤ c 3
    --> ⊢ HasInt (fun y => phi (y - (a + c 3)) * (c 3 - if y ≤ a + c 4 then c 3 else c 5) ^ 2) ((c 5 - c 3) ^ 2 * gtail |c 3 - c 4|)
    · exact ((hasInt_gt a (c 4) (c 3)).mul ((c 5 - c 3) ^ 2)).congr (fun y => by split_ifs <;> ring)
        (by rw [abs_sub_comm, abs_of_pos (by linarith)])
    --> L3 : c 3 ≤ c 5;  L0 : 0 ≤ c 5
    --> ⊢ HasInt (fun y => phi (y - (a + c 5)) * (c 5 - if y ≤ a + c 4 then c 3 else c 5) ^ 2) ((c 5 - c 3) ^ 2 * gtail |c 5 - c 4|)
    · exact ((hasInt_le a (c 4) (c 5)).mul ((c 5 - c 3) ^ 2)).congr (fun y => by split_ifs <;> ring) (by rw [abs_of_pos (by linarith)])
  have : 0 ≤ (L + l) ^ 2 - (L - c 1) ^ 2 := sub_nonneg.2 (by gcongr ?_ ^ 2 <;> linarith)
  have e : Real.exp (-L ^ 2 / 2) * ((L + l) * (L * 1 + l⁻¹ * Km g a a)) ≤ Real.exp (-L ^ 2 / 2) * (L + l) ^ 2 := by
    rw [sq (L + l), mul_one]; gcongr; rw [inv_mul_le_iff₀ hl]; /-> ⊢ Km g a a ≤ l * l -/ linarith [sq_nonneg l]
  grw [← e, ← gtail_le_Q (by linarith), ← gtail_le_Q (by linarith), ← gtail_le_Q (abs_pos.2 fun _ => by rcases hL with h | h <;> linarith)]
  --> ⊢ risk (rival g c a v) (a + L) ≤ gtail (L - c 0) * ((L + l) ^ 2 - (L - c 1) ^ 2) + gtail (L - c 2) * (L - c 1) ^ 2 + Real.exp (-L ^ 2 / 2) * ((L + l) * (L * 1 + l⁻¹ * Km g a a)) + gtail |L - c 4| * (c 5 - c 3) ^ 2
  simp only [mul_comm (gtail _)]
  --> ⊢ risk (rival g c a v) (a + L) ≤ ((L + l) ^ 2 - (L - c 1) ^ 2) * gtail (L - c 0) + (L - c 1) ^ 2 * gtail (L - c 2) + … + (c 5 - c 3) ^ 2 * gtail |L - c 4|
  refine (hasInt_risk_y (tame_rival hg ..) _).le (((((hasInt_le a _ L).mul _).add ((hasInt_le a _ L).mul _)).add
    (((((hasInt_phi.shift (-a)).mul L).add ((hasInt_Km_y hg a a).mul _)).mul _).mul _)).add i) fun y => ?_
  --> y : ℝ
  --> ⊢ phi (y - (a + L)) * (a + L - rival g c a v y) ^ 2 ≤ ((((L + l) ^ 2 - (L - c 1) ^ 2) * if y ≤ a + c 0 then phi (y - (a + L)) else 0) + (L - c 1) ^ 2 * if y ≤ a + c 2 then phi (y - (a + L)) else 0) + Real.exp (-L ^ 2 / 2) * ((L + l) * (L * phi (y + -a) + l⁻¹ * (phi (y - a) * max (a - g y) 0 ^ 2))) + phi (y - (a + L)) * (L - if y ≤ a + c 4 then c 3 else c 5) ^ 2
  rw [← sub_eq_add_neg]
  --> ⊢ … ≤ … + Real.exp (-L ^ 2 / 2) * ((L + l) * (L * phi (y - a) + …)) + …
  have e0 := le_max_right (a - g y) 0
  --> e0 : 0 ≤ max (a - g y) 0
  have key : (a + L - min (g y) v) ^ 2 ≤ (L + max (a - g y) 0) ^ 2 := by
    gcongr ?_ ^ 2 <;> rcases min_cases (g y) v with h | h <;> linarith [le_max_left (a - g y) 0]
  have el (h : a ≤ y) : max (a - g y) 0 ≤ l := max_le (by linarith [hs.g_mono h]) hl.le
  generalize max (a - g y) 0 = e at e0 key el
  --> e : ℝ;  e0 : 0 ≤ e;  key : (a + L - min (g y) v) ^ 2 ≤ (L + e) ^ 2;  el : a ≤ y → e ≤ l
  --> ⊢ … ≤ … + Real.exp (-L ^ 2 / 2) * ((L + l) * (L * phi (y - a) + l⁻¹ * (phi (y - a) * e ^ 2))) + …
  have : phi (y - (a + L)) * (a + L - min (g y) v) ^ 2 ≤ phi (y - (a + L)) * (L + l) ^ 2 +
      Real.exp (-L ^ 2 / 2) * ((L + l) * (L * phi (y - a) + l⁻¹ * (phi (y - a) * e ^ 2))) := by
    rcases le_total a y with h | h
    --> h : a ≤ y
    · exact le_add_of_le_of_nonneg (by grw [key, el h]) (by positivity)
    --> h : y ≤ a
    refine le_add_of_nonneg_of_le (by positivity) ?_
    --> ⊢ phi (y - (a + L)) * (a + L - min (g y) v) ^ 2 ≤ Real.exp (-L ^ 2 / 2) * ((L + l) * (L * phi (y - a) + l⁻¹ * (phi (y - a) * e ^ 2)))
    grw [key, ← sub_sub, phi_sub, mul_nonpos_of_nonpos_of_nonneg (sub_nonpos.2 h) L0, zero_sub, neg_div]
    --> ⊢ phi (y - a) * Real.exp (-(L ^ 2 / 2)) * (L + e) ^ 2 ≤ Real.exp (-(L ^ 2 / 2)) * …
    have := phi_pos (y - a)
    --> this : 0 < phi (y - a)
    field_simp; /-> ⊢ (L + e) ^ 2 * l ≤ (L + l) * (L * l + e ^ 2) -/ linear_combination L * sq_nonneg (l - e)
  have : 0 ≤ Real.exp (-L ^ 2 / 2) * ((L + l) * (L * phi (y - a) + l⁻¹ * (phi (y - a) * e ^ 2))) := by positivity
  have : 0 ≤ phi (y - (a + L)) * (L - c 3) ^ 2 := by positivity
  unfold rival; /-> ⊢ phi (y - (a + L)) * (a + L - if y ≤ a + c 0 then min (g y) v else if y ≤ a + c 2 then a + c 1 else if y ≤ a + c 4 then a + c 3 else a + c 5) ^ 2 ≤ … -/ split_ifs <;> linarith

/-! ### Integration -/

def damp (D : ℝ → ℝ) (a ξ : ℝ) : ℝ := max (D (ξ + a)) (if |ξ| ≤ 16 then 63 / 64 * D (ξ + a) else 0)

/-- It is enough to consider origins on a grid. -/
theorem interp {A B : ℝ} (hD : Tame D) (h : 0 ≤ ∫ x, pX x * D x) (h0 : A ≤ a) (h1 : a ≤ B) (h2 : B ≤ A + 1 / 4)
    (hA : ∫ x, pX x * damp D a (x - A) < 0) (hB : ∫ x, pX x * damp D a (x - B) < 0) : False := by
  obtain ⟨α, β, α0, β0, e1, e2⟩ := Icc_subset_segment (𝕜 := ℝ) ⟨h0, h1⟩
  --> α β : ℝ;  α0 : 0 ≤ α;  β0 : 0 ≤ β;  e1 : α + β = 1;  e2 : α • A + β • B = a
  have i (A) := ((hasInt (Tame.integrable_pX (F := fun x => damp D a (x - A)) (by unfold damp; fun_prop))).shift A).mul
    (Real.exp ((A ^ 2 - a ^ 2) / 32))
  --> i : ∀ (A : ℝ), HasInt (fun x => Real.exp ((A ^ 2 - a ^ 2) / 32) * (pX (x + A) * damp D a (x + A - A))) (Real.exp ((A ^ 2 - a ^ 2) / 32) * ∫ (x : ℝ), pX x * damp D a (x - A))
  refine (h.trans (((hasInt hD.integrable_pX).shift a).le (((i A).mul α).add ((i B).mul β)) fun ξ => ?_)).not_gt
    (convex_Iio 0 (mul_neg_of_pos_of_neg (Real.exp_pos _) hA) (mul_neg_of_pos_of_neg (Real.exp_pos _) hB) α0 β0 e1)
  --> ξ : ℝ
  --> ⊢ pX (ξ + a) * D (ξ + a) ≤ α * (Real.exp ((A ^ 2 - a ^ 2) / 32) * (pX (ξ + A) * damp D a (ξ + A - A))) + β * (Real.exp ((B ^ 2 - a ^ 2) / 32) * (pX (ξ + B) * damp D a (ξ + B - B)))
  have e (A) : Real.exp ((A ^ 2 - a ^ 2) / 32) * pX (ξ + A) = pX (ξ + a) * Real.exp ((a - A) * ξ / 16) := by
    rw [pX_eq_mul_exp (ξ + a), mul_left_comm, ← Real.exp_add]; congr 2; /-> ⊢ (A ^ 2 - a ^ 2) / 32 + ((ξ + a) ^ 2 - (ξ + A) ^ 2) / 32 = (a - A) * ξ / 16 -/ ring
  simp only [← mul_assoc (Real.exp _), e, add_sub_cancel_right, smul_eq_mul] at e2 ⊢
  --> e2 : α * A + β * B = a
  --> ⊢ pX (ξ + a) * D (ξ + a) ≤ α * (pX (ξ + a) * Real.exp ((a - A) * ξ / 16) * damp D a ξ) + β * (pX (ξ + a) * Real.exp ((a - B) * ξ / 16) * damp D a ξ)
  have z : α * ((a - A) * ξ / 16) + β * ((a - B) * ξ / 16) = 0 := by linear_combination a * ξ / 16 * e1 - ξ / 16 * e2
  have d (h : |ξ| ≤ 16) : |(a - A) * ξ / 16 - (a - B) * ξ / 16| ≤ 1 / 4 := by
    grw [← sub_div, ← sub_mul, abs_div, abs_mul, h, abs_of_nonneg (by linarith), Nat.abs_ofNat]; /-> ⊢ (a - A - (a - B)) * 16 / 16 ≤ 1 / 4 -/ linarith
  generalize (a - A) * ξ / 16 = x, (a - B) * ξ / 16 = y at z d
  --> x y : ℝ;  z : α * x + β * y = 0;  d : |ξ| ≤ 16 → |x - y| ≤ 1 / 4
  --> ⊢ pX (ξ + a) * D (ξ + a) ≤ α * (pX (ξ + a) * Real.exp x * damp D a ξ) + β * (pX (ξ + a) * Real.exp y * damp D a ξ)
  suffices D (ξ + a) ≤ (α * Real.exp x + β * Real.exp y) * damp D a ξ by linear_combination pX (ξ + a) * this
  have lo : 1 ≤ α * Real.exp x + β * Real.exp y := by grw [← Real.add_one_le_exp, ← Real.add_one_le_exp]; /-> ⊢ 1 ≤ α * (x + 1) + β * (y + 1) -/ linarith
  rcases le_total 0 (D (ξ + a)) with k | k
  --> k : 0 ≤ D (ξ + a)
  · grw [damp, ← le_max_left, ← lo, one_mul]
  --> k : D (ξ + a) ≤ 0
  grw [damp, ← le_max_right]
  --> ⊢ D (ξ + a) ≤ (α * Real.exp x + β * Real.exp y) * if |ξ| ≤ 16 then 63 / 64 * D (ξ + a) else 0
  split_ifs with hξ
  swap; /-> hξ : ¬|ξ| ≤ 16  ⊢ D (ξ + a) ≤ (α * Real.exp x + β * Real.exp y) * 0 -/ · rwa [mul_zero]
  --> hξ : |ξ| ≤ 16  ⊢ D (ξ + a) ≤ (α * Real.exp x + β * Real.exp y) * (63 / 64 * D (ξ + a))
  replace d := d hξ
  --> d : |x - y| ≤ 1 / 4
  have ex : x = β * (x - y) := by linear_combination z - x * e1
  have ey : y = -α * (x - y) := by linear_combination z - y * e1
  have hx := le_of_abs_le (Real.abs_exp_sub_one_sub_id_le (x := x) (by rw [ex]; grw [abs_mul, d, abs_of_nonneg β0]; /-> ⊢ β * (1 / 4) ≤ 1 -/ linarith))
  --> hx : Real.exp x - 1 - x ≤ x ^ 2
  have hy := le_of_abs_le (Real.abs_exp_sub_one_sub_id_le (x := y) (by rw [ey]; grw [abs_mul, d, abs_neg, abs_of_nonneg α0]; /-> ⊢ α * (1 / 4) ≤ 1 -/ linarith))
  --> hy : Real.exp y - 1 - y ≤ y ^ 2
  have d2 := sq_le_sq' (abs_le.1 d).1 (abs_le.1 d).2
  --> d2 : (x - y) ^ 2 ≤ (1 / 4) ^ 2
  have := neg_nonneg.2 k
  --> this : 0 ≤ -D (ξ + a)
  linear_combination 63 / 64 * -D (ξ + a) * (α * hx + β * hy + (1 + x + y) * z + (1 - x * y) * e1 + (d2 + sq_nonneg (x + y)) / 4) + k / 4096

def X (n : ℕ) : ℝ := n / 32 - 256
def P (n : ℕ) : ℝ := Real.exp (-X n ^ 2 / 32)

theorem cell_le {n : ℕ} (h0 : X n ≤ y) (h1 : y ≤ X (n + 1)) (u : ℝ) : Real.exp (-y ^ 2 / 32) * max u (63 / 64 * u) ≤
    u * if u < 0 then 63 / 64 * min (P n) (P (n + 1)) else max (P n) (P (n + 1)) := by
  obtain ⟨lo, hi⟩ : Real.exp (-y ^ 2 / 32) ∈ uIcc (P n) (P (n + 1)) := by
    simp only [mem_uIcc, P, Real.exp_le_exp]
    --> ⊢ -X n ^ 2 / 32 ≤ -y ^ 2 / 32 ∧ -y ^ 2 / 32 ≤ -X (n + 1) ^ 2 / 32 ∨ -X (n + 1) ^ 2 / 32 ≤ -y ^ 2 / 32 ∧ -y ^ 2 / 32 ≤ -X n ^ 2 / 32
    rcases le_or_gt 8192 n with h | h
    --> h : 8192 ≤ n
    · have : 0 ≤ X n := by rw [X]; rify at h; /-> h : 8192 ≤ ↑n  ⊢ 0 ≤ ↑n / 32 - 256 -/ linarith
      right; /-> ⊢ -X (n + 1) ^ 2 / 32 ≤ -y ^ 2 / 32 ∧ -y ^ 2 / 32 ≤ -X n ^ 2 / 32 -/ constructor <;> nlinarith
    --> h : n < 8192
    · have : X (n + 1) ≤ 0 := by rw [X]; /-> ⊢ ↑(n + 1) / 32 - 256 ≤ 0 -/ linarith [show ((n + 1 : ℕ) : ℝ) ≤ 8192 from mod_cast h]
      left; /-> ⊢ -X n ^ 2 / 32 ≤ -y ^ 2 / 32 ∧ -y ^ 2 / 32 ≤ -X (n + 1) ^ 2 / 32 -/ constructor <;> nlinarith
  split_ifs with h
  --> h : u < 0  ⊢ Real.exp (-y ^ 2 / 32) * max u (63 / 64 * u) ≤ u * (63 / 64 * min (P n) (P (n + 1)))
  · rw [max_eq_right (by linarith)]; /-> ⊢ Real.exp (-y ^ 2 / 32) * (63 / 64 * u) ≤ u * (63 / 64 * min (P n) (P (n + 1))) -/ linarith [mul_le_mul_of_nonpos_left lo h.le]
  --> h : ¬u < 0  ⊢ Real.exp (-y ^ 2 / 32) * max u (63 / 64 * u) ≤ u * max (P n) (P (n + 1))
  · rw [max_eq_left (by linarith)]; /-> ⊢ Real.exp (-y ^ 2 / 32) * u ≤ u * max (P n) (P (n + 1)) -/ linarith [mul_le_mul_of_nonneg_left hi (not_lt.1 h)]

theorem integral_neg_of {A n : ℕ} {l r : ℝ} (hD : Tame D) (hl : 0 ≤ l) (hr : 0 ≤ r) (hA : 0 ≤ X (A + n))
    (h : ∑ e ∈ Finset.range n, c e * (if c e < 0 then 63 / 64 * min (P (A + e)) (P (A + e + 1)) else max (P (A + e)) (P (A + e + 1))) +
      324 * (l + P (A + n) * (r + 32768)) < 0)
    (h1 : ∀ x < X A, D x ≤ l) (h2 : ∀ e < n, ∀ x, X (A + e) < x → x < X (A + e + 1) → D x - l ≤ max (c e) (63 / 64 * c e))
    (h3 : ∀ x, D x ≤ r + 2048 * (x - X (A + n)) ^ 2) : ∫ x, pX x * D x < 0 := by
  have i : HasInt (fun x => pX x * (D x - l)) _ := ((hasInt hD.integrable_pX).sub (hasInt_pX.mul l)).congr (fun x => by ring) rfl
  --> i : HasInt (fun x => pX x * (D x - l)) ((∫ (x : ℝ), pX x * D x) - l * 1)
  have k1 (m) (hm : m ≤ n) : ∫ x in Iic (X (A + m)), pX x * (D x - l) ≤ (∑ e ∈ Finset.range m, c e *
      if c e < 0 then 63 / 64 * min (P (A + e)) (P (A + e + 1)) else max (P (A + e)) (P (A + e + 1))) / (4 * √(2 * Real.pi)) / 32 := by
    induction m with
    | zero =>
      --> hm : 0 ≤ n
      --> ⊢ ∫ (x : ℝ) in Iic (X (A + 0)), pX x * (D x - l) ≤ (∑ e ∈ Finset.range 0, …) / (4 * √(2 * Real.pi)) / 32
      simpa [integral_Iic_eq_integral_Iio] using setIntegral_nonpos (measurableSet_Iio (a := X A)) fun x hx =>
        mul_nonpos_of_nonneg_of_nonpos (pX_nonneg x) (sub_nonpos.2 (h1 x hx))
    | succ m ih =>
      --> ih : m ≤ n → ∫ (x : ℝ) in Iic (X (A + m)), pX x * (D x - l) ≤ (∑ e ∈ Finset.range m, c e * if c e < 0 then 63 / 64 * min (P (A + e)) (P (A + e + 1)) else max (P (A + e)) (P (A + e + 1))) / (4 * √(2 * Real.pi)) / 32
      --> hm : m + 1 ≤ n
      --> ⊢ ∫ (x : ℝ) in Iic (X (A + (m + 1))), pX x * (D x - l) ≤ (∑ e ∈ Finset.range (m + 1), …) / (4 * √(2 * Real.pi)) / 32
      have e : X (A + m + 1) - X (A + m) = 1 / 32 := by simp [X]; /-> ⊢ (↑A + ↑m + 1) / 32 - (↑A + ↑m) / 32 = 32⁻¹ -/ ring
      grw [Finset.sum_range_succ, add_div, add_div, ← ih (by omega), ← sub_le_iff_le_add', ← add_assoc,
        intervalIntegral.integral_Iic_sub_Iic i.1.integrableOn i.1.integrableOn, ← one_div_mul_eq_div 32, ← e, ← smul_eq_mul,
        ← intervalIntegral.integral_const]
      --> ⊢ ∫ (x : ℝ) in X (A + m)..X (A + m + 1), pX x * (D x - l) ≤ ∫ (x : ℝ) in X (A + m)..X (A + m + 1), (c m * if c m < 0 then 63 / 64 * min (P (A + m)) (P (A + m + 1)) else max (P (A + m)) (P (A + m + 1))) / (4 * √(2 * Real.pi))
      refine intervalIntegral.integral_mono_on_of_le_Ioo (by linarith) i.1.intervalIntegrable intervalIntegrable_const fun x hx => ?_
      --> x : ℝ;  hx : x ∈ Ioo (X (A + m)) (X (A + m + 1))  ⊢ pX x * (D x - l) ≤ …
      grw [h2 m hm x hx.1 hx.2, pX_eq, div_mul_eq_mul_div, cell_le hx.1.le hx.2.le]
  replace k1 := k1 n le_rfl
  --> k1 : ∫ (x : ℝ) in Iic (X (A + n)), pX x * (D x - l) ≤ (∑ e ∈ Finset.range n, …) / (4 * √(2 * Real.pi)) / 32
  generalize Finset.sum (M := ℝ) (.range n) _ = S at h k1
  --> S : ℝ;  h : S + 324 * (l + P (A + n) * (r + 32768)) < 0
  --> k1 : ∫ (x : ℝ) in Iic (X (A + n)), pX x * (D x - l) ≤ S / (4 * √(2 * Real.pi)) / 32
  rw [P] at h; generalize X (A + n) = R at *
  --> R : ℝ;  hA : 0 ≤ R;  h3 : ∀ (x : ℝ), D x ≤ r + 2048 * (x - R) ^ 2
  --> h : S + 324 * (l + Real.exp (-R ^ 2 / 32) * (r + 32768)) < 0
  --> k1 : ∫ (x : ℝ) in Iic R, pX x * (D x - l) ≤ S / (4 * √(2 * Real.pi)) / 32
  have j := (HasInt.shift ⟨Tame.integrable_pX (by fun_prop), integral_pX_quad r 0 2048⟩ (-R)).mul (Real.exp (-R ^ 2 / 32))
  --> j : HasInt (fun x => Real.exp (-R ^ 2 / 32) * (pX (x + -R) * (r + 0 * (x + -R) + 2048 * (x + -R) ^ 2))) (Real.exp (-R ^ 2 / 32) * (r + 16 * 2048))
  simp only [zero_mul, add_zero, ← sub_eq_add_neg] at j
  --> j : HasInt (fun x => Real.exp (-R ^ 2 / 32) * (pX (x - R) * (r + 2048 * (x - R) ^ 2))) …
  have k2 := (setIntegral_mono_on i.1.integrableOn j.1.integrableOn (measurableSet_Ioi (a := R)) fun x (hx : R < x) => by
    --> x : ℝ;  hx : R < x
    --> ⊢ pX x * (D x - l) ≤ Real.exp (-R ^ 2 / 32) * (pX (x - R) * (r + 2048 * (x - R) ^ 2))
    grw [sub_le_self _ hl, h3, ← mul_assoc, pX_eq_mul_exp (x - R) x, mul_comm (pX _)]
    --> ⊢ Real.exp (((x - R) ^ 2 - x ^ 2) / 32) * pX (x - R) * (r + 2048 * (x - R) ^ 2) ≤ Real.exp (-R ^ 2 / 32) * pX (x - R) * (r + 2048 * (x - R) ^ 2)
    gcongr Real.exp ?_ * _ * _; linear_combination R / 16 * hx.le).trans (setIntegral_le_integral j.1 (.of_forall fun x => by positivity))
  --> k2 : ∫ (x : ℝ) in Ioi R, pX x * (D x - l) ≤ ∫ (x : ℝ), Real.exp (-R ^ 2 / 32) * (pX (x - R) * (r + 2048 * (x - R) ^ 2))
  have k3 : S / (4 * √(2 * Real.pi)) < -(32 * (l + Real.exp (-R ^ 2 / 32) * (r + 32768))) := by
    rw [div_lt_iff₀ (by positivity), neg_mul]
    --> ⊢ S < -(32 * (l + Real.exp (-R ^ 2 / 32) * (r + 32768)) * (4 * √(2 * Real.pi)))
    grw [show √(2 * Real.pi) ≤ 324 / 128 from Real.sqrt_le_iff.2 ⟨by norm_num, by linarith [Real.pi_lt_d2]⟩]; /-> ⊢ S < -(32 * (l + Real.exp (-R ^ 2 / 32) * (r + 32768)) * (4 * (324 / 128))) -/ linarith
  linarith [i.2, j.2, intervalIntegral.integral_Iic_add_Ioi (b := R) i.1.integrableOn i.1.integrableOn]

theorem exists_loss {g' : ℝ → ℝ} (hs : Sol f g) (hg : Tame g') : ∃ D : ℝ → ℝ, Tame D ∧ 0 ≤ ∫ x, pX x * D x ∧
    ∀ x u, D x ≤ 16384 * ((u - x) ^ 2 / 16 + risk g' u - V f g x) := by
  obtain ⟨f', -, hl, hb⟩ := exists_best hg
  --> f' : ℝ → ℝ;  hl : Lin f';  hb : ∀ (x : ℝ), IsBest g' x (f' x)
  have := hl.tame; have := hs.f_lin.tame; have := hs.g_lin.tame
  --> this✝¹ : Tame f';  this✝ : Tame f;  this : Tame g
  have T : Tame fun x => (f' x - x) ^ 2 / 16 + risk g' (f' x) - V f g x := by unfold V; /-> ⊢ Tame fun x => (f' x - x) ^ 2 / 16 + risk g' (f' x) - ((f x - x) ^ 2 / 16 + risk g (f x)) -/ fun_prop
  refine ⟨_, (tame_const 16384).mul T, ?_, fun x u => by linarith [hb x u]⟩
  --> ⊢ 0 ≤ ∫ (x : ℝ), pX x * (16384 * ((f' x - x) ^ 2 / 16 + risk g' (f' x) - V f g x))
  simp only [mul_left_comm (pX _), integral_const_mul]
  --> ⊢ 0 ≤ 16384 * ∫ (a : ℝ), pX a * ((f' a - a) ^ 2 / 16 + risk g' (f' a) - V f g a)
  linarith [surgery hs hg (hasInt T.integrable_pX) fun x => ⟨f' x, by linarith⟩]

/-! ### Anchors -/

theorem exists_anchor (hs : Sol f g) (h0 : b ≤ f b) (h1 : f (b + 1) ≤ b + 1) : ∃ a, Anchor g a ∧ b ≤ a ∧ a ≤ b + 1 := by
  have hb : b ∈ {x | x ≤ b + 1 ∧ x ≤ f x} := ⟨by linarith, h0⟩
  obtain ⟨a, k1, k2⟩ := Real.exists_isLUB ⟨b, hb⟩ ⟨b + 1, fun _ h => h.1⟩
  --> a : ℝ;  k1 : a ∈ upperBounds {x | x ≤ b + 1 ∧ x ≤ f x}
  --> k2 : a ∈ lowerBounds (upperBounds {x | x ≤ b + 1 ∧ x ≤ f x})
  have a1 : a ≤ b + 1 := k2 fun _ h => h.1
  have a2 : a ≤ f a := k2 fun _ h => h.2.trans (hs.f_mono (k1 h))
  have := hs.isBest a
  --> this : IsBest g a (f a)
  rw [(k1 ⟨(hs.f_mono a1).trans h1, hs.f_mono a2⟩).antisymm a2] at this
  --> this : IsBest g a a
  exact ⟨a, this, k1 hb, a1⟩

theorem next_of (hs : Sol f g) (ha : Anchor g a) (hw : Anchor g w) (hb : IsBest g (a + top f a) b) (h : |b - w| ≤ 1)
    (h1 : a + 3 < b) (h2 : top f a < 16) (h3 : b < a + top f a + 15) : Next f g a (w - a) := by
  rw [abs_le] at h
  --> h : -1 ≤ b - w ∧ b - w ≤ 1
  obtain ⟨v, v1, v2⟩ := hs.exists_left (a + top f a)
  --> v : ℝ;  v1 : IsBest g (a + top f a) v;  v2 : ∀ (c : ℝ), v ≤ c ↔ ∀ x < a + top f a, f x ≤ c
  have k1 := hw.mirror.top_le_of_isBest hs.mirror v1.mirror (by linarith [(v2 _).2 fun _ => ha.before hs])
  --> k1 : -w + top (mir f) (-w) ≤ -(a + top f a)
  have k2 : w - (a + top f a) ≤ top (mir f) (-w) := le_top_of_forall (by linarith) fun ξ _ => by
    --> ξ : ℝ;  x✝ : ξ < w - (a + top f a)  ⊢ mir f (-w + ξ) ≤ -w + 1
    rw [mir]; /-> ⊢ -f (-(-w + ξ)) ≤ -w + 1 -/ linarith [hb.mono (hs.isBest (-(-w + ξ))) (by linarith)]
  refine ⟨?_, by linarith, h2, ?_, ?_⟩ <;> rw [add_sub_cancel] <;> first | exact hw | linarith

end

end W.Sg

end

section -- Final.L.Sg.Test




/-! What `sg_wall` and `sg_test` prove. -/

namespace W.Sg

open Numerics Dee

theorem of_ite {p : Prop} [Decidable p] (h : (if p then 1 else 0 : ℕ) = 1) : p :=
  of_not_not fun k => zero_ne_one ((if_neg k).symm.trans h)

variable {f g : ℝ → ℝ} {a b t u v v' w w' x z : ℝ} {i j k l kap p : ℕ}

theorem cut_eq (x : ℝ) : sg_cut x = x := add_sub_cancel_right ..
theorem min_eq (x z : ℝ) : sg_min x z = min x z := (min_def_lt ..).symm
theorem cast_sq (n : ℕ) : (sg_sq n : ℝ) = n ^ 2 := by rw [sg_sq, Nat.cast_mul, sq]
theorem le_sub (i j : ℕ) : (i : ℝ) - j ≤ (i - j : ℕ) := Tab.cast_sub .. ▸ le_max_left ..
theorem sub_le (h0 : 0 ≤ z) (h : i - j ≤ z) : (i - j : ℕ) ≤ z := Tab.cast_sub .. ▸ max_le h h0

theorem near_le (h0 : i - j ≤ z) (h1 : k - l ≤ -z) : sg_sq (max (i - j) (k - l)) ≤ z ^ 2 := by
  grw [cast_sq, Nat.cast_max, sub_le (abs_nonneg z) (h0.trans (le_abs_self z)), sub_le (abs_nonneg z) (h1.trans (neg_le_abs z)),
    max_self, sq_abs]

theorem le_far (h0 : z ≤ i - j) (h1 : -z ≤ k - l) : z ^ 2 ≤ sg_sq (max (i - j) (k - l)) := by
  rw [cast_sq, ← sq_abs, Nat.cast_max]; gcongr
  --> ⊢ |z| ≤ max ↑(i - j) ↑(k - l)
  exact max_le_max (h0.trans (le_sub ..)) (h1.trans (le_sub ..))

theorem cast_dist (i j : ℕ) : (sg_sq (sg_dist i j) : ℝ) = (i - j) ^ 2 :=
  (near_le le_rfl (neg_sub ..).ge).antisymm (le_far le_rfl (neg_sub ..).le)

theorem le_ceil (h : sg_ceil x < 68719476736) : x ≤ sg_ceil x := by
  rw [sg_ceil] at h ⊢; split_ifs at h ⊢
  --> h✝ : x < 68719476736;  h : tb_floor x + 1 < 68719476736  ⊢ x ≤ ↑(tb_floor x + 1)
  exacts [mod_cast (Tab.lt_floor (by linarith)).le, absurd h (lt_irrefl _)]

theorem le_kap (h : 16384 * x ≤ i) (k : 0 < sg_kap i) : x ≤ Real.exp (-(sg_kap i / 32)) := by
  rw [sg_kap] at k ⊢; split_ifs at k ⊢ with e
  swap; /-> e : ¬i < 16384;  k : 0 < 0  ⊢ x ≤ Real.exp (-(↑0 / 32)) -/ · omega
  --> e : i < 16384;  k : 0 < sg_kapT i  ⊢ x ≤ Real.exp (-(↑(sg_kapT i) / 32))
  have : 0 ≤ Real.log (16384 / (i + 1 : ℕ)) := Real.log_nonneg ((one_le_div (by positivity)).2 (mod_cast e))
  grw [sg_kapT, Tab.floor_le le_rfl (by positivity), mul_div_cancel_left₀ _ (by norm_num), Real.exp_neg,
    Real.exp_log (by positivity), inv_div]
  --> ⊢ x ≤ ↑(i + 1) / 16384
  push_cast; /-> ⊢ x ≤ (↑i + 1) / 16384 -/ linarith

theorem wall (hs : Sol f g) (hv : 0 < i → i ≤ 32 * (v' - v)) (hw : 32 * (w' - w) ≤ j)
    (hK : 0 < k → Kp g w v ≤ Real.exp (-(k / 32))) : sg_wall i j k ≤ 16384 * Km g w' v' := by
  have := Km_nonneg g w' v'
  --> this : 0 ≤ Km g w' v'
  rcases i.eq_zero_or_pos with rfl | hi
  --> hv : 0 < 0 → ↑0 ≤ 32 * (v' - v)  ⊢ ↑(sg_wall 0 j k) ≤ 16384 * Km g w' v'
  · simpa [sg_wall]
  --> hi : i > 0
  rw [sg_wall]; split_ifs with h
  --> h : k = 0 ∨ 896 < j ∨ 896 < i ∨ k + sg_lg i < 222  ⊢ ↑0 ≤ 16384 * Km g w' v'
  · simpa
  --> h : ¬(k = 0 ∨ 896 < j ∨ 896 < i ∨ k + sg_lg i < 222)
  --> ⊢ ↑(i * i * tb_wall (2 * j) (min (k + sg_lg i - 222) 10560) / 268435456) ≤ 16384 * Km g w' v'
  grw [Nat.cast_div_le, ← Tab.wall (A := i / 32) (w := w) (v := v) hs.g_lin.tame hs.g_mono (2 * j) (min (k + sg_lg i - 222) 10560)
    (by positivity) (by linarith [hv hi]) (by push_cast; /-> ⊢ w' - w ≤ 2 * ↑j / 64 -/ linarith)]
  --> ⊢ ↑(i * i * …) / ↑268435456 ≤ 16384 * ((↑i / 32) ^ 2 * (↑(tb_wall (2 * j) (min (k + sg_lg i - 222) 10560)) / 2 ^ 32))
  · push_cast; /-> ⊢ ↑i * ↑i * … / 268435456 ≤ 16384 * ((↑i / 32) ^ 2 * (↑(tb_wall (2 * j) (min (k + sg_lg i - 222) 10560)) / 2 ^ 32)) -/ linarith
  --> ⊢ Kp g w v ≤ (↑i / 32) ^ 2 * Real.exp (-(↑(min (k + sg_lg i - 222) 10560) / 32))
  grw [hK (by omega), min_le_left, Nat.cast_sub (by omega), Nat.cast_add, sg_lg, max_eq_left hi, Tab.floor_le le_rfl (by positivity),
    ← Real.exp_log (x := (i / 32) ^ 2) (by positivity), ← Real.exp_add, Real.exp_le_exp, Real.log_pow,
    Real.log_div (by positivity) (by norm_num), show Real.log 32 = Real.log (2 ^ 5) by norm_num, Real.log_pow]
  --> ⊢ -(↑k / 32) ≤ ↑2 * (Real.log ↑i - ↑5 * Real.log 2) + -((↑k + 64 * Real.log ↑i - ↑222) / 32)
  push_cast; /-> ⊢ -(↑k / 32) ≤ 2 * (Real.log ↑i - 5 * Real.log 2) + -((↑k + 64 * Real.log ↑i - 222) / 32) -/ linarith [Real.log_two_lt_d9]

structure Land (g : ℝ → ℝ) (t b : ℝ) (kap p : ℕ) : Prop where
  best : IsBest g t b
  kp : 0 < kap → Kp g b b ≤ Real.exp (-(kap / 32))
  post : 0 < p → Pf.Post g t b (Pf.prof (p - 1))

theorem Land.wall (L : Land g t b kap p) (hs : Sol f g) (h0 : i ≤ 32 * (u - b)) (h1 : 32 * (u - b) ≤ j) :
    sg_wall i j kap ≤ 16384 * risk g u := by
  linarith [Sg.wall hs (fun _ => h0) h1 L.kp, risk_split hs.g_lin.tame u, Kp_nonneg g u u]

theorem Land.psi (L : Land g t b kap p) (hs : Sol f g) (h0 : i ≤ 32 * (u - b)) (h1 : 32 * (u - b) ≤ j) :
    sg_psi p i j ≤ 16384 * ((u - t) ^ 2 / 16 + risk g u - V f g t) := by
  rw [sg_psi, L.best.V_eq hs]; split_ifs with h
  --> h : 0 < p ∧ j < 97
  --> ⊢ ↑(min (pf_psi (p - 1) i) (pf_psi (p - 1) j)) ≤ 16384 * ((u - t) ^ 2 / 16 + risk g u - ((b - t) ^ 2 / 16 + risk g b))
  · have := (L.post h.1).psi i j u h.2 (by linarith) (by linarith)
    --> this : (b - t) ^ 2 / 16 + risk g b + ↑(min ((Pf.prof (p - 1)).psi i) ((Pf.prof (p - 1)).psi j)) / 16384 ≤ (u - t) ^ 2 / 16 + risk g u
    dsimp only [Pf.prof] at this; /-> this : (b - t) ^ 2 / 16 + risk g b + ↑(min (pf_psi (p - 1) i) (pf_psi (p - 1) j)) / 16384 ≤ (u - t) ^ 2 / 16 + risk g u -/ linarith
  --> h : ¬(0 < p ∧ j < 97)  ⊢ ↑0 ≤ 16384 * ((u - t) ^ 2 / 16 + risk g u - ((b - t) ^ 2 / 16 + risk g b))
  · push_cast; /-> ⊢ 0 ≤ 16384 * ((u - t) ^ 2 / 16 + risk g u - ((b - t) ^ 2 / 16 + risk g b)) -/ linarith [L.best u]

theorem bracket (c : ℕ → ℝ) (h : c 0 ≤ z) (N : ℕ) : c N ≤ z ∨ ∃ k < N, c k ≤ z ∧ z ≤ c (k + 1) := by
  induction N with
  --> ⊢ c 0 ≤ z ∨ ∃ k < 0, c k ≤ z ∧ z ≤ c (k + 1)
  | zero => exact .inl h
  | succ N ih =>
    --> ih : c N ≤ z ∨ ∃ k < N, c k ≤ z ∧ z ≤ c (k + 1)
    --> ⊢ c (N + 1) ≤ z ∨ ∃ k < N + 1, c k ≤ z ∧ z ≤ c (k + 1)
    rcases ih with h | ⟨k, h, e⟩
    --> h : c N ≤ z
    exacts [(le_total ..).imp_right fun k => ⟨N, N.lt_succ_self, h, k⟩, .inr ⟨k, Nat.lt_succ_of_lt h, e⟩]

theorem dam_eq (c : ℕ) (u : ℝ) : sg_dam c u = dam (sg_at · c) u := by simp only [sg_dam, sg_Q, cut_eq, dam, Q]
theorem own_eq (c : ℕ) (u H : ℝ) : sg_own c u H = own (sg_at · c) u H := by simp only [sg_own, sg_Q, cut_eq, own, Q]
theorem p_eq (n : ℕ) : sg_p n = P n := by rw [sg_p, cut_eq, P, X]

theorem shape (h : sg_shape i = 1) : Shape (sg_at · i) := by
  simp (disch := norm_num) only [Shape, sg_at, show (5 / 2 : ℝ) = 80 / 32 by norm_num, div_le_div_iff_of_pos_right,
    div_lt_div_iff_of_pos_right]
  --> ⊢ 80 ≤ ↑(sg_par 0 i) ∧ 80 ≤ ↑(sg_par 1 i) ∧ ↑(sg_par 0 i) ≤ ↑(sg_par 2 i) ∧ ↑(sg_par 1 i) ≤ ↑(sg_par 3 i) ∧ ↑(sg_par 2 i) < ↑(sg_par 3 i) ∧ ↑(sg_par 3 i) < ↑(sg_par 4 i) ∧ ↑(sg_par 4 i) < ↑(sg_par 5 i)
  exact_mod_cast of_ite h

attribute [local irreducible] tb_floor sg_ceil sg_dam sg_own sg_wall sg_stay risk Kp in
theorem test {c A0 A1 j0 j1 m0 m1 b0 b1 H D F : ℕ} {gap K : ℝ} (a v : ℝ) (hs : Sol f g) (L : Land g t b kap p)
    (h : sg_test c A0 A1 j0 j1 m0 m1 b0 b1 H D F kap p gap K = 1)
    (box : A0 ≤ 32 * a + 8192 ∧ 32 * a + 8192 ≤ A1 ∧ m0 ≤ 32 * (t - a) + 512 ∧ 32 * (t - a) + 512 ≤ m1 ∧ b0 ≤ 32 * (b - a) ∧
      32 * (b - a) ≤ b1 ∧ 16384 * risk g a ≤ H ∧ 16384 * ((t - a) ^ 2 / 16 + risk g a - V f g t) ≤ D ∧
      1024 * (t - a) ^ 2 + H - 16384 * V f g t ≤ F ∧ a ≤ v ∧ v ≤ a + 1 ∧ K ≤ 16384 * Kp g a v ∧ 0 ≤ gap)
    (hl : ∀ x, 32 * (x - a) + 512 < j0 → f x ≤ a + -gap)
    (hi : ∀ (j : ℕ), ∀ x < t, j < 32 * (x - a) + 512 → 32 * (x - a) + 511 < j → f x ≤ v ∧ (j1 ≤ j → K ≤ 16384 * Kp g (f x) v) ∧
      sg_Vin c j ≤ 16384 * V f g x ∧ ∃ u ≤ 1, f x ≤ a + u ∧ (u = -gap ∧ sg_stay c j = 0 ∨ sg_stay c j = 16384 * sg_dam c u)) :
    False := by
  obtain ⟨hA0, hA1, hm0, hm1, hb0, hb1, hH, hD, hF, v0, v1, hK, gap0⟩ := box
  --> hA0 : ↑A0 ≤ 32 * a + 8192;  hA1 : 32 * a + 8192 ≤ ↑A1;  hm0 : ↑m0 ≤ 32 * (t - a) + 512
  --> hm1 : 32 * (t - a) + 512 ≤ ↑m1;  hb0 : ↑b0 ≤ 32 * (b - a);  hb1 : 32 * (b - a) ≤ ↑b1
  --> hH : 16384 * risk g a ≤ ↑H;  hD : 16384 * ((t - a) ^ 2 / 16 + risk g a - V f g t) ≤ ↑D
  --> hF : 1024 * (t - a) ^ 2 + ↑H - 16384 * V f g t ≤ ↑F;  v0 : a ≤ v;  v1 : v ≤ a + 1
  --> hK : K ≤ 16384 * Kp g a v;  gap0 : 0 ≤ gap
  delta sg_test at h
  extract_lets n N d0 M1 M2 gain left right pos ab ps lo move inner outer cell total at h
  --> n N d0 M1 M2 gain : ℕ;  left : ℝ;  right : ℕ;  pos ab ps lo move : ℕ → ℕ
  --> inner outer cell total : ℕ → ℝ
  --> h : (if j0 + n ≤ 1024 ∧ 512 ≤ A0 ∧ 8704 ≤ A0 + j0 + n ∧ sg_shape c = 1 ∧ d0 + M1 + M2 < 68719476736 ∧ ∀ e < (A1 - A0 - 1) / 8 + 2, total (min (A0 + 8 * e) A1 + j0 - 512) < 0 then 1 else 0) = 1
  obtain ⟨c1, c2, c3, hc, c4, h⟩ := of_ite h
  --> c1 : j0 + n ≤ 1024;  c2 : 512 ≤ A0;  c3 : 8704 ≤ A0 + j0 + n;  hc : sg_shape c = 1
  --> c4 : d0 + M1 + M2 < 68719476736
  --> h : ∀ e < (A1 - A0 - 1) / 8 + 2, total (min (A0 + 8 * e) A1 + j0 - 512) < 0
  replace hc := shape hc
  --> hc : Shape fun x => sg_at x c
  have hg := hs.g_lin.tame
  --> hg : Tame g
  obtain ⟨E, hE, E0, E1⟩ := exists_loss hs (tame_rival hg (sg_at · c) a v)
  --> E : ℝ → ℝ;  hE : Tame E;  E0 : 0 ≤ ∫ (x : ℝ), pX x * E x
  --> E1 : ∀ (x u : ℝ), E x ≤ 16384 * ((u - x) ^ 2 / 16 + risk (rival g (fun x => sg_at x c) a v) u - V f g x)
  have left0 : 0 ≤ left := mul_nonneg (by norm_num) (dam_eq .. ▸ dam_nonneg hc (by linarith only [gap0]))
  have stay (x) {w u} (h1 : w ≤ v) (h2 : w ≤ a + u) (h3 : u ≤ 1) :
      E x ≤ 16384 * ((w - x) ^ 2 / 16 + risk g w - Kp g w v + sg_dam c u - V f g x) := by
    rw [dam_eq]; /-> ⊢ E x ≤ 16384 * ((w - x) ^ 2 / 16 + risk g w - Kp g w v + dam (fun x => sg_at x c) u - V f g x) -/ linarith only [E1 x w, risk_stay hg hc h1 h2 h3]
  have back (x) : E x + gain ≤ 16384 * ((a - x) ^ 2 / 16 + risk g a - V f g x) + d0 := by
    have h1 : _ ≤ (d0 : ℝ) := le_ceil (by change d0 < _; /-> ⊢ d0 < 68719476736 -/ omega)
    --> h1 : 16384 * sg_dam c 0 ≤ ↑d0
    have h2 : (gain : ℝ) ≤ _ := Tab.floor_le hK (by linarith only [Kp_nonneg g a v])
    --> h2 : ↑gain ≤ 16384 * Kp g a v
    linarith only [stay x v0 (add_zero a).ge zero_le_one, h1, h2]
  have go {j : ℕ} {x} (x0 : j < 32 * (x - a) + 512) (x1 : 32 * (x - a) + 511 < j) : E x + 16384 * V f g x ≤ move j := by
    have key (k) (hk : k = 3 ∨ k = 5) {M : ℕ} (hM : 16384 * sg_own c (sg_at k c) ((H + 1 : ℕ) / 16384) ≤ M) :
        E x + 16384 * V f g x ≤ (sg_far j (sg_par k c + 512) + M : ℕ) := by
      grw [Nat.cast_add, sg_far, ← le_far (z := 32 * (x - a) - sg_par k c), ← hM, own_eq,
        ← risk_own hs hc v0 v1 _ (hk.imp (· ▸ rfl) (· ▸ rfl)), E1 x (a + sg_at k c), sg_at]
      --> ⊢ 16384 * ((a + ↑(sg_par k c) / 32 - x) ^ 2 / 16 + risk (rival g (fun x => sg_at x c) a v) (a + ↑(sg_par k c) / 32) - V f g x) + 16384 * V f g x ≤ (32 * (x - a) - ↑(sg_par k c)) ^ 2 + 16384 * risk (rival g (fun x => sg_at x c) a v) (a + ↑(sg_par k c) / 32)
      all_goals push_cast; linarith only [x0, x1, hH]
    exact Nat.cast_min (α := ℝ) .. ▸ le_min (key 3 (.inl rfl) (le_ceil (by change M1 < _; /-> ⊢ M1 < 68719476736 -/ omega)))
      (key 5 (.inr rfl) (le_ceil (by change M2 < _; /-> ⊢ M2 < 68719476736 -/ omega)))
  have hin {j : ℕ} {x} (x0 : j < 32 * (x - a) + 512) (x1 : 32 * (x - a) + 511 < j) (xt : x < t) : E x - left ≤ inner j := by
    obtain ⟨h1, h2, h3, u, h4, h5, h6⟩ := hi j x xt x0 x1
    --> h1 : f x ≤ v;  h2 : j1 ≤ j → K ≤ 16384 * Kp g (f x) v;  h3 : ↑(sg_Vin c j) ≤ 16384 * V f g x;  u : ℝ
    --> h4 : u ≤ 1;  h5 : f x ≤ a + u;  h6 : u = -gap ∧ sg_stay c j = 0 ∨ sg_stay c j = 16384 * sg_dam c u
    refine (le_min ?_ (by linarith only [go x0 x1, h3, left0])).trans (min_eq ..).ge
    --> ⊢ E x - left ≤ sg_stay c j - if j1 ≤ j then K else 0
    have k : (if j1 ≤ j then K else 0) ≤ 16384 * Kp g (f x) v := by
      split_ifs with k; /-> k : j1 ≤ j  ⊢ K ≤ 16384 * Kp g (f x) v -/ exacts [h2 k, by linarith only [Kp_nonneg g (f x) v]]
    have := stay x h1 h5 h4
    --> this : E x ≤ 16384 * ((f x - x) ^ 2 / 16 + risk g (f x) - Kp g (f x) v + sg_dam c u - V f g x)
    rcases h6 with ⟨rfl, e⟩ | e <;> dsimp only [V, left] at this left0 ⊢ <;> linarith only [this, k, e, left0]
  have hout {j : ℕ} {x} (x0 : j < 32 * (x - a) + 512) (x1 : 32 * (x - a) + 511 < j) (xt : t ≤ x) : E x - left ≤ outer j := by
    obtain ⟨u, hu, bu⟩ := hs.exists_right x
    --> u : ℝ;  hu : IsBest g x u;  bu : ∀ (c : ℝ), c ≤ u ↔ ∀ (x_1 : ℝ), x < x_1 → c ≤ f x_1
    replace bu := (bu b).2 fun y h => L.best.mono (hs.isBest y) (xt.trans_lt h)
    --> bu : b ≤ u
    replace hu := hu.V_eq hs
    --> hu : V f g x = (u - x) ^ 2 / 16 + risk g u
    have u0 : 0 ≤ 32 * (u - a) := by linarith only [bu, hb0, b0.cast_nonneg (α := ℝ)]
    unfold outer; extract_lets home rate near
    --> home rate : ℕ;  near : ℕ → ℕ
    --> ⊢ E x - left ≤ ↑(min (sg_test.Wrun D N pos ab ps j home rate near N + d0 + sg_test.Vrun N pos lo j near N) (move j + gain)) - ↑(sg_test.Vrun N pos lo j near N + gain)
    suffices 16384 * ((a - x) ^ 2 / 16 + risk g a - V f g x) ≤ sg_test.Wrun D N pos ab ps j home rate near N ∧
        sg_test.Vrun N pos lo j near N ≤ 16384 * V f g x by
      --> this : 16384 * ((a - x) ^ 2 / 16 + risk g a - V f g x) ≤ ↑(sg_test.Wrun D N pos ab ps j home rate near N) ∧ ↑(sg_test.Vrun N pos lo j near N) ≤ 16384 * V f g x
      push_cast; rw [le_sub_iff_add_le, le_min_iff]
      --> ⊢ E x - left + (↑(sg_test.Vrun N pos lo j near N) + ↑gain) ≤ ↑(sg_test.Wrun D N pos ab ps j home rate near N) + ↑d0 + ↑(sg_test.Vrun N pos lo j near N) ∧ E x - left + (↑(sg_test.Vrun N pos lo j near N) + ↑gain) ≤ ↑(move j) + ↑gain
      constructor <;> linarith only [this.1, this.2, back x, go x0 x1, left0]
    have mW : Monotone (sg_test.Wrun D N pos ab ps j home rate near) := monotone_nat_of_le_succ fun k => by
      --> k : ℕ
      --> ⊢ sg_test.Wrun D N pos ab ps j home rate near k ≤ sg_test.Wrun D N pos ab ps j home rate near (k + 1)
      rw [sg_test.Wrun.eq_def (k := k + 1), if_neg k.succ_ne_zero]; /-> ⊢ … ≤ max (sg_test.Wrun D N pos ab ps j home rate near (k + 1 - 1)) (min (rate * pos (k + 1) + D - ps (k + 1 - 1)) (home - (ab (k + 1 - 1) + near (k + 1 - 1)))) -/ exact le_max_left ..
    have mV : Antitone (sg_test.Vrun N pos lo j near) := antitone_nat_of_succ_le fun k => by
      --> k : ℕ  ⊢ sg_test.Vrun N pos lo j near (k + 1) ≤ sg_test.Vrun N pos lo j near k
      rw [sg_test.Vrun.eq_def (k := k + 1), if_neg k.succ_ne_zero]; /-> ⊢ min (sg_test.Vrun N pos lo j near (k + 1 - 1)) (lo (k + 1 - 1) + near (k + 1 - 1)) ≤ sg_test.Vrun N pos lo j near k -/ exact min_le_left ..
    have hW {k : ℕ} (h : k ≤ (32 * (u - a) + 511 - j) ^ 2 + 16384 * risk g u) :
        16384 * ((a - x) ^ 2 / 16 + risk g a - V f g x) ≤ (home - k : ℕ) := by
      grw [← le_sub]; push_cast [home, cast_dist]
      --> ⊢ 16384 * ((a - x) ^ 2 / 16 + risk g a - V f g x) ≤ ↑H + (↑j + 1 - 512) ^ 2 - ↑k
      linarith only [h, hu, hH, mul_le_mul_of_nonneg_left x1.le u0]
    obtain h | ⟨k, hk, k0, k1⟩ := bracket (z := 32 * (u - a)) (pos ·) (by change (b0 : ℝ) ≤ _; linarith only [hb0, bu]) N
    --> h : ↑(pos N) ≤ 32 * (u - a)
    · grw [← mW N.zero_le, mV N.zero_le, sg_test.Wrun, sg_test.Vrun, if_pos rfl, if_pos rfl]
      --> ⊢ … ≤ ↑(home - sg_sq (pos N + 511 - j)) ∧ ↑(sg_sq (pos N + 511 - j)) ≤ 16384 * V f g x
      have key {z : ℝ} (k : 32 * (u - a) + 511 - j ≤ z) : sg_sq (pos N + 511 - j) ≤ z ^ 2 + 16384 * risk g u := by
        grw [cast_sq, sub_le (abs_nonneg z) (by push_cast; linarith only [h, k, le_abs_self z]), ← risk_nonneg]; /-> ⊢ |z| ^ 2 ≤ z ^ 2 + 16384 * 0 -/ simp
      exact ⟨hW (key le_rfl), by linarith only [hu, key (z := 32 * (u - x)) (by linarith only [x1])]⟩
    --> k : ℕ;  hk : k < N;  k0 : ↑(pos k) ≤ 32 * (u - a);  k1 : 32 * (u - a) ≤ ↑(pos (k + 1))
    grw [← mW hk, mV hk, sg_test.Wrun, sg_test.Vrun, if_neg k.succ_ne_zero, if_neg k.succ_ne_zero, Nat.succ_sub_one,
      Nat.cast_max, Nat.cast_min, Nat.cast_min]
    --> ⊢ … ≤ max (↑(sg_test.Wrun D N pos ab ps j home rate near k)) (min ↑(rate * pos k.succ + D - ps k) ↑(home - (ab k + near k))) ∧ min ↑(sg_test.Vrun N pos lo j near k) ↑(lo k + near k) ≤ 16384 * V f g x
    have d0 : (pos k - b1 : ℕ) ≤ 32 * (u - b) := sub_le (by linarith only [bu]) (by linarith only [k0, hb1])
    have d1 : 32 * (u - b) ≤ sg_edge (k + 1) := by push_cast [pos] at k1; /-> k1 : 32 * (u - a) ≤ ↑b0 + ↑(sg_edge (k + 1)) -/ linarith only [k1, hb0]
    have h1 : (ab k : ℝ) ≤ _ := L.wall hs d0 d1
    --> h1 : ↑(ab k) ≤ 16384 * risk g u
    have h2 : (ps k : ℝ) ≤ _ := L.psi hs d0 d1
    --> h2 : ↑(ps k) ≤ 16384 * ((u - t) ^ 2 / 16 + risk g u - V f g t)
    have key {z : ℝ} (z0 : j - 512 ≤ z) (z1 : z ≤ j - 511) : near k ≤ (32 * (u - a) - z) ^ 2 := by
      apply near_le <;> push_cast <;> linarith only [k0, k1, z0, z1]
    refine ⟨le_max_of_le_right (le_min ?_ (hW ?_)), min_le_of_right_le ?_⟩
    --> ⊢ 16384 * ((a - x) ^ 2 / 16 + risk g a - V f g x) ≤ ↑(rate * pos k.succ + D - ps k)
    · grw [← le_sub]; push_cast [rate]; grw [← k1, ← le_sub]; push_cast
      --> ⊢ 16384 * ((a - x) ^ 2 / 16 + risk g a - V f g x) ≤ 2 * (↑j + 1 - ↑m0) * (32 * (u - a)) + ↑D - ↑(ps k)
      linarith only [hu, hD, h2, mul_le_mul_of_nonneg_left (add_le_add x1.le hm0) u0]
    --> ⊢ ↑(ab k + near k) ≤ (32 * (u - a) + 511 - ↑j) ^ 2 + 16384 * risk g u
    · push_cast; /-> ⊢ ↑(ab k) + ↑(near k) ≤ (32 * (u - a) + 511 - ↑j) ^ 2 + 16384 * risk g u -/ linarith only [h1, key (by linarith only) le_rfl]
    --> ⊢ ↑(lo k + near k) ≤ 16384 * V f g x
    suffices lo k ≤ 16384 * risk g u by
      --> this : ↑(lo k) ≤ 16384 * risk g u
      push_cast; /-> ⊢ ↑(lo k) + ↑(near k) ≤ 16384 * V f g x -/ linarith only [this, hu, key (z := 32 * (x - a)) (by linarith only [x0]) (by linarith only [x1])]
    refine (Nat.cast_max ..).trans_le (max_le h1 (sub_le (by linarith only [risk_nonneg g u]) ?_))
    --> ⊢ ↑(H + sg_sq (sg_dist m0 512) + ps k) - ↑(F + sg_sq (max (pos (k + 1) + 512 - m0) (m0 - (pos k + 512)))) ≤ 16384 * risk g u
    push_cast [cast_dist]; grw [← le_far (z := 32 * (u - a) + 512 - m0)]
    --> ⊢ ↑H + (↑m0 - 512) ^ 2 + ↑(ps k) - (↑F + (32 * (u - a) + 512 - ↑m0) ^ 2) ≤ 16384 * risk g u
    all_goals push_cast; linarith only [k0, k1, h2, hF, mul_le_mul_of_nonneg_left hm0 u0]
  have hcell {e : ℕ} {x} (x0 : (j0 + e : ℕ) < 32 * (x - a) + 512) (x1 : 32 * (x - a) + 511 < (j0 + e : ℕ)) : E x - left ≤ cell e := by
    dsimp only [cell]; split_ifs with h k
    --> h : j0 + e < m0  ⊢ E x - left ≤ inner (j0 + e)
    · exact hin x0 x1 (by linarith only [x1, hm0, show ((j0 + e : ℕ) : ℝ) + 1 ≤ m0 from mod_cast h])
    --> h : ¬j0 + e < m0;  k : m1 ≤ j0 + e  ⊢ E x - left ≤ outer (j0 + e)
    · exact hout x0 x1 (by linarith only [x0, hm1, Nat.mono_cast (α := ℝ) k])
    --> h : ¬j0 + e < m0;  k : ¬m1 ≤ j0 + e  ⊢ E x - left ≤ max (inner (j0 + e)) (outer (j0 + e))
    · exact le_max_iff.2 ((lt_or_ge x t).imp (hin x0 x1) (hout x0 x1))
  have grid {A : ℕ} (hA : A0 ≤ A) (h : total (A + j0 - 512) < 0) : ∫ x, pX x * damp E a (x - X A) < 0 := by
    simp only [total, sg_plo, sg_phi, p_eq, Nat.cast_add right, Nat.cast_ofNat] at h
    --> h : (∑ x ∈ Finset.range n, cell x * if cell x < 0 then 63 / 64 * min (P (A + j0 - 512 + x)) (P (A + j0 - 512 + x + 1)) else max (P (A + j0 - 512 + x)) (P (A + j0 - 512 + x + 1))) + 324 * (left + P (A + j0 - 512 + n) * (↑right + 32768)) < 0
    have e (e) : X (A + j0 - 512 + e) = X A + (j0 + e - 512) / 32 := by
      push_cast [X, Nat.cast_sub (show 512 ≤ A + j0 by omega)]; /-> ⊢ (↑A + ↑j0 - 512 + ↑e) / 32 - 256 = ↑A / 32 - 256 + (↑j0 + ↑e - 512) / 32 -/ ring
    have mx {ξ z : ℝ} (h0 : 0 ≤ z) (h : E (ξ + a) ≤ z) : damp E a ξ ≤ z := max_le h (by split_ifs <;> linarith only [h, h0])
    refine integral_neg_of (by unfold damp; fun_prop) left0 right.cast_nonneg ?_ h (fun x hx => mx left0 ?_)
      (fun k hk x x0 x1 => ?_) fun x => mx (add_nonneg right.cast_nonneg (mul_nonneg (by norm_num) (sq_nonneg _))) ?_
    --> ⊢ 0 ≤ X (A + j0 - 512 + n)
    · rw [e, X]; rify at hA c3; /-> hA : ↑A0 ≤ ↑A;  c3 : 8704 ≤ ↑A0 + ↑j0 + ↑n  ⊢ 0 ≤ ↑A / 32 - 256 + (↑j0 + ↑n - 512) / 32 -/ linarith only [hA, c3]
    --> x : ℝ;  hx : x < X (A + j0 - 512)  ⊢ E (x - X A + a) ≤ left
    · have := hl (x - X A + a) (by linarith only [Nat.cast_zero (R := ℝ), hx.trans_eq (e 0)])
      --> this : f (x - X A + a) ≤ a + -gap
      grw [stay _ (by linarith only [this, v0, gap0]) this (by linarith only [gap0]), ← Kp_nonneg, V, sub_zero, add_sub_cancel_left]
    --> k : ℕ;  hk : k < n;  x : ℝ;  x0 : X (A + j0 - 512 + k) < x;  x1 : x < X (A + j0 - 512 + k + 1)
    --> ⊢ damp E a (x - X A) - left ≤ max (cell k) (63 / 64 * cell k)
    · rw [add_assoc] at x1; rw [e] at x0 x1
      --> x0 : X A + (↑j0 + ↑k - 512) / 32 < x;  x1 : x < X A + (↑j0 + ↑(k + 1) - 512) / 32
      have k1 : j0 + k + 1 ≤ 1024 := by omega
      have k0 := (j0 + k).cast_nonneg (α := ℝ)
      --> k0 : 0 ≤ ↑(j0 + k)
      rify at k1; push_cast at k0 x1
      --> k1 : ↑j0 + ↑k + 1 ≤ 1024;  k0 : 0 ≤ ↑j0 + ↑k;  x1 : x < X A + (↑j0 + (↑k + 1) - 512) / 32
      have := hcell (e := k) (x := x - X A + a) (by push_cast; linarith only [x0]) (by push_cast; /-> ⊢ 32 * (x - X A + a - a) + 511 < ↑j0 + ↑k -/ linarith only [x1])
      --> this : E (x - X A + a) - left ≤ cell k
      rw [damp, if_pos (by rw [abs_le]; constructor <;> linarith only [x0, x1, k0, k1]), ← max_sub_sub_right]
      --> ⊢ max (E (x - X A + a) - left) (63 / 64 * E (x - X A + a) - left) ≤ max (cell k) (63 / 64 * cell k)
      exact max_le_max this (by linarith only [this, left0])
    --> x : ℝ  ⊢ E (x - X A + a) ≤ ↑right + 2048 * (x - X (A + j0 - 512 + n)) ^ 2
    · push_cast [e, right, cast_dist]
      --> ⊢ E (x - X A + a) ≤ 2 * (↑j0 + ↑n - 512) ^ 2 + ↑H + ↑d0 + 2048 * (x - (X A + (↑j0 + ↑n - 512) / 32)) ^ 2
      linarith only [back (x - X A + a), hH, gain.cast_nonneg (α := ℝ), V_nonneg f g (x - X A + a),
        sq_nonneg (16 * (x - X A) - (j0 + n - 512))]
  have A01 : A0 ≤ A1 := mod_cast hA0.trans hA1
  obtain ⟨e, he, e0, e1⟩ : ∃ e < (A1 - A0 - 1) / 8 + 1, X (min (A0 + 8 * e) A1) ≤ a ∧ a ≤ X (min (A0 + 8 * (e + 1)) A1) := by
    obtain h | ⟨k, h, e⟩ := bracket (z := a) (fun e => X (min (A0 + 8 * e) A1))
      (by rw [mul_zero, add_zero, min_eq_left A01, X]; linarith only [hA0]) ((A1 - A0 - 1) / 8)
    --> h : X (min (A0 + 8 * ((A1 - A0 - 1) / 8)) A1) ≤ a
    exacts [⟨_, lt_add_one _, h, by rw [min_eq_right (by omega), X]; linarith only [hA1]⟩, ⟨k, Nat.lt_succ_of_lt h, e⟩]
  refine interp hE E0 e0 e1 ?_ (grid (by omega) (h _ (by omega))) (grid (by omega) (h _ (by omega)))
  --> ⊢ X (min (A0 + 8 * (e + 1)) A1) ≤ X (min (A0 + 8 * e) A1) + 1 / 4
  grw [X, X, show min (A0 + 8 * (e + 1)) A1 ≤ min (A0 + 8 * e) A1 + 8 by omega]
  --> ⊢ ↑(min (A0 + 8 * e) A1 + 8) / 32 - 256 ≤ ↑(min (A0 + 8 * e) A1) / 32 - 256 + 1 / 4
  push_cast; /-> ⊢ (min (↑A0 + 8 * ↑e) ↑A1 + 8) / 32 - 256 ≤ min (↑A0 + 8 * ↑e) ↑A1 / 32 - 256 + 1 / 4 -/ linarith only

end W.Sg

end

section -- Final.L.Sg.Tree



/-! Every best move at the exit time lies in an accepting leaf of the job's tree. -/

namespace W.Sg

open Numerics Dee

variable {f g : ℝ → ℝ} {a b u x : ℝ} {j m n q s : ℕ}

/-- The source records of a job. -/
noncomputable abbrev src (q s : ℕ) : Rec := Kn.rec (kn_src (sg_job 0 q) s)

theorem up_le (q s j : ℕ) : sg_up q s j ≤ 2097152 := by induction j <;> rw [sg_up] <;> simp [*]

section
variable (hs : Sol f g) (ha : Anchor g a)
include hs ha

theorem le_up (S : Side f g a (src q s)) (hu : IsBest g x u) (ht : x < a + top f a) (hj : 32 * (x - a) < j) :
    u ≤ a + sg_up q s j / 2097152 := by
  induction j with
  --> hj : 32 * (x - a) < ↑0  ⊢ u ≤ a + ↑(sg_up q s 0) / 2097152
  | zero => exact le_add_of_le_of_nonneg (hu.mono ha (by push_cast at hj; linarith)) (by positivity)
  | succ j ih =>
    --> ih : 32 * (x - a) < ↑j → u ≤ a + ↑(sg_up q s j) / 2097152;  hj : 32 * (x - a) < ↑(j + 1)
    --> ⊢ u ≤ a + ↑(sg_up q s (j + 1)) / 2097152
    rw [sg_up, if_neg j.succ_ne_zero, Nat.add_sub_cancel]
    --> ⊢ u ≤ a + ↑(max (sg_up q s j) (min 2097152 (sg_rec (25 + j / 32) q s * (j + 1)))) / 2097152
    rcases lt_or_ge (32 * (x - a)) j with h | h
    --> h : 32 * (x - a) < ↑j
    · grw [ih h, ← le_max_left]
    --> h : ↑j ≤ 32 * (x - a)
    obtain ⟨ξ, h0, h1⟩ := exists_between (lt_min (sub_lt_iff_lt_add'.2 ht) ((lt_div_iff₀' (by norm_num)).2 hj))
    --> ξ : ℝ;  h0 : x - a < ξ;  h1 : ξ < min (top f a) (↑(j + 1) / 32)
    obtain ⟨h1, h2⟩ := lt_min_iff.1 h1
    --> h1 : ξ < top f a;  h2 : ξ < ↑(j + 1) / 32
    have k0 := Tab.cast_div_le j 32
    --> k0 : ↑32 * ↑(j / 32) ≤ ↑j
    have k1 := Tab.le_cast_div j (b := 32) (by norm_num)
    --> k1 : ↑j + 1 ≤ ↑32 * (↑(j / 32) + 1)
    grw [hu.mono (hs.isBest (a + ξ)) (by linarith), ← le_max_right]
    --> ⊢ f (a + ξ) ≤ a + ↑(min 2097152 (sg_rec (25 + j / 32) q s * (j + 1))) / 2097152
    push_cast at h2 k0 k1 ⊢
    --> k0 : 32 * ↑(j / 32) ≤ ↑j;  k1 : ↑j + 1 ≤ 32 * (↑(j / 32) + 1);  h2 : ξ < (↑j + 1) / 32
    --> ⊢ f (a + ξ) ≤ a + min 2097152 (↑(sg_rec (25 + j / 32) q s) * (↑j + 1)) / 2097152
    have : _ ≤ a + sg_rec (25 + j / 32) q s / 65536 * ξ := S.s1 (j / 32) ξ (by linarith) (by linarith) h1
    --> this : f (a + ξ) ≤ a + ↑(sg_rec (25 + j / 32) q s) / 65536 * ξ
    rw [min_def]; split_ifs
    --> h✝ : 2097152 ≤ ↑(sg_rec (25 + j / 32) q s) * (↑j + 1)  ⊢ f (a + ξ) ≤ a + 2097152 / 2097152
    · simpa using ha.before hs (by linarith)
    --> h✝ : ¬2097152 ≤ ↑(sg_rec (25 + j / 32) q s) * (↑j + 1)
    --> ⊢ f (a + ξ) ≤ a + ↑(sg_rec (25 + j / 32) q s) * (↑j + 1) / 2097152
    · grw [this, h2]; /-> ⊢ a + ↑(sg_rec (25 + j / 32) q s) / 65536 * ((↑j + 1) / 32) ≤ … -/ linarith

theorem le_v (S : Side f g a (src q s)) (hu : IsBest g x u) (ht : x < a + top f a) (hj : 32 * (x - a) < j) :
    u ≤ a + sg_v q s j / 32 := by
  rw [sg_v, min_def]; split_ifs
  --> h✝ : 32 ≤ sg_up q s j / 65536 + 1  ⊢ u ≤ a + ↑32 / 32
  · simpa using not_lt.1 fun h => (ha.top_le_of_isBest hs hu h).not_gt ht
  --> h✝ : ¬32 ≤ sg_up q s j / 65536 + 1  ⊢ u ≤ a + ↑(sg_up q s j / 65536 + 1) / 32
  · have := Tab.le_cast_div (sg_up q s j) (b := 65536) (by norm_num)
    --> this : ↑(sg_up q s j) + 1 ≤ ↑65536 * (↑(sg_up q s j / 65536) + 1)
    push_cast at this ⊢; /-> this : ↑(sg_up q s j) + 1 ≤ 65536 * (↑(sg_up q s j / 65536) + 1)  ⊢ u ≤ a + (↑(sg_up q s j / 65536) + 1) / 32 -/ linarith [le_up hs ha S hu ht hj]

theorem le_D (S : Side f g a (src q 0)) (h0 : a ≤ x) (ht : x ≤ a + top f a) (hj : 32 * (x - a) ≤ j) :
    16384 * ((x - a) ^ 2 / 16 + risk g a - V f g x) ≤ sg_D q j := by
  suffices (x - a) ^ 2 / 16 + risk g a - V f g x ≤ sg_sum q j / 536870912 by
    --> this : (x - a) ^ 2 / 16 + risk g a - V f g x ≤ ↑(sg_sum q j) / 536870912
    have := Tab.le_cast_div (sg_sum q j) (b := 32768) (by norm_num)
    --> this : ↑(sg_sum q j) + 1 ≤ ↑32768 * (↑(sg_sum q j / 32768) + 1)
    push_cast [sg_D] at this ⊢; /-> this : ↑(sg_sum q j) + 1 ≤ 32768 * (↑(sg_sum q j / 32768) + 1)  ⊢ 16384 * ((x - a) ^ 2 / 16 + risk g a - V f g x) ≤ ↑(sg_sum q j / 32768) + 1 -/ linarith
  induction j generalizing x with
  | zero =>
    --> hj : 32 * (x - a) ≤ ↑0  ⊢ (x - a) ^ 2 / 16 + risk g a - V f g x ≤ ↑(sg_sum q 0) / 536870912
    obtain rfl : a = x := by push_cast at hj; /-> hj : 32 * (x - a) ≤ 0 -/ linarith
    --> ⊢ (a - a) ^ 2 / 16 + risk g a - V f g a ≤ ↑(sg_sum q 0) / 536870912
    rw [IsBest.V_eq ha hs, sub_self]; /-> ⊢ 0 ≤ ↑(sg_sum q 0) / 536870912 -/ positivity
  | succ j ih =>
    --> ih : ∀ {x : ℝ}, a ≤ x → x ≤ a + top f a → 32 * (x - a) ≤ ↑j → (x - a) ^ 2 / 16 + risk g a - V f g x ≤ ↑(sg_sum q j) / 536870912
    --> hj : 32 * (x - a) ≤ ↑(j + 1)
    --> ⊢ (x - a) ^ 2 / 16 + risk g a - V f g x ≤ ↑(sg_sum q (j + 1)) / 536870912
    rw [sg_sum, if_neg j.succ_ne_zero, Nat.add_sub_cancel, Nat.cast_add]
    --> ⊢ (x - a) ^ 2 / 16 + risk g a - V f g x ≤ (↑(sg_sum q j) + ↑(sg_up q 0 (j + 1))) / 536870912
    have p := (sg_up q 0 (j + 1)).cast_nonneg (α := ℝ)
    --> p : 0 ≤ ↑(sg_up q 0 (j + 1))
    rcases le_total (32 * (x - a)) j with h | h
    --> h : 32 * (x - a) ≤ ↑j
    · linarith [ih h0 ht h]
    --> h : ↑j ≤ 32 * (x - a)
    obtain ⟨v, v1, v2⟩ := hs.exists_left x
    --> v : ℝ;  v1 : IsBest g x v;  v2 : ∀ (c : ℝ), v ≤ c ↔ ∀ x_1 < x, f x_1 ≤ c
    replace v2 := (v2 _).2 fun y h => le_up (j := j + 1) hs ha S (hs.isBest y) (by linarith) (by linarith)
    --> v2 : v ≤ a + ↑(sg_up q 0 (j + 1)) / 2097152
    have : V f g _ ≤ _ := hs.f_best (a + j / 32) v
    --> this : V f g (a + ↑j / 32) ≤ (v - (a + ↑j / 32)) ^ 2 / 16 + risk g v
    push_cast at hj
    --> hj : 32 * (x - a) ≤ ↑j + 1
    linarith [ih (x := a + j / 32) (le_add_of_nonneg_right (by positivity)) (by linarith) (by linarith), v1.V_eq hs,
      mul_le_mul_of_nonneg_left v2 (sub_nonneg.2 h), mul_le_mul_of_nonneg_left hj p]

omit ha in
theorem down_le (S : Side f g a (src q s)) (ht : top f a < 16) (hj : j < 32 * (x - a)) :
    a + (min 2097152 (sg_rec (9 + j / 32) q s * j) : ℕ) / 2097152 ≤ f x := by
  rcases lt_or_ge (a + top f a) x with h | h
  --> h : a + top f a < x
  · grw [min_le_left]; /-> ⊢ a + ↑2097152 / 2097152 ≤ f x -/ simpa using (hs.after ht h).le
  --> h : x ≤ a + top f a
  obtain ⟨ξ, h0, h1⟩ := exists_between (show j / 32 < min (x - a) ((j + 1) / 32) from lt_min (by linarith) (by linarith))
  --> ξ : ℝ;  h0 : ↑j / 32 < ξ;  h1 : ξ < min (x - a) ((↑j + 1) / 32)
  obtain ⟨h1, h2⟩ := lt_min_iff.1 h1
  --> h1 : ξ < x - a;  h2 : ξ < (↑j + 1) / 32
  have k0 := Tab.cast_div_le j 32
  --> k0 : ↑32 * ↑(j / 32) ≤ ↑j
  have k1 := Tab.le_cast_div j (b := 32) (by norm_num)
  --> k1 : ↑j + 1 ≤ ↑32 * (↑(j / 32) + 1)
  push_cast at k0 k1
  --> k0 : 32 * ↑(j / 32) ≤ ↑j;  k1 : ↑j + 1 ≤ 32 * (↑(j / 32) + 1)
  have : a + sg_rec (9 + j / 32) q s / 65536 * ξ ≤ _ := S.s0 (j / 32) ξ (by linarith) (by linarith) (by linarith)
  --> this : a + ↑(sg_rec (9 + j / 32) q s) / 65536 * ξ ≤ f (a + ξ)
  grw [min_le_right, ← hs.f_mono (lt_sub_iff_add_lt'.1 h1).le, ← this, ← h0]; push_cast; /-> ⊢ a + ↑(sg_rec (9 + j / 32) q s) * ↑j / 2097152 ≤ a + ↑(sg_rec (9 + j / 32) q s) / 65536 * (↑j / 32) -/ linarith

end

structure Job (f g : ℝ → ℝ) (a : ℝ) (q : ℕ) : Prop where
  sol : Sol f g
  anchor : Anchor g a
  A0 : sg_A0 q ≤ 32 * a + 8192
  A1 : 32 * a + 8192 ≤ sg_A1 q
  R : Side f g a (src q 0)
  L : Side (mir f) (mir g) (-a) (src q 1)

theorem Job.H0 (J : Job f g a q) : (sg_rec 2 q 0 / 4 : ℕ) ≤ 16384 * risk g a := by
  have : sg_rec 2 q 0 / 65536 ≤ risk g a := J.R.H0
  grw [Nat.cast_div_le]; push_cast; /-> ⊢ ↑(sg_rec 2 q 0) / 4 ≤ 16384 * risk g a -/ linarith

theorem Job.H1 (J : Job f g a q) : 16384 * risk g a ≤ sg_Ha q := by
  have h : risk g a ≤ sg_rec 3 q 0 / 65536 := J.R.H1
  have := Tab.le_cast_div (sg_rec 3 q 0) four_pos
  --> this : ↑(sg_rec 3 q 0) + 1 ≤ ↑4 * (↑(sg_rec 3 q 0 / 4) + 1)
  push_cast [sg_Ha] at this ⊢; /-> this : ↑(sg_rec 3 q 0) + 1 ≤ 4 * (↑(sg_rec 3 q 0 / 4) + 1)  ⊢ 16384 * risk g a ≤ ↑(sg_rec 3 q 0 / 4) + 1 -/ linarith

structure Node (f g : ℝ → ℝ) (a b : ℝ) (n : ℕ) : Prop extends Job f g a (sg_q n) where
  best : IsBest g (a + top f a) b
  m : sg_node 0 n ≤ 32 * top f a ∧ 32 * top f a ≤ sg_node 1 n
  l : sg_node 2 n ≤ 32 * (b - a) ∧ 32 * (b - a) ≤ sg_node 3 n
  F : 1024 * top f a ^ 2 + sg_Ha (sg_q n) - 16384 * V f g (a + top f a) ∈ Set.Icc (sg_node 4 n : ℝ) (sg_node 5 n)
  P : sg_node 6 n ≤ 16384 * Kp g b b ∧ 16384 * Kp g b b ≤ sg_node 7 n

theorem le_S (hs : Sol f g) (hb : IsBest g (a + top f a) b) (h : a ≤ b) (hm : 32 * top f a ≤ sg_node 1 n) :
    1024 * top f a ^ 2 + sg_Ha (sg_q n) - 16384 * V f g (a + top f a) + (sg_node 1 n - 32 * (b - a)) ^ 2 + 16384 * risk g b ≤ sg_S n := by
  push_cast [sg_S, cast_sq, hb.V_eq hs]; /-> ⊢ … - 16384 * ((b - (a + top f a)) ^ 2 / 16 + risk g b) + (↑(sg_node 1 n) - 32 * (b - a)) ^ 2 + 16384 * risk g b ≤ ↑(sg_Ha (sg_q n)) + ↑(sg_node 1 n) ^ 2 -/ linear_combination 64 * mul_le_mul_of_nonneg_left hm (sub_nonneg.2 h)

namespace Node

variable (N : Node f g a b n)
include N

theorem le : a ≤ b := by linarith [N.l.1, (sg_node 2 n).cast_nonneg (α := ℝ)]

theorem room : sg_Z n + 16384 * risk g b ≤ sg_S n := by
  grw [sg_Z, Nat.cast_add, N.F.1, near_le, le_S N.sol N.best N.le N.m.2] <;> linarith [N.l.1, N.l.2]

theorem Hb : 16384 * risk g b ≤ sg_Hb n := (le_sub_iff_add_le'.2 N.room).trans (le_sub ..)

theorem dead (h : sg_S n < sg_Z n + sg_node 6 n + j) (k : j ≤ 16384 * Km g b b) : False := by
  rify at h; /-> h : ↑(sg_S n) < ↑(sg_Z n) + ↑(sg_node 6 n) + ↑j -/ linarith [N.room, N.P.1, risk_split N.sol.g_lin.tame b]

theorem below (hu : IsBest g x u) (h : x < a + top f a) : u ≤ a + sg_vn n / 32 :=
  le_v N.sol N.anchor N.R hu h (by linarith [N.m.2])

theorem land (hP : ∀ p < pf_count, (Pf.prof p).Valid) (h : sg_prof n = 1) : Land g (a + top f a) b (sg_kb n) (sg_node 10 n) := by
  have kp : 0 < sg_kb n → Kp g b b ≤ Real.exp (-(sg_kb n / 32)) := le_kap <| (le_min N.P.2
    (by linarith [N.Hb, risk_split N.sol.g_lin.tame b, Km_nonneg g b b])).trans (Nat.cast_min ..).ge
  refine ⟨N.best, kp, fun k => ?_⟩
  --> k : 0 < sg_node 10 n  ⊢ Pf.Post g (a + top f a) b (Pf.prof (sg_node 10 n - 1))
  obtain ⟨h0, h1, h2, h3, h4, h5, h6, h7, h8⟩ := (of_ite h).resolve_left k.ne'
  --> h0 : sg_node 10 n ≤ pf_count;  h1 : sg_vn n + sg_head n 0 ≤ sg_node 2 n;  h2 : sg_Hb n ≤ sg_head n 1
  --> h3 : 0 < sg_kb n;  h4 : sg_head n 2 ≤ sg_kb n;  h5 : sg_node 1 n + sg_head n 3 ≤ sg_node 2 n
  --> h6 : sg_node 3 n ≤ sg_node 0 n + sg_head n 4;  h7 : 1792 ≤ sg_A0 (sg_q n)
  --> h8 : sg_A1 (sg_q n) + sg_node 3 n ≤ 14592
  rify [sg_head] at h1 h2 h4 h5 h6 h7 h8
  --> h1 : ↑(sg_vn n) + ↑(pf_head (sg_node 10 n - 1) 0) ≤ ↑(sg_node 2 n)
  --> h2 : ↑(sg_Hb n) ≤ ↑(pf_head (sg_node 10 n - 1) 1);  h4 : ↑(pf_head (sg_node 10 n - 1) 2) ≤ ↑(sg_kb n)
  --> h5 : ↑(sg_node 1 n) + ↑(pf_head (sg_node 10 n - 1) 3) ≤ ↑(sg_node 2 n)
  --> h6 : ↑(sg_node 3 n) ≤ ↑(sg_node 0 n) + ↑(pf_head (sg_node 10 n - 1) 4);  h7 : 1792 ≤ ↑(sg_A0 (sg_q n))
  --> h8 : ↑(sg_A1 (sg_q n)) + ↑(sg_node 3 n) ≤ 14592
  refine hP _ (by omega) N.sol ⟨N.best, fun x hx => ?_, abs_le.2 ⟨?_, ?_⟩, ?_, ?_, ?_, ?_⟩ <;> try dsimp only [Pf.prof]
  --> x : ℝ;  hx : x < a + top f a  ⊢ f x ≤ b - ↑(pf_head (sg_node 10 n - 1) 0) / 32
  · linarith only [N.below (N.sol.isBest x) hx, h1, N.l.1]
  --> ⊢ -200 ≤ b
  · linarith only [h7, N.A0, N.le]
  --> ⊢ b ≤ 200
  · linarith only [h8, N.A1, N.l.2]
  --> ⊢ risk g b ≤ ↑(pf_head (sg_node 10 n - 1) 1) / 16384
  · linarith only [h2, N.Hb]
  --> ⊢ Kp g b b ≤ Real.exp (-(↑(pf_head (sg_node 10 n - 1) 2) / 32))
  · grw [kp h3, h4]
  --> ⊢ ↑(pf_head (sg_node 10 n - 1) 3) / 32 ≤ b - (a + top f a)
  · linarith only [h5, N.l.1, N.m.2]
  --> ⊢ b - (a + top f a) ≤ ↑(pf_head (sg_node 10 n - 1) 4) / 32
  · linarith only [h6, N.l.2, N.m.1]

theorem energy (L : Land g (a + top f a) b (sg_kb n) (sg_node 10 n)) (hm : m ≤ 32 * top (mir f) (-a))
    (h : sg_energy n (sg_q n) m = 1) : False := by
  obtain ⟨h1, h2, h⟩ := of_ite h
  --> h1 : sg_rec 5 (sg_q n) 1 < 1048576
  --> h2 : sg_node 11 n = 0 ∨ sg_S n < sg_Z n + sg_node 6 n + sg_wall (sg_node 2 n - sg_vn n) (sg_node 3 n + sg_v (sg_q n) 1 m) (sg_node 11 n)
  have hs := N.sol; have ha := N.anchor
  --> hs : Sol f g;  ha : Anchor g a
  have t1 : top (mir f) (-a) ≤ sg_rec 5 (sg_q n) 1 / 65536 := N.L.t1
  have hK {w} (hw : 32 * (a - w) ≤ sg_v (sg_q n) 1 m) :
      (if sg_node 11 n = 0 then 0 else 16384 * Real.exp (sg_cut (-(sg_node 11 n / 32)))) ≤ 16384 * Kp g w (a + sg_vn n / 32) := by
    split_ifs with e
    --> e : sg_node 11 n = 0  ⊢ 0 ≤ 16384 * Kp g w (a + ↑(sg_vn n) / 32)
    · exact mul_nonneg (by norm_num) (Kp_nonneg ..)
    --> e : ¬sg_node 11 n = 0
    --> ⊢ 16384 * Real.exp (sg_cut (-(↑(sg_node 11 n) / 32))) ≤ 16384 * Kp g w (a + ↑(sg_vn n) / 32)
    rw [cut_eq]; gcongr
    --> ⊢ Real.exp (-(↑(sg_node 11 n) / 32)) ≤ Kp g w (a + ↑(sg_vn n) / 32)
    refine le_of_not_ge fun k => N.dead (h2.resolve_left e) (wall hs (fun p => ?_) ?_ fun _ => k)
    --> k : Kp g w (a + ↑(sg_vn n) / 32) ≤ Real.exp (-(↑(sg_node 11 n) / 32));  p : 0 < sg_node 2 n - sg_vn n
    --> ⊢ ↑(sg_node 2 n - sg_vn n) ≤ 32 * (b - (a + ↑(sg_vn n) / 32))
    · rw [Nat.cast_sub (Nat.lt_of_sub_pos p).le]; /-> ⊢ ↑(sg_node 2 n) - ↑(sg_vn n) ≤ 32 * (b - (a + ↑(sg_vn n) / 32)) -/ linarith only [N.l.1]
    --> k : Kp g w (a + ↑(sg_vn n) / 32) ≤ Real.exp (-(↑(sg_node 11 n) / 32))
    --> ⊢ 32 * (b - w) ≤ ↑(sg_node 3 n + sg_v (sg_q n) 1 m)
    · push_cast; /-> ⊢ 32 * (b - w) ≤ ↑(sg_node 3 n) + ↑(sg_v (sg_q n) 1 m) -/ linarith only [N.l.2, hw]
  have hD := le_D (j := sg_node 1 n) hs ha N.R (le_add_of_nonneg_right (ha.top_nonneg hs)) le_rfl (by linarith only [N.m.2])
  --> hD : 16384 * ((a + top f a - a) ^ 2 / 16 + risk g a - V f g (a + top f a)) ≤ ↑(sg_D (sg_q n) (sg_node 1 n))
  refine test a _ hs L h ⟨N.A0, N.A1, ?_, ?_, N.l.1, N.l.2, N.H1, ?_, ?_, le_add_of_nonneg_right (by positivity), ?_,
    hK (by simp), by positivity⟩ (fun x hx => ?_) fun j x xt x0 x1 => ⟨N.below (hs.isBest x) xt, fun k => hK ?_, ?_,
    sg_pos (sg_q n) j, ?_, ?_, .inr (by simp [sg_stay, sg_stayT, mul_comm])⟩
  --> ⊢ ↑(512 + sg_node 0 n) ≤ 32 * (a + top f a - a) + 512
  · push_cast; /-> ⊢ 512 + ↑(sg_node 0 n) ≤ 32 * (a + top f a - a) + 512 -/ linarith only [N.m.1]
  --> ⊢ 32 * (a + top f a - a) + 512 ≤ ↑(512 + sg_node 1 n)
  · push_cast; /-> ⊢ 32 * (a + top f a - a) + 512 ≤ 512 + ↑(sg_node 1 n) -/ linarith only [N.m.2]
  --> ⊢ 16384 * ((a + top f a - a) ^ 2 / 16 + risk g a - V f g (a + top f a)) ≤ ↑(min (sg_node 5 n) (sg_D (sg_q n) (sg_node 1 n)))
  · rw [Nat.cast_min]; /-> ⊢ … ≤ min ↑(sg_node 5 n) ↑(sg_D (sg_q n) (sg_node 1 n)) -/ exact le_min (by linarith only [N.F.2, N.H1]) hD
  --> ⊢ 1024 * (a + top f a - a) ^ 2 + ↑(sg_Ha (sg_q n)) - 16384 * V f g (a + top f a) ≤ ↑(min (sg_node 5 n) (sg_Ha (sg_q n) + sg_D (sg_q n) (sg_node 1 n) - sg_rec 2 (sg_q n) 0 / 4))
  · grw [Nat.cast_min, ← le_sub, Nat.cast_add]; /-> ⊢ … ≤ min (↑(sg_node 5 n)) (↑(sg_Ha (sg_q n)) + ↑(sg_D (sg_q n) (sg_node 1 n)) - ↑(sg_rec 2 (sg_q n) 0 / 4)) -/ exact le_min (by linarith only [N.F.2]) (by linarith only [hD, N.H0])
  --> ⊢ a + ↑(sg_vn n) / 32 ≤ a + 1
  · grw [sg_vn, sg_v, min_le_left]; /-> ⊢ a + ↑32 / 32 ≤ a + 1 -/ simp
  --> x : ℝ;  hx : 32 * (x - a) + 512 < ↑(511 - sg_rec 5 (sg_q n) 1 / 2048)
  --> ⊢ f x ≤ a + -(↑(sg_rec 6 (sg_q n) 1) / 65536)
  · have : _ + sg_rec 6 (sg_q n) 1 / 65536 ≤ mir f _ := N.L.land (a - x) (by
      --> ⊢ top (mir f) (-a) < a - x
      have : 2048 * (511 - sg_rec 5 (sg_q n) 1 / 2048) + sg_rec 5 (sg_q n) 1 ≤ 1048576 := by omega
      rify at this; /-> this : 2048 * ↑(511 - sg_rec 5 (sg_q n) 1 / 2048) + ↑(sg_rec 5 (sg_q n) 1) ≤ 1048576 -/ linarith only [this, hx, t1])
    --> this : -a + ↑(sg_rec 6 (sg_q n) 1) / 65536 ≤ mir f (-a + (a - x))
    rw [mir, show -(-a + (a - x)) = x by ring] at this; /-> this : -a + ↑(sg_rec 6 (sg_q n) 1) / 65536 ≤ -f x -/ linarith only [this]
  --> j : ℕ;  x : ℝ;  xt : x < a + top f a;  x0 : ↑j < 32 * (x - a) + 512;  x1 : 32 * (x - a) + 511 < ↑j
  --> k : 512 - m ≤ j  ⊢ 32 * (a - f x) ≤ ↑(sg_v (sg_q n) 1 m)
  · rw [tsub_le_iff_left] at k; rify at k
    --> k : 512 ≤ ↑m + ↑j
    linarith only [le_v (j := m) hs.mirror ha.mirror N.L (hs.isBest x).mirror (by linarith only [k, x0, hm]) (by linarith only [k, x0])]
  --> j : ℕ;  x : ℝ;  xt : x < a + top f a;  x0 : ↑j < 32 * (x - a) + 512;  x1 : 32 * (x - a) + 511 < ↑j
  --> ⊢ ↑(sg_Vin (2 * sg_q n) j) ≤ 16384 * V f g x
  · have V0 : 0 ≤ 16384 * V f g x := mul_nonneg (by norm_num) (V_nonneg ..)
    rw [sg_Vin, Nat.mul_div_right _ two_pos]; split_ifs with e
    swap; /-> e : ¬(2 * sg_q n % 2 = 0 ∧ 512 ≤ j)  ⊢ ↑0 ≤ 16384 * V f g x -/ · rwa [Nat.cast_zero]
    --> e : 2 * sg_q n % 2 = 0 ∧ 512 ≤ j
    --> ⊢ ↑(sg_rec 2 (sg_q n) 0 / 4 + sg_sq (j - 512) - sg_D (sg_q n) (j - 511)) ≤ 16384 * V f g x
    have ax : a ≤ x := by linarith only [x0, show (512 : ℝ) ≤ j from mod_cast e.2]
    refine sub_le V0 ?_
    --> ⊢ ↑(sg_rec 2 (sg_q n) 0 / 4 + sg_sq (j - 512)) - ↑(sg_D (sg_q n) (j - 511)) ≤ 16384 * V f g x
    grw [Nat.cast_add, N.H0, cast_sq, ← le_D hs ha N.R ax xt.le (le_trans _ (le_sub ..)), sub_le (z := 32 * (x - a))]
    --> ⊢ 16384 * risk g a + (32 * (x - a)) ^ 2 - 16384 * ((x - a) ^ 2 / 16 + risk g a - V f g x) ≤ 16384 * V f g x
    all_goals push_cast; linarith only [x0, x1, ax]
  --> j : ℕ;  x : ℝ;  xt : x < a + top f a;  x0 : ↑j < 32 * (x - a) + 512;  x1 : 32 * (x - a) + 511 < ↑j
  --> ⊢ sg_pos (sg_q n) j ≤ 1
  · rw [sg_pos]; split_ifs
    --> h✝ : 512 ≤ j  ⊢ ↑(sg_up (sg_q n) 0 (j - 511)) / 2097152 ≤ 1
    · grw [up_le]; /-> ⊢ ↑2097152 / 2097152 ≤ 1 -/ simp
    --> h✝ : ¬512 ≤ j  ⊢ -(↑(min 2097152 (sg_rec (9 + (511 - j) / 32) (sg_q n) 1 * (511 - j))) / 2097152) ≤ 1
    · exact (neg_nonpos.2 (by positivity)).trans zero_le_one
  --> j : ℕ;  x : ℝ;  xt : x < a + top f a;  x0 : ↑j < 32 * (x - a) + 512;  x1 : 32 * (x - a) + 511 < ↑j
  --> ⊢ f x ≤ a + sg_pos (sg_q n) j
  · rw [sg_pos]; split_ifs with e
    --> e : 512 ≤ j  ⊢ f x ≤ a + ↑(sg_up (sg_q n) 0 (j - 511)) / 2097152
    · exact le_up hs ha N.R (hs.isBest x) xt (lt_of_lt_of_le (by push_cast; linarith only [x1]) (le_sub ..))
    --> e : ¬512 ≤ j
    --> ⊢ f x ≤ a + -(↑(min 2097152 (sg_rec (9 + (511 - j) / 32) (sg_q n) 1 * (511 - j))) / 2097152)
    have := down_le (j := 511 - j) (x := -x) hs.mirror N.L (by rify at h1; /-> h1 : ↑(sg_rec 5 (sg_q n) 1) < 1048576  ⊢ top (mir f) (-a) < 16 -/ linarith only [h1, t1])
      (by push_cast [show j ≤ 511 by omega]; /-> ⊢ 511 - ↑j < 32 * (-x - -a) -/ linarith only [x1])
    --> this : -a + ↑(min 2097152 (sg_rec (9 + (511 - j) / 32) (sg_q n) 1 * (511 - j))) / 2097152 ≤ mir f (-x)
    rw [mir, neg_neg] at this; /-> this : -a + ↑(min 2097152 (sg_rec (9 + (511 - j) / 32) (sg_q n) 1 * (511 - j))) / 2097152 ≤ -f x -/ linarith only [this]

theorem collapse (L : Land g (a + top f a) b (sg_kb n) (sg_node 10 n)) (h : sg_collapse n (sg_q n) = 1) : False := by
  obtain ⟨h1, h2, h⟩ := of_ite h
  --> h1 : sg_vn n ≤ sg_node 2 n;  h2 : sg_node 3 n ≤ 512 + sg_node 0 n
  --> h : sg_test (2 * sg_q n + 1) (sg_A0 (sg_q n) + sg_node 2 n) (sg_A1 (sg_q n) + sg_node 3 n) (512 + sg_node 0 n - sg_node 3 n) (512 + sg_node 1 n) (512 + sg_node 0 n - sg_node 3 n) (512 + sg_node 1 n - sg_node 2 n) 0 0 (sg_Hb n) 0 (sg_Hb n - sg_node 6 n) (sg_kb n) (sg_node 10 n) (↑(sg_node 2 n - sg_vn n) / 32) ↑(sg_node 6 n) = 1
  rw [Nat.cast_sub h1] at h; rify at h1
  --> h : sg_test (2 * sg_q n + 1) (sg_A0 (sg_q n) + sg_node 2 n) (sg_A1 (sg_q n) + sg_node 3 n) (512 + sg_node 0 n - sg_node 3 n) (512 + sg_node 1 n) (512 + sg_node 0 n - sg_node 3 n) (512 + sg_node 1 n - sg_node 2 n) 0 0 (sg_Hb n) 0 (sg_Hb n - sg_node 6 n) (sg_kb n) (sg_node 10 n) ((↑(sg_node 2 n) - ↑(sg_vn n)) / 32) ↑(sg_node 6 n) = 1
  --> h1 : ↑(sg_vn n) ≤ ↑(sg_node 2 n)
  have k {x} (hx : x < a + top f a) : f x ≤ b + -((sg_node 2 n - sg_vn n) / 32) := by
    linarith only [N.below (N.sol.isBest x) hx, N.l.1]
  have e := N.best.V_eq N.sol
  --> e : V f g (a + top f a) = (b - (a + top f a)) ^ 2 / 16 + risk g b
  refine test b b N.sol L h ⟨?_, ?_, ?_, le_trans ?_ (le_sub ..), by simp, by simp, N.Hb, ?_, le_trans ?_ (le_sub ..), le_rfl, by simp,
    N.P.1, by linarith only [h1]⟩ (fun x hx => k ?_) fun j x xt x0 _ => ⟨by linarith only [k xt, h1], fun k => ?_,
    by simp [sg_Vin, V_nonneg], _, by linarith only [h1], k xt, .inl ⟨rfl, by simp [sg_stay]⟩⟩
  --> ⊢ ↑(sg_A0 (sg_q n) + sg_node 2 n) ≤ 32 * b + 8192
  · push_cast; /-> ⊢ ↑(sg_A0 (sg_q n)) + ↑(sg_node 2 n) ≤ 32 * b + 8192 -/ linarith only [N.A0, N.l.1]
  --> ⊢ 32 * b + 8192 ≤ ↑(sg_A1 (sg_q n) + sg_node 3 n)
  · push_cast; /-> ⊢ 32 * b + 8192 ≤ ↑(sg_A1 (sg_q n)) + ↑(sg_node 3 n) -/ linarith only [N.A1, N.l.2]
  --> ⊢ ↑(512 + sg_node 0 n - sg_node 3 n) ≤ 32 * (a + top f a - b) + 512
  · push_cast [h2]; /-> ⊢ 512 + ↑(sg_node 0 n) - ↑(sg_node 3 n) ≤ 32 * (a + top f a - b) + 512 -/ linarith only [N.m.1, N.l.2]
  --> ⊢ 32 * (a + top f a - b) + 512 ≤ ↑(512 + sg_node 1 n) - ↑(sg_node 2 n)
  · push_cast; /-> ⊢ 32 * (a + top f a - b) + 512 ≤ 512 + ↑(sg_node 1 n) - ↑(sg_node 2 n) -/ linarith only [N.m.2, N.l.1]
  --> ⊢ 16384 * ((a + top f a - b) ^ 2 / 16 + risk g b - V f g (a + top f a)) ≤ ↑0
  · push_cast; /-> ⊢ 16384 * ((a + top f a - b) ^ 2 / 16 + risk g b - V f g (a + top f a)) ≤ 0 -/ linarith only [e]
  --> ⊢ 1024 * (a + top f a - b) ^ 2 + ↑(sg_Hb n) - 16384 * V f g (a + top f a) ≤ ↑(sg_Hb n) - ↑(sg_node 6 n)
  · linarith only [e, N.P.1, risk_split N.sol.g_lin.tame b, Km_nonneg g b b]
  --> x : ℝ;  hx : 32 * (x - b) + 512 < ↑(512 + sg_node 0 n - sg_node 3 n)  ⊢ x < a + top f a
  · push_cast [h2] at hx; /-> hx : 32 * (x - b) + 512 < 512 + ↑(sg_node 0 n) - ↑(sg_node 3 n) -/ linarith only [N.m.1, N.l.2, hx]
  --> j : ℕ;  x : ℝ;  xt : x < a + top f a;  x0 : ↑j < 32 * (x - b) + 512;  x✝ : 32 * (x - b) + 511 < ↑j
  --> k : 512 + sg_node 1 n ≤ j  ⊢ ↑(sg_node 6 n) ≤ 16384 * Kp g (f x) b
  · rify at k; /-> k : 512 + ↑(sg_node 1 n) ≤ ↑j -/ linarith only [k, x0, xt, N.m.2, N.le]

end Node

def Hyp : Prop := 128 ≤ sg_B ∧ (∀ n < sg_size 1, sg_nodeOk n = 1) ∧ ∀ i < kn_count, sg_rowOk i = 1

structure Leaf (f g : ℝ → ℝ) (a b : ℝ) (n : ℕ) : Prop extends Node f g a b n where
  lands : Land g (a + top f a) b (sg_kb n) (sg_node 10 n)
  type : 7 ≤ sg_node 8 n
  accept : sg_accept n (sg_q n) = 1

theorem descend (H : Hyp) (hP : ∀ p < pf_count, (Pf.prof p).Valid) (hn : n < sg_size 1) (N : Node f g a b n) :
    ∃ m, sg_q m = sg_q n ∧ Leaf f g a b m := by
  induction n using Nat.strong_induction_on with | _ n ih =>
  --> ih : ∀ m < n, m < sg_size 1 → Node f g a b m → ∃ m_1, sg_q m_1 = sg_q m ∧ Leaf f g a b m_1
  obtain ⟨L, h⟩ := of_ite (H.2.1 n hn)
  --> L : sg_prof n = 1
  --> h : sg_node 8 n < 4 ∧ sg_split n (sg_node 8 n) (n - sg_node 11 n) = 1 ∨ sg_node 8 n = 4 ∧ sg_S n < sg_Z n + sg_node 6 n + sg_wall (sg_node 2 n) (sg_node 3 n) (sg_kap (sg_Ha (sg_q n))) ∨ sg_node 8 n = 5 ∧ sg_energy n (sg_q n) (sg_rec 4 (sg_q n) 1 / 2048) = 1 ∨ sg_node 8 n = 6 ∧ sg_collapse n (sg_q n) = 1 ∨ 7 ≤ sg_node 8 n ∧ sg_accept n (sg_q n) = 1
  replace L := N.land hP L
  --> L : Land g (a + top f a) b (sg_kb n) (sg_node 10 n)
  rcases h with ⟨he, h⟩ | ⟨-, h⟩ | ⟨-, h⟩ | ⟨-, h⟩ | h
  --> he : sg_node 8 n < 4;  h : sg_split n (sg_node 8 n) (n - sg_node 11 n) = 1
  · let z : ℕ → ℝ := fun
      | 0 => 32 * top f a
      | 1 => 32 * (b - a)
      | 2 => 1024 * top f a ^ 2 + sg_Ha (sg_q n) - 16384 * V f g (a + top f a)
      | _ => 16384 * Kp g b b
    have Z (e) (he : e < 4) : sg_node (2 * e) n ≤ z e ∧ z e ≤ sg_node (2 * e + 1) n := by
      interval_cases e; /-> he : 0 < 4  ⊢ ↑(sg_node (2 * 0) n) ≤ z 0 ∧ z 0 ≤ ↑(sg_node (2 * 0 + 1) n) -/ exacts [N.m, N.l, N.F, N.P]
    have child {m k} (h : sg_child n m k = 1) (h0 : ∀ e, 2 * e = k → sg_node (2 * e) m ≤ z e)
        (h1 : ∀ e, 2 * e + 1 = k → z e ≤ sg_node (2 * e + 1) m) : ∃ m, sg_q m = sg_q n ∧ Leaf f g a b m := by
      obtain ⟨lt, eq, h⟩ := of_ite h
      --> lt : m < n;  eq : sg_q m = sg_q n
      --> h : ∀ e < 4, (2 * e = k ∨ sg_node (2 * e) m ≤ sg_node (2 * e) n) ∧ (2 * e + 1 = k ∨ sg_node (2 * e + 1) n ≤ sg_node (2 * e + 1) m)
      have Z (e) (he : e < 4) : sg_node (2 * e) m ≤ z e ∧ z e ≤ sg_node (2 * e + 1) m :=
        ⟨(h e he).1.elim (h0 e) fun k => (Nat.mono_cast k).trans (Z e he).1,
          (h e he).2.elim (h1 e) fun k => (Z e he).2.trans (Nat.mono_cast k)⟩
      exact eq ▸ ih m lt (lt.trans hn) ⟨eq ▸ N.toJob, N.best, Z 0 (by decide), Z 1 (by decide), eq ▸ Z 2 (by decide), Z 3 (by decide)⟩
    obtain ⟨h1, h2, h3⟩ := of_ite h
    --> h1 : sg_child n (n - sg_node 11 n) (2 * sg_node 8 n + 1) = 1
    --> h2 : sg_child n (n - 1) (2 * sg_node 8 n) = 1
    --> h3 : sg_node (2 * sg_node 8 n) (n - 1) ≤ sg_node (2 * sg_node 8 n + 1) (n - sg_node 11 n)
    generalize sg_node 8 n = e at h1 h2 h3
    --> e : ℕ;  h1 : sg_child n (n - sg_node 11 n) (2 * e + 1) = 1;  h2 : sg_child n (n - 1) (2 * e) = 1
    --> h3 : sg_node (2 * e) (n - 1) ≤ sg_node (2 * e + 1) (n - sg_node 11 n)
    rcases le_total (z e) (sg_node (2 * e) (n - 1)) with k | k
    --> k : z e ≤ ↑(sg_node (2 * e) (n - 1))
    · exact child h1 (by omega) fun d hd => (by omega : e = d) ▸ k.trans (Nat.mono_cast h3)
    --> k : ↑(sg_node (2 * e) (n - 1)) ≤ z e
    · exact child h2 (fun d hd => (by omega : e = d) ▸ k) (by omega)
  --> h : sg_S n < sg_Z n + sg_node 6 n + sg_wall (sg_node 2 n) (sg_node 3 n) (sg_kap (sg_Ha (sg_q n)))
  · exact (N.dead h (wall N.sol (fun _ => N.l.1) N.l.2
      (le_kap (by linarith only [N.H1, risk_split N.sol.g_lin.tame a, Km_nonneg g a a])))).elim
  --> h : sg_energy n (sg_q n) (sg_rec 4 (sg_q n) 1 / 2048) = 1
  · have : sg_rec 4 (sg_q n) 1 / 65536 ≤ top (mir f) (-a) := N.L.t0
    exact (N.energy L (Nat.cast_div_le.trans (by push_cast; linarith only [this])) h).elim
  --> h : sg_collapse n (sg_q n) = 1
  · exact (N.collapse L h).elim
  --> h : 7 ≤ sg_node 8 n ∧ sg_accept n (sg_q n) = 1
  · exact ⟨n, rfl, N, L, h.1, h.2⟩

/-- What an Exit job finds out about `a`. -/
structure Exit (f g : ℝ → ℝ) (a : ℝ) (q : ℕ) : Prop extends Job f g a q where
  leaf : ∀ {b}, IsBest g (a + top f a) b → a + (src q 0).land ≤ b → ∃ n, sg_q n = q ∧ Leaf f g a b n

theorem exit_of (H : Hyp) (hP : ∀ p < pf_count, (Pf.prof p).Valid) (h : sg_exit j q n = 1) (K : ∀ s, Know (Kn.rec (kn_src j s)))
    (hs : Sol f g) (ha : Anchor g a) (a0 : kn_data 0 j / 65536 - 256 ≤ a) (a1 : a ≤ kn_data 1 j / 65536 - 256) : Exit f g a q := by
  obtain ⟨rfl, hn, rfl, r0, r1, l0, l1, -, -, m0, m1, b0, b1, F0, F1, P0, P1, -⟩ := of_ite h
  --> hn : n < sg_size 1;  h : sg_exit (sg_job 0 (sg_q n)) (sg_q n) n = 1
  --> K : ∀ (s : ℕ), Know (Kn.rec (kn_src (sg_job 0 (sg_q n)) s))
  --> a0 : ↑(kn_data 0 (sg_job 0 (sg_q n))) / 65536 - 256 ≤ a
  --> a1 : a ≤ ↑(kn_data 1 (sg_job 0 (sg_q n))) / 65536 - 256;  r0 : sg_rec 0 (sg_q n) 0 ≤ sg_out 0 (sg_q n)
  --> r1 : sg_out 1 (sg_q n) ≤ sg_rec 1 (sg_q n) 0;  l0 : sg_rec 0 (sg_q n) 1 + sg_out 1 (sg_q n) ≤ 33554432
  --> l1 : 33554432 ≤ sg_rec 1 (sg_q n) 1 + sg_out 0 (sg_q n)
  --> m0 : 2048 * sg_node 0 n ≤ sg_rec 4 (sg_q n) 0;  m1 : sg_rec 5 (sg_q n) 0 ≤ 2048 * sg_node 1 n
  --> b0 : 2048 * sg_node 2 n ≤ sg_rec 6 (sg_q n) 0;  b1 : sg_S n < sg_sq (sg_node 3 n - sg_node 1 n)
  --> F0 : sg_node 4 n = 0;  F1 : sg_S n ≤ sg_node 5 n;  P0 : sg_node 6 n = 0;  P1 : sg_S n ≤ sg_node 7 n
  --> ⊢ Exit f g a (sg_q n)
  rw [← sg_out] at a0 a1
  --> a0 : ↑(sg_out 0 (sg_q n)) / 65536 - 256 ≤ a;  a1 : a ≤ ↑(sg_out 1 (sg_q n)) / 65536 - 256
  have le : sg_node 1 n ≤ sg_node 3 n := le_of_not_ge fun k => by simp [k, sg_sq] at b1
  rify [cast_sq, le] at r0 r1 l0 l1 m0 m1 b0 b1 F0 F1 P0 P1
  --> r0 : ↑(sg_rec 0 (sg_q n) 0) ≤ ↑(sg_out 0 (sg_q n))
  --> r1 : ↑(sg_out 1 (sg_q n)) ≤ ↑(sg_rec 1 (sg_q n) 0)
  --> l0 : ↑(sg_rec 0 (sg_q n) 1) + ↑(sg_out 1 (sg_q n)) ≤ 33554432
  --> l1 : 33554432 ≤ ↑(sg_rec 1 (sg_q n) 1) + ↑(sg_out 0 (sg_q n))
  --> m0 : 2048 * ↑(sg_node 0 n) ≤ ↑(sg_rec 4 (sg_q n) 0)
  --> m1 : ↑(sg_rec 5 (sg_q n) 0) ≤ 2048 * ↑(sg_node 1 n)
  --> b0 : 2048 * ↑(sg_node 2 n) ≤ ↑(sg_rec 6 (sg_q n) 0)
  --> b1 : ↑(sg_S n) < (↑(sg_node 3 n) - ↑(sg_node 1 n)) ^ 2;  F0 : ↑(sg_node 4 n) = 0
  --> F1 : ↑(sg_S n) ≤ ↑(sg_node 5 n);  P0 : ↑(sg_node 6 n) = 0;  P1 : ↑(sg_S n) ≤ ↑(sg_node 7 n)
  have K (s) {f g a} (hs : Sol f g) (ha : Anchor g a) (a0 : sg_rec 0 (sg_q n) s / 65536 - 256 ≤ a)
    (a1 : a ≤ sg_rec 1 (sg_q n) s / 65536 - 256) := K s hs ha a0 a1
  --> K : ∀ (s : ℕ) {f g : ℝ → ℝ} {a : ℝ}, Sol f g → Anchor g a → ↑(sg_rec 0 (sg_q n) s) / 65536 - 256 ≤ a → a ≤ ↑(sg_rec 1 (sg_q n) s) / 65536 - 256 → Side f g a …
  have J : Job f g a (sg_q n) := by
    refine ⟨hs, ha, Nat.cast_div_le.trans (by push_cast; linarith only [a0]), ?_,
      K 0 hs ha (by linarith only [a0, r0]) (by linarith only [a1, r1]),
      K 1 hs.mirror ha.mirror (by linarith only [a1, l0]) (by linarith only [a0, l1])⟩
    --> ⊢ 32 * a + 8192 ≤ ↑(sg_A1 (sg_q n))
    have : sg_out 1 (sg_q n) ≤ 2048 * sg_A1 (sg_q n) := by rw [sg_A1]; /-> ⊢ sg_out 1 (sg_q n) ≤ 2048 * ((sg_out 1 (sg_q n) + 2047) / 2048) -/ omega
    rify at this; /-> this : ↑(sg_out 1 (sg_q n)) ≤ 2048 * ↑(sg_A1 (sg_q n)) -/ linarith only [this, a1]
  refine ⟨J, fun {b} hb (hl : a + sg_rec 6 (sg_q n) 0 / 65536 ≤ b) => ?_⟩
  --> b : ℝ;  hb : IsBest g (a + top f a) b;  hl : a + ↑(sg_rec 6 (sg_q n) 0) / 65536 ≤ b
  --> ⊢ ∃ n_1, sg_q n_1 = sg_q n ∧ Leaf f g a b n_1
  have t0 : sg_rec 4 (sg_q n) 0 / 65536 ≤ top f a := J.R.t0
  have t1 : top f a ≤ sg_rec 5 (sg_q n) 0 / 65536 := J.R.t1
  replace t1 : 32 * top f a ≤ sg_node 1 n := by linarith only [t1, m1]
  have S := le_S hs hb ((le_add_of_nonneg_right (by positivity)).trans hl) t1
  --> S : 1024 * top f a ^ 2 + ↑(sg_Ha (sg_q n)) - 16384 * V f g (a + top f a) + (↑(sg_node 1 n) - 32 * (b - a)) ^ 2 + 16384 * risk g b ≤ ↑(sg_S n)
  have F : 0 ≤ 1024 * top f a ^ 2 + sg_Ha (sg_q n) - 16384 * V f g (a + top f a) := by
    rw [V]; /-> ⊢ 0 ≤ … - 16384 * ((f (a + top f a) - (a + top f a)) ^ 2 / 16 + risk g (f (a + top f a))) -/ linarith only [hs.f_best (a + top f a) a, J.H1]
  refine descend H hP hn ⟨J, hb, ⟨by linarith only [t0, m0], t1⟩, ⟨by linarith only [hl, b0], ?_⟩, ⟨F0.trans_le F, ?_⟩, ?_, ?_⟩
  --> ⊢ 32 * (b - a) ≤ ↑(sg_node 3 n)
  · exact (sub_le_sub_iff_right _).1 (le_of_sq_le_sq (by linarith only [S, F, b1, risk_nonneg g b]) (sub_nonneg.2 (Nat.mono_cast le)))
  --> ⊢ 1024 * top f a ^ 2 + ↑(sg_Ha (sg_q n)) - 16384 * V f g (a + top f a) ≤ ↑(sg_node 5 n)
  · have := ha.top_nonneg hs
    --> this : 0 ≤ top f a
    grw [← F1, sg_S, Nat.cast_add, cast_sq, ← t1, ← V_nonneg]; /-> ⊢ 1024 * top f a ^ 2 + ↑(sg_Ha (sg_q n)) - 16384 * 0 ≤ ↑(sg_Ha (sg_q n)) + (32 * top f a) ^ 2 -/ linarith only
  --> ⊢ ↑(sg_node 6 n) ≤ 16384 * Kp g b b
  · linarith only [P0, Kp_nonneg g b b]
  --> ⊢ 16384 * Kp g b b ≤ ↑(sg_node 7 n)
  · grw [← sq_nonneg (_ - _), risk_split hs.g_lin.tame, ← Km_nonneg] at S; /-> S : 1024 * top f a ^ 2 + ↑(sg_Ha (sg_q n)) - 16384 * V f g (a + top f a) + 0 + 16384 * (Kp g b b + 0) ≤ ↑(sg_S n) -/ linarith only [S, F, P1]

end W.Sg

end

section -- Final.L.Sg.Main


/-! The Exit and Birth steps. -/

namespace W.Sg

open Numerics Dee

variable {f g : ℝ → ℝ} {a b u w x : ℝ} {i j k n q s lo hi : ℕ}

theorem of_max (h : i ≤ max (2048 * j) k) (hj : j ≤ 32 * x) (hk : k / 65536 ≤ x) : i / 65536 ≤ x := by
  rcases le_max_iff.1 h with h | h <;> rify at h <;> linarith

namespace Leaf

variable (N : Leaf f g a b n)
include N

theorem linked (h : 7 < sg_node 8 n) : (a + 3 < b ∧ top f a < 16 ∧ b < a + top f a + 15) ∧
    (sg_node 8 n = 8 ∧ |b| ≤ sg_B / 32 ∨ sg_node 8 n = 9 ∧ sg_born n (sg_node 11 n) = 1) := by
  obtain ⟨h1, h2, h3, h⟩ := (of_ite N.accept).2.2.2.2.2.2.2.resolve_left h.ne'
  --> h1 : 96 < sg_node 2 n;  h2 : sg_node 1 n < 512;  h3 : sg_node 3 n < sg_node 0 n + 480
  --> h : sg_node 8 n = 8 ∧ 8192 ≤ sg_A0 (sg_q n) + sg_node 2 n + sg_B ∧ sg_A1 (sg_q n) + sg_node 3 n ≤ 8192 + sg_B ∨ sg_node 8 n = 9 ∧ sg_born n (sg_node 11 n) = 1
  rify at h1 h2 h3
  --> h1 : 96 < ↑(sg_node 2 n);  h2 : ↑(sg_node 1 n) < 512;  h3 : ↑(sg_node 3 n) < ↑(sg_node 0 n) + 480
  refine ⟨⟨by linarith only [h1, N.l.1], by linarith only [h2, N.m.2], by linarith only [h3, N.l.2, N.m.1]⟩,
    h.imp_left fun ⟨e, h1, h2⟩ => ⟨e, ?_⟩⟩
  --> x✝ : sg_node 8 n = 8 ∧ 8192 ≤ sg_A0 (sg_q n) + sg_node 2 n + sg_B ∧ sg_A1 (sg_q n) + sg_node 3 n ≤ 8192 + sg_B
  --> e : sg_node 8 n = 8;  h1 : 8192 ≤ sg_A0 (sg_q n) + sg_node 2 n + sg_B
  --> h2 : sg_A1 (sg_q n) + sg_node 3 n ≤ 8192 + sg_B  ⊢ |b| ≤ ↑sg_B / 32
  rify at h1 h2
  --> h1 : 8192 ≤ ↑(sg_A0 (sg_q n)) + ↑(sg_node 2 n) + ↑sg_B
  --> h2 : ↑(sg_A1 (sg_q n)) + ↑(sg_node 3 n) ≤ 8192 + ↑sg_B
  exact abs_le.2 ⟨by linarith only [h1, N.A0, N.l.1], by linarith only [h2, N.A1, N.l.2]⟩

theorem next (h : 7 < sg_node 8 n) (hw : Anchor g w) (k : |b - w| ≤ 1) : Next f g a (w - a) :=
  have h := (N.linked h).1
  next_of N.sol N.anchor hw N.best k h.1 h.2.1 h.2.2

variable (B : sg_born n (sg_node 11 n) = 1)
include B

theorem H2 : 16384 * risk g b ≤ sg_H2 n := by
  have : risk g b ≤ sg_head n 5 / 16384 := (N.lands.post (of_ite B).1).H
  rw [sg_H2, Nat.cast_min]; /-> ⊢ 16384 * risk g b ≤ min ↑(sg_Hb n) ↑(sg_head n 5) -/ exact le_min N.Hb (by linarith)

theorem lt : a + top f a < b := by
  have := (of_ite B).2.2.1
  --> this : sg_node 1 n < sg_node 2 n
  rify at this; /-> this : ↑(sg_node 1 n) < ↑(sg_node 2 n) -/ linarith [N.m.2, N.l.1]

theorem d0 (hw : Anchor g w) (w0 : b ≤ w) (w1 : w ≤ b + 1) : w ≤ b + sg_head n 6 / 32 :=
  (N.lands.post (of_ite B).1).d0 (of_ite B).2.1 w hw w0 w1

theorem leaves (hu : IsBest g x u) (h : b + 1 < u) : b + sg_node 11 n / 32 ≤ x := by
  obtain ⟨hp, -, -, T0, T1, H, K⟩ := of_ite B
  --> hp : 0 < sg_node 10 n;  T0 : 33 + sg_head n 6 ≤ sg_node 11 n;  T1 : sg_node 11 n ≤ 128
  --> H : sg_H2 n ≤ 131072
  --> K : ∀ k < 512, k < 32 ∨ k < 97 ∧ sg_node 11 n ≤ pf_xi (sg_node 10 n - 1) k ∨ 2 * sg_node 11 n * (k + 1) + sg_H2 n ≤ sg_wall k (k + 1) (sg_kb n) + k * k
  have u0 : 0 ≤ 32 * (u - b) := by linarith only [h]
  have k0 := Nat.floor_le u0
  --> k0 : ↑⌊32 * (u - b)⌋₊ ≤ 32 * (u - b)
  have k1 := (Nat.lt_floor_add_one (32 * (u - b))).le
  --> k1 : 32 * (u - b) ≤ ↑⌊32 * (u - b)⌋₊ + 1
  have k2 : 32 ≤ ⌊32 * (u - b)⌋₊ := Nat.le_floor (by push_cast; /-> ⊢ 32 ≤ 32 * (u - b) -/ linarith only [h])
  generalize ⌊32 * (u - b)⌋₊ = k at k0 k1 k2
  --> k : ℕ;  k0 : ↑k ≤ 32 * (u - b);  k1 : 32 * (u - b) ≤ ↑k + 1;  k2 : 32 ≤ k
  by_contra! hx
  --> hx : x < b + ↑(sg_node 11 n) / 32  ⊢ False
  have key : 16384 * risk g u + 32 * (u - b) * (32 * (u - b)) < 2 * sg_node 11 n * (32 * (u - b)) + sg_H2 n := by
    linarith only [hu b, N.H2 B, mul_lt_mul_of_pos_left hx (by linarith only [h] : 0 < u - b)]
  refine key.not_ge ?_
  --> ⊢ 2 * ↑(sg_node 11 n) * (32 * (u - b)) + ↑(sg_H2 n) ≤ 16384 * risk g u + 32 * (u - b) * (32 * (u - b))
  rcases le_or_gt 512 k with hk | hk
  --> hk : 512 ≤ k
  · rify at hk; grw [T1, H, ← risk_nonneg]; push_cast
    --> hk : 512 ≤ ↑k  ⊢ 2 * 128 * (32 * (u - b)) + 131072 ≤ 16384 * 0 + 32 * (u - b) * (32 * (u - b))
    linarith only [hk, k0, mul_le_mul_of_nonneg_left (hk.trans k0) u0]
  --> hk : k < 512
  obtain ⟨hk, K⟩ | K := (K k hk).resolve_left k2.not_gt
  --> hk : k < 97;  K : sg_node 11 n ≤ pf_xi (sg_node 10 n - 1) k
  · refine (hx.not_ge ?_).elim
    --> ⊢ b + ↑(sg_node 11 n) / 32 ≤ x
    grw [K]
    --> ⊢ b + ↑(pf_xi (sg_node 10 n - 1) k) / 32 ≤ x
    exact (N.lands.post hp).xi k x u k2 hk (lt_of_lt_of_le (by omega) K) hu (by linarith only [k0]) (by linarith only [k1])
  --> K : 2 * sg_node 11 n * (k + 1) + sg_H2 n ≤ sg_wall k (k + 1) (sg_kb n) + k * k
  · rify at K
    --> K : 2 * ↑(sg_node 11 n) * (↑k + 1) + ↑(sg_H2 n) ≤ ↑(sg_wall k (k + 1) (sg_kb n)) + ↑k * ↑k
    grw [← k1, N.lands.wall N.sol k0 (by rwa [Nat.cast_succ]), k0, k0] at K; /-> K : 2 * ↑(sg_node 11 n) * (32 * (u - b)) + ↑(sg_H2 n) ≤ 16384 * risk g u + 32 * (u - b) * (32 * (u - b)) -/ exact K

theorem anchor' : ∃ w, Anchor g w ∧ b ≤ w ∧ w ≤ b + 1 :=
  exists_anchor N.sol (N.best.mono (N.sol.isBest b) (N.lt B)) <| not_lt.1 fun h => by
    --> ⊢ False
    have := (Nat.le_add_right ..).trans (of_ite B).2.2.2.1
    --> this : 33 ≤ sg_node 11 n
    rify at this; /-> this : 33 ≤ ↑(sg_node 11 n) -/ linarith only [this, N.leaves B (N.sol.isBest _) h]

theorem fits (t : 7 < sg_node 8 n) (h : sg_fits i s n = 1) (ht : ¬Anchor g (a + top f a)) (hw : Anchor g w) (w0 : b ≤ w)
    (w1 : w ≤ b + 1) : if s = 0 then Side f g w (Kn.rec i) else Side (mir f) (mir g) (-w) (Kn.rec i) := by
  obtain ⟨H0, H1, S, h⟩ := of_ite h
  --> H0 : kn_data 2 i = 0;  H1 : 4 * (sg_H2 n + sg_sq (sg_head n 6)) ≤ kn_data 3 i
  --> S : ∀ k < 16, kn_data 5 i ≤ 65536 * k ∨ kn_data (9 + k) i = 0 ∧ pf_s (sg_node 10 n - 1) (if s = 0 then k else 16) ≤ kn_data (25 + k) i
  --> h : s = 0 ∧ kn_data 4 i + 2048 * sg_head n 6 ≤ 2048 * sg_node 11 n ∧ kn_data 5 i = 1048576 ∧ kn_data 6 i = 0 ∧ kn_data 7 i = 0 ∧ kn_data 8 i = 2097152 ∨ s = 1 ∧ kn_data 4 i + 2048 * sg_node 1 n ≤ 2048 * sg_node 2 n ∧ 2048 * (sg_node 3 n + sg_head n 6) ≤ kn_data 5 i + 2048 * sg_node 0 n ∧ max (kn_data 6 i) (kn_data 7 i) + 2048 * sg_vn n ≤ 2048 * sg_node 2 n ∧ 2048 * (sg_node 3 n + sg_head n 6 + 32) ≤ kn_data 8 i
  obtain ⟨hp, hd, -, -, T, -⟩ := of_ite B
  --> hp : 0 < sg_node 10 n;  hd : sg_head n 6 ≤ 32;  T : sg_node 11 n ≤ 128
  have hs := N.sol
  --> hs : Sol f g
  have P := N.lands.post hp
  --> P : Pf.Post g (a + top f a) b (Pf.prof (sg_node 10 n - 1))
  have d := N.d0 B hw w0 w1
  --> d : w ≤ b + ↑(sg_head n 6) / 32
  have num {k n} (h : kn_data k i = n) : kn_num k i = n / 65536 := h ▸ rfl
  have zero {k} (h : kn_data k i = 0) : kn_num k i = 0 := by simp [num h]
  replace H1 : risk g w ≤ kn_data 3 i / 65536 := by
    have := sub_nonneg.2 w0
    --> this : 0 ≤ w - b
    grw [← H1]; push_cast [cast_sq]
    --> ⊢ risk g w ≤ 4 * (↑(sg_H2 n) + ↑(sg_head n 6) ^ 2) / 65536
    grw [← N.H2 B, ← show 32 * (w - b) ≤ sg_head n 6 by linarith only [d]]; /-> ⊢ risk g w ≤ 4 * (16384 * risk g b + (32 * (w - b)) ^ 2) / 65536 -/ linarith only [hw b]
  have S {f g w} (hs : Sol f g) (hw : Anchor g w) (t1 : top f w ≤ kn_data 5 i / 65536) {j : ℕ} {ξ : ℝ} (h0 : j < ξ) (h1 : ξ < top f w) :
      j < 16 ∧ w + kn_num (9 + j) i * ξ ≤ f (w + ξ) ∧
        pf_s (sg_node 10 n - 1) (if s = 0 then j else 16) / 65536 * ξ ≤ kn_num (25 + j) i * ξ := by
    have lt : j < 16 := mod_cast (h0.trans h1).trans_le (top_le ..)
    have := j.cast_nonneg.trans_lt h0
    --> this : 0 < ξ
    obtain ⟨s0, s1⟩ := (S j lt).resolve_left (by rify; /-> ⊢ ¬↑(kn_data 5 i) ≤ 65536 * ↑j -/ linarith only [t1, h0, h1])
    --> s0 : kn_data (9 + j) i = 0
    --> s1 : pf_s (sg_node 10 n - 1) (if s = 0 then j else 16) ≤ kn_data (25 + j) i
    exact ⟨lt, by simpa [zero s0] using hw.le_f hs (lt_add_of_pos_right w this), by grw [s1, kn_num]⟩
  rcases h with ⟨rfl, t0, t1, l, G0, G1⟩ | ⟨rfl, t0, t1, l, G1⟩
  --> h : sg_fits i 0 n = 1
  --> S✝ : ∀ k < 16, kn_data 5 i ≤ 65536 * k ∨ kn_data (9 + k) i = 0 ∧ pf_s (sg_node 10 n - 1) (if 0 = 0 then k else 16) ≤ kn_data (25 + k) i
  --> S : ∀ {f g : ℝ → ℝ} {w : ℝ}, Sol f g → Anchor g w → top f w ≤ ↑(kn_data 5 i) / 65536 → ∀ {j : ℕ} {ξ : ℝ}, ↑j < ξ → ξ < top f w → j < 16 ∧ … ∧ ↑(pf_s (sg_node 10 n - 1) (if 0 = 0 then j else 16)) / 65536 * ξ ≤ kn_num (25 + j) i * ξ
  --> t0 : kn_data 4 i + 2048 * sg_head n 6 ≤ 2048 * sg_node 11 n;  t1 : kn_data 5 i = 1048576
  --> l : kn_data 6 i = 0;  G0 : kn_data 7 i = 0;  G1 : kn_data 8 i = 2097152
  --> ⊢ if 0 = 0 then Side f g w (Kn.rec i) else Side (mir f) (mir g) (-w) (Kn.rec i)
  · replace t1 : top f w ≤ kn_num 5 i := (top_le ..).trans (by norm_num [num t1])
    replace G1 : kn_num 8 i = 32 := by norm_num [num G1]
    replace l := hw.gap_land hs (.inl (zero l).le)
    --> l : (Anchor g (w + top f w) → kn_num 6 i ≤ top f w) ∧ ∀ (ξ : ℝ), top f w < ξ → w + kn_num 6 i ≤ f (w + ξ)
    rify at t0 T
    --> t0 : ↑(kn_data 4 i) + 2048 * ↑(sg_head n 6) ≤ 2048 * ↑(sg_node 11 n);  T : ↑(sg_node 11 n) ≤ 128
    refine ⟨(zero H0).trans_le (risk_nonneg ..), H1, ?_, t1, l.2, fun G h => (zero G0).trans_le (zero_le_two.trans h.gap.le),
      fun G h => h.le.trans G1.ge, fun h => (h.ne G1).elim, fun j ξ h0 _ h1 => (S hs hw t1 h0 h1).2.1, fun j ξ h0 h h1 => ?_, l.1⟩
    --> ⊢ (Kn.rec i).t0 ≤ top f w
    · have := (sg_head n 6).cast_nonneg (α := ℝ)
      --> this : 0 ≤ ↑(sg_head n 6)
      refine le_top_of_forall (c := kn_data 4 i / 65536) (by linarith only [this, t0, T]) fun ξ h => not_lt.1 fun k => ?_
      --> ξ : ℝ;  h : ξ < ↑(kn_data 4 i) / 65536;  k : w + 1 < f (w + ξ)  ⊢ False
      linarith only [N.leaves B (hs.isBest (w + ξ)) (by linarith only [k, w0]), h, t0, d]
    --> j : ℕ;  ξ : ℝ;  h0 : ↑j < ξ;  h : ξ ≤ ↑j + 1;  h1 : ξ < top f w
    --> ⊢ f (w + ξ) ≤ w + (Kn.rec i).s1 j * ξ
    · obtain ⟨lt, -, k⟩ := S hs hw t1 h0 h1
      --> lt : j < 16
      --> k : ↑(pf_s (sg_node 10 n - 1) (if 0 = 0 then j else 16)) / 65536 * ξ ≤ kn_num (25 + j) i * ξ
      exact (P.right hd w hw w0 w1 j ξ _ lt h0 h (hs.isBest _) (hw.before hs (by linarith only [h1]))).trans (add_le_add le_rfl k)
  --> h : sg_fits i 1 n = 1
  --> S✝ : ∀ k < 16, kn_data 5 i ≤ 65536 * k ∨ kn_data (9 + k) i = 0 ∧ pf_s (sg_node 10 n - 1) (if 1 = 0 then k else 16) ≤ kn_data (25 + k) i
  --> S : ∀ {f g : ℝ → ℝ} {w : ℝ}, Sol f g → Anchor g w → top f w ≤ ↑(kn_data 5 i) / 65536 → ∀ {j : ℕ} {ξ : ℝ}, ↑j < ξ → ξ < top f w → j < 16 ∧ … ∧ ↑(pf_s (sg_node 10 n - 1) (if 1 = 0 then j else 16)) / 65536 * ξ ≤ kn_num (25 + j) i * ξ
  --> t0 : kn_data 4 i + 2048 * sg_node 1 n ≤ 2048 * sg_node 2 n
  --> t1 : 2048 * (sg_node 3 n + sg_head n 6) ≤ kn_data 5 i + 2048 * sg_node 0 n
  --> l : max (kn_data 6 i) (kn_data 7 i) + 2048 * sg_vn n ≤ 2048 * sg_node 2 n
  --> G1 : 2048 * (sg_node 3 n + sg_head n 6 + 32) ≤ kn_data 8 i
  --> ⊢ if 1 = 0 then Side f g w (Kn.rec i) else Side (mir f) (mir g) (-w) (Kn.rec i)
  have X := N.next t hw (abs_le.2 ⟨by linarith only [w1], by linarith only [w0]⟩)
  --> X : Next f g a (w - a)
  have e := X.eq
  --> e : top f a + top (mir f) (-(a + (w - a))) = w - a
  replace X := X.symm N.anchor
  --> X : Next (mir f) (mir g) (-(a + (w - a))) (w - a)
  rw [add_sub_cancel] at e X
  --> e : top f a + top (mir f) (-w) = w - a;  X : Next (mir f) (mir g) (-w) (w - a)
  rify at t0 t1 l G1
  --> t0 : ↑(kn_data 4 i) + 2048 * ↑(sg_node 1 n) ≤ 2048 * ↑(sg_node 2 n)
  --> t1 : 2048 * (↑(sg_node 3 n) + ↑(sg_head n 6)) ≤ ↑(kn_data 5 i) + 2048 * ↑(sg_node 0 n)
  --> l : max ↑(kn_data 6 i) ↑(kn_data 7 i) + 2048 * ↑(sg_vn n) ≤ 2048 * ↑(sg_node 2 n)
  --> G1 : 2048 * (↑(sg_node 3 n) + ↑(sg_head n 6) + 32) ≤ ↑(kn_data 8 i)
  replace t1 : top (mir f) (-w) ≤ kn_data 5 i / 65536 := by linarith only [t1, e, d, N.m.1, N.l.2]
  have land {ξ u} (h : top (mir f) (-w) < ξ) (hu : IsBest (mir g) (-w + ξ) u) :
      kn_data 6 i / 65536 ≤ w + u ∧ kn_data 7 i / 65536 ≤ w + u := by
    have := N.below (mir_mir g ▸ hu.mirror) (by linarith only [h, e])
    --> this : -u ≤ a + ↑(sg_vn n) / 32
    rw [← max_add_add_right, max_le_iff] at l
    --> l : ↑(kn_data 6 i) + 2048 * ↑(sg_vn n) ≤ 2048 * ↑(sg_node 2 n) ∧ ↑(kn_data 7 i) + 2048 * ↑(sg_vn n) ≤ 2048 * ↑(sg_node 2 n)
    constructor <;> linarith only [this, l.1, l.2, w0, N.l.1]
  have ne (h : Anchor (mir g) (-w + top (mir f) (-w))) : False := ht (by convert mir_mir g ▸ h.mirror; /-> h : Anchor (mir g) (-w + top (mir f) (-w))  ⊢ a + top f a = -(-w + top (mir f) (-w)) -/ linarith only [e])
  refine ⟨(zero H0).trans_le (risk_nonneg ..), by rwa [risk_mir, neg_neg], ?_, t1,
    fun ξ h => neg_add_le_iff_le_add.2 (land h (hs.mirror.isBest _)).1, fun G h => ?_, fun G h => ?_, fun _ => ⟨_, X⟩,
    fun j ξ h0 _ h1 => (S hs.mirror hw.mirror t1 h0 h1).2.1, fun j ξ h0 _ h1 => ?_, fun h => (ne h).elim⟩
  --> ⊢ (Kn.rec i).t0 ≤ top (mir f) (-w)
  · change kn_data 4 i / (65536 : ℝ) ≤ _; /-> ⊢ ↑(kn_data 4 i) / 65536 ≤ top (mir f) (-w) -/ linarith only [t0, e, w0, N.m.2, N.l.1]
  --> G : ℝ;  h : Next (mir f) (mir g) (-w) G  ⊢ (Kn.rec i).G0 ≤ G
  · have : top (mir f) (-w) ≤ G := by linarith only [h.eq, h.anchor.mirror.top_nonneg hs.mirror.mirror]
    exact (land (this.lt_of_ne fun k => ne (k ▸ h.anchor)) h.anchor).2.trans_eq (add_neg_cancel_left ..)
  --> G : ℝ;  h : Next (mir f) (mir g) (-w) G  ⊢ G ≤ (Kn.rec i).G1
  · have := (N.anchor.top_nonneg hs).lt_of_ne fun k => ht (by rw [← k, add_zero]; /-> k : 0 = top f a  ⊢ Anchor g a -/ exact N.anchor)
    --> this : 0 < top f a
    have k := h.after (x := -(a + top f a / 2)) hs.mirror (by linarith only [e, this])
    --> k : -w + G - 1 ≤ mir f (-(a + top f a / 2))
    grw [mir, neg_neg, ← N.anchor.le_f hs (by linarith only [this])] at k
    --> k : -w + G - 1 ≤ -a
    change G ≤ kn_data 8 i / 65536; linarith only [k, G1, d, N.l.2]
  --> j : ℕ;  ξ : ℝ;  h0 : ↑j < ξ;  x✝ : ξ ≤ ↑j + 1;  h1 : ξ < top (mir f) (-w)
  --> ⊢ mir f (-w + ξ) ≤ -w + (Kn.rec i).s1 j * ξ
  · have : _ ≤ pf_s (sg_node 10 n - 1) 16 / (65536 : ℝ) * _ := P.left hd w hw w0 w1 (-(-w + ξ)) _
      (by linarith only [j.cast_nonneg.trans_lt h0]) (hs.isBest _) (N.best.mono (hs.isBest _) (by linarith only [h1, e]))
    --> this : w - f (-(-w + ξ)) ≤ ↑(pf_s (sg_node 10 n - 1) 16) / 65536 * (w - -(-w + ξ))
    refine le_trans ?_ (add_le_add le_rfl (S hs.mirror hw.mirror t1 h0 h1).2.2)
    --> ⊢ mir f (-w + ξ) ≤ -w + ↑(pf_s (sg_node 10 n - 1) (if 1 = 0 then j else 16)) / 65536 * ξ
    rw [mir, if_neg one_ne_zero]; /-> ⊢ -f (-(-w + ξ)) ≤ -w + ↑(pf_s (sg_node 10 n - 1) 16) / 65536 * ξ -/ linarith only [this]

end Leaf

theorem Exit.right (E : Exit f g a q) : ∃ b n, (∀ c, c ≤ b ↔ ∀ x, a + top f a < x → c ≤ f x) ∧ sg_q n = q ∧ Leaf f g a b n := by
  obtain ⟨b, h1, h2⟩ := E.sol.exists_right (a + top f a)
  --> b : ℝ;  h1 : IsBest g (a + top f a) b;  h2 : ∀ (c : ℝ), c ≤ b ↔ ∀ (x : ℝ), a + top f a < x → c ≤ f x
  obtain ⟨n, h⟩ := E.leaf h1 ((h2 _).2 fun x h => add_sub_cancel a x ▸ E.R.land _ (lt_sub_iff_add_lt'.2 h))
  --> n : ℕ;  h : sg_q n = q ∧ Leaf f g a b n
  exact ⟨b, n, h2, h⟩

theorem Exit.first (E : Exit f g a q) : ∃ b n, (∀ w, Anchor g w → a + top f a ≤ w → b ≤ w) ∧ sg_q n = q ∧ Leaf f g a b n := by
  by_cases h : Anchor g (a + top f a)
  --> h : Anchor g (a + top f a)
  · obtain ⟨n, k⟩ := E.leaf h (add_le_add le_rfl (E.R.gap h))
    --> n : ℕ;  k : sg_q n = q ∧ Leaf f g a (a + top f a) n
    exact ⟨_, n, fun _ _ => id, k⟩
  --> h : ¬Anchor g (a + top f a)
  obtain ⟨b, n, h2, rfl, N⟩ := E.right
  --> b : ℝ;  n : ℕ;  h2 : ∀ (c : ℝ), c ≤ b ↔ ∀ (x : ℝ), a + top f a < x → c ≤ f x;  N : Leaf f g a b n
  --> E : Exit f g a (sg_q n)
  --> ⊢ ∃ b n_1, (∀ (w : ℝ), Anchor g w → a + top f a ≤ w → b ≤ w) ∧ sg_q n_1 = sg_q n ∧ Leaf f g a b n_1
  exact ⟨b, n, fun w hw k => N.best.mono hw (k.lt_of_ne fun e => h (e ▸ hw)), rfl, N⟩

variable (H : Hyp) (HK : Kn.Hyp) (hv : value ≤ 0.2343) (hP : ∀ p < pf_count, (Pf.prof p).Valid) (C : Cover (sg_B / 32) (sg_A / 32))

include H hP C in
theorem exit (h : sg_exit i q n = 1) (K : ∀ s, Know (Kn.rec (kn_src i s))) : Know (Kn.rec i) := by
  intro f g a hs ha a0 a1
  --> f g : ℝ → ℝ;  a : ℝ;  hs : Sol f g;  ha : Anchor g a;  a0 : (Kn.rec i).a0 ≤ a;  a1 : a ≤ (Kn.rec i).a1
  --> ⊢ Side f g a (Kn.rec i)
  have E := exit_of H hP h K hs ha a0 a1
  --> E : Exit f g a q
  have R := E.R
  --> R : Side f g a (src q 0)
  obtain ⟨rfl, -, -, -, -, -, -, H0, H1, -, -, -, -, -, -, -, -, S⟩ := of_ite h
  --> h : sg_exit (sg_job 0 q) q n = 1;  K : ∀ (s : ℕ), Know (Kn.rec (kn_src (sg_job 0 q) s))
  --> a0 : (Kn.rec (sg_job 0 q)).a0 ≤ a;  a1 : a ≤ (Kn.rec (sg_job 0 q)).a1;  H0 : sg_out 2 q ≤ sg_rec 2 q 0
  --> H1 : sg_rec 3 q 0 ≤ sg_out 3 q
  --> S : ∀ k < 16, sg_out 5 q ≤ 65536 * k ∨ sg_out (9 + k) q ≤ sg_rec (9 + k) q 0 ∧ sg_rec (25 + k) q 0 ≤ sg_out (25 + k) q
  --> ⊢ Side f g a (Kn.rec (sg_job 0 q))
  obtain ⟨b, n, hb, e, N⟩ := E.right
  --> h : sg_exit (sg_job 0 q) q n✝ = 1;  b : ℝ
  --> hb : ∀ (c : ℝ), c ≤ b ↔ ∀ (x : ℝ), a + top f a < x → c ≤ f x;  e : sg_q n = q;  N : Leaf f g a b n
  obtain ⟨c, m, hc, e', M⟩ := E.first
  --> c : ℝ;  m : ℕ;  hc : ∀ (w : ℝ), Anchor g w → a + top f a ≤ w → c ≤ w;  e' : sg_q m = q
  --> M : Leaf f g a c m
  obtain ⟨-, -, t0, t1, l, -, G1, -⟩ := of_ite (e ▸ N.accept)
  --> t0 : sg_out 4 q ≤ max (2048 * sg_node 0 n) (sg_rec 4 q 0)
  --> t1 : min (2048 * sg_node 1 n) (sg_rec 5 q 0) ≤ sg_out 5 q
  --> l : sg_out 6 q ≤ max (2048 * sg_node 2 n) (sg_rec 6 q 0)
  --> G1 : sg_rec 8 q 0 ≤ sg_out 8 q ∨ 7 < sg_node 8 n ∧ 2048 * (sg_node 3 n + 32) ≤ sg_out 8 q
  obtain ⟨-, -, -, -, l', G0, -⟩ := of_ite (e' ▸ M.accept)
  --> l' : sg_out 6 q ≤ max (2048 * sg_node 2 m) (sg_rec 6 q 0)
  --> G0 : sg_out 7 q ≤ max (2048 * sg_node 2 m) (sg_rec 7 q 0)
  replace t1 : top f a ≤ sg_out 5 q / 65536 :=
    (min_le_iff.1 t1).elim (fun h => by rify at h; linarith only [h, N.m.2]) fun h => R.t1.trans (Kn.num_le h)
  have S {j : ℕ} {ξ : ℝ} (h0 : j < ξ) (h1 : ξ < top f a) :=
    (S j (mod_cast (h0.trans h1).trans_le (top_le ..))).resolve_left (by rify; /-> j : ℕ;  ξ : ℝ;  h0 : ↑j < ξ;  h1 : ξ < top f a  ⊢ ¬↑(sg_out 5 q) ≤ 65536 * ↑j -/ linarith only [t1, h0, h1])
  --> S : ∀ {j : ℕ} {ξ : ℝ}, ↑j < ξ → ξ < top f a → sg_out (9 + j) q ≤ sg_rec (9 + j) q 0 ∧ sg_rec (25 + j) q 0 ≤ sg_out (25 + j) q
  have mono {j : ℕ} {ξ x y : ℝ} (h0 : j < ξ) (h : x ≤ y) : a + x * ξ ≤ a + y * ξ :=
    add_le_add le_rfl (mul_le_mul_of_nonneg_right h (j.cast_nonneg.trans h0.le))
  refine ⟨(Kn.num_le H0).trans R.H0, R.H1.trans (Kn.num_le H1), of_max t0 N.m.1 R.t0, t1,
    fun ξ h => le_sub_iff_add_le'.1 (of_max l ?_ (le_sub_iff_add_le'.2 (R.land ξ h))), fun G h => of_max G0 ?_ (R.G0 G h),
    fun G h => G1.elim (fun k => (R.G1 G h).trans (Kn.num_le k)) fun ⟨_, k⟩ => ?_,
    fun h => G1.elim (fun k => R.next ((Kn.num_le k).trans_lt h)) fun ⟨k, _⟩ => ?_,
    fun j ξ h0 h h1 => (mono h0 (Kn.num_le (S h0 h1).1)).trans (R.s0 j ξ h0 h h1),
    fun j ξ h0 h h1 => (R.s1 j ξ h0 h h1).trans (mono h0 (Kn.num_le (S h0 h1).2)), fun h => of_max l' ?_ (R.gap h)⟩
  --> ξ : ℝ;  h : top f a < ξ  ⊢ ↑(sg_node 2 n) ≤ 32 * (f (a + ξ) - a)
  · linarith only [N.l.1, (hb b).1 le_rfl _ (add_lt_add_right h a)]
  --> G : ℝ;  h : Next f g a G  ⊢ ↑(sg_node 2 m) ≤ 32 * G
  · linarith only [M.l.1, hc _ h.anchor (by linarith only [h.eq, h.anchor.mirror.top_nonneg hs.mirror])]
  --> G : ℝ;  h : Next f g a G;  x✝ : 7 < sg_node 8 n ∧ 2048 * (sg_node 3 n + 32) ≤ sg_out 8 q
  --> left✝ : 7 < sg_node 8 n;  k : 2048 * (sg_node 3 n + 32) ≤ sg_out 8 q  ⊢ G ≤ (Kn.rec (sg_job 0 q)).G1
  · change G ≤ sg_out 8 q / 65536; rify at k; /-> k : 2048 * (↑(sg_node 3 n) + 32) ≤ ↑(sg_out 8 q) -/ linarith only [k, N.l.2, (hb _).2 fun _ => h.after hs]
  --> h : (Kn.rec (sg_job 0 q)).G1 < 32;  x✝ : 7 < sg_node 8 n ∧ 2048 * (sg_node 3 n + 32) ≤ sg_out 8 q
  --> k : 7 < sg_node 8 n;  right✝ : 2048 * (sg_node 3 n + 32) ≤ sg_out 8 q  ⊢ ∃ G, Next f g a G
  · obtain ⟨-, B⟩ | ⟨-, B⟩ := (N.linked k).2
    --> B : |b| ≤ ↑sg_B / 32
    · obtain ⟨w, hw, h, -⟩ := C hs N.best B
      --> w : ℝ;  hw : Anchor g w;  h : |b - w| ≤ 1
      exact ⟨_, N.next k hw h⟩
    --> B : sg_born n (sg_node 11 n) = 1
    · obtain ⟨w, hw, w0, w1⟩ := N.anchor' B
      --> w : ℝ;  hw : Anchor g w;  w0 : b ≤ w;  w1 : w ≤ b + 1
      exact ⟨_, N.next k hw (abs_le.2 ⟨by linarith only [w1], by linarith only [w0]⟩)⟩
  --> h : Anchor g (a + top f a)  ⊢ ↑(sg_node 2 m) ≤ 32 * top f a
  · linarith only [M.l.1, hc _ h le_rfl]

/-- Either `w` is born from `a`, or there is an anchor between them to go on from. -/
theorem Exit.parent (E : Exit f g a q) (C : Cover (sg_B / 32) (sg_A / 32)) (h : sg_parent i s lo hi q = 1) (hw : Anchor g w)
    (aw : a < w) (w0 : lo ≤ 65536 * (w + 256)) (w1 : 65536 * (w + 256) ≤ hi) :
    (if s = 0 then Side f g w (Kn.rec i) else Side (mir f) (mir g) (-w) (Kn.rec i)) ∨
      ∃ c, Anchor g c ∧ a + 1 ≤ c ∧ (c ≤ sg_A / 32 ∨ c ≤ w - 1) := by
  obtain ⟨t0, up, s1, h⟩ := of_ite h
  --> t0 : 67584 ≤ sg_out 4 q;  up : sg_up q 0 33 < 2097152;  s1 : sg_rec 25 q 0 < 65536
  --> h : ∀ e < sg_job 1 q + 1 - sg_job 2 q, sg_node 8 (sg_job 2 q + e) < 7 ∨ sg_node 8 (sg_job 2 q + e) = 8 ∨ hi < 2048 * (sg_A0 q + max (sg_node 0 (sg_job 2 q + e)) (sg_node 2 (sg_job 2 q + e))) ∨ sg_node 8 (sg_job 2 q + e) = 9 ∧ (2048 * (sg_A1 q + sg_node 3 (sg_job 2 q + e) + sg_head (sg_job 2 q + e) 6) < lo ∨ sg_fits i s (sg_job 2 q + e) = 1)
  obtain ⟨b, n, hb, rfl, N⟩ := E.first
  --> b : ℝ;  n : ℕ;  hb : ∀ (w : ℝ), Anchor g w → a + top f a ≤ w → b ≤ w;  N : Leaf f g a b n
  --> E : Exit f g a (sg_q n);  h✝ : sg_parent i s lo hi (sg_q n) = 1;  t0 : 67584 ≤ sg_out 4 (sg_q n)
  --> up : sg_up (sg_q n) 0 33 < 2097152;  s1 : sg_rec 25 (sg_q n) 0 < 65536
  obtain ⟨n0, n1, t, -⟩ := of_ite N.accept
  --> n0 : sg_job 2 (sg_q n) ≤ n;  n1 : n ≤ sg_job 1 (sg_q n)
  --> t : sg_out 4 (sg_q n) ≤ max (2048 * sg_node 0 n) (sg_rec 4 (sg_q n) 0)
  have hs := N.sol
  --> hs : Sol f g
  rify at t0 up s1
  --> t0 : 67584 ≤ ↑(sg_out 4 (sg_q n));  up : ↑(sg_up (sg_q n) 0 33) < 2097152
  --> s1 : ↑(sg_rec 25 (sg_q n) 0) < 65536
  replace t0 : 33 / 32 ≤ top f a := by linarith only [t0, of_max t N.m.1 N.R.t0]
  have tw := N.anchor.top_le_of_isBest hs hw <| lt_of_not_ge fun k => by
    --> k : w ≤ a + 1  ⊢ False
    replace k := le_up (j := 33) hs N.anchor N.R hw (by linarith only [k, t0]) (by push_cast; /-> ⊢ 32 * (w - a) < 33 -/ linarith only [k])
    --> k : w ≤ a + ↑(sg_up (sg_q n) 0 33) / 2097152
    obtain ⟨ξ, h0, h1⟩ := exists_between (show w - a < min 1 (65536 / 65535 * (w - a)) from
      lt_min (by linarith only [k, up]) (by linarith only [aw]))
    --> ξ : ℝ;  h0 : w - a < ξ;  h1 : ξ < min 1 (65536 / 65535 * (w - a))
    rw [lt_min_iff] at h1
    --> h1 : ξ < 1 ∧ ξ < 65536 / 65535 * (w - a)
    have p := (sub_pos.2 aw).trans h0
    --> p : 0 < ξ
    have : _ ≤ a + sg_rec 25 (sg_q n) 0 / 65536 * ξ := N.R.s1 0 ξ (mod_cast p) (by simpa using h1.1.le) (by linarith only [h1.1, t0])
    --> this : f (a + ξ) ≤ a + ↑(sg_rec 25 (sg_q n) 0) / 65536 * ξ
    grw [← hw.le_f hs (sub_lt_iff_lt_add'.1 h0), Nat.le_of_lt_succ (n := 65535) (m := sg_rec ..) (mod_cast s1)] at this
    --> this : w ≤ a + ↑65535 / 65536 * ξ
    push_cast at this; /-> this : w ≤ a + 65535 / 65536 * ξ -/ linarith only [this, h1.2]
  --> tw : a + top f a ≤ w
  have bw := hb w hw tw
  --> bw : b ≤ w
  replace h := h (n - sg_job 2 (sg_q n)) (by omega)
  rw [Nat.add_sub_cancel' n0] at h
  --> h : sg_node 8 n < 7 ∨ sg_node 8 n = 8 ∨ hi < 2048 * (sg_A0 (sg_q n) + max (sg_node 0 n) (sg_node 2 n)) ∨ sg_node 8 n = 9 ∧ (2048 * (sg_A1 (sg_q n) + sg_node 3 n + sg_head n 6) < lo ∨ sg_fits i s n = 1)
  rcases h with h | h | h | ⟨t, h⟩
  --> h : sg_node 8 n < 7
  · exact (h.not_ge N.type).elim
  --> h : sg_node 8 n = 8
  · obtain ⟨k, B⟩ := N.linked (by omega)
    --> k : a + 3 < b ∧ top f a < 16 ∧ b < a + top f a + 15
    --> B : sg_node 8 n = 8 ∧ |b| ≤ ↑sg_B / 32 ∨ sg_node 8 n = 9 ∧ sg_born n (sg_node 11 n) = 1
    obtain ⟨c, hc, h1, h2⟩ := C hs N.best (B.resolve_right (by omega)).2
    --> c : ℝ;  hc : Anchor g c;  h1 : |b - c| ≤ 1;  h2 : |c| ≤ ↑sg_A / 32
    exact .inr ⟨c, hc, by linarith only [k.1, le_of_abs_le h1], .inl (le_of_abs_le h2)⟩
  --> h : hi < 2048 * (sg_A0 (sg_q n) + max (sg_node 0 n) (sg_node 2 n))
  · rify at h; grw [max_le (c := 32 * (w - a))] at h
    --> h : ↑hi < 2048 * (↑(sg_A0 (sg_q n)) + 32 * (w - a))
    exacts [by linarith only [h, w1, N.A0], by linarith only [N.m.1, tw], by linarith only [N.l.1, bw]]
  --> t : sg_node 8 n = 9;  h : 2048 * (sg_A1 (sg_q n) + sg_node 3 n + sg_head n 6) < lo ∨ sg_fits i s n = 1
  obtain ⟨k, B⟩ := N.linked (by omega)
  --> k : a + 3 < b ∧ top f a < 16 ∧ b < a + top f a + 15
  --> B : sg_node 8 n = 8 ∧ |b| ≤ ↑sg_B / 32 ∨ sg_node 8 n = 9 ∧ sg_born n (sg_node 11 n) = 1
  replace B := (B.resolve_left (by omega)).2
  --> B : sg_born n (sg_node 11 n) = 1
  rcases le_or_gt w (b + 1) with wb | wb
  --> wb : w ≤ b + 1
  · refine .inl (N.fits B (by omega) (h.resolve_left ?_) (fun h => (N.lt B).not_ge (hb _ h le_rfl)) hw bw wb)
    --> ⊢ ¬2048 * (sg_A1 (sg_q n) + sg_node 3 n + sg_head n 6) < lo
    rify; /-> ⊢ ¬2048 * (↑(sg_A1 (sg_q n)) + ↑(sg_node 3 n) + ↑(sg_head n 6)) < ↑lo -/ linarith only [w0, N.d0 B hw bw wb, N.A1, N.l.2]
  --> wb : b + 1 < w
  obtain ⟨c, hc, c0, c1⟩ := N.anchor' B
  --> c : ℝ;  hc : Anchor g c;  c0 : b ≤ c;  c1 : c ≤ b + 1
  have := (of_ite B).2.2.2.1
  --> this : 33 + sg_head n 6 ≤ sg_node 11 n
  rify at this
  --> this : 33 + ↑(sg_head n 6) ≤ ↑(sg_node 11 n)
  exact .inr ⟨c, hc, by linarith only [k.1, c0], .inr (by linarith only [this, N.d0 B hc c0 c1, N.leaves B hw wb])⟩

include H C in
theorem cover : Cover 4 5 := fun f g x u hs hu h =>
  have ⟨a, ha, k, _⟩ := C hs hu (by grw [h, ← H.1]; /-> ⊢ 4 ≤ ↑128 / 32 -/ norm_num)
  ⟨a, ha, k, by linarith only [h, k, abs_sub_comm u a, abs_sub_abs_le_abs_sub a u]⟩

include H HK hv hP C

theorem birth (hi' : i < kn_count) (hk : kn_kind i = 4) (K : ∀ j < i, Know (Kn.rec j)) (h : sg_birth i s lo hi = 1)
    (hs : Sol f g) (hw : Anchor g w) (w0 : lo ≤ 65536 * (w + 256)) (w1 : 65536 * (w + 256) ≤ hi) :
    if s = 0 then Side f g w (Kn.rec i) else Side (mir f) (mir g) (-w) (Kn.rec i) := by
  obtain ⟨hN, h0, hA, h⟩ := of_ite h
  --> hN : 0 < kn_nsrc i;  h0 : kn_data 0 (kn_src i 0) ≤ 16449536;  hA : 2048 * (8192 + sg_A) < lo
  --> h : ∀ n < kn_nsrc i, kn_kind (kn_src i n) = 3 ∧ sg_parent i s lo hi (sg_idx (kn_src i n)) = 1 ∧ (if n + 1 < kn_nsrc i then kn_data 0 (kn_src i (n + 1)) else max (2048 * (8192 + sg_A)) (hi - 65536)) ≤ kn_data 1 (kn_src i n)
  rify at h0 hA
  --> h0 : ↑(kn_data 0 (kn_src i 0)) ≤ 16449536;  hA : 2048 * (8192 + ↑sg_A) < ↑lo
  replace hA : sg_A / 32 < w := by linarith only [hA, w0]
  have f0 : |f 0| ≤ 4 := by simpa using f_tube hs hv 0
  obtain ⟨a, ha, a0, a1⟩ := C hs (hs.isBest 0) (by grw [f0, ← H.1]; norm_num)
  --> a : ℝ;  ha : Anchor g a;  a0 : |f 0 - a| ≤ 1;  a1 : |a| ≤ ↑sg_A / 32
  replace a0 : -5 ≤ a := by linarith only [le_of_abs_le a0, neg_le_of_abs_le f0]
  replace a1 : a ≤ sg_A / 32 ∨ a ≤ w - 1 := .inl (le_of_abs_le a1)
  obtain ⟨m, hm⟩ := exists_nat_ge (w - a)
  --> m : ℕ;  hm : w - a ≤ ↑m
  induction m generalizing a with
  --> hm : w - a ≤ ↑0
  | zero => exfalso; push_cast at hm; /-> hm : w - a ≤ 0  ⊢ False -/ rcases a1 with k | k <;> linarith only [k, hm, hA]
  | succ m ih =>
    --> ih : ∀ (a : ℝ), Anchor g a → -5 ≤ a → a ≤ ↑sg_A / 32 ∨ a ≤ w - 1 → w - a ≤ ↑m → if s = 0 then Side f g w (Kn.rec i) else Side (mir f) (mir g) (-w) (Kn.rec i)
    --> hm : w - a ≤ ↑(m + 1)
    have le {i j : ℕ} (h : i ≤ j) : i / 65536 - 256 ≤ (j / 65536 - 256 : ℝ) := by gcongr
    obtain ⟨n, hn, b0, b1⟩ := Kn.chain (a := a) (lo := fun n => kn_a0 (kn_src i n)) (hi := fun n => kn_a1 (kn_src i n))
      (b := (max (2048 * (8192 + sg_A)) (hi - 65536) : ℕ) / 65536 - 256) hN (by rw [kn_a0, kn_num]; /-> ⊢ ↑(kn_data 0 (kn_src i 0)) / 65536 - 256 ≤ a -/ linarith only [h0, a0])
      (by rcases a1 with k | k <;> [grw [← le_max_left]; grw [← le_max_right, ← le_sub]] <;> push_cast <;> linarith only [k, w1])
      fun n hn => by have := (h n hn).2.2; /-> n : ℕ;  hn : n < kn_nsrc i;  this : (if n + 1 < kn_nsrc i then kn_data 0 (kn_src i (n + 1)) else max (2048 * (8192 + sg_A)) (hi - 65536)) ≤ kn_data 1 (kn_src i n)  ⊢ (if n + 1 < kn_nsrc i then kn_a0 (kn_src i (n + 1)) else ↑(max (2048 * (8192 + sg_A)) (hi - 65536)) / 65536 - 256) ≤ kn_a1 (kn_src i n) -/ split_ifs at this ⊢ <;> exact le this
    --> n : ℕ;  hn : n < kn_nsrc i;  b0 : kn_a0 (kn_src i n) ≤ a;  b1 : a ≤ kn_a1 (kn_src i n)
    obtain ⟨k3, p, -⟩ := h n hn
    --> k3 : kn_kind (kn_src i n) = 3;  p : sg_parent i s lo hi (sg_idx (kn_src i n)) = 1
    have lt := Kn.src_lt HK (i := i) (by omega) n
    --> lt : kn_src i n < i
    have E := exit_of H hP ((of_ite (H.2.2 _ (lt.trans hi'))).2.2.1.resolve_left (not_not.2 k3))
      (fun s => K _ ((Kn.src_lt HK (by omega) s).trans lt)) hs ha b0 b1
    --> E : Exit f g a (sg_idx (kn_src i n))
    obtain k | ⟨c, hc, c0, c1⟩ := E.parent C p hw (by rcases a1 with k | k <;> linarith only [k, hA]) w0 w1
    --> k : if s = 0 then Side f g w (Kn.rec i) else Side (mir f) (mir g) (-w) (Kn.rec i)
    exacts [k, ih c hc (by linarith only [a0, c0]) c1 (by push_cast at hm; /-> c : ℝ;  hc : Anchor g c;  c0 : a + 1 ≤ c;  c1 : c ≤ ↑sg_A / 32 ∨ c ≤ w - 1;  hm : w - a ≤ ↑m + 1  ⊢ w - c ≤ ↑m -/ linarith only [hm, c0])]

theorem step (hi : i < kn_count) (k0 : kn_kind i ≠ 0) (k5 : kn_kind i ≠ 5) (K : ∀ j < i, Know (Kn.rec j)) : Know (Kn.rec i) := by
  obtain ⟨k2, k6, h3, h4⟩ := of_ite (H.2.2 i hi)
  --> k2 : kn_kind i ≠ 2;  k6 : kn_kind i < 6
  --> h3 : kn_kind i ≠ 3 ∨ sg_exit i (sg_idx i) (sg_job 1 (sg_idx i)) = 1
  --> h4 : kn_kind i ≠ 4 ∨ sg_birth i 0 (kn_data 0 i) (kn_data 1 i) = 1 ∨ sg_birth i 1 (33554432 - kn_data 1 i) (33554432 - kn_data 0 i) = 1
  have K' (s) := K _ (Kn.src_lt HK k0 s)
  --> K' : ∀ (s : ℕ), Know (Kn.rec (kn_src i s))
  obtain k | k | k : kn_kind i = 1 ∨ kn_kind i = 3 ∨ kn_kind i = 4 := by clear h3 h4; omega
  · exact Kn.merge HK hi k K'
  · exact exit H hP C (h3.resolve_left (not_not.2 k)) K'
  intro f g a hs ha (a0 : kn_data 0 i / 65536 - 256 ≤ a) (a1 : a ≤ kn_data 1 i / 65536 - 256)
  --> f g : ℝ → ℝ;  a : ℝ;  hs : Sol f g;  ha : Anchor g a;  a0 : ↑(kn_data 0 i) / 65536 - 256 ≤ a
  --> a1 : a ≤ ↑(kn_data 1 i) / 65536 - 256  ⊢ Side f g a (Kn.rec i)
  obtain h | h := h4.resolve_left (not_not.2 k)
  --> h : sg_birth i 0 (kn_data 0 i) (kn_data 1 i) = 1
  · exact birth H HK hv hP C hi k K h hs ha (by linarith only [a0]) (by linarith only [a1])
  --> h : sg_birth i 1 (33554432 - kn_data 1 i) (33554432 - kn_data 0 i) = 1
  have e : kn_data 1 i ≤ 33554432 := (Nat.lt_of_sub_pos (Nat.zero_lt_of_lt (of_ite h).2.2.1)).le
  have := birth H HK hv hP C hi k K h hs.mirror ha.mirror (by push_cast [e]; /-> ⊢ 33554432 - ↑(kn_data 1 i) ≤ 65536 * (-a + 256) -/ linarith only [a1])
    (le_trans (by push_cast; linarith only [a0]) (le_sub ..))
  --> this : if 1 = 0 then Side (mir f) (mir g) (-a) (Kn.rec i) else Side (mir (mir f)) (mir (mir g)) (- -a) (Kn.rec i)
  rwa [if_neg one_ne_zero, mir_mir, mir_mir, neg_neg] at this

end W.Sg

end

section -- Final.L.Rb.Iv



/-! Interval arithmetic in one `Nat`, and the tactic `iv`. Owner: helper3. -/

namespace W.Rb

open Numerics Set

noncomputable section

def sc (e : ℤ) : ℝ := 2 ^ (16384 - e)

theorem sc_pos (e : ℤ) : 0 < sc e := zpow_pos two_pos _

theorem sc_eq (e f : ℤ) (k : ℕ) (h : f = e + k := by omega) : sc e = sc f * 2 ^ k := by
  rw [sc, sc, ← zpow_natCast, ← zpow_add₀ two_ne_zero]; /-> ⊢ 2 ^ (16384 - e) = 2 ^ (16384 - f + ↑k) -/ exact congrArg _ (by omega)

theorem sc_mul (e f : ℤ) : sc (e + f - 16384) = sc e * sc f := by
  rw [sc, sc, sc, ← zpow_add₀ two_ne_zero]; /-> ⊢ 2 ^ (16384 - (e + f - 16384)) = 2 ^ (16384 - e + (16384 - f)) -/ exact congrArg _ (by omega)

theorem sc_one : sc 16384 = 1 := by rw [sc, sub_self, zpow_zero]

attribute [irreducible] sc

structure Mem (x : ℝ) (c : ℕ) : Prop where
  out : rb_E c < 32000 → -x * sc (rb_E c) + 8388608 ≤ rb_L c ∧ x * sc (rb_E c) + 8388608 ≤ rb_H c

scoped infix:50 " ∊ " => Mem

variable {x y z : ℝ} {a b c d e f l h m n : ℕ}

theorem L_lt (c : ℕ) : rb_L c < 16777216 := Nat.mod_lt _ (by omega)
theorem H_lt (c : ℕ) : rb_H c < 16777216 := Nat.mod_lt _ (by omega)
theorem E_le (h : a ≤ b) : rb_E a ≤ rb_E b := Nat.div_le_div_right h

theorem cast_sub_le (a b : ℕ) : (a : ℝ) - b ≤ (a - b : ℕ) :=
  sub_le_iff_le_add.2 (by exact_mod_cast le_tsub_add)

theorem lt_cast_div (a b : ℕ) (h : 0 < b := by omega) : (a : ℝ) < (a / b : ℕ) * b + b := by
  exact_mod_cast Nat.lt_div_mul_add h

theorem mem_mk (hl : l < 16777216) (hh : h < 16777216)
    (H : e < 32000 → -x * sc e + 8388608 ≤ l ∧ x * sc e + 8388608 ≤ h) : x ∊ rb_mk l h e := by
  have hc := rb_mk.eq_1 l h e
  --> hc : rb_mk l h e = (e * 16777216 + l) * 16777216 + h
  generalize rb_mk l h e = c at hc
  --> c : ℕ;  hc : c = (e * 16777216 + l) * 16777216 + h  ⊢ x ∊ c
  obtain ⟨rfl, rfl, rfl⟩ : rb_E c = e ∧ rb_L c = l ∧ rb_H c = h := by rw [rb_E, rb_L, rb_H]; clear H; /-> ⊢ c / 281474976710656 = e ∧ c / 16777216 % 16777216 = l ∧ c % 16777216 = h -/ omega
  exact ⟨H⟩

theorem mem_top : x ∊ 9007199254740992000 := ⟨fun h => by rw [rb_E] at h; /-> h : 9007199254740992000 / 281474976710656 < 32000  ⊢ -x * sc ↑(rb_E 9007199254740992000) + 8388608 ≤ ↑(rb_L 9007199254740992000) ∧ x * sc ↑(rb_E 9007199254740992000) + 8388608 ≤ ↑(rb_H 9007199254740992000) -/ omega⟩

theorem mem_tiny (h1 : -x * sc 1 ≤ 4194304) (h2 : x * sc 1 ≤ 4194304) : x ∊ 492581221826560 := by
  rw [show 492581221826560 = rb_mk 12582912 12582912 1 by rw [rb_mk]]
  --> ⊢ x ∊ rb_mk 12582912 12582912 1
  exact mem_mk (by omega) (by omega) fun _ => by push_cast; /-> x✝ : 1 < 32000  ⊢ -x * sc 1 + 8388608 ≤ 12582912 ∧ x * sc 1 + 8388608 ≤ 12582912 -/ exact ⟨by linear_combination h1, by linear_combination h2⟩

theorem zero_mem_tiny : 0 ∊ 492581221826560 := mem_tiny (by simp) (by simp)

theorem shift_le (hm : m < 16777216) (hd : n ≤ d) (h : x * 2 ^ d + 8388608 ≤ m) : x * 2 ^ n ≤ 8388608 := by
  have hm : (m : ℝ) < 16777216 := by exact_mod_cast hm
  rcases le_total x 0 with hx | hx
  --> hx : x ≤ 0
  · linarith only [mul_nonpos_of_nonpos_of_nonneg hx (pow_nonneg zero_le_two n)]
  --> hx : 0 ≤ x
  · linarith only [h, hm, mul_le_mul_of_nonneg_left (pow_le_pow_right₀ one_le_two hd) hx]

theorem mem_safe (hl : -x * sc (e - f) + 8388608 ≤ l) (hh : x * sc (e - f) + 8388608 ≤ h) : x ∊ rb_safe l h e f := by
  rw [rb_safe]; split_ifs with h1 h2
  --> h1 : 16777216 ≤ l ∨ 16777216 ≤ h  ⊢ x ∊ 9007199254740992000
  · exact mem_top
  --> h1 : ¬(16777216 ≤ l ∨ 16777216 ≤ h);  h2 : e < f  ⊢ x ∊ 492581221826560
  · rw [sc_eq (e - f) 1 (f - e + 1), ← mul_assoc] at hl hh
    --> hl : -x * sc 1 * 2 ^ (f - e + 1) + 8388608 ≤ ↑l;  hh : x * sc 1 * 2 ^ (f - e + 1) + 8388608 ≤ ↑h
    exact mem_tiny (by linear_combination shift_le (n := 1) (by omega) (by omega) hl / 2)
      (by linear_combination shift_le (n := 1) (by omega) (by omega) hh / 2)
  --> h1 : ¬(16777216 ≤ l ∨ 16777216 ≤ h);  h2 : ¬e < f
  --> ⊢ x ∊ (min (e - f) 32000 * 16777216 + l) * 16777216 + h
  · refine mem_mk (by omega) (by omega) fun _ => ?_
    --> x✝ : min (e - f) 32000 < 32000
    --> ⊢ -x * sc ↑(min (e - f) 32000) + 8388608 ≤ ↑l ∧ x * sc ↑(min (e - f) 32000) + 8388608 ≤ ↑h
    rw [show ((min (e - f) 32000 : ℕ) : ℤ) = e - f by omega]; /-> ⊢ -x * sc (↑e - ↑f) + 8388608 ≤ ↑l ∧ x * sc (↑e - ↑f) + 8388608 ≤ ↑h -/ exact ⟨hl, hh⟩

theorem le_narrow (h : x * 8388608 + 70368744177664 ≤ m) (u : ℕ) : x * u + 8388608 ≤ rb_narrow m u := by
  rw [rb_narrow]; refine le_trans ?_ (cast_sub_le _ _)
  --> ⊢ x * ↑u + 8388608 ≤ ↑(m * u / 8388608 + 8388609) - ↑(8388608 * u)
  have := lt_cast_div (m * u) 8388608
  --> this : ↑(m * u) < ↑(m * u / 8388608) * ↑8388608 + ↑8388608
  push_cast at this ⊢
  --> this : ↑m * ↑u < ↑(m * u / 8388608) * 8388608 + 8388608
  --> ⊢ x * ↑u + 8388608 ≤ ↑(m * u / 8388608) + 8388609 - 8388608 * ↑u
  linarith only [this, mul_le_mul_of_nonneg_right h u.cast_nonneg]

theorem pack_eq (l h e f : ℕ) :
    ∃ k : ℕ, rb_pack l h e f = rb_safe (rb_narrow l (2 ^ k)) (rb_narrow h (2 ^ k)) e (f + k) := by
  use if 86861418594304 < max l h then 0 else if 74491912781824 < max l h then 2 else
    if 71399536328704 < max l h then 4 else 6
  simp only [apply_ite (fun k : ℕ => 2 ^ k), Nat.reducePow, rb_pack, rb_safe, rb_narrow]

theorem mem_pack (s : ℝ) (hs : sc (e - f) * 8388608 = s) (hl : -x * s + 70368744177664 ≤ l)
    (hh : x * s + 70368744177664 ≤ h) : x ∊ rb_pack l h e f := by
  obtain ⟨k, hk⟩ := pack_eq l h e f
  --> k : ℕ;  hk : rb_pack l h e f = rb_safe (rb_narrow l (2 ^ k)) (rb_narrow h (2 ^ k)) e (f + k)
  rw [← hs, ← mul_assoc] at hl hh
  --> hl : -x * sc (↑e - ↑f) * 8388608 + 70368744177664 ≤ ↑l
  --> hh : x * sc (↑e - ↑f) * 8388608 + 70368744177664 ≤ ↑h
  have hl := le_narrow hl (2 ^ k)
  --> hl : -x * sc (↑e - ↑f) * ↑(2 ^ k) + 8388608 ≤ ↑(rb_narrow l (2 ^ k))
  have hh := le_narrow hh (2 ^ k)
  --> hh : x * sc (↑e - ↑f) * ↑(2 ^ k) + 8388608 ≤ ↑(rb_narrow h (2 ^ k))
  push_cast at hl hh
  --> hl : -x * sc (↑e - ↑f) * 2 ^ k + 8388608 ≤ ↑(rb_narrow l (2 ^ k))
  --> hh : x * sc (↑e - ↑f) * 2 ^ k + 8388608 ≤ ↑(rb_narrow h (2 ^ k))
  rw [hk]; /-> ⊢ x ∊ rb_safe (rb_narrow l (2 ^ k)) (rb_narrow h (2 ^ k)) e (f + k) -/ apply mem_safe <;> rwa [sc_eq (e - (f + k : ℕ)) (e - f) k, ← mul_assoc]

theorem mem_between (ha : a ≤ x * sc e * 8388608) (hb : x * sc e * 8388608 ≤ b) : x ∊ rb_between e a b := by
  induction e using Nat.strong_induction_on generalizing a b with | _ e ih =>
  --> ih : ∀ m < e, ∀ {a b : ℕ}, ↑a ≤ x * sc ↑m * 8388608 → x * sc ↑m * 8388608 ≤ ↑b → x ∊ rb_between m a b
  rw [rb_between]; split_ifs with h1 h2
  --> h1 : 137438953472 < b ∨ e < 8  ⊢ x ∊ rb_pack (70368744177664 - a) (70368744177664 + b) e 0
  · refine mem_pack (sc e * 8388608) (by simp) (le_trans ?_ (cast_sub_le _ _)) ?_ <;> push_cast <;> linarith only [ha, hb]
  --> h1 : ¬(137438953472 < b ∨ e < 8);  h2 : b = 0  ⊢ x ∊ 492581221826560
  · rw [h2, Nat.cast_zero] at hb
    --> hb : x * sc ↑e * 8388608 ≤ 0
    have : x * sc e = 0 := by linarith only [ha, hb, a.cast_nonneg (α := ℝ)]
    rw [(mul_eq_zero.1 this).resolve_right (sc_pos _).ne']; /-> ⊢ 0 ∊ 492581221826560 -/ exact zero_mem_tiny
  --> h1 : ¬(137438953472 < b ∨ e < 8);  h2 : ¬b = 0  ⊢ x ∊ rb_between (e - 8) (256 * a) (256 * b)
  · apply ih _ (by omega) <;> rw [sc_eq (e - 8 : ℕ) e 8] <;> push_cast <;> linarith only [ha, hb]

theorem shrink_eq (h : d ≤ 22) : rb_shrink d = 2 ^ (22 - d) := by
  rw [rb_shrink, rb_down, if_pos h]; /-> ⊢ min (2 ^ (22 - d)) 4194304 = 2 ^ (22 - d) -/ exact min_eq_left (Nat.pow_le_pow_right two_pos (Nat.sub_le 22 d))

theorem le_wide (hm : m < 16777216) (hf : f ≤ e) (h : x * sc f + 8388608 ≤ m) :
    x * sc e * 4194304 + 35184372088832 ≤ rb_wide m (rb_shrink (e - f)) := by
  rw [sc_eq f e (e - f), ← mul_assoc] at h
  --> h : x * sc ↑e * 2 ^ (e - f) + 8388608 ≤ ↑m
  generalize e - f = d at h
  --> d : ℕ;  h : x * sc ↑e * 2 ^ d + 8388608 ≤ ↑m
  --> ⊢ x * sc ↑e * 4194304 + 35184372088832 ≤ ↑(rb_wide m (rb_shrink d))
  rw [rb_wide, Nat.cast_add]; refine le_trans ?_ (add_le_add le_rfl (cast_sub_le _ _))
  --> ⊢ x * sc ↑e * 4194304 + 35184372088832 ≤ ↑(m * rb_shrink d) + (↑35184376283136 - ↑(8388608 * rb_shrink d))
  by_cases hd : d ≤ 22
  --> hd : d ≤ 22
  · rw [shrink_eq hd]; push_cast
    --> ⊢ x * sc ↑e * 4194304 + 35184372088832 ≤ ↑m * 2 ^ (22 - d) + (35184376283136 - 8388608 * 2 ^ (22 - d))
    linear_combination mul_le_mul_of_nonneg_right h (pow_nonneg zero_le_two (22 - d)) - x * sc e * pow_mul_pow_sub (2 : ℝ) hd
  --> hd : ¬d ≤ 22
  · rw [rb_shrink, rb_down, if_neg hd, Nat.zero_min]; push_cast
    --> ⊢ x * sc ↑e * 4194304 + 35184372088832 ≤ ↑m * 0 + (35184376283136 - 0)
    linear_combination shift_le (n := 23) hm (by omega) h / 2

theorem Mem.neg (hx : x ∊ a) : -x ∊ rb_neg a := by
  rw [rb_neg, ← rb_mk]; /-> ⊢ -x ∊ rb_mk (rb_H a) (rb_L a) (rb_E a) -/ exact mem_mk (H_lt a) (L_lt a) fun h => by rw [neg_neg]; /-> h : rb_E a < 32000  ⊢ x * sc ↑(rb_E a) + 8388608 ≤ ↑(rb_H a) ∧ -x * sc ↑(rb_E a) + 8388608 ≤ ↑(rb_L a) -/ exact (hx.out h).symm

theorem mem_ite_top {p : Prop} [Decidable p] (h : p → x ∊ a) : x ∊ if p then a else 9007199254740992000 := by
  split_ifs with hp; /-> hp : p  ⊢ x ∊ a -/ exacts [h hp, mem_top]

theorem sc_succ (e : ℕ) : sc ((e + 1 : ℕ) - (0 : ℕ)) * 8388608 = sc e * 4194304 := by
  rw [sc_eq e ((e + 1 : ℕ) - (0 : ℕ)) 1]; /-> ⊢ sc (↑(e + 1) - ↑0) * 8388608 = sc (↑(e + 1) - ↑0) * 2 ^ 1 * 4194304 -/ ring

theorem mem_addTo (hab : b ≤ a) (hx : x ∊ a) (hy : y ∊ b) : x + y ∊ rb_addTo a b := by
  have : rb_addTo a b = if rb_E a < 32000 then rb_pack (rb_L a * 4194304 + rb_wide (rb_L b) (rb_shrink (rb_E a - rb_E b)))
      (rb_H a * 4194304 + rb_wide (rb_H b) (rb_shrink (rb_E a - rb_E b))) (rb_E a + 1) 0 else 9007199254740992000 := by
    rw [rb_addTo, rb_shrink, rb_wide, rb_wide, rb_pack]
  rw [this]; refine mem_ite_top fun h => ?_
  --> h : rb_E a < 32000
  --> ⊢ x + y ∊ rb_pack (rb_L a * 4194304 + rb_wide (rb_L b) (rb_shrink (rb_E a - rb_E b))) (rb_H a * 4194304 + rb_wide (rb_H b) (rb_shrink (rb_E a - rb_E b))) (rb_E a + 1) 0
  have hb := hy.out ((E_le hab).trans_lt h)
  --> hb : -y * sc ↑(rb_E b) + 8388608 ≤ ↑(rb_L b) ∧ y * sc ↑(rb_E b) + 8388608 ≤ ↑(rb_H b)
  apply mem_pack _ (sc_succ _) <;> push_cast
  --> ⊢ -(x + y) * (sc ↑(rb_E a) * 4194304) + 70368744177664 ≤ ↑(rb_L a) * 4194304 + ↑(rb_wide (rb_L b) (rb_shrink (rb_E a - rb_E b)))
  · linear_combination 4194304 * (hx.out h).1 + le_wide (L_lt b) (E_le hab) hb.1
  --> ⊢ (x + y) * (sc ↑(rb_E a) * 4194304) + 70368744177664 ≤ ↑(rb_H a) * 4194304 + ↑(rb_wide (rb_H b) (rb_shrink (rb_E a - rb_E b)))
  · linear_combination 4194304 * (hx.out h).2 + le_wide (H_lt b) (E_le hab) hb.2

theorem Mem.add (hx : x ∊ a) (hy : y ∊ b) : x + y ∊ rb_add a b := by
  rw [show rb_add a b = rb_addTo (max a b) (min a b) by rw [rb_add, rb_addTo]]
  --> ⊢ x + y ∊ rb_addTo (max a b) (min a b)
  rcases le_total a b with h | h
  --> h : a ≤ b
  · rw [max_eq_right h, min_eq_left h, add_comm]; /-> ⊢ y + x ∊ rb_addTo b a -/ exact mem_addTo h hy hx
  --> h : b ≤ a
  · rw [max_eq_left h, min_eq_right h]; /-> ⊢ x + y ∊ rb_addTo a b -/ exact mem_addTo h hx hy

theorem Mem.sub (hx : x ∊ a) (hy : y ∊ b) : x - y ∊ rb_sub a b := by
  rw [show rb_sub a b = rb_add a (rb_neg b) by rw [rb_sub, rb_neg, rb_add], sub_eq_add_neg]; /-> ⊢ x + -y ∊ rb_add a (rb_neg b) -/ exact hx.add hy.neg

theorem mem_hullTo (hab : b ≤ a) (hx : x ∊ a ∨ x ∊ b) : x ∊ rb_hullTo a b := by
  have : rb_hullTo a b = if rb_E a < 32000 then
      rb_pack (max (rb_L a * 4194304) (rb_wide (rb_L b) (rb_shrink (rb_E a - rb_E b))) + 35184372088832)
      (max (rb_H a * 4194304) (rb_wide (rb_H b) (rb_shrink (rb_E a - rb_E b))) + 35184372088832) (rb_E a + 1) 0
      else 9007199254740992000 := by
    rw [rb_hullTo, rb_shrink, rb_wide, rb_wide, rb_pack]
  rw [this]; refine mem_ite_top fun h => ?_
  --> h : rb_E a < 32000
  --> ⊢ x ∊ rb_pack (max (rb_L a * 4194304) (rb_wide (rb_L b) (rb_shrink (rb_E a - rb_E b))) + 35184372088832) (max (rb_H a * 4194304) (rb_wide (rb_H b) (rb_shrink (rb_E a - rb_E b))) + 35184372088832) (rb_E a + 1) 0
  have hb := (E_le hab).trans_lt h
  --> hb : rb_E b < 32000
  apply mem_pack _ (sc_succ _) <;> push_cast <;> rw [← sub_le_iff_le_add, le_max_iff] <;>
    refine hx.imp (fun hx => ?_) fun hx => ?_
  --> hx : x ∊ a  ⊢ -x * (sc ↑(rb_E a) * 4194304) + 70368744177664 - 35184372088832 ≤ ↑(rb_L a) * 4194304
  · linear_combination 4194304 * (hx.out h).1
  --> hx : x ∊ b  ⊢ -x * (sc ↑(rb_E a) * 4194304) + 70368744177664 - 35184372088832 ≤ ↑…
  · linear_combination le_wide (L_lt b) (E_le hab) (hx.out hb).1
  --> hx : x ∊ a  ⊢ x * (sc ↑(rb_E a) * 4194304) + 70368744177664 - 35184372088832 ≤ ↑(rb_H a) * 4194304
  · linear_combination 4194304 * (hx.out h).2
  --> hx : x ∊ b  ⊢ x * (sc ↑(rb_E a) * 4194304) + 70368744177664 - 35184372088832 ≤ ↑…
  · linear_combination le_wide (H_lt b) (E_le hab) (hx.out hb).2

theorem mem_hull (hx : x ∊ a ∨ x ∊ b) : x ∊ rb_hull a b := by
  rw [show rb_hull a b = rb_hullTo (max a b) (min a b) by rw [rb_hull, rb_hullTo]]
  --> ⊢ x ∊ rb_hullTo (max a b) (min a b)
  rcases le_total a b with h | h
  --> h : a ≤ b
  · rw [max_eq_right h, min_eq_left h]; /-> ⊢ x ∊ rb_hullTo b a -/ exact mem_hullTo h hx.symm
  --> h : b ≤ a
  · rw [max_eq_left h, min_eq_right h]; /-> ⊢ x ∊ rb_hullTo a b -/ exact mem_hullTo h hx

theorem mem_cut (hab : a ≤ b) (hx : x ∊ a) (hy : x ∊ b) : x ∊ rb_cut a b := by
  rw [rb_cut, ← rb_shrink, ← rb_mk]; split_ifs with h; swap; /-> h : ¬(rb_E b < 32000 ∧ rb_E b ≤ rb_E a + 22)  ⊢ x ∊ a -/ exact hx
  --> h : rb_E b < 32000 ∧ rb_E b ≤ rb_E a + 22
  --> ⊢ x ∊ rb_mk (min (rb_L a) (rb_L b * rb_shrink (rb_E a + 22 - rb_E b) + 8388608 - 8388608 * rb_shrink (rb_E a + 22 - rb_E b))) (min (rb_H a) (rb_H b * rb_shrink (rb_E a + 22 - rb_E b) + 8388608 - 8388608 * rb_shrink (rb_E a + 22 - rb_E b))) (rb_E a)
  have := E_le hab
  --> this : rb_E a ≤ rb_E b
  have key {x : ℝ} {m : ℕ} (hm : x * sc (rb_E b) + 8388608 ≤ m) : x * sc (rb_E a) + 8388608 ≤
      (m * rb_shrink (rb_E a + 22 - rb_E b) + 8388608 - 8388608 * rb_shrink (rb_E a + 22 - rb_E b) : ℕ) := by
    refine le_trans ?_ (cast_sub_le _ _)
    --> ⊢ x * sc ↑(rb_E a) + 8388608 ≤ ↑(… + 8388608) - ↑(8388608 * rb_shrink (rb_E a + 22 - rb_E b))
    rw [shrink_eq (by omega), sc_eq (rb_E a) (rb_E b) (22 - (rb_E a + 22 - rb_E b))]
    --> ⊢ x * (sc ↑(rb_E b) * 2 ^ (22 - (rb_E a + 22 - rb_E b))) + 8388608 ≤ ↑(m * 2 ^ (22 - (rb_E a + 22 - rb_E b)) + 8388608) - ↑(8388608 * 2 ^ (22 - (rb_E a + 22 - rb_E b)))
    generalize 22 - (rb_E a + 22 - rb_E b) = d
    --> d : ℕ  ⊢ x * (sc ↑(rb_E b) * 2 ^ d) + 8388608 ≤ ↑(m * 2 ^ d + 8388608) - ↑(8388608 * 2 ^ d)
    push_cast; /-> ⊢ x * (sc ↑(rb_E b) * 2 ^ d) + 8388608 ≤ ↑m * 2 ^ d + 8388608 - 8388608 * 2 ^ d -/ linear_combination mul_le_mul_of_nonneg_right hm (pow_nonneg zero_le_two d)
  refine mem_mk (min_lt_of_left_lt (L_lt a)) (min_lt_of_left_lt (H_lt a)) fun ha => ?_
  --> ha : rb_E a < 32000  ⊢ -x * sc ↑(rb_E a) + 8388608 ≤ ↑… ∧ x * sc ↑(rb_E a) + 8388608 ≤ ↑…
  rw [Nat.cast_min, Nat.cast_min]
  --> ⊢ -x * sc ↑(rb_E a) + 8388608 ≤ min ↑(rb_L a) ↑… ∧ x * sc ↑(rb_E a) + 8388608 ≤ min ↑(rb_H a) ↑…
  exact ⟨le_min (hx.out ha).1 (key (hy.out h.1).1), le_min (hx.out ha).2 (key (hy.out h.1).2)⟩

theorem mem_meet (hx : x ∊ a) (hy : x ∊ b) : x ∊ rb_meet a b := by
  rw [show rb_meet a b = rb_cut (min a b) (max a b) by rw [rb_meet, rb_cut]]
  --> ⊢ x ∊ rb_cut (min a b) (max a b)
  rcases le_total a b with h | h
  --> h : a ≤ b
  · rw [max_eq_right h, min_eq_left h]; /-> ⊢ x ∊ rb_cut a b -/ exact mem_cut h hx hy
  --> h : b ≤ a
  · rw [max_eq_left h, min_eq_right h]; /-> ⊢ x ∊ rb_cut b a -/ exact mem_cut h hy hx

theorem corner_eq (ha : a < 16777216) (hb : b < 16777216) :
    (rb_corner a b : ℝ) = (a - 8388608) * (b - 8388608) + 70368744177664 := by
  have ha : (a : ℝ) < 16777216 := by exact_mod_cast ha
  have hb : (b : ℝ) < 16777216 := by exact_mod_cast hb
  rw [rb_corner, Nat.cast_sub]; push_cast; /-> ⊢ ↑a * ↑b + 140737488355328 - 8388608 * (↑a + ↑b) = (↑a - 8388608) * (↑b - 8388608) + 70368744177664 -/ ring
  --> ⊢ 8388608 * (a + b) ≤ a * b + 140737488355328
  rw [← Nat.cast_le (α := ℝ)]; push_cast
  --> ⊢ 8388608 * (↑a + ↑b) ≤ ↑a * ↑b + 140737488355328
  linarith only [mul_pos (sub_pos.2 ha) (sub_pos.2 hb), mul_nonneg (a.cast_nonneg (α := ℝ)) b.cast_nonneg]

theorem mul_le_ends {a b M : ℝ} (ha : a ≤ x) (hb : x ≤ b) (h1 : a * y ≤ M) (h2 : b * y ≤ M) : y * x ≤ M := by
  rw [mul_comm]; rcases le_total y 0 with h | h
  --> h : y ≤ 0  ⊢ x * y ≤ M
  exacts [(mul_le_mul_of_nonpos_right ha h).trans h1, (mul_le_mul_of_nonneg_right hb h).trans h2]

theorem le_corners (ha : a < 16777216) (hb : b < 16777216) (hc : c < 16777216) (hd : d < 16777216)
    (hx : -x + 8388608 ≤ a ∧ x + 8388608 ≤ b) (hy : -y + 8388608 ≤ c ∧ y + 8388608 ≤ d) :
    x * y + 70368744177664 ≤
      (max (max (rb_corner b d) (rb_corner a c)) (140737488355328 - min (rb_corner b c) (rb_corner a d)) : ℕ) := by
  rw [Nat.cast_max]; refine le_trans (le_of_forall_ge fun M h => ?_) (max_le_max le_rfl (cast_sub_le _ _))
  --> M : ℝ
  --> h : max (↑(max (rb_corner b d) (rb_corner a c))) (↑140737488355328 - ↑(min (rb_corner b c) (rb_corner a d))) ≤ M
  --> ⊢ x * y + 70368744177664 ≤ M
  push_cast at h
  --> h : max (max ↑(rb_corner b d) ↑(rb_corner a c)) (140737488355328 - min ↑(rb_corner b c) ↑(rb_corner a d)) ≤ M
  rw [max_le_iff, max_le_iff, sub_le_comm, le_min_iff, corner_eq hb hd, corner_eq ha hc, corner_eq hb hc, corner_eq ha hd] at h
  --> h : ((↑b - 8388608) * (↑d - 8388608) + 70368744177664 ≤ M ∧ (↑a - 8388608) * (↑c - 8388608) + 70368744177664 ≤ M) ∧ 140737488355328 - M ≤ (↑b - 8388608) * (↑c - 8388608) + 70368744177664 ∧ 140737488355328 - M ≤ (↑a - 8388608) * (↑d - 8388608) + 70368744177664
  have e {x a b y M : ℝ} (h : -x + 8388608 ≤ a ∧ x + 8388608 ≤ b) :=
    @mul_le_ends x y (8388608 - a) (b - 8388608) M (by linear_combination h.1) (by linear_combination h.2)
  --> e : ∀ {x a b y M : ℝ}, -x + 8388608 ≤ a ∧ x + 8388608 ≤ b → (8388608 - a) * y ≤ M → (b - 8388608) * y ≤ M → y * x ≤ M
  refine le_sub_iff_add_le.1 (e hy (e hx ?_ ?_) (e hx ?_ ?_))
  --> ⊢ (8388608 - ↑a) * (8388608 - ↑c) ≤ M - 70368744177664
  · linear_combination h.1.2
  --> ⊢ (↑b - 8388608) * (8388608 - ↑c) ≤ M - 70368744177664
  · linear_combination h.2.1
  --> ⊢ (8388608 - ↑a) * (↑d - 8388608) ≤ M - 70368744177664
  · linear_combination h.2.2
  --> ⊢ (↑b - 8388608) * (↑d - 8388608) ≤ M - 70368744177664
  · linear_combination h.1.1

theorem sc_add (e f : ℕ) : sc ((e + f : ℕ) - (16361 : ℕ)) * 8388608 = sc e * sc f := by
  rw [← sc_mul, sc_eq (e + f - 16384) ((e + f : ℕ) - (16361 : ℕ)) 23]; /-> ⊢ sc (↑(e + f) - ↑16361) * 8388608 = sc (↑(e + f) - ↑16361) * 2 ^ 23 -/ ring

theorem Mem.mul (hx : x ∊ a) (hy : y ∊ b) : x * y ∊ rb_mul a b := by
  have h1 : rb_mul a b = if rb_E a < 32000 ∧ rb_E b < 32000 then
      rb_corners (rb_corner (rb_H a) (rb_H b)) (rb_corner (rb_L a) (rb_L b)) (rb_corner (rb_H a) (rb_L b))
      (rb_corner (rb_L a) (rb_H b)) (rb_E a + rb_E b) else 9007199254740992000 := by
    rw [rb_mul, rb_corner, rb_corner, rb_corner, rb_corner, rb_corners]
  have h2 (p q r s e : ℕ) : rb_corners p q r s e =
      rb_pack (max (max r s) (140737488355328 - min p q)) (max (max p q) (140737488355328 - min r s)) e 16361 := by
    rw [rb_corners, rb_pack]
  rw [h1, h2]; refine mem_ite_top fun h => ?_
  --> h : rb_E a < 32000 ∧ rb_E b < 32000
  --> ⊢ x * y ∊ rb_pack (max (max (rb_corner (rb_H a) (rb_L b)) (rb_corner (rb_L a) (rb_H b))) (140737488355328 - min (rb_corner (rb_H a) (rb_H b)) (rb_corner (rb_L a) (rb_L b)))) (max (max (rb_corner (rb_H a) (rb_H b)) (rb_corner (rb_L a) (rb_L b))) (140737488355328 - min (rb_corner (rb_H a) (rb_L b)) (rb_corner (rb_L a) (rb_H b)))) (rb_E a + rb_E b) 16361
  have hx := hx.out h.1
  --> hx : -x * sc ↑(rb_E a) + 8388608 ≤ ↑(rb_L a) ∧ x * sc ↑(rb_E a) + 8388608 ≤ ↑(rb_H a)
  have hy := hy.out h.2
  --> hy : -y * sc ↑(rb_E b) + 8388608 ≤ ↑(rb_L b) ∧ y * sc ↑(rb_E b) + 8388608 ≤ ↑(rb_H b)
  rw [neg_mul] at hx hy
  --> hx : -(x * sc ↑(rb_E a)) + 8388608 ≤ ↑(rb_L a) ∧ x * sc ↑(rb_E a) + 8388608 ≤ ↑(rb_H a)
  --> hy : -(y * sc ↑(rb_E b)) + 8388608 ≤ ↑(rb_L b) ∧ y * sc ↑(rb_E b) + 8388608 ≤ ↑(rb_H b)
  apply mem_pack _ (sc_add _ _)
  --> ⊢ -(x * y) * (sc ↑(rb_E a) * sc ↑(rb_E b)) + 70368744177664 ≤ ↑…
  · rw [max_comm (rb_corner _ _), min_comm]
    --> ⊢ … ≤ ↑(max (max (rb_corner (rb_L a) (rb_H b)) (rb_corner (rb_H a) (rb_L b))) (140737488355328 - min (rb_corner (rb_L a) (rb_L b)) (rb_corner (rb_H a) (rb_H b))))
    exact le_trans (le_of_eq (by ring))
      (le_corners (x := -(x * sc (rb_E a))) (H_lt a) (L_lt a) (L_lt b) (H_lt b) (by rw [neg_neg]; exact hx.symm) hy)
  --> ⊢ x * y * (sc ↑(rb_E a) * sc ↑(rb_E b)) + 70368744177664 ≤ ↑…
  · exact le_trans (le_of_eq (by ring)) (le_corners (L_lt a) (H_lt a) (L_lt b) (H_lt b) hx hy)

theorem Mem.pos' (hx : x ∊ a) (h : rb_E a < 32000 ∧ rb_L a < 8388608) : 0 < x := by
  have : (rb_L a : ℝ) < 8388608 := by exact_mod_cast h.2
  exact pos_of_mul_pos_left (by linarith only [this, (hx.out h.1).1]) (sc_pos (rb_E a)).le

theorem Mem.inv (hx : x ∊ a) : x⁻¹ ∊ rb_inv a := by
  rw [rb_inv]; refine mem_ite_top fun h => ?_
  --> h : rb_E a < 32000 ∧ rb_L a < 8388608
  --> ⊢ x⁻¹ ∊ rb_between (32746 - rb_E a) (35184372088832 / (rb_H a - 8388608)) (35184372088832 / (8388608 - rb_L a) + 1)
  have h0 := mul_pos (hx.pos' h) (sc_pos (rb_E a))
  --> h0 : 0 < x * sc ↑(rb_E a)
  have e : x⁻¹ * sc (32746 - rb_E a : ℕ) * 8388608 = 35184372088832 / (x * sc (rb_E a)) := by
    have := sc_eq 16362 16384 22
    --> this : sc 16362 = sc 16384 * 2 ^ 22
    rw [show (16362 : ℤ) = (32746 - rb_E a : ℕ) + rb_E a - 16384 by omega, sc_mul, sc_one] at this
    --> this : sc ↑(32746 - rb_E a) * sc ↑(rb_E a) = 1 * 2 ^ 22
    generalize sc (32746 - rb_E a : ℕ) = s at this
    --> s : ℝ;  this : s * sc ↑(rb_E a) = 1 * 2 ^ 22
    --> ⊢ x⁻¹ * s * 8388608 = 35184372088832 / (x * sc ↑(rb_E a))
    rw [eq_div_iff h0.ne']
    --> ⊢ x⁻¹ * s * 8388608 * (x * sc ↑(rb_E a)) = 35184372088832
    linear_combination 8388608 * x⁻¹ * x * this + 35184372088832 * inv_mul_cancel₀ (hx.pos' h).ne'
  apply mem_between <;> rw [e]
  --> ⊢ ↑(35184372088832 / (rb_H a - 8388608)) ≤ 35184372088832 / (x * sc ↑(rb_E a))
  · refine Nat.cast_div_le.trans (div_le_div_of_nonneg_left (Nat.cast_nonneg _) h0 (le_trans ?_ (cast_sub_le _ _)))
    --> ⊢ x * sc ↑(rb_E a) ≤ ↑(rb_H a) - ↑8388608
    push_cast; /-> ⊢ x * sc ↑(rb_E a) ≤ ↑(rb_H a) - 8388608 -/ linear_combination (hx.out h.1).2
  --> ⊢ 35184372088832 / (x * sc ↑(rb_E a)) ≤ ↑(35184372088832 / (8388608 - rb_L a) + 1)
  · have := lt_cast_div 35184372088832 (8388608 - rb_L a)
    --> this : ↑35184372088832 < ↑(35184372088832 / (8388608 - rb_L a)) * ↑(8388608 - rb_L a) + ↑(8388608 - rb_L a)
    generalize 35184372088832 / (8388608 - rb_L a) = n at this
    --> n : ℕ;  this : ↑35184372088832 < ↑n * ↑(8388608 - rb_L a) + ↑(8388608 - rb_L a)
    --> ⊢ 35184372088832 / (x * sc ↑(rb_E a)) ≤ ↑(n + 1)
    rw [Nat.cast_sub h.2.le] at this
    --> this : ↑35184372088832 < ↑n * (↑8388608 - ↑(rb_L a)) + (↑8388608 - ↑(rb_L a))
    rw [div_le_iff₀ h0]; push_cast at this ⊢
    --> this : 35184372088832 < ↑n * (8388608 - ↑(rb_L a)) + (8388608 - ↑(rb_L a))
    --> ⊢ 35184372088832 ≤ (↑n + 1) * (x * sc ↑(rb_E a))
    linear_combination this.le + mul_le_mul_of_nonneg_left (hx.out h.1).1 n.cast_add_one_pos.le

theorem Mem.div (hx : x ∊ a) (hy : y ∊ b) : x / y ∊ rb_div a b := by
  rw [rb_div, div_eq_mul_inv]; /-> ⊢ x * y⁻¹ ∊ rb_mul a (rb_inv b) -/ exact hx.mul hy.inv

theorem Mem.abs_out (hx : x ∊ a) (h : rb_E a < 32000) : -|x| * sc (rb_E a) + 8388608 ≤ (min (rb_L a) (rb_H a) : ℕ) ∧
    |x| * sc (rb_E a) + 8388608 ≤ (max (rb_L a) (rb_H a) : ℕ) := by
  obtain ⟨h1, h2⟩ := hx.out h
  --> h1 : -x * sc ↑(rb_E a) + 8388608 ≤ ↑(rb_L a);  h2 : x * sc ↑(rb_E a) + 8388608 ≤ ↑(rb_H a)
  have := sc_pos (rb_E a)
  --> this : 0 < sc ↑(rb_E a)
  push_cast
  --> ⊢ -|x| * sc ↑(rb_E a) + 8388608 ≤ min ↑(rb_L a) ↑(rb_H a) ∧ |x| * sc ↑(rb_E a) + 8388608 ≤ max ↑(rb_L a) ↑(rb_H a)
  refine ⟨le_min (by linear_combination h1 + sc (rb_E a) * le_abs_self x) (by linear_combination h2 + sc (rb_E a) * neg_abs_le x), ?_⟩
  --> ⊢ |x| * sc ↑(rb_E a) + 8388608 ≤ max ↑(rb_L a) ↑(rb_H a)
  rcases abs_choice x with e | e <;> rw [e]
  --> e : |x| = x  ⊢ x * sc ↑(rb_E a) + 8388608 ≤ max ↑(rb_L a) ↑(rb_H a)
  exacts [le_max_of_le_right h2, le_max_of_le_left h1]

theorem Mem.mag (hx : x ∊ a) : |x| ∊ rb_mag a := by
  rw [rb_mag, ← rb_mk]
  --> ⊢ |x| ∊ rb_mk (min (min (rb_L a) (rb_H a)) 8388608) (max (rb_L a) (rb_H a)) (rb_E a)
  refine mem_mk (by omega) (max_lt (L_lt a) (H_lt a)) fun h => ⟨?_, (hx.abs_out h).2⟩
  --> h : rb_E a < 32000  ⊢ -|x| * sc ↑(rb_E a) + 8388608 ≤ ↑(min (min (rb_L a) (rb_H a)) 8388608)
  rw [Nat.cast_min]; refine le_min (hx.abs_out h).1 ?_
  --> ⊢ -|x| * sc ↑(rb_E a) + 8388608 ≤ ↑8388608
  push_cast; /-> ⊢ -|x| * sc ↑(rb_E a) + 8388608 ≤ 8388608 -/ linear_combination mul_nonneg (abs_nonneg x) (sc_pos (rb_E a)).le

theorem Mem.sq (hx : x ∊ a) : x ^ 2 ∊ rb_sq a := by
  obtain ⟨l, hl⟩ : ∃ l, l = 8388608 - min (rb_L a) (rb_H a) := exists_eq
  obtain ⟨m, hm⟩ : ∃ m, m = max (rb_L a) (rb_H a) - 8388608 := exists_eq
  have : rb_sq a = if rb_E a < 32000 then rb_pack (70368744177664 - l * l) (70368744177664 + m * m) (rb_E a + rb_E a) 16361
      else 9007199254740992000 := by rw [hl, hm, rb_sq, rb_pack]
  rw [this, ← sq_abs]; refine mem_ite_top fun h => ?_
  --> h : rb_E a < 32000
  --> ⊢ |x| ^ 2 ∊ rb_pack (70368744177664 - l * l) (70368744177664 + m * m) (rb_E a + rb_E a) 16361
  have h0 := mul_nonneg (abs_nonneg x) (sc_pos (rb_E a)).le
  --> h0 : 0 ≤ |x| * sc ↑(rb_E a)
  obtain ⟨h1, h2⟩ := hx.abs_out h
  --> h1 : -|x| * sc ↑(rb_E a) + 8388608 ≤ ↑(min (rb_L a) (rb_H a))
  --> h2 : |x| * sc ↑(rb_E a) + 8388608 ≤ ↑(max (rb_L a) (rb_H a))
  generalize min (rb_L a) (rb_H a) = b at hl h1
  --> b : ℕ;  hl : l = 8388608 - b;  h1 : -|x| * sc ↑(rb_E a) + 8388608 ≤ ↑b
  generalize max (rb_L a) (rb_H a) = c at hm h2
  --> c : ℕ;  hm : m = c - 8388608;  h2 : |x| * sc ↑(rb_E a) + 8388608 ≤ ↑c
  have h1 : l ≤ |x| * sc (rb_E a) := by
    rcases le_total b 8388608 with hb | hb
    --> hb : b ≤ 8388608
    · rw [hl, Nat.cast_sub hb]; push_cast; /-> ⊢ 8388608 - ↑b ≤ |x| * sc ↑(rb_E a) -/ linear_combination h1
    --> hb : 8388608 ≤ b
    · rwa [hl, Nat.sub_eq_zero_of_le hb, Nat.cast_zero]
  have h2 : |x| * sc (rb_E a) ≤ m := by rw [hm]; refine le_trans ?_ (cast_sub_le _ _); push_cast; /-> ⊢ |x| * sc ↑(rb_E a) ≤ ↑c - 8388608 -/ linear_combination h2
  refine mem_pack _ (sc_add _ _) (le_trans ?_ (cast_sub_le _ _)) ?_ <;> push_cast
  --> ⊢ -|x| ^ 2 * (sc ↑(rb_E a) * sc ↑(rb_E a)) + 70368744177664 ≤ 70368744177664 - ↑l * ↑l
  · linear_combination mul_self_le_mul_self l.cast_nonneg h1
  --> ⊢ |x| ^ 2 * (sc ↑(rb_E a) * sc ↑(rb_E a)) + 70368744177664 ≤ 70368744177664 + ↑m * ↑m
  · linear_combination mul_self_le_mul_self h0 h2

def hi (a : ℕ) : ℝ := ((max (rb_H a) 1 : ℕ) - 8388608) / sc (rb_E a)
def lo (a : ℕ) : ℝ := (8388608 - (max (rb_L a) 1 : ℕ)) / sc (rb_E a)

theorem mem_high (h : rb_E a < 32000 → x = hi a) : x ∊ rb_high a := by
  have := H_lt a
  --> this : rb_H a < 16777216
  rw [rb_high]; refine mem_mk (by omega) (by omega) fun ha => ?_
  --> ha : rb_E a < 32000
  --> ⊢ -x * sc ↑(rb_E a) + 8388608 ≤ ↑(16777216 - max (rb_H a) 1) ∧ x * sc ↑(rb_E a) + 8388608 ≤ ↑(max (rb_H a) 1)
  rw [h ha, hi, neg_mul, div_mul_cancel₀ _ (sc_pos _).ne', Nat.cast_sub (by omega), Nat.cast_ofNat]
  --> ⊢ -(↑(max (rb_H a) 1) - 8388608) + 8388608 ≤ 16777216 - ↑(max (rb_H a) 1) ∧ ↑(max (rb_H a) 1) - 8388608 + 8388608 ≤ ↑(max (rb_H a) 1)
  constructor <;> linear_combination

theorem mem_low (h : rb_E a < 32000 → x = lo a) : x ∊ rb_low a := by
  have := L_lt a
  --> this : rb_L a < 16777216
  rw [rb_low]; refine mem_mk (by omega) (by omega) fun ha => ?_
  --> ha : rb_E a < 32000
  --> ⊢ -x * sc ↑(rb_E a) + 8388608 ≤ ↑(max (rb_L a) 1) ∧ x * sc ↑(rb_E a) + 8388608 ≤ ↑(16777216 - max (rb_L a) 1)
  rw [h ha, lo, neg_mul, div_mul_cancel₀ _ (sc_pos _).ne', Nat.cast_sub (by omega), Nat.cast_ofNat]
  --> ⊢ -(8388608 - ↑(max (rb_L a) 1)) + 8388608 ≤ ↑(max (rb_L a) 1) ∧ 8388608 - ↑(max (rb_L a) 1) + 8388608 ≤ 16777216 - ↑(max (rb_L a) 1)
  constructor <;> linear_combination

theorem Mem.high : hi a ∊ rb_high a := mem_high fun _ => rfl
theorem Mem.low : lo a ∊ rb_low a := mem_low fun _ => rfl

theorem Mem.le_high (hx : x ∊ a) : ∃ y, y ∊ rb_high a ∧ x ≤ y := by
  by_cases h : rb_E a < 32000
  --> h : rb_E a < 32000
  · refine ⟨_, .high, ?_⟩
    --> ⊢ x ≤ hi a
    rw [hi, le_div_iff₀ (sc_pos _), le_sub_iff_add_le, Nat.cast_max]; /-> ⊢ x * sc ↑(rb_E a) + 8388608 ≤ max ↑(rb_H a) ↑1 -/ exact le_max_of_le_left (hx.out h).2
  --> h : ¬rb_E a < 32000
  · exact ⟨x, mem_high (absurd · h), le_rfl⟩

theorem Mem.low_le (hx : x ∊ a) : ∃ y, y ∊ rb_low a ∧ y ≤ x := by
  by_cases h : rb_E a < 32000
  --> h : rb_E a < 32000
  · refine ⟨_, .low, ?_⟩
    --> ⊢ lo a ≤ x
    rw [lo, div_le_iff₀ (sc_pos _), Nat.cast_max]; /-> ⊢ 8388608 - max ↑(rb_L a) ↑1 ≤ x * sc ↑(rb_E a) -/ linear_combination (hx.out h).1.trans (le_max_left _ ((1 : ℕ) : ℝ))
  --> h : ¬rb_E a < 32000
  · exact ⟨x, mem_low (absurd · h), le_rfl⟩

theorem ite_one {p : Prop} [Decidable p] (h : (if p then 1 else 0) = 1) : p := by
  by_contra hp; rw [if_neg hp] at h; cases h

theorem Mem.pos (hx : x ∊ a) (h : rb_pos a = 1) : 0 < x := hx.pos' (ite_one h)

theorem Mem.lt (hx : x ∊ a) (hy : y ∊ b) (h : rb_pos (rb_sub b a) = 1) : x < y := sub_pos.1 ((hy.sub hx).pos h)

theorem Mem.nat : (n : ℝ) ∊ rb_nat n := by
  have := sc_eq 16384 (16407 : ℕ) 23
  --> this : sc 16384 = sc ↑16407 * 2 ^ 23
  rw [sc_one] at this
  --> this : 1 = sc ↑16407 * 2 ^ 23
  rw [rb_nat]; /-> ⊢ ↑n ∊ rb_between 16407 n n -/ exact mem_between (by linear_combination n * this) (by linear_combination -n * this)

theorem Mem.ofPos : x ∊ rb_ofPos x := by
  rw [rb_ofPos, rb_ofFloor]; generalize rb_floor _ _ _ = n
  --> n : ℕ
  --> ⊢ x ∊ if ↑n ≤ 17179869184 * x ∧ 17179869184 * x ≤ ↑(n + 1) then rb_between 16373 n (n + 1) else 9007199254740992000
  refine mem_ite_top fun h => ?_
  --> h : ↑n ≤ 17179869184 * x ∧ 17179869184 * x ≤ ↑(n + 1)  ⊢ x ∊ rb_between 16373 n (n + 1)
  apply mem_between <;> rw [sc_eq (16373 : ℕ) 16384 11, sc_one]
  --> ⊢ ↑n ≤ x * (1 * 2 ^ 11) * 8388608
  · linear_combination h.1
  --> ⊢ x * (1 * 2 ^ 11) * 8388608 ≤ ↑(n + 1)
  · linear_combination h.2

theorem Mem.ofReal : x ∊ rb_ofReal x := by
  rw [rb_ofReal]; split_ifs with h1 h2
  --> h1 : 0 < x  ⊢ x ∊ rb_ofPos x
  · exact .ofPos
  --> h1 : ¬0 < x;  h2 : x < 0  ⊢ x ∊ rb_neg (rb_ofPos (-x))
  · simpa only [neg_neg] using (Mem.ofPos (x := -x)).neg
  --> h1 : ¬0 < x;  h2 : ¬x < 0  ⊢ x ∊ 492581221826560
  · rw [le_antisymm (not_lt.1 h1) (not_lt.1 h2)]; exact zero_mem_tiny

theorem Mem.between (hx : x ∊ a) (hz : z ∊ a) (h1 : x ≤ y) (h2 : y ≤ z) : y ∊ a := by
  have := sc_pos (rb_E a)
  --> this : 0 < sc ↑(rb_E a)
  exact ⟨fun h => ⟨by linear_combination (hx.out h).1 + sc (rb_E a) * h1, by linear_combination (hz.out h).2 + sc (rb_E a) * h2⟩⟩

theorem connected (a : ℕ) : OrdConnected {x | x ∊ a} := ⟨fun _ hx _ hz _ h => hx.between hz h.1 h.2⟩

theorem Mem.left (hx : x ∊ a) : x ∊ rb_hull a b := mem_hull (.inl hx)
theorem Mem.right (hx : x ∊ b) : x ∊ rb_hull a b := mem_hull (.inr hx)

theorem Mem.uIcc (hx : x ∊ a) (hz : z ∊ b) (h : y ∈ uIcc x z) : y ∊ rb_hull a b :=
  (connected _).uIcc_subset hx.left hz.right h

theorem mem_pm (hx : x ∊ a) (h : |y| ≤ |x|) : y ∊ rb_pm a := by
  rw [rb_pm]; refine hx.neg.uIcc hx (mem_uIcc.2 ?_)
  --> ⊢ -x ≤ y ∧ y ≤ x ∨ x ≤ y ∧ y ≤ -x
  rw [abs_le] at h
  --> h : -|x| ≤ y ∧ y ≤ |x|
  exact (abs_choice x).imp (fun e => by rwa [e] at h) fun e => by rwa [e, neg_neg] at h

theorem mem_expOf (hl : l < 16777216) (hh : h < 16777216) (h1 : -x * sc e + 8388608 ≤ l) (h2 : x * sc e + 8388608 ≤ h) :
    Real.exp x ∊ rb_expOf l h e := by
  induction e using Nat.strong_induction_on generalizing x with | _ e ih =>
  --> ih : ∀ m < e, ∀ {x : ℝ}, -x * sc ↑m + 8388608 ≤ ↑l → x * sc ↑m + 8388608 ≤ ↑h → Real.exp x ∊ rb_expOf l h m
  rw [rb_expOf]; split_ifs with he
  --> he : 16364 < e  ⊢ Real.exp x ∊ rb_sq (rb_expOf l h (e - 1))
  · rw [← add_halves x, Real.exp_add, ← sq]
    --> ⊢ Real.exp (x / 2) ^ 2 ∊ rb_sq (rb_expOf l h (e - 1))
    refine .sq (ih _ (by omega) ?_ ?_) <;> rw [sc_eq (e - 1 : ℕ) e 1] <;> linarith only [h1, h2]
  --> he : ¬16364 < e
  --> ⊢ Real.exp x ∊ rb_hull (rb_expTab (131072 - rb_wide l (rb_shrink (16364 - e)) / 536870912)) (rb_expTab (rb_wide h (rb_shrink (16364 - e)) / 536870912 + 2))
  have h1 := le_wide hl (not_lt.1 he) h1
  --> h1 : -x * sc ↑16364 * 4194304 + 35184372088832 ≤ ↑(rb_wide l (rb_shrink (16364 - e)))
  have h2 := le_wide hh (not_lt.1 he) h2
  --> h2 : x * sc ↑16364 * 4194304 + 35184372088832 ≤ ↑(rb_wide h (rb_shrink (16364 - e)))
  rw [sc_eq (16364 : ℕ) 16384 20, sc_one] at h1 h2
  --> h1 : -x * (1 * 2 ^ 20) * 4194304 + 35184372088832 ≤ ↑(rb_wide l (rb_shrink (16364 - e)))
  --> h2 : x * (1 * 2 ^ 20) * 4194304 + 35184372088832 ≤ ↑(rb_wide h (rb_shrink (16364 - e)))
  have ht : rb_shrink (16364 - e) ≤ 4194304 := by rw [rb_shrink]; /-> ⊢ min (rb_down (16364 - e)) 4194304 ≤ 4194304 -/ exact min_le_right _ _
  generalize rb_shrink (16364 - e) = t at ht h1 h2
  --> t : ℕ;  ht : t ≤ 4194304;  h1 : -x * (1 * 2 ^ 20) * 4194304 + 35184372088832 ≤ ↑(rb_wide l t)
  --> h2 : x * (1 * 2 ^ 20) * 4194304 + 35184372088832 ≤ ↑(rb_wide h t)
  --> ⊢ Real.exp x ∊ rb_hull (rb_expTab (131072 - rb_wide l t / 536870912)) (rb_expTab (rb_wide h t / 536870912 + 2))
  have h3 : rb_wide l t / 536870912 ≤ 131072 := by have := Nat.mul_le_mul_right t hl.le; rw [rb_wide]; /-> this : l * t ≤ 16777216 * t  ⊢ (l * t + (35184376283136 - 8388608 * t)) / 536870912 ≤ 131072 -/ omega
  rw [rb_expTab, rb_expTab]
  --> ⊢ Real.exp x ∊ rb_hull (rb_ofReal (Real.exp ((↑(131072 - rb_wide l t / 536870912) - 65537) / 8192))) (rb_ofReal (Real.exp ((↑(rb_wide h t / 536870912 + 2) - 65537) / 8192)))
  refine Mem.uIcc .ofReal .ofReal (Icc_subset_uIcc ⟨Real.exp_le_exp.2 ?_, Real.exp_le_exp.2 ?_⟩)
  --> ⊢ (↑(131072 - rb_wide l t / 536870912) - 65537) / 8192 ≤ x
  · have := lt_cast_div (rb_wide l t) 536870912
    --> this : ↑(rb_wide l t) < ↑(rb_wide l t / 536870912) * ↑536870912 + ↑536870912
    rw [Nat.cast_sub h3]; push_cast at this ⊢; /-> this : ↑(rb_wide l t) < ↑(rb_wide l t / 536870912) * 536870912 + 536870912  ⊢ (131072 - ↑(rb_wide l t / 536870912) - 65537) / 8192 ≤ x -/ linarith only [this, h1]
  --> ⊢ x ≤ (↑(rb_wide h t / 536870912 + 2) - 65537) / 8192
  · have := lt_cast_div (rb_wide h t) 536870912
    --> this : ↑(rb_wide h t) < ↑(rb_wide h t / 536870912) * ↑536870912 + ↑536870912
    push_cast at this ⊢; /-> this : ↑(rb_wide h t) < ↑(rb_wide h t / 536870912) * 536870912 + 536870912  ⊢ x ≤ (↑(rb_wide h t / 536870912) + 2 - 65537) / 8192 -/ linarith only [this, h2]

theorem Mem.ex (hx : x ∊ a) : Real.exp x ∊ rb_ex a := by
  rw [rb_ex]; split_ifs with h
  --> h : 32000 ≤ rb_E a  ⊢ Real.exp x ∊ 9007199254740992000
  exacts [mem_top, mem_expOf (L_lt a) (H_lt a) (hx.out (not_le.1 h)).1 (hx.out (not_le.1 h)).2]

theorem mem_root (hx : x ∊ a) (h : y ^ 2 ≤ x) : y ∊ rb_root a := by
  rw [rb_root, rb_rootOf]
  --> ⊢ y ∊ if rb_pos (rb_sub (rb_sq (rb_high (rb_newton a 3))) a) = 1 then rb_pm (rb_high (rb_newton a 3)) else 9007199254740992000
  exact mem_ite_top fun hp => mem_pm .high (sq_le_sq.1 (h.trans (hx.lt (.sq .high) hp).le))

end

end W.Rb

end

section -- Rb.Int


/-! Integrals against `pX` over an interval, and mean value theorems. Owner: helper3. -/

namespace W.Rb

open Set intervalIntegral

noncomputable section

variable {a b c d x y : ℝ} {F G w : ℝ → ℝ} {s : Set ℝ}

theorem int_add (hF : LocB F) (hG : LocB G) : (∫ x in a..b, F x) + ∫ x in a..b, G x = ∫ x in a..b, F x + G x :=
  (integral_add hF.intervalIntegrable hG.intervalIntegrable).symm

theorem int_sub (hF : LocB F) (hG : LocB G) : (∫ x in a..b, F x) - ∫ x in a..b, G x = ∫ x in a..b, F x - G x :=
  (integral_sub hF.intervalIntegrable hG.intervalIntegrable).symm

theorem int_split (hF : LocB F) (t : ℕ → ℝ) (n : ℕ) :
    ∫ x in t 0..t n, F x = ∑ k ∈ Finset.range n, ∫ x in t k..t (k + 1), F x :=
  (sum_integral_adjacent_intervals fun _ _ => hF.intervalIntegrable).symm

theorem int_deriv (h : ∀ x, HasDerivAt F (G x) x) (hG : LocB G) (a b : ℝ) : ∫ x in a..b, G x = F b - F a :=
  integral_eq_sub_of_hasDerivAt (fun x _ => h x) hG.intervalIntegrable

theorem int_pos (hF : LocB F) (hab : a < b) (h : ∀ x ∈ Ioo a b, 0 < F x) : 0 < ∫ x in a..b, F x :=
  intervalIntegral_pos_of_pos_on hF.intervalIntegrable h hab

theorem exists_mean (hs : OrdConnected s) (hw : LocB w) (hF : LocB F) (h0 : ∀ x, 0 < w x) (h : ∀ x ∈ uIcc a b, F x ∈ s) :
    ∃ c ∈ s, ∫ x in a..b, w x * F x = (∫ x in a..b, w x) * c := by
  wlog hab : a < b generalizing a b
  --> this : ∀ {a b : ℝ}, (∀ x ∈ uIcc a b, F x ∈ s) → a < b → ∃ c ∈ s, ∫ (x : ℝ) in a..b, w x * F x = (∫ (x : ℝ) in a..b, w x) * c
  --> hab : ¬a < b
  · rcases (not_lt.1 hab).eq_or_lt with rfl | hab
    --> h : ∀ x ∈ uIcc b b, F x ∈ s;  hab : ¬b < b
    --> ⊢ ∃ c ∈ s, ∫ (x : ℝ) in b..b, w x * F x = (∫ (x : ℝ) in b..b, w x) * c
    · exact ⟨_, h b left_mem_uIcc, by simp⟩
    --> hab : b < a
    · simpa only [integral_symm b a, neg_mul, neg_inj] using this (uIcc_comm a b ▸ h) hab
  --> hab : a < b
  obtain ⟨c, hc⟩ : ∃ c, ∫ x in a..b, w x * F x = (∫ x in a..b, w x) * c :=
    ⟨_, (mul_div_cancel₀ _ (int_pos hw hab fun x _ => h0 x).ne').symm⟩
  have key (σ : ℝ) : ∃ x ∈ Ioo a b, σ * (F x - c) ≤ 0 := by
    by_contra! H
    --> H : ∀ x ∈ Ioo a b, 0 < σ * (F x - c)  ⊢ False
    have := int_pos (F := fun x => σ * (w x * F x - w x * c)) (by fun_prop) hab fun x hx => by
      --> x : ℝ;  hx : x ∈ Ioo a b  ⊢ 0 < σ * (w x * F x - w x * c)
      linear_combination mul_pos (h0 x) (H x hx)
    --> this : 0 < ∫ (x : ℝ) in a..b, σ * (w x * F x - w x * c)
    rw [integral_const_mul, ← int_sub (by fun_prop) (by fun_prop), integral_mul_const, hc] at this
    --> this : 0 < σ * ((∫ (x : ℝ) in a..b, w x) * c - (∫ (x : ℝ) in a..b, w x) * c)
    simp at this
  obtain ⟨x, hx, h1⟩ := key 1
  --> x : ℝ;  hx : x ∈ Ioo a b;  h1 : 1 * (F x - c) ≤ 0
  obtain ⟨y, hy, h2⟩ := key (-1)
  --> y : ℝ;  hy : y ∈ Ioo a b;  h2 : -1 * (F y - c) ≤ 0
  have sub := (Ioo_subset_Icc_self (a := a) (b := b)).trans Icc_subset_uIcc
  --> sub : Ioo a b ⊆ uIcc a b
  exact ⟨c, hs.out (h x (sub hx)) (h y (sub hy)) ⟨by linear_combination h1, by linear_combination h2⟩, hc⟩

theorem exists_mean' (hs : OrdConnected s) (hF : LocB F) (h : ∀ x ∈ uIcc a b, F x ∈ s) :
    ∃ c ∈ s, ∫ x in a..b, F x = (b - a) * c := by
  simpa using exists_mean hs (locB_const 1) hF (fun _ => one_pos) h

theorem exists_riemann {s : ℕ → Set ℝ} {n : ℕ} (hn : n ≠ 0) (hs : ∀ m, OrdConnected (s m)) (hF : LocB F)
    (h : ∀ m < n, ∀ t ∈ Icc (m : ℝ) (m + 1), a + (b - a) * (t / n) ∈ uIcc a b → F (a + (b - a) * (t / n)) ∈ s m) :
    ∃ c : ℕ → ℝ, (∀ m < n, c m ∈ s m) ∧ ∫ x in a..b, F x = (b - a) / n * ∑ m ∈ Finset.range n, c m := by
  have key (m : ℕ) (hm : m < n) := exists_mean' (F := fun t => F (a + (b - a) * (t / n))) (a := m) (b := m + 1) (hs m)
    (by fun_prop) fun t ht => by
      --> m : ℕ;  hm : m < n;  t : ℝ;  ht : t ∈ uIcc (↑m) (↑m + 1)  ⊢ F (a + (b - a) * (t / ↑n)) ∈ s m
      rw [uIcc_of_le (by simp)] at ht
      --> ht : t ∈ Icc (↑m) (↑m + 1)
      refine h m hm t ht ?_
      --> ⊢ a + (b - a) * (t / ↑n) ∈ uIcc a b
      rw [← segment_eq_uIcc, segment_eq_image', mul_comm]
      --> ⊢ a + t / ↑n * (b - a) ∈ (fun θ => a + θ • (b - a)) '' Icc 0 1
      exact ⟨_, ⟨div_nonneg (m.cast_nonneg.trans ht.1) n.cast_nonneg,
        div_le_one_of_le₀ (ht.2.trans (by exact_mod_cast hm)) n.cast_nonneg⟩, rfl⟩
  --> key : ∀ m < n, ∃ c ∈ s m, ∫ (x : ℝ) in ↑m..↑m + 1, F (a + (b - a) * (x / ↑n)) = (↑m + 1 - ↑m) * c
  choose! c hc e using key
  --> c : ℕ → ℝ;  hc : ∀ m < n, c m ∈ s m
  --> e : ∀ m < n, ∫ (x : ℝ) in ↑m..↑m + 1, F (a + (b - a) * (x / ↑n)) = (↑m + 1 - ↑m) * c m
  simp only [add_sub_cancel_left, one_mul] at e
  --> e : ∀ m < n, ∫ (x : ℝ) in ↑m..↑m + 1, F (a + (b - a) * (x / ↑n)) = c m
  have := int_split (F := fun t => F (a + (b - a) * (t / n))) (by fun_prop) Nat.cast n
  --> this : ∫ (x : ℝ) in ↑0..↑n, F (a + (b - a) * (x / ↑n)) = ∑ k ∈ Finset.range n, ∫ (x : ℝ) in ↑k..↑(k + 1), F (a + (b - a) * (x / ↑n))
  push_cast at this
  --> this : ∫ (x : ℝ) in 0..↑n, F (a + (b - a) * (x / ↑n)) = ∑ x ∈ Finset.range n, ∫ (x : ℝ) in ↑x..↑x + 1, F (a + (b - a) * (x / ↑n))
  refine ⟨c, hc, ?_⟩
  --> ⊢ ∫ (x : ℝ) in a..b, F x = (b - a) / ↑n * ∑ m ∈ Finset.range n, c m
  rw [← Finset.sum_congr rfl fun m hm => e m (Finset.mem_range.1 hm), ← this]
  --> ⊢ ∫ (x : ℝ) in a..b, F x = (b - a) / ↑n * ∫ (x : ℝ) in 0..↑n, F (a + (b - a) * (x / ↑n))
  simp only [← mul_comm_div, mul_integral_comp_add_mul]
  --> ⊢ ∫ (x : ℝ) in a..b, F x = ∫ (x : ℝ) in a + (b - a) / ↑n * 0..a + (b - a) / ↑n * ↑n, F x
  simp [hn]

theorem exists_lerp (h : x ∈ uIcc a b) : ∃ t ∈ Icc (0 : ℝ) 1, a + t * (b - a) = x := by
  rwa [← segment_eq_uIcc, segment_eq_image'] at h

theorem exists_cell (t : ℕ → ℝ) (n : ℕ) (h : x ∈ uIcc (t 0) (t (n + 1))) : ∃ k ≤ n, x ∈ uIcc (t k) (t (k + 1)) := by
  induction n with
  --> h : x ∈ uIcc (t 0) (t (0 + 1))  ⊢ ∃ k ≤ 0, x ∈ uIcc (t k) (t (k + 1))
  | zero => exact ⟨0, le_rfl, h⟩
  | succ n ih =>
    --> ih : x ∈ uIcc (t 0) (t (n + 1)) → ∃ k ≤ n, x ∈ uIcc (t k) (t (k + 1))
    --> h : x ∈ uIcc (t 0) (t (n + 1 + 1))  ⊢ ∃ k ≤ n + 1, x ∈ uIcc (t k) (t (k + 1))
    rcases uIcc_subset_uIcc_union_uIcc (b := t (n + 1)) h with h | h
    --> h : x ∈ uIcc (t 0) (t (n + 1))
    exacts [(ih h).imp fun _ h => ⟨Nat.le_succ_of_le h.1, h.2⟩, ⟨_, le_rfl, h⟩]

def E (a b : ℝ) (F : ℝ → ℝ) : ℝ := ∫ x in a..b, pX x * F x

def mass (a b : ℝ) : ℝ := ∫ x in a..b, pX x

theorem E_add (hF : LocB F) (hG : LocB G) : E a b F + E a b G = E a b fun x => F x + G x := by
  simp only [E, mul_add]; /-> ⊢ (∫ (x : ℝ) in a..b, pX x * F x) + ∫ (x : ℝ) in a..b, pX x * G x = ∫ (x : ℝ) in a..b, pX x * F x + pX x * G x -/ exact int_add (locB_pX.mul hF) (locB_pX.mul hG)

theorem E_sub (hF : LocB F) (hG : LocB G) : E a b F - E a b G = E a b fun x => F x - G x := by
  simp only [E, mul_sub]; /-> ⊢ (∫ (x : ℝ) in a..b, pX x * F x) - ∫ (x : ℝ) in a..b, pX x * G x = ∫ (x : ℝ) in a..b, pX x * F x - pX x * G x -/ exact int_sub (locB_pX.mul hF) (locB_pX.mul hG)

theorem mul_E : c * E a b F = E a b fun x => c * F x := by simp only [E, mul_left_comm _ c, integral_const_mul]

theorem E_mul : E a b F * c = E a b fun x => F x * c := by simp only [mul_comm _ c, mul_E]

theorem E_div : E a b F / c = E a b fun x => F x / c := E_mul

theorem E_const : E a b (fun _ => c) = mass a b * c := integral_mul_const _ _

theorem E_one : E a b (fun _ => 1) = mass a b := by rw [E_const, mul_one]

theorem E_ext (h : ∀ x, F x = G x) : E a b F = E a b G := congrArg _ (funext h)

theorem E_split (hF : LocB F) (a b c : ℝ) : E a b F + E b c F = E a c F :=
  integral_add_adjacent_intervals (locB_pX.mul hF).intervalIntegrable (locB_pX.mul hF).intervalIntegrable

theorem E_move (hF : LocB F) (a b c d : ℝ) : E c d F = E a b F + E b d F - E a c F := by
  linear_combination E_split hF a c d - E_split hF a b d

theorem E_mono (hab : a ≤ b) (h : ∀ x ∈ Ioo a b, F x ≤ G x) (hF : LocB F := by fun_prop) (hG : LocB G := by fun_prop) :
    E a b F ≤ E a b G :=
  integral_mono_on_of_le_Ioo hab (locB_pX.mul hF).intervalIntegrable (locB_pX.mul hG).intervalIntegrable
    fun x hx => mul_le_mul_of_nonneg_left (h x hx) (pX_nonneg x)

theorem E_congr (hab : a ≤ b) (h : ∀ x ∈ Ioo a b, F x = G x) : E a b F = E a b G := by
  simp only [E, integral_of_le hab, MeasureTheory.integral_Ioc_eq_integral_Ioo]
  --> ⊢ ∫ (x : ℝ) in Ioo a b, pX x * F x ∂MeasureTheory.volume = ∫ (x : ℝ) in Ioo a b, pX x * G x ∂MeasureTheory.volume
  exact MeasureTheory.setIntegral_congr_fun measurableSet_Ioo fun x hx => congrArg _ (h x hx)

theorem E_nonneg (hab : a ≤ b) (h : ∀ x, 0 ≤ F x) : 0 ≤ E a b F :=
  integral_nonneg_of_forall hab fun x => mul_nonneg (pX_nonneg x) (h x)

theorem E_pos (hF : LocB F) (hab : a < b) (h : ∀ x, 0 < F x) : 0 < E a b F :=
  int_pos (locB_pX.mul hF) hab fun x _ => mul_pos (pX_pos x) (h x)

theorem mass_pos (hab : a < b) : 0 < mass a b := int_pos locB_pX hab fun x _ => pX_pos x

theorem mass_mono (h : b ≤ c) : mass a b ≤ mass a c := by
  rw [← E_one, ← E_one, ← E_split (locB_const 1) a b c]; /-> ⊢ (E a b fun x => 1) ≤ (E a b fun x => 1) + E b c fun x => 1 -/ exact le_add_of_nonneg_right (E_nonneg h fun _ => zero_le_one)

theorem abs_E_le (hab : a ≤ b) (hG : LocB G) (h : ∀ x, |F x| ≤ G x) : |E a b F| ≤ E a b G :=
  norm_integral_le_of_norm_le (E := ℝ) hab (.of_forall fun x _ => by
    --> ⊢ ‖pX x * F x‖ ≤ pX x * G x
    rw [norm_mul, Real.norm_of_nonneg (pX_nonneg x)]; /-> ⊢ pX x * ‖F x‖ ≤ pX x * G x -/ exact mul_le_mul_of_nonneg_left (h x) (pX_nonneg x))
    (locB_pX.mul hG).intervalIntegrable

theorem E_mean (hs : OrdConnected s) (hF : LocB F) (h : ∀ x ∈ uIcc a b, F x ∈ s) : ∃ c ∈ s, E a b F = mass a b * c :=
  exists_mean hs locB_pX hF pX_pos h

theorem E_div_mem (hs : OrdConnected s) (hab : a < b) (hw : LocB w) (hF : LocB F) (h0 : ∀ x, 0 < w x) (h : ∀ x, F x ∈ s) :
    E a b (fun x => w x * F x) / E a b w ∈ s := by
  obtain ⟨c, hc, e⟩ := exists_mean (a := a) (b := b) hs (locB_pX.mul hw) hF (fun x => mul_pos (pX_pos x) (h0 x)) fun x _ => h x
  --> c : ℝ;  hc : c ∈ s;  e : ∫ (x : ℝ) in a..b, pX x * w x * F x = (∫ (x : ℝ) in a..b, pX x * w x) * c
  simp only [mul_assoc] at e
  --> e : ∫ (x : ℝ) in a..b, pX x * (w x * F x) = (∫ (x : ℝ) in a..b, pX x * w x) * c
  rwa [E, e, ← E, mul_div_cancel_left₀ _ (E_pos hw hab h0).ne']

/-- Proves a linear identity between integrals, leaving the pointwise one. -/
scoped macro "merge_E" : tactic =>
  `(tactic| (simp (disch := fun_prop) only [mul_E, E_mul, E_div, E_add, E_sub]; refine E_ext fun x => ?_))

theorem sq_le_of_quad (h : ∀ t, 0 ≤ t * t * a + 2 * t * b + c) : b ^ 2 ≤ a * c := by
  have := discrim_le_zero (a := a) (b := 2 * b) (c := c) fun t => by linear_combination h t
  --> this : discrim a (2 * b) c ≤ 0
  rw [discrim] at this; /-> this : (2 * b) ^ 2 - 4 * a * c ≤ 0 -/ linear_combination this / 4

theorem E_sq_le (hab : a ≤ b) (hF : LocB F) (hG : LocB G) :
    E a b (fun x => F x * G x) ^ 2 ≤ E a b (fun x => F x ^ 2) * E a b (fun x => G x ^ 2) :=
  sq_le_of_quad fun t => (E_nonneg hab fun x => sq_nonneg (t * F x + G x)).trans_eq (by merge_E; /-> ⊢ (t * F x✝ + G x✝) ^ 2 = t * t * F x✝ ^ 2 + 2 * t * (F x✝ * G x✝) + G x✝ ^ 2 -/ ring)

theorem E_swap {F : ℝ → ℝ → ℝ} (hF : LocB fun p : ℝ × ℝ => F p.1 p.2) :
    ∫ y in c..d, E a b (fun x => F x y) = E a b fun x => ∫ y in c..d, F x y := by
  simp only [E, ← integral_const_mul]; /-> ⊢ ∫ (y : ℝ) in c..d, ∫ (x : ℝ) in a..b, pX x * F x y = ∫ (x : ℝ) in a..b, ∫ (x_1 : ℝ) in c..d, pX x * F x x_1 -/ exact (LocB.swap (by fun_prop) ..).symm

variable {X : Type*} [NormedAddCommGroup X] [MeasurableSpace X]

@[fun_prop] theorem locB_E {F : X → ℝ → ℝ} (hF : LocB fun p : X × ℝ => F p.1 p.2) : LocB fun p => E a b (F p) :=
  LocB.intervalIntegral (by fun_prop) a b

theorem continuous_E {F : X → ℝ → ℝ} (hF : LocB fun p : X × ℝ => F p.1 p.2) (hc : ∀ x, Continuous fun p => F p x) :
    Continuous fun p => E a b (F p) := by
  refine continuous_iff_continuousAt.2 fun p => ?_
  --> p : X  ⊢ ContinuousAt (fun p => E a b (F p)) p
  have h : LocB fun p : X × ℝ => pX p.2 * F p.1 p.2 := by fun_prop
  obtain ⟨C, hC⟩ := h.bounded ((Metric.isBounded_ball (x := p) (r := 1)).prod (isBounded_uIoc a b))
  --> C : ℝ;  hC : ∀ x ∈ Metric.ball p 1 ×ˢ uIoc a b, |pX x.2 * F x.1 x.2| ≤ C
  refine continuousAt_of_dominated_interval (bound := fun _ => C)
    (.of_forall fun q => (h.1.comp measurable_prodMk_left).aestronglyMeasurable) ?_ intervalIntegrable_const
    (.of_forall fun x _ => (continuous_const.mul (hc x)).continuousAt)
  --> ⊢ ∀ᶠ (x : X) in nhds p, ∀ᵐ (t : ℝ), t ∈ uIoc a b → ‖pX t * F x t‖ ≤ C
  filter_upwards [Metric.ball_mem_nhds p one_pos] with q hq
  --> q : X;  hq : q ∈ Metric.ball p 1  ⊢ ∀ᵐ (t : ℝ), t ∈ uIoc a b → ‖pX t * F q t‖ ≤ C
  exact .of_forall fun x hx => hC (q, x) ⟨hq, hx⟩

theorem hasDerivAt_E {F F' : ℝ → ℝ → ℝ} (hF : ∀ t, LocB (F t)) (hF' : LocB fun p : ℝ × ℝ => F' p.1 p.2)
    (hd : ∀ t x, HasDerivAt (fun t => F t x) (F' t x) t) (t : ℝ) : HasDerivAt (fun t => E a b (F t)) (E a b (F' t)) t :=
  LocB.hasDerivAt_integral (fun t => locB_pX.mul (hF t)) (by fun_prop) (fun t x => (hd t x).const_mul _) a b t

def rho (z b : ℝ) : ℝ := Real.exp (b * (z - b / 2))

theorem rho_pos (z b : ℝ) : 0 < rho z b := Real.exp_pos _

theorem rho_add (z a b : ℝ) : rho z (a + b) = rho z a * rho (z - a) b := by
  rw [rho, rho, rho, ← Real.exp_add]; /-> ⊢ Real.exp ((a + b) * (z - (a + b) / 2)) = Real.exp (a * (z - a / 2) + b * (z - a - b / 2)) -/ exact congrArg _ (by ring)

theorem phi_eq_rho (y u o : ℝ) : phi (y - u) = phi (y - o) * rho (y - o) (u - o) := by
  rw [phi_eq_mul_exp (y - o), rho]; congr 2; /-> ⊢ ((y - o) ^ 2 - (y - u) ^ 2) / 2 = (u - o) * (y - o - (u - o) / 2) -/ ring

@[fun_prop] theorem locB_rho {F G : X → ℝ} (hF : LocB F) (hG : LocB G) : LocB fun p => rho (F p) (G p) := by
  unfold rho; /-> ⊢ LocB fun p => Real.exp (G p * (F p - G p / 2)) -/ fun_prop

@[fun_prop] theorem continuous_rho (hF : Continuous F) (hG : Continuous G) : Continuous fun p => rho (F p) (G p) := by
  unfold rho; /-> ⊢ Continuous fun p => Real.exp (G p * (F p - G p / 2)) -/ fun_prop

end

end W.Rb

end

section -- Final.L.Rb.Tac



/-! The tactic `iv`, derived operations on intervals, and the test for quadratic forms. Owner: helper3. -/

namespace W.Rb

open Numerics Set
open Finset (range)

section

open Lean Meta Elab Tactic

theorem mem_of_eq {y : ℝ} {a : ℕ} (x : ℝ) (hx : x ∊ a) (h : y = x) : y ∊ a := h ▸ hx

meta def ivTidy (g : MVarId) : MetaM MVarId := do
  g.replaceTargetDefEq <| ← Core.transform (← instantiateMVars (← g.getType)) (post := fun e => pure <| .done <|
    bif (e.isAppOfArity (``HAdd.hAdd) 6 && (e.getArg! 0).isConstOf (``Nat) && e.appArg!.nat? == some 0) then e.appFn!.appArg! else e)

meta partial def ivSolve (facts : Array Expr) (g : MVarId) : TacticM (List MVarId) := g.withContext do
  if ← g.isAssigned then return []
  let t := (← instantiateMVars (← g.getType)).cleanupAnnotations
  unless ← isProp t do return [g]
  let g ← ivTidy g
  let named (n : Name) : MetaM (Array Expr) := return (← (#[n] ++ #[1, 2, 3, 4].map n.appendIndexAfter).filterM (hasConst ·)).map mkConst
  let mut rules := #[]
  if t.isAppOf (``Mem) then
    let head := t.appArg!.headBeta.getAppFn
    rules ← (facts ++ (← getLocalHyps).reverse).filterM fun e => do
      let t := (← instantiateMVars (← inferType e)).cleanupAnnotations.getForallBody.cleanupAnnotations
      return t.isAppOf (``Mem) && t.appArg!.headBeta.getAppFn == head
    if let .const (.str _ s) _ := head then rules := rules ++ (← named ((``Mem).str (s.dropPrefix "rb_").toString))
  else
    if ← withReducible g.assumptionCore then return []
    rules ← named (t.getAppFn.constName.str "auto")
    if rules.isEmpty then return ← evalTacticAt (← `(tactic| first | decide | omega | skip)) g
  let start ← Tactic.saveState
  let mut best := (start, [g])
  for e in rules do
    if let some gs ← observing? (withReducible (g.apply e)) then
      let gs ← gs.flatMapM (ivSolve facts)
      if gs.isEmpty then return []
      best := (← Tactic.saveState, gs)
      start.restore
  best.1.restore
  return best.2

/-- Reduces `x ∊ c` to `x = y`, where `y` is built by following `c`: `rb_foo ..` is enclosed by a given fact,
a hypothesis, or `Mem.foo`, `Mem.foo_1`, ... A side condition `P ..` may use `P.auto`. -/
scoped elab "iv" ts:(colGt term:max)* : tactic => focus <| withMainContext do
  let facts ← ts.mapM fun t => Term.withoutModifyingElabMetaStateWithInfo do
    let e ← Term.elabTerm t none
    Term.synthesizeSyntheticMVars (postpone := .no) (ignoreStuckTC := true)
    return (← abstractMVars (← instantiateMVars e)).expr
  let g :: eq :: rest ← (← getMainGoal).applyConst ``mem_of_eq | failure
  let gs ← ivSolve facts g
  setGoals (gs ++ (← evalTacticAt (← `(tactic| try with_reducible rfl)) (← ivTidy eq)) ++ rest)

end

noncomputable section

variable {x y z t : ℝ} {a b c i j m n N : ℕ}

theorem mem_nat (h : x = n := by norm_num) : x ∊ rb_nat n := h ▸ .nat
theorem mem_rat (h : x = m / n := by norm_num) : x ∊ rb_div (rb_nat m) (rb_nat n) := h ▸ .div .nat .nat

theorem Mem.c0 : 0 ∊ rb_c0 := by rw [rb_c0]; /-> ⊢ 0 ∊ rb_nat 0 -/ exact mem_nat
theorem Mem.c1 : 1 ∊ rb_c1 := by rw [rb_c1]; exact mem_nat
theorem Mem.c15 : 15 ∊ rb_c15 := by rw [rb_c15]; exact mem_nat
theorem Mem.c16 : 16 ∊ rb_c16 := by rw [rb_c16]; exact mem_nat
theorem Mem.c19_100000 : 19 / 100000 ∊ rb_c19_100000 := by rw [rb_c19_100000]; /-> ⊢ 19 / 100000 ∊ rb_div (rb_nat 19) (rb_nat 100000) -/ exact mem_rat
theorem Mem.c1_16 : 1 / 16 ∊ rb_c1_16 := by rw [rb_c1_16]; exact mem_rat
theorem Mem.c1_2 : 1 / 2 ∊ rb_c1_2 := by rw [rb_c1_2]; exact mem_rat
theorem Mem.c1_4 : 1 / 4 ∊ rb_c1_4 := by rw [rb_c1_4]; exact mem_rat
theorem Mem.c1_5000 : 1 / 5000 ∊ rb_c1_5000 := by rw [rb_c1_5000]; exact mem_rat
theorem Mem.c2 : 2 ∊ rb_c2 := by rw [rb_c2]; exact mem_nat
theorem Mem.c307_5000 : 307 / 5000 ∊ rb_c307_5000 := by rw [rb_c307_5000]; exact mem_rat
theorem Mem.c3_2000 : 3 / 2000 ∊ rb_c3_2000 := by rw [rb_c3_2000]; exact mem_rat
theorem Mem.c3_20000 : 3 / 20000 ∊ rb_c3_20000 := by rw [rb_c3_20000]; exact mem_rat
theorem Mem.c3_5000 : 3 / 5000 ∊ rb_c3_5000 := by rw [rb_c3_5000]; exact mem_rat
theorem Mem.c4 : 4 ∊ rb_c4 := by rw [rb_c4]; exact mem_nat
theorem Mem.c501_1000 : 501 / 1000 ∊ rb_c501_1000 := by rw [rb_c501_1000]; exact mem_rat
theorem Mem.c64 : 64 ∊ rb_c64 := by rw [rb_c64]; exact mem_nat
theorem Mem.c7 : 7 ∊ rb_c7 := by rw [rb_c7]; exact mem_nat
theorem Mem.c8 : 8 ∊ rb_c8 := by rw [rb_c8]; exact mem_nat

theorem Mem.ite {p : Prop} [Decidable p] (hx : x ∊ a) (hy : y ∊ b) : (if p then x else y) ∊ if p then a else b := by
  split_ifs; /-> h✝ : p  ⊢ x ∊ a -/ exacts [hx, hy]

theorem Mem.hull (hx : x ∊ a) (hy : y ∊ b) : max x y ∊ rb_hull a b := max_rec' (· ∊ _) hx.left hy.right

theorem Mem.abs_le (hx : x ∊ a) (h : |y| ≤ x) : y ∊ rb_pm a := mem_pm hx (h.trans (le_abs_self x))

theorem mem_err (h : |x| ≤ 1 / 5000) : x ∊ rb_err := by rw [rb_err]; /-> ⊢ x ∊ rb_pm rb_c1_5000 -/ exact Mem.c1_5000.abs_le h

theorem Mem.frac (ht : t ∈ Icc (m : ℝ) (m + 1)) : t / n ∊ rb_frac n m := by
  rw [rb_frac]; /-> ⊢ t / ↑n ∊ rb_div (rb_hull (rb_nat m) (rb_nat (m + 1))) (rb_nat n) -/ exact .div (.uIcc .nat .nat (Icc_subset_uIcc (by rwa [Nat.cast_succ]))) .nat

theorem Mem.lerp (hx : x ∊ a) (hy : y ∊ b) (ht : t ∊ c) : x + (y - x) * t ∊ rb_lerp a b c := by rw [rb_lerp]; /-> ⊢ x + (y - x) * t ∊ rb_add a (rb_mul (rb_sub b a) c) -/ iv

theorem Mem.exists_piece (hx : x ∊ a) (n : ℕ) : ∃ m ≤ n, x ∊ rb_piece a n m := by
  obtain ⟨l, hl, h1⟩ := hx.low_le
  --> l : ℝ;  hl : l ∊ rb_low a;  h1 : l ≤ x
  obtain ⟨h, hh, h2⟩ := hx.le_high
  --> h : ℝ;  hh : h ∊ rb_high a;  h2 : x ≤ h
  obtain ⟨t, ht, rfl⟩ := exists_lerp (Icc_subset_uIcc ⟨h1, h2⟩)
  --> t : ℝ;  ht : t ∈ Icc 0 1;  hx : l + t * (h - l) ∊ a;  h1 : l ≤ l + t * (h - l)
  --> h2 : l + t * (h - l) ≤ h  ⊢ ∃ m ≤ n, l + t * (h - l) ∊ rb_piece a n m
  have hn := n.cast_add_one_pos (α := ℝ)
  --> hn : 0 < ↑n + 1
  obtain ⟨m, hm, h⟩ := exists_cell (x := t * (n + 1)) Nat.cast n (Icc_subset_uIcc (by simpa [hn] using ht))
  --> hh : h✝ ∊ rb_high a;  hx : l + t * (h✝ - l) ∊ a;  h1 : l ≤ l + t * (h✝ - l)
  --> h2 : l + t * (h✝ - l) ≤ h✝;  m : ℕ;  hm : m ≤ n;  h : t * (↑n + 1) ∈ Set.uIcc ↑m ↑(m + 1)
  --> ⊢ ∃ m ≤ n, l + t * (h✝ - l) ∊ rb_piece a n m
  rw [Nat.cast_succ, uIcc_of_le (by simp)] at h
  --> h : t * (↑n + 1) ∈ Icc (↑m) (↑m + 1)
  exact ⟨m, hm, by rw [rb_piece]; iv; /-> ⊢ l + t * (h✝ - l) = l + (h✝ - l) * (t * (↑n + 1) / ↑(n + 1)) -/ rw [Nat.cast_succ, mul_div_cancel_right₀ _ hn.ne', mul_comm]⟩

theorem Mem.phi (hx : x ∊ a) : phi x ∊ rb_phi a := by rw [rb_phi, rb_phi0]; iv; /-> ⊢ W.phi x = 1 / √(2 * Real.pi) * Real.exp (-(1 / 2 * x ^ 2)) -/ rw [W.phi, one_div_mul_eq_div, one_div_mul_eq_div, neg_div]

theorem Mem.rho (hx : x ∊ a) (hy : y ∊ b) : rho x y ∊ rb_rho a b := by rw [rb_rho, Rb.rho]; iv; /-> ⊢ Real.exp (y * (x - y / 2)) = Real.exp (y * (x - 1 / 2 * y)) -/ exact congrArg _ (by ring)

theorem Mem.tilt (hx : x ∊ a) (hy : y ∊ b) : pX (x + y) / pX x ∊ rb_tilt a b := by
  rw [rb_tilt, pX_eq_mul_exp x, mul_div_cancel_left₀ _ (pX_pos x).ne']; iv; /-> ⊢ Real.exp ((x ^ 2 - (x + y) ^ 2) / 32) = Real.exp (-(1 / 16 * y * (x + 1 / 2 * y))) -/ exact congrArg _ (by ring)

theorem mem_fold {f t : ℕ → ℕ} {x : ℕ → ℝ} (hf : ∀ k, f k = if k = 0 then rb_c0 else rb_add (f (k - 1)) (t k))
    (h : ∀ k < n, x k ∊ t (k + 1)) : ∑ k ∈ range n, x k ∊ f n := by
  induction n with
  --> h : ∀ k < 0, x k ∊ t (k + 1)  ⊢ ∑ k ∈ Finset.range 0, x k ∊ f 0
  | zero => rw [hf, if_pos rfl]; /-> ⊢ ∑ k ∈ Finset.range 0, x k ∊ rb_c0 -/ exact .c0
  | succ n ih =>
    --> ih : (∀ k < n, x k ∊ t (k + 1)) → ∑ k ∈ Finset.range n, x k ∊ f n;  h : ∀ k < n + 1, x k ∊ t (k + 1)
    --> ⊢ ∑ k ∈ Finset.range (n + 1), x k ∊ f (n + 1)
    rw [hf, if_neg n.succ_ne_zero, Finset.sum_range_succ]
    --> ⊢ ∑ x_1 ∈ Finset.range n, x x_1 + x n ∊ rb_add (f (n + 1 - 1)) (t (n + 1))
    exact (ih fun k hk => h k (Nat.lt_succ_of_lt hk)).add (h n n.lt_succ_self)

theorem mem_union {f t : ℕ → ℕ} (hf : ∀ k, f k = if k = 0 then a else rb_hull (f (k - 1)) (t k)) (hm : m ≤ n)
    (h : x ∊ t m) (h0 : a = t 0 := by with_reducible rfl) : x ∊ f n := by
  induction n, hm using Nat.le_induction with
  --> ⊢ x ∊ f m
  | base => rw [hf]; split_ifs with e; /-> e : m = 0  ⊢ x ∊ a -/ exacts [by rwa [h0, ← e], h.right]
  --> ih : x ∊ f n  ⊢ x ∊ f (n + 1)
  | succ n _ ih => rw [hf, if_neg n.succ_ne_zero]; /-> ⊢ x ∊ rb_hull (f (n + 1 - 1)) (t (n + 1)) -/ exact ih.left

def qf (N : ℕ) (x : ℕ → ℝ) (k : ℕ → ℕ → ℝ) : ℝ := ∑ a ∈ range N, ∑ b ∈ range N, k a b * (x a * x b)

def mono (i j : ℕ) (t : ℝ) (a b : ℕ) : ℝ := if a = i ∧ b = j then t else 0

theorem Mem.mono (ht : t ∊ c) : mono i j t a b ∊ rb_mono i j c a b := by rw [rb_mono, Rb.mono]; /-> ⊢ (if a = i ∧ b = j then t else 0) ∊ if a = i ∧ b = j then c else rb_c0 -/ iv

variable {x : ℕ → ℝ} {k l : ℕ → ℕ → ℝ}

theorem qf_add : qf N x (fun a b => k a b + l a b) = qf N x k + qf N x l := by simp only [qf, add_mul, Finset.sum_add_distrib]
theorem qf_sub : qf N x (fun a b => k a b - l a b) = qf N x k - qf N x l := by simp only [qf, sub_mul, Finset.sum_sub_distrib]
theorem qf_neg : qf N x (fun a b => -k a b) = -qf N x k := by simp only [qf, neg_mul, Finset.sum_neg_distrib]
theorem qf_mul : qf N x (fun a b => t * k a b) = t * qf N x k := by simp only [qf, mul_assoc, Finset.mul_sum]
theorem qf_zero : qf N x (fun _ _ => 0) = 0 := by simp [qf]
theorem qf_mono (hi : i < N) (hj : j < N) : qf N x (mono i j t) = t * (x i * x j) := by simp [qf, mono, ite_and, hi, hj]

theorem qf_ite {p : Prop} [Decidable p] : qf N x (fun a b => if p then k a b else l a b) = if p then qf N x k else qf N x l := by
  split_ifs <;> rfl

theorem qf_sum {k : ℕ → ℕ → ℕ → ℝ} : qf N x (fun a b => ∑ m ∈ range n, k m a b) = ∑ m ∈ range n, qf N x (k m) := by
  induction n with
  --> ⊢ (qf N x fun a b => ∑ m ∈ Finset.range 0, k m a b) = ∑ m ∈ Finset.range 0, qf N x (k m)
  | zero => exact qf_zero
  --> ih : (qf N x fun a b => ∑ m ∈ Finset.range n, k m a b) = ∑ m ∈ Finset.range n, qf N x (k m)
  --> ⊢ (qf N x fun a b => ∑ m ∈ Finset.range (n + 1), k m a b) = ∑ m ∈ Finset.range (n + 1), qf N x (k m)
  | succ n ih => simp only [Finset.sum_range_succ, qf_add, ih]

theorem qf_outer (u v : ℕ → ℝ) : qf N x (fun a b => u a * v b) = (∑ a ∈ range N, u a * x a) * ∑ b ∈ range N, v b * x b := by
  simp only [qf, Finset.sum_mul_sum, mul_mul_mul_comm]

theorem qf_connected (p : ℕ → Prop) (c : ℕ → ℕ → ℕ) :
    OrdConnected {v | ∃ k : ℕ → ℕ → ℝ, (∀ a b, k a b ∊ c a b) ∧ (∀ a b, ¬p a → k a b = 0) ∧ v = qf N x k} := by
  refine ⟨?_⟩
  --> ⊢ ∀ ⦃x_1 : ℝ⦄, x_1 ∈ … → ∀ ⦃y : ℝ⦄, y ∈ {v | ∃ k, (∀ (a b : ℕ), k a b ∊ c a b) ∧ (∀ (a b : ℕ), ¬p a → k a b = 0) ∧ v = qf N x k} → Icc x_1 y ⊆ {v | ∃ k, (∀ (a b : ℕ), k a b ∊ c a b) ∧ (∀ (a b : ℕ), ¬p a → k a b = 0) ∧ v = qf N x k}
  rintro _ ⟨k, hk, k0, rfl⟩ _ ⟨l, hl, l0, rfl⟩ v hv
  --> k : ℕ → ℕ → ℝ;  hk : ∀ (a b : ℕ), k a b ∊ c a b;  k0 : ∀ (a b : ℕ), ¬p a → k a b = 0;  l : ℕ → ℕ → ℝ
  --> hl : ∀ (a b : ℕ), l a b ∊ c a b;  l0 : ∀ (a b : ℕ), ¬p a → l a b = 0;  v : ℝ
  --> hv : v ∈ Icc (qf N x k) (qf N x l)
  --> ⊢ v ∈ {v | ∃ k, (∀ (a b : ℕ), k a b ∊ c a b) ∧ (∀ (a b : ℕ), ¬p a → k a b = 0) ∧ v = qf N x k}
  obtain ⟨t, ht, rfl⟩ := exists_lerp (Icc_subset_uIcc hv)
  --> t : ℝ;  ht : t ∈ Icc 0 1;  hv : qf N x k + t * (qf N x l - qf N x k) ∈ Icc (qf N x k) (qf N x l)
  --> ⊢ qf N x k + t * (qf N x l - qf N x k) ∈ …
  exact ⟨fun a b => k a b + t * (l a b - k a b), fun a b => (connected _).convex.add_smul_sub_mem (hk a b) (hl a b) ht,
    fun a b h => by simp [k0 a b h, l0 a b h], by rw [qf_add, qf_mul, qf_sub]⟩

theorem exists_signs (x : ℕ → ℝ) : ∃ n < 16, ∀ a b, ∃ s, s ∊ rb_signs n a b ∧ x a * x b = s * (|x a| * |x b|) := by
  wlog h4 : 0 ≤ x 4 generalizing x
  --> this : ∀ (x : ℕ → ℝ), 0 ≤ x 4 → ∃ n < 16, ∀ (a b : ℕ), ∃ s, s ∊ rb_signs n a b ∧ x a * x b = s * (|x a| * |x b|)
  --> h4 : ¬0 ≤ x 4
  · simpa only [neg_mul_neg, abs_neg] using this (-x ·) (neg_nonneg.2 (le_of_not_ge h4))
  --> h4 : 0 ≤ x 4
  obtain ⟨n, hn, h⟩ : ∃ n < 16, ∀ a ≤ 4, n / 2 ^ a % 2 = if 0 ≤ x a then 0 else 1 := by
    have (β : ℕ → ℕ) (h : ∀ a, β a < 2) (h4 : β 4 = 0) : ∃ n < 16, ∀ a ≤ 4, n / 2 ^ a % 2 = β a := by
      have := h 0; have := h 1; have := h 2; have := h 3
      --> this✝² : β 0 < 2;  this✝¹ : β 1 < 2;  this✝ : β 2 < 2;  this : β 3 < 2
      exact ⟨β 0 + 2 * β 1 + 4 * β 2 + 8 * β 3, by omega, fun a ha => by interval_cases a <;> omega⟩
    exact this _ (fun a => by split_ifs <;> decide) (if_pos h4)
  have this (a) : ∃ s, s ∊ rb_sign n a ∧ x a = s * |x a| := by
    refine ⟨if 0 ≤ x a then 1 else -1, ?_, ?_⟩
    --> ⊢ (if 0 ≤ x a then 1 else -1) ∊ rb_sign n a
    · rw [rb_sign]; by_cases ha : 4 < a
      --> ha : 4 < a
      --> ⊢ (if 0 ≤ x a then 1 else -1) ∊ if 4 < a then rb_pm rb_c1 else if n / 2 ^ a % 2 = 0 then rb_c1 else rb_neg rb_c1
      · rw [if_pos ha]; /-> ⊢ (if 0 ≤ x a then 1 else -1) ∊ rb_pm rb_c1 -/ exact Mem.c1.abs_le (by split_ifs <;> simp)
      --> ha : ¬4 < a
      --> ⊢ (if 0 ≤ x a then 1 else -1) ∊ if 4 < a then rb_pm rb_c1 else if n / 2 ^ a % 2 = 0 then rb_c1 else rb_neg rb_c1
      · rw [if_neg ha, h a (not_lt.1 ha)]; iv; /-> ⊢ (if 0 ≤ x a then 1 else -1) = if (if 0 ≤ x a then 0 else 1) = 0 then 1 else -1 -/ simp
    --> ⊢ x a = (if 0 ≤ x a then 1 else -1) * |x a|
    · split_ifs with h; /-> h : 0 ≤ x a  ⊢ x a = 1 * |x a| -/ exacts [by rw [one_mul, abs_of_nonneg h], by simp [abs_of_neg (not_le.1 h)]]
  refine ⟨n, hn, fun a b => ?_⟩
  --> a b : ℕ
  obtain ⟨s, hs, ha⟩ := this a
  --> s : ℝ;  hs : s ∊ rb_sign n a;  ha : x a = s * |x a|
  obtain ⟨t, ht, hb⟩ := this b
  --> t : ℝ;  ht : t ∊ rb_sign n b;  hb : x b = t * |x b|
  rw [rb_signs]; split_ifs with e
  --> e : a = b  ⊢ ∃ s, s ∊ rb_c1 ∧ x a * x b = s * (|x a| * |x b|)
  · exact ⟨1, .c1, by simp [e]⟩
  --> e : ¬a = b  ⊢ ∃ s, s ∊ rb_mul (rb_sign n a) (rb_sign n b) ∧ x a * x b = s * (|x a| * |x b|)
  · exact ⟨_, hs.mul ht, by rw [mul_mul_mul_comm, ← ha, ← hb]⟩

theorem qf_nonneg {el : ℕ → ℕ → ℕ → ℕ → ℕ} {e : ℕ → ℕ → ℕ → ℕ → ℕ} {form : ℕ → ℕ → ℕ}
    (he : e = fun n k a b => if k = 0 then rb_c0 else el n (k - 1) a b)
    (hel : ∀ n k a b, el n k a b = if k = 0 then rb_low (rb_mul (form a b) (rb_signs n a b)) else
      if N ≤ k + max a b then 9007199254740992000 else rb_schur (e n k a b) (rb_add (e n k a (N - k)) (e n k (N - k) a))
        (rb_add (e n k b (N - k)) (e n k (N - k) b)) (e n k (N - k) (N - k)))
    (h : ∀ n < 16, ∀ k < N, rb_pos (el n k (N - 1 - k) (N - 1 - k)) = 1) (hk : ∀ a b, k a b ∊ form a b) : 0 ≤ qf N x k := by
  obtain ⟨n, hn, hs⟩ := exists_signs x
  --> n : ℕ;  hn : n < 16;  hs : ∀ (a b : ℕ), ∃ s, s ∊ rb_signs n a b ∧ x a * x b = s * (|x a| * |x b|)
  choose s hs hx using hs
  --> s : ℕ → ℕ → ℝ;  hs : ∀ (a b : ℕ), s a b ∊ rb_signs n a b
  --> hx : ∀ (a b : ℕ), x a * x b = s a b * (|x a| * |x b|)
  have key (x : ℕ → ℝ) (m : ℕ) : ∀ i k, m + i = N → (∀ a b, k a b ∊ el n i a b) → 0 ≤ qf m x k := by
    induction m with
    --> ⊢ ∀ (i : ℕ) (k : ℕ → ℕ → ℝ), 0 + i = N → (∀ (a b : ℕ), k a b ∊ el n i a b) → 0 ≤ qf 0 x k
    | zero => simp [qf]
    | succ m ih =>
      --> ih : ∀ (i : ℕ) (k : ℕ → ℕ → ℝ), m + i = N → (∀ (a b : ℕ), k a b ∊ el n i a b) → 0 ≤ qf m x k
      --> ⊢ ∀ (i : ℕ) (k : ℕ → ℕ → ℝ), m + 1 + i = N → (∀ (a b : ℕ), k a b ∊ el n i a b) → 0 ≤ qf (m + 1) x k
      intro i k hi hk
      --> hk✝ : ∀ (a b : ℕ), k✝ a b ∊ form a b;  i : ℕ;  hi : m + 1 + i = N
      --> hk : ∀ (a b : ℕ), k a b ∊ el n i a b
      have hp := h n hn i (by omega)
      --> hp : rb_pos (el n i (N - 1 - i) (N - 1 - i)) = 1
      rw [show N - 1 - i = m by omega] at hp
      --> hp : rb_pos (el n i m m) = 1
      have hp := (hk m m).pos hp
      --> hp : 0 < k m m
      have := ih (i + 1) (fun a b => k a b - (4 * k m m)⁻¹ * ((k a m + k m a) * (k b m + k m b))) (by omega) fun a b => by
        --> a b : ℕ  ⊢ k a b - (4 * k m m)⁻¹ * ((k a m + k m a) * (k b m + k m b)) ∊ el n (i + 1) a b
        rw [hel, show N - (i + 1) = m by omega]
        --> ⊢ … ∊ if i + 1 = 0 then rb_low (rb_mul (form a b) (rb_signs n a b)) else if N ≤ i + 1 + max a b then 9007199254740992000 else rb_schur (e n (i + 1) a b) (rb_add (e n (i + 1) a m) (e n (i + 1) m a)) (rb_add (e n (i + 1) b m) (e n (i + 1) m b)) (e n (i + 1) m m)
        simp only [he, if_neg i.succ_ne_zero, Nat.add_sub_cancel]
        --> ⊢ … ∊ if N ≤ i + 1 + max a b then 9007199254740992000 else rb_schur (el n i a b) (rb_add (el n i a m) (el n i m a)) (rb_add (el n i b m) (el n i m b)) (el n i m m)
        split_ifs; /-> h✝ : N ≤ i + 1 + max a b  ⊢ k a b - (4 * k m m)⁻¹ * ((k a m + k m a) * (k b m + k m b)) ∊ 9007199254740992000 -/ exact mem_top
        --> h✝ : ¬N ≤ i + 1 + max a b
        --> ⊢ k a b - (4 * k m m)⁻¹ * ((k a m + k m a) * (k b m + k m b)) ∊ rb_schur (el n i a b) (rb_add (el n i a m) (el n i m a)) (rb_add (el n i b m) (el n i m b)) (el n i m m)
        rw [rb_schur]; iv; /-> ⊢ … = k a b - (k a m + k m a) * (k b m + k m b) / (4 * k m m) -/ ring
      --> this : 0 ≤ qf m x fun a b => k a b - (4 * k m m)⁻¹ * ((k a m + k m a) * (k b m + k m b))
      rw [qf_sub, qf_mul, qf_outer] at this
      --> this : 0 ≤ qf m x k - (4 * k m m)⁻¹ * ((∑ a ∈ Finset.range m, (k a m + k m a) * x a) * ∑ b ∈ Finset.range m, (k b m + k m b) * x b)
      have e : qf (m + 1) x k = qf m x k + (∑ a ∈ range m, (k a m + k m a) * x a) * x m + k m m * (x m * x m) := by
        simp only [qf, Finset.sum_range_succ, ← add_assoc, add_left_inj, Finset.sum_mul, ← Finset.sum_add_distrib]
        --> ⊢ ∑ x_1 ∈ Finset.range m, (∑ b ∈ Finset.range m, k x_1 b * (x x_1 * x b) + k x_1 m * (x x_1 * x m) + k m x_1 * (x m * x x_1)) = ∑ x_1 ∈ Finset.range m, (∑ b ∈ Finset.range m, k x_1 b * (x x_1 * x b) + (k x_1 m + k m x_1) * x x_1 * x m)
        exact Finset.sum_congr rfl fun a _ => by ring
      generalize ∑ a ∈ range m, (k a m + k m a) * x a = t at e this
      --> t : ℝ;  e : qf (m + 1) x k = qf m x k + t * x m + k m m * (x m * x m)
      --> this : 0 ≤ qf m x k - (4 * k m m)⁻¹ * (t * t)
      refine (add_nonneg this (div_nonneg (sq_nonneg (t / 2 + k m m * x m)) hp.le)).trans_eq ?_
      --> ⊢ qf m x k - (4 * k m m)⁻¹ * (t * t) + (t / 2 + k m m * x m) ^ 2 / k m m = qf (m + 1) x k
      rw [e]; field_simp; /-> ⊢ (qf m x k * 4 * k m m - t ^ 2) * 2 ^ 2 + 4 * (t + k m m * 2 * x m) ^ 2 = 4 * k m m * 2 ^ 2 * (qf m x k + t * x m + k m m * x m ^ 2) -/ ring
  choose l hl le using fun a b => ((hk a b).mul (hs a b)).low_le
  --> l : ℕ → ℕ → ℝ;  hl : ∀ (a b : ℕ), l a b ∊ rb_low (rb_mul (form a b) (rb_signs n a b))
  --> le : ∀ (a b : ℕ), l a b ≤ k a b * s a b
  refine (key (|x ·|) N 0 l rfl fun a b => by rw [hel, if_pos rfl]; exact hl a b).trans
    (Finset.sum_le_sum fun a _ => Finset.sum_le_sum fun b _ => ?_)
  --> a : ℕ;  x✝¹ : a ∈ Finset.range N;  b : ℕ;  x✝ : b ∈ Finset.range N
  --> ⊢ l a b * ((fun x_1 => |x x_1|) a * (fun x_1 => |x x_1|) b) ≤ k a b * (x a * x b)
  linear_combination |x a| * |x b| * le a b - k a b * hx a b

end

end W.Rb

end

section -- Rb.Hess


/-! The second controller's least cost along the path `U + θ η`, to second order. Owner: helper3. -/

namespace W.Rb

open Set intervalIntegral
open Finset (range)

noncomputable section

/-- A staircase `U` with the edges `t`, and a perturbation `η`. -/
structure Stair where
  n : ℕ
  t : ℕ → ℝ
  (U η : ℕ → ℝ → ℝ)
  n_pos : 0 < n
  lt : ∀ {j}, j < n → t j < t (j + 1)
  U_cont : ∀ j, Continuous (U j)
  η_locB : ∀ j, LocB (η j)

attribute [fun_prop] Stair.U_cont Stair.η_locB

scoped notation:max "E[" P ", " j "]" => E (Stair.t P j) (Stair.t P (j + 1))

/-- The derivative in `u` of `phi (y - u) * (u - g)`, over `phi (y - u)`. -/
def nn (y g u : ℝ) : ℝ := 1 + (y - u) * (u - g)

@[fun_prop] theorem locB_nn {X : Type*} [NormedAddCommGroup X] [MeasurableSpace X] {y g u : X → ℝ}
    (hy : LocB y) (hg : LocB g) (hu : LocB u) : LocB fun p => nn (y p) (g p) (u p) := by unfold nn; /-> ⊢ LocB fun p => 1 + (y p - u p) * (u p - g p) -/ fun_prop

def flux (h : ℝ) (m : ℕ → ℝ) : ℝ := (h * h - 2) * m 1 + 2 * h * (m 0 - m 2) + m 3

theorem hasDerivAt_flux {h : ℝ → ℝ} {m : ℕ → ℝ → ℝ} {m' : ℕ → ℝ} {h' t : ℝ} (hh : HasDerivAt h h' t)
    (hm : ∀ b, HasDerivAt (m b) (m' b) t) :
    HasDerivAt (fun t => flux (h t) (m · t)) (flux (h t) m' + 2 * h' * (m 0 t + h t * m 1 t - m 2 t)) t :=
  (((((hh.fun_mul hh).sub_const 2).fun_mul (hm 1)).fun_add ((hh.const_mul 2).fun_mul ((hm 0).fun_sub (hm 2)))).fun_add
    (hm 3)).congr_deriv (by rw [flux]; /-> ⊢ (h' * h t + h t * h') * m 1 t + (h t * h t - 2) * m' 1 + (2 * h' * (m 0 t - m 2 t) + 2 * h t * (m' 0 - m' 2)) + m' 3 = (h t * h t - 2) * m' 1 + 2 * h t * (m' 0 - m' 2) + m' 3 + 2 * h' * (m 0 t + h t * m 1 t - m 2 t) -/ ring)

theorem taylor_cells {f f' f'' : ℝ → ℝ} {c : ℕ → ℝ} {d : ℝ} (h1 : ∀ t, HasDerivAt f (f' t) t) (h2 : ∀ t, HasDerivAt f' (f'' t) t)
    (hf : LocB f'') (hc : ∀ l < 8, ∀ t ∈ Icc ((l : ℕ) : ℝ) (l + 1), 2 * (c l - d) ≤ f'' (t / 8)) :
    f 0 + f' 0 + ∑ l ∈ range 8, (15 - 2 * l) / 64 * c l - d ≤ f 1 := by
  let g (l : ℕ) := f (l / 8) + (1 - l / 8) * (f' (l / 8) - (1 - l / 8) * d)
  have key (l : ℕ) (hl : l ∈ range 8) : (15 - 2 * l) / 64 * c l ≤ g (l + 1) - g l := by
    rw [Finset.mem_range] at hl
    --> hl : l < 8
    have hl' : (l : ℝ) + 1 ≤ 8 := by exact_mod_cast hl
    have h0 (t : ℝ) := (hasDerivAt_id' t).const_sub 1
    --> h0 : ∀ (t : ℝ), HasDerivAt (fun x => 1 - x) (-1) t
    have := int_deriv (G := fun t => (1 - t) * (f'' t - 2 * (c l - d))) (fun t =>
      ((h1 t).fun_add ((h0 t).fun_mul ((h2 t).fun_add ((h0 t).mul_const (c l - d))))).congr_deriv (by ring))
      (by fun_prop) (l / 8) ((l + 1) / 8)
    --> this : ∫ (x : ℝ) in ↑l / 8..(↑l + 1) / 8, (1 - x) * (f'' x - 2 * (c l - d)) = f ((↑l + 1) / 8) + (1 - (↑l + 1) / 8) * (f' ((↑l + 1) / 8) + (1 - (↑l + 1) / 8) * (c l - d)) - (f (↑l / 8) + (1 - ↑l / 8) * (f' (↑l / 8) + (1 - ↑l / 8) * (c l - d)))
    have := (integral_nonneg (by linear_combination) fun t ht => mul_nonneg (by linear_combination ht.2 + hl' / 8)
      (by simpa using hc l hl (t * 8) ⟨by linear_combination 8 * ht.1, by linear_combination 8 * ht.2⟩)).trans_eq this
    --> this : 0 ≤ f ((↑l + 1) / 8) + (1 - (↑l + 1) / 8) * (f' ((↑l + 1) / 8) + (1 - (↑l + 1) / 8) * (c l - d)) - (f (↑l / 8) + (1 - ↑l / 8) * (f' (↑l / 8) + (1 - ↑l / 8) * (c l - d)))
    simp only [g]; push_cast; /-> ⊢ (15 - 2 * ↑l) / 64 * c l ≤ f ((↑l + 1) / 8) + (1 - (↑l + 1) / 8) * (f' ((↑l + 1) / 8) - (1 - (↑l + 1) / 8) * d) - (f (↑l / 8) + (1 - ↑l / 8) * (f' (↑l / 8) - (1 - ↑l / 8) * d)) -/ linear_combination this
  have := (Finset.sum_le_sum key).trans_eq (Finset.sum_range_sub g 8)
  --> this : ∑ i ∈ Finset.range 8, (15 - 2 * ↑i) / 64 * c i ≤ g 8 - g 0
  norm_num [g] at this
  --> this : ∑ i ∈ Finset.range 8, (15 - 2 * ↑i) / 64 * c i ≤ f 1 - (f 0 + (f' 0 - d))
  linear_combination this

theorem tail_flux {z e : ℝ} (hz : 7 ≤ |z|) (he : |e| ≤ 400) : |phi z * (z * e ^ 2 + 2 * e)| ≤ 3 / 100000 := by
  have h0 := phi_pos z
  --> h0 : 0 < phi z
  have h1 : |z * e ^ 2 + 2 * e| ≤ |z| * 400 ^ 2 + |z| * 400 := by
    refine (abs_add_le _ _).trans ?_
    --> ⊢ |z * e ^ 2| + |2 * e| ≤ |z| * 400 ^ 2 + |z| * 400
    rw [abs_mul, abs_mul, abs_pow, abs_two]; gcongr; /-> ⊢ 2 ≤ |z| -/ linear_combination hz
  have h2 : (27 / 10) ^ 24 * (|z| / 7) ≤ Real.exp 1 ^ 24 * Real.exp (|z| ^ 2 / 2 - 24) := by
    gcongr
    --> ⊢ 27 / 10 ≤ Real.exp 1
    · linarith only [Real.exp_one_gt_d9]
    --> ⊢ |z| / 7 ≤ Real.exp (|z| ^ 2 / 2 - 24)
    · linarith only [Real.add_one_le_exp (|z| ^ 2 / 2 - 24), hz, sq_nonneg (|z| - 7)]
  have h3 := phi_le 0
  --> h3 : phi 0 ≤ 2 / 5
  rw [phi_eq_mul_exp z, show (z ^ 2 - 0 ^ 2) / 2 = (24 : ℕ) + (|z| ^ 2 / 2 - 24) by simp, Real.exp_add, ← Real.exp_one_pow] at h3
  --> h3 : phi z * (Real.exp 1 ^ 24 * Real.exp (|z| ^ 2 / 2 - 24)) ≤ 2 / 5
  rw [abs_mul, abs_of_pos h0]
  --> ⊢ phi z * |z * e ^ 2 + 2 * e| ≤ 3 / 100000
  linarith only [mul_le_mul_of_nonneg_left h1 h0.le, mul_le_mul_of_nonneg_left h2 h0.le, h3]

namespace Stair

variable (P : Stair) {θ y : ℝ} {a b j : ℕ} {F : ℝ → ℝ}

def u (θ : ℝ) (j : ℕ) (x : ℝ) : ℝ := P.U j x + θ * P.η j x
def m (j : ℕ) : ℝ := mass (P.t j) (P.t (j + 1))
def q (j : ℕ) : ℝ := E[P, j] fun x => P.η j x ^ 2
def part (θ y : ℝ) (a : ℕ) (F : ℝ → ℝ) (j : ℕ) : ℝ := E[P, j] fun x => P.η j x ^ a * (phi (y - P.u θ j x) * F (P.u θ j x))
def tot (θ y : ℝ) (a : ℕ) (F : ℝ → ℝ) : ℝ := ∑ j ∈ range P.n, P.part θ y a F j
def M (a b : ℕ) (θ y : ℝ) : ℝ := P.tot θ y a fun u => (y - u) ^ b
def M' (a b : ℕ) (θ y : ℝ) : ℝ := b * P.M a (b - 1) θ y - P.M a (b + 1) θ y
/-- The density of `y`. -/
def D (θ y : ℝ) : ℝ := P.M 0 0 θ y
def h (θ y : ℝ) : ℝ := P.M 0 1 θ y / P.D θ y
/-- The posterior mean. -/
def G (θ y : ℝ) : ℝ := y - P.h θ y
def V (θ y : ℝ) : ℝ := P.tot θ y 0 (fun u => (u - P.G θ y) ^ 2) / P.D θ y
def N (a : ℕ) (θ y : ℝ) : ℝ := P.tot θ y a (nn y (P.G θ y))
/-- Half the second derivative of `err` in `θ`, up to a derivative in `y`. -/
def Q (θ y : ℝ) : ℝ := (P.N 0 θ y * P.N 2 θ y - P.N 1 θ y * P.N 1 θ y) / P.D θ y
def err (θ y : ℝ) : ℝ := P.M 0 2 θ y - P.h θ y * P.M 0 1 θ y
def Φ (a : ℕ) (θ y : ℝ) : ℝ := flux (P.h θ y) (P.M a · θ y)
/-- What is gained, to first order in `η`, by estimating `G 0 y` instead of `r`. -/
def X (r y : ℝ) : ℝ :=
  P.tot 0 y 0 (· - r) * (P.tot 0 y 0 (· - r) + 2 * P.tot 0 y 1 (nn y ((r + P.G 0 y) / 2))) / P.D 0 y

section

variable {X : Type*} [NormedAddCommGroup X] [MeasurableSpace X] {θ y x : X → ℝ}

@[fun_prop] theorem U_locB : LocB (P.U j) := (P.U_cont j).locB

@[fun_prop] theorem locB_u (hθ : LocB θ) (hx : LocB x) : LocB fun p => P.u (θ p) j (x p) := by unfold u; /-> ⊢ LocB fun p => P.U j (x p) + θ p * P.η j (x p) -/ fun_prop

@[fun_prop] theorem locB_part {F : X → ℝ → ℝ} (hθ : LocB θ) (hy : LocB y) (hF : LocB fun p : X × ℝ => F p.1 p.2) :
    LocB fun p => P.part (θ p) (y p) a (F p) j :=
  locB_E (.mul (by fun_prop) (.mul (by fun_prop) (hF.comp (g := fun p : X × ℝ => (p.1, P.u (θ p.1) j p.2)) (by fun_prop))))

@[fun_prop] theorem locB_tot {F : X → ℝ → ℝ} (hθ : LocB θ) (hy : LocB y) (hF : LocB fun p : X × ℝ => F p.1 p.2) :
    LocB fun p => P.tot (θ p) (y p) a (F p) := .sum _ fun _ _ => P.locB_part hθ hy hF

@[fun_prop] theorem locB_M (hθ : LocB θ) (hy : LocB y) : LocB fun p => P.M a b (θ p) (y p) := by unfold M; /-> ⊢ LocB fun p => P.tot (θ p) (y p) a fun u => (y p - u) ^ b -/ fun_prop

@[fun_prop] theorem locB_M' (hθ : LocB θ) (hy : LocB y) : LocB fun p => P.M' a b (θ p) (y p) := by unfold M'; /-> ⊢ LocB fun p => ↑b * P.M a (b - 1) (θ p) (y p) - P.M a (b + 1) (θ p) (y p) -/ fun_prop

theorem part_pos {θ y : ℝ} (hj : j < P.n) : 0 < P.part θ y 0 (fun _ => 1) j :=
  E_pos (by fun_prop) (P.lt hj) fun _ => by simp [phi_pos]

theorem D_eq {θ y : ℝ} : P.D θ y = P.tot θ y 0 fun _ => 1 := by simp only [D, M, pow_zero]

theorem D_pos (θ y : ℝ) : 0 < P.D θ y := by
  rw [D_eq]; /-> ⊢ 0 < P.tot θ y 0 fun x => 1 -/ exact Finset.sum_pos (fun j hj => P.part_pos (Finset.mem_range.1 hj)) ⟨0, Finset.mem_range.2 P.n_pos⟩

@[fun_prop] theorem locB_div (hθ : LocB θ) (hy : LocB y) (hx : LocB x) : LocB fun p => x p / P.D (θ p) (y p) := by
  have : Continuous fun p : ℝ × ℝ => P.D p.1 p.2 := by
    unfold D M tot part
    --> ⊢ Continuous fun p => ∑ j ∈ Finset.range P.n, E (P.t j) (P.t (j + 1)) fun x => P.η j x ^ 0 * (phi (p.2 - P.u p.1 j x) * (fun u => (p.2 - u) ^ 0) (P.u p.1 j x))
    exact continuous_finsetSum _ fun j _ => continuous_E (by fun_prop) (by unfold u; /-> j : ℕ;  x✝ : j ∈ Finset.range P.n  ⊢ ∀ (x : ℝ), Continuous fun p => P.η j x ^ 0 * (phi (p.2 - (P.U j x + p.1 * P.η j x)) * (fun u => (p.2 - u) ^ 0) (P.U j x + p.1 * P.η j x)) -/ fun_prop)
  have := hx.mul ((this.fun_inv₀ fun p => (P.D_pos _ _).ne').locB.comp (hθ.prodMk hy))
  --> this : LocB fun x_1 => x x_1 * (P.D (θ x_1, y x_1).1 (θ x_1, y x_1).2)⁻¹
  simpa only [div_eq_mul_inv] using this

@[fun_prop] theorem locB_h (hθ : LocB θ) (hy : LocB y) : LocB fun p => P.h (θ p) (y p) := by unfold h; /-> ⊢ LocB fun p => P.M 0 1 (θ p) (y p) / P.D (θ p) (y p) -/ fun_prop
@[fun_prop] theorem locB_G (hθ : LocB θ) (hy : LocB y) : LocB fun p => P.G (θ p) (y p) := by unfold G; /-> ⊢ LocB fun p => y p - P.h (θ p) (y p) -/ fun_prop
@[fun_prop] theorem locB_V (hθ : LocB θ) (hy : LocB y) : LocB fun p => P.V (θ p) (y p) := by unfold V; /-> ⊢ LocB fun p => (P.tot (θ p) (y p) 0 fun u => (u - P.G (θ p) (y p)) ^ 2) / P.D (θ p) (y p) -/ fun_prop
@[fun_prop] theorem locB_N (hθ : LocB θ) (hy : LocB y) : LocB fun p => P.N a (θ p) (y p) := by unfold N; /-> ⊢ LocB fun p => P.tot (θ p) (y p) a (nn (y p) (P.G (θ p) (y p))) -/ fun_prop
@[fun_prop] theorem locB_Q (hθ : LocB θ) (hy : LocB y) : LocB fun p => P.Q (θ p) (y p) := by unfold Q; /-> ⊢ LocB fun p => (P.N 0 (θ p) (y p) * P.N 2 (θ p) (y p) - P.N 1 (θ p) (y p) * P.N 1 (θ p) (y p)) / P.D (θ p) (y p) -/ fun_prop
@[fun_prop] theorem locB_Φ (hθ : LocB θ) (hy : LocB y) : LocB fun p => P.Φ a (θ p) (y p) := by unfold Φ flux; /-> ⊢ LocB fun p => (P.h (θ p) (y p) * P.h (θ p) (y p) - 2) * (fun x => P.M a x (θ p) (y p)) 1 + 2 * P.h (θ p) (y p) * ((fun x => P.M a x (θ p) (y p)) 0 - (fun x => P.M a x (θ p) (y p)) 2) + (fun x => P.M a x (θ p) (y p)) 3 -/ fun_prop
@[fun_prop] theorem locB_err (hθ : LocB θ) (hy : LocB y) : LocB fun p => P.err (θ p) (y p) := by unfold err; /-> ⊢ LocB fun p => P.M 0 2 (θ p) (y p) - P.h (θ p) (y p) * P.M 0 1 (θ p) (y p) -/ fun_prop
@[fun_prop] theorem locB_X (hx : LocB x) (hy : LocB y) : LocB fun p => P.X (x p) (y p) := by unfold Stair.X; /-> ⊢ LocB fun p => (P.tot 0 (y p) 0 fun x_1 => x_1 - x p) * ((P.tot 0 (y p) 0 fun x_1 => x_1 - x p) + 2 * P.tot 0 (y p) 1 (nn (y p) ((x p + P.G 0 (y p)) / 2))) / P.D 0 (y p) -/ fun_prop

end

theorem hasDerivAt_phi_pow {z : ℝ → ℝ} {z' t : ℝ} (hz : HasDerivAt z z' t) (c : ℝ) (b : ℕ) :
    HasDerivAt (fun t => c * (phi (z t) * z t ^ b)) (c * z' * phi (z t) * (b * z t ^ (b - 1) - z t ^ (b + 1))) t :=
  ((((hasDerivAt_phi _).comp t hz).fun_mul (hz.fun_pow b)).const_mul c).congr_deriv (by rw [Function.comp]; /-> ⊢ c * (-z t * phi (z t) * z' * z t ^ b + phi (z t) * (↑b * z t ^ (b - 1) * z')) = c * z' * phi (z t) * (↑b * z t ^ (b - 1) - z t ^ (b + 1)) -/ ring)

theorem M_dy (a b : ℕ) (θ y : ℝ) : HasDerivAt (P.M a b θ) (P.M' a b θ y) y := by
  unfold M tot part
  --> ⊢ HasDerivAt (fun y => ∑ j ∈ Finset.range P.n, E (P.t j) (P.t (j + 1)) fun x => P.η j x ^ a * (phi (y - P.u θ j x) * (fun u => (y - u) ^ b) (P.u θ j x))) (P.M' a b θ y) y
  refine (HasDerivAt.fun_sum fun j _ => hasDerivAt_E ?_ ?_ (fun y x =>
    hasDerivAt_phi_pow ((hasDerivAt_id' y).sub_const (P.u θ j x)) (P.η j x ^ a) b) y).congr_deriv ?_
  --> j : ℕ;  x✝ : j ∈ Finset.range P.n
  --> ⊢ ∀ (t : ℝ), LocB fun x => P.η j x ^ a * (phi (t - P.u θ j x) * (t - P.u θ j x) ^ b)
  · fun_prop
  --> j : ℕ;  x✝ : j ∈ Finset.range P.n
  --> ⊢ LocB fun p => P.η j p.2 ^ a * 1 * phi (p.1 - P.u θ j p.2) * (↑b * (p.1 - P.u θ j p.2) ^ (b - 1) - (p.1 - P.u θ j p.2) ^ (b + 1))
  · fun_prop
  --> ⊢ (∑ i ∈ Finset.range P.n, E (P.t i) (P.t (i + 1)) fun x => P.η i x ^ a * 1 * phi (y - P.u θ i x) * (↑b * (y - P.u θ i x) ^ (b - 1) - (y - P.u θ i x) ^ (b + 1))) = P.M' a b θ y
  simp only [M', M, tot, part, Finset.mul_sum, ← Finset.sum_sub_distrib]
  --> ⊢ … = ∑ x ∈ Finset.range P.n, ((↑b * E (P.t x) (P.t (x + 1)) fun x_1 => P.η x x_1 ^ a * (phi (y - P.u θ x x_1) * (y - P.u θ x x_1) ^ (b - 1))) - E (P.t x) (P.t (x + 1)) fun x_1 => P.η x x_1 ^ a * (phi (y - P.u θ x x_1) * (y - P.u θ x x_1) ^ (b + 1)))
  refine Finset.sum_congr rfl fun j _ => ?_
  --> j : ℕ;  x✝ : j ∈ Finset.range P.n
  --> ⊢ (E (P.t j) (P.t (j + 1)) fun x => P.η j x ^ a * 1 * phi (y - P.u θ j x) * (↑b * (y - P.u θ j x) ^ (b - 1) - (y - P.u θ j x) ^ (b + 1))) = (↑b * E (P.t j) (P.t (j + 1)) fun x => P.η j x ^ a * (phi (y - P.u θ j x) * (y - P.u θ j x) ^ (b - 1))) - E (P.t j) (P.t (j + 1)) fun x => P.η j x ^ a * (phi (y - P.u θ j x) * (y - P.u θ j x) ^ (b + 1))
  merge_E; /-> ⊢ P.η j x✝ ^ a * 1 * phi (y - P.u θ j x✝) * (↑b * (y - P.u θ j x✝) ^ (b - 1) - (y - P.u θ j x✝) ^ (b + 1)) = ↑b * (P.η j x✝ ^ a * (phi (y - P.u θ j x✝) * (y - P.u θ j x✝) ^ (b - 1))) - P.η j x✝ ^ a * (phi (y - P.u θ j x✝) * (y - P.u θ j x✝) ^ (b + 1)) -/ ring

theorem M_dθ (a b : ℕ) (θ y : ℝ) : HasDerivAt (P.M a b · y) (-P.M' (a + 1) b θ y) θ := by
  unfold M tot part
  --> ⊢ HasDerivAt (fun x => ∑ j ∈ Finset.range P.n, E (P.t j) (P.t (j + 1)) fun x_1 => P.η j x_1 ^ a * (phi (y - P.u x j x_1) * (fun u => (y - u) ^ b) (P.u x j x_1))) (-P.M' (a + 1) b θ y) θ
  refine (HasDerivAt.fun_sum fun j _ => hasDerivAt_E ?_ ?_ (fun θ x => hasDerivAt_phi_pow (z := fun θ => y - P.u θ j x)
    (((hasDerivAt_mul_const (P.η j x)).const_add (P.U j x)).const_sub y) (P.η j x ^ a) b) θ).congr_deriv ?_
  --> j : ℕ;  x✝ : j ∈ Finset.range P.n
  --> ⊢ ∀ (t : ℝ), LocB fun x => P.η j x ^ a * (phi (y - P.u t j x) * (y - P.u t j x) ^ b)
  · fun_prop
  --> j : ℕ;  x✝ : j ∈ Finset.range P.n
  --> ⊢ LocB fun p => P.η j p.2 ^ a * -P.η j p.2 * phi (y - P.u p.1 j p.2) * (↑b * (y - P.u p.1 j p.2) ^ (b - 1) - (y - P.u p.1 j p.2) ^ (b + 1))
  · fun_prop
  --> ⊢ (∑ i ∈ Finset.range P.n, E (P.t i) (P.t (i + 1)) fun x => P.η i x ^ a * -P.η i x * phi (y - P.u θ i x) * (↑b * (y - P.u θ i x) ^ (b - 1) - (y - P.u θ i x) ^ (b + 1))) = -P.M' (a + 1) b θ y
  simp only [M', neg_sub]
  --> ⊢ … = P.M (a + 1) (b + 1) θ y - ↑b * P.M (a + 1) (b - 1) θ y
  simp only [M, tot, part, Finset.mul_sum, ← Finset.sum_sub_distrib]
  --> ⊢ … = ∑ x ∈ Finset.range P.n, ((E (P.t x) (P.t (x + 1)) fun x_1 => P.η x x_1 ^ (a + 1) * (phi (y - P.u θ x x_1) * (y - P.u θ x x_1) ^ (b + 1))) - ↑b * E (P.t x) (P.t (x + 1)) fun x_1 => P.η x x_1 ^ (a + 1) * (phi (y - P.u θ x x_1) * (y - P.u θ x x_1) ^ (b - 1)))
  refine Finset.sum_congr rfl fun j _ => ?_
  --> j : ℕ;  x✝ : j ∈ Finset.range P.n
  --> ⊢ (E (P.t j) (P.t (j + 1)) fun x => P.η j x ^ a * -P.η j x * phi (y - P.u θ j x) * (↑b * (y - P.u θ j x) ^ (b - 1) - (y - P.u θ j x) ^ (b + 1))) = (E (P.t j) (P.t (j + 1)) fun x => P.η j x ^ (a + 1) * (phi (y - P.u θ j x) * (y - P.u θ j x) ^ (b + 1))) - ↑b * E (P.t j) (P.t (j + 1)) fun x => P.η j x ^ (a + 1) * (phi (y - P.u θ j x) * (y - P.u θ j x) ^ (b - 1))
  merge_E; /-> ⊢ P.η j x✝ ^ a * -P.η j x✝ * phi (y - P.u θ j x✝) * (↑b * (y - P.u θ j x✝) ^ (b - 1) - (y - P.u θ j x✝) ^ (b + 1)) = P.η j x✝ ^ (a + 1) * (phi (y - P.u θ j x✝) * (y - P.u θ j x✝) ^ (b + 1)) - ↑b * (P.η j x✝ ^ (a + 1) * (phi (y - P.u θ j x✝) * (y - P.u θ j x✝) ^ (b - 1))) -/ ring

theorem tot_cubic (c0 c1 c2 c3 : ℝ) (h : ∀ u, F u = c0 + c1 * (y - u) + c2 * (y - u) ^ 2 + c3 * (y - u) ^ 3) :
    P.tot θ y a F = c0 * P.M a 0 θ y + c1 * P.M a 1 θ y + c2 * P.M a 2 θ y + c3 * P.M a 3 θ y := by
  simp only [M, tot, part, Finset.mul_sum, ← Finset.sum_add_distrib, h]
  refine Finset.sum_congr rfl fun j _ => ?_
  --> j : ℕ;  x✝ : j ∈ Finset.range P.n  ⊢ (long)
  merge_E; /-> ⊢ P.η j x✝ ^ a * (phi (y - P.u θ j x✝) * (c0 + c1 * (y - P.u θ j x✝) + c2 * (y - P.u θ j x✝) ^ 2 + c3 * (y - P.u θ j x✝) ^ 3)) = c0 * (P.η j x✝ ^ a * (phi (y - P.u θ j x✝) * (y - P.u θ j x✝) ^ 0)) + c1 * (P.η j x✝ ^ a * (phi (y - P.u θ j x✝) * (y - P.u θ j x✝) ^ 1)) + c2 * (P.η j x✝ ^ a * (phi (y - P.u θ j x✝) * (y - P.u θ j x✝) ^ 2)) + c3 * (P.η j x✝ ^ a * (phi (y - P.u θ j x✝) * (y - P.u θ j x✝) ^ 3)) -/ ring

theorem M_one : P.M 0 1 θ y = P.h θ y * P.D θ y := (div_mul_cancel₀ _ (P.D_pos θ y).ne').symm

theorem tot_quad (c0 c1 c2 : ℝ) (h : ∀ u, F u = c0 + c1 * (u - P.G θ y) + c2 * (u - P.G θ y) ^ 2) :
    P.tot θ y 0 F = c0 * P.D θ y + c2 * P.err θ y := by
  rw [P.tot_cubic (c0 + c1 * P.h θ y + c2 * P.h θ y ^ 2) (-c1 - 2 * c2 * P.h θ y) c2 0 fun u => by rw [h, G]; ring, err, M_one, D]
  --> ⊢ (c0 + c1 * P.h θ y + c2 * P.h θ y ^ 2) * P.M 0 0 θ y + (-c1 - 2 * c2 * P.h θ y) * (P.h θ y * P.M 0 0 θ y) + c2 * P.M 0 2 θ y + 0 * P.M 0 3 θ y = c0 * P.M 0 0 θ y + c2 * (P.M 0 2 θ y - P.h θ y * (P.h θ y * P.M 0 0 θ y))
  ring

theorem N_eq : P.N a θ y = P.M a 0 θ y + P.h θ y * P.M a 1 θ y - P.M a 2 θ y := by
  rw [N, P.tot_cubic 1 (P.h θ y) (-1) 0 fun u => by rw [nn, G]; ring]; /-> ⊢ 1 * P.M a 0 θ y + P.h θ y * P.M a 1 θ y + -1 * P.M a 2 θ y + 0 * P.M a 3 θ y = … -/ ring

theorem tot_flux (r : ℝ) : P.tot θ y a (fun u => (y - u) * (u - r) ^ 2 + 2 * (u - r)) = flux (y - r) (P.M a · θ y) := by
  rw [P.tot_cubic (2 * (y - r)) ((y - r) ^ 2 - 2) (-2 * (y - r)) 1 fun u => by ring, flux]; /-> ⊢ 2 * (y - r) * P.M a 0 θ y + ((y - r) ^ 2 - 2) * P.M a 1 θ y + -2 * (y - r) * P.M a 2 θ y + 1 * P.M a 3 θ y = ((y - r) * (y - r) - 2) * P.M a 1 θ y + 2 * (y - r) * (P.M a 0 θ y - P.M a 2 θ y) + P.M a 3 θ y -/ ring

theorem tot_sq (r : ℝ) : P.tot θ y 0 (fun u => (u - r) ^ 2) = (P.G θ y - r) ^ 2 * P.D θ y + 1 * P.err θ y :=
  P.tot_quad _ (2 * (P.G θ y - r)) _ fun u => by ring

theorem h_dy (θ y : ℝ) : HasDerivAt (P.h θ) (P.N 0 θ y / P.D θ y) y := by
  have := (P.D_pos θ y).ne'
  --> this : P.D θ y ≠ 0
  refine ((P.M_dy 0 1 θ y).div (P.M_dy 0 0 θ y) this).congr_deriv ?_
  --> ⊢ (P.M' 0 1 θ y * P.M 0 0 θ y - P.M 0 1 θ y * P.M' 0 0 θ y) / P.M 0 0 θ y ^ 2 = P.N 0 θ y / P.D θ y
  simp only [N_eq, h, D, M'] at this ⊢; field_simp; /-> this : P.M 0 0 θ y ≠ 0  ⊢ P.M 0 (1 - 1) θ y * (↑1 * P.M 0 (1 - 1) θ y - P.M 0 (1 + 1) θ y) - P.M 0 1 θ y * (P.M 0 (1 - 1) θ y * ↑0 - P.M 0 1 θ y) = P.M 0 (1 - 1) θ y ^ 2 + P.M 0 1 θ y ^ 2 - P.M 0 (1 - 1) θ y * P.M 0 (1 + 1) θ y -/ ring

theorem h_dθ (θ y : ℝ) : HasDerivAt (P.h · y) (-P.N 1 θ y / P.D θ y) θ := by
  have := (P.D_pos θ y).ne'
  --> this : P.D θ y ≠ 0
  refine ((P.M_dθ 0 1 θ y).div (P.M_dθ 0 0 θ y) this).congr_deriv ?_
  --> ⊢ (-P.M' (0 + 1) 1 θ y * P.M 0 0 θ y - P.M 0 1 θ y * -P.M' (0 + 1) 0 θ y) / P.M 0 0 θ y ^ 2 = -P.N 1 θ y / P.D θ y
  simp only [N_eq, h, D, M'] at this ⊢; field_simp; /-> this : P.M 0 0 θ y ≠ 0  ⊢ -((↑1 * P.M (0 + 1) (1 - 1) θ y - P.M (0 + 1) (1 + 1) θ y) * P.M 0 0 θ y) - -(P.M 0 1 θ y * (P.M (0 + 1) (1 - 1) θ y * ↑0 - P.M (0 + 1) (0 + 1) θ y)) = -(P.M (0 + 1) (1 - 1) θ y * P.M 0 0 θ y + P.M 0 1 θ y * P.M (0 + 1) (0 + 1) θ y - P.M (0 + 1) (1 + 1) θ y * P.M 0 0 θ y) -/ ring

theorem D_dy (θ y : ℝ) : HasDerivAt (P.D θ) ((P.G θ y - y) * P.D θ y) y :=
  (P.M_dy 0 0 θ y).congr_deriv (by rw [M', M_one, G]; /-> ⊢ ↑0 * P.M 0 (0 - 1) θ y - P.h θ y * P.D θ y = (y - P.h θ y - y) * P.D θ y -/ ring)

theorem G_dy (θ y : ℝ) : HasDerivAt (P.G θ) (P.V θ y) y := by
  have := (P.D_pos θ y).ne'
  --> this : P.D θ y ≠ 0
  refine ((hasDerivAt_id' y).sub (P.h_dy θ y)).congr_deriv ?_
  --> ⊢ 1 - P.N 0 θ y / P.D θ y = P.V θ y
  rw [V, tot_sq, N_eq, err, ← D]; field_simp; /-> ⊢ P.D θ y - (P.D θ y + P.h θ y * P.M 0 1 θ y - P.M 0 2 θ y) = P.D θ y * P.G θ y ^ 2 * (1 - 1) ^ 2 + (P.M 0 2 θ y - P.h θ y * P.M 0 1 θ y) -/ ring

theorem err_dθ (θ y : ℝ) : HasDerivAt (P.err · y) (P.Φ 1 θ y) θ := by
  have := (P.D_pos θ y).ne'
  --> this : P.D θ y ≠ 0
  refine ((P.M_dθ 0 2 θ y).sub ((P.h_dθ θ y).mul (P.M_dθ 0 1 θ y))).congr_deriv ?_
  --> ⊢ -P.M' (0 + 1) 2 θ y - (-P.N 1 θ y / P.D θ y * P.M 0 1 θ y + P.h θ y * -P.M' (0 + 1) 1 θ y) = P.Φ 1 θ y
  simp only [N_eq, M_one, M', Φ, flux]; field_simp; /-> ⊢ -(↑2 * P.M (0 + 1) (2 - 1) θ y - P.M (0 + 1) (2 + 1) θ y) - P.h θ y * (-(P.M 1 0 θ y + P.M (0 + 1) (2 - 1) θ y * P.h θ y - P.M 1 2 θ y) + -(P.M 1 0 θ y * ↑1 - P.M 1 2 θ y)) = P.M (0 + 1) (2 - 1) θ y * (P.h θ y ^ 2 - 2) + P.h θ y * 2 * (P.M 1 0 θ y - P.M 1 2 θ y) + P.M (0 + 1) (2 + 1) θ y -/ ring

def Φ' (θ y : ℝ) : ℝ := flux (P.h θ y) (P.M' 2 · θ y) + 2 * (P.N 0 θ y / P.D θ y) * P.N 2 θ y

theorem Φ_dy (θ y : ℝ) : HasDerivAt (P.Φ 2 θ) (P.Φ' θ y) y :=
  (hasDerivAt_flux (P.h_dy θ y) (P.M_dy 2 · θ y)).congr_deriv (by rw [Φ', ← N_eq])

theorem Φ_dθ (θ y : ℝ) : HasDerivAt (P.Φ 1 · y) (2 * P.Q θ y - P.Φ' θ y) θ :=
  (hasDerivAt_flux (P.h_dθ θ y) (P.M_dθ 1 · θ y)).congr_deriv (by rw [Φ', ← N_eq, Q, flux, flux]; /-> ⊢ (P.h θ y * P.h θ y - 2) * -P.M' (1 + 1) 1 θ y + 2 * P.h θ y * (-P.M' (1 + 1) 0 θ y - -P.M' (1 + 1) 2 θ y) + -P.M' (1 + 1) 3 θ y + 2 * (-P.N 1 θ y / P.D θ y) * P.N 1 θ y = 2 * ((P.N 0 θ y * P.N 2 θ y - P.N 1 θ y * P.N 1 θ y) / P.D θ y) - ((P.h θ y * P.h θ y - 2) * P.M' 2 1 θ y + 2 * P.h θ y * (P.M' 2 0 θ y - P.M' 2 2 θ y) + P.M' 2 3 θ y + 2 * (P.N 0 θ y / P.D θ y) * P.N 2 θ y) -/ ring)

theorem abs_part_le {C : ℝ} (hj : j < P.n) (h : ∀ x, |phi (y - P.u θ j x) * F (P.u θ j x)| ≤ C) :
    |P.part θ y a F j| ≤ E[P, j] (fun x => |P.η j x| ^ a) * C := by
  rw [E_mul]; refine abs_E_le (P.lt hj).le (by fun_prop) fun x => ?_
  --> x : ℝ  ⊢ |P.η j x ^ a * (phi (y - P.u θ j x) * F (P.u θ j x))| ≤ |P.η j x| ^ a * C
  rw [abs_mul, abs_pow]; /-> ⊢ |P.η j x| ^ a * |phi (y - P.u θ j x) * F (P.u θ j x)| ≤ |P.η j x| ^ a * C -/ exact mul_le_mul_of_nonneg_left (h x) (pow_nonneg (abs_nonneg _) a)

theorem part_nonneg (hj : j < P.n) (h : ∀ x, 0 ≤ F (P.u θ j x)) : 0 ≤ P.part θ y 0 F j :=
  E_nonneg (P.lt hj).le fun x => by rw [pow_zero, one_mul]; /-> ⊢ 0 ≤ phi (y - P.u θ j x) * F (P.u θ j x) -/ exact mul_nonneg (phi_nonneg _) (h x)

theorem abs_Φ_le (hu : ∀ j < P.n, ∀ x, |P.u θ j x| ≤ 200) (hy : ∀ j < P.n, ∀ x, 7 ≤ |y - P.u θ j x|) :
    |P.Φ 2 θ y| ≤ (∑ j ∈ range P.n, P.q j) * (3 / 100000) := by
  have key (σ : ℝ) (h : ∀ u : ℝ, |u| ≤ 200 → 0 ≤ σ * u + 200) : 0 ≤ σ * P.G θ y + 200 := by
    have : 0 ≤ P.tot θ y 0 fun u => σ * u + 200 := Finset.sum_nonneg fun j hj =>
      P.part_nonneg (Finset.mem_range.1 hj) fun x => h _ (hu j (Finset.mem_range.1 hj) x)
    rw [P.tot_quad (σ * P.G θ y + 200) σ 0 fun u => by ring, zero_mul, add_zero] at this
    --> this : 0 ≤ (σ * P.G θ y + 200) * P.D θ y
    exact nonneg_of_mul_nonneg_left this (P.D_pos θ y)
  have hG : |P.G θ y| ≤ 200 := abs_le.2 ⟨by linear_combination key 1 fun u h => by linear_combination (abs_le.1 h).1,
    by linear_combination key (-1) fun u h => by linear_combination (abs_le.1 h).2⟩
  rw [Φ, ← sub_sub_cancel y (P.h θ y), ← G, ← tot_flux, Finset.sum_mul]
  --> ⊢ |P.tot θ y 2 fun u => (y - u) * (u - P.G θ y) ^ 2 + 2 * (u - P.G θ y)| ≤ ∑ i ∈ Finset.range P.n, P.q i * (3 / 100000)
  refine (Finset.abs_sum_le_sum_abs _ _).trans (Finset.sum_le_sum fun j hj => ?_)
  --> j : ℕ;  hj : j ∈ Finset.range P.n
  --> ⊢ |P.part θ y 2 (fun u => (y - u) * (u - P.G θ y) ^ 2 + 2 * (u - P.G θ y)) j| ≤ P.q j * (3 / 100000)
  rw [Finset.mem_range] at hj
  --> hj : j < P.n
  refine (P.abs_part_le hj fun x => tail_flux (hy j hj x) ?_).trans_eq (by simp only [sq_abs, q])
  --> x : ℝ  ⊢ |P.u θ j x - P.G θ y| ≤ 400
  linear_combination abs_sub (P.u θ j x) (P.G θ y) + hG + hu j hj x

theorem int_tot {F : ℝ → ℝ → ℝ} (hF : ∀ j, LocB fun p : ℝ × ℝ => F p.2 (P.u θ j p.1)) (yL yR : ℝ) :
    ∫ y in yL..yR, P.tot θ y a (F y) =
      ∑ j ∈ range P.n, E[P, j] fun x => P.η j x ^ a * ∫ y in yL..yR, phi (y - P.u θ j x) * F y (P.u θ j x) := by
  have h (j) : LocB fun p : ℝ × ℝ => P.η j p.1 ^ a * (phi (p.2 - P.u θ j p.1) * F p.2 (P.u θ j p.1)) :=
    .mul (by fun_prop) (.mul (by fun_prop) (hF j))
  simp only [← integral_const_mul]
  --> ⊢ … = ∑ x ∈ Finset.range P.n, E (P.t x) (P.t (x + 1)) fun x_1 => ∫ (x_2 : ℝ) in yL..yR, P.η x x_1 ^ a * (phi (x_2 - P.u θ x x_1) * F x_2 (P.u θ x x_1))
  exact (integral_finsetSum fun j _ => (locB_E ((h j).comp (g := fun p : ℝ × ℝ => (p.2, p.1)) (by fun_prop))).intervalIntegrable).trans
    (Finset.sum_congr rfl fun j _ => E_swap (h j))

theorem cell_sub {l : ℕ} {t : ℝ} (hl : l < 8) (ht : t ∈ Icc (l : ℝ) (l + 1)) : t / 8 ∈ Icc (0 : ℝ) 1 :=
  ⟨div_nonneg (l.cast_nonneg.trans ht.1) (by norm_num), div_le_one_of_le₀ (ht.2.trans (by exact_mod_cast hl)) (by norm_num)⟩

theorem expand {g r : ℝ → ℝ} {yL yR d : ℝ} {c : ℕ → ℝ} (hg : LocB g) (hr : LocB r) (hL : -200 ≤ yL) (hR : yR ≤ 200)
    (hu : ∀ θ ∈ Icc 0 1, ∀ j < P.n, ∀ x, yL + 7 ≤ P.u θ j x ∧ P.u θ j x + 7 ≤ yR)
    (hc : ∀ l < 8, ∀ t ∈ Icc ((l : ℕ) : ℝ) (l + 1), c l - d ≤ ∫ y in yL..yR, P.Q (t / 8) y) :
    ∑ j ∈ range P.n, E[P, j] (fun x => riskT yL yR r (P.U j x)) + ∑ j ∈ range P.n, E[P, j] (fun x => P.η j x * riskT' yL yR r (P.U j x))
      - (∫ y in yL..yR, P.X (r y) y) + ∑ l ∈ range 8, (15 - 2 * l) / 64 * c l - d - (∑ j ∈ range P.n, P.q j) * (3 / 100000) ≤
      ∑ j ∈ range P.n, E[P, j] fun x => riskT yL yR g (P.U j x + P.η j x) := by
  have hΦ : LocB fun p : ℝ × ℝ => 2 * P.Q p.1 p.2 - P.Φ' p.1 p.2 := by unfold Φ' flux; /-> ⊢ LocB fun p => 2 * P.Q p.1 p.2 - ((P.h p.1 p.2 * P.h p.1 p.2 - 2) * (fun x => P.M' 2 x p.1 p.2) 1 + 2 * P.h p.1 p.2 * ((fun x => P.M' 2 x p.1 p.2) 0 - (fun x => P.M' 2 x p.1 p.2) 2) + (fun x => P.M' 2 x p.1 p.2) 3 + 2 * (P.N 0 p.1 p.2 / P.D p.1 p.2) * P.N 2 p.1 p.2) -/ fun_prop
  have H := taylor_cells (c := c) (d := d + (∑ j ∈ range P.n, P.q j) * (3 / 100000))
    (LocB.hasDerivAt_integral (by fun_prop) (by fun_prop) P.err_dθ yL yR)
    (LocB.hasDerivAt_integral (by fun_prop) (by exact hΦ) P.Φ_dθ yL yR)
    (.intervalIntegral (by exact hΦ) _ _) fun l hl t ht => by
      --> l : ℕ;  hl : l < 8;  t : ℝ;  ht : t ∈ Icc (↑l) (↑l + 1)
      --> ⊢ 2 * (c l - (d + …)) ≤ ∫ (y : ℝ) in yL..yR, 2 * P.Q (t / 8) y - P.Φ' (t / 8) y
      have hu := hu _ (cell_sub hl ht)
      --> hu : ∀ j < P.n, ∀ (x : ℝ), yL + 7 ≤ P.u (t / 8) j x ∧ P.u (t / 8) j x + 7 ≤ yR
      have hΦ : LocB (P.Φ' (t / 8)) := by unfold Φ' flux; /-> ⊢ LocB fun y => (P.h (t / 8) y * P.h (t / 8) y - 2) * (fun x => P.M' 2 x (t / 8) y) 1 + 2 * P.h (t / 8) y * ((fun x => P.M' 2 x (t / 8) y) 0 - (fun x => P.M' 2 x (t / 8) y) 2) + (fun x => P.M' 2 x (t / 8) y) 3 + 2 * (P.N 0 (t / 8) y / P.D (t / 8) y) * P.N 2 (t / 8) y -/ fun_prop
      have key (y) := P.abs_Φ_le (θ := t / 8) (y := y) fun j hj x =>
        abs_le.2 ⟨by linear_combination hL + (hu j hj x).1, by linear_combination hR + (hu j hj x).2⟩
      --> key : ∀ (y : ℝ), (∀ j < P.n, ∀ (x : ℝ), 7 ≤ |y - P.u (t / 8) j x|) → |P.Φ 2 (t / 8) y| ≤ (∑ j ∈ Finset.range P.n, P.q j) * (3 / 100000)
      rw [← int_sub (by fun_prop) hΦ, integral_const_mul, int_deriv (P.Φ_dy _) hΦ]
      --> ⊢ … ≤ (2 * ∫ (x : ℝ) in yL..yR, P.Q (t / 8) x) - (P.Φ 2 (t / 8) yR - P.Φ 2 (t / 8) yL)
      linear_combination 2 * hc l hl t ht
        + (abs_le.1 (key yL fun j hj x => le_abs.2 (.inr (by linear_combination (hu j hj x).1)))).1
        + (abs_le.1 (key yR fun j hj x => le_abs.2 (.inl (by linear_combination (hu j hj x).2)))).2
  --> H : ((∫ (y : ℝ) in yL..yR, P.err 0 y) + ∫ (y : ℝ) in yL..yR, P.Φ 1 0 y) + ∑ l ∈ Finset.range 8, (15 - 2 * ↑l) / 64 * c l - (d + (∑ j ∈ Finset.range P.n, P.q j) * (3 / 100000)) ≤ ∫ (y : ℝ) in yL..yR, P.err 1 y
  have hy : yL ≤ yR := by have := hu 0 (by simp) 0 P.n_pos 0; /-> this : yL + 7 ≤ P.u 0 0 0 ∧ P.u 0 0 0 + 7 ≤ yR -/ linear_combination this.1 + this.2
  have h1 : ∫ y in yL..yR, P.err 1 y ≤ ∫ y in yL..yR, P.tot 1 y 0 fun u => (u - g y) ^ 2 :=
    integral_mono_on hy (LocB.intervalIntegrable (by fun_prop)) (LocB.intervalIntegrable (by fun_prop)) fun y _ => by
      --> y : ℝ;  x✝ : y ∈ Icc yL yR  ⊢ P.err 1 y ≤ P.tot 1 y 0 fun u => (u - g y) ^ 2
      rw [tot_sq]; /-> ⊢ P.err 1 y ≤ (P.G 1 y - g y) ^ 2 * P.D 1 y + 1 * P.err 1 y -/ linear_combination mul_nonneg (sq_nonneg (P.G 1 y - g y)) (P.D_pos 1 y).le
  have h0 : (∫ y in yL..yR, P.err 0 y) + (∫ y in yL..yR, P.Φ 1 0 y) + ∫ y in yL..yR, P.X (r y) y =
      (∫ y in yL..yR, P.tot 0 y 0 fun u => (u - r y) ^ 2) + ∫ y in yL..yR, P.tot 0 y 1 fun u => (y - u) * (u - r y) ^ 2 + 2 * (u - r y) := by
    simp (disch := fun_prop) only [int_add]
    --> ⊢ ∫ (x : ℝ) in yL..yR, P.err 0 x + P.Φ 1 0 x + P.X (r x) x = ∫ (x : ℝ) in yL..yR, (P.tot 0 x 0 fun u => (u - r x) ^ 2) + P.tot 0 x 1 fun u => (x - u) * (u - r x) ^ 2 + 2 * (u - r x)
    refine integral_congr fun y _ => ?_
    --> y : ℝ;  x✝ : y ∈ uIcc yL yR
    --> ⊢ P.err 0 y + P.Φ 1 0 y + P.X (r y) y = (P.tot 0 y 0 fun u => (u - r y) ^ 2) + P.tot 0 y 1 fun u => (y - u) * (u - r y) ^ 2 + 2 * (u - r y)
    have := (P.D_pos 0 y).ne'
    --> this : P.D 0 y ≠ 0
    simp only [tot_sq, tot_flux, X, Φ, flux]
    --> ⊢ P.err 0 y + ((P.h 0 y * P.h 0 y - 2) * P.M 1 1 0 y + 2 * P.h 0 y * (P.M 1 0 0 y - P.M 1 2 0 y) + P.M 1 3 0 y) + (P.tot 0 y 0 fun x => x - r y) * ((P.tot 0 y 0 fun x => x - r y) + 2 * P.tot 0 y 1 (nn y ((r y + P.G 0 y) / 2))) / P.D 0 y = (P.G 0 y - r y) ^ 2 * P.D 0 y + 1 * P.err 0 y + (((y - r y) * (y - r y) - 2) * P.M 1 1 0 y + 2 * (y - r y) * (P.M 1 0 0 y - P.M 1 2 0 y) + P.M 1 3 0 y)
    rw [P.tot_quad (P.G 0 y - r y) 1 0 fun u => by ring, P.tot_cubic 1 (y - (r y + P.G 0 y) / 2) (-1) 0 fun u => by rw [nn]; ring, G]
    --> ⊢ … + ((y - P.h 0 y - r y) * P.D 0 y + 0 * P.err 0 y) * ((y - P.h 0 y - r y) * P.D 0 y + 0 * P.err 0 y + 2 * (1 * P.M 1 0 0 y + (y - (r y + (y - P.h 0 y)) / 2) * P.M 1 1 0 y + -1 * P.M 1 2 0 y + 0 * P.M 1 3 0 y)) / P.D 0 y = (y - P.h 0 y - r y) ^ 2 * P.D 0 y + 1 * P.err 0 y + …
    field_simp; ring
  rw [P.int_tot (by fun_prop)] at h0 h1
  --> h1 : ∫ (y : ℝ) in yL..yR, P.err 1 y ≤ ∑ j ∈ Finset.range P.n, E (P.t j) (P.t (j + 1)) fun x => P.η j x ^ 0 * ∫ (y : ℝ) in yL..yR, phi (y - P.u 1 j x) * (P.u 1 j x - g y) ^ 2
  --> h0 : … = (∑ j ∈ Finset.range P.n, E (P.t j) (P.t (j + 1)) fun x => P.η j x ^ 0 * ∫ (y : ℝ) in yL..yR, phi (y - P.u 0 j x) * (P.u 0 j x - r y) ^ 2) + …
  rw [P.int_tot (by fun_prop)] at h0
  --> h0 : … = … + ∑ j ∈ Finset.range P.n, E (P.t j) (P.t (j + 1)) fun x => P.η j x ^ 1 * ∫ (y : ℝ) in yL..yR, phi (y - P.u 0 j x) * ((y - P.u 0 j x) * (P.u 0 j x - r y) ^ 2 + 2 * (P.u 0 j x - r y))
  simp only [u, pow_zero, pow_one, one_mul, zero_mul, add_zero] at h0 h1
  --> h0 : … = (∑ x ∈ Finset.range P.n, E (P.t x) (P.t (x + 1)) fun x_1 => ∫ (y : ℝ) in yL..yR, phi (y - P.U x x_1) * (P.U x x_1 - r y) ^ 2) + ∑ x ∈ Finset.range P.n, E (P.t x) (P.t (x + 1)) fun x_1 => P.η x x_1 * ∫ (y : ℝ) in yL..yR, phi (y - P.U x x_1) * ((y - P.U x x_1) * (P.U x x_1 - r y) ^ 2 + 2 * (P.U x x_1 - r y))
  --> h1 : ∫ (y : ℝ) in yL..yR, P.err 1 y ≤ ∑ x ∈ Finset.range P.n, E (P.t x) (P.t (x + 1)) fun x_1 => ∫ (y : ℝ) in yL..yR, phi (y - (P.U x x_1 + P.η x x_1)) * (P.U x x_1 + P.η x x_1 - g y) ^ 2
  simp only [riskT, riskT']
  linear_combination H + h1 - h0

end Stair

end

end W.Rb

end

section -- Rb.Far


/-! Between two neighbouring levels, the other branches are negligible. Owner: helper3. -/

namespace W.Rb

open Set
open Finset (range)

noncomputable section

def bump (z : ℝ) : ℝ := phi z * (1 + |z|) ^ 2

def farSum (i n : ℕ) (w : ℕ → ℝ) : ℝ := ∑ c ∈ range n, if c = i ∨ c = i + 1 then 0 else w c

def farPairs (i n : ℕ) (Ψ m : ℕ → ℝ) : ℝ :=
  farSum i n Ψ * ∑ c ∈ range n, Ψ c * m c + farSum i n (fun c => Ψ c * m c) * ∑ c ∈ range n, Ψ c

variable {i j n : ℕ} {a b Ψ m : ℕ → ℝ} {θ y g d A B C N : ℝ} {F : ℝ → ℝ}

theorem farSum_eq (hi : i + 1 < n) (w : ℕ → ℝ) : farSum i n w = ∑ c ∈ range n, w c - (w i + w (i + 1)) := by
  rw [eq_sub_iff_add_eq', ← eq_sub_iff_add_eq, farSum, ← Finset.sum_sub_distrib,
    Finset.sum_eq_add_of_mem i (i + 1) (Finset.mem_range.2 (by omega)) (Finset.mem_range.2 hi) (by omega)]
  --> ⊢ w i + w (i + 1) = (w i - if i = i ∨ i = i + 1 then 0 else w i) + (w (i + 1) - if i + 1 = i ∨ i + 1 = i + 1 then 0 else w (i + 1))
  · simp
  --> ⊢ ∀ c ∈ Finset.range n, c ≠ i ∧ c ≠ i + 1 → (w c - if c = i ∨ c = i + 1 then 0 else w c) = 0
  · intro c _ h; /-> c : ℕ;  a✝ : c ∈ Finset.range n;  h : c ≠ i ∧ c ≠ i + 1 -/ rw [if_neg (not_or.2 h), sub_self]

theorem farSum_nonneg (h : ∀ c < n, 0 ≤ a c) : 0 ≤ farSum i n a :=
  Finset.sum_nonneg fun c hc => ite_nonneg le_rfl (h c (Finset.mem_range.1 hc))

theorem abs_farSum_le (h : ∀ c < n, |a c| ≤ b c) : |farSum i n a| ≤ farSum i n b :=
  (Finset.abs_sum_le_sum_abs _ _).trans (Finset.sum_le_sum fun c hc => by
    --> ⊢ |if c = i ∨ c = i + 1 then 0 else a c| ≤ if c = i ∨ c = i + 1 then 0 else b c
    split_ifs; /-> h✝ : c = i ∨ c = i + 1  ⊢ |0| ≤ 0 -/ exacts [abs_zero.le, h c (Finset.mem_range.1 hc)])

theorem far_mul (hi : i + 1 < n) (hΨ : ∀ c < n, 0 ≤ Ψ c) (hm : ∀ c < n, 0 < m c) (α β : ℝ) (h0 : 0 ≤ α + β)
    (h : ∀ c < n, ∀ e < n, |a c * b e| ≤ α * (Ψ c * m c) * Ψ e + β * Ψ c * (Ψ e * m e)) :
    |(∑ c ∈ range n, a c) * ∑ c ∈ range n, b c - (a i + a (i + 1)) * (b i + b (i + 1))| ≤ (α + β) * farPairs i n Ψ m := by
  have h1 (w : ℕ → ℝ) (h : ∀ c < n, 0 ≤ w c) := sub_nonneg.1 (farSum_eq hi w ▸ farSum_nonneg h)
  --> h1 : ∀ (w : ℕ → ℝ), (∀ c < n, 0 ≤ w c) → w i + w (i + 1) ≤ ∑ c ∈ Finset.range n, w c
  have h2 (w : ℕ → ℕ → ℝ) (h : ∀ c < n, ∀ e < n, 0 ≤ w c e) := (add_le_add (h1 _ (h i (by omega))) (h1 _ (h _ hi))).trans
    (h1 (fun c => ∑ e ∈ range n, w c e) fun c hc => Finset.sum_nonneg fun e he => h c hc e (Finset.mem_range.1 he))
  --> h2 : ∀ (w : ℕ → ℕ → ℝ), (∀ c < n, ∀ e < n, 0 ≤ w c e) → w i i + w i (i + 1) + (w (i + 1) i + w (i + 1) (i + 1)) ≤ ∑ c ∈ Finset.range n, ∑ e ∈ Finset.range n, w c e
  have h3 := h2 _ fun c hc e he => sub_nonneg.2 (abs_le.1 (h c hc e he)).1
  have h4 := h2 _ fun c hc e he => sub_nonneg.2 (abs_le.1 (h c hc e he)).2
  have h5 := mul_nonneg h0 (mul_nonneg (farSum_nonneg (i := i) hΨ) (farSum_nonneg (i := i) fun c hc => mul_nonneg (hΨ c hc) (hm c hc).le))
  --> h5 : 0 ≤ (α + β) * (farSum i n Ψ * farSum i n fun c => Ψ c * m c)
  simp only [Finset.sum_sub_distrib, Finset.sum_add_distrib, Finset.sum_neg_distrib, ← Finset.mul_sum, ← Finset.sum_mul,
    farPairs, farSum_eq hi] at h3 h4 h5 ⊢
  --> h5 : 0 ≤ (α + β) * ((∑ c ∈ Finset.range n, Ψ c - (Ψ i + Ψ (i + 1))) * (∑ c ∈ Finset.range n, Ψ c * m c - (Ψ i * m i + Ψ (i + 1) * m (i + 1))))
  --> ⊢ … ≤ (α + β) * ((∑ c ∈ Finset.range n, Ψ c - (Ψ i + Ψ (i + 1))) * ∑ c ∈ Finset.range n, Ψ c * m c + (∑ c ∈ Finset.range n, Ψ c * m c - (Ψ i * m i + Ψ (i + 1) * m (i + 1))) * ∑ c ∈ Finset.range n, Ψ c)
  exact abs_le.2 ⟨by linear_combination h3 + h5, by linear_combination h4 + h5⟩

theorem far_mul_sq (hi : i + 1 < n) (hΨ : ∀ c < n, 0 ≤ Ψ c) (hm : ∀ c < n, 0 < m c) (h0 : 0 ≤ C)
    (ha : ∀ c < n, a c ^ 2 ≤ C * m c * Ψ c ^ 2) (hb : ∀ c < n, b c ^ 2 ≤ C * m c * Ψ c ^ 2) :
    |(∑ c ∈ range n, a c) * ∑ c ∈ range n, b c - (a i + a (i + 1)) * (b i + b (i + 1))| ≤ C * farPairs i n Ψ m := by
  rw [← add_halves C]; refine far_mul hi hΨ hm _ _ (by rwa [add_halves]) fun c hc e he => abs_le_of_sq_le_sq ?_ ?_
  --> c : ℕ;  hc : c < n;  e : ℕ;  he : e < n
  --> ⊢ (a c * b e) ^ 2 ≤ (C / 2 * (Ψ c * m c) * Ψ e + C / 2 * Ψ c * (Ψ e * m e)) ^ 2
  · linear_combination mul_le_mul_of_nonneg (ha c hc) (hb e he) (sq_nonneg _) ((sq_nonneg _).trans (hb e he)) +
      sq_nonneg (C / 2 * Ψ c * Ψ e * (m c - m e))
  --> c : ℕ;  hc : c < n;  e : ℕ;  he : e < n  ⊢ 0 ≤ C / 2 * (Ψ c * m c) * Ψ e + C / 2 * Ψ c * (Ψ e * m e)
  · positivity [hΨ c hc, hΨ e he, hm c hc, hm e he]

theorem abs_sub_le' (hg : |y - g| ≤ B) (hB : 1 ≤ B) (u : ℝ) : |u - g| ≤ B * (1 + |y - u|) := by
  linear_combination abs_sub_le u y g + abs_sub_comm u y + hg + |y - u| * hB

theorem abs_sub_le_sq (hg : |y - g| ≤ B) (hB : 1 ≤ B) (u : ℝ) : |u - g| ≤ B * (1 + |y - u|) ^ 2 :=
  (abs_sub_le' hg hB u).trans (mul_le_mul_of_nonneg_left (le_self_pow₀ (by simp) two_ne_zero) (zero_le_one.trans hB))

theorem abs_nn_le (hg : |y - g| ≤ B) (hB : 1 ≤ B) (u : ℝ) : |nn y g u| ≤ B * (1 + |y - u|) ^ 2 := by
  refine (abs_add_le _ _).trans ?_
  --> ⊢ |1| + |(y - u) * (u - g)| ≤ B * (1 + |y - u|) ^ 2
  rw [abs_one, abs_mul]
  --> ⊢ 1 + |y - u| * |u - g| ≤ B * (1 + |y - u|) ^ 2
  linear_combination |y - u| * abs_sub_le' hg hB u + hB + |y - u| * zero_le_one.trans hB

namespace Stair

variable (P : Stair)

def near (i : ℕ) (θ y : ℝ) (a : ℕ) (F : ℝ → ℝ) : ℝ := P.part θ y a F i + P.part θ y a F (i + 1)
def Qn (i : ℕ) (θ y : ℝ) : ℝ := (P.near i θ y 0 (nn y (P.G θ y)) * P.near i θ y 2 (nn y (P.G θ y)) -
  P.near i θ y 1 (nn y (P.G θ y)) * P.near i θ y 1 (nn y (P.G θ y))) / P.D θ y
def eps (i : ℕ) (θ y : ℝ) (k : ℕ) : ℝ := farSum i P.n (P.part θ y 0 fun u => (u - P.G θ y) ^ k) / P.D θ y
def Dj (θ y : ℝ) (j : ℕ) : ℝ := P.part θ y 0 (fun _ => 1) j
def Gj (θ y : ℝ) (j : ℕ) : ℝ := P.part θ y 0 (fun u => u) j / P.Dj θ y j

structure Local (i : ℕ) (θ y : ℝ) : Prop where
  lt : i + 1 < P.n
  le : ∀ k ≤ 2, |P.eps i θ y k| ≤ 19 / 100000

structure Dom (θ y : ℝ) (Ψ : ℕ → ℝ) (d B : ℝ) : Prop where
  le : ∀ j < P.n, ∀ x, bump (y - P.u θ j x) ≤ Ψ j
  pos : 0 < d
  d_le : d ≤ P.D θ y
  nonneg : 0 ≤ B
  sum_le : (∑ j ∈ range P.n, Ψ j * P.m j) / d ≤ B ^ 2

theorem m_pos (j : ℕ) (hj : j < P.n) : 0 < P.m j := mass_pos (P.lt hj)
theorem q_nonneg (hj : j < P.n) : 0 ≤ P.q j := E_nonneg (P.lt hj).le fun _ => sq_nonneg _
theorem Dj_pos (θ y : ℝ) (hj : j < P.n) : 0 < P.Dj θ y j := P.part_pos hj

theorem part_quad (hj : j < P.n) (v c0 c1 c2 : ℝ) (h : ∀ u, F u = c0 + c1 * u + c2 * (u - v) ^ 2) :
    P.part θ y 0 F j = (c0 + c1 * P.Gj θ y j) * P.Dj θ y j + c2 * P.part θ y 0 (fun u => (u - v) ^ 2) j := by
  rw [add_mul, mul_assoc, Gj, div_mul_cancel₀ _ (P.Dj_pos θ y hj).ne']
  --> ⊢ P.part θ y 0 F j = c0 * P.Dj θ y j + c1 * P.part θ y 0 (fun u => u) j + …
  simp only [Dj, part, h]; merge_E; /-> ⊢ P.η j x✝ ^ 0 * (phi (y - P.u θ j x✝) * (c0 + c1 * P.u θ j x✝ + c2 * (P.u θ j x✝ - v) ^ 2)) = c0 * (P.η j x✝ ^ 0 * (phi (y - P.u θ j x✝) * 1)) + c1 * (P.η j x✝ ^ 0 * (phi (y - P.u θ j x✝) * P.u θ j x✝)) + c2 * (P.η j x✝ ^ 0 * (phi (y - P.u θ j x✝) * (P.u θ j x✝ - v) ^ 2)) -/ ring

theorem part_sub (hj : j < P.n) (v : ℝ) : P.part θ y 0 (· - v) j = (P.Gj θ y j - v) * P.Dj θ y j := by
  rw [P.part_quad hj 0 (-v) 1 0 fun u => by ring]; /-> ⊢ (-v + 1 * P.Gj θ y j) * P.Dj θ y j + 0 * P.part θ y 0 (fun u => (u - 0) ^ 2) j = (P.Gj θ y j - v) * P.Dj θ y j -/ ring

variable {P}

namespace Dom

variable (H : P.Dom θ y Ψ d B)
include H

theorem Ψ_nonneg (j : ℕ) (hj : j < P.n) : 0 ≤ Ψ j := (mul_nonneg (phi_nonneg _) (sq_nonneg _)).trans (H.le j hj 0)

theorem phi_le (hF : ∀ u, |F u| ≤ C * (1 + |y - u|) ^ 2) (hj : j < P.n) (x : ℝ) :
    |phi (y - P.u θ j x) * F (P.u θ j x)| ≤ C * Ψ j := by
  have : 0 ≤ C := by simpa using (abs_nonneg _).trans (hF y)
  have h := H.le j hj x
  --> h : bump (y - P.u θ j x) ≤ Ψ j
  rw [bump] at h
  --> h : phi (y - P.u θ j x) * (1 + |y - P.u θ j x|) ^ 2 ≤ Ψ j
  rw [abs_mul, abs_of_pos (phi_pos _)]; /-> ⊢ phi (y - P.u θ j x) * |F (P.u θ j x)| ≤ C * Ψ j -/ linear_combination phi (y - P.u θ j x) * hF (P.u θ j x) + C * h

theorem part_le (hF : ∀ u, |F u| ≤ C * (1 + |y - u|) ^ 2) (j : ℕ) (hj : j < P.n) : |P.part θ y 0 F j| ≤ C * (Ψ j * P.m j) :=
  (P.abs_part_le hj (H.phi_le hF hj)).trans_eq (by simp only [pow_zero, E_one, Stair.m]; /-> ⊢ mass (P.t j) (P.t (j + 1)) * (C * Ψ j) = C * (Ψ j * mass (P.t j) (P.t (j + 1))) -/ ring)

theorem tot_le (hF : ∀ u, |F u| ≤ 1 * (1 + |y - u|) ^ 2) : P.tot θ y 0 F ≤ B ^ 2 * P.D θ y := by
  refine (Finset.sum_le_sum fun j hj => le_of_abs_le (H.part_le hF j (Finset.mem_range.1 hj))).trans ?_
  --> ⊢ ∑ i ∈ Finset.range P.n, 1 * (Ψ i * P.m i) ≤ B ^ 2 * P.D θ y
  simp only [one_mul]; /-> ⊢ ∑ x ∈ Finset.range P.n, Ψ x * P.m x ≤ B ^ 2 * P.D θ y -/ linear_combination (div_le_iff₀ H.pos).1 H.sum_le + B ^ 2 * H.d_le

theorem one_le : 1 ≤ B := by
  have := H.tot_le (F := fun _ => 1) fun u => by rw [abs_one, one_mul]; /-> u : ℝ  ⊢ 1 ≤ (1 + |y - u|) ^ 2 -/ exact one_le_pow₀ (by simp)
  --> this : (P.tot θ y 0 fun x => 1) ≤ B ^ 2 * P.D θ y
  rwa [← D_eq, le_mul_iff_one_le_left (P.D_pos θ y), one_le_sq_iff₀ H.nonneg] at this

theorem G_le : |y - P.G θ y| ≤ B := by
  have h1 := H.tot_le (F := fun u => (u - y) ^ 2) fun u => by
    --> u : ℝ  ⊢ |(u - y) ^ 2| ≤ 1 * (1 + |y - u|) ^ 2
    rw [abs_pow, abs_sub_comm, one_mul]; /-> ⊢ |y - u| ^ 2 ≤ (1 + |y - u|) ^ 2 -/ exact pow_le_pow_left₀ (abs_nonneg _) (by simp) 2
  --> h1 : (P.tot θ y 0 fun u => (u - y) ^ 2) ≤ B ^ 2 * P.D θ y
  have h2 : 0 ≤ P.tot θ y 0 fun u => (u - P.G θ y) ^ 2 :=
    Finset.sum_nonneg fun j hj => P.part_nonneg (Finset.mem_range.1 hj) fun _ => sq_nonneg _
  rw [tot_sq] at h1 h2
  --> h1 : (P.G θ y - y) ^ 2 * P.D θ y + 1 * P.err θ y ≤ B ^ 2 * P.D θ y
  --> h2 : 0 ≤ (P.G θ y - P.G θ y) ^ 2 * P.D θ y + 1 * P.err θ y
  exact abs_le_of_sq_le_sq (le_of_mul_le_mul_right (by linear_combination h1 + h2) (P.D_pos θ y)) H.nonneg

theorem div_le {x z : ℝ} (h : |x| ≤ z) : |x / P.D θ y| ≤ z / d := by
  rw [abs_div]; /-> ⊢ |x| / |P.D θ y| ≤ z / d -/ exact div_le_div₀ ((abs_nonneg x).trans h) h H.pos (H.d_le.trans (le_abs_self _))

theorem «local» (hi : i + 1 < P.n) (h : B ^ 2 * farSum i P.n (fun c => Ψ c * P.m c) / d < 19 / 100000) : P.Local i θ y := by
  refine ⟨hi, fun k hk => (H.div_le ((abs_farSum_le (H.part_le (C := B ^ 2) fun u => ?_)).trans_eq ?_)).trans h.le⟩
  --> k : ℕ;  hk : k ≤ 2;  u : ℝ  ⊢ |(u - P.G θ y) ^ k| ≤ B ^ 2 * (1 + |y - u|) ^ 2
  · rw [abs_pow, ← mul_pow]
    --> ⊢ |u - P.G θ y| ^ k ≤ (B * (1 + |y - u|)) ^ 2
    exact (pow_le_pow_left₀ (abs_nonneg _) (abs_sub_le' H.G_le H.one_le u) k).trans
      (pow_le_pow_right₀ (one_le_mul_of_one_le_of_one_le H.one_le (by simp)) hk)
  --> k : ℕ;  hk : k ≤ 2
  --> ⊢ (farSum i P.n fun c => B ^ 2 * (Ψ c * P.m c)) = B ^ 2 * farSum i P.n fun c => Ψ c * P.m c
  · simp only [farSum, Finset.mul_sum, mul_ite, mul_zero]

theorem part_sq_le (hN : ∀ j < P.n, P.q j ≤ N) (hg : |y - g| ≤ B) (j : ℕ) (hj : j < P.n) :
    P.part θ y 1 (nn y g) j ^ 2 ≤ N * B ^ 2 * P.m j * Ψ j ^ 2 := by
  have h1 := pow_le_pow_left₀ (abs_nonneg _) (P.abs_part_le (a := 1) hj (H.phi_le (abs_nn_le hg H.one_le) hj)) 2
  --> h1 : |P.part θ y 1 (nn y g) j| ^ 2 ≤ ((E (P.t j) (P.t (j + 1)) fun x => |P.η j x| ^ 1) * (B * Ψ j)) ^ 2
  have h2 := E_sq_le (P.lt hj).le (P.η_locB j).abs (locB_const 1)
  --> h2 : (E (P.t j) (P.t (j + 1)) fun x => |P.η j x| * 1) ^ 2 ≤ (E (P.t j) (P.t (j + 1)) fun x => |P.η j x| ^ 2) * E (P.t j) (P.t (j + 1)) fun x => 1 ^ 2
  simp only [sq_abs, pow_one, mul_one, one_pow, E_one] at h1 h2
  --> h1 : P.part θ y 1 (nn y g) j ^ 2 ≤ ((E (P.t j) (P.t (j + 1)) fun x => |P.η j x|) * (B * Ψ j)) ^ 2
  --> h2 : (E (P.t j) (P.t (j + 1)) fun x => |P.η j x|) ^ 2 ≤ (E (P.t j) (P.t (j + 1)) fun x => P.η j x ^ 2) * mass (P.t j) (P.t (j + 1))
  rw [← q, ← Stair.m] at h2
  --> h2 : (E (P.t j) (P.t (j + 1)) fun x => |P.η j x|) ^ 2 ≤ P.q j * P.m j
  linear_combination h1 + (B * Ψ j) ^ 2 * (h2 + mul_le_mul_of_nonneg_left (hN j hj) (P.m_pos j hj).le)

theorem Q_le (hi : i + 1 < P.n) (hN : ∀ j < P.n, P.q j ≤ N) :
    |P.Q θ y - P.Qn i θ y| ≤ B ^ 2 * farPairs i P.n Ψ P.m / d * (2 * N) := by
  have h0 := mul_nonneg ((P.q_nonneg hi).trans (hN _ hi)) (sq_nonneg B)
  --> h0 : 0 ≤ N * B ^ 2
  have hn := abs_nn_le H.G_le H.one_le
  --> hn : ∀ (u : ℝ), |nn y (P.G θ y) u| ≤ B * (1 + |y - u|) ^ 2
  have h1 := far_mul_sq hi H.Ψ_nonneg P.m_pos h0 (H.part_sq_le hN H.G_le) (H.part_sq_le hN H.G_le)
  --> h1 : |(∑ c ∈ Finset.range P.n, P.part θ y 1 (nn y (P.G θ y)) c) * ∑ c ∈ Finset.range P.n, P.part θ y 1 (nn y (P.G θ y)) c - (P.part θ y 1 (nn y (P.G θ y)) i + P.part θ y 1 (nn y (P.G θ y)) (i + 1)) * (P.part θ y 1 (nn y (P.G θ y)) i + P.part θ y 1 (nn y (P.G θ y)) (i + 1))| ≤ N * B ^ 2 * farPairs i P.n Ψ P.m
  have h2 := far_mul (a := P.part θ y 0 (nn y (P.G θ y))) (b := P.part θ y 2 (nn y (P.G θ y))) hi H.Ψ_nonneg P.m_pos
    (N * B ^ 2) 0 (by rwa [add_zero]) fun c hc e he => by
      --> c : ℕ;  hc : c < P.n;  e : ℕ;  he : e < P.n
      --> ⊢ |P.part θ y 0 (nn y (P.G θ y)) c * P.part θ y 2 (nn y (P.G θ y)) e| ≤ N * B ^ 2 * (Ψ c * P.m c) * Ψ e + 0 * Ψ c * (Ψ e * P.m e)
      have h := P.abs_part_le (a := 2) he (H.phi_le hn he)
      --> h : |P.part θ y 2 (nn y (P.G θ y)) e| ≤ (E (P.t e) (P.t (e + 1)) fun x => |P.η e x| ^ 2) * (B * Ψ e)
      simp only [sq_abs] at h
      --> h : |P.part θ y 2 (nn y (P.G θ y)) e| ≤ (E (P.t e) (P.t (e + 1)) fun x => P.η e x ^ 2) * (B * Ψ e)
      have h := h.trans (mul_le_mul_of_nonneg_right (hN e he) (mul_nonneg H.nonneg (H.Ψ_nonneg e he)))
      --> h : |P.part θ y 2 (nn y (P.G θ y)) e| ≤ N * (B * Ψ e)
      rw [abs_mul]; /-> ⊢ |P.part θ y 0 (nn y (P.G θ y)) c| * |P.part θ y 2 (nn y (P.G θ y)) e| ≤ … -/ linear_combination mul_le_mul_of_nonneg (H.part_le hn c hc) h (abs_nonneg _) ((abs_nonneg _).trans h)
  --> h2 : |(∑ c ∈ Finset.range P.n, P.part θ y 0 (nn y (P.G θ y)) c) * ∑ c ∈ Finset.range P.n, P.part θ y 2 (nn y (P.G θ y)) c - (P.part θ y 0 (nn y (P.G θ y)) i + P.part θ y 0 (nn y (P.G θ y)) (i + 1)) * (P.part θ y 2 (nn y (P.G θ y)) i + P.part θ y 2 (nn y (P.G θ y)) (i + 1))| ≤ (N * B ^ 2 + 0) * farPairs i P.n Ψ P.m
  refine le_of_eq_of_le (congrArg _ ?_) ((H.div_le ((abs_sub _ _).trans (add_le_add h2 h1))).trans_eq (by ring))
  simp only [Q, Qn, Stair.N, tot, near]; ring

end Dom

namespace Local

variable (H : P.Local i θ y)
include H

theorem zero : P.Dj θ y i + P.Dj θ y (i + 1) = (1 + -P.eps i θ y 0) * P.D θ y := by
  have := (P.D_pos θ y).ne'
  --> this : P.D θ y ≠ 0
  simp only [eps, pow_zero, Dj]
  --> ⊢ P.part θ y 0 (fun x => 1) i + P.part θ y 0 (fun x => 1) (i + 1) = (1 + -(farSum i P.n (P.part θ y 0 fun u => 1) / P.D θ y)) * P.D θ y
  rw [farSum_eq H.lt, ← tot, ← D_eq]; field_simp; /-> ⊢ … = P.D θ y + -(P.D θ y - (P.part θ y 0 (fun x => 1) i + P.part θ y 0 (fun x => 1) (i + 1))) -/ ring

theorem one : P.eps i θ y 1 * P.D θ y = (P.G θ y - P.Gj θ y i) * P.Dj θ y i + (P.G θ y - P.Gj θ y (i + 1)) * P.Dj θ y (i + 1) := by
  simp only [eps, pow_one]
  --> ⊢ farSum i P.n (P.part θ y 0 fun u => u - P.G θ y) / P.D θ y * P.D θ y = …
  rw [div_mul_cancel₀ _ (P.D_pos θ y).ne', farSum_eq H.lt, ← tot, P.tot_quad 0 1 0 fun u => by ring, P.part_sub H.lt,
    P.part_sub (Nat.lt_of_succ_lt H.lt)]
  --> ⊢ 0 * P.D θ y + 0 * P.err θ y - ((P.Gj θ y i - P.G θ y) * P.Dj θ y i + (P.Gj θ y (i + 1) - P.G θ y) * P.Dj θ y (i + 1)) = …
  ring

theorem post : |P.G θ y - (P.Gj θ y i + (P.Gj θ y (i + 1) - P.Gj θ y i) *
    (P.Dj θ y (i + 1) / (P.Dj θ y i + P.Dj θ y (i + 1))))| ≤ 1 / 5000 := by
  have h0 := add_pos (P.Dj_pos θ y (Nat.lt_of_succ_lt H.lt)) (P.Dj_pos θ y H.lt)
  --> h0 : 0 < P.Dj θ y i + P.Dj θ y (i + 1)
  have := P.D_pos θ y
  --> this : 0 < P.D θ y
  trans |P.eps i θ y 1 * P.D θ y / (P.Dj θ y i + P.Dj θ y (i + 1))|
  --> ⊢ … ≤ |P.eps i θ y 1 * P.D θ y / (P.Dj θ y i + P.Dj θ y (i + 1))|
  · refine (congrArg _ ?_).le
    --> ⊢ P.G θ y - (P.Gj θ y i + (P.Gj θ y (i + 1) - P.Gj θ y i) * (P.Dj θ y (i + 1) / (P.Dj θ y i + P.Dj θ y (i + 1)))) = P.eps i θ y 1 * P.D θ y / (P.Dj θ y i + P.Dj θ y (i + 1))
    rw [H.one]; field_simp; /-> ⊢ P.G θ y * (P.Dj θ y i + P.Dj θ y (i + 1)) - (P.Gj θ y i * (P.Dj θ y i + P.Dj θ y (i + 1)) + (P.Gj θ y (i + 1) - P.Gj θ y i) * P.Dj θ y (i + 1)) = P.Dj θ y i * (P.G θ y - P.Gj θ y i) + P.Dj θ y (i + 1) * (P.G θ y - P.Gj θ y (i + 1)) -/ ring
  --> ⊢ |P.eps i θ y 1 * P.D θ y / (P.Dj θ y i + P.Dj θ y (i + 1))| ≤ 1 / 5000
  · rw [abs_div, abs_mul, abs_of_pos h0, abs_of_pos this, div_le_iff₀ h0, H.zero, ← mul_assoc]
    --> ⊢ |P.eps i θ y 1| * P.D θ y ≤ 1 / 5000 * (1 + -P.eps i θ y 0) * P.D θ y
    exact mul_le_mul_of_nonneg_right (by linear_combination H.le 1 (by omega) + le_of_abs_le (H.le 0 (by omega)) / 5000) this.le

theorem var {a b v0 v1 w : ℝ} (g0 : P.Gj θ y i ∈ Icc a b) (g1 : P.Gj θ y (i + 1) ∈ Icc a b)
    (h0 : P.part θ y 0 (fun u => (u - v0) ^ 2) i / P.Dj θ y i ≤ w)
    (h1 : P.part θ y 0 (fun u => (u - v1) ^ 2) (i + 1) / P.Dj θ y (i + 1) ≤ w) :
    P.V θ y + (a - P.G θ y) * (b - P.G θ y) ≤ w + P.eps i θ y 2 + -P.eps i θ y 1 * (a + b - 2 * P.G θ y) +
      P.eps i θ y 0 * ((a - P.G θ y) * (b - P.G θ y)) := by
  have key {j v} (hj : j < P.n) (hg : P.Gj θ y j ∈ Icc a b) (h : P.part θ y 0 (fun u => (u - v) ^ 2) j / P.Dj θ y j ≤ w) :
      P.part θ y 0 (fun u => (u - P.G θ y) ^ 2) j ≤
        (w + (a + b - 2 * P.G θ y) * (P.Gj θ y j - P.G θ y) - (a - P.G θ y) * (b - P.G θ y)) * P.Dj θ y j := by
    have := P.Dj_pos θ y hj
    --> this : 0 < P.Dj θ y j
    rw [P.part_quad hj v (P.G θ y ^ 2 - v ^ 2) (2 * (v - P.G θ y)) 1 fun u => by ring]
    --> ⊢ (P.G θ y ^ 2 - v ^ 2 + 2 * (v - P.G θ y) * P.Gj θ y j) * P.Dj θ y j + 1 * P.part θ y 0 (fun u => (u - v) ^ 2) j ≤ …
    linear_combination (div_le_iff₀ this).1 h +
      P.Dj θ y j * (sq_nonneg (P.Gj θ y j - v) + mul_nonneg (sub_nonneg.2 hg.1) (sub_nonneg.2 hg.2))
  have hD := P.D_pos θ y
  --> hD : 0 < P.D θ y
  have hw := (div_nonneg (P.part_nonneg H.lt fun _ => sq_nonneg _) (P.Dj_pos θ y H.lt).le).trans h1
  --> hw : 0 ≤ w
  have he : 0 ≤ P.eps i θ y 0 := div_nonneg (farSum_nonneg fun j hj => P.part_nonneg hj (by simp)) hD.le
  have h2 : (P.V θ y - P.eps i θ y 2) * P.D θ y = P.near i θ y 0 fun u => (u - P.G θ y) ^ 2 := by
    rw [V, eps, ← sub_div, div_mul_cancel₀ _ hD.ne', farSum_eq H.lt, tot, sub_sub_cancel, near]
  rw [near] at h2
  --> h2 : (P.V θ y - P.eps i θ y 2) * P.D θ y = P.part θ y 0 (fun u => (u - P.G θ y) ^ 2) i + P.part θ y 0 (fun u => (u - P.G θ y) ^ 2) (i + 1)
  refine le_of_mul_le_mul_right ?_ hD
  --> ⊢ (P.V θ y + (a - P.G θ y) * (b - P.G θ y)) * P.D θ y ≤ (… + …) * P.D θ y
  linear_combination h2 + key (Nat.lt_of_succ_lt H.lt) g0 h0 + key H.lt g1 h1 + (a + b - 2 * P.G θ y) * H.one +
    (w - (a - P.G θ y) * (b - P.G θ y)) * H.zero + P.D θ y * mul_nonneg hw he

end Local

end Stair

end

end W.Rb

end

section -- Rb.Pair


/-! The Hessian as a sum over pairs of points, in terms of each branch's mean and variance. Owner: helper3. -/

namespace W.Rb.Stair

open Set intervalIntegral

noncomputable section

variable (P : Stair) {i j k : ℕ} {θ a b u v c y : ℝ} {w w' : ℝ → ℝ}

def avg (j : ℕ) (F : ℝ → ℝ) : ℝ := E[P, j] F / P.m j
def ξ (j : ℕ) : ℝ := P.avg j (P.η j)
def var (j : ℕ) : ℝ := E[P, j] fun x => (P.η j x - P.ξ j) ^ 2

theorem E_eq (hj : j < P.n) (F : ℝ → ℝ) : E[P, j] F = P.m j * P.avg j F := (mul_div_cancel₀ _ (P.m_pos j hj).ne').symm

theorem E_quad {F : ℝ → ℝ} (hj : j < P.n) (hw : LocB w) (c0 c1 c2 c3 : ℝ)
    (h : ∀ x, F x = c0 + c1 * P.η j x + c2 * (P.η j x - P.ξ j) ^ 2 + c3 * w x) :
    E[P, j] F = (c0 + c1 * P.ξ j + c3 * P.avg j w) * P.m j + c2 * P.var j := by
  trans c0 * E[P, j] (fun _ => 1) + c1 * E[P, j] (P.η j) + c2 * P.var j + c3 * E[P, j] w
  --> ⊢ E (P.t j) (P.t (j + 1)) F = (c0 * E (P.t j) (P.t (j + 1)) fun x => 1) + c1 * E (P.t j) (P.t (j + 1)) (P.η j) + c2 * P.var j + c3 * E (P.t j) (P.t (j + 1)) w
  · rw [var]; merge_E; /-> ⊢ F x✝ = c0 * 1 + c1 * P.η j x✝ + c2 * (P.η j x✝ - P.ξ j) ^ 2 + c3 * w x✝ -/ rw [h, mul_one]
  --> ⊢ (c0 * E (P.t j) (P.t (j + 1)) fun x => 1) + c1 * E (P.t j) (P.t (j + 1)) (P.η j) + c2 * P.var j + c3 * E (P.t j) (P.t (j + 1)) w = …
  · rw [E_one, ← m, P.E_eq hj, P.E_eq hj, ξ]; /-> ⊢ c0 * P.m j + c1 * (P.m j * P.avg j (P.η j)) + c2 * P.var j + c3 * (P.m j * P.avg j w) = (c0 + c1 * P.avg j (P.η j) + c3 * P.avg j w) * P.m j + c2 * P.var j -/ ring

theorem q_eq (hj : j < P.n) : P.q j = P.m j * P.ξ j ^ 2 + P.var j := by
  rw [q, P.E_quad hj locB_id (-P.ξ j ^ 2) (2 * P.ξ j) 1 0 fun x => by ring]; /-> ⊢ (-P.ξ j ^ 2 + 2 * P.ξ j * P.ξ j + 0 * P.avg j fun x => x) * P.m j + 1 * P.var j = P.m j * P.ξ j ^ 2 + P.var j -/ ring

theorem E_dev (hj : j < P.n) : E[P, j] (fun x => P.η j x - P.ξ j) = 0 := by
  rw [P.E_quad hj locB_id (-P.ξ j) 1 0 0 fun x => by ring]; /-> ⊢ (-P.ξ j + 1 * P.ξ j + 0 * P.avg j fun x => x) * P.m j + 0 * P.var j = 0 -/ ring

theorem pin_le (hj : j < P.n) (ha : P.t j ≤ a) (hab : a ≤ b) (hb : b ≤ P.t (j + 1)) (hc : 0 < c) :
    mass a b ^ 2 / (1 + c) * P.ξ j ^ 2 - mass a b * (1 - mass a b / P.m j) / c * P.var j ≤ E a b (P.η j) ^ 2 := by
  have hm := P.m_pos j hj
  --> hm : 0 < P.m j
  have key {a b} (hab : a ≤ b) (t : ℝ) : 0 ≤ t ^ 2 * E a b (fun _ => 1) + 2 * t * E a b (fun x => P.η j x - P.ξ j) +
      E a b fun x => (P.η j x - P.ξ j) ^ 2 := (E_nonneg hab fun x => sq_nonneg (t + P.η j x - P.ξ j)).trans_eq (by merge_E; /-> ha : P.t j ≤ a✝;  hab✝ : a✝ ≤ b✝;  hb : b✝ ≤ P.t (j + 1);  t : ℝ  ⊢ (t + P.η j x✝ - P.ξ j) ^ 2 = t ^ 2 * 1 + 2 * t * (P.η j x✝ - P.ξ j) + (P.η j x✝ - P.ξ j) ^ 2 -/ ring)
  --> key : ∀ {a b : ℝ}, a ≤ b → ∀ (t : ℝ), 0 ≤ ((t ^ 2 * E a b fun x => 1) + 2 * t * E a b fun x => P.η j x - P.ξ j) + E a b fun x => (P.η j x - P.ξ j) ^ 2
  have split (F) (hF : LocB F) : E (P.t j) a F = E[P, j] F - E a b F - E b (P.t (j + 1)) F := by
    linear_combination E_split hF (P.t j) a b + E_split hF (P.t j) b (P.t (j + 1))
  have h : E a b (fun x => P.η j x - P.ξ j) ^ 2 ≤ mass a b * (1 - mass a b / P.m j) * P.var j := sq_le_of_quad fun t => by
    --> t : ℝ
    --> ⊢ 0 ≤ (t * t * (mass a b * (1 - mass a b / P.m j)) + 2 * t * E a b fun x => P.η j x - P.ξ j) + P.var j
    refine (add_nonneg (add_nonneg (key ha (-t * mass a b / P.m j)) (key hb (-t * mass a b / P.m j)))
      (key hab (t - t * mass a b / P.m j))).trans_eq ?_
    simp (disch := fun_prop) only [split]
    rw [P.E_dev hj, ← var, E_one, E_one, ← m]; field_simp; ring
  rw [← E_sub (by fun_prop) (by fun_prop), E_const] at h
  --> h : (E a b (P.η j) - mass a b * P.ξ j) ^ 2 ≤ mass a b * (1 - mass a b / P.m j) * P.var j
  have : mass a b ^ 2 / (1 + c) * P.ξ j ^ 2 + ((1 + c) * E a b (P.η j) - mass a b * P.ξ j) ^ 2 / c / (1 + c) =
      E a b (P.η j) ^ 2 + (E a b (P.η j) - mass a b * P.ξ j) ^ 2 / c := by field_simp; /-> ⊢ mass a b ^ 2 * c * P.ξ j ^ 2 + … = (1 + c) * (c * E a b (P.η j) ^ 2 + …) -/ ring
  linear_combination (le_add_of_nonneg_right (by positivity)).trans_eq this + h / c

def poly (θ c u v y : ℝ) : ℝ :=
  nn y (P.G θ y) u * nn y (P.G θ y) v + c * ((u - P.G θ y - (y - v)) * (u + v - 2 * P.G θ y) - 2 * P.V θ y)

/-- The kernel, plus `c` times a derivative in `y`. -/
def K (θ a b c u v : ℝ) : ℝ := ∫ y in a..b, phi (y - u) * phi (y - v) / P.D θ y * P.poly θ c u v y

def pair (θ y : ℝ) (j k : ℕ) : ℝ :=
  (P.part θ y 0 (nn y (P.G θ y)) j * P.part θ y 2 (nn y (P.G θ y)) k + P.part θ y 2 (nn y (P.G θ y)) j * P.part θ y 0 (nn y (P.G θ y)) k
    - P.part θ y 1 (nn y (P.G θ y)) j * P.part θ y 1 (nn y (P.G θ y)) k * 2) / P.D θ y

@[fun_prop] theorem locB_pair : LocB fun y => P.pair θ y j k := by unfold pair; /-> ⊢ LocB fun y => (P.part θ y 0 (nn y (P.G θ y)) j * P.part θ y 2 (nn y (P.G θ y)) k + P.part θ y 2 (nn y (P.G θ y)) j * P.part θ y 0 (nn y (P.G θ y)) k - P.part θ y 1 (nn y (P.G θ y)) j * P.part θ y 1 (nn y (P.G θ y)) k * 2) / P.D θ y -/ fun_prop
@[fun_prop] theorem locB_Qn : LocB (P.Qn i θ) := by unfold Qn near; /-> ⊢ LocB fun y => ((P.part θ y 0 (nn y (P.G θ y)) i + P.part θ y 0 (nn y (P.G θ y)) (i + 1)) * (P.part θ y 2 (nn y (P.G θ y)) i + P.part θ y 2 (nn y (P.G θ y)) (i + 1)) - (P.part θ y 1 (nn y (P.G θ y)) i + P.part θ y 1 (nn y (P.G θ y)) (i + 1)) * (P.part θ y 1 (nn y (P.G θ y)) i + P.part θ y 1 (nn y (P.G θ y)) (i + 1))) / P.D θ y -/ fun_prop
@[fun_prop] theorem locB_poly {X : Type*} [NormedAddCommGroup X] [MeasurableSpace X] {u v y : X → ℝ}
    (hu : LocB u) (hv : LocB v) (hy : LocB y) : LocB fun p => P.poly θ c (u p) (v p) (y p) := by unfold poly; /-> ⊢ LocB fun p => nn (y p) (P.G θ (y p)) (u p) * nn (y p) (P.G θ (y p)) (v p) + c * ((u p - P.G θ (y p) - (y p - v p)) * (u p + v p - 2 * P.G θ (y p)) - 2 * P.V θ (y p)) -/ fun_prop

theorem pair_comm : P.pair θ y j k = P.pair θ y k j := by rw [pair, pair]; ring

theorem int_Qn : ∫ y in a..b, P.Qn i θ y =
    ((∫ y in a..b, P.pair θ y i i) + ∫ y in a..b, P.pair θ y (i + 1) (i + 1)) / 2 + ∫ y in a..b, P.pair θ y i (i + 1) := by
  simp (disch := fun_prop) only [int_add, ← integral_div]
  --> ⊢ ∫ (y : ℝ) in a..b, P.Qn i θ y = ∫ (x : ℝ) in a..b, (P.pair θ x i i + P.pair θ x (i + 1) (i + 1)) / 2 + P.pair θ x i (i + 1)
  exact integral_congr fun y _ => by simp only [Qn, near, pair]; /-> y : ℝ;  x✝ : y ∈ uIcc a b  ⊢ (long) -/ ring

theorem K_le (ha : 0 ≤ c * (u + v - 2 * P.G θ a)) (hb : c * (u + v - 2 * P.G θ b) ≤ 0) : P.K θ a b c u v ≤ P.K θ a b 0 u v := by
  have h (u y : ℝ) := (hasDerivAt_phi _).comp_sub_const y u
  --> h : ∀ (u y : ℝ), HasDerivAt (fun x => phi (x - u)) (-(y - u) * phi (y - u)) y
  have h0 (y) : 0 ≤ phi (y - u) * phi (y - v) / P.D θ y := by positivity [P.D_pos θ y]
  rw [← sub_nonpos, K, K, int_sub (by fun_prop) (by fun_prop), int_deriv (fun y =>
    ((((h u y).fun_mul (h v y)).fun_div (P.D_dy θ y) (P.D_pos θ y).ne').fun_mul
      ((((P.G_dy θ y).const_mul 2).const_sub (u + v)).const_mul c)).congr_deriv ?_) (by fun_prop)]
  --> ⊢ phi (b - u) * phi (b - v) / P.D θ b * (c * (u + v - 2 * P.G θ b)) - phi (a - u) * phi (a - v) / P.D θ a * (c * (u + v - 2 * P.G θ a)) ≤ 0
  · linear_combination mul_nonneg (h0 a) ha + mul_nonpos_of_nonneg_of_nonpos (h0 b) hb
  --> y : ℝ
  --> ⊢ ((-(y - u) * phi (y - u) * phi (y - v) + phi (y - u) * (-(y - v) * phi (y - v))) * P.D θ y - phi (y - u) * phi (y - v) * ((P.G θ y - y) * P.D θ y)) / P.D θ y ^ 2 * (c * (u + v - 2 * P.G θ y)) + phi (y - u) * phi (y - v) / P.D θ y * (c * -(2 * P.V θ y)) = phi (y - u) * phi (y - v) / P.D θ y * P.poly θ c u v y - phi (y - u) * phi (y - v) / P.D θ y * P.poly θ 0 u v y
  · have := P.D_pos θ y
    --> this : 0 < P.D θ y
    rw [poly, poly]; field_simp; /-> ⊢ c * ((-(y - u) + -(y - v) - (P.G θ y - y)) * (u + v - P.G θ y * 2) + -(2 * P.V θ y)) = nn y (P.G θ y) u * nn y (P.G θ y) v + c * ((u + v - P.G θ y * 2) * (u - P.G θ y - (y - v)) - 2 * P.V θ y) - (nn y (P.G θ y) u * nn y (P.G θ y) v + ((u + v - P.G θ y * 2) * (u - P.G θ y - (y - v)) - 2 * P.V θ y) * 0) -/ ring

theorem int_pair : ∫ y in a..b, P.pair θ y j k =
    E[P, j] fun x => E[P, k] fun z => (P.η j x - P.η k z) ^ 2 * P.K θ a b 0 (P.u θ j x) (P.u θ k z) := by
  simp (disch := fun_prop) only [K, ← integral_const_mul, ← E_swap]
  --> ⊢ ∫ (y : ℝ) in a..b, P.pair θ y j k = ∫ (y : ℝ) in a..b, E (P.t j) (P.t (j + 1)) fun x => E (P.t k) (P.t (k + 1)) fun x_1 => (P.η j x - P.η k x_1) ^ 2 * (phi (y - P.u θ j x) * phi (y - P.u θ k x_1) / P.D θ y * P.poly θ 0 (P.u θ j x) (P.u θ k x_1) y)
  refine integral_congr fun y _ => ?_
  --> y : ℝ;  x✝ : y ∈ uIcc a b  ⊢ P.pair θ y j k = …
  have e (F G) : E[P, j] F * E[P, k] G = E[P, j] fun x => F x * E[P, k] G := E_mul
  simp only [pair, part, e]; merge_E; refine E_ext fun z => ?_
  --> z : ℝ  ⊢ (long)
  rw [poly, zero_mul]; ring

theorem pair_ge {F Λ : ℝ} (hj : j < P.n) (hk : k < P.n) (hw : LocB w) (hw' : LocB w') (h0 : ∀ x, 0 < w x) (h0' : ∀ x, 0 < w' x)
    (hF : 0 ≤ F) (h : ∀ x z, F * P.avg j w * P.avg k w' ≤ (P.m k * P.K θ a b 0 (P.u θ j x) (P.u θ k z) + Λ) * w x * w' z) :
    P.m j * ((F - Λ) * (P.ξ j - P.ξ k) ^ 2 - Λ * (P.var j / P.m j + P.var k / P.m k)) ≤ ∫ y in a..b, P.pair θ y j k := by
  have mj := P.m_pos j hj
  --> mj : 0 < P.m j
  have mk := P.m_pos k hk
  --> mk : 0 < P.m k
  have aj : 0 < P.avg j w := div_pos (E_pos hw (P.lt hj) h0) mj
  have ak : 0 < P.avg k w' := div_pos (E_pos hw' (P.lt hk) h0') mk
  obtain ⟨d, hd⟩ : ∃ d, d = P.ξ j - P.ξ k := exists_eq
  obtain ⟨s, s0, hs⟩ : ∃ s, 0 < s ∧ s * (P.avg j w * P.avg k w') = 1 := ⟨_, by positivity, inv_mul_cancel₀ (mul_pos aj ak).ne'⟩
  have key (x z) : (2 * F * d * (P.η j x - P.η k z) - F * d ^ 2 * s * w x * w' z - Λ * (P.η j x - P.η k z) ^ 2) / P.m k ≤
      (P.η j x - P.η k z) ^ 2 * P.K θ a b 0 (P.u θ j x) (P.u θ k z) := by
    generalize P.η j x - P.η k z = X
    --> X : ℝ
    --> ⊢ (2 * F * d * X - F * d ^ 2 * s * w x * w' z - Λ * X ^ 2) / P.m k ≤ X ^ 2 * P.K θ a b 0 (P.u θ j x) (P.u θ k z)
    rw [div_le_iff₀ mk]; refine le_of_mul_le_mul_left ?_ (mul_pos s0 (mul_pos (h0 x) (h0' z)))
    --> ⊢ s * (w x * w' z) * … ≤ s * (w x * w' z) * (… * P.m k)
    linear_combination X ^ 2 * (s * h x z - F * hs) + F * sq_nonneg (X - d * s * w x * w' z)
  rw [int_pair]; unfold K at key ⊢
  --> key : ∀ (x z : ℝ), … ≤ (P.η j x - P.η k z) ^ 2 * ∫ (y : ℝ) in a..b, phi (y - P.u θ j x) * phi (y - P.u θ k z) / P.D θ y * P.poly θ 0 (P.u θ j x) (P.u θ k z) y
  --> ⊢ … ≤ E (P.t j) (P.t (j + 1)) fun x => E (P.t k) (P.t (k + 1)) fun z => (P.η j x - P.η k z) ^ 2 * ∫ (y : ℝ) in a..b, phi (y - P.u θ j x) * phi (y - P.u θ k z) / P.D θ y * P.poly θ 0 (P.u θ j x) (P.u θ k z) y
  refine le_of_eq_of_le ?_ (E_mono (P.lt hj).le fun x _ => E_mono (P.lt hk).le fun z _ => key x z)
  --> ⊢ … = E (P.t j) (P.t (j + 1)) fun x => E (P.t k) (P.t (k + 1)) fun z => (2 * F * d * (P.η j x - P.η k z) - F * d ^ 2 * s * w x * w' z - Λ * (P.η j x - P.η k z) ^ 2) / P.m k
  simp only [← E_div]
  --> ⊢ … = (E (P.t j) (P.t (j + 1)) fun x => E (P.t k) (P.t (k + 1)) fun x_1 => 2 * F * d * (P.η j x - P.η k x_1) - F * d ^ 2 * s * w x * w' x_1 - Λ * (P.η j x - P.η k x_1) ^ 2) / P.m k
  rw [P.E_quad hj hw ((Λ * (P.ξ j ^ 2 - P.ξ k ^ 2) - 2 * F * d * P.ξ k) * P.m k - Λ * P.var k)
    (2 * (F * d - Λ * (P.ξ j - P.ξ k)) * P.m k) (-Λ * P.m k) (-F * d ^ 2 * s * P.avg k w' * P.m k) fun x => ?_]
  --> ⊢ … = (((Λ * (P.ξ j ^ 2 - P.ξ k ^ 2) - 2 * F * d * P.ξ k) * P.m k - Λ * P.var k + 2 * (F * d - Λ * (P.ξ j - P.ξ k)) * P.m k * P.ξ j + -F * d ^ 2 * s * P.avg k w' * P.m k * P.avg j w) * P.m j + -Λ * P.m k * P.var j) / P.m k
  · rw [eq_inv_of_mul_eq_one_left hs, hd]; field_simp; /-> ⊢ P.m j * (F - Λ) * (P.ξ j - P.ξ k) ^ 2 * P.m k - Λ * (P.var j * P.m k + P.m j * P.var k) = P.m j * (P.m k * (Λ * (P.ξ j ^ 2 - P.ξ k ^ 2) - F * P.ξ k * (P.ξ j - P.ξ k) * 2) - Λ * P.var k + (F - Λ) * P.ξ j * (P.ξ j - P.ξ k) * P.m k * 2 + -(F * (P.ξ j - P.ξ k) ^ 2 * P.m k)) + -(Λ * P.var j * P.m k) -/ ring
  --> x : ℝ
  --> ⊢ (E (P.t k) (P.t (k + 1)) …) = (Λ * (P.ξ j ^ 2 - P.ξ k ^ 2) - 2 * F * d * P.ξ k) * P.m k - Λ * P.var k + 2 * (F * d - Λ * (P.ξ j - P.ξ k)) * P.m k * P.η j x + -Λ * P.m k * (P.η j x - P.ξ j) ^ 2 + -F * d ^ 2 * s * P.avg k w' * P.m k * w x
  rw [P.E_quad hk hw' (2 * F * d * P.η j x + Λ * (P.ξ k ^ 2 - P.η j x ^ 2)) (2 * (Λ * (P.η j x - P.ξ k) - F * d)) (-Λ)
    (-F * d ^ 2 * s * w x) fun z => by ring]
  --> ⊢ (2 * F * d * P.η j x + Λ * (P.ξ k ^ 2 - P.η j x ^ 2) + 2 * (Λ * (P.η j x - P.ξ k) - F * d) * P.ξ k + -F * d ^ 2 * s * w x * P.avg k w') * P.m k + -Λ * P.var k = …
  ring

end

end W.Rb.Stair

end

section -- Rb.Defs


/-! The statement of the robust local inequality. Owner: helper3. -/

namespace W.Rb

/-- The numbers of one instance. `T`, `dT`, `s` and `gamma` are indexed by edges, the rest by branches. -/
structure Inst where
  (n c : ℕ)
  (yL yR M : ℝ)
  (T dT len dLen o dO gap dGap eps r s gamma : ℕ → ℝ)
  P : ℕ → ℕ → ℝ

/-- `R` is in the reference tube, with branch `j` at the offset `o j`. -/
structure Inst.Tube (I : Inst) (R : Ref) (o : ℕ → ℝ) : Prop where
  reg : R.Reg
  n : R.n = I.n
  yL : R.yL = I.yL
  yR : R.yR = I.yR
  edge : ∀ i ≤ I.n, |R.T i - I.T i| ≤ I.dT i
  width : ∀ j < I.n, |R.T (j + 1) - R.T j - I.len j| ≤ I.dLen j
  offset : ∀ j < I.n, |o j - I.o j| ≤ I.dO j
  gap : ∀ j < I.n - 1, |o (j + 1) - o j - I.gap j| ≤ I.dGap j
  shape : ∀ j < I.n, ∀ x ∈ Set.Icc (R.T j) (R.T (j + 1)), |R.F j x - o j -
    ∑ k ∈ Finset.range 16, I.P j k * ((2 * x - R.T j - R.T (j + 1)) / (R.T (j + 1) - R.T j)) ^ k| ≤ I.eps j
  slope : ∀ j < I.n, ∃ F' : ℝ → ℝ, Continuous F' ∧ (∀ x, HasDerivAt (R.F j) (F' x) x) ∧
    ∀ x ∈ Set.Icc (R.T j) (R.T (j + 1)), |F' x| ≤ 1 / 4
  pin : R.T I.c ≤ 1 / 4 ∧ 11 / 4 ≤ R.T (I.c + 1)

/-- `f`, with the thresholds `t`, is in the tube around `R`. -/
structure Inst.Near (I : Inst) (R : Ref) (f : ℝ → ℝ) (t : ℕ → ℝ) : Prop where
  first : t 0 = R.T 0
  last : t I.n = R.T I.n
  edge : ∀ i ≤ I.n, |t i - R.T i| ≤ I.s i
  level : ∀ j < I.n, ∀ x ∈ Set.Ioo (t j) (t (j + 1)), |f x - R.F j (max (R.T j) (min (R.T (j + 1)) x))| ≤ I.r j
  pin : t I.c ≤ 1 / 4 ∧ 11 / 4 ≤ t (I.c + 1)

def Inst.Valid (I : Inst) : Prop :=
  ∀ R o f g t, I.Tube R o → I.Near R f t → LocB f → LocB g →
    R.val - 1000 * R.res2 - I.M * (pin f - pin (R.F I.c)) ^ 2 +
      ∑ i ∈ Finset.range (I.n - 1), I.gamma (i + 1) * pX (R.T (i + 1)) * (t (i + 1) - R.T (i + 1)) ^ 2 ≤
    JT (R.T 0) (R.T I.n) I.yL I.yR f g

/-- Row `head 0 + i` of `num` has the numbers of edge `i` and branch `i`. -/
def Inst.of (head : ℕ → ℕ) (num : ℕ → ℕ → ℝ) : Inst where
  n := head 1
  c := head 2
  yL := num 12 (head 0)
  yR := num 13 (head 0)
  M := num 14 (head 0)
  T i := num 0 (head 0 + i)
  dT i := num 1 (head 0 + i)
  len i := num 2 (head 0 + i)
  dLen i := num 3 (head 0 + i)
  o i := num 4 (head 0 + i)
  dO i := num 5 (head 0 + i)
  gap i := num 6 (head 0 + i)
  dGap i := num 7 (head 0 + i)
  eps i := num 8 (head 0 + i)
  r i := num 9 (head 0 + i)
  s i := num 10 (head 0 + i)
  gamma i := num 11 (head 0 + i)
  P i k := num (16 + k) (head 0 + i)

end W.Rb

end

section -- Rb.Sit



/-! A strategy near a reference. Reduces the inequality to one for each link and one for each branch. Owner: helper3. -/

namespace W.Rb

open Set intervalIntegral
open Finset (range)

noncomputable section

def clamp (R : Ref) (j : ℕ) (x : ℝ) : ℝ := max (R.T j) (min (R.T (j + 1)) x)

structure Sit (I : Inst) extends Stair where
  R : Ref
  o : ℕ → ℝ
  tube : I.Tube R o
  n_eq : n = I.n
  U_eq : ∀ {j}, j < n → ∀ x, U j x = R.F j (clamp R j x)
  η_le : ∀ {j}, j < n → ∀ x, |η j x| ≤ I.r j
  first : t 0 = R.T 0
  last : t n = R.T n
  edge : ∀ {i}, i ≤ n → |t i - R.T i| ≤ I.s i
  s_le : ∀ {i}, i ≤ n → 4 * I.s i ≤ 1 ∧ I.s i * (|R.T i| + 1) ≤ 22
  len : ∀ {j}, j < n → R.T j + 1 ≤ R.T (j + 1)

variable {I : Inst} {R : Ref} {i j k : ℕ} {a b x y σ d B : ℝ} {F G : ℝ → ℝ} {Ψ : ℕ → ℝ}

@[fun_prop] theorem continuous_clamp : Continuous (clamp R j) := by unfold clamp; /-> ⊢ Continuous fun x => max (R.T j) (min (R.T (j + 1)) x) -/ fun_prop

theorem clamp_of_mem (h : x ∈ Icc (R.T j) (R.T (j + 1))) : clamp R j x = x := by
  rw [clamp, min_eq_right h.2, max_eq_right h.1]

theorem pX_near (h : |x - a| ≤ d) (hd : 4 * d ≤ 1 ∧ d * (|a| + 1) ≤ 22) : pX x ≤ pX a * 4 ∧ pX a ≤ pX x * 4 := by
  have key {a b : ℝ} (h : a ^ 2 - b ^ 2 ≤ 44) : pX b ≤ pX a * 4 := by
    rw [pX_eq_mul_exp a b, show (4 : ℝ) = 2 ^ 2 by norm_num]; gcongr
    --> ⊢ Real.exp ((a ^ 2 - b ^ 2) / 32) ≤ 2 ^ 2
    rw [← Real.le_log_iff_exp_le (by norm_num), Real.log_pow]; push_cast; /-> ⊢ (a ^ 2 - b ^ 2) / 32 ≤ 2 * Real.log 2 -/ linarith only [h, Real.log_two_gt_d9]
  have : |(x - a) * (x - a + a + a)| ≤ 44 := by
    rw [abs_mul]
    --> ⊢ |x - a| * |x - a + a + a| ≤ 44
    linear_combination |x - a| * (abs_add_three (x - a) a a + h + hd.1 / 4) + 2 * (|a| + 1) * h + 2 * hd.2 + 7 / 4 * abs_nonneg (x - a)
  exact ⟨key (by linear_combination (abs_le.1 this).1), key (by linear_combination (abs_le.1 this).2)⟩

/-- `σ` is the sign of `b - a`. -/
def Dir (σ a b : ℝ) : Prop := σ = 1 ∧ a ≤ b ∨ σ = -1 ∧ b ≤ a

theorem Dir.nonneg (hσ : Dir σ a b) (h : ∀ x ∈ uIcc a b, 0 ≤ F x) : 0 ≤ σ * ∫ x in a..b, F x := by
  rcases hσ with ⟨rfl, hab⟩ | ⟨rfl, hab⟩
  --> hab : a ≤ b  ⊢ 0 ≤ 1 * ∫ (x : ℝ) in a..b, F x
  · rw [one_mul]; /-> ⊢ 0 ≤ ∫ (x : ℝ) in a..b, F x -/ exact integral_nonneg hab fun x hx => h x (Icc_subset_uIcc hx)
  --> hab : b ≤ a  ⊢ 0 ≤ -1 * ∫ (x : ℝ) in a..b, F x
  · rw [neg_one_mul, ← integral_symm]; /-> ⊢ 0 ≤ ∫ (x : ℝ) in b..a, F x -/ exact integral_nonneg hab fun x hx => h x (Icc_subset_uIcc' hx)

theorem Dir.split (hσ : Dir σ a b) (hx : x ∈ uIcc a b) : Dir σ a x ∧ Dir σ x b := by
  rcases hσ with ⟨h, hab⟩ | ⟨h, hab⟩
  --> h : σ = 1;  hab : a ≤ b
  · rw [uIcc_of_le hab] at hx; /-> hx : x ∈ Icc a b -/ exact ⟨.inl ⟨h, hx.1⟩, .inl ⟨h, hx.2⟩⟩
  --> h : σ = -1;  hab : b ≤ a
  · rw [uIcc_of_ge hab] at hx; /-> hx : x ∈ Icc b a -/ exact ⟨.inr ⟨h, hx.2⟩, .inr ⟨h, hx.1⟩⟩

theorem Dir.abs (hσ : Dir σ a b) : |b - a| = σ * (b - a) := by
  rcases hσ with ⟨rfl, hab⟩ | ⟨rfl, hab⟩
  --> hab : a ≤ b  ⊢ |b - a| = 1 * (b - a)
  · rw [one_mul, abs_of_nonneg (sub_nonneg.2 hab)]
  --> hab : b ≤ a  ⊢ |b - a| = -1 * (b - a)
  · rw [neg_one_mul, abs_of_nonpos (sub_nonpos.2 hab)]

theorem Dir.sq (hσ : Dir σ a b) : σ ^ 2 = 1 := by rcases hσ with ⟨rfl, -⟩ | ⟨rfl, -⟩ <;> norm_num

theorem Dir.E_le (hσ : Dir σ a b) (h : uIcc a b ⊆ Icc x y) (hF : LocB F) (h0 : ∀ x, 0 ≤ F x) : σ * E a b F ≤ E x y F := by
  have ha := h left_mem_uIcc
  --> ha : a ∈ Icc x y
  have hb := h right_mem_uIcc
  --> hb : b ∈ Icc x y
  rcases hσ with ⟨rfl, -⟩ | ⟨rfl, -⟩
  --> ⊢ 1 * E a b F ≤ E x y F
  · linear_combination E_split hF x a b + E_split hF x b y + E_nonneg ha.1 h0 + E_nonneg hb.2 h0
  --> ⊢ -1 * E a b F ≤ E x y F
  · linear_combination E_split hF x a y - E_split hF x a b + E_nonneg hb.1 h0 + E_nonneg ha.2 h0

theorem Dir.zone {χ χ' ρ : ℝ → ℝ} {Δ s : ℝ} (hσ : Dir σ a b) (hb : |b - a| ≤ d) (hd : 4 * d ≤ 1 ∧ d * (|a| + 1) ≤ 22)
    (hs : mass a b = pX a * s) (hF : Continuous F) (hρ : Continuous ρ) (hχ' : Continuous χ') (hχ : ∀ x, HasDerivAt χ (χ' x) x)
    (h1 : ∀ x ∈ uIcc a b, χ x - 800 * B ^ 2 ≤ F x) (h2 : ∀ x ∈ uIcc a b, Δ - |ρ x| / 4 ≤ σ * χ' x) :
    Δ * E a b (· - a) - 3 / 5000 * pX a * s ^ 2 ≤ σ * E a b F + 1000 * pX a * (B ^ 2 + χ a ^ 2) + 100 * (σ * E a b fun x => ρ x ^ 2) := by
  have hp (x) (hx : x ∈ uIcc a b) := pX_near ((abs_sub_left_of_mem_uIcc hx).trans hb) hd
  --> hp : ∀ x ∈ uIcc a b, pX x ≤ pX a * 4 ∧ pX a ≤ pX x * 4
  have h0 : mass a a = 0 := integral_same
  have hm (x) : HasDerivAt (mass a) (pX x) x := (continuous_pX.integral_hasStrictDerivAt a x).hasDerivAt
  have hc : Continuous (mass a) := continuous_iff_continuousAt.2 fun x => (hm x).continuousAt
  have hc : Continuous χ := continuous_iff_continuousAt.2 fun x => (hχ x).continuousAt
  have hE {F} (hF : Continuous F) (x) : HasDerivAt (E a · F) (pX x * F x) x :=
    ((continuous_pX.mul hF).integral_hasStrictDerivAt a x).hasDerivAt
  have m0 {x y} (h : Dir σ x y) : 0 ≤ σ * (mass a y - mass a x) := int_deriv hm locB_pX x y ▸ h.nonneg fun x _ => pX_nonneg x
  have H := int_deriv (fun x => ((((hE hF x).fun_sub ((hE (continuous_sub_right a) x).const_mul (σ * Δ))).fun_add
    ((hE (hρ.fun_pow 2) x).const_mul 100)).fun_add (hasDerivAt_mul_const (pX a * s ^ 2 / 1600))).fun_add
    (((hm x).const_sub (mass a b)).fun_mul (((hχ x).sub_const (800 * B ^ 2)).fun_sub
      (((hasDerivAt_id' x).sub_const a).const_mul (σ * Δ))))) (Continuous.locB (by fun_prop)) a b
  have H := (hσ.nonneg fun x hx => ?_).trans_eq (congrArg _ H)
  --> H : 0 ≤ σ * (((E a b F - σ * Δ * E a b fun x => x - a) + 100 * E a b fun i => ρ i ^ 2) + b * (pX a * s ^ 2 / 1600) + (mass a b - mass a b) * (χ b - 800 * B ^ 2 - σ * Δ * (b - a)) - (((E a a F - σ * Δ * E a a fun x => x - a) + 100 * E a a fun i => ρ i ^ 2) + a * (pX a * s ^ 2 / 1600) + (mass a b - mass a a) * (χ a - 800 * B ^ 2 - σ * Δ * (a - a))))
  · have h3 := hσ.nonneg fun x hx => sub_nonneg.2 (hp x hx).1
    --> h3 : 0 ≤ σ * ∫ (x : ℝ) in a..b, pX a * 4 - pX x
    rw [← int_sub (locB_const _) locB_pX, integral_const, smul_eq_mul, ← mass, hs] at h3
    --> h3 : 0 ≤ σ * ((b - a) * (pX a * 4) - pX a * s)
    simp only [show ∀ F, E a a F = 0 from fun _ => integral_same, h0, hs] at H
    --> H : 0 ≤ σ * (… + (pX a * s - pX a * s) * … - (0 - σ * Δ * 0 + 100 * 0 + a * (pX a * s ^ 2 / 1600) + (pX a * s - 0) * …))
    have h4 : σ * (b - a) ≤ 1 / 4 := by linear_combination hb - hσ.abs + hd.1 / 4
    have h5 : 0 ≤ pX a * (1000 * (χ a + σ * s / 2000) ^ 2 + 200 * B ^ 2 + 31 / 160000 * s ^ 2) := by positivity
    linear_combination H + 800 * B ^ 2 * h3 + pX a * (3200 * B ^ 2 + s ^ 2 / 1600) * h4 + h5 +
      (pX a * s ^ 2 / 4000 - Δ * E a b (· - a)) * hσ.sq
  --> x : ℝ;  hx : x ∈ uIcc a b
  --> ⊢ 0 ≤ pX x * F x - σ * Δ * (pX x * (x - a)) + 100 * (pX x * ρ x ^ 2) + pX a * s ^ 2 / 1600 + (-pX x * (χ x - 800 * B ^ 2 - σ * Δ * (x - a)) + (mass a b - mass a x) * (χ' x - σ * Δ * 1))
  · linear_combination pX x * h1 x hx + mul_le_mul_of_nonneg_left (h2 x hx) (m0 (hσ.split hx).2) + |ρ x| / 4 * m0 (hσ.split hx).1
      + 25 * ρ x ^ 2 * (hp x hx).2 + pX a * sq_nonneg (5 * |ρ x| - σ * s / 40) + 25 * pX a * sq_abs (ρ x) + σ * |ρ x| / 4 * hs
      + ((mass a b - mass a x) * χ' x + pX a * s ^ 2 / 1600) * hσ.sq - σ * |ρ x| / 4 * h0

namespace Sit

variable (S : Sit I)

theorem R_n : S.R.n = S.n := S.tube.n.trans S.n_eq.symm

theorem T_lt (hj : j < S.n) : S.R.T j < S.R.T (j + 1) := (lt_add_one _).trans_le (S.len hj)

/-- The same, with the reference's thresholds. -/
abbrev ref : Sit I := { S with
  t := S.R.T, lt := S.T_lt, first := rfl, last := rfl
  edge h := by simpa using (abs_nonneg _).trans (S.edge h) }

@[fun_prop] theorem locB_g : LocB S.R.g := S.tube.reg.continuous_g.locB

theorem continuous_res (hj : j < S.n) : Continuous (S.R.res j) := S.tube.reg.continuous_res (S.R_n ▸ hj)

/-- The mass that crosses threshold `i`, over the density there. -/
def s (i : ℕ) : ℝ := mass (S.R.T i) (S.t i) / pX (S.R.T i)

theorem mass_eq (i : ℕ) : mass (S.R.T i) (S.t i) = pX (S.R.T i) * S.s i := (mul_div_cancel₀ _ (pX_pos _).ne').symm

theorem m_eq (j : ℕ) : S.m j = S.ref.m j + pX (S.R.T (j + 1)) * S.s (j + 1) - pX (S.R.T j) * S.s j := by
  simpa only [E_one, mass_eq, Stair.m] using E_move (locB_const 1) (S.R.T j) (S.R.T (j + 1)) (S.t j) (S.t (j + 1))

/-- A lower bound for the cost of `x`, to first order in `η`. -/
def cost (j : ℕ) (x : ℝ) : ℝ := (S.U j x - x) ^ 2 / 16 + riskT S.R.yL S.R.yR S.R.g (S.U j x)
  - 800 * S.R.res j (clamp S.R j x) ^ 2 - I.r j * |x - clamp S.R j x| / 8

theorem continuous_cost (hj : j < S.n) : Continuous (S.cost j) := by
  have := S.continuous_res hj; have := S.locB_g
  --> this✝ : Continuous (S.R.res j);  this : LocB S.R.g
  unfold cost; /-> ⊢ Continuous fun x => (S.U j x - x) ^ 2 / 16 + riskT S.R.yL S.R.yR S.R.g (S.U j x) - 800 * S.R.res j (clamp S.R j x) ^ 2 - I.r j * |x - clamp S.R j x| / 8 -/ fun_prop

def res (j : ℕ) : ℝ := E[S.ref.toStair, j] fun x => S.R.res j x ^ 2

theorem zone {Δ : ℝ} (hi : i ≤ S.n) (hj : j < S.n) (hk : k < S.n) (hσ : Dir σ (S.R.T i) (S.t i))
    (h : ∀ x ∈ uIcc (S.R.T i) (S.t i), clamp S.R j x = S.R.T i ∧ x ∈ Icc (S.R.T k) (S.R.T (k + 1)) ∧
      Δ ≤ (σ * (S.U k x - S.U j x) - I.r j) / 8) :
    Δ * E (S.R.T i) (S.t i) (· - S.R.T i) - 3 / 5000 * pX (S.R.T i) * S.s i ^ 2 ≤
      σ * (E (S.R.T i) (S.t i) (S.cost j) - E (S.R.T i) (S.t i) (S.cost k)) + 100 * (S.res j + S.res k) +
      1000 * pX (S.R.T i) * (S.R.res j (S.R.T i) ^ 2 + S.R.res k (S.R.T i) ^ 2 + (S.R.V j (S.R.T i) - S.R.V k (S.R.T i)) ^ 2) := by
  obtain ⟨F', hc, hd, hF'⟩ := S.tube.slope k (S.n_eq ▸ hk)
  --> F' : ℝ → ℝ;  hc : Continuous F';  hd : ∀ (x : ℝ), HasDerivAt (S.R.F k) (F' x) x
  --> hF' : ∀ x ∈ Icc (S.R.T k) (S.R.T (k + 1)), |F' x| ≤ 1 / 4
  have hρ := S.continuous_res hk
  --> hρ : Continuous (S.R.res k)
  have hF := S.tube.reg.cont k (S.R_n ▸ hk)
  --> hF : Continuous (S.R.F k)
  have hV (x) : HasDerivAt (S.R.V k) ((x - S.R.F k x) / 8 + S.R.res k x * F' x) x :=
    (((((hd x).fun_sub (hasDerivAt_id' x)).fun_pow 2).div_const 16).fun_add
      ((hasDerivAt_riskT S.locB_g S.R.yL S.R.yR _).comp x (hd x))).congr_deriv (by rw [Ref.res]; /-> x : ℝ  ⊢ ↑2 * (S.R.F k x - x) ^ (2 - 1) * (F' x - 1) / 16 + riskT' S.R.yL S.R.yR S.R.g (S.R.F k x) * F' x = (x - S.R.F k x) / 8 + ((S.R.F k x - x) / 8 + riskT' S.R.yL S.R.yR S.R.g (S.R.F k x)) * F' x -/ ring)
  have H := hσ.zone (Δ := Δ) (B := S.R.res j (S.R.T i)) (S.edge hi) (S.s_le hi) (S.mass_eq i)
    ((S.continuous_cost hj).fun_sub (S.continuous_cost hk)) hρ (by fun_prop) (fun x =>
    ((((((hasDerivAt_id' x).const_sub (S.R.F j (S.R.T i))).fun_pow 2).div_const 16).add_const
      (riskT S.R.yL S.R.yR S.R.g (S.R.F j (S.R.T i)))).fun_sub (hV x)).fun_sub
      (((hasDerivAt_id' x).sub_const (S.R.T i)).const_mul (σ * I.r j / 8))) (fun x hx => ?_) fun x hx => ?_
  --> H : (Δ * E (S.R.T i) (S.t i) fun x => x - S.R.T i) - 3 / 5000 * pX (S.R.T i) * S.s i ^ 2 ≤ (σ * E (S.R.T i) (S.t i) fun i => S.cost j i - S.cost k i) + 1000 * pX (S.R.T i) * (S.R.res j (S.R.T i) ^ 2 + ((S.R.F j (S.R.T i) - S.R.T i) ^ 2 / 16 + riskT S.R.yL S.R.yR S.R.g (S.R.F j (S.R.T i)) - S.R.V k (S.R.T i) - σ * I.r j / 8 * (S.R.T i - S.R.T i)) ^ 2) + 100 * (σ * E (S.R.T i) (S.t i) fun x => S.R.res k x ^ 2)
  · rw [← E_sub (S.continuous_cost hj).locB (S.continuous_cost hk).locB, ← Ref.V] at H
    --> H : … ≤ σ * (E (S.R.T i) (S.t i) (S.cost j) - E (S.R.T i) (S.t i) (S.cost k)) + 1000 * pX (S.R.T i) * (S.R.res j (S.R.T i) ^ 2 + (S.R.V j (S.R.T i) - S.R.V k (S.R.T i) - σ * I.r j / 8 * (S.R.T i - S.R.T i)) ^ 2) + …
    simp only [res]
    --> ⊢ … ≤ … + 100 * ((E (S.R.T j) (S.R.T (j + 1)) fun x => S.R.res j x ^ 2) + E (S.R.T k) (S.R.T (k + 1)) fun x => S.R.res k x ^ 2) + …
    linear_combination H + 100 * hσ.E_le (fun x hx => (h x hx).2.1) (hρ.locB.pow 2) (fun _ => sq_nonneg _) +
      100 * E_nonneg (S.T_lt hj).le (fun x => sq_nonneg (S.R.res j x)) + 1000 * pX (S.R.T i) * sq_nonneg (S.R.res k (S.R.T i))
  --> x : ℝ;  hx : x ∈ uIcc (S.R.T i) (S.t i)
  --> ⊢ (S.R.F j (S.R.T i) - x) ^ 2 / 16 + riskT S.R.yL S.R.yR S.R.g (S.R.F j (S.R.T i)) - S.R.V k x - σ * I.r j / 8 * (x - S.R.T i) - 800 * S.R.res j (S.R.T i) ^ 2 ≤ S.cost j x - S.cost k x
  · simp only [cost, S.U_eq hj, S.U_eq hk, (h x hx).1, clamp_of_mem (h x hx).2.1, (hσ.split hx).1.abs, sub_self, abs_zero, Ref.V]
    --> ⊢ … - ((S.R.F k x - x) ^ 2 / 16 + riskT S.R.yL S.R.yR S.R.g (S.R.F k x)) - σ * I.r j / 8 * (x - S.R.T i) - 800 * S.R.res j (S.R.T i) ^ 2 ≤ (S.R.F j (S.R.T i) - x) ^ 2 / 16 + riskT S.R.yL S.R.yR S.R.g (S.R.F j (S.R.T i)) - 800 * S.R.res j (S.R.T i) ^ 2 - I.r j * (σ * (x - S.R.T i)) / 8 - ((S.R.F k x - x) ^ 2 / 16 + riskT S.R.yL S.R.yR S.R.g (S.R.F k x) - 800 * S.R.res k x ^ 2 - I.r k * 0 / 8)
    linear_combination 800 * sq_nonneg (S.R.res k x)
  --> x : ℝ;  hx : x ∈ uIcc (S.R.T i) (S.t i)
  --> ⊢ Δ - |S.R.res k x| / 4 ≤ σ * (↑2 * (S.R.F j (S.R.T i) - x) ^ (2 - 1) * -1 / 16 - ((x - S.R.F k x) / 8 + S.R.res k x * F' x) - σ * I.r j / 8 * 1)
  · obtain ⟨h1, h2, h3⟩ := h x hx
    --> h1 : clamp S.R j x = S.R.T i;  h2 : x ∈ Icc (S.R.T k) (S.R.T (k + 1))
    --> h3 : Δ ≤ (σ * (S.U k x - S.U j x) - I.r j) / 8
    rw [S.U_eq hj, S.U_eq hk, h1, clamp_of_mem h2] at h3
    --> h3 : Δ ≤ (σ * (S.R.F k x - S.R.F j (S.R.T i)) - I.r j) / 8
    have := le_abs_self (σ * S.R.res k x * F' x)
    --> this : σ * S.R.res k x * F' x ≤ |σ * S.R.res k x * F' x|
    rw [abs_mul, abs_mul, show |σ| = 1 by rcases hσ with ⟨rfl, -⟩ | ⟨rfl, -⟩ <;> simp] at this
    --> this : σ * S.R.res k x * F' x ≤ 1 * |S.R.res k x| * |F' x|
    linear_combination h3 + this + |S.R.res k x| * hF' x h2 + I.r j / 8 * hσ.sq

/-- What threshold `i + 1` costs, with `g` fixed, after paying for `gamma`. -/
def own (i : ℕ) : ℝ :=
  E (S.R.T (i + 1)) (S.t (i + 1)) (S.cost i) - E (S.R.T (i + 1)) (S.t (i + 1)) (S.cost (i + 1)) + 100 * (S.res i + S.res (i + 1)) +
    1000 * (pX (S.R.T (i + 1)) * (S.R.res i (S.R.T (i + 1)) ^ 2 + S.R.res (i + 1) (S.R.T (i + 1)) ^ 2 +
      (S.R.V i (S.R.T (i + 1)) - S.R.V (i + 1) (S.R.T (i + 1))) ^ 2)) - I.gamma (i + 1) * pX (S.R.T (i + 1)) * (S.t (i + 1) - S.R.T (i + 1)) ^ 2

theorem own_ge (hi : i + 1 < S.n) : ∃ x ∈ uIcc (S.R.T (i + 1)) (S.t (i + 1)),
    (S.U (i + 1) x - S.U i x - max (I.r i) (I.r (i + 1))) / 8 * E (S.R.T (i + 1)) (S.t (i + 1)) (· - S.R.T (i + 1))
      - pX (S.R.T (i + 1)) * (I.gamma (i + 1) * (S.t (i + 1) - S.R.T (i + 1)) ^ 2 + 3 / 5000 * S.s (i + 1) ^ 2) ≤ S.own i := by
  obtain ⟨z, hz, h⟩ := (isCompact_uIcc (a := S.R.T (i + 1)) (b := S.t (i + 1))).exists_isMinOn nonempty_uIcc
    ((S.U_cont (i + 1)).fun_sub (S.U_cont i)).continuousOn
  --> z : ℝ;  hz : z ∈ uIcc (S.R.T (i + 1)) (S.t (i + 1))
  --> h : IsMinOn (fun i_1 => S.U (i + 1) i_1 - S.U i i_1) (uIcc (S.R.T (i + 1)) (S.t (i + 1))) z
  have h0 := Nat.lt_of_succ_lt hi
  --> h0 : i < S.n
  have h1 := abs_le.1 (S.edge hi.le)
  --> h1 : -I.s (i + 1) ≤ S.t (i + 1) - S.R.T (i + 1) ∧ S.t (i + 1) - S.R.T (i + 1) ≤ I.s (i + 1)
  have h2 := (S.s_le hi.le).1
  --> h2 : 4 * I.s (i + 1) ≤ 1
  refine ⟨z, hz, ?_⟩
  --> ⊢ ((S.U (i + 1) z - S.U i z - max (I.r i) (I.r (i + 1))) / 8 * …) - … ≤ S.own i
  rw [isMinOn_iff] at h
  --> h : ∀ x ∈ uIcc (S.R.T (i + 1)) (S.t (i + 1)), S.U (i + 1) z - S.U i z ≤ S.U (i + 1) x - S.U i x
  rw [own]; generalize hΔ : (_ - max (I.r i) _) / 8 = Δ
  --> Δ : ℝ;  hΔ : (S.U (i + 1) z - S.U i z - max (I.r i) (I.r (i + 1))) / 8 = Δ
  --> ⊢ (Δ * …) - … ≤ E (S.R.T (i + 1)) (S.t (i + 1)) (S.cost i) - E (S.R.T (i + 1)) (S.t (i + 1)) (S.cost (i + 1)) + 100 * (S.res i + S.res (i + 1)) + 1000 * (pX (S.R.T (i + 1)) * (S.R.res i (S.R.T (i + 1)) ^ 2 + S.R.res (i + 1) (S.R.T (i + 1)) ^ 2 + (S.R.V i (S.R.T (i + 1)) - S.R.V (i + 1) (S.R.T (i + 1))) ^ 2)) - I.gamma (i + 1) * pX (S.R.T (i + 1)) * (S.t (i + 1) - S.R.T (i + 1)) ^ 2
  rcases le_total (S.R.T (i + 1)) (S.t (i + 1)) with hs | hs
  --> hs : S.R.T (i + 1) ≤ S.t (i + 1)
  · linear_combination S.zone (Δ := Δ) hi.le h0 hi (.inl ⟨rfl, hs⟩) fun x hx => by
      --> x : ℝ;  hx : x ∈ uIcc (S.R.T (i + 1)) (S.t (i + 1))
      --> ⊢ clamp S.R i x = S.R.T (i + 1) ∧ x ∈ Icc (S.R.T (i + 1)) (S.R.T (i + 1 + 1)) ∧ Δ ≤ (1 * (S.U (i + 1) x - S.U i x) - I.r i) / 8
      have h := h x hx
      --> h : S.U (i + 1) z - S.U i z ≤ S.U (i + 1) x - S.U i x
      rw [uIcc_of_le hs] at hx
      --> hx : x ∈ Icc (S.R.T (i + 1)) (S.t (i + 1))
      exact ⟨by rw [clamp, min_eq_left hx.1, max_eq_right (S.T_lt h0).le], ⟨hx.1, by linear_combination hx.2 + h1.2 + h2 / 4 + S.len hi⟩,
        by linear_combination (h + le_max_left (I.r i) (I.r (i + 1))) / 8 - hΔ⟩
  --> hs : S.t (i + 1) ≤ S.R.T (i + 1)
  · linear_combination S.zone (Δ := Δ) hi.le hi h0 (.inr ⟨rfl, hs⟩) fun x hx => by
      --> x : ℝ;  hx : x ∈ uIcc (S.R.T (i + 1)) (S.t (i + 1))
      --> ⊢ clamp S.R (i + 1) x = S.R.T (i + 1) ∧ x ∈ Icc (S.R.T i) (S.R.T (i + 1)) ∧ Δ ≤ (-1 * (S.U i x - S.U (i + 1) x) - I.r (i + 1)) / 8
      have h := h x hx
      --> h : S.U (i + 1) z - S.U i z ≤ S.U (i + 1) x - S.U i x
      rw [uIcc_of_ge hs] at hx
      --> hx : x ∈ Icc (S.t (i + 1)) (S.R.T (i + 1))
      exact ⟨max_eq_left (min_le_of_right_le hx.2), ⟨by linear_combination hx.1 + h1.1 + h2 / 4 + S.len h0, hx.2⟩,
        by linear_combination (h + le_max_right (I.r i) (I.r (i + 1))) / 8 - hΔ⟩

theorem cost_le (hj : j < S.n) (hG : LocB G) :
    (∫ x in S.R.T j..S.R.T (j + 1), pX x * S.R.V j x) - 800 * S.res j + E (S.R.T (j + 1)) (S.t (j + 1)) (S.cost j)
      - E (S.R.T j) (S.t j) (S.cost j) + (199 / 3200 * S.q j + E[S.toStair, j] G) ≤
    E[S.toStair, j] (fun x => (S.U j x + S.η j x - x) ^ 2 / 16 + G x) + E[S.toStair, j] (fun x => riskT S.R.yL S.R.yR S.R.g (S.U j x))
      + E[S.toStair, j] fun x => S.η j x * riskT' S.R.yL S.R.yR S.R.g (S.U j x) := by
  have hc := (S.continuous_cost hj).locB
  --> hc : LocB (S.cost j)
  have hg := S.locB_g
  --> hg : LocB S.R.g
  have : (∫ x in S.R.T j..S.R.T (j + 1), pX x * S.R.V j x) - 800 * S.res j = E (S.R.T j) (S.R.T (j + 1)) (S.cost j) := by
    have := (S.continuous_res hj).locB
    --> this : LocB (S.R.res j)
    rw [← E, res, mul_E, E_sub (S.tube.reg.continuous_V (S.R_n ▸ hj)).locB (by fun_prop)]
    --> ⊢ (E (S.R.T j) (S.R.T (j + 1)) fun x => S.R.V j x - 800 * S.R.res j x ^ 2) = …
    exact E_congr (S.T_lt hj).le fun x hx => by simp [cost, Ref.V, S.U_eq hj, clamp_of_mem (Ioo_subset_Icc_self hx)]
  rw [this, ← E_move hc]
  --> ⊢ E (S.t j) (S.t (j + 1)) (S.cost j) + … ≤ …
  simp (disch := fun_prop) only [Stair.q, mul_E, E_add]
  --> ⊢ (E (S.t j) (S.t (j + 1)) fun x => S.cost j x + (199 / 3200 * S.η j x ^ 2 + G x)) ≤ E (S.t j) (S.t (j + 1)) fun x => … + riskT S.R.yL S.R.yR S.R.g (S.U j x) + …
  refine E_mono (S.lt hj).le fun x _ => ?_
  --> x : ℝ;  x✝ : x ∈ Ioo (S.t j) (S.t (j + 1))
  --> ⊢ S.cost j x + (199 / 3200 * S.η j x ^ 2 + G x) ≤ (S.U j x + S.η j x - x) ^ 2 / 16 + G x + riskT S.R.yL S.R.yR S.R.g (S.U j x) + S.η j x * riskT' S.R.yL S.R.yR S.R.g (S.U j x)
  have h := sq_nonneg (S.η j x + 1600 * S.R.res j (clamp S.R j x))
  --> h : 0 ≤ (S.η j x + 1600 * S.R.res j (clamp S.R j x)) ^ 2
  simp only [cost, Ref.res, S.U_eq hj] at h ⊢
  --> h : 0 ≤ (S.η j x + 1600 * ((S.R.F j (clamp S.R j x) - clamp S.R j x) / 8 + riskT' S.R.yL S.R.yR S.R.g (S.R.F j (clamp S.R j x)))) ^ 2
  --> ⊢ (long)
  linear_combination h / 3200 + (((le_abs_self _).trans_eq (abs_mul (S.η j x) (x - clamp S.R j x))) + S.η_le hj x * |x - clamp S.R j x|) / 8

def ζ (j i : ℕ) (y : ℝ) : ℝ := E (S.R.T i) (S.t i) fun x => phi (y - S.U j x) * (S.U j x - S.R.g y)

def δ (y : ℝ) (j : ℕ) : ℝ := S.ζ j (j + 1) y - S.ζ j j y

def Xn (i : ℕ) (y : ℝ) : ℝ :=
  (S.δ y i + S.δ y (i + 1)) * (S.δ y i + S.δ y (i + 1) + 2 * S.near i 0 y 1 (nn y ((S.R.g y + S.G 0 y) / 2))) / S.D 0 y

@[fun_prop] theorem locB_Xn : LocB (S.Xn i) := by unfold Xn δ ζ Stair.near; fun_prop

def moved (j : ℕ) : ℝ := ((pX (S.R.T j) * S.s j) ^ 2 + (pX (S.R.T (j + 1)) * S.s (j + 1)) ^ 2) / S.m j

def size : ℝ := ∑ j ∈ range S.n, (S.q j + 2 * S.moved j)

theorem le_size (hj : j < S.n) : S.q j ≤ S.size ∧ 2 * S.moved j ≤ S.size := by
  have h (j) (hj : j < S.n) : 0 ≤ 2 * S.moved j := by rw [moved]; /-> ⊢ 0 ≤ 2 * (((pX (S.R.T j) * S.s j) ^ 2 + (pX (S.R.T (j + 1)) * S.s (j + 1)) ^ 2) / S.m j) -/ positivity [S.m_pos j hj]
  have : _ ≤ S.size := Finset.single_le_sum (fun j hj => add_nonneg (S.q_nonneg (Finset.mem_range.1 hj))
    (h j (Finset.mem_range.1 hj))) (Finset.mem_range.2 hj)
  --> this : S.q j + 2 * S.moved j ≤ S.size
  exact ⟨by linear_combination this + h j hj, by linear_combination this + S.q_nonneg hj⟩

theorem tot_ref (y : ℝ) : S.ref.tot 0 y 0 (· - S.R.g y) = 0 := by
  refine (Finset.sum_congr (by rw [S.R_n]) fun j hj => ?_).trans (S.tube.reg.g_best y)
  --> j : ℕ;  hj : j ∈ Finset.range S.R.n
  --> ⊢ S.ref.part 0 y 0 (fun x => x - S.R.g y) j = ∫ (x : ℝ) in S.R.T j..S.R.T (j + 1), pX x * (phi (y - S.R.F j x) * (S.R.F j x - S.R.g y))
  rw [Finset.mem_range, S.R_n] at hj
  --> hj : j < S.n
  exact E_congr (S.T_lt hj).le fun x hx => by simp [Stair.u, S.U_eq hj, clamp_of_mem (Ioo_subset_Icc_self hx)]

theorem g_eq (y : ℝ) : S.R.g y = S.ref.G 0 y := by
  have := S.tot_ref y
  --> this : (S.ref.tot 0 y 0 fun x => x - S.R.g y) = 0
  rw [S.ref.tot_quad (S.ref.G 0 y - S.R.g y) 1 0 fun u => by ring] at this
  --> this : (S.ref.G 0 y - S.R.g y) * S.ref.D 0 y + 0 * S.ref.err 0 y = 0
  exact mul_right_cancel₀ (S.ref.D_pos 0 y).ne' (by linear_combination -this)

theorem tot_eq (y : ℝ) : S.tot 0 y 0 (· - S.R.g y) = ∑ j ∈ range S.n, S.δ y j := by
  trans S.ref.tot 0 y 0 (· - S.R.g y) + ∑ j ∈ range S.n, S.δ y j
  --> ⊢ (S.tot 0 y 0 fun x => x - S.R.g y) = (S.ref.tot 0 y 0 fun x => x - S.R.g y) + ∑ j ∈ Finset.range S.n, S.δ y j
  · simp only [Stair.tot, Stair.part, Stair.u, δ, ζ, ← Finset.sum_add_distrib, pow_zero, one_mul, zero_mul, add_zero, add_sub]
    --> ⊢ (∑ j ∈ Finset.range S.n, E (S.t j) (S.t (j + 1)) fun x => phi (y - S.U j x) * (S.U j x - S.R.g y)) = ∑ x ∈ Finset.range S.n, (((E (S.R.T x) (S.R.T (x + 1)) fun x_1 => phi (y - S.U x x_1) * (S.U x x_1 - S.R.g y)) + E (S.R.T (x + 1)) (S.t (x + 1)) fun x_1 => phi (y - S.U x x_1) * (S.U x x_1 - S.R.g y)) - E (S.R.T x) (S.t x) fun x_1 => phi (y - S.U x x_1) * (S.U x x_1 - S.R.g y))
    exact Finset.sum_congr rfl fun j _ => E_move (by fun_prop) ..
  --> ⊢ (S.ref.tot 0 y 0 fun x => x - S.R.g y) + ∑ j ∈ Finset.range S.n, S.δ y j = ∑ j ∈ Finset.range S.n, S.δ y j
  · rw [tot_ref, zero_add]

theorem X_le (H : S.Dom 0 y Ψ d B) (hi : i + 1 < S.n) (hg : |y - S.R.g y| ≤ B) :
    |S.X (S.R.g y) y - S.Xn i y| ≤ B ^ 2 * farPairs i S.n Ψ S.m / d * (3 * S.size) := by
  have h1 (j) (hj : j < S.n) : S.δ y j ^ 2 ≤ S.size * B ^ 2 * S.m j * Ψ j ^ 2 := by
    have key (i) : S.ζ j i y ^ 2 ≤ (pX (S.R.T i) * S.s i) ^ 2 * (B * Ψ j) ^ 2 := by
      obtain ⟨c, hc, e⟩ := E_mean (a := S.R.T i) (b := S.t i) ordConnected_Icc (by fun_prop) fun x _ =>
        mem_Icc.2 (abs_le.1 (H.phi_le (abs_sub_le_sq hg H.one_le) hj x))
      --> c : ℝ;  hc : c ∈ Icc (-(B * Ψ j)) (B * Ψ j)
      --> e : (E (S.R.T i) (S.t i) fun x => phi (y - S.u 0 j x) * (S.u 0 j x - S.R.g y)) = mass (S.R.T i) (S.t i) * c
      simp only [Stair.u, zero_mul, add_zero] at e
      --> e : (E (S.R.T i) (S.t i) fun x => phi (y - S.U j x) * (S.U j x - S.R.g y)) = mass (S.R.T i) (S.t i) * c
      rw [ζ, e, mass_eq, mul_pow]; /-> ⊢ (pX (S.R.T i) * S.s i) ^ 2 * c ^ 2 ≤ (pX (S.R.T i) * S.s i) ^ 2 * (B * Ψ j) ^ 2 -/ exact mul_le_mul_of_nonneg_left (sq_le_sq' hc.1 hc.2) (sq_nonneg _)
    have := (S.le_size hj).2
    --> this : 2 * S.moved j ≤ S.size
    rw [moved, mul_div, div_le_iff₀ (S.m_pos j hj)] at this
    --> this : 2 * ((pX (S.R.T j) * S.s j) ^ 2 + (pX (S.R.T (j + 1)) * S.s (j + 1)) ^ 2) ≤ S.size * S.m j
    rw [δ]; /-> ⊢ (S.ζ j (j + 1) y - S.ζ j j y) ^ 2 ≤ S.size * B ^ 2 * S.m j * Ψ j ^ 2 -/ linear_combination 2 * key j + 2 * key (j + 1) + sq_nonneg (S.ζ j (j + 1) y + S.ζ j j y) + (B * Ψ j) ^ 2 * this
  have h2 := H.part_sq_le (g := (S.R.g y + S.G 0 y) / 2) (fun j hj => (S.le_size hj).1) (by
    --> ⊢ |y - (S.R.g y + S.G 0 y) / 2| ≤ B
    have := H.G_le
    --> this : |y - S.G 0 y| ≤ B
    rw [abs_le] at this hg ⊢
    --> hg : -B ≤ y - S.R.g y ∧ y - S.R.g y ≤ B;  this : -B ≤ y - S.G 0 y ∧ y - S.G 0 y ≤ B
    --> ⊢ -B ≤ y - (S.R.g y + S.G 0 y) / 2 ∧ y - (S.R.g y + S.G 0 y) / 2 ≤ B
    exact ⟨by linear_combination (this.1 + hg.1) / 2, by linear_combination (this.2 + hg.2) / 2⟩)
  --> h2 : ∀ j < S.n, S.part 0 y 1 (nn y ((S.R.g y + S.G 0 y) / 2)) j ^ 2 ≤ S.size * B ^ 2 * S.m j * Ψ j ^ 2
  have h3 {b} := far_mul_sq (b := b) hi H.Ψ_nonneg S.m_pos (mul_nonneg ((S.q_nonneg hi).trans (S.le_size hi).1) (sq_nonneg B)) h1
  --> h3 : ∀ {b : ℕ → ℝ}, (∀ c < S.n, b c ^ 2 ≤ S.size * B ^ 2 * S.m c * Ψ c ^ 2) → |(∑ c ∈ Finset.range S.n, S.δ y c) * ∑ c ∈ Finset.range S.n, b c - (S.δ y i + S.δ y (i + 1)) * (b i + b (i + 1))| ≤ S.size * B ^ 2 * farPairs i S.n Ψ S.m
  refine le_of_eq_of_le (congrArg _ ?_)
    ((H.div_le ((abs_add_three _ _ _).trans (add_le_add_three (h3 h1) (h3 h2) (h3 h2)))).trans_eq (by ring))
  rw [Stair.X, tot_eq, Xn, Stair.tot, Stair.near]; ring

theorem bound {g : ℝ → ℝ} {c : ℕ → ℕ → ℝ} {X A B C : ℕ → ℝ} (hg : LocB g) (hL : -200 ≤ S.R.yL) (hR : S.R.yR ≤ 200)
    (hu : ∀ θ ∈ Icc 0 1, ∀ j < S.n, ∀ x, S.R.yL + 7 ≤ S.u θ j x ∧ S.u θ j x + 7 ≤ S.R.yR)
    (hQ : ∀ l < 8, ∀ t ∈ Icc ((l : ℕ) : ℝ) (l + 1), ∑ i ∈ range (S.n - 1), c i l - 3 / 10000 * S.size ≤ ∫ y in S.R.yL..S.R.yR, S.Q (t / 8) y)
    (hX : ∫ y in S.R.yL..S.R.yR, S.X (S.R.g y) y ≤ ∑ i ∈ range (S.n - 1), X i + 9 / 20000 * S.size)
    (link : ∀ i ∈ range (S.n - 1), X i ≤ S.own i + 307 / 5000 * pX (S.R.T (i + 1)) * S.s (i + 1) * (S.ξ i ^ 2 - S.ξ (i + 1) ^ 2) +
      ∑ l ∈ range 8, (15 - 2 * l) / 64 * c i l + A i + B (i + 1))
    (branch : ∀ j ∈ range S.n, (if j = S.n - 1 then 0 else A j) + (if j = 0 then 0 else B j) ≤
      307 / 5000 * (S.ref.m j * S.ξ j ^ 2 + S.var j) - 3 / 2000 * S.moved j + C j) :
    S.R.val - 1000 * S.R.res2 - ∑ j ∈ range S.n, C j +
      ∑ i ∈ range (S.n - 1), I.gamma (i + 1) * pX (S.R.T (i + 1)) * (S.t (i + 1) - S.R.T (i + 1)) ^ 2 ≤
    ∑ j ∈ range S.n, E[S.toStair, j] fun x => (S.U j x + S.η j x - x) ^ 2 / 16 + riskT S.R.yL S.R.yR g (S.U j x + S.η j x) := by
  have H := S.expand hg S.locB_g hL hR hu hQ
  simp only [Finset.mul_sum] at H
  rw [Finset.sum_comm] at H
  let e (j i : ℕ) := E (S.R.T i) (S.t i) (S.cost j) + 307 / 5000 * mass (S.R.T i) (S.t i) * S.ξ j ^ 2
  let a (j : ℕ) := (if j = S.n - 1 then 0 else A j) + 100 * S.res j + e j (j + 1)
  let b (j : ℕ) := (if j = 0 then 0 else B j) + 100 * S.res j - e j j
  have h1 := Finset.sum_le_sum fun j hj => (add_le_add (add_le_add (branch j hj)
    (S.cost_le (G := fun x => riskT S.R.yL S.R.yR g (S.U j x + S.η j x)) (Finset.mem_range.1 hj) (by fun_prop)))
    (show a j + b j + 307 / 5000 * (S.ref.m j * S.ξ j ^ 2 + S.var j) ≤ (if j = S.n - 1 then 0 else A j) + (if j = 0 then 0 else B j) +
      200 * S.res j + E (S.R.T (j + 1)) (S.t (j + 1)) (S.cost j) - E (S.R.T j) (S.t j) (S.cost j) + 307 / 5000 * S.q j by
        simp only [a, b, e, mass_eq, S.q_eq (Finset.mem_range.1 hj), S.m_eq]; linear_combination))
  have h2 := Finset.sum_le_sum fun i hi => (link i hi).trans_eq (c := a i + b (i + 1) + ∑ l ∈ range 8, (15 - 2 * l) / 64 * c i l +
    1000 * (pX (S.R.T (i + 1)) * (S.R.res i (S.R.T (i + 1)) ^ 2 + S.R.res (i + 1) (S.R.T (i + 1)) ^ 2 +
      (S.R.V i (S.R.T (i + 1)) - S.R.V (i + 1) (S.R.T (i + 1))) ^ 2)) - I.gamma (i + 1) * pX (S.R.T (i + 1)) * (S.t (i + 1) - S.R.T (i + 1)) ^ 2)
    (by simp only [a, b, e, own, mass_eq, if_neg (Finset.mem_range.1 hi).ne, if_neg i.add_one_ne_zero]; /-> i : ℕ;  hi : i ∈ Finset.range (S.n - 1)  ⊢ (long) -/ ring)
  --> h2 : ∑ i ∈ Finset.range (S.n - 1), X i ≤ ∑ i ∈ Finset.range (S.n - 1), (a i + b (i + 1) + ∑ l ∈ Finset.range 8, (15 - 2 * ↑l) / 64 * c i l + 1000 * (pX (S.R.T (i + 1)) * (S.R.res i (S.R.T (i + 1)) ^ 2 + S.R.res (i + 1) (S.R.T (i + 1)) ^ 2 + (S.R.V i (S.R.T (i + 1)) - S.R.V (i + 1) (S.R.T (i + 1))) ^ 2)) - I.gamma (i + 1) * pX (S.R.T (i + 1)) * (S.t (i + 1) - S.R.T (i + 1)) ^ 2)
  have h3 : ∑ i ∈ range (S.n - 1), a i + ∑ i ∈ range (S.n - 1), b (i + 1) ≤ ∑ j ∈ range S.n, a j + ∑ j ∈ range S.n, b j := by
    have hn := Nat.sub_add_cancel (m := 1) S.n_pos
    --> hn : S.n - 1 + 1 = S.n
    have h (j) (hj : j < S.n) : 0 ≤ S.res j := E_nonneg (S.T_lt hj).le fun _ => sq_nonneg _
    conv_rhs => rw [← hn, Finset.sum_range_succ, Finset.sum_range_succ']
    --> ⊢ … ≤ ∑ x ∈ Finset.range (S.n - 1), a x + a (S.n - 1) + (∑ k ∈ Finset.range (S.n - 1), b (k + 1) + b 0)
    refine add_le_add (le_add_of_nonneg_right ?_) (le_add_of_nonneg_right ?_)
    --> ⊢ 0 ≤ a (S.n - 1)
    · simpa [a, e, hn, S.last, E, mass] using h _ (by omega)
    --> ⊢ 0 ≤ b 0
    · simpa [b, e, S.first, E, mass] using h _ S.n_pos
  clear_value a b
  simp only [size, Ref.val, Ref.res2, R_n, show ∀ j, ∫ x in S.R.T j..S.R.T (j + 1), pX x * S.R.res j x ^ 2 = S.res j from fun _ => rfl,
    Finset.sum_add_distrib, Finset.sum_sub_distrib, ← Finset.mul_sum] at h1 h2 H hX ⊢
  --> h2 : ∑ i ∈ Finset.range (S.n - 1), X i ≤ ∑ x ∈ Finset.range (S.n - 1), a x + ∑ x ∈ Finset.range (S.n - 1), b (x + 1) + ∑ x ∈ Finset.range (S.n - 1), ∑ l ∈ Finset.range 8, (15 - 2 * ↑l) / 64 * c x l + 1000 * ∑ i ∈ Finset.range (S.n - 1), pX (S.R.T (i + 1)) * … - ∑ x ∈ Finset.range (S.n - 1), I.gamma (x + 1) * pX (S.R.T (x + 1)) * (S.t (x + 1) - S.R.T (x + 1)) ^ 2
  --> hX : … ≤ ∑ i ∈ Finset.range (S.n - 1), X i + 9 / 20000 * (∑ x ∈ Finset.range S.n, S.q x + 2 * ∑ i ∈ Finset.range S.n, S.moved i)
  --> ⊢ (∑ x ∈ Finset.range S.n, ∫ (x_1 : ℝ) in S.R.T x..S.R.T (x + 1), pX x_1 * S.R.V x x_1) - 1000 * (∑ x ∈ Finset.range S.n, S.res x + ∑ x ∈ Finset.range (S.n - 1), pX (S.R.T (x + 1)) * (S.R.res x (S.R.T (x + 1)) ^ 2 + S.R.res (x + 1) (S.R.T (x + 1)) ^ 2 + (S.R.V x (S.R.T (x + 1)) - S.R.V (x + 1) (S.R.T (x + 1))) ^ 2)) - ∑ j ∈ Finset.range S.n, C j + … ≤ …
  linear_combination H + h1 + h2 + h3 + hX + 3 / 400000 * Finset.sum_nonneg fun j hj => S.q_nonneg (Finset.mem_range.1 hj)

end Sit

end

end W.Rb

end

section -- Final.L.Rb.Branch



/-! Enclosures for one branch. Owner: helper3. -/

namespace W.Rb

open Numerics Set intervalIntegral
open Finset (range)

noncomputable section

def Sit.b {I : Inst} (S : Sit I) (j : ℕ) (x : ℝ) : ℝ := S.U j x - S.o j

variable {I : Inst} {S : Sit I} {i j q e k l a b c m s s0 s1 Z : ℕ} {x y z t θ : ℝ} {F : ℝ → ℝ}

/-- Branch `j` has its numbers in row `q`. -/
structure Row (S : Sit I) (j q : ℕ) : Prop where
  lt : j < S.n
  eq : ∃ head, I = .of head rb_num ∧ q = head 0 + j

theorem Row.add (h : Row S j q) (e : ℕ) (he : j + e < S.n) : Row S (j + e) (q + e) :=
  ⟨he, h.eq.imp fun _ h => ⟨h.1, by rw [h.2, add_assoc]⟩⟩

theorem Row.r (h : Row S j q) : I.r j = rb_num 9 q := by obtain ⟨-, _, rfl, rfl⟩ := h; /-> w✝ : ℕ → ℕ;  S : Sit (Inst.of w✝ rb_num)  ⊢ (Inst.of w✝ rb_num).r j = rb_num 9 (w✝ 0 + j) -/ rfl
theorem Row.gamma (h : Row S j q) : I.gamma j = rb_num 11 q := by obtain ⟨-, _, rfl, rfl⟩ := h; /-> w✝ : ℕ → ℕ;  S : Sit (Inst.of w✝ rb_num)  ⊢ (Inst.of w✝ rb_num).gamma j = rb_num 11 (w✝ 0 + j) -/ rfl

theorem Mem.val : rb_num a q ∊ rb_val a q := by rw [rb_val]; /-> ⊢ rb_num a q ∊ rb_ofReal (rb_num a q) -/ exact .ofReal

theorem mem_ball (h : |x - rb_num a q| ≤ rb_num (a + 1) q) : x ∊ rb_ball a q := by rw [rb_ball]; iv (Mem.val.abs_le h); /-> ⊢ x = rb_num a q + (x - rb_num a q) -/ ring

theorem Mem.ball (h : Row S j q) (he : e < 2) : S.R.T (j + e) ∊ rb_ball 0 (q + e) := by
  obtain ⟨h, _, rfl, rfl⟩ := h
  --> w✝ : ℕ → ℕ;  S : Sit (Inst.of w✝ rb_num);  h : j < S.n  ⊢ S.R.T (j + e) ∊ rb_ball 0 (w✝ 0 + j + e)
  rw [add_assoc]; /-> ⊢ S.R.T (j + e) ∊ rb_ball 0 (w✝ 0 + (j + e)) -/ exact mem_ball (S.tube.edge _ (by rw [← S.n_eq]; /-> ⊢ j + e ≤ S.n -/ omega))

theorem Mem.ball_1 (h : Row S j q) : S.R.T j ∊ rb_ball 0 q := .ball h two_pos

theorem Mem.ball_2 (h : Row S j q) : S.R.T (j + 1) - S.R.T j ∊ rb_ball 2 q := by
  obtain ⟨h, _, rfl, rfl⟩ := h; /-> w✝ : ℕ → ℕ;  S : Sit (Inst.of w✝ rb_num);  h : j < S.n  ⊢ S.R.T (j + 1) - S.R.T j ∊ rb_ball 2 (w✝ 0 + j) -/ exact mem_ball (S.tube.width _ (S.n_eq ▸ h))

theorem Mem.ball_3 (h : Row S j q) : S.o j ∊ rb_ball 4 q := by
  obtain ⟨h, _, rfl, rfl⟩ := h; /-> w✝ : ℕ → ℕ;  S : Sit (Inst.of w✝ rb_num);  h : j < S.n  ⊢ S.o j ∊ rb_ball 4 (w✝ 0 + j) -/ exact mem_ball (S.tube.offset _ (S.n_eq ▸ h))

@[fun_prop] theorem continuous_b : Continuous (S.b j) := by unfold Sit.b; /-> ⊢ Continuous fun x => S.U j x - S.o j -/ fun_prop
@[fun_prop] theorem locB_b : LocB (S.b j) := continuous_b.locB

theorem Mem.horner (ht : t ∊ a) (hk : k ≤ 32) : ∑ i ∈ range k, rb_num (32 - k + i) q * t ^ i ∊ rb_horner q a k := by
  induction k with
  --> hk : 0 ≤ 32  ⊢ ∑ i ∈ Finset.range 0, rb_num (32 - 0 + i) q * t ^ i ∊ rb_horner q a 0
  | zero => rw [rb_horner, if_pos rfl]; /-> ⊢ ∑ i ∈ Finset.range 0, rb_num (32 - 0 + i) q * t ^ i ∊ rb_c0 -/ exact .c0
  | succ k ih =>
    --> ih : k ≤ 32 → ∑ i ∈ Finset.range k, rb_num (32 - k + i) q * t ^ i ∊ rb_horner q a k;  hk : k + 1 ≤ 32
    --> ⊢ ∑ i ∈ Finset.range (k + 1), rb_num (32 - (k + 1) + i) q * t ^ i ∊ rb_horner q a (k + 1)
    rw [rb_horner, if_neg k.succ_ne_zero, Nat.add_sub_cancel, Finset.sum_range_succ']; iv
    --> ⊢ ∑ k_1 ∈ Finset.range k, rb_num (32 - (k + 1) + (k_1 + 1)) q * t ^ (k_1 + 1) + rb_num (32 - (k + 1)) q * t ^ 0 = (∑ i ∈ Finset.range k, rb_num (32 - k + i) q * t ^ i) * t + rb_num (32 - (k + 1)) q
    simp only [Finset.sum_mul, pow_succ, mul_assoc, pow_zero, mul_one, show ∀ i, 32 - (k + 1) + (i + 1) = 32 - k + i by omega]

theorem Row.len (h : Row S j q) : 0 < S.R.T (j + 1) - S.R.T j := sub_pos.2 (S.T_lt h.lt)

theorem Row.clamp_mem (h : Row S j q) (x : ℝ) : clamp S.R j x ∈ Icc (S.R.T j) (S.R.T (j + 1)) :=
  ⟨le_max_left _ _, max_le (S.T_lt h.lt).le (min_le_left _ _)⟩

theorem Row.shape (h : Row S j q) (ha : (clamp S.R j x - S.R.T j) / (S.R.T (j + 1) - S.R.T j) ∊ a) : S.b j x ∊ rb_shape q a := by
  have h1 := S.tube.shape j (S.n_eq ▸ h.lt) _ (h.clamp_mem x)
  --> h1 : |S.R.F j (clamp S.R j x) - S.o j - ∑ k ∈ Finset.range 16, I.P j k * ((2 * clamp S.R j x - S.R.T j - S.R.T (j + 1)) / (S.R.T (j + 1) - S.R.T j)) ^ k| ≤ I.eps j
  have h2 : (2 * clamp S.R j x - S.R.T j - S.R.T (j + 1)) / (S.R.T (j + 1) - S.R.T j) ∊ rb_sub (rb_mul rb_c2 a) rb_c1 := by
    have := h.len.ne'
    --> this : S.R.T (j + 1) - S.R.T j ≠ 0
    iv; field_simp; /-> ⊢ 2 * clamp S.R j x - S.R.T j - S.R.T (j + 1) = 2 * (clamp S.R j x - S.R.T j) - (S.R.T (j + 1) - S.R.T j) -/ ring
  obtain ⟨h, head, rfl, rfl⟩ := h
  --> head : ℕ → ℕ;  S : Sit (Inst.of head rb_num)
  --> h1 : |S.R.F j (clamp S.R j x) - S.o j - ∑ k ∈ Finset.range 16, (Inst.of head rb_num).P j k * …| ≤ (Inst.of head rb_num).eps j
  --> h : j < S.n  ⊢ S.b j x ∊ rb_shape (head 0 + j) a
  rw [rb_shape, Sit.b, S.U_eq h]; iv ((Mem.val (a := 8) (q := head 0 + j)).abs_le h1)
  --> ⊢ S.R.F j (clamp S.R j x) - S.o j = ∑ i ∈ Finset.range 16, rb_num (32 - 16 + i) (head 0 + j) * ((2 * clamp S.R j x - S.R.T j - S.R.T (j + 1)) / (S.R.T (j + 1) - S.R.T j)) ^ i + (S.R.F j (clamp S.R j x) - S.o j - ∑ k ∈ Finset.range 16, (Inst.of head rb_num).P j k * ((2 * clamp S.R j x - S.R.T j - S.R.T (j + 1)) / (S.R.T (j + 1) - S.R.T j)) ^ k)
  exact (add_sub_cancel _ _).symm

def xs (q k : ℕ) : ℝ := if k = 0 then 0 else if k < 256 ∧ rb_pos (rb_sub (rb_high (rb_grid 8 q 8 k)) rb_c0) = 1 ∧
  rb_pos (rb_sub rb_c1 (rb_high (rb_grid 8 q 8 k))) = 1 then hi (rb_grid 8 q 8 k) else 1

theorem Mem.X : xs q k ∊ rb_X q k := by rw [rb_X, xs]; /-> ⊢ (if k = 0 then 0 else if k < 256 ∧ rb_pos (rb_sub (rb_high (rb_grid 8 q 8 k)) rb_c0) = 1 ∧ rb_pos (rb_sub rb_c1 (rb_high (rb_grid 8 q 8 k))) = 1 then hi (rb_grid 8 q 8 k) else 1) ∊ if k = 0 then rb_c0 else if k < 256 ∧ rb_pos (rb_sub (rb_high (rb_grid 8 q 8 k)) rb_c0) = 1 ∧ rb_pos (rb_sub rb_c1 (rb_high (rb_grid 8 q 8 k))) = 1 then rb_high (rb_grid 8 q 8 k) else rb_c1 -/ iv

def Sit.pt (S : Sit I) (j : ℕ) (t : ℝ) : ℝ := S.R.T j + (S.R.T (j + 1) - S.R.T j) * t

theorem pt_ends (S : Sit I) (j q : ℕ) : S.pt j (xs q 0) = S.R.T j ∧ S.pt j (xs q 256) = S.R.T (j + 1) := by simp [Sit.pt, xs]

theorem Row.cellB (h : Row S j q) (hx : x ∈ uIcc (S.pt j (xs q k)) (S.pt j (xs q (k + 1)))) : S.b j x ∊ rb_cellB q k := by
  have h1 (k) : 0 ≤ xs q k ∧ xs q k ≤ 1 := by
    rw [xs]; split_ifs with _ h
    --> _ : k = 0  ⊢ 0 ≤ 0 ∧ 0 ≤ 1
    exacts [by simp, ⟨(Mem.c0.lt .high h.2.1).le, (Mem.high.lt .c1 h.2.2).le⟩, by simp]
  have h2 (k) : S.pt j (xs q k) ∈ Icc (S.R.T j) (S.R.T (j + 1)) :=
    ⟨le_add_of_nonneg_right (mul_nonneg h.len.le (h1 k).1), le_sub_iff_add_le'.1 (mul_le_of_le_one_right h.len.le (h1 k).2)⟩
  rw [rb_cellB]; refine h.shape (.uIcc .X .X ?_)
  --> ⊢ (clamp S.R j x - S.R.T j) / (S.R.T (j + 1) - S.R.T j) ∈ uIcc (xs q k) (xs q (k + 1))
  have := mem_image_of_mem (· / (S.R.T (j + 1) - S.R.T j)) (mem_image_of_mem (· - S.R.T j) hx)
  --> this : (x - S.R.T j) / (S.R.T (j + 1) - S.R.T j) ∈ (fun x => x / (S.R.T (j + 1) - S.R.T j)) '' (fun x => x - S.R.T j) '' uIcc (S.pt j (xs q k)) (S.pt j (xs q (k + 1)))
  simp only [image_sub_const_uIcc, image_div_const_uIcc, Sit.pt, add_sub_cancel_left, mul_div_cancel_left₀ _ h.len.ne'] at this
  --> this : (x - S.R.T j) / (S.R.T (j + 1) - S.R.T j) ∈ uIcc (xs q k) (xs q (k + 1))
  rwa [clamp_of_mem (uIcc_subset_Icc (h2 _) (h2 _) hx)]

theorem Row.band (h : Row S j q) (x : ℝ) : S.b j x ∊ rb_band q := by
  obtain ⟨k, hk, hx⟩ := exists_cell (x := clamp S.R j x) (fun k => S.pt j (xs q k)) 255
    (by simpa only [Nat.reduceAdd, pt_ends] using Icc_subset_uIcc (h.clamp_mem x))
  --> k : ℕ;  hk : k ≤ 255;  hx : clamp S.R j x ∈ uIcc (S.pt j (xs q k)) (S.pt j (xs q (k + 1)))
  rw [rb_band]; refine mem_union (rb_bandTo.eq_1 q) hk ?_
  --> ⊢ S.b j x ∊ rb_cellB q k
  iv (h.cellB hx); /-> ⊢ S.b j x = S.b j (clamp S.R j x) -/ simp only [Sit.b, S.U_eq h.lt, clamp_of_mem (h.clamp_mem x)]

theorem Mem.dens (h : Row S j q) (ht : t ∊ a) : pX (S.pt j t) / pX (S.pt j (rb_num 15 q)) ∊ rb_dens q a := by
  rw [rb_dens]; iv; rw [Sit.pt, Sit.pt]; congr 2; /-> ⊢ S.R.T j + (S.R.T (j + 1) - S.R.T j) * t = S.R.T j + (S.R.T (j + 1) - S.R.T j) * rb_num 15 q + (S.R.T (j + 1) - S.R.T j) * (t - rb_num 15 q) -/ ring

def Sit.unit (S : Sit I) (j q : ℕ) : ℝ := (S.R.T (j + 1) - S.R.T j) * pX (S.pt j (rb_num 15 q))

theorem Row.unit (h : Row S j q) : S.unit j q ≠ 0 := (mul_pos h.len (pX_pos _)).ne'

theorem mem_riemann {f u : ℕ → ℕ} (hf : ∀ k, f k = if k = 0 then rb_c0 else rb_add (f (k - 1)) (u k)) (n : ℕ) (hn : n ≠ 0)
    (x y : ℝ) (F : ℝ → ℝ) (hF : LocB F)
    (h : ∀ m < n, ∀ t ∈ Icc (m : ℝ) (m + 1), x + (y - x) * (t / n) ∈ uIcc x y → F (x + (y - x) * (t / n)) ∊ u (m + 1)) :
    ∃ c, c ∊ f n ∧ ∫ t in x..y, F t = (y - x) / n * c := by
  obtain ⟨c, hc, e⟩ := exists_riemann hn (fun m => connected (u (m + 1))) hF h
  --> c : ℕ → ℝ;  hc : ∀ m < n, c m ∈ {x | x ∊ u (m + 1)}
  --> e : ∫ (x : ℝ) in x..y, F x = (y - x) / ↑n * ∑ m ∈ Finset.range n, c m
  exact ⟨_, mem_fold hf hc, e⟩

theorem Mem.cellW (h : Row S j q) : mass (S.pt j (xs q k)) (S.pt j (xs q (k + 1))) / S.unit j q ∊ rb_cellW q k := by
  obtain ⟨c, hc, e⟩ := mem_riemann (rb_cellSum.eq_1 q k) 16 (by decide) (xs q k) (xs q (k + 1))
    (fun t => pX (S.pt j t) / pX (S.pt j (rb_num 15 q))) (by unfold Sit.pt; fun_prop) fun m _ t ht _ => by rw [Nat.add_sub_cancel]; /-> m : ℕ;  x✝¹ : m < 16;  t : ℝ;  ht : t ∈ Icc (↑m) (↑m + 1);  x✝ : xs q k + (xs q (k + 1) - xs q k) * (t / ↑16) ∈ Set.uIcc (xs q k) (xs q (k + 1))  ⊢ pX (S.pt j (xs q k + (xs q (k + 1) - xs q k) * (t / ↑16))) / pX (S.pt j (rb_num 15 q)) ∊ rb_dens q (rb_lerp (rb_X q k) (rb_X q (k + 1)) (rb_frac 16 m)) -/ iv
  --> c : ℝ;  hc : c ∊ rb_cellSum q k 16
  --> e : ∫ (t : ℝ) in xs q k..xs q (k + 1), pX (S.pt j t) / pX (S.pt j (rb_num 15 q)) = (xs q (k + 1) - xs q k) / ↑16 * c
  rw [rb_cellW]; iv
  --> ⊢ mass (S.pt j (xs q k)) (S.pt j (xs q (k + 1))) / S.unit j q = (xs q (k + 1) - xs q k) / 16 * c
  rw [Nat.cast_ofNat] at e
  --> e : … = (xs q (k + 1) - xs q k) / 16 * c
  rw [← e, integral_div, Sit.unit, ← mul_div_mul_left (∫ _ in _.._, _) _ h.len.ne']
  --> ⊢ … / ((S.R.T (j + 1) - S.R.T j) * pX (S.pt j (rb_num 15 q))) = ((S.R.T (j + 1) - S.R.T j) * ∫ (x : ℝ) in xs q k..xs q (k + 1), pX (S.pt j x)) / ((S.R.T (j + 1) - S.R.T j) * pX (S.pt j (rb_num 15 q)))
  simp only [Sit.pt, mul_integral_comp_add_mul, mass]

theorem mem_cells {f u : ℕ → ℕ} (q : ℕ) (hf : ∀ k, f k = if k = 0 then rb_c0 else rb_add (f (k - 1)) (u k)) (hF : LocB F)
    (h : ∀ k, E (S.pt j (xs q k)) (S.pt j (xs q (k + 1))) F / t ∊ u (k + 1)) : E (S.R.T j) (S.R.T (j + 1)) F / t ∊ f 256 := by
  have := int_split (locB_pX.mul hF) (fun k => S.pt j (xs q k)) 256
  --> this : ∫ (x : ℝ) in S.pt j (xs q 0)..S.pt j (xs q 256), pX x * F x = ∑ k ∈ Finset.range 256, ∫ (x : ℝ) in S.pt j (xs q k)..S.pt j (xs q (k + 1)), pX x * F x
  simp only [pt_ends] at this
  --> this : ∫ (x : ℝ) in S.R.T j..S.R.T (j + 1), pX x * F x = …
  rw [E, this, Finset.sum_div]; /-> ⊢ ∑ i ∈ Finset.range 256, (∫ (x : ℝ) in S.pt j (xs q i)..S.pt j (xs q (i + 1)), pX x * F x) / t ∊ f 256 -/ exact mem_fold hf fun k _ => h k

theorem Mem.mass_1 (h : Row S j q) : S.ref.m j / S.unit j q ∊ rb_mass q 256 := by
  rw [Stair.m, ← E_one]; /-> ⊢ (E (S.ref.t j) (S.ref.t (j + 1)) fun x => 1) / S.unit j q ∊ rb_mass q 256 -/ exact mem_cells q (rb_mass.eq_1 q) (locB_const 1) fun k => by rw [E_one]; /-> k : ℕ  ⊢ mass (S.pt j (xs q k)) (S.pt j (xs q (k + 1))) / S.unit j q ∊ rb_cellW q (k + 1 - 1) -/ exact .cellW h

theorem Mem.hz (h : Row S j q) (he : e < 2) : pX (S.R.T (j + e)) / S.ref.m j ∊ rb_hz q e := by
  rw [rb_hz]; iv
  --> ⊢ pX (S.R.T (j + e)) / S.ref.m j = pX (S.pt j ↑e) / pX (S.pt j (rb_num 15 q)) / ((S.R.T (j + 1) - S.R.T j) * (S.ref.m j / S.unit j q))
  have := h.len.ne'
  --> this : S.R.T (j + 1) - S.R.T j ≠ 0
  rw [show S.pt j e = S.R.T (j + e) by interval_cases e <;> simp [Sit.pt], Sit.unit]; /-> ⊢ pX (S.R.T (j + e)) / S.ref.m j = pX (S.R.T (j + e)) / pX (S.pt j (rb_num 15 q)) / ((S.R.T (j + 1) - S.R.T j) * (S.ref.m j / ((S.R.T (j + 1) - S.R.T j) * pX (S.pt j (rb_num 15 q))))) -/ field_simp

def obs (a : ℕ) (z b : ℝ) : ℝ := if a = 0 then rho z b - 1 else if a = 1 then rho z b * b else if a = 2 then rho z b * b ^ 2 else b ^ 2

theorem Mem.obs (hz : z ∊ Z) (hx : x ∊ b) : obs a z x ∊ rb_obs a Z b := by rw [rb_obs, Rb.obs]; /-> ⊢ (if a = 0 then Rb.rho z x - 1 else if a = 1 then Rb.rho z x * x else if a = 2 then Rb.rho z x * x ^ 2 else x ^ 2) ∊ if a = 0 then rb_sub (rb_rho Z b) rb_c1 else if a = 1 then rb_mul (rb_rho Z b) b else if a = 2 then rb_mul (rb_rho Z b) (rb_sq b) else rb_sq b -/ iv

@[fun_prop] theorem locB_obs : LocB (obs a z) := by unfold obs; /-> ⊢ LocB fun b => if a = 0 then rho z b - 1 else if a = 1 then rho z b * b else if a = 2 then rho z b * b ^ 2 else b ^ 2 -/ split_ifs <;> fun_prop

def Sit.mo (S : Sit I) (j a : ℕ) (z : ℝ) : ℝ := S.avg j fun x => obs a z (S.b j x)

theorem exists_obs (a : ℕ) (hz : z ∊ Z) (h : ∀ t ∈ uIcc x y, S.b j t ∊ b) :
    ∃ c, c ∊ rb_obs a Z b ∧ E x y (fun t => obs a z (S.b j t)) = mass x y * c :=
  E_mean (connected _) (by fun_prop) fun t ht => hz.obs (h t ht)

theorem Row.mom (h : Row S j q) (hz : z ∊ Z) : S.ref.mo j a z ∊ rb_div (rb_momSum q a Z 256) (rb_mass q 256) := by
  rw [Sit.mo, Stair.avg, ← div_div_div_cancel_right₀ h.unit]
  --> ⊢ (E (S.ref.t j) (S.ref.t (j + 1)) fun x => obs a z (S.ref.b j x)) / S.unit j q / (S.ref.m j / S.unit j q) ∊ …
  refine .div (mem_cells (F := fun x => obs a z (S.b j x)) q (rb_momSum.eq_1 q a Z) (by fun_prop) fun k => ?_) (.mass_1 h)
  --> k : ℕ
  --> ⊢ (E (S.pt j (xs q k)) (S.pt j (xs q (k + 1))) fun x => obs a z (S.b j x)) / S.unit j q ∊ rb_mul (rb_cellW q (k + 1 - 1)) (rb_obs a Z (rb_cellB q (k + 1 - 1)))
  obtain ⟨c, hc, e⟩ := exists_obs a hz fun _ => h.cellB (k := k)
  --> c : ℝ;  hc : c ∊ rb_obs a Z (rb_cellB q k)
  --> e : (E (S.pt j (xs q k)) (S.pt j (xs q (k + 1))) fun t => obs a z (S.b j t)) = mass (S.pt j (xs q k)) (S.pt j (xs q (k + 1))) * c
  rw [e, mul_div_right_comm]; /-> ⊢ mass (S.pt j (xs q k)) (S.pt j (xs q (k + 1))) / S.unit j q * c ∊ … -/ exact .mul (.cellW h) hc

def zone (e : ℕ) (x y : ℝ) : ℝ := ∫ t in 0..1, if e = 0 then pX (x + y * t) / pX x else (t - 1 / 2) * (pX (x + y * t) / pX x - 1)

theorem Mem.zone (hx : x ∊ a) (hy : y ∊ s) : zone e x y ∊ rb_zone e a s := by
  obtain ⟨c, hc, e⟩ : ∃ c, _ ∧ Rb.zone e x y = _ := mem_riemann (rb_zoneSum.eq_1 e a s) 64 (by decide) 0 1 _
    (by split_ifs <;> fun_prop) fun m _ t ht _ => by rw [Nat.add_sub_cancel, rb_zoneAt, zero_add, sub_zero, one_mul]; /-> m : ℕ;  x✝¹ : m < 64;  t : ℝ;  ht : t ∈ Icc (↑m) (↑m + 1);  x✝ : 0 + (1 - 0) * (t / ↑64) ∈ Set.uIcc 0 1  ⊢ (if e = 0 then pX (x + y * (t / ↑64)) / pX x else (t / ↑64 - 1 / 2) * (pX (x + y * (t / ↑64)) / pX x - 1)) ∊ if e = 0 then rb_tilt a (rb_mul s (rb_frac 64 m)) else rb_mul (rb_sub (rb_frac 64 m) rb_c1_2) (rb_sub (rb_tilt a (rb_mul s (rb_frac 64 m))) rb_c1) -/ iv
  --> c : ℝ;  hc : c ∊ rb_zoneSum e✝ a s 64;  e : Rb.zone e✝ x y = (1 - 0) / ↑64 * c
  --> ⊢ Rb.zone e✝ x y ∊ rb_zone e✝ a s
  rw [rb_zone, e]; iv; /-> ⊢ (1 - 0) / ↑64 * c = c / 64 -/ ring

theorem zone_zero (x y : ℝ) : mass x (x + y) / pX x = y * zone 0 x y := by
  simp only [zone, if_true, integral_div, mul_div, mul_integral_comp_add_mul, mass, mul_zero, add_zero, mul_one]

theorem zone_one (x y : ℝ) : E x (x + y) (· - x) = pX x * y ^ 2 * (zone 0 x y / 2 + zone 1 x y) := by
  have h1 := mul_integral_comp_add_mul (f := fun t => pX t * (t - x)) (a := 0) (b := 1) (c := y) (d := x)
  --> h1 : y * ∫ (x_1 : ℝ) in 0..1, pX (x + y * x_1) * (x + y * x_1 - x) = ∫ (x_1 : ℝ) in x + y * 0..x + y * 1, pX x_1 * (x_1 - x)
  have h2 := int_deriv (fun t => (hasDerivAt_id' t).fun_mul ((hasDerivAt_id' t).sub_const 1)) (by fun_prop) 0 1
  --> h2 : ∫ (x : ℝ) in 0..1, 1 * (x - 1) + x * 1 = 1 * (1 - 1) - 0 * (0 - 1)
  rw [mul_zero, add_zero, mul_one] at h1
  --> h1 : y * ∫ (x_1 : ℝ) in 0..1, pX (x + y * x_1) * (x + y * x_1 - x) = ∫ (x_1 : ℝ) in x..x + y, pX x_1 * (x_1 - x)
  rw [sub_self, mul_zero, zero_mul, sub_self] at h2
  --> h2 : ∫ (x : ℝ) in 0..1, 1 * (x - 1) + x * 1 = 0
  rw [E, ← h1, ← add_zero (zone 0 x y)]; conv_rhs => rw [← h2]
  --> ⊢ y * ∫ (x_1 : ℝ) in 0..1, pX (x + y * x_1) * (x + y * x_1 - x) = pX x * y ^ 2 * ((zone 0 x y + ∫ (x : ℝ) in 0..1, 1 * (x - 1) + x * 1) / 2 + zone 1 x y)
  simp (disch := fun_prop) only [zone, if_true, one_ne_zero, if_false, int_add, ← integral_div, ← integral_const_mul]
  --> ⊢ ∫ (x_1 : ℝ) in 0..1, y * (pX (x + y * x_1) * (x + y * x_1 - x)) = ∫ (x_1 : ℝ) in 0..1, pX x * y ^ 2 * ((pX (x + y * x_1) / pX x + (1 * (x_1 - 1) + x_1 * 1)) / 2 + (x_1 - 1 / 2) * (pX (x + y * x_1) / pX x - 1))
  exact integral_congr fun t _ => by field_simp; /-> t : ℝ;  x✝ : t ∈ uIcc 0 1  ⊢ y * pX (x + y * t) * (x + y * t - x) * 2 = y ^ 2 * (pX (x + y * t) + pX x * (t - 1 + t) + (t * 2 - 1) * (pX (x + y * t) - pX x)) -/ ring

theorem Mem.tau (hs : S.t i - S.R.T i ∊ s) (hx : S.R.T i ∊ a) : S.s i ∊ rb_tau a s := by
  obtain ⟨l, hl, h1⟩ := hs.low_le
  --> l : ℝ;  hl : l ∊ rb_low s;  h1 : l ≤ S.t i - S.R.T i
  obtain ⟨h, hh, h2⟩ := hs.le_high
  --> h : ℝ;  hh : h ∊ rb_high s;  h2 : S.t i - S.R.T i ≤ h
  rw [rb_tau]; refine .uIcc (hl.mul (hx.zone hl)) (hh.mul (hx.zone hh)) (Icc_subset_uIcc ⟨?_, ?_⟩) <;>
    rw [← zone_zero] <;> exact div_le_div_of_nonneg_right (mass_mono (by linarith only [h1, h2])) (pX_nonneg _)

theorem Mem.moved (h : Row S j q) (he : e < 2) (hs : S.t (j + e) - S.R.T (j + e) ∊ s) :
    pX (S.R.T (j + e)) / S.ref.m j * S.s (j + e) ∊ rb_moved q e s := by rw [rb_moved]; /-> ⊢ pX (S.R.T (j + e)) / S.ref.m j * S.s (j + e) ∊ rb_mul (rb_hz q e) (rb_tau (rb_ball 0 (q + e)) s) -/ iv

theorem Row.edge (h : Row S j q) (he : e < 2) (hs : S.t (j + e) - S.R.T (j + e) ∊ s) (x : ℝ)
    (hx : x ∈ uIcc (S.R.T (j + e)) (S.t (j + e))) : S.b j x ∊ rb_edge q e s := by
  have h0 := S.T_lt h.lt
  --> h0 : S.R.T j < S.R.T (j + 1)
  have h1 : clamp S.R j x ∈ uIcc (S.R.T (j + e)) x := by interval_cases e <;> simp [clamp, uIcc, h0.le, le_total, or_assoc]
  have h2 := mem_image_of_mem (· / (S.R.T (j + 1) - S.R.T j)) (mem_image_of_mem (· - S.R.T (j + e)) (uIcc_subset_uIcc_left hx h1))
  --> h2 : (clamp S.R j x - S.R.T (j + e)) / (S.R.T (j + 1) - S.R.T j) ∈ (fun x => x / (S.R.T (j + 1) - S.R.T j)) '' (fun x => x - S.R.T (j + e)) '' uIcc (S.R.T (j + e)) (S.t (j + e))
  rw [image_sub_const_uIcc, image_div_const_uIcc, sub_self, zero_div] at h2
  --> h2 : … ∈ uIcc 0 ((S.t (j + e) - S.R.T (j + e)) / (S.R.T (j + 1) - S.R.T j))
  rw [rb_edge]; refine h.shape (mem_meet ?_ (.uIcc .c0 .c1 (Icc_subset_uIcc
    ⟨div_nonneg (sub_nonneg.2 (h.clamp_mem x).1) h.len.le, div_le_one_of_le₀ (sub_le_sub_right (h.clamp_mem x).2 _) h.len.le⟩)))
  --> ⊢ (clamp S.R j x - S.R.T j) / (S.R.T (j + 1) - S.R.T j) ∊ rb_add (rb_nat e) (rb_hull rb_c0 (rb_div s (rb_ball 2 q)))
  iv (Mem.c0.uIcc (hs.div (.ball_2 h)) h2)
  --> ⊢ … = ↑e + (clamp S.R j x - S.R.T (j + e)) / (S.R.T (j + 1) - S.R.T j)
  rw [add_div' _ _ _ h.len.ne']; /-> ⊢ … = (↑e * (S.R.T (j + 1) - S.R.T j) + (clamp S.R j x - S.R.T (j + e))) / (S.R.T (j + 1) - S.R.T j) -/ interval_cases e <;> simp

theorem Row.ratio (h : Row S j q) (h0 : S.t j - S.R.T j ∊ s0) (h1 : S.t (j + 1) - S.R.T (j + 1) ∊ s1) :
    S.m j / S.ref.m j ∊ rb_sub (rb_add rb_c1 (rb_moved q 1 s1)) (rb_moved q 0 s0) := by
  have := S.ref.m_pos j h.lt
  --> this : 0 < S.ref.m j
  iv; rw [S.m_eq]; /-> ⊢ (S.ref.m j + pX (S.R.T (j + 1)) * S.s (j + 1) - pX (S.R.T j) * S.s j) / S.ref.m j = 1 + pX (S.R.T (j + 1)) / S.ref.m j * S.s (j + 1) - pX (S.R.T j) / S.ref.m j * S.s j -/ field_simp

theorem Mem.mean (h : Row S j q) (hz : z ∊ Z) (hm : S.ref.mo j a z ∊ m) (h0 : S.t j - S.R.T j ∊ s0) (h1 : S.t (j + 1) - S.R.T (j + 1) ∊ s1) :
    S.mo j a z ∊ rb_mean q a Z m (rb_moved q 0 s0) (rb_moved q 1 s1) (rb_edge q 0 s0) (rb_edge q 1 s1) := by
  rw [rb_mean]; refine mem_meet ?_ ?_
  --> ⊢ S.mo j a z ∊ rb_div (rb_sub (rb_add m (rb_mul (rb_moved q 1 s1) (rb_obs a Z (rb_edge q 1 s1)))) (rb_mul (rb_moved q 0 s0) (rb_obs a Z (rb_edge q 0 s0)))) (rb_sub (rb_add rb_c1 (rb_moved q 1 s1)) (rb_moved q 0 s0))
  · obtain ⟨c0, hc0, e0⟩ := exists_obs a hz (h.edge two_pos h0)
    --> c0 : ℝ;  hc0 : c0 ∊ rb_obs a Z (rb_edge q 0 s0)
    --> e0 : (E (S.R.T (j + 0)) (S.t (j + 0)) fun t => Rb.obs a z (S.b j t)) = mass (S.R.T (j + 0)) (S.t (j + 0)) * c0
    obtain ⟨c1, hc1, e1⟩ := exists_obs a hz (h.edge one_lt_two h1)
    --> c1 : ℝ;  hc1 : c1 ∊ rb_obs a Z (rb_edge q 1 s1)
    --> e1 : (E (S.R.T (j + 1)) (S.t (j + 1)) fun t => Rb.obs a z (S.b j t)) = mass (S.R.T (j + 1)) (S.t (j + 1)) * c1
    have := S.ref.m_pos j h.lt
    --> this : 0 < S.ref.m j
    iv (h.ratio h0 h1)
    --> ⊢ S.mo j a z = (S.ref.mo j a z + pX (S.R.T (j + 1)) / S.ref.m j * S.s (j + 1) * c1 - pX (S.R.T j) / S.ref.m j * S.s j * c0) / (S.m j / S.ref.m j)
    rw [add_zero] at e0
    --> e0 : (E (S.R.T j) (S.t j) fun t => Rb.obs a z (S.b j t)) = mass (S.R.T j) (S.t j) * c0
    rw [Sit.mo, Stair.avg, E_move (by fun_prop) (S.R.T j) (S.R.T (j + 1)), e0, e1]
    --> ⊢ ((E (S.R.T j) (S.R.T (j + 1)) fun x => Rb.obs a z (S.b j x)) + mass (S.R.T (j + 1)) (S.t (j + 1)) * c1 - mass (S.R.T j) (S.t j) * c0) / S.m j = …
    simp only [Sit.mo, Stair.avg, Sit.mass_eq, Sit.b]; field_simp
  --> ⊢ S.mo j a z ∊ rb_obs a Z (rb_band q)
  · obtain ⟨c, hc, e⟩ := exists_obs a hz (x := S.t j) (y := S.t (j + 1)) fun x _ => h.band x
    --> c : ℝ;  hc : c ∊ rb_obs a Z (rb_band q)
    --> e : (E (S.t j) (S.t (j + 1)) fun t => Rb.obs a z (S.b j t)) = mass (S.t j) (S.t (j + 1)) * c
    rwa [Sit.mo, Stair.avg, e, ← Stair.m, mul_div_cancel_left₀ _ (S.m_pos j h.lt).ne']

theorem Row.move (h : Row S j q) (he : e < 2) : S.t (j + e) - S.R.T (j + e) ∊ rb_pm (rb_val 10 (q + e)) := by
  obtain ⟨h, _, rfl, rfl⟩ := h
  --> w✝ : ℕ → ℕ;  S : Sit (Inst.of w✝ rb_num);  h : j < S.n
  --> ⊢ S.t (j + e) - S.R.T (j + e) ∊ rb_pm (rb_val 10 (w✝ 0 + j + e))
  rw [add_assoc]; /-> ⊢ S.t (j + e) - S.R.T (j + e) ∊ rb_pm (rb_val 10 (w✝ 0 + (j + e))) -/ exact Mem.val.abs_le (S.edge (by omega))

theorem Mem.meanAll (h : Row S j q) (hz : z ∊ Z) (hm : S.ref.mo j a z ∊ m) : S.mo j a z ∊ rb_meanAll q a Z m := by
  simp only [rb_meanAll, rb_movedAll, rb_edgeAll]; /-> ⊢ S.mo j a z ∊ rb_mean q a Z m (rb_moved q 0 (rb_pm (rb_val 10 (q + 0)))) (rb_moved q 1 (rb_pm (rb_val 10 (q + 1)))) (rb_edge q 0 (rb_pm (rb_val 10 (q + 0)))) (rb_edge q 1 (rb_pm (rb_val 10 (q + 1)))) -/ exact .mean h hz hm (h.move two_pos) (h.move one_lt_two)

theorem Mem.growth (h : Row S j q) : S.m j / S.ref.m j ∊ rb_growth q := by
  simp only [rb_growth, rb_movedAll]; /-> ⊢ S.m j / { n := S.n, t := S.R.T, U := S.U, η := S.η, n_pos := ⋯, lt := ⋯, U_cont := ⋯, η_locB := ⋯ }.m j ∊ rb_sub (rb_add rb_c1 (rb_moved q 1 (rb_pm (rb_val 10 (q + 1))))) (rb_moved q 0 (rb_pm (rb_val 10 (q + 0)))) -/ exact h.ratio (h.move two_pos) (h.move one_lt_two)

theorem Mem.refMass (h : Row S j q) : S.ref.m j ∊ rb_refMass q := by
  rw [rb_refMass]; iv; /-> ⊢ S.ref.m j = W.phi (S.R.T j / 4) / 4 / (pX (S.R.T j) / S.ref.m j) -/ rw [← pX, div_div_cancel₀ (pX_pos _).ne']

theorem Row.reach (h : Row S j q) (x : ℝ) (ht : |t| ≤ I.r j) : S.U j x + t ∊ rb_reach q := by
  rw [rb_reach]; iv (h.band x) (Mem.val.abs_le (h.r ▸ ht)); rw [Sit.b]; /-> ⊢ S.U j x + t = S.o j + (S.U j x - S.o j) + t -/ ring

theorem Row.abs_le (h : Row S j q) (x : ℝ) (hθ : θ ∈ Icc 0 1) : |θ * S.η j x| ≤ I.r j := by
  rw [abs_mul, abs_of_nonneg hθ.1]; /-> ⊢ θ * |S.η j x| ≤ I.r j -/ exact (mul_le_of_le_one_left (abs_nonneg _) hθ.2).trans (S.η_le h.lt x)

theorem Row.exists_max (h : Row S j q) (hθ : θ ∈ Icc 0 1) (hF : Continuous F) : ∃ u, u ∊ rb_reach q ∧ ∀ x, F (S.u θ j x) ≤ F u := by
  have key (x) : (clamp S.R j x, θ * S.η j x) ∈ Icc _ _ ×ˢ Icc _ _ := ⟨h.clamp_mem x, _root_.abs_le.1 (h.abs_le x hθ)⟩
  --> key : ∀ (x : ℝ), (clamp S.R j x, θ * S.η j x) ∈ Icc (S.R.T j) (S.R.T (j + 1)) ×ˢ Icc (-I.r j) (I.r j)
  obtain ⟨p, hp, H⟩ := (isCompact_Icc.prod isCompact_Icc).exists_isMaxOn (f := fun p : ℝ × ℝ => F (S.U j p.1 + p.2)) ⟨_, key 0⟩
    (Continuous.continuousOn (by fun_prop))
  --> p : ℝ × ℝ;  hp : p ∈ Icc (S.R.T j) (S.R.T (j + 1)) ×ˢ Icc (-I.r j) (I.r j)
  --> H : IsMaxOn (fun p => F (S.U j p.1 + p.2)) (Icc (S.R.T j) (S.R.T (j + 1)) ×ˢ Icc (-I.r j) (I.r j)) p
  refine ⟨_, h.reach p.1 (_root_.abs_le.2 hp.2), fun x => ?_⟩
  --> x : ℝ  ⊢ F (S.u θ j x) ≤ F (S.U j p.1 + p.2)
  simpa only [Stair.u, S.U_eq h.lt, clamp_of_mem (h.clamp_mem x)] using isMaxOn_iff.1 H _ (key x)

theorem Row.one_add (h : Row S j q) (z : ℝ) : 1 + S.mo j 0 z = S.avg j fun x => rho z (S.b j x) := by
  simp only [Sit.mo, obs, if_true, Stair.avg]
  --> ⊢ 1 + (E (S.t j) (S.t (j + 1)) fun x => rho z (S.b j x) - 1) / S.m j = (E (S.t j) (S.t (j + 1)) fun x => rho z (S.b j x)) / S.m j
  rw [← E_sub (by fun_prop) (by fun_prop), E_one, ← Stair.m, sub_div, div_self (S.m_pos j h.lt).ne', add_sub_cancel]

theorem Mem.laplace (h : Row S j q) (hz : z ∊ Z) : S.avg j (fun x => Rb.rho z (S.b j x)) ∊ rb_laplace q Z := by
  rw [rb_laplace, ← h.one_add]; /-> ⊢ 1 + S.mo j 0 z ∊ rb_add rb_c1 (rb_meanAll q 0 Z (rb_div (rb_momSum q 0 Z 256) (rb_mass q 256))) -/ iv (h.mom hz)

theorem Row.part (h : Row S j q) :
    S.part 0 y a F j = phi (y - S.o j) * (S.m j * S.avg j fun x => S.η j x ^ a * (rho (y - S.o j) (S.b j x) * F (S.U j x))) := by
  rw [← S.E_eq h.lt, Stair.part]; merge_E
  --> ⊢ S.η j x✝ ^ a * (phi (y - S.u 0 j x✝) * F (S.u 0 j x✝)) = phi (y - S.o j) * (S.η j x✝ ^ a * (rho (y - S.o j) (S.b j x✝) * F (S.U j x✝)))
  rw [Stair.u, zero_mul, add_zero, phi_eq_rho y _ (S.o j), Sit.b]; /-> ⊢ S.η j x✝ ^ a * (phi (y - S.o j) * rho (y - S.o j) (S.U j x✝ - S.o j) * F (S.U j x✝)) = phi (y - S.o j) * (S.η j x✝ ^ a * (rho (y - S.o j) (S.U j x✝ - S.o j) * F (S.U j x✝))) -/ ring

/-- A branch's density, over that of an atom at `o j`. -/
def Sit.d (S : Sit I) (θ y : ℝ) (j : ℕ) : ℝ := S.Dj θ y j / (phi (y - S.o j) * S.m j)

theorem Row.d_eq (h : Row S j q) : S.d 0 y j = 1 + S.mo j 0 (y - S.o j) := by
  have := S.m_pos j h.lt
  --> this : 0 < S.m j
  simp only [Sit.d, Stair.Dj, h.part, h.one_add, pow_zero, one_mul, mul_one]; /-> ⊢ phi (y - S.o j) * (S.m j * S.avg j fun x => rho (y - S.o j) (S.b j x)) / (phi (y - S.o j) * S.m j) = S.avg j fun x => rho (y - S.o j) (S.b j x) -/ field_simp

theorem Row.post (h : Row S j q) (hF : LocB F) (H : ∀ x, F x ∊ c) :
    E[S.toStair, j] (fun x => phi (y - S.u θ j x) * F x) / S.Dj θ y j ∊ c := by
  simp only [Stair.Dj, Stair.part, pow_zero, one_mul, mul_one]
  --> ⊢ (… / E (S.t j) (S.t (j + 1)) fun x => phi (y - S.u θ j x)) ∊ c
  exact E_div_mem (connected c) (S.lt h.lt) (by fun_prop) hF (fun _ => phi_pos _) H

theorem Row.post' (h : Row S j q) (hF : LocB F) (H : ∀ x, F (S.u θ j x) ∊ c) : S.part θ y 0 F j / S.Dj θ y j ∊ c := by
  simp only [Stair.part, pow_zero, one_mul]; /-> ⊢ (E (S.t j) (S.t (j + 1)) fun x => phi (y - S.u θ j x) * F (S.u θ j x)) / S.Dj θ y j ∊ c -/ exact h.post (by fun_prop) H

theorem Row.Gj_eq (h : Row S j q) : S.Gj θ y j - t = S.part θ y 0 (· - t) j / S.Dj θ y j := by
  rw [S.part_sub h.lt, mul_div_cancel_right₀ _ (S.Dj_pos θ y h.lt).ne']

theorem u_sub : S.u θ j x - S.o j = S.b j x + θ * S.η j x := add_sub_right_comm ..

theorem Mem.centre (h : Row S j q) (h0 : S.mo j 0 (y - S.o j) ∊ a) (h1 : S.mo j 1 (y - S.o j) ∊ b) :
    S.Gj 0 y j - S.o j ∊ rb_centre q a b := by
  rw [rb_centre, h.Gj_eq]; refine mem_meet ?_ (h.post' (by fun_prop) fun x => by simpa only [u_sub, zero_mul, add_zero] using h.band x)
  --> ⊢ S.part 0 y 0 (fun x => x - S.o j) j / S.Dj 0 y j ∊ rb_div b (rb_add rb_c1 a)
  iv
  --> ⊢ S.part 0 y 0 (fun x => x - S.o j) j / S.Dj 0 y j = S.mo j 1 (y - S.o j) / (1 + S.mo j 0 (y - S.o j))
  rw [Stair.Dj, h.part, h.part, h.one_add, mul_div_mul_left _ _ (phi_pos _).ne', mul_div_mul_left _ _ (S.m_pos j h.lt).ne']
  --> ⊢ ((S.avg j fun x => S.η j x ^ 0 * (Rb.rho (y - S.o j) (S.b j x) * (S.U j x - S.o j))) / S.avg j fun x => S.η j x ^ 0 * (Rb.rho (y - S.o j) (S.b j x) * 1)) = S.mo j 1 (y - S.o j) / S.avg j fun x => Rb.rho (y - S.o j) (S.b j x)
  simp [Sit.mo, Rb.obs, Sit.b]

theorem phi_u : phi (y - S.u θ j x) = phi (y - S.U j x) * rho (y - S.o j - S.b j x) (θ * S.η j x) := by
  rw [phi_eq_rho y _ (S.U j x), Sit.b, sub_sub_sub_cancel_right, Stair.u, add_sub_cancel_left]

theorem Row.pathD (h : Row S j q) (hz : y - S.o j ∊ Z) (hd : S.d 0 y j ∊ a) (hs : ∀ x, θ * S.η j x ∊ s) :
    S.d θ y j ∊ rb_mul a (rb_rho (rb_sub Z (rb_band q)) s) := by
  refine mem_of_eq _ (hd.mul (h.post (θ := 0) (y := y) (by fun_prop) fun x => (hz.sub (h.band x)).rho (hs x))) ?_
  --> ⊢ S.d θ y j = S.d 0 y j * ((E (S.t j) (S.t (j + 1)) fun x => phi (y - S.u 0 j x) * rho (y - S.o j - S.b j x) (θ * S.η j x)) / S.Dj 0 y j)
  rw [Sit.d, Sit.d, div_mul_div_cancel₀' (S.Dj_pos 0 y h.lt).ne']
  --> ⊢ S.Dj θ y j / (phi (y - S.o j) * S.m j) = … / (phi (y - S.o j) * S.m j)
  simp only [Stair.Dj, Stair.part, pow_zero, one_mul, mul_one, phi_u (θ := θ)]
  --> ⊢ (E (S.t j) (S.t (j + 1)) fun x => phi (y - S.U j x) * …) / (phi (y - S.o j) * S.m j) = (E (S.t j) (S.t (j + 1)) fun x => phi (y - S.u 0 j x) * rho (y - S.o j - S.b j x) (θ * S.η j x)) / (phi (y - S.o j) * S.m j)
  simp only [Stair.u, zero_mul, add_zero]

theorem Row.drifted (h : Row S j q) (hz : y - S.o j ∊ Z) (hg : S.Gj 0 y j - S.o j ∊ a) (hs : ∀ x, θ * S.η j x ∊ s) :
    S.Gj θ y j - S.o j ∊ rb_drifted Z (rb_band q) a s := by
  have key {t c} (ht : t ∊ c) : S.Gj θ y j - S.Gj 0 y j ∊ rb_drift (rb_sub Z (rb_band q)) (rb_sub (rb_band q) a) c s 11 := by
    refine mem_of_eq _ (h.post (θ := θ) (y := y) (F := fun x => θ * S.η j x +
      (1 - t * rho (y - S.u θ j x) (-θ * S.η j x)) * (S.U j x - S.Gj 0 y j)) (by fun_prop) fun x => ?_) ?_
    --> x : ℝ  ⊢ θ * S.η j x + (1 - t * rho (y - S.u θ j x) (-θ * S.η j x)) * (S.U j x - S.Gj 0 y j) ∊ …
    · obtain ⟨m, hm, hx⟩ := (hs x).exists_piece 11
      --> m : ℕ;  hm : m ≤ 11;  hx : θ * S.η j x ∊ rb_piece s 11 m
      refine mem_union (rb_drift.eq_1 _ _ _ _) hm ?_
      --> ⊢ … ∊ rb_driftAt (rb_sub Z (rb_band q)) (rb_sub (rb_band q) a) c (rb_piece s 11 m)
      rw [rb_driftAt]; iv (h.band x)
      --> ⊢ … = θ * S.η j x + (1 - t / rho (y - S.o j - S.b j x) (θ * S.η j x)) * (S.b j x - (S.Gj 0 y j - S.o j))
      rw [Sit.b, sub_sub_sub_cancel_right, sub_sub_sub_cancel_right, div_eq_mul_inv t, rho, rho, ← Real.exp_neg, Stair.u]
      --> ⊢ θ * S.η j x + (1 - t * Real.exp (-θ * S.η j x * (y - (S.U j x + θ * S.η j x) - -θ * S.η j x / 2))) * (S.U j x - S.Gj 0 y j) = θ * S.η j x + (1 - t * Real.exp (-(θ * S.η j x * (y - S.U j x - θ * S.η j x / 2)))) * (S.U j x - S.Gj 0 y j)
      congr 5; /-> ⊢ -θ * S.η j x * … = -… -/ ring
    --> ⊢ S.Gj θ y j - S.Gj 0 y j = (E (S.t j) (S.t (j + 1)) fun x => phi (y - S.u θ j x) * (θ * S.η j x + (1 - t * rho (y - S.u θ j x) (-θ * S.η j x)) * (S.U j x - S.Gj 0 y j))) / S.Dj θ y j
    · rw [h.Gj_eq]; congr 1
      --> ⊢ S.part θ y 0 (fun x => x - S.Gj 0 y j) j = E (S.t j) (S.t (j + 1)) …
      trans S.part θ y 0 (· - S.Gj 0 y j) j - t * S.part 0 y 0 (· - S.Gj 0 y j) j
      --> ⊢ … = S.part θ y 0 (fun x => x - S.Gj 0 y j) j - t * S.part 0 y 0 (fun x => x - S.Gj 0 y j) j
      · rw [S.part_sub (θ := 0) h.lt]; /-> ⊢ … = … - t * ((S.Gj 0 y j - S.Gj 0 y j) * S.Dj 0 y j) -/ ring
      --> ⊢ … - t * S.part 0 y 0 (fun x => x - S.Gj 0 y j) j = …
      rw [Stair.part, Stair.part]; merge_E; rename_i x
      --> x : ℝ
      --> ⊢ S.η j x ^ 0 * (phi (y - S.u θ j x) * (S.u θ j x - S.Gj 0 y j)) - t * (S.η j x ^ 0 * (phi (y - S.u 0 j x) * (S.u 0 j x - S.Gj 0 y j))) = …
      rw [phi_eq_rho y (S.u 0 j x) (S.u θ j x)]
      --> ⊢ … - t * (S.η j x ^ 0 * (phi (y - S.u θ j x) * rho (y - S.u θ j x) (S.u 0 j x - S.u θ j x) * (S.u 0 j x - S.Gj 0 y j))) = …
      simp only [Stair.u, zero_mul, add_zero, sub_add_cancel_left, neg_mul]; /-> ⊢ S.η j x ^ 0 * (phi (y - (S.U j x + θ * S.η j x)) * (S.U j x + θ * S.η j x - S.Gj 0 y j)) - t * (S.η j x ^ 0 * (phi (y - (S.U j x + θ * S.η j x)) * rho (y - (S.U j x + θ * S.η j x)) (-(θ * S.η j x)) * (S.U j x - S.Gj 0 y j))) = phi (y - (S.U j x + θ * S.η j x)) * (θ * S.η j x + (1 - t * rho (y - (S.U j x + θ * S.η j x)) (-(θ * S.η j x))) * (S.U j x - S.Gj 0 y j)) -/ ring
  rw [rb_drifted]
  --> ⊢ S.Gj θ y j - S.o j ∊ rb_meet (rb_add a (rb_meet (rb_drift (rb_sub Z (rb_band q)) (rb_sub (rb_band q) a) (rb_high (rb_rho Z (rb_low s))) s 11) (rb_drift (rb_sub Z (rb_band q)) (rb_sub (rb_band q) a) (rb_high (rb_rho Z (rb_high s))) s 11))) (rb_add (rb_band q) s)
  exact mem_meet (mem_of_eq _ (hg.add (mem_meet (key .high) (key .high))) (by ring))
    (h.Gj_eq ▸ h.post' (by fun_prop) fun x => u_sub ▸ (h.band x).add (hs x))

end

end W.Rb

end

section -- Final.L.Rb.Link


/-! The cells of `y` between two levels: the far branches, and the posterior mean. Owner: helper3. -/

namespace W.Rb

open Numerics Set intervalIntegral
open Finset (range)

noncomputable section
seal rb_add rb_sub rb_mul rb_hull rb_meet rb_sq rb_inv rb_neg rb_mag rb_high rb_low rb_pos rb_ex

variable {I : Inst} {S : Sit I} {i j q k l m a b c d e Y : ℕ} {x y z t θ N : ℝ}

theorem Mem.bump (hz : z ∊ a) : bump z ∊ rb_bump a := by rw [rb_bump, Rb.bump]; /-> ⊢ W.phi z * (1 + |z|) ^ 2 ∊ rb_mul (rb_phi a) (rb_sq (rb_add rb_c1 (rb_mag a))) -/ iv

theorem exists_dom (h : ∀ c < S.n, Row S c (q + c)) (i : ℕ) (hθ : θ ∈ Icc 0 1) (hy : y ∊ Y) (hp : rb_pos (rb_lowSum q Y S.n) = 1) :
    ∃ Ψ d B, S.Dom θ y Ψ d B ∧ B ^ 2 ∊ rb_div (rb_farSum q i Y 0 1 S.n) (rb_lowSum q Y S.n) ∧ d ∊ rb_lowSum q Y S.n ∧
      farSum i S.n (fun c => Ψ c * S.m c) ∊ rb_farSum q i Y 1 1 S.n ∧ farPairs i S.n Ψ S.m ∊
      rb_add (rb_mul (rb_farSum q i Y 1 0 S.n) (rb_farSum q i Y 0 1 S.n)) (rb_mul (rb_farSum q i Y 1 1 S.n) (rb_farSum q i Y 0 0 S.n)) := by
  choose! u hu u_le using fun c hc => (h c hc).exists_max (F := fun u => bump (y - u)) hθ (by unfold bump; /-> c : ℕ;  hc : c < S.n  ⊢ Continuous fun u => phi (y - u) * (1 + |y - u|) ^ 2 -/ fun_prop)
  --> u : ℕ → ℝ;  hu : ∀ c < S.n, u c ∊ rb_reach (q + c)
  --> u_le : ∀ c < S.n, ∀ (x : ℝ), bump (y - S.u θ c x) ≤ bump (y - u c)
  choose! v hv v_le using fun c hc => (h c hc).exists_max (F := fun u => |y - u|) hθ (by fun_prop)
  --> v : ℕ → ℝ;  hv : ∀ c < S.n, v c ∊ rb_reach (q + c)
  --> v_le : ∀ c < S.n, ∀ (x : ℝ), |y - S.u θ c x| ≤ |y - v c|
  choose! z hz z_le using fun c hc => (hy.sub (hv c hc)).mag.le_high
  --> z : ℕ → ℝ;  hz : ∀ c < S.n, z c ∊ rb_high (rb_mag (rb_sub Y (rb_reach (q + c))))
  --> z_le : ∀ c < S.n, |y - v c| ≤ z c
  have hm (c) (hc : c < S.n) : S.m c ∊ rb_mul (rb_refMass (q + c)) (rb_growth (q + c)) := by
    have := h c hc
    --> this : Row S c (q + c)
    iv; /-> ⊢ S.m c = S.ref.m c * (S.m c / S.ref.m c) -/ rw [mul_div_cancel₀ _ (S.ref.m_pos c hc).ne']
  have hd : ∑ c ∈ range S.n, S.m c * phi (z c) ∊ rb_lowSum q Y S.n :=
    mem_fold (rb_lowSum.eq_1 q Y) fun c hc => (hm c hc).mul (hz c hc).phi
  have hf (a m) := mem_fold (rb_farSum.eq_1 q i Y a m) (n := S.n)
    (x := fun c => if a = 1 ∧ (c = i ∨ c = i + 1) then 0 else bump (y - u c) * if m = 1 then S.m c else 1)
    fun c hc => by rw [Nat.add_sub_cancel, rb_farTerm]; /-> a m c : ℕ;  hc : c < S.n  ⊢ (if a = 1 ∧ (c = i ∨ c = i + 1) then 0 else bump (y - u c) * if m = 1 then S.m c else 1) ∊ if a = 1 ∧ (c = i ∨ c = i + 1) then rb_c0 else rb_mul (rb_bump (rb_sub Y (rb_reach (q + c)))) (if m = 1 then rb_mul (rb_refMass (q + c)) (rb_growth (q + c)) else rb_c1) -/ iv hu
  --> hf : ∀ (a m : ℕ), (∑ k ∈ Finset.range S.n, if a = 1 ∧ (k = i ∨ k = i + 1) then 0 else bump (y - u k) * if m = 1 then S.m k else 1) ∊ rb_farSum q i Y a m S.n
  have f00 := hf 0 0; have f01 := hf 0 1; have f10 := hf 1 0; have f11 := hf 1 1
  --> f00 : (∑ k ∈ Finset.range S.n, if 0 = 1 ∧ (k = i ∨ k = i + 1) then 0 else bump (y - u k) * if 0 = 1 then S.m k else 1) ∊ rb_farSum q i Y 0 0 S.n
  --> f01 : (∑ k ∈ Finset.range S.n, if 0 = 1 ∧ (k = i ∨ k = i + 1) then 0 else bump (y - u k) * if 1 = 1 then S.m k else 1) ∊ rb_farSum q i Y 0 1 S.n
  --> f10 : (∑ k ∈ Finset.range S.n, if 1 = 1 ∧ (k = i ∨ k = i + 1) then 0 else bump (y - u k) * if 0 = 1 then S.m k else 1) ∊ rb_farSum q i Y 1 0 S.n
  --> f11 : (∑ k ∈ Finset.range S.n, if 1 = 1 ∧ (k = i ∨ k = i + 1) then 0 else bump (y - u k) * if 1 = 1 then S.m k else 1) ∊ rb_farSum q i Y 1 1 S.n
  simp only [zero_ne_one, false_and, true_and, if_true, if_false, mul_one] at f00 f01 f10 f11
  --> f00 : ∑ x ∈ Finset.range S.n, bump (y - u x) ∊ rb_farSum q i Y 0 0 S.n
  --> f01 : ∑ x ∈ Finset.range S.n, bump (y - u x) * S.m x ∊ rb_farSum q i Y 0 1 S.n
  --> f10 : (∑ x ∈ Finset.range S.n, if x = i ∨ x = i + 1 then 0 else bump (y - u x)) ∊ rb_farSum q i Y 1 0 S.n
  --> f11 : (∑ x ∈ Finset.range S.n, if x = i ∨ x = i + 1 then 0 else bump (y - u x) * S.m x) ∊ rb_farSum q i Y 1 1 S.n
  have h0 := div_nonneg (Finset.sum_nonneg fun c hc => mul_nonneg (show 0 ≤ bump (y - u c) by rw [bump]; /-> ⊢ 0 ≤ phi (y - u c) * (1 + |y - u c|) ^ 2 -/ positivity)
    (S.m_pos c (Finset.mem_range.1 hc)).le) (hd.pos hp).le
  --> h0 : 0 ≤ (∑ i ∈ Finset.range S.n, bump (y - u i) * S.m i) / ∑ c ∈ Finset.range S.n, S.m c * phi (z c)
  refine ⟨_, _, _, ⟨u_le, hd.pos hp, ?_, Real.sqrt_nonneg _, (Real.sq_sqrt h0).ge⟩, by rw [Real.sq_sqrt h0]; iv, hd, f11, by simp only [farPairs, farSum]; /-> ⊢ (∑ x ∈ Finset.range S.n, if x = i ∨ x = i + 1 then 0 else bump (y - u x)) * ∑ x ∈ Finset.range S.n, bump (y - u x) * S.m x + (∑ x ∈ Finset.range S.n, if x = i ∨ x = i + 1 then 0 else bump (y - u x) * S.m x) * ∑ x ∈ Finset.range S.n, bump (y - u x) ∊ … -/ iv⟩
  --> ⊢ ∑ c ∈ Finset.range S.n, S.m c * phi (z c) ≤ S.D θ y
  refine Finset.sum_le_sum fun c hc => ?_
  --> c : ℕ;  hc : c ∈ Finset.range S.n  ⊢ S.m c * phi (z c) ≤ S.part θ y 0 (fun u => (y - u) ^ 0) c
  rw [Finset.mem_range] at hc
  --> hc : c < S.n
  simp only [Stair.m, ← E_const, Stair.part, pow_zero, one_mul, mul_one]
  --> ⊢ (E (S.t c) (S.t (c + 1)) fun x => phi (z c)) ≤ E (S.t c) (S.t (c + 1)) fun x => phi (y - S.u θ c x)
  exact E_mono (S.lt hc).le fun x _ => phi_le_of_abs_le (((v_le c hc x).trans (z_le c hc)).trans (le_abs_self _))

theorem Mem.exists_mul (hy : y ∊ a) (h : |x| ≤ y * N) : ∃ c, c ∊ rb_pm a ∧ c * N = x := by
  refine ⟨x / N, mem_pm hy ?_, div_mul_cancel_of_imp fun e => by simpa [e] using h⟩
  --> ⊢ |x / N| ≤ |y|
  rw [abs_div]; /-> ⊢ |x| / |N| ≤ |y| -/ exact div_le_of_le_mul₀ (abs_nonneg _) (abs_nonneg _) (abs_mul y N ▸ h.trans (le_abs_self _))

theorem Row.ref (h : Row S j q) : Row S.ref j q := ⟨h.lt, h.eq⟩

theorem far (h : ∀ c < S.n, Row S c (q + c)) (hi : i + 1 < S.n) (hy : y - S.o i ∊ rb_cellY (q + i) k)
    (hp : rb_pos (rb_sub rb_c1 (rb_farCell q S.n i k)) = 1) (hθ : θ ∈ Icc 0 1) : S.Local i θ y ∧
    (∃ c, c ∊ rb_farCell q S.n i k ∧ c * (2 * S.size) = S.Q θ y - S.Qn i θ y) ∧
    (θ = 0 → ∃ c, c ∊ rb_farCell q S.n i k ∧ c * (3 * S.size) = S.X (S.R.g y) y - S.Xn i y) := by
  have hy := (Mem.ball_3 (h i (by omega))).add hy
  --> hy : S.o i + (y - S.o i) ∊ rb_add (rb_ball 4 (q + i)) (rb_cellY (q + i) k)
  rw [add_sub_cancel] at hy
  --> hy : y ∊ rb_add (rb_ball 4 (q + i)) (rb_cellY (q + i) k)
  rw [rb_farCell, rb_farOf] at hp ⊢
  split_ifs at hp ⊢ with hc; swap
  --> hp : rb_pos (rb_sub rb_c1 9007199254740992000) = 1
  --> ⊢ S.Local i θ y ∧ (∃ c, c ∊ 9007199254740992000 ∧ …) ∧ (θ = 0 → ∃ c, c ∊ 9007199254740992000 ∧ …)
  · exact (Mem.lt mem_top .c1 hp).false.elim
  obtain ⟨Ψ, d, B, H, hB, hd, hf, hF⟩ := exists_dom h i hθ hy hc.1
  --> Ψ : ℕ → ℝ;  d B : ℝ;  H : S.Dom θ y Ψ d B
  --> hB : B ^ 2 ∊ rb_div (rb_farSum q i (rb_add (rb_ball 4 (q + i)) (rb_cellY (q + i) k)) 0 1 S.n) (rb_lowSum q (rb_add (rb_ball 4 (q + i)) (rb_cellY (q + i) k)) S.n)
  --> hd : d ∊ rb_lowSum q (rb_add (rb_ball 4 (q + i)) (rb_cellY (q + i) k)) S.n
  --> hf : (farSum i S.n fun c => Ψ c * S.m c) ∊ rb_farSum q i (rb_add (rb_ball 4 (q + i)) (rb_cellY (q + i) k)) 1 1 S.n
  --> hF : farPairs i S.n Ψ S.m ∊ rb_add (rb_mul (rb_farSum q i (rb_add (rb_ball 4 (q + i)) (rb_cellY (q + i) k)) 1 0 S.n) (rb_farSum q i (rb_add (rb_ball 4 (q + i)) (rb_cellY (q + i) k)) 0 1 S.n)) (rb_mul (rb_farSum q i (rb_add (rb_ball 4 (q + i)) (rb_cellY (q + i) k)) 1 1 S.n) (rb_farSum q i (rb_add (rb_ball 4 (q + i)) (rb_cellY (q + i) k)) 0 0 S.n))
  --> ⊢ (long)
  refine ⟨H.local hi (((hB.mul hf).div hd).lt .c19_100000 hc.2), ((hB.mul hF).div hd).exists_mul (H.Q_le hi fun j hj => (S.le_size hj).1), ?_⟩
  rintro rfl
  --> hθ : 0 ∈ Icc 0 1;  H : S.Dom 0 y Ψ d B  ⊢ (long)
  obtain ⟨_, _, C, H', hC, -⟩ := exists_dom (S := S.ref) (fun c hc => (h c hc).ref) i hθ hy hc.1
  --> C : ℝ;  H' : S.ref.Dom 0 y w✝¹ w✝ C
  --> hC : C ^ 2 ∊ rb_div (rb_farSum q i (rb_add (rb_ball 4 (q + i)) (rb_cellY (q + i) k)) 0 1 S.ref.n) (rb_lowSum q (rb_add (rb_ball 4 (q + i)) (rb_cellY (q + i) k)) S.ref.n)
  --> ⊢ (long)
  exact (((max_rec' (· ^ 2 ∊ _) hB hC).mul hF).div hd).exists_mul (S.X_le ⟨H.le, H.pos, H.d_le, le_max_of_le_left H.nonneg,
    H.sum_le.trans (pow_le_pow_left₀ H.nonneg (le_max_left B C) 2)⟩ hi (S.g_eq y ▸ le_max_of_le_right H'.G_le))

/-- Link `i` owns the `y` from `border i` to `border (i + 1)`. -/
def Sit.border (S : Sit I) (j : ℕ) : ℝ := if j = 0 then S.R.yL else if j = S.n - 1 then S.R.yR else S.o j

structure Link (S : Sit I) (i q : ℕ) : Prop where
  row : Row S i q
  lt : i + 1 < S.n
  first : S.border i - S.o i ∊ rb_border q
  last : S.border (i + 1) - S.o (i + 1) ∊ rb_border (q + 1)
  loc : ∀ k < 96, ∀ y, y - S.o i ∊ rb_cellY q k → ∀ θ ∈ Icc 0 1, S.Local i θ y ∧ S.ref.Local i θ y

structure Cell (S : Sit I) (i q k : ℕ) (y : ℝ) : Prop where
  link : Link S i q
  lt : k < 96
  mem : y - S.o i ∊ rb_cellY q k

theorem Row.auto (h : Link S i q) (hj : j < 2) : Row S (i + j) (q + j) := h.row.add j (by have := h.lt; /-> this : i + 1 < S.n  ⊢ i + j < S.n -/ omega)
theorem Row.auto_1 (h : Link S i q) : Row S i q := h.row
theorem Link.auto (h : Cell S i q k y) : Link S i q := h.link
theorem Mem.cellY (h : Cell S i q k y) : y - S.o i ∊ rb_cellY q k := h.mem
theorem Cell.loc (h : Cell S i q k y) (hθ : θ ∈ Icc 0 1) : S.Local i θ y ∧ S.ref.Local i θ y := h.link.loc k h.lt y h.mem θ hθ

theorem Mem.ball_4 (h : Link S i q) : S.o (i + 1) - S.o i ∊ rb_ball 6 q := by
  obtain ⟨⟨-, _, rfl, rfl⟩, h, -⟩ := h; /-> w✝ : ℕ → ℕ;  S : Sit (Inst.of w✝ rb_num);  h : i + 1 < S.n;  last✝ : S.border (i + 1) - S.o (i + 1) ∊ rb_border (w✝ 0 + i + 1);  loc✝ : ∀ k < 96, ∀ (y : ℝ), y - S.o i ∊ rb_cellY (w✝ 0 + i) k → ∀ θ ∈ Icc 0 1, S.Local i θ y ∧ S.ref.Local i θ y  ⊢ S.o (i + 1) - S.o i ∊ rb_ball 6 (w✝ 0 + i) -/ exact mem_ball (S.tube.gap _ (by rw [← S.n_eq]; /-> ⊢ i < S.n - 1 -/ omega))

def Sit.ys (S : Sit I) (i q k : ℕ) : ℝ :=
  if k = 0 then S.border i else if k = 96 then S.border (i + 1) else S.o i + hi (rb_lerp (rb_par 0 q) (rb_par 1 q) (rb_grid 41 q 3 k))

theorem Link.ys (h : Link S i q) (k : ℕ) : S.ys i q k - S.o i ∊ rb_Y q k := by
  rw [rb_Y, Sit.ys]; iv h.first h.last; /-> ⊢ (if k = 0 then S.border i else if k = 96 then S.border (i + 1) else S.o i + hi (rb_lerp (rb_par 0 q) (rb_par 1 q) (rb_grid 41 q 3 k))) - S.o i = if k = 0 then S.border i - S.o i else if k = 96 then S.o (i + 1) - S.o i + (S.border (i + 1) - S.o (i + 1)) else hi (rb_lerp (rb_par 0 q) (rb_par 1 q) (rb_grid 41 q 3 k)) -/ split_ifs <;> ring

theorem int_link {F : ℝ → ℝ} (hF : LocB F) (q : ℕ) :
    ∫ y in S.border i..S.border (i + 1), F y = ∑ k ∈ range 96, ∫ y in S.ys i q k..S.ys i q (k + 1), F y :=
  int_split hF (S.ys i q) 96

theorem Link.cell (h : Link S i q) (hk : k < 96) (hy : y ∈ uIcc (S.ys i q k) (S.ys i q (k + 1))) : Cell S i q k y :=
  ⟨h, hk, by rw [rb_cellY]; /-> ⊢ y - S.o i ∊ rb_hull (rb_Y q k) (rb_Y q (k + 1)) -/ exact .uIcc (h.ys _) (h.ys _) (image_sub_const_uIcc (S.o i) _ _ ▸ mem_image_of_mem _ hy)⟩

theorem Mem.fineY (h : Link S i q) (ht : t ∈ Icc (m : ℝ) (m + 1)) :
    S.ys i q k + (S.ys i q (k + 1) - S.ys i q k) * (t / (8 : ℕ)) - S.o i ∊ rb_fineY q k m := by rw [rb_fineY]; iv h.ys; /-> ⊢ … = S.ys i q k - S.o i + (S.ys i q (k + 1) - S.o i - (S.ys i q k - S.o i)) * (t / ↑8) -/ ring

theorem Mem.step (h : Link S i q) : (S.ys i q (k + 1) - S.ys i q k) / (8 : ℕ) ∊ rb_step q k := by rw [rb_step]; iv h.ys; /-> ⊢ (S.ys i q (k + 1) - S.ys i q k) / ↑8 = (S.ys i q (k + 1) - S.o i - (S.ys i q k - S.o i)) / 8 -/ ring

theorem Mem.off (h : Link S i q) (hj : j < 2) : S.o (i + j) - S.o i ∊ rb_off q j := by rw [rb_off]; iv; /-> ⊢ S.o (i + j) - S.o i = if j = 0 then 0 else S.o (i + 1) - S.o i -/ interval_cases j <;> simp

theorem Link.sub (h : Link S i q) (hy : y - S.o i ∊ Y) (hj : j < 2) : y - S.o (i + j) ∊ rb_sub Y (rb_off q j) := by iv; /-> ⊢ y - S.o (i + j) = y - S.o i - (S.o (i + j) - S.o i) -/ ring

theorem Mem.Z (h : Cell S i q k y) (hj : j < 2) : y - S.o (i + j) ∊ rb_Z q j k := by rw [rb_Z]; /-> ⊢ y - S.o (i + j) ∊ rb_sub (rb_cellY q k) (rb_off q j) -/ exact h.link.sub h.mem hj

theorem Mem.finePhi (h : Link S i q) (hy : y - S.o i ∊ rb_fineY q k m) (hj : j < 2) : W.phi (y - S.o (i + j)) ∊ rb_finePhi q j k m := by
  rw [rb_finePhi]; /-> ⊢ W.phi (y - S.o (i + j)) ∊ rb_phi (rb_sub (rb_fineY q k m) (rb_off q j)) -/ exact (h.sub hy hj).phi

theorem Mem.mom (h : Cell S i q k y) (hj : j < 2) : S.ref.mo (i + j) a (y - S.o (i + j)) ∊ rb_mom q j k a := by
  rw [rb_mom]; split_ifs; /-> h✝ : rb_hint 3 q = 0  ⊢ S.ref.mo (i + j) a (y - S.o (i + j)) ∊ 9007199254740992000 -/ exacts [mem_top, (Row.auto h.link hj).mom (.Z h hj)]

def Sit.odds (S : Sit I) (y : ℝ) (a b : ℕ) : ℝ := phi (y - S.o a) * S.ref.m a / (phi (y - S.o b) * S.ref.m b)

theorem Mem.odds (h : Link S i q) (hy : y - S.o i ∊ Y) (hj : j < 2) : S.odds y (i + (1 - j)) (i + j) ∊ rb_odds q j Y := by
  rw [rb_odds]; iv
  --> ⊢ S.odds y (i + (1 - j)) (i + j) = Real.exp ((S.o (i + (1 - j)) - S.o i - (S.o (i + j) - S.o i)) * (y - S.o i - 1 / 2 * (S.o (i + 1) - S.o i))) * (pX (S.R.T (i + j + (1 - j))) / S.ref.m (i + j)) / (pX (S.R.T (i + (1 - j) + j)) / S.ref.m (i + (1 - j)))
  rw [Sit.odds, phi_eq_rho y _ (S.o (i + j)), show i + j + (1 - j) = i + (1 - j) + j by omega]
  --> ⊢ W.phi (y - S.o (i + j)) * Rb.rho (y - S.o (i + j)) (S.o (i + (1 - j)) - S.o (i + j)) * S.ref.m (i + (1 - j)) / (W.phi (y - S.o (i + j)) * S.ref.m (i + j)) = … * (pX (S.R.T (i + (1 - j) + j)) / S.ref.m (i + j)) / …
  generalize e : Real.exp _ = x
  --> x : ℝ
  --> e : Real.exp ((S.o (i + (1 - j)) - S.o i - (S.o (i + j) - S.o i)) * (y - S.o i - 1 / 2 * (S.o (i + 1) - S.o i))) = x
  --> ⊢ W.phi (y - S.o (i + j)) * Rb.rho (y - S.o (i + j)) (S.o (i + (1 - j)) - S.o (i + j)) * S.ref.m (i + (1 - j)) / (W.phi (y - S.o (i + j)) * S.ref.m (i + j)) = x * (pX (S.R.T (i + (1 - j) + j)) / S.ref.m (i + j)) / (pX (S.R.T (i + (1 - j) + j)) / S.ref.m (i + (1 - j)))
  rw [show Rb.rho _ _ = x by rw [← e, Rb.rho]; /-> ⊢ Real.exp ((S.o (i + (1 - j)) - S.o (i + j)) * (y - S.o (i + j) - (S.o (i + (1 - j)) - S.o (i + j)) / 2)) = Real.exp ((S.o (i + (1 - j)) - S.o i - (S.o (i + j) - S.o i)) * (y - S.o i - 1 / 2 * (S.o (i + 1) - S.o i))) -/ interval_cases j <;> simp only [Nat.reduceSub, add_zero, Real.exp_eq_exp] <;> ring]
  --> ⊢ W.phi (y - S.o (i + j)) * x * S.ref.m (i + (1 - j)) / … = …
  field_simp

theorem Mem.fineOdds (h : Link S i q) (hy : y - S.o i ∊ rb_fineY q k m) (hj : j < 2) :
    S.odds y (i + (1 - j)) (i + j) ∊ rb_fineOdds q j k m := by rw [rb_fineOdds]; /-> ⊢ S.odds y (i + (1 - j)) (i + j) ∊ rb_odds q j (rb_fineY q k m) -/ iv

theorem Link.ratio (h : Link S i q) (hj : j < 2) : S.Dj θ y (i + (1 - j)) / S.Dj θ y (i + j) = S.odds y (i + (1 - j)) (i + j) *
    (S.m (i + (1 - j)) / S.ref.m (i + (1 - j)) * S.d θ y (i + (1 - j)) / (S.m (i + j) / S.ref.m (i + j) * S.d θ y (i + j))) := by
  have h0 := (Row.auto h hj).lt
  --> h0 : i + j < S.n
  have h1 := (Row.auto h (j := 1 - j) (by omega)).lt
  --> h1 : i + (1 - j) < S.n
  have := S.m_pos _ h0; have := S.m_pos _ h1; have := S.ref.m_pos _ h0; have := S.ref.m_pos _ h1
  --> this✝² : 0 < S.m (i + j);  this✝¹ : 0 < S.m (i + (1 - j));  this✝ : 0 < S.ref.m (i + j)
  --> this : 0 < S.ref.m (i + (1 - j))
  simp only [Sit.odds, Sit.d]; field_simp

theorem Link.weight (h : Link S i q) (hj : j < 2) (L : S.Local i θ y) (ha : S.odds y (i + (1 - j)) (i + j) ∊ a)
    (hb : S.m (i + (1 - j)) / S.ref.m (i + (1 - j)) / (S.m (i + j) / S.ref.m (i + j)) ∊ b)
    (hc : S.d θ y (i + j) ∊ c) (hd : S.d θ y (i + (1 - j)) ∊ d) : phi (y - S.o (i + j)) * S.m (i + j) / S.D θ y ∊ rb_weight a b c d := by
  rw [rb_weight]; iv (mem_err ((abs_neg _).trans_le ((L.le 0 (by omega)).trans (by norm_num))))
  --> ⊢ … = (1 + -S.eps i θ y 0) / (S.d θ y (i + j) + S.odds y (i + (1 - j)) (i + j) * (S.m (i + (1 - j)) / S.ref.m (i + (1 - j)) / (S.m (i + j) / S.ref.m (i + j))) * S.d θ y (i + (1 - j)))
  have h0 := (Row.auto h hj).lt
  --> h0 : i + j < S.n
  have h1 := (Row.auto h (j := 1 - j) (by omega)).lt
  --> h1 : i + (1 - j) < S.n
  have := S.m_pos _ h0; have := S.m_pos _ h1; have := S.ref.m_pos _ h0; have := S.ref.m_pos _ h1
  --> this✝² : 0 < S.m (i + j);  this✝¹ : 0 < S.m (i + (1 - j));  this✝ : 0 < S.ref.m (i + j)
  --> this : 0 < S.ref.m (i + (1 - j))
  have := S.Dj_pos θ y h0; have := S.Dj_pos θ y h1
  --> this✝ : 0 < S.Dj θ y (i + j);  this : 0 < S.Dj θ y (i + (1 - j))
  rw [← div_eq_of_eq_mul (S.D_pos θ y).ne' L.zero,
    show S.Dj θ y i + S.Dj θ y (i + 1) = S.Dj θ y (i + j) + S.Dj θ y (i + (1 - j)) by interval_cases j; exacts [rfl, add_comm ..]]
  --> ⊢ … = (S.Dj θ y (i + j) + S.Dj θ y (i + (1 - j))) / S.D θ y / …
  simp only [Sit.odds, Sit.d]; field_simp

theorem mem_mix {u v : ℝ} (ht : t ∊ c) (h01 : t ∈ Icc 0 1) (hu : u ∊ a) (hv : v ∊ b) (he : z ∊ rb_err) :
    u + (v - u) * t + z ∊ rb_mix c a b := by
  obtain ⟨_, u0, u0'⟩ := hu.low_le; obtain ⟨_, u1, u1'⟩ := hu.le_high
  --> u0 : w✝¹ ∊ rb_low a;  u0' : w✝¹ ≤ u;  u1 : w✝ ∊ rb_high a;  u1' : u ≤ w✝
  obtain ⟨_, v0, v0'⟩ := hv.low_le; obtain ⟨_, v1, v1'⟩ := hv.le_high
  --> u0 : w✝³ ∊ rb_low a;  u0' : w✝³ ≤ u;  u1 : w✝² ∊ rb_high a;  u1' : u ≤ w✝²;  v0 : w✝¹ ∊ rb_low b
  --> v0' : w✝¹ ≤ v;  v1 : w✝ ∊ rb_high b;  v1' : v ≤ w✝
  have := h01.1; have := sub_nonneg.2 h01.2
  --> this✝ : 0 ≤ t;  this : 0 ≤ 1 - t
  rw [rb_mix]; exact .add (.uIcc (u0.lerp v0 ht) (u1.lerp v1 ht)
    (Icc_subset_uIcc ⟨by linear_combination (1 - t) * u0' + t * v0', by linear_combination (1 - t) * u1' + t * v1'⟩)) he

theorem Link.post (h : Link S i q) (hj : j < 2) (L : S.Local i θ y) (ha : S.Gj θ y i - S.o i ∊ a) (hb : S.Gj θ y (i + 1) - S.o (i + 1) ∊ b)
    (hc : S.Dj θ y (i + (1 - 0)) / S.Dj θ y (i + 0) ∊ c) (hd : S.Dj θ y (i + (1 - 1)) / S.Dj θ y (i + 1) ∊ d) :
    S.G θ y - S.o (i + j) ∊ rb_post q j (rb_share c d) a b := by
  have h0 := S.Dj_pos θ y h.row.lt; have := S.Dj_pos θ y h.lt
  --> h0 : 0 < S.Dj θ y i;  this : 0 < S.Dj θ y (i + 1)
  simp only [Nat.reduceSub, add_zero] at hc hd
  --> hc : S.Dj θ y (i + 1) / S.Dj θ y i ∊ c;  hd : S.Dj θ y i / S.Dj θ y (i + 1) ∊ d
  have hp : S.Dj θ y (i + 1) / (S.Dj θ y i + S.Dj θ y (i + 1)) ∊ rb_share c d := by rw [rb_share]; iv; /-> ⊢ … = if rb_E d < rb_E c then (1 + S.Dj θ y i / S.Dj θ y (i + 1))⁻¹ else 1 - (1 + S.Dj θ y (i + 1) / S.Dj θ y i)⁻¹ -/ split_ifs <;> field
  rw [rb_post]
  --> ⊢ S.G θ y - S.o (i + j) ∊ rb_mix (rb_share c d) (rb_sub a (rb_off q j)) (rb_add b (rb_off q (1 - j)))
  refine mem_of_eq _ (mem_mix hp ⟨by positivity, div_le_one_of_le₀ (by simpa using h0.le) (by positivity)⟩
    (ha.sub (.off h hj)) (hb.add (.off h (by omega))) (mem_err L.post)) ?_
  --> ⊢ S.G θ y - S.o (i + j) = S.Gj θ y i - S.o i - (S.o (i + j) - S.o i) + (S.Gj θ y (i + 1) - S.o (i + 1) + (S.o (i + (1 - j)) - S.o i) - (S.Gj θ y i - S.o i - (S.o (i + j) - S.o i))) * (S.Dj θ y (i + 1) / (S.Dj θ y i + S.Dj θ y (i + 1))) + (S.G θ y - (S.Gj θ y i + (S.Gj θ y (i + 1) - S.Gj θ y i) * (S.Dj θ y (i + 1) / (S.Dj θ y i + S.Dj θ y (i + 1)))))
  interval_cases j <;> simp only [Nat.reduceSub, add_zero] <;> ring

theorem Link.ref (h : Link S i q) : Link S.ref i q :=
  ⟨h.row.ref, h.lt, h.first, h.last, fun k hk y hy θ hθ => and_self_iff.2 (h.loc k hk y hy θ hθ).2⟩

theorem Mem.refPost (h : Cell S i q k y) (hy : y - S.o i ∊ rb_fineY q k m) (hj : j < 2) : S.R.g y - S.o (i + j) ∊ rb_refPost q j k m := by
  have row {j} := Row.auto (j := j) h.link.ref
  --> row : ∀ {j : ℕ}, j < 2 → Row S.ref (i + j) (q + j)
  have hG (j) (hj : j < 2) := Mem.centre (row hj) (.mom h hj) (.mom h hj)
  --> hG : ∀ j < 2, S.ref.Gj 0 y (i + j) - S.ref.o (i + j) ∊ rb_centre (q + j) (rb_mom q j k 0) (rb_mom q j k 1)
  have hD (j) (hj : j < 2) : S.ref.Dj 0 y (i + (1 - j)) / S.ref.Dj 0 y (i + j) ∊
      rb_mul (rb_fineOdds q j k m) (rb_div (rb_add rb_c1 (rb_mom q (1 - j) k 0)) (rb_add rb_c1 (rb_mom q j k 0))) := by
    have hj' : 1 - j < 2 := by omega
    iv
    --> ⊢ … = S.odds y (i + (1 - j)) (i + j) * ((1 + S.ref.mo (i + (1 - j)) 0 (y - S.o (i + (1 - j)))) / (1 + S.ref.mo (i + j) 0 (y - S.o (i + j))))
    rw [h.link.ref.ratio hj, (row hj).d_eq, (row hj').d_eq, div_self (S.ref.m_pos _ (row hj).lt).ne',
      div_self (S.ref.m_pos _ (row hj').lt).ne', one_mul, one_mul]
    --> ⊢ S.ref.odds y (i + (1 - j)) (i + j) * ((1 + S.ref.mo (i + (1 - j)) 0 (y - S.ref.o (i + (1 - j)))) / (1 + S.ref.mo (i + j) 0 (y - S.ref.o (i + j)))) = …
    rfl
  rw [rb_refPost, S.g_eq]
  --> ⊢ S.ref.G 0 y - S.o (i + j) ∊ rb_post q j (rb_share ((fun i => rb_mul (rb_fineOdds q i k m) (rb_div (rb_add rb_c1 (rb_mom q (1 - i) k 0)) (rb_add rb_c1 (rb_mom q i k 0)))) 0) ((fun i => rb_mul (rb_fineOdds q i k m) (rb_div (rb_add rb_c1 (rb_mom q (1 - i) k 0)) (rb_add rb_c1 (rb_mom q i k 0)))) 1)) (rb_centre q (rb_mom q 0 k 0) (rb_mom q 0 k 1)) (rb_centre (q + 1) (rb_mom q 1 k 0) (rb_mom q 1 k 1))
  exact h.link.ref.post hj (h.loc (by simp)).2 (hG 0 two_pos) (hG 1 one_lt_two) (hD 0 two_pos) (hD 1 one_lt_two)

def par (a q : ℕ) : ℝ := hi (rb_decode (rb_code a q))

theorem Mem.par : par a q ∊ rb_par a q := by rw [rb_par]; /-> ⊢ Rb.par a q ∊ rb_high (rb_decode (rb_code a q)) -/ exact .high

end

end W.Rb

end

section -- Final.L.Rb.Kern


/-! The Hessian's kernel on a link, and the springs that it gives. Owner: helper3. -/

namespace W.Rb

open Numerics Set intervalIntegral
open Finset (range)

noncomputable section
seal rb_add rb_sub rb_mul rb_hull rb_meet rb_sq rb_inv rb_neg rb_mag rb_high rb_low rb_pos rb_ex

variable {I : Inst} {S : Sit I} {i j q k l m p a b A B C U V : ℕ} {c u v x y z θ : ℝ}

/-- `θ` is in the `l`-th eighth of the path. -/
structure Step (l : ℕ) (θ : ℝ) : Prop where
  unit : θ ∈ Icc 0 1
  mem : θ ∊ rb_frac 8 l

theorem Row.shift (h : Row S j q) (hθ : Step l θ) (x : ℝ) : θ * S.η j x ∊ rb_shift q l := by
  rw [rb_shift]; /-> ⊢ θ * S.η j x ∊ rb_mul (rb_frac 8 l) (rb_pm (rb_val 9 q)) -/ exact hθ.mem.mul (Mem.val.abs_le (h.r ▸ S.η_le h.lt x))

theorem Row.spread (h : Row S j q) (hθ : Step l θ) (x : ℝ) : S.u θ j x - S.o j ∊ rb_spread q l := by
  rw [rb_spread, u_sub]; /-> ⊢ S.b j x + θ * S.η j x ∊ rb_add (rb_band q) (rb_shift q l) -/ exact (h.band x).add (h.shift hθ x)

theorem Mem.momAll (h : Cell S i q k y) (hj : j < 2) : S.mo (i + j) a (y - S.o (i + j)) ∊ rb_momAll q j k a := by rw [rb_momAll]; /-> ⊢ S.mo (i + j) a (y - S.o (i + j)) ∊ rb_meanAll (q + j) a (rb_Z q j k) (rb_mom q j k a) -/ iv

theorem Mem.pathD (h : Cell S i q k y) (hθ : Step l θ) (hj : j < 2) : S.d θ y (i + j) ∊ rb_pathD q l j k := by
  have row := Row.auto h.link hj
  --> row : Row S (i + j) (q + j)
  rw [rb_pathD]; /-> ⊢ S.d θ y (i + j) ∊ rb_mul (rb_add rb_c1 (rb_momAll q j k 0)) (rb_rho (rb_sub (rb_Z q j k) (rb_band (q + j))) (rb_shift (q + j) l)) -/ exact row.pathD (.Z h hj) (by rw [row.d_eq]; iv) (row.shift hθ)

theorem Mem.pathG (h : Cell S i q k y) (hθ : Step l θ) (hj : j < 2) : S.Gj θ y (i + j) - S.o (i + j) ∊ rb_pathG q l j k := by
  have row := Row.auto h.link hj
  --> row : Row S (i + j) (q + j)
  rw [rb_pathG]; split_ifs; /-> h✝ : rb_hint 3 q = 0  ⊢ S.Gj θ y (i + j) - S.o (i + j) ∊ 9007199254740992000 -/ exacts [mem_top, row.drifted (.Z h hj) (by iv) (row.shift hθ)]

theorem Mem.pathPost (h : Cell S i q k y) (hθ : Step l θ) : S.G θ y - S.o i ∊ rb_pathPost q l k := by
  rw [rb_pathPost]; refine h.link.post (j := 0) two_pos (h.loc hθ.unit).1 ?_ ?_ ?_ ?_
  --> ⊢ S.Gj θ y i - S.o i ∊ rb_pathG q l 0 k
  · iv
  --> ⊢ S.Gj θ y (i + 1) - S.o (i + 1) ∊ rb_pathG q l 1 k
  · iv
  --> ⊢ S.Dj θ y (i + (1 - 0)) / S.Dj θ y (i + 0) ∊ (fun i => rb_mul (rb_odds q i (rb_cellY q k)) (rb_div (rb_mul (rb_growth (q + (1 - i))) (rb_pathD q l (1 - i) k)) (rb_mul (rb_growth (q + i)) (rb_pathD q l i k)))) 0
  all_goals rw [h.link.ratio (by decide)]; iv

theorem Link.pathW (h : Link S i q) (hθ : Step l θ) (ha : a < 2) (hb : b < 2) (hk : k < 96) :
    (∫ y in S.ys i q k..S.ys i q (k + 1), phi (y - S.o (i + a)) * (phi (y - S.o (i + b)) * S.m (i + b) / S.D θ y)) ∊ rb_pathW q l a b k := by
  obtain ⟨c, hc, e⟩ := mem_riemann (rb_wtSum.eq_1 q l a b k (rb_div (rb_growth (q + (1 - b))) (rb_growth (q + b)))) 8 (by decide)
    (S.ys i q k) (S.ys i q (k + 1)) (fun y => phi (y - S.o (i + a)) * (phi (y - S.o (i + b)) * S.m (i + b) / S.D θ y)) (by fun_prop)
    fun m _ t ht hy => by
      --> m : ℕ;  x✝ : m < 8;  t : ℝ;  ht : t ∈ Icc (↑m) (↑m + 1)
      --> hy : S.ys i q k + (S.ys i q (k + 1) - S.ys i q k) * (t / ↑8) ∈ uIcc (S.ys i q k) (S.ys i q (k + 1))
      --> ⊢ phi (S.ys i q k + (S.ys i q (k + 1) - S.ys i q k) * (t / ↑8) - S.o (i + a)) * (phi (S.ys i q k + (S.ys i q (k + 1) - S.ys i q k) * (t / ↑8) - S.o (i + b)) * S.m (i + b) / S.D θ (S.ys i q k + (S.ys i q (k + 1) - S.ys i q k) * (t / ↑8))) ∊ rb_mul (rb_finePhi q a k (m + 1 - 1)) (rb_weight (rb_fineOdds q b k (m + 1 - 1)) (rb_div (rb_growth (q + (1 - b))) (rb_growth (q + b))) (rb_pathD q l b k) (rb_pathD q l (1 - b) k))
      have hc := h.cell hk hy
      --> hc : Cell S i q k (S.ys i q k + (S.ys i q (k + 1) - S.ys i q k) * (t / ↑8))
      rw [Nat.add_sub_cancel]; /-> ⊢ … ∊ rb_mul (rb_finePhi q a k m) (rb_weight (rb_fineOdds q b k m) … (rb_pathD q l b k) (rb_pathD q l (1 - b) k)) -/ iv (h.weight hb (hc.loc hθ.unit).1)
  --> c : ℝ;  hc : c ∊ rb_wtSum q l a b k (rb_div (rb_growth (q + (1 - b))) (rb_growth (q + b))) 8
  --> e : ∫ (t : ℝ) in S.ys i q k..S.ys i q (k + 1), phi (t - S.o (i + a)) * (phi (t - S.o (i + b)) * S.m (i + b) / S.D θ t) = (S.ys i q (k + 1) - S.ys i q k) / ↑8 * c
  rw [rb_pathW, e]; /-> ⊢ (S.ys i q (k + 1) - S.ys i q k) / ↑8 * c ∊ rb_mul (rb_step q k) (rb_wtSum q l a b k (rb_div (rb_growth (q + (1 - b))) (rb_growth (q + b))) 8) -/ iv

theorem Row.scatter (h : Row S j q) (hθ : Step l θ) (y : ℝ) :
    ∃ v, S.part θ y 0 (fun u => (u - v) ^ 2) j / S.Dj θ y j ∊ rb_scatter (rb_spread q l) :=
  ⟨S.o j + 1 / 2 * (lo (rb_spread q l) + hi (rb_spread q l)), h.post' (by fun_prop) fun x => by rw [rb_scatter, ← sub_sub]; /-> ⊢ (S.u θ j x - S.o j - 1 / 2 * (lo (rb_spread q l) + hi (rb_spread q l))) ^ 2 ∊ rb_sq (rb_sub (rb_spread q l) (rb_mul rb_c1_2 (rb_add (rb_low (rb_spread q l)) (rb_high (rb_spread q l))))) -/ iv (h.spread hθ x)⟩

theorem mem_slack (hx : x ∊ a) (hy : y ∊ b) (h0 : 0 ≤ v) (h : v + y ≤ x) : v + y ∊ rb_slack a b := by
  rw [← sub_nonneg] at h
  --> h : 0 ≤ x - (v + y)
  rw [rb_slack]; iv (Mem.c0.uIcc (hx.sub hy) (Icc_subset_uIcc ⟨h, sub_le_sub_left (le_add_of_nonneg_left h0) _⟩))
  --> ⊢ v + y = x - |x - (v + y)|
  rw [abs_of_nonneg h, sub_sub_cancel]

theorem Cell.pathV (h : Cell S i q k y) (hθ : Step l θ) : ∃ s, ∀ e x,
    x ∊ (if e = 0 then rb_low (rb_pathPost q l k) else rb_high (rb_pathPost q l k)) →
    2 * (S.V θ y - (x - (S.G θ y - S.o i)) * (x + s)) ∊ rb_pathV q l k e := by
  have g0 : S.Gj θ y i - S.o i ∊ rb_pathG q l 0 k := by iv
  have g1 : S.Gj θ y (i + 1) - S.o i ∊ rb_add (rb_pathG q l 1 k) (rb_ball 6 q) := by iv; /-> ⊢ S.Gj θ y (i + 1) - S.o i = S.Gj θ y (i + 1) - S.o (i + 1) + (S.o (i + 1) - S.o i) -/ ring
  obtain ⟨a, ha, a_le⟩ := Mem.low_le (min_rec' (· ∊ _) g0.left g1.right)
  --> a : ℝ;  ha : a ∊ rb_low (rb_hull (rb_pathG q l 0 k) (rb_add (rb_pathG q l 1 k) (rb_ball 6 q)))
  --> a_le : a ≤ min (S.Gj θ y i - S.o i) (S.Gj θ y (i + 1) - S.o i)
  obtain ⟨b, hb, le_b⟩ := (g0.hull g1).le_high
  --> b : ℝ;  hb : b ∊ rb_high (rb_hull (rb_pathG q l 0 k) (rb_add (rb_pathG q l 1 k) (rb_ball 6 q)))
  --> le_b : max (S.Gj θ y i - S.o i) (S.Gj θ y (i + 1) - S.o i) ≤ b
  simp only [le_min_iff, max_le_iff, le_sub_iff_add_le, sub_le_iff_le_add] at a_le le_b
  --> a_le : a + S.o i ≤ S.Gj θ y i ∧ a + S.o i ≤ S.Gj θ y (i + 1)
  --> le_b : S.Gj θ y i ≤ b + S.o i ∧ S.Gj θ y (i + 1) ≤ b + S.o i
  obtain ⟨_, w0⟩ := h.link.row.scatter hθ y
  --> w0 : S.part θ y 0 (fun u => (u - w✝) ^ 2) i / S.Dj θ y i ∊ rb_scatter (rb_spread q l)
  obtain ⟨_, w1⟩ := (h.link.row.add 1 h.link.lt).scatter hθ y
  --> w0 : S.part θ y 0 (fun u => (u - w✝¹) ^ 2) i / S.Dj θ y i ∊ rb_scatter (rb_spread q l)
  --> w1 : S.part θ y 0 (fun u => (u - w✝) ^ 2) (i + 1) / S.Dj θ y (i + 1) ∊ rb_scatter (rb_spread (q + 1) l)
  have L := (h.loc hθ.unit).1
  --> L : S.Local i θ y
  have e (k) (hk : k ≤ 2) : |S.eps i θ y k| ≤ 1 / 5000 := (L.le k hk).trans (by norm_num)
  have hg := Mem.pathPost h hθ
  --> hg : S.G θ y - S.o i ∊ rb_pathPost q l k
  have hp := (ha.sub hg).mul (hb.sub hg)
  --> hp : (a - (S.G θ y - S.o i)) * (b - (S.G θ y - S.o i)) ∊ rb_mul (rb_sub (rb_low (rb_hull (rb_pathG q l 0 k) (rb_add (rb_pathG q l 1 k) (rb_ball 6 q)))) (rb_pathPost q l k)) (rb_sub (rb_high (rb_hull (rb_pathG q l 0 k) (rb_add (rb_pathG q l 1 k) (rb_ball 6 q)))) (rb_pathPost q l k))
  have := mem_slack (v := S.V θ y) ((((w0.hull w1).add (mem_err (e 2 le_rfl))).add ((mem_err ((abs_neg _).trans_le (e 1 one_le_two))).mul
    ((ha.add hb).sub (.mul .c2 hg)))).add ((mem_err (e 0 zero_le_two)).mul hp)) hp
    (div_nonneg (Finset.sum_nonneg fun j hj => S.part_nonneg (Finset.mem_range.1 hj) fun _ => sq_nonneg _) (S.D_pos θ y).le)
    (by linear_combination L.var ⟨a_le.1, le_b.1⟩ ⟨a_le.2, le_b.2⟩ (le_max_left _ _) (le_max_right _ _))
  exact ⟨S.G θ y - S.o i - a - b, fun e x hx => by rw [rb_pathV, rb_variance]; iv; /-> e : ℕ;  x : ℝ;  hx : x ∊ if e = 0 then rb_low (rb_pathPost q l k) else rb_high (rb_pathPost q l k)  ⊢ 2 * (S.V θ y - (x - (S.G θ y - S.o i)) * (x + (S.G θ y - S.o i - a - b))) = 2 * (S.V θ y + (a - (S.G θ y - S.o i)) * (b - (S.G θ y - S.o i)) - (a - x) * (b - x)) -/ ring⟩

theorem Cell.poly (h : Cell S i q k y) (hθ : Step l θ) (hu : u - S.o i ∊ U) (hv : v - S.o i ∊ V) (hc : c ∊ C) (h0 : a = b → c = 0) :
    S.poly θ c u v y ∊ rb_poly q l a b k U V C := by
  rw [rb_poly, Stair.poly, nn, nn]; split_ifs with e
  --> e : a = b
  --> ⊢ (1 + (y - u) * (u - S.G θ y)) * (1 + (y - v) * (v - S.G θ y)) + c * ((u - S.G θ y - (y - v)) * (u + v - 2 * S.G θ y) - 2 * S.V θ y) ∊ rb_same (rb_add rb_c1 (rb_mul (rb_sub (rb_cellY q k) U) (rb_sub U (rb_pathPost q l k)))) (rb_add rb_c1 (rb_mul (rb_sub (rb_cellY q k) V) (rb_sub V (rb_pathPost q l k)))) (rb_mul (rb_sub U V) (rb_sub (rb_sub U (rb_pathPost q l k)) (rb_sub (rb_cellY q k) V)))
  · rw [rb_same, h0 e]; /-> ⊢ … + 0 * … ∊ rb_meet (rb_mul … …) (rb_mul rb_c1_4 (rb_sub (rb_sq (rb_add (rb_add rb_c1 (rb_mul (rb_sub (rb_cellY q k) U) (rb_sub U (rb_pathPost q l k)))) (rb_add rb_c1 (rb_mul (rb_sub (rb_cellY q k) V) (rb_sub V (rb_pathPost q l k)))))) (rb_sq …))) -/ refine mem_meet ?_ ?_ <;> iv <;> ring
  --> e : ¬a = b
  --> ⊢ (1 + (y - u) * (u - S.G θ y)) * (1 + (y - v) * (v - S.G θ y)) + c * ((u - S.G θ y - (y - v)) * (u + v - 2 * S.G θ y) - 2 * S.V θ y) ∊ rb_cross (rb_sub (rb_cellY q k) U) (rb_sub (rb_cellY q k) V) U V C (rb_low (rb_pathPost q l k)) (rb_high (rb_pathPost q l k)) (rb_pathV q l k 0) (rb_pathV q l k 1)
  obtain ⟨s, hs⟩ := h.pathV hθ
  --> s : ℝ
  --> hs : ∀ (e : ℕ) (x : ℝ), (x ∊ if e = 0 then rb_low (rb_pathPost q l k) else rb_high (rb_pathPost q l k)) → 2 * (S.V θ y - (x - (S.G θ y - S.o i)) * (x + s)) ∊ rb_pathV q l k e
  obtain ⟨x, hx, h1⟩ := (Mem.pathPost h hθ).low_le
  --> x : ℝ;  hx : x ∊ rb_low (rb_pathPost q l k);  h1 : x ≤ S.G θ y - S.o i
  obtain ⟨z, hz, h2⟩ := (Mem.pathPost h hθ).le_high
  --> z : ℝ;  hz : z ∊ rb_high (rb_pathPost q l k);  h2 : S.G θ y - S.o i ≤ z
  obtain ⟨t, ht, e⟩ := exists_lerp (Icc_subset_uIcc ⟨h1, h2⟩)
  --> t : ℝ;  ht : t ∈ Icc 0 1;  e : x + t * (z - x) = S.G θ y - S.o i
  have {x y a b} (hx : x ∊ a) (hy : y ∊ b) : x + t * (y - x) ∊ rb_hull a b := (connected _).convex.add_smul_sub_mem hx.left hy.right ht
  have : 4 * t * (1 - t) * (z - x) ^ 2 ∊ _ := Mem.c0.uIcc (hz.sub hx).sq
    (Icc_subset_uIcc ⟨by positivity [ht.1, sub_nonneg.2 ht.2], by linear_combination sq_nonneg ((2 * t - 1) * (z - x))⟩)
  --> this : 4 * t * (1 - t) * (z - x) ^ 2 ∊ rb_hull rb_c0 (rb_sq (rb_sub (rb_high (rb_pathPost q l k)) (rb_low (rb_pathPost q l k))))
  rw [rb_cross, rb_crossAt, rb_crossAt]; iv (hs 0 x hx) (hs 1 z hz)
  rw [eq_add_of_sub_eq e.symm]; ring

theorem Link.kernSum (h : Link S i q) (hθ : Step l θ) (ha : a < 2) (hb : b < 2) (hu : u - S.o (i + a) ∊ A) (hv : v - S.o (i + b) ∊ B)
    (hc : c ∊ C) (h0 : a = b → c = 0) : S.m (i + b) * S.K θ (S.border i) (S.border (i + 1)) c u v ∊
      rb_kernSum q l a b A B (rb_add A (rb_off q a)) (rb_add B (rb_off q b)) C 96 := by
  rw [Stair.K, ← integral_const_mul, int_link (by fun_prop) q]
  --> ⊢ ∑ k ∈ Finset.range 96, ∫ (y : ℝ) in S.ys i q k..S.ys i q (k + 1), S.m (i + b) * (phi (y - u) * phi (y - v) / S.D θ y * S.poly θ c u v y) ∊ …
  refine mem_fold (rb_kernSum.eq_1 q l a b A B _ _ C) fun k hk => ?_
  --> k : ℕ;  hk : k < 96
  --> ⊢ … ∊ rb_mul (rb_pathW q l a b (k + 1 - 1)) (rb_mul (rb_mul (rb_rho (rb_Z q a (k + 1 - 1)) A) (rb_rho (rb_Z q b (k + 1 - 1)) B)) (rb_poly q l a b (k + 1 - 1) (rb_add A (rb_off q a)) (rb_add B (rb_off q b)) C))
  obtain ⟨x, hx, e⟩ := exists_mean (w := fun y => phi (y - S.o (i + a)) * (phi (y - S.o (i + b)) * S.m (i + b) / S.D θ y))
    (connected _) (by fun_prop) (by fun_prop) (fun y => by positivity [S.D_pos θ y, S.m_pos _ (Row.auto h hb).lt]) fun y hy =>
    (((Mem.Z (h.cell hk hy) ha).rho hu).mul ((Mem.Z (h.cell hk hy) hb).rho hv)).mul ((h.cell hk hy).poly hθ
      (sub_add_sub_cancel u _ _ ▸ hu.add (.off h ha)) (sub_add_sub_cancel v _ _ ▸ hv.add (.off h hb)) hc h0)
  --> x : ℝ
  --> hx : x ∈ {x | x ∊ rb_mul (rb_mul (rb_rho (rb_Z q a k) A) (rb_rho (rb_Z q b k) B)) (rb_poly q l a b k (rb_add A (rb_off q a)) (rb_add B (rb_off q b)) C)}
  --> e : ∫ (x : ℝ) in S.ys i q k..S.ys i q (k + 1), phi (x - S.o (i + a)) * (phi (x - S.o (i + b)) * S.m (i + b) / S.D θ x) * (rho (x - S.o (i + a)) (u - S.o (i + a)) * rho (x - S.o (i + b)) (v - S.o (i + b)) * S.poly θ c u v x) = (∫ (x : ℝ) in S.ys i q k..S.ys i q (k + 1), phi (x - S.o (i + a)) * (phi (x - S.o (i + b)) * S.m (i + b) / S.D θ x)) * x
  refine mem_of_eq _ ((h.pathW hθ ha hb hk).mul hx) ((integral_congr fun y _ => ?_).trans e)
  --> y : ℝ;  x✝ : y ∈ uIcc (S.ys i q k) (S.ys i q (k + 1))
  --> ⊢ … = phi (y - S.o (i + a)) * (phi (y - S.o (i + b)) * S.m (i + b) / S.D θ y) * (rho (y - S.o (i + a)) (u - S.o (i + a)) * rho (y - S.o (i + b)) (v - S.o (i + b)) * S.poly θ c u v y)
  rw [phi_eq_rho y u (S.o (i + a)), phi_eq_rho y v (S.o (i + b))]; /-> ⊢ S.m (i + b) * (phi (y - S.o (i + a)) * … * (phi (y - S.o (i + b)) * …) / S.D θ y * S.poly θ c u v y) = phi (y - S.o (i + a)) * (phi (y - S.o (i + b)) * S.m (i + b) / S.D θ y) * (rho (y - S.o (i + a)) (u - S.o (i + a)) * rho (y - S.o (i + b)) (v - S.o (i + b)) * S.poly θ c u v y) -/ ring

theorem Link.kern (h : Link S i q) (hθ : Step l θ) (ha : a < 2) (hb : b < 2) (hu : u - S.o (i + a) ∊ A) (hv : v - S.o (i + b) ∊ B) :
    ∃ x, x ∊ rb_kern q l a b A B ∧ x ≤ S.m (i + b) * S.K θ (S.border i) (S.border (i + 1)) 0 u v := by
  rw [rb_kern]; split_ifs with e hp
  --> e : a = b
  --> ⊢ ∃ x, x ∊ rb_kernSum q l a b A B (rb_add A (rb_off q a)) (rb_add B (rb_off q b)) rb_c0 96 ∧ …
  · exact ⟨_, h.kernSum hθ ha hb hu hv .c0 fun _ => rfl, le_rfl⟩
  --> e : ¬a = b
  --> hp : rb_pos (rb_sub (rb_add (rb_add A (rb_off q a)) (rb_add B (rb_off q b))) (rb_mul rb_c2 (rb_pathPost q l 0))) = 1 ∧ rb_pos (rb_sub (rb_mul rb_c2 (rb_pathPost q l 95)) (rb_add (rb_add A (rb_off q a)) (rb_add B (rb_off q b)))) = 1
  --> ⊢ ∃ x, x ∊ rb_kernSum q l a b A B (rb_add A (rb_off q a)) (rb_add B (rb_off q b)) (rb_mag (rb_high (rb_gauge q (rb_add A (rb_off q a)) (rb_add B (rb_off q b))))) 96 ∧ …
  · have huv := (hu.add (.off h ha)).add (hv.add (.off h hb))
    --> huv : u - S.o (i + a) + (S.o (i + a) - S.o i) + (v - S.o (i + b) + (S.o (i + b) - S.o i)) ∊ rb_add (rb_add A (rb_off q a)) (rb_add B (rb_off q b))
    have h0 : Cell S i q 0 (S.border i) := h.cell (by decide) left_mem_uIcc
    have h1 : Cell S i q 95 (S.border (i + 1)) := h.cell (by decide) right_mem_uIcc
    exact ⟨_, h.kernSum hθ ha hb hu hv (.mag .high) (absurd · e), mul_le_mul_of_nonneg_left (S.K_le
      (mul_nonneg (abs_nonneg _) (by linear_combination (Mem.c2.mul (.pathPost h0 hθ)).lt huv hp.1))
      (mul_nonpos_of_nonneg_of_nonpos (abs_nonneg _) (by linear_combination huv.lt (Mem.c2.mul (.pathPost h1 hθ)) hp.2)))
      (S.m_pos _ (Row.auto h hb).lt).le⟩
  --> e : ¬a = b
  --> hp : ¬(rb_pos (rb_sub (rb_add (rb_add A (rb_off q a)) (rb_add B (rb_off q b))) (rb_mul rb_c2 (rb_pathPost q l 0))) = 1 ∧ rb_pos (rb_sub (rb_mul rb_c2 (rb_pathPost q l 95)) (rb_add (rb_add A (rb_off q a)) (rb_add B (rb_off q b)))) = 1)
  --> ⊢ ∃ x, x ∊ 9007199254740992000 ∧ x ≤ S.m (i + b) * S.K θ (S.border i) (S.border (i + 1)) 0 u v
  · exact ⟨_, mem_top, le_rfl⟩

def fit (q l p a : ℕ) : ℝ := par (18 + 32 * p + 8 * a + l) q

theorem Mem.fit : fit q l p a ∊ rb_fit q l p a := by rw [rb_fit]; /-> ⊢ Rb.fit q l p a ∊ rb_par (18 + 32 * p + 8 * a + l) q -/ exact .par

theorem cover {f d : ℕ} (h : rb_cover q l p a b f d A B = 1) (hu : u ∊ A) (hv : v ∊ B) :
    ∃ A B, u ∊ A ∧ v ∊ B ∧ rb_pos (rb_sub (rb_excess q l p a b A B) f) = 1 := by
  induction d generalizing A B with
  --> h : rb_cover q l p a b f 0 A B = 1
  | zero => rw [rb_cover, if_pos rfl] at h; /-> h : 0 = 1 -/ cases h
  | succ d ih =>
    --> ih : ∀ {A B : ℕ}, rb_cover q l p a b f d A B = 1 → u ∊ A → v ∊ B → ∃ A B, u ∊ A ∧ v ∊ B ∧ rb_pos (rb_sub (rb_excess q l p a b A B) f) = 1
    --> h : rb_cover q l p a b f (d + 1) A B = 1
    rw [rb_cover, if_neg d.succ_ne_zero] at h; split_ifs at h with hp
    --> hp : rb_pos (rb_sub (rb_excess q l p a b A B) f) = 1;  h : 1 = 1
    · exact ⟨A, B, hu, hv, hp⟩
    --> hp : ¬rb_pos (rb_sub (rb_excess q l p a b A B) f) = 1
    --> h : ∏ m ∈ Finset.range 2, ∏ n ∈ Finset.range 2, rb_cover q l p a b f (d + 1 - 1) (rb_piece A 1 m) (rb_piece B 1 n) = 1
    obtain ⟨m, hm, hu⟩ := hu.exists_piece 1
    --> m : ℕ;  hm : m ≤ 1;  hu : u ∊ rb_piece A 1 m
    obtain ⟨n, hn, hv⟩ := hv.exists_piece 1
    --> n : ℕ;  hn : n ≤ 1;  hv : v ∊ rb_piece B 1 n
    simp only [Finset.prod_eq_one_iff, Finset.mem_range_succ_iff] at h
    --> h : ∀ i ≤ 1, ∀ i_1 ≤ 1, rb_cover q l p a b f (d + 1 - 1) (rb_piece A 1 i) (rb_piece B 1 i_1) = 1
    exact ih (h m hm n hn) hu hv

theorem Link.pair (h : Link S i q) (hθ : Step l θ) (ha : a < 2) (hb : b < 2) (H : rb_pairOK q l p a b = 1) :
    S.m (i + a) * ((|fit q l p 1| - fit q l p 0) * (S.ξ (i + a) - S.ξ (i + b)) ^ 2 -
      fit q l p 0 * (S.var (i + a) / S.m (i + a) + S.var (i + b) / S.m (i + b))) ≤
    ∫ y in S.border i..S.border (i + 1), S.pair θ y (i + a) (i + b) := by
  have r0 := Row.auto h ha
  --> r0 : Row S (i + a) (q + a)
  have r1 := Row.auto h hb
  --> r1 : Row S (i + b) (q + b)
  refine S.pair_ge (w := fun x => rho (fit q l p 2) (S.b (i + a) x)) (w' := fun x => rho (fit q l p 3) (S.b (i + b) x)) r0.lt r1.lt
    (by fun_prop) (by fun_prop) (fun _ => rho_pos _ _) (fun _ => rho_pos _ _) (abs_nonneg _) fun x z => ?_
  --> x z : ℝ
  --> ⊢ ((|fit q l p 1| * S.avg (i + a) fun x => rho (fit q l p 2) (S.b (i + a) x)) * S.avg (i + b) fun x => rho (fit q l p 3) (S.b (i + b) x)) ≤ (S.m (i + b) * S.K θ (S.border i) (S.border (i + 1)) 0 (S.u θ (i + a) x) (S.u θ (i + b) z) + fit q l p 0) * rho (fit q l p 2) (S.b (i + a) x) * rho (fit q l p 3) (S.b (i + b) z)
  rw [rb_pairOK] at H
  --> H : rb_cover q l p a b (rb_mul (rb_mul (rb_mag (rb_fit q l p 1)) (rb_laplace (q + a) (rb_fit q l p 2))) (rb_laplace (q + b) (rb_fit q l p 3))) 10 (rb_spread (q + a) l) (rb_spread (q + b) l) = 1
  obtain ⟨A, B, hu, hv, H⟩ := cover H (r0.spread hθ x) (r1.spread hθ z)
  --> A B : ℕ;  hu : S.u θ (i + a) x - S.o (i + a) ∊ A;  hv : S.u θ (i + b) z - S.o (i + b) ∊ B
  --> H : rb_pos (rb_sub (rb_excess q l p a b A B) …) = 1
  obtain ⟨K, hK, le⟩ := h.kern hθ ha hb hu hv
  --> K : ℝ;  hK : K ∊ rb_kern q l a b A B
  --> le : K ≤ S.m (i + b) * S.K θ (S.border i) (S.border (i + 1)) 0 (S.u θ (i + a) x) (S.u θ (i + b) z)
  have key {j q x A} (h : Row S j q) (hu : S.u θ j x - S.o j ∊ A) : S.b j x ∊ rb_meet (rb_sub A (rb_shift q l)) (rb_band q) :=
    mem_meet (by iv (h.shift hθ x); rw [u_sub, add_sub_cancel_right]) (h.band x)
  rw [rb_excess] at H
  --> H : rb_pos (rb_sub (rb_mul (rb_mul (rb_add (rb_kern q l a b A B) (rb_fit q l p 0)) (rb_rho (rb_fit q l p 2) (rb_meet (rb_sub A (rb_shift (q + a) l)) (rb_band (q + a))))) (rb_rho (rb_fit q l p 3) (rb_meet (rb_sub B (rb_shift (q + b) l)) (rb_band (q + b))))) …) = 1
  refine (((Mem.fit.mag.mul (.laplace r0 .fit)).mul (.laplace r1 .fit)).lt
    (((hK.add .fit).mul (.rho .fit (key r0 hu))).mul (.rho .fit (key r1 hv))) H).le.trans ?_
  --> ⊢ (K + fit q l p 0) * rho (fit q l p 2) (S.b (i + a) x) * rho (fit q l p 3) (S.b (i + b) z) ≤ …
  gcongr <;> exact (rho_pos _ _).le

/-- The Hessian's lower bound, from the constants for the two branches with themselves, and with each other. -/
def Sit.spring (S : Sit I) (i q : ℕ) (a b Λ F : ℝ) : ℝ :=
  S.m (i + rb_side q 2 0) * ((F - Λ) * (S.ξ i - S.ξ (i + 1)) ^ 2 - Λ * (S.var i / S.m i + S.var (i + 1) / S.m (i + 1)))
    - a * S.var i - b * S.var (i + 1)

theorem side_cases (q : ℕ) : rb_side q 2 0 = 0 ∧ rb_side q 2 1 = 1 ∨ rb_side q 2 0 = 1 ∧ rb_side q 2 1 = 0 := by
  simp only [rb_side, lt_irrefl, if_false]; /-> ⊢ (rb_hint 1 q + 0) % 2 = 0 ∧ (rb_hint 1 q + 1) % 2 = 1 ∨ (rb_hint 1 q + 0) % 2 = 1 ∧ (rb_hint 1 q + 1) % 2 = 0 -/ omega

theorem Link.spring (h : Link S i q) (hθ : Step l θ) (H : ∀ p < 3, rb_pairOK q l p (rb_side q p 0) (rb_side q p 1) = 1) :
    S.spring i q (fit q l 0 0) (fit q l 1 0) (fit q l 2 0) |fit q l 2 1| ≤ ∫ y in S.border i..S.border (i + 1), S.Qn i θ y := by
  have h0 := h.pair (a := 0) (b := 0) hθ two_pos two_pos (H 0 (by decide))
  --> h0 : S.m (i + 0) * ((|fit q l 0 1| - fit q l 0 0) * (S.ξ (i + 0) - S.ξ (i + 0)) ^ 2 - fit q l 0 0 * (S.var (i + 0) / S.m (i + 0) + S.var (i + 0) / S.m (i + 0))) ≤ ∫ (y : ℝ) in S.border i..S.border (i + 1), S.pair θ y (i + 0) (i + 0)
  have h1 := h.pair (a := 1) (b := 1) hθ one_lt_two one_lt_two (H 1 (by decide))
  --> h1 : S.m (i + 1) * ((|fit q l 1 1| - fit q l 1 0) * (S.ξ (i + 1) - S.ξ (i + 1)) ^ 2 - fit q l 1 0 * (S.var (i + 1) / S.m (i + 1) + S.var (i + 1) / S.m (i + 1))) ≤ ∫ (y : ℝ) in S.border i..S.border (i + 1), S.pair θ y (i + 1) (i + 1)
  have hs := side_cases q
  --> hs : rb_side q 2 0 = 0 ∧ rb_side q 2 1 = 1 ∨ rb_side q 2 0 = 1 ∧ rb_side q 2 1 = 0
  have h2 := h.pair hθ (by omega) (by omega) (H 2 (by decide))
  --> h2 : S.m (i + rb_side q 2 0) * ((|fit q l 2 1| - fit q l 2 0) * (S.ξ (i + rb_side q 2 0) - S.ξ (i + rb_side q 2 1)) ^ 2 - fit q l 2 0 * (S.var (i + rb_side q 2 0) / S.m (i + rb_side q 2 0) + S.var (i + rb_side q 2 1) / S.m (i + rb_side q 2 1))) ≤ ∫ (y : ℝ) in S.border i..S.border (i + 1), S.pair θ y (i + rb_side q 2 0) (i + rb_side q 2 1)
  rw [S.int_Qn, Sit.spring]
  --> ⊢ S.m (i + rb_side q 2 0) * ((|fit q l 2 1| - fit q l 2 0) * (S.ξ i - S.ξ (i + 1)) ^ 2 - fit q l 2 0 * (S.var i / S.m i + S.var (i + 1) / S.m (i + 1))) - fit q l 0 0 * S.var i - fit q l 1 0 * S.var (i + 1) ≤ ((∫ (y : ℝ) in S.border i..S.border (i + 1), S.pair θ y i i) + ∫ (y : ℝ) in S.border i..S.border (i + 1), S.pair θ y (i + 1) (i + 1)) / 2 + ∫ (y : ℝ) in S.border i..S.border (i + 1), S.pair θ y i (i + 1)
  rcases hs with e | e <;> simp only [e, add_zero, S.pair_comm (j := i + 1) (k := i)] at h0 h2 ⊢ <;>
    linear_combination (h0 + h1) / 2 + h2 + fit q l 0 0 * mul_div_cancel₀ (S.var i) (S.m_pos i h.row.lt).ne' +
      fit q l 1 0 * mul_div_cancel₀ (S.var (i + 1)) (S.m_pos _ h.lt).ne'

end

end W.Rb

end

section -- Final.L.Rb.Case


/-! The quadratic forms of a link and of a branch. Owner: helper3. -/

namespace W.Rb

open Numerics Set intervalIntegral
open Finset (range)

noncomputable section
seal rb_add rb_sub rb_mul rb_hull rb_meet rb_sq rb_inv rb_neg rb_mag rb_high rb_low rb_pos rb_ex

variable {I : Inst} {S : Sit I} {i j q e k m a b r s s0 s1 s2 G Z N : ℕ} {g t x y z : ℝ}

def Sit.v (S : Sit I) (j : ℕ) : ℝ := √(S.var j / S.ref.m j)

theorem Row.var (h : Row S j q) : S.var j = S.ref.m j * S.v j ^ 2 := by
  have := S.ref.m_pos j h.lt
  --> this : 0 < S.ref.m j
  rw [Sit.v, Real.sq_sqrt, mul_div_cancel₀ _ this.ne']; /-> ⊢ 0 ≤ S.var j / S.ref.m j -/ exact div_nonneg (E_nonneg (S.lt h.lt).le fun _ => sq_nonneg _) this.le

theorem Mem.exists_root (hy : y ∊ a) (h0 : 0 ≤ y) (h : x ^ 2 ≤ y * t ^ 2) : ∃ c, c ∊ rb_root a ∧ c * t = x :=
  ⟨x / t, mem_root hy (by rw [div_pow]; exact div_le_of_le_mul₀ (sq_nonneg t) h0 h), div_mul_cancel_of_imp fun e => by simpa [e] using h⟩

theorem Row.cov {L : ℝ → ℝ} (h : Row S j q) (hL : Continuous L) (H : ∀ x, L x ∊ a) (hb : S.mo j 3 z / (S.m j / S.ref.m j) ∊ b) :
    ∃ c, c ∊ rb_mul a (rb_root b) ∧ c * S.v j = S.avg j fun x => (S.η j x - S.ξ j) * (S.b j x * L x) := by
  have le := (S.lt h.lt).le
  --> le : S.t j ≤ S.t (j + 1)
  have := hL.locB; have := S.m_pos j h.lt; have := S.ref.m_pos j h.lt
  --> this✝¹ : LocB L;  this✝ : 0 < S.m j;  this : 0 < S.ref.m j
  obtain ⟨x, -, hx⟩ := isCompact_Icc.exists_isMaxOn (nonempty_Icc.2 le) (hL.fun_pow 2).continuousOn
  --> x : ℝ;  hx : IsMaxOn (fun i => L i ^ 2) (Icc (S.t j) (S.t (j + 1))) x
  simp only [Sit.mo, obs, Nat.reduceEqDiff, if_false, Stair.avg] at hb
  --> hb : (E (S.t j) (S.t (j + 1)) fun x => S.b j x ^ 2) / S.m j / (S.m j / { n := S.n, t := S.R.T, U := S.U, η := S.η, n_pos := ⋯, lt := ⋯, U_cont := ⋯, η_locB := ⋯ }.m j) ∊ b
  refine (hb.exists_root (t := L x * S.v j) (by positivity [E_nonneg le fun x => sq_nonneg (S.b j x)]) ?_).elim fun c hc =>
    ⟨_, (H x).mul hc.1, .trans (by ring) hc.2⟩
  --> ⊢ (S.avg j …) ^ 2 ≤ (E (S.t j) (S.t (j + 1)) fun x => S.b j x ^ 2) / S.m j / (S.m j / { n := S.n, t := S.R.T, U := S.U, η := S.η, n_pos := ⋯, lt := ⋯, U_cont := ⋯, η_locB := ⋯ }.m j) * (L x * S.v j) ^ 2
  have : E[S.toStair, j] (fun t => (S.b j t * L t) ^ 2) ≤ E[S.toStair, j] (fun t => S.b j t ^ 2) * L x ^ 2 := by
    simp only [E_mul, mul_pow]; /-> ⊢ (E (S.t j) (S.t (j + 1)) fun t => S.b j t ^ 2 * L t ^ 2) ≤ E (S.t j) (S.t (j + 1)) fun x_1 => S.b j x_1 ^ 2 * L x ^ 2 -/ exact E_mono le fun t ht => mul_le_mul_of_nonneg_left (hx (Ioo_subset_Icc_self ht)) (sq_nonneg _)
  grw [Stair.avg, div_pow, E_sq_le le (by fun_prop) (by fun_prop), ← Stair.var, h.var, this]
  --> ⊢ S.ref.m j * S.v j ^ 2 * ((E (S.t j) (S.t (j + 1)) fun t => S.b j t ^ 2) * L x ^ 2) / S.m j ^ 2 ≤ …
  exact Eq.le (by field_simp)

theorem Row.micro (h : Row S j q) (hz : z ∊ Z) (hg : g ∊ G) : ∃ L : ℝ → ℝ, Continuous L ∧ (∀ x, L x ∊ rb_micro Z G (rb_band q)) ∧
    ∀ x, S.b j x * L x = rho z (S.b j x) * (1 + (z - S.b j x) * (S.b j x - g)) - (1 - z * g) := by
  have key {w a} (hw : Real.exp w ∊ a) : (∫ t in 0..1, Real.exp (w * t)) ∊ rb_hull rb_c1 a := by
    obtain ⟨c, hc, e⟩ := exists_mean' (F := fun t => Real.exp (w * t)) (connected _) (by fun_prop) fun t (ht : t ∈ uIcc 0 1) =>
      Mem.c1.uIcc hw (Real.exp_zero ▸ Real.exp_monotone.mapsTo_uIcc (by simpa [-uIcc_of_le] using mem_image_of_mem (w * ·) ht))
    --> c : ℝ;  hc : c ∈ {x | x ∊ rb_hull rb_c1 a};  e : ∫ (x : ℝ) in 0..1, Real.exp (w * x) = (1 - 0) * c
    rwa [e, sub_zero, one_mul]
  refine ⟨fun x => (z - 1 / 2 * S.b j x) * (∫ t in 0..1, Real.exp (S.b j x * (z - S.b j x / 2) * t)) *
    (1 + (z - S.b j x) * (S.b j x - g)) + z + g - S.b j x, by fun_prop, fun x => ?_, fun x => ?_⟩
  --> x : ℝ
  --> ⊢ (fun x => ((z - 1 / 2 * S.b j x) * ∫ (t : ℝ) in 0..1, Real.exp (S.b j x * (z - S.b j x / 2) * t)) * (1 + (z - S.b j x) * (S.b j x - g)) + z + g - S.b j x) x ∊ rb_micro Z G (rb_band q)
  · rw [rb_micro]; /-> ⊢ … ∊ rb_pm (rb_sub (rb_add (rb_add (rb_mul (rb_mul (rb_sub Z (rb_mul rb_c1_2 (rb_band q))) (rb_hull rb_c1 (rb_rho Z (rb_band q)))) (rb_add rb_c1 (rb_mul (rb_sub Z (rb_band q)) (rb_sub (rb_band q) G)))) Z) G) (rb_band q)) -/ exact mem_pm (by iv (h.band x) (key (hz.rho (h.band x)))) le_rfl
  --> x : ℝ
  --> ⊢ S.b j x * (fun x => ((z - 1 / 2 * S.b j x) * ∫ (t : ℝ) in 0..1, Real.exp (S.b j x * (z - S.b j x / 2) * t)) * (1 + (z - S.b j x) * (S.b j x - g)) + z + g - S.b j x) x = …
  · have := mul_integral_comp_mul_left (f := Real.exp) (a := 0) (b := 1) (c := S.b j x * (z - S.b j x / 2))
    --> this : S.b j x * (z - S.b j x / 2) * ∫ (x_1 : ℝ) in 0..1, Real.exp (S.b j x * (z - S.b j x / 2) * x_1) = ∫ (x : ℝ) in S.b j x * (z - S.b j x / 2) * 0..S.b j x * (z - S.b j x / 2) * 1, Real.exp x
    rw [int_deriv Real.hasDerivAt_exp locB_id.exp, mul_zero, mul_one, Real.exp_zero, ← rho] at this
    --> this : … = rho z (S.b j x) - 1
    linear_combination (1 + (z - S.b j x) * (S.b j x - g)) * this

theorem Row.reply {M : ℕ → ℕ} (h : Row S j q) (hz : y - S.o j ∊ Z) (hg : g - S.o j ∊ G) (hM : ∀ a, S.mo j a (y - S.o j) ∊ M a)
    (hr : S.m j / S.ref.m j ∊ r) : ∃ c d, c ∊ rb_macro Z G (M 0) (M 1) (M 2) ∧ d ∊ rb_mul (rb_micro Z G (rb_band q)) (rb_root (rb_div (M 3) r)) ∧
      S.part 0 y 1 (nn y g) j = phi (y - S.o j) * (S.m j * (c * S.ξ j + d * S.v j)) := by
  obtain ⟨L, hL, H, e⟩ := h.micro hz hg
  --> L : ℝ → ℝ;  hL : Continuous L;  H : ∀ (x : ℝ), L x ∊ rb_micro Z G (rb_band q)
  --> e : ∀ (x : ℝ), S.b j x * L x = rho (y - S.o j) (S.b j x) * (1 + (y - S.o j - S.b j x) * (S.b j x - (g - S.o j))) - (1 - (y - S.o j) * (g - S.o j))
  obtain ⟨d, hd, ed⟩ := h.cov hL H ((hM 3).div hr)
  --> d : ℝ;  hd : d ∊ rb_mul (rb_micro Z G (rb_band q)) (rb_root (rb_div (M 3) r))
  --> ed : d * S.v j = S.avg j fun x => (S.η j x - S.ξ j) * (S.b j x * L x)
  apply Exists.intro
  --> ⊢ ∃ d, ?w ∊ rb_macro Z G (M 0) (M 1) (M 2) ∧ … ∧ S.part 0 y 1 (nn y g) j = phi (y - S.o j) * (S.m j * (?w * S.ξ j + d * S.v j))
  refine ⟨d, by rw [rb_macro]; iv, hd, ?_⟩
  --> ⊢ S.part 0 y 1 (nn y g) j = phi (y - S.o j) * (S.m j * (((1 + S.mo j 0 (y - S.o j)) * (1 - (y - S.o j) * (g - S.o j)) + S.mo j 1 (y - S.o j) * (y - S.o j + (g - S.o j)) - S.mo j 2 (y - S.o j)) * S.ξ j + d * S.v j))
  rw [h.part, ed, h.one_add]; congr 2
  --> ⊢ (S.avg j fun x => S.η j x ^ 1 * (rho (y - S.o j) (S.b j x) * nn y g (S.U j x))) = ((S.avg j fun x => rho (y - S.o j) (S.b j x)) * (1 - (y - S.o j) * (g - S.o j)) + … - S.mo j 2 (y - S.o j)) * S.ξ j + S.avg j fun x => (S.η j x - S.ξ j) * (S.b j x * L x)
  rw [← sub_eq_zero, ← mul_zero ((1 - (y - S.o j) * (g - S.o j)) / S.m j), ← S.E_dev h.lt]
  --> ⊢ … - (… + …) = (1 - (y - S.o j) * (g - S.o j)) / S.m j * E (S.t j) (S.t (j + 1)) fun x => S.η j x - S.ξ j
  simp only [Sit.mo, obs, Nat.reduceEqDiff, if_false, if_true, Stair.avg, e]; merge_E
  rw [nn, Sit.b]; ring

theorem Row.source (h : Row S j q) (he : e < 2) (hs : S.t (j + e) - S.R.T (j + e) ∊ s) (hz : y - S.o j ∊ Z) (hg : S.R.g y - S.o j ∊ G) :
    ∃ c, c ∊ rb_mul (rb_rho Z (rb_edge q e s)) (rb_sub (rb_edge q e s) G) ∧
      S.ζ j (j + e) y = phi (y - S.o j) * (pX (S.R.T (j + e)) * S.s (j + e) * c) := by
  refine (E_mean (connected _) (by fun_prop) fun x hx => (hz.rho (h.edge he hs x hx)).mul ((h.edge he hs x hx).sub hg)).imp fun c hc => ⟨hc.1, ?_⟩
  --> c : ℝ
  --> hc : c ∈ {x | x ∊ rb_mul (rb_rho Z (rb_edge q e s)) (rb_sub (rb_edge q e s) G)} ∧ (E (S.R.T (j + e)) (S.t (j + e)) fun x => rho (y - S.o j) (S.b j x) * (S.b j x - (S.R.g y - S.o j))) = mass (S.R.T (j + e)) (S.t (j + e)) * c
  --> ⊢ S.ζ j (j + e) y = phi (y - S.o j) * (pX (S.R.T (j + e)) * S.s (j + e) * c)
  rw [← S.mass_eq, ← hc.2, Sit.ζ]; merge_E
  --> ⊢ phi (y - S.U j x✝) * (S.U j x✝ - S.R.g y) = phi (y - S.o j) * (rho (y - S.o j) (S.b j x✝) * (S.b j x✝ - (S.R.g y - S.o j)))
  rw [phi_eq_rho y _ (S.o j), Sit.b]; /-> ⊢ phi (y - S.o j) * rho (y - S.o j) (S.U j x✝ - S.o j) * (S.U j x✝ - S.R.g y) = phi (y - S.o j) * (rho (y - S.o j) (S.U j x✝ - S.o j) * (S.U j x✝ - S.o j - (S.R.g y - S.o j))) -/ ring

theorem Link.stiff (h : Link S i q) (hs : S.t (i + 1) - S.R.T (i + 1) ∊ s) : ∃ c,
    c ∊ rb_stiff q s (rb_sub (rb_add (rb_ball 6 q) (rb_edge (q + 1) 0 s)) (rb_edge q 1 s)) ∧ pX (S.R.T (i + 1)) * c * S.s (i + 1) ^ 2 ≤ S.own i := by
  obtain ⟨x, hx, le⟩ := S.own_ge h.lt
  --> x : ℝ;  hx : x ∈ uIcc (S.R.T (i + 1)) (S.t (i + 1))
  --> le : ((S.U (i + 1) x - S.U i x - max (I.r i) (I.r (i + 1))) / 8 * E (S.R.T (i + 1)) (S.t (i + 1)) fun x => x - S.R.T (i + 1)) - pX (S.R.T (i + 1)) * (I.gamma (i + 1) * (S.t (i + 1) - S.R.T (i + 1)) ^ 2 + 3 / 5000 * S.s (i + 1) ^ 2) ≤ S.own i
  have row := h.row.add 1 h.lt
  --> row : Row S (i + 1) (q + 1)
  apply Exists.intro
  --> ⊢ ?w ∊ … ∧ pX (S.R.T (i + 1)) * ?w * S.s (i + 1) ^ 2 ≤ S.own i
  refine ⟨by rw [rb_stiff]; iv (h.row.edge one_lt_two hs x hx) (row.edge two_pos hs x hx), le_of_eq_of_le ?_ le⟩
  have h0 := zone_zero (S.R.T (i + 1)) (S.t (i + 1) - S.R.T (i + 1))
  --> h0 : mass (S.R.T (i + 1)) (S.R.T (i + 1) + (S.t (i + 1) - S.R.T (i + 1))) / pX (S.R.T (i + 1)) = (S.t (i + 1) - S.R.T (i + 1)) * zone 0 (S.R.T (i + 1)) (S.t (i + 1) - S.R.T (i + 1))
  --> ⊢ (long)
  have h1 := zone_one (S.R.T (i + 1)) (S.t (i + 1) - S.R.T (i + 1))
  --> h1 : (E (S.R.T (i + 1)) (S.R.T (i + 1) + (S.t (i + 1) - S.R.T (i + 1))) fun x => x - S.R.T (i + 1)) = pX (S.R.T (i + 1)) * (S.t (i + 1) - S.R.T (i + 1)) ^ 2 * (zone 0 (S.R.T (i + 1)) (S.t (i + 1) - S.R.T (i + 1)) / 2 + zone 1 (S.R.T (i + 1)) (S.t (i + 1) - S.R.T (i + 1)))
  --> ⊢ (long)
  have : 0 < zone 0 (S.R.T (i + 1)) (S.t (i + 1) - S.R.T (i + 1)) := by
    simp only [zone, if_true]; /-> ⊢ 0 < ∫ (t : ℝ) in 0..1, pX (S.R.T (i + 1) + (S.t (i + 1) - S.R.T (i + 1)) * t) / pX (S.R.T (i + 1)) -/ exact int_pos (by fun_prop) one_pos fun _ _ => div_pos (pX_pos _) (pX_pos _)
  rw [add_sub_cancel] at h0 h1
  --> h0 : mass (S.R.T (i + 1)) (S.t (i + 1)) / pX (S.R.T (i + 1)) = …
  --> h1 : (E (S.R.T (i + 1)) (S.t (i + 1)) fun x => x - S.R.T (i + 1)) = …  ⊢ (long)
  rw [Sit.s, h0, h1, row.r, h.row.r, row.gamma, Sit.b, Sit.b]
  generalize S.t (i + 1) - _ = d at this ⊢
  --> d : ℝ;  this : 0 < zone 0 (S.R.T (i + 1)) d  ⊢ (long)
  field_simp; ring

def Sit.vars (S : Sit I) (i a : ℕ) : ℝ := [S.ξ i, S.ξ (i + 1), S.s (i + 1), S.s i, S.s (i + 1 + 1), S.v i, S.v (i + 1)].getD a 0

theorem Link.springs (h : Link S i q) (h0 : S.m i / S.ref.m i ∊ a) (h1 : S.m (i + 1) / S.ref.m (i + 1) ∊ b) :
    ∃ k : ℕ → ℕ → ℝ, (∀ m n, k m n ∊ rb_springs q a b m n) ∧ pX (S.R.T (i + 1)) * qf 7 (S.vars i) k ≤
      ∑ l ∈ range 8, (15 - 2 * l) / 64 * S.spring i q (fit q l 0 0) (fit q l 1 0) (fit q l 2 0) |fit q l 2 1| := by
  have := S.m_pos i h.row.lt; have := S.m_pos _ h.lt; have := S.ref.m_pos i h.row.lt; have := S.ref.m_pos _ h.lt
  --> this✝² : 0 < S.m i;  this✝¹ : 0 < S.m (i + 1);  this✝ : 0 < S.ref.m i;  this : 0 < S.ref.m (i + 1)
  have hm : S.m (i + rb_side q 2 0) / pX (S.R.T (i + 1)) ∊ if rb_side q 2 0 = 0 then rb_div a (rb_hz q 1) else rb_div b (rb_hz (q + 1) 0) := by
    iv; /-> ⊢ … = if rb_side q 2 0 = 0 then S.m i / S.ref.m i / (pX (S.R.T (i + 1)) / S.ref.m i) else S.m (i + 1) / S.ref.m (i + 1) / (pX (S.R.T (i + 1)) / S.ref.m (i + 1)) -/ rcases side_cases q with e | e <;> simp only [e.1, one_ne_zero, if_true, if_false, add_zero] <;> field_simp
  have hl (p) : ∑ l ∈ range 8, (15 - 2 * l) / 64 * fit q l p 0 ∊ rb_lamSum q p 8 :=
    mem_fold (rb_lamSum.eq_1 q p) fun l _ => by rw [Nat.add_sub_cancel]; /-> p l : ℕ;  x✝ : l < 8  ⊢ (15 - 2 * ↑l) / 64 * fit q l p 0 ∊ rb_mul (rb_div (rb_sub rb_c15 (rb_mul rb_c2 (rb_nat l))) rb_c64) (rb_fit q l p 0) -/ iv
  have hF : ∑ l ∈ range 8, (15 - 2 * l) / 64 * |fit q l 2 1| ∊ rb_forceSum q 8 :=
    mem_fold (rb_forceSum.eq_1 q) fun l _ => by rw [Nat.add_sub_cancel]; /-> l : ℕ;  x✝ : l < 8  ⊢ (15 - 2 * ↑l) / 64 * |fit q l 2 1| ∊ rb_mul (rb_div (rb_sub rb_c15 (rb_mul rb_c2 (rb_nat l))) rb_c64) (rb_mag (rb_fit q l 2 1)) -/ iv
  have e (w a b c d : ℕ → ℝ) (n) : ∑ l ∈ range n, w l * S.spring i q (a l) (b l) (c l) (d l) =
      S.spring i q (∑ l ∈ range n, w l * a l) (∑ l ∈ range n, w l * b l) (∑ l ∈ range n, w l * c l) (∑ l ∈ range n, w l * d l) := by
    induction n with
    --> ⊢ ∑ l ∈ Finset.range 0, … = S.spring i q (∑ l ∈ Finset.range 0, w l * a l) (∑ l ∈ Finset.range 0, w l * b l) (∑ l ∈ Finset.range 0, w l * c l) (∑ l ∈ Finset.range 0, w l * d l)
    | zero => simp [Sit.spring]
    --> ih : ∑ l ∈ Finset.range n, w l * S.spring i q (a l) (b l) (c l) (d l) = S.spring i q (∑ l ∈ Finset.range n, w l * a l) (∑ l ∈ Finset.range n, w l * b l) (∑ l ∈ Finset.range n, w l * c l) (∑ l ∈ Finset.range n, w l * d l)
    --> ⊢ ∑ l ∈ Finset.range (n + 1), … = S.spring i q (∑ l ∈ Finset.range (n + 1), w l * a l) (∑ l ∈ Finset.range (n + 1), w l * b l) (∑ l ∈ Finset.range (n + 1), w l * c l) (∑ l ∈ Finset.range (n + 1), w l * d l)
    | succ n ih => rw [Finset.sum_range_succ, ih]; simp only [Finset.sum_range_succ, Sit.spring]; ring
  obtain ⟨s, hs, le⟩ := (hm.mul (hF.sub (hl 2))).low_le
  --> s : ℝ
  --> hs : s ∊ rb_low (rb_mul (if rb_side q 2 0 = 0 then rb_div a (rb_hz q 1) else rb_div b (rb_hz (q + 1) 0)) (rb_sub (rb_forceSum q 8) (rb_lamSum q 2 8)))
  --> le : s ≤ S.m (i + rb_side q 2 0) / pX (S.R.T (i + 1)) * (∑ l ∈ Finset.range 8, (15 - 2 * ↑l) / 64 * |fit q l 2 1| - ∑ l ∈ Finset.range 8, (15 - 2 * ↑l) / 64 * fit q l 2 0)
  apply Exists.intro
  --> ⊢ (∀ (m n : ℕ), ?w m n ∊ rb_springs q a b m n) ∧ pX (S.R.T (i + 1)) * qf 7 (S.vars i) ?w ≤ …
  refine ⟨fun m n => by rw [rb_springs]; iv, ?_⟩
  rw [div_mul_eq_mul_div, le_div_iff₀ (pX_pos _)] at le
  --> le : s * pX (S.R.T (i + 1)) ≤ S.m (i + rb_side q 2 0) * …  ⊢ (long)
  simp (disch := decide) only [e, qf_add, qf_sub, qf_mono, Sit.vars, List.getD_cons_zero, List.getD_cons_succ]
  generalize ∑ l ∈ range 8, _ * fit q l 2 0 = Λ at le ⊢
  --> Λ : ℝ;  le : s * pX (S.R.T (i + 1)) ≤ S.m (i + rb_side q 2 0) * (… - Λ)  ⊢ (long)
  rw [Sit.spring]; simp only [div_div_eq_mul_div]
  rw [h.row.var, (h.row.add 1 h.lt).var]
  linear_combination (S.ξ i - S.ξ (i + 1)) ^ 2 * le - Λ * (S.ref.m i * S.v i ^ 2 / S.m i + S.ref.m (i + 1) * S.v (i + 1) ^ 2 / S.m (i + 1)) *
    mul_div_cancel₀ (S.m (i + rb_side q 2 0)) (pX_pos (S.R.T (i + 1))).ne' -
    mul_div_cancel₀ ((∑ l ∈ range 8, (15 - 2 * l) / 64 * fit q l 0 0) * S.ref.m i * S.v i ^ 2 +
      (∑ l ∈ range 8, (15 - 2 * l) / 64 * fit q l 1 0) * S.ref.m (i + 1) * S.v (i + 1) ^ 2) (pX_pos (S.R.T (i + 1))).ne'

def lent (s q : ℕ) (x a b v : ℝ) : ℝ := par s q * (x * x) + par (s + 1) q * (x * a) + par (s + 2) q * (x * b) +
  par (s + 3) q * (a * a) + par (s + 4) q * (a * b) + par (s + 5) q * (b * b) + par (s + 6) q * (v * v)

def Sit.loan (S : Sit I) (s j q : ℕ) : ℝ := S.ref.m j * lent s q (S.ξ j) (S.s j) (S.s (j + 1)) (S.v j)

theorem Mem.exists_loan (ht : t ∊ m) (N : ℕ) (x : ℕ → ℝ) (s q i j k l : ℕ) (h : i < N ∧ j < N ∧ k < N ∧ l < N := by decide) :
    ∃ c : ℕ → ℕ → ℝ, (∀ a b, c a b ∊ rb_loan m s q i j k l a b) ∧ qf N x c = t * lent s q (x i) (x j) (x k) (x l) := by
  apply Exists.intro
  --> ⊢ (∀ (a b : ℕ), ?w a b ∊ rb_loan m s q i j k l a b) ∧ qf N x ?w = t * lent s q (x i) (x j) (x k) (x l)
  refine ⟨fun a b => by rw [rb_loan]; iv, ?_⟩
  --> ⊢ (qf N x fun a b => t * (Rb.mono i i (Rb.par s q) a b + Rb.mono i j (Rb.par (s + 1) q) a b + Rb.mono i k (Rb.par (s + 2) q) a b + Rb.mono j j (Rb.par (s + 3) q) a b + Rb.mono j k (Rb.par (s + 4) q) a b + Rb.mono k k (Rb.par (s + 5) q) a b + Rb.mono l l (Rb.par (s + 6) q) a b)) = …
  simp only [qf_mul, qf_add, qf_mono, h, lent]

theorem Link.total {p : ℕ → Prop} [DecidablePred p] {c : ℕ → ℕ → ℕ → ℕ → ℕ} {F : ℝ → ℝ} {x : ℕ → ℝ} (h : Link S i q) (hF : LocB F)
    (H : ∀ k m y, Cell S i q k y → y - S.o i ∊ rb_fineY q k m →
      ∃ K : ℕ → ℕ → ℝ, (∀ a b, K a b ∊ c k m a b) ∧ (∀ a b, ¬p a → K a b = 0) ∧ F y = qf N x K) :
    ∃ K : ℕ → ℕ → ℝ, (∀ a b, K a b ∊ if p a then rb_caseOK.acc (fun k => rb_mul (rb_step q k)
      ([0, 1, 2, 3, 4, 5, 6, 7].foldl (fun s m => rb_add s (c k m a b)) rb_c0)) 96 else rb_c0) ∧
      qf N x K = ∫ y in S.border i..S.border (i + 1), F y := by
  choose! v hv e using fun k hk => exists_riemann (n := 8) (by decide) (fun m => qf_connected p (c k m)) hF
    fun m _ t ht hy => H k m _ (h.cell hk hy) (.fineY h ht)
  --> v : ℕ → ℕ → ℝ
  --> hv : ∀ k < 96, ∀ m < 8, v k m ∈ {v | ∃ k_1, (∀ (a b : ℕ), k_1 a b ∊ c k m a b) ∧ (∀ (a b : ℕ), ¬p a → k_1 a b = 0) ∧ v = qf N x k_1}
  --> e : ∀ k < 96, ∫ (x : ℝ) in S.ys i q k..S.ys i q (k + 1), F x = (S.ys i q (k + 1) - S.ys i q k) / ↑8 * ∑ m ∈ Finset.range 8, v k m
  choose! K hK h0 eK using hv
  --> K : ℕ → ℕ → ℕ → ℕ → ℝ;  hK : ∀ k < 96, ∀ m < 8, ∀ (a b : ℕ), K k m a b ∊ c k m a b
  --> h0 : ∀ k < 96, ∀ m < 8, ∀ (a b : ℕ), ¬p a → K k m a b = 0
  --> eK : ∀ k < 96, ∀ m < 8, v k m = qf N x (K k m)
  refine ⟨fun a b => ∑ k ∈ range 96, (S.ys i q (k + 1) - S.ys i q k) / (8 : ℕ) * ∑ m ∈ range 8, K k m a b, fun a b => ?_, ?_⟩
  --> a b : ℕ
  --> ⊢ (fun a b => ∑ k ∈ Finset.range 96, (S.ys i q (k + 1) - S.ys i q k) / ↑8 * ∑ m ∈ Finset.range 8, K k m a b) a b ∊ …
  · split_ifs with ha
    --> ha : p a
    --> ⊢ (fun a b => ∑ k ∈ Finset.range 96, (S.ys i q (k + 1) - S.ys i q k) / ↑8 * ∑ m ∈ Finset.range 8, K k m a b) a b ∊ rb_caseOK.acc (fun k => rb_mul (rb_step q k) (List.foldl (fun s m => rb_add s (c k m a b)) rb_c0 [0, 1, 2, 3, 4, 5, 6, 7])) 96
    · refine mem_fold (rb_caseOK.acc.eq_1 _) fun k hk => ?_
      --> k : ℕ;  hk : k < 96
      --> ⊢ … ∊ rb_mul (rb_step q (k + 1 - 1)) (List.foldl (fun s m => rb_add s (c (k + 1 - 1) m a b)) rb_c0 [0, 1, 2, 3, 4, 5, 6, 7])
      simp only [Nat.add_sub_cancel, List.foldl_cons, List.foldl_nil, Finset.sum_range_succ, Finset.sum_range_zero]; /-> ⊢ … * (0 + K k 0 a b + K k 1 a b + K k 2 a b + K k 3 a b + K k 4 a b + K k 5 a b + K k 6 a b + K k 7 a b) ∊ rb_mul (rb_step q k) (rb_add (rb_add (rb_add (rb_add (rb_add (rb_add (rb_add (rb_add rb_c0 (c k 0 a b)) (c k 1 a b)) (c k 2 a b)) (c k 3 a b)) (c k 4 a b)) (c k 5 a b)) (c k 6 a b)) (c k 7 a b)) -/ iv
    --> ha : ¬p a  ⊢ … ∊ rb_c0
    · iv; exact Finset.sum_eq_zero fun k hk => mul_eq_zero_of_right _
        (Finset.sum_eq_zero fun m hm => h0 k (Finset.mem_range.1 hk) m (Finset.mem_range.1 hm) a b ha)
  --> ⊢ (qf N x fun a b => ∑ k ∈ Finset.range 96, (S.ys i q (k + 1) - S.ys i q k) / ↑8 * ∑ m ∈ Finset.range 8, K k m a b) = …
  · simp only [qf_sum, qf_mul, int_link hF q]
    --> ⊢ ∑ x_1 ∈ Finset.range 96, (S.ys i q (x_1 + 1) - S.ys i q x_1) / ↑8 * ∑ m ∈ Finset.range 8, qf N x (K x_1 m) = ∑ k ∈ Finset.range 96, ∫ (y : ℝ) in S.ys i q k..S.ys i q (k + 1), F y
    refine Finset.sum_congr rfl fun k hk => ?_
    --> k : ℕ;  hk : k ∈ Finset.range 96
    --> ⊢ (S.ys i q (k + 1) - S.ys i q k) / ↑8 * ∑ m ∈ Finset.range 8, qf N x (K k m) = …
    rw [Finset.mem_range] at hk
    --> hk : k < 96
    rw [e k hk, Finset.sum_congr rfl fun m hm => eK k hk m (Finset.mem_range.1 hm)]

theorem exists_outer {u v x : ℕ → ℝ} {A B : ℕ → ℕ} {p : ℕ → Prop} (hu : ∀ a, u a ∊ A a) (hv : ∀ a, v a ∊ B a) (h0 : ∀ a, ¬p a → u a = 0)
    (h : t = (∑ a ∈ range N, u a * x a) * ∑ b ∈ range N, v b * x b) :
    ∃ K : ℕ → ℕ → ℝ, (∀ a b, K a b ∊ rb_mul (A a) (B b)) ∧ (∀ a b, ¬p a → K a b = 0) ∧ t = qf N x K :=
  ⟨_, fun a b => (hu a).mul (hv b), fun a _ h => mul_eq_zero_of_left (h0 a h) _, by rwa [qf_outer]⟩

theorem ite_lt_two (f : ℕ → ℕ) : (if a < 2 then f a else b) = if a = 0 then f 0 else if a = 1 then f 1 else b := by
  rcases a with _ | _ | a <;> rfl

theorem Link.case (h : Link S i q) (H : rb_caseOK q s0 s1 s2 = 1) (h0 : S.t i - S.R.T i ∊ s0) (h1 : S.t (i + 1) - S.R.T (i + 1) ∊ s1)
    (h2 : S.t (i + 2) - S.R.T (i + 2) ∊ s2) : ∫ y in S.border i..S.border (i + 1), S.Xn i y ≤
      S.own i + 307 / 5000 * pX (S.R.T (i + 1)) * S.s (i + 1) * (S.ξ i ^ 2 - S.ξ (i + 1) ^ 2) +
      ∑ l ∈ range 8, (15 - 2 * l) / 64 * S.spring i q (fit q l 0 0) (fit q l 1 0) (fit q l 2 0) |fit q l 2 1| +
      S.loan 11 i q + S.loan 4 (i + 1) (q + 1) := by
  unfold rb_caseOK at H
  extract_lets s w ed r mo ce sd ra sh gb wt fo source reply left right total own site form at H
  --> s : ℕ → ℕ;  w ed : ℕ → ℕ → ℕ;  r : ℕ → ℕ;  mo : ℕ → ℕ → ℕ → ℕ;  ce sd ra sh : ℕ → ℕ → ℕ
  --> gb wt : ℕ → ℕ → ℕ → ℕ;  fo source reply : ℕ → ℕ → ℕ → ℕ → ℕ;  left right : ℕ → ℕ → ℕ → ℕ
  --> total : ℕ → ℕ → ℕ;  own site : ℕ;  form : ℕ → ℕ → ℕ
  --> H : (if ∀ n < 16, ∀ k < 7, rb_pos (rb_caseOK.elim form n k (6 - k) (6 - k)) = 1 then 1 else 0) = 1
  replace H := ite_one H
  --> H : ∀ n < 16, ∀ k < 7, rb_pos (rb_caseOK.elim form n k (6 - k) (6 - k)) = 1
  have row {j} := Row.auto (j := j) h
  --> row : ∀ {j : ℕ}, j < 2 → Row S (i + j) (q + j)
  have hs {j e} (hj : j < 2) (he : e < 2) : S.t (i + j + e) - S.R.T (i + j + e) ∊ s (j + e) := by
    interval_cases j <;> interval_cases e; /-> hj he : 0 < 2  ⊢ S.t (i + 0 + 0) - S.R.T (i + 0 + 0) ∊ s (0 + 0) -/ exacts [h0, h1, h1, h2]
  have hr (j) (hj : j < 2) : S.m (i + j) / S.ref.m (i + j) ∊ r j := (row hj).ratio (hs hj two_pos) (hs hj one_lt_two)
  have point (k m y) (hy : Cell S i q k y) (hm : y - S.o i ∊ rb_fineY q k m) : ∃ K : ℕ → ℕ → ℝ, (∀ a b, K a b ∊ rb_mul (left a k m) (right b k m)) ∧
      (∀ a b, ¬(2 ≤ a ∧ a < 5) → K a b = 0) ∧ S.Xn i y / pX (S.R.T (i + 1)) = qf 7 (S.vars i) K := by
    have L := (hy.loc (θ := 0) (by simp)).1
    --> L : S.Local i 0 y
    have hmo {j} (hj : j < 2) (a) : S.mo (i + j) a (y - S.o (i + j)) ∊ mo j k a :=
      .mean (row hj) (.Z hy hj) (.mom hy hj) (hs hj two_pos) (hs hj one_lt_two)
    have hce (j) (hj : j < 2) := Mem.centre (row hj) (hmo hj 0) (hmo hj 1)
    --> hce : ∀ j < 2, S.Gj 0 y (i + j) - S.o (i + j) ∊ rb_centre (q + j) (mo j k 0) (mo j k 1)
    have hd {j} (hj : j < 2) : S.d 0 y (i + j) ∊ rb_add rb_c1 (mo j k 0) := by rw [(row hj).d_eq]; /-> ⊢ 1 + S.mo (i + j) 0 (y - S.o (i + j)) ∊ rb_add rb_c1 (mo j k 0) -/ iv
    have hra (j) (hj : j < 2) : S.Dj 0 y (i + (1 - j)) / S.Dj 0 y (i + j) ∊ rb_mul (rb_fineOdds q j k m) (ra j k) := by
      rw [h.ratio hj]; unfold ra; /-> ⊢ S.odds y (i + (1 - j)) (i + j) * (S.m (i + (1 - j)) / S.ref.m (i + (1 - j)) * S.d 0 y (i + (1 - j)) / (S.m (i + j) / S.ref.m (i + j) * S.d 0 y (i + j))) ∊ rb_mul (rb_fineOdds q j k m) (rb_div (rb_mul (r (1 - j)) (rb_add rb_c1 (mo (1 - j) k 0))) (rb_mul (r j) (rb_add rb_c1 (mo j k 0)))) -/ iv
    have hgb {j} (hj : j < 2) : (S.R.g y + S.G 0 y) / 2 - S.o (i + j) ∊ gb j k m := mem_of_eq _
      (.mul .c1_2 (.add (.refPost hy hm hj) (h.post hj L (hce 0 two_pos) (hce 1 one_lt_two) (hra 0 two_pos) (hra 1 one_lt_two)))) (by ring)
    have hwt {j} (hj : j < 2) : phi (y - S.o (i + j)) * S.m (i + j) / S.D 0 y ∊ wt j k m := by unfold wt; /-> ⊢ … ∊ rb_weight (rb_fineOdds q j k m) (rb_div (r (1 - j)) (r j)) (rb_add rb_c1 (mo j k 0)) (rb_add rb_c1 (mo (1 - j) k 0)) -/ iv (h.weight hj L)
    choose! f hf ef using fun j (hj : j < 2) e he => (row hj).source (e := e) he (hs hj he) (h.sub hm hj) (.refPost hy hm hj)
    --> f : ℕ → ℕ → ℝ
    --> hf : ∀ j < 2, ∀ e < 2, f j e ∊ rb_mul (rb_rho (rb_sub (rb_fineY q k m) (rb_off q j)) (rb_edge (q + j) e (s (j + e)))) (rb_sub (rb_edge (q + j) e (s (j + e))) (rb_refPost q j k m))
    --> ef : ∀ j < 2, ∀ e < 2, S.ζ (i + j) (i + j + e) y = phi (y - S.o (i + j)) * (pX (S.R.T (i + j + e)) * S.s (i + j + e) * f j e)
    choose! c d hc hd ec using fun j (hj : j < 2) => (row hj).reply (h.sub hm hj) (hgb hj) (hmo hj) (hr j hj)
    --> c d : ℕ → ℝ
    --> hc : ∀ j < 2, c j ∊ rb_macro (rb_sub (rb_fineY q k m) (rb_off q j)) (gb j k m) (mo j k 0) (mo j k 1) (mo j k 2)
    --> hd : ∀ j < 2, d j ∊ rb_mul (rb_micro (rb_sub (rb_fineY q k m) (rb_off q j)) (gb j k m) (rb_band (q + j))) (rb_root (rb_div (mo j k 3) (r j)))
    --> ec : ∀ j < 2, S.part 0 y 1 (nn y ((S.R.g y + S.G 0 y) / 2)) (i + j) = phi (y - S.o (i + j)) * (S.m (i + j) * (c j * S.ξ (i + j) + d j * S.v (i + j)))
    replace hf (j hj e he) : f j e ∊ fo j e k m := hf j hj e he
    have : d 0 ∊ rb_mul (rb_micro _ _ (rb_band q)) _ := hd 0 two_pos
    --> this : d 0 ∊ rb_mul (rb_micro (rb_sub (rb_fineY q k m) (rb_off q 0)) (gb 0 k m) (rb_band q)) (rb_root (rb_div (mo 0 k 3) (r 0)))
    apply exists_outer
    --> ⊢ ∀ (a : ℕ), ?u a ∊ left a k m
    · intro a; simp only [left, source, Nat.reduceAdd, Nat.reduceEqDiff, Nat.reduceSub, if_true, if_false]; /-> a : ℕ  ⊢ ?u a ∊ if a = 2 then rb_sub (rb_mul (rb_finePhi q 0 k m) (fo 0 1 k m)) (rb_mul (rb_finePhi q 1 k m) (fo 1 0 k m)) else if a = 3 then rb_neg (rb_div (rb_mul (rb_mul (rb_finePhi q 0 k m) (fo 0 0 k m)) (rb_hz (q + 0) 0)) (rb_hz (q + 0) 1)) else if a = 4 then rb_div (rb_mul (rb_mul (rb_finePhi q 1 k m) (fo 1 1 k m)) (rb_hz (q + 1) 1)) (rb_hz (q + 1) 0) else rb_c0 -/ iv
    --> ⊢ ∀ (a : ℕ), ?v a ∊ right a k m
    · intro a
      --> a : ℕ
      rw [show right a k m = if a = 0 then reply 0 2 k m else if a = 1 then reply 1 2 k m else _ from ite_lt_two (reply · 2 k m)]
      --> ⊢ ?v a ∊ if a = 0 then reply 0 2 k m else if a = 1 then reply 1 2 k m else if a = 2 then rb_sub (reply 0 1 k m) (reply 1 0 k m) else if a = 3 then rb_neg (reply 0 0 k m) else if a = 4 then reply 1 1 k m else if a = 5 then reply 0 3 k m else reply 1 3 k m
      simp only [reply, Nat.reduceLT, Nat.reduceEqDiff, if_true, if_false]; iv
    --> ⊢ ∀ (a : ℕ), ¬(2 ≤ a ∧ a < 5) → (if a = 2 then phi (y - S.o i) * f 0 1 - phi (y - S.o (i + 1)) * f 1 0 else if a = 3 then -(phi (y - S.o i) * f 0 0 * (pX (S.R.T i) / S.ref.m i) / (pX (S.R.T (i + 1)) / S.ref.m i)) else if a = 4 then phi (y - S.o (i + 1)) * f 1 1 * (pX (S.R.T (i + 1 + 1)) / S.ref.m (i + 1)) / (pX (S.R.T (i + 1)) / S.ref.m (i + 1)) else 0) = 0
    · intro a ha; /-> a : ℕ;  ha : ¬(2 ≤ a ∧ a < 5) -/ rw [if_neg (by omega), if_neg (by omega), if_neg (by omega)]
    have := S.m_pos i h.row.lt; have := S.m_pos _ h.lt; have := S.ref.m_pos i h.row.lt; have := S.ref.m_pos _ h.lt
    --> this✝² : 0 < S.m i;  this✝¹ : 0 < S.m (i + 1);  this✝ : 0 < S.ref.m i;  this : 0 < S.ref.m (i + 1)
    --> ⊢ (long)
    simp only [Nat.forall_lt_succ_right, add_zero] at ef ec
    --> ec : ((∀ m < 0, S.part 0 y 1 (nn y ((S.R.g y + S.G 0 y) / 2)) (i + m) = phi (y - S.o (i + m)) * (S.m (i + m) * (c m * S.ξ (i + m) + d m * S.v (i + m)))) ∧ S.part 0 y 1 (nn y ((S.R.g y + S.G 0 y) / 2)) i = phi (y - S.o i) * (S.m i * (c 0 * S.ξ i + d 0 * S.v i))) ∧ S.part 0 y 1 (nn y ((S.R.g y + S.G 0 y) / 2)) (i + 1) = phi (y - S.o (i + 1)) * (S.m (i + 1) * (c 1 * S.ξ (i + 1) + d 1 * S.v (i + 1)))
    --> ⊢ (long)
    simp only [Sit.Xn, Sit.δ, Stair.near, ef, ec, Finset.sum_range_succ, Finset.sum_range_zero, Nat.reduceEqDiff, if_true, if_false,
      Sit.vars, List.getD_cons_zero, List.getD_cons_succ]
    rw [mul_div_assoc, mul_div_right_comm]; congr 1 <;> field_simp <;> ring
  obtain ⟨K, hK, eK⟩ := h.total (by fun_prop) point
  --> K : ℕ → ℕ → ℝ
  --> hK : ∀ (a b : ℕ), K a b ∊ if 2 ≤ a ∧ a < 5 then rb_caseOK.acc (fun k => rb_mul (rb_step q k) (List.foldl (fun s m => rb_add s (rb_mul (left a k m) (right b k m))) rb_c0 [0, 1, 2, 3, 4, 5, 6, 7])) 96 else rb_c0
  --> eK : qf 7 (S.vars i) K = ∫ (y : ℝ) in S.border i..S.border (i + 1), S.Xn i y / pX (S.R.T (i + 1))
  obtain ⟨c, hc, le⟩ := h.stiff h1
  --> c : ℝ;  hc : c ∊ rb_stiff q s1 (rb_sub (rb_add (rb_ball 6 q) (rb_edge (q + 1) 0 s1)) (rb_edge q 1 s1))
  --> le : pX (S.R.T (i + 1)) * c * S.s (i + 1) ^ 2 ≤ S.own i
  obtain ⟨F, hF, le'⟩ := h.springs (hr 0 two_pos) (hr 1 one_lt_two)
  --> F : ℕ → ℕ → ℝ;  hF : ∀ (m n : ℕ), F m n ∊ rb_springs q (r 0) (r 1) m n
  --> le' : pX (S.R.T (i + 1)) * qf 7 (S.vars i) F ≤ ∑ l ∈ Finset.range 8, (15 - 2 * ↑l) / 64 * S.spring i q (fit q l 0 0) (fit q l 1 0) (fit q l 2 0) |fit q l 2 1|
  obtain ⟨A, hA, eA⟩ := (Mem.hz h.row one_lt_two).inv.exists_loan 7 (S.vars i) 11 q 0 3 2 5
  --> A : ℕ → ℕ → ℝ;  hA : ∀ (a b : ℕ), A a b ∊ rb_loan (rb_inv (rb_hz q 1)) 11 q 0 3 2 5 a b
  --> eA : qf 7 (S.vars i) A = (pX (S.R.T (i + 1)) / S.ref.m i)⁻¹ * lent 11 q (S.vars i 0) (S.vars i 3) (S.vars i 2) (S.vars i 5)
  obtain ⟨B, hB, eB⟩ := (Mem.hz (row one_lt_two) two_pos).inv.exists_loan 7 (S.vars i) 4 (q + 1) 1 2 4 6
  --> B : ℕ → ℕ → ℝ;  hB : ∀ (a b : ℕ), B a b ∊ rb_loan (rb_inv (rb_hz (q + 1) 0)) 4 (q + 1) 1 2 4 6 a b
  --> eB : qf 7 (S.vars i) B = (pX (S.R.T (i + 1 + 0)) / S.ref.m (i + 1))⁻¹ * lent 4 (q + 1) (S.vars i 1) (S.vars i 2) (S.vars i 4) (S.vars i 6)
  have hs := Mem.c307_5000.mul (h1.tau (.ball h.row one_lt_two))
  --> hs : 307 / 5000 * S.s (i + 1) ∊ rb_mul rb_c307_5000 (rb_tau (rb_ball 0 (q + 1)) s1)
  have := qf_nonneg (x := S.vars i) rfl (rb_caseOK.elim.eq_1 form) H fun a b =>
    (((((hc.mono.add hs.mono).sub hs.mono).add (hF a b)).add (hA a b)).add (hB a b)).sub (hK a b)
  --> this : 0 ≤ qf 7 (S.vars i) fun a b => mono 2 2 c a b + mono 0 0 (307 / 5000 * S.s (i + 1)) a b - mono 1 1 (307 / 5000 * S.s (i + 1)) a b + F a b + A a b + B a b - K a b
  simp (disch := decide) only [qf_add, qf_sub, qf_mono, eK, eA, eB, inv_div, integral_div, add_zero, Sit.vars, List.getD_cons_zero, List.getD_cons_succ] at this
  have e := mul_div_cancel₀ (S.loan 11 i q + S.loan 4 (i + 1) (q + 1) - ∫ y in S.border i..S.border (i + 1), S.Xn i y) (pX_pos (S.R.T (i + 1))).ne'
  --> e : pX (S.R.T (i + 1)) * ((S.loan 11 i q + S.loan 4 (i + 1) (q + 1) - ∫ (y : ℝ) in S.border i..S.border (i + 1), S.Xn i y) / pX (S.R.T (i + 1))) = S.loan 11 i q + S.loan 4 (i + 1) (q + 1) - ∫ (y : ℝ) in S.border i..S.border (i + 1), S.Xn i y
  simp only [Sit.loan] at e ⊢
  --> ⊢ … ≤ … + { n := S.n, t := S.R.T, U := S.U, η := S.η, n_pos := ⋯, lt := ⋯, U_cont := ⋯, η_locB := ⋯ }.m i * lent 11 q (S.ξ i) (S.s i) (S.s (i + 1)) (S.v i) + { n := S.n, t := S.R.T, U := S.U, η := S.η, n_pos := ⋯, lt := ⋯, U_cont := ⋯, η_locB := ⋯ }.m (i + 1) * lent 4 (q + 1) (S.ξ (i + 1)) (S.s (i + 1)) (S.s (i + 1 + 1)) (S.v (i + 1))
  linear_combination mul_nonneg (pX_nonneg (S.R.T (i + 1))) this + le + le' + e

theorem Mem.pinMass : mass (1 / 4) (11 / 4) ∊ rb_pinMass := by
  rw [rb_pinMass, erf, erf, ← gtail_eq_erf, ← gtail_eq_erf, ← intervalIntegral_pX]; /-> ⊢ mass (1 / 4) (11 / 4) ∊ rb_ofReal (∫ (x : ℝ) in 1 / 4..11 / 4, pX x) -/ exact .ofReal

theorem Row.branch (h : Row S j q) (H : rb_branchOK q m = 1) (ht : t ∊ m) (hn : 2 ≤ S.n)
    (e : rb_hint 0 q = if j = 0 then 1 else if j = S.n - 1 then 2 else 0) :
    (if j = S.n - 1 then 0 else S.loan 11 j q) + (if j = 0 then 0 else S.loan 4 j q) ≤
      307 / 5000 * (S.ref.m j * S.ξ j ^ 2 + S.var j) - 3 / 2000 * S.moved j + t * (mass (1 / 4) (11 / 4) ^ 2 / (1 + par 3 q) * S.ξ j ^ 2 -
        mass (1 / 4) (11 / 4) * (1 - mass (1 / 4) (11 / 4) / S.m j) / par 3 q * S.var j) := by
  obtain ⟨A, hA, eA⟩ := Mem.c1.exists_loan 4 ([S.ξ j, S.s j, S.s (j + 1), S.v j].getD · 0) 11 q 0 1 2 3
  --> A : ℕ → ℕ → ℝ;  hA : ∀ (a b : ℕ), A a b ∊ rb_loan rb_c1 11 q 0 1 2 3 a b
  --> eA : qf 4 (fun x => [S.ξ j, S.s j, S.s (j + 1), S.v j].getD x 0) A = 1 * lent 11 q ([S.ξ j, S.s j, S.s (j + 1), S.v j].getD 0 0) ([S.ξ j, S.s j, S.s (j + 1), S.v j].getD 1 0) ([S.ξ j, S.s j, S.s (j + 1), S.v j].getD 2 0) ([S.ξ j, S.s j, S.s (j + 1), S.v j].getD 3 0)
  obtain ⟨B, hB, eB⟩ := Mem.c1.exists_loan 4 ([S.ξ j, S.s j, S.s (j + 1), S.v j].getD · 0) 4 q 0 1 2 3
  --> B : ℕ → ℕ → ℝ;  hB : ∀ (a b : ℕ), B a b ∊ rb_loan rb_c1 4 q 0 1 2 3 a b
  --> eB : qf 4 (fun x => [S.ξ j, S.s j, S.s (j + 1), S.v j].getD x 0) B = 1 * lent 4 q ([S.ξ j, S.s j, S.s (j + 1), S.v j].getD 0 0) ([S.ξ j, S.s j, S.s (j + 1), S.v j].getD 1 0) ([S.ξ j, S.s j, S.s (j + 1), S.v j].getD 2 0) ([S.ξ j, S.s j, S.s (j + 1), S.v j].getD 3 0)
  have m0 := S.ref.m_pos j h.lt; have := S.m_pos j h.lt
  --> m0 : 0 < S.ref.m j;  this : 0 < S.m j
  unfold rb_branchOK at H
  --> H : (have form := fun a b => rb_branchForm q m a b; if ∀ n < 16, ∀ k < 4, rb_pos (rb_branchOK.elim form n k (3 - k) (3 - k)) = 1 then 1 else 0) = 1
  extract_lets form at H
  --> form : ℕ → ℕ → ℕ
  --> H : (if ∀ n < 16, ∀ k < 4, rb_pos (rb_branchOK.elim form n k (3 - k) (3 - k)) = 1 then 1 else 0) = 1
  replace H := ite_one H
  --> H : ∀ n < 16, ∀ k < 4, rb_pos (rb_branchOK.elim form n k (3 - k) (3 - k)) = 1
  have h0 {i} (h : S.t i = S.R.T i) : S.s i = 0 := by rw [Sit.s, h, mass, integral_same, zero_div]
  have h1 (x) : (if rb_hint 0 q = 1 then -(1 * (S.s j * S.s j)) else x) = if j = 0 then 0 else x :=
    if_ctx_congr (by split_ifs at e <;> omega) (fun e => by simp [e, h0 S.first]) fun _ => rfl
  have h2 (x) : (if rb_hint 0 q = 2 then -(1 * (S.s (j + 1) * S.s (j + 1))) else x) = if j = S.n - 1 then 0 else x :=
    if_ctx_congr (by split_ifs at e <;> omega) (fun e => by simp [e, Nat.sub_add_cancel S.n_pos, h0 S.last]) fun _ => rfl
  have key (k : ℕ → ℕ → ℝ) (hk : ∀ a b, k a b ∊ form a b) := mul_nonneg m0.le
    (qf_nonneg (x := ([S.ξ j, S.s j, S.s (j + 1), S.v j].getD · 0)) rfl (rb_branchOK.elim.eq_1 form) H hk)
  --> key : ∀ (k : ℕ → ℕ → ℝ), (∀ (a b : ℕ), k a b ∊ form a b) → 0 ≤ S.ref.m j * qf 4 (fun x => [S.ξ j, S.s j, S.s (j + 1), S.v j].getD x 0) k
  rw [← sub_nonneg]; apply le_of_le_of_eq
  --> ⊢ 0 ≤ ?b
  · apply key; intro a b; simp only [form, rb_branchForm]; /-> a b : ℕ  ⊢ (long) -/ iv
  simp (disch := decide) only [qf_add, qf_sub, qf_neg, qf_ite, qf_mono, eA, eB, List.getD_cons_zero, List.getD_cons_succ, h1, h2,
    Sit.loan, h.var, Sit.moved, show ∀ (p : Prop) [Decidable p] x, (if p then 0 else S.ref.m j * x) = S.ref.m j * if p then 0 else x by simp]
  field_simp; ring

end

end W.Rb

end

section -- Final.L.Rb.Main


/-! Every instance in the data is valid. Owner: helper3. -/

namespace W.Rb

open Numerics Set intervalIntegral
open Finset (range)

noncomputable section
seal rb_add rb_sub rb_mul rb_hull rb_meet rb_sq rb_inv rb_neg rb_mag rb_high rb_low rb_pos rb_ex

variable {I : Inst} {S : Sit I} {R : Ref} {i q : ℕ} {o t : ℕ → ℝ} {f g : ℝ → ℝ}

theorem exists_sit (T : I.Tube R o) (N : I.Near R f t) (hf : LocB f) (hn : 0 < I.n)
    (hs : ∀ i < I.n + 1, 4 * I.s i ≤ 1 ∧ I.s i * (|I.T i| + I.dT i + 1) ≤ 22) (hl : ∀ j < I.n, 1 + I.dLen j ≤ I.len j) :
    ∃ S : Sit I, S.R = R ∧ S.t = t ∧ ∀ j < S.n, ∀ x ∈ Ioo (t j) (t (j + 1)), f x = S.U j x + S.η j x := by
  have len {j} (hj : j < I.n) : R.T j + 1 ≤ R.T (j + 1) := by linear_combination hl j hj + (abs_le.1 (T.width j hj)).1
  have lt {j} (hj : j < I.n) : t j < t (j + 1) := by
    linear_combination len hj + (abs_le.1 (N.edge j hj.le)).2 + (abs_le.1 (N.edge (j + 1) hj)).1 + ((hs j (by omega)).1 + (hs (j + 1) (by omega)).1) / 4
  obtain ⟨U, hU, e⟩ : ∃ U : ℕ → ℝ → ℝ, (∀ j, Continuous (U j)) ∧ ∀ {j}, j < I.n → ∀ x, U j x = R.F j (clamp R j x) :=
    ⟨fun j x => R.F (j % I.n) (clamp R j x), fun j => (T.reg.cont _ ((Nat.mod_lt j hn).trans_eq T.n.symm)).comp continuous_clamp,
      fun hj x => by simp only [Nat.mod_eq_of_lt hj]⟩
  refine ⟨⟨⟨I.n, t, U, _, hn, lt, hU, fun j => (hf.sub (hU j).locB).indicator (measurableSet_Ioo (a := t j) (b := t (j + 1)))⟩,
    R, o, T, rfl, e, fun {j} hj x => ?_, N.first, N.last, N.edge _, fun {i} hi => (hs i (Nat.lt_succ_of_le hi)).imp_right fun h => ?_, len⟩,
    rfl, rfl, fun j _ x hx => by simp only [indicator_of_mem hx, add_sub_cancel]⟩
  --> j : ℕ
  --> hj : j < { n := I.n, t := t, U := U, η := fun j => (Ioo (t j) (t (j + 1))).indicator fun x => f x - U j x, n_pos := hn, lt := ⋯, U_cont := hU, η_locB := ⋯ }.n
  --> x : ℝ
  --> ⊢ |{ n := I.n, t := t, U := U, η := fun j => (Ioo (t j) (t (j + 1))).indicator fun x => f x - U j x, n_pos := hn, lt := ⋯, U_cont := hU, η_locB := ⋯ }.η j x| ≤ I.r j
  · simp only [indicator, e hj]; split_ifs with hx
    --> hx : x ∈ Ioo (t j) (t (j + 1))  ⊢ |f x - R.F j (clamp R j x)| ≤ I.r j
    · exact N.level j hj x hx
    --> hx : x ∉ Ioo (t j) (t (j + 1))  ⊢ |0| ≤ I.r j
    · obtain ⟨x, hx⟩ := exists_between (lt hj)
      --> hx✝ : x✝ ∉ Ioo (t j) (t (j + 1));  hx : t j < x ∧ x < t (j + 1)
      exact abs_zero.trans_le ((abs_nonneg _).trans (N.level j hj x hx))
  --> i : ℕ
  --> hi : i ≤ { n := I.n, t := t, U := U, η := fun j => (Ioo (t j) (t (j + 1))).indicator fun x => f x - U j x, n_pos := hn, lt := ⋯, U_cont := hU, η_locB := ⋯ }.n
  --> h : I.s i * (|I.T i| + I.dT i + 1) ≤ 22  ⊢ I.s i * (|R.T i| + 1) ≤ 22
  · refine (mul_le_mul_of_nonneg_left ?_ ((abs_nonneg _).trans (N.edge i hi))).trans h
    --> ⊢ |R.T i| + 1 ≤ |I.T i| + I.dT i + 1
    linear_combination abs_sub_abs_le_abs_sub (R.T i) (I.T i) + T.edge i hi

theorem int_far {G : ℕ → ℝ → ℝ} {N : ℝ} (hn : 2 ≤ S.n) (h : ∀ i < S.n - 1, Link S i (q + i))
    (hp : rb_pos (rb_sub rb_c3_20000 (rb_mag (rb_farAll q S.n (S.n - 1)))) = 1)
    (H : ∀ i < S.n - 1, ∀ k y, Cell S i (q + i) k y → ∃ c, c ∊ rb_farCell q S.n i k ∧ c * N = f y - G i y)
    (hN : 0 ≤ N) (hf : LocB f) (hG : ∀ i, LocB (G i)) :
    |(∫ y in S.R.yL..S.R.yR, f y) - ∑ i ∈ range (S.n - 1), ∫ y in S.border i..S.border (i + 1), G i y| ≤ 3 / 20000 * N := by
  choose! c hc e using fun i hi k hk => exists_mean' (F := fun y => f y - G i y) (s := (· * N) '' {c | c ∊ rb_farCell q S.n i k})
    ((connected _).isPreconnected.image _ (continuous_mul_const N).continuousOn).ordConnected (hf.sub (hG i))
    fun y hy => H i hi k y ((h i hi).cell hk hy)
  --> c : ℕ → ℕ → ℝ
  --> hc : ∀ i < S.n - 1, ∀ k < 96, c i k ∈ (fun x => x * N) '' {c | c ∊ rb_farCell q S.n i k}
  --> e : ∀ i < S.n - 1, ∀ k < 96, ∫ (x : ℝ) in S.ys i (q + i) k..S.ys i (q + i) (k + 1), f x - G i x = (S.ys i (q + i) (k + 1) - S.ys i (q + i) k) * c i k
  choose! d hd ed using hc
  --> d : ℕ → ℕ → ℝ;  hd : ∀ i < S.n - 1, ∀ k < 96, d i k ∈ {c | c ∊ rb_farCell q S.n i k}
  --> ed : ∀ i < S.n - 1, ∀ k < 96, (fun x => x * N) (d i k) = c i k
  have : ∑ i ∈ range (S.n - 1), ∑ k ∈ range 96, (S.ys i (q + i) (k + 1) - S.ys i (q + i) k) * d i k ∊ rb_farAll q S.n (S.n - 1) :=
    mem_fold (rb_farAll.eq_1 q S.n) fun i hi => mem_fold (rb_farLink.eq_1 q S.n _) fun k hk =>
      .mul (sub_sub_sub_cancel_right _ _ (S.o i) ▸ ((h i hi).ys (k + 1)).sub ((h i hi).ys k)) (hd i hi k hk)
  grw [← this.mag.lt .c3_20000 hp, ← abs_of_nonneg hN, ← abs_mul]
  --> ⊢ … ≤ |(∑ i ∈ Finset.range (S.n - 1), ∑ k ∈ Finset.range 96, (S.ys i (q + i) (k + 1) - S.ys i (q + i) k) * d i k) * N|
  rw [show S.R.yL = S.border 0 from rfl, show S.R.yR = S.border (S.n - 1) by rw [Sit.border, if_neg (by omega), if_pos rfl],
    int_split hf, ← Finset.sum_sub_distrib, Finset.sum_mul]
  --> ⊢ |∑ x ∈ Finset.range (S.n - 1), ((∫ (x : ℝ) in S.border x..S.border (x + 1), f x) - ∫ (y : ℝ) in S.border x..S.border (x + 1), G x y)| ≤ |∑ i ∈ Finset.range (S.n - 1), (∑ k ∈ Finset.range 96, …) * N|
  refine (congrArg _ (Finset.sum_congr rfl fun i hi => ?_)).le
  --> i : ℕ;  hi : i ∈ Finset.range (S.n - 1)
  --> ⊢ (∫ (x : ℝ) in S.border i..S.border (i + 1), f x) - ∫ (y : ℝ) in S.border i..S.border (i + 1), G i y = …
  rw [int_sub hf (hG i), int_link (hf.sub (hG i)) (q + i), Finset.sum_mul]
  --> ⊢ ∑ k ∈ Finset.range 96, ∫ (y : ℝ) in S.ys i (q + i) k..S.ys i (q + i) (k + 1), f y - G i y = ∑ i_1 ∈ Finset.range 96, (S.ys i (q + i) (i_1 + 1) - S.ys i (q + i) i_1) * d i i_1 * N
  refine Finset.sum_congr rfl fun k hk => ?_
  --> k : ℕ;  hk : k ∈ Finset.range 96  ⊢ … = (S.ys i (q + i) (k + 1) - S.ys i (q + i) k) * d i k * N
  rw [Finset.mem_range] at hi hk
  --> hi : i < S.n - 1;  hk : k < 96
  rw [e i hi k hk, ← ed i hi k hk, mul_assoc]

theorem valid_of {head : ℕ → ℕ} (H : rb_instOK (head 0) (head 1) (head 2) = 1) (H' : ∀ i < head 1 - 1, rb_linkOK (head 0 + i) = 1) :
    (Inst.of head rb_num).Valid := by
  intro R o f g t T N hf hg
  --> R : Ref;  o : ℕ → ℝ;  f g : ℝ → ℝ;  t : ℕ → ℝ;  T : (Inst.of head rb_num).Tube R o
  --> N : (Inst.of head rb_num).Near R f t;  hf : LocB f;  hg : LocB g
  --> ⊢ R.val - 1000 * R.res2 - (Inst.of head rb_num).M * (pin f - pin (R.F (Inst.of head rb_num).c)) ^ 2 + ∑ i ∈ Finset.range ((Inst.of head rb_num).n - 1), (Inst.of head rb_num).gamma (i + 1) * pX (R.T (i + 1)) * (t (i + 1) - R.T (i + 1)) ^ 2 ≤ JT (R.T 0) (R.T (Inst.of head rb_num).n) (Inst.of head rb_num).yL (Inst.of head rb_num).yR f g
  unfold rb_instOK at H; unfold rb_linkOK at H'
  --> H' : ∀ i < head 1 - 1, (if (∀ l < 8, ∀ p < 3, rb_pairOK (head 0 + i) l p (rb_side (head 0 + i) p 0) (rb_side (head 0 + i) p 1) = 1) ∧ ∀ a < rb_hint 2 (head 0 + i) + 1, ∀ b < rb_hint 3 (head 0 + i) + 1, ∀ c < rb_hint 4 (head 0 + i) + 1, rb_caseOK (head 0 + i) (rb_case (head 0 + i) 0 a) (rb_case (head 0 + i) 1 b) (rb_case (head 0 + i) 2 c) = 1 then 1 else 0) = 1
  replace H' (i hi) := ite_one (H' i hi)
  --> H' : ∀ i < head 1 - 1, …
  replace H := ite_one H
  obtain ⟨hn, hc, hL, hR, hM, eR, hs, hb, hp, hF⟩ := H
  --> hn : 2 ≤ head 1;  hc : head 2 < head 1;  hL : -200 ≤ rb_num 12 (head 0)
  --> hR : rb_num 13 (head 0) ≤ 200;  hM : 0 ≤ rb_num 14 (head 0)
  --> eR : rb_num 13 (head 0 + (head 1 - 1)) = rb_num 13 (head 0)
  --> hs : ∀ i < head 1 + 1, 4 * rb_num 10 (head 0 + i) ≤ 1 ∧ rb_num 10 (head 0 + i) * (|rb_num 0 (head 0 + i)| + rb_num 1 (head 0 + i) + 1) ≤ 22
  --> hp : ∀ i < head 1 - 1, ∀ k < 96, rb_pos (rb_sub rb_c1 (rb_farCell (head 0) (head 1) i k)) = 1
  --> hF : rb_pos (rb_sub rb_c3_20000 (rb_mag (rb_farAll (head 0) (head 1) (head 1 - 1)))) = 1
  obtain ⟨S, rfl, rfl, ef⟩ := exists_sit T N hf (Nat.lt_of_succ_lt hn) hs fun j hj => (hb j hj).1
  --> S : Sit (Inst.of head rb_num);  T : (Inst.of head rb_num).Tube S.R o
  --> N : (Inst.of head rb_num).Near S.R f S.t
  --> ef : ∀ j < S.n, ∀ x ∈ Ioo (S.t j) (S.t (j + 1)), f x = S.U j x + S.η j x
  --> ⊢ S.R.val - 1000 * S.R.res2 - (Inst.of head rb_num).M * (pin f - pin (S.R.F (Inst.of head rb_num).c)) ^ 2 + ∑ i ∈ …, (Inst.of head rb_num).gamma (i + 1) * pX (S.R.T (i + 1)) * (S.t (i + 1) - S.R.T (i + 1)) ^ 2 ≤ JT (S.R.T 0) (S.R.T (Inst.of head rb_num).n) (Inst.of head rb_num).yL (Inst.of head rb_num).yR f g
  rw [← show S.n = head 1 from S.n_eq] at hn hc eR hb hp hF H'
  --> H' : ∀ i < S.n - 1, …
  --> hF : rb_pos (rb_sub rb_c3_20000 (rb_mag (rb_farAll (head 0) S.n (S.n - 1)))) = 1
  --> hp : ∀ i < S.n - 1, ∀ k < 96, rb_pos (rb_sub rb_c1 (rb_farCell (head 0) S.n i k)) = 1
  --> eR : rb_num 13 (head 0 + (S.n - 1)) = rb_num 13 (head 0);  hc : head 2 < S.n;  hn : 2 ≤ S.n
  have row (j) (hj : j < S.n) : Row S j (head 0 + j) := ⟨hj, head, rfl, rfl⟩
  have border (j) (hj : j < S.n) : S.border j - S.o j ∊ rb_border (head 0 + j) := by
    have := row j hj
    --> this : Row S j (head 0 + j)
    rw [rb_border]; iv
    --> ⊢ S.border j - S.o j = if rb_hint 0 (head 0 + j) = 0 then 0 else rb_num (11 + rb_hint 0 (head 0 + j)) (head 0 + j) - S.o j
    rw [(hb j hj).2.1, Sit.border, T.yL, T.yR]
    --> ⊢ (if j = 0 then (Inst.of head rb_num).yL else if j = S.n - 1 then (Inst.of head rb_num).yR else S.o j) - S.o j = if (if j = 0 then 1 else if j = S.n - 1 then 2 else 0) = 0 then 0 else rb_num (11 + if j = 0 then 1 else if j = S.n - 1 then 2 else 0) (head 0 + j) - S.o j
    by_cases h0 : j = 0
    --> h0 : j = 0
    · subst h0; /-> hj : 0 < S.n;  this : Row S 0 (head 0 + 0)  ⊢ (if 0 = 0 then (Inst.of head rb_num).yL else if 0 = S.n - 1 then (Inst.of head rb_num).yR else S.o 0) - S.o 0 = if (if 0 = 0 then 1 else if 0 = S.n - 1 then 2 else 0) = 0 then 0 else rb_num (11 + if 0 = 0 then 1 else if 0 = S.n - 1 then 2 else 0) (head 0 + 0) - S.o 0 -/ rfl
    --> h0 : ¬j = 0
    rw [if_neg h0, if_neg h0]
    --> ⊢ (if j = S.n - 1 then (Inst.of head rb_num).yR else S.o j) - S.o j = if (if j = S.n - 1 then 2 else 0) = 0 then 0 else rb_num (11 + if j = S.n - 1 then 2 else 0) (head 0 + j) - S.o j
    by_cases h1 : j = S.n - 1 <;> simp [h1, eR]; /-> h1 : j = S.n - 1  ⊢ (Inst.of head rb_num).yR = rb_num 13 (head 0) -/ rfl
  have link (i) (hi : i < S.n - 1) : Link S i (head 0 + i) := ⟨row i (by omega), by omega, border i (by omega), border (i + 1) (by omega),
    fun k hk y hy θ hθ => ⟨(far row (by omega) hy (hp i hi k hk) hθ).1,
      (far (S := S.ref) (fun j hj => (row j hj).ref) (Nat.add_lt_of_lt_sub hi) hy (hp i hi k hk) hθ).1⟩⟩
  have far {i k y θ} (hi : i < S.n - 1) (h : Cell S i (head 0 + i) k y) hθ := (far (θ := θ) row h.link.lt h.mem (hp i hi k h.lt) hθ).2
  --> far : ∀ {i k : ℕ} {y θ : ℝ}, i < S.n - 1 → Cell S i (head 0 + i) k y → θ ∈ Icc 0 1 → (∃ c, c ∊ rb_farCell (head 0) S.n i k ∧ c * (2 * S.size) = S.Q θ y - S.Qn i θ y) ∧ (θ = 0 → ∃ c, c ∊ rb_farCell (head 0) S.n i k ∧ c * (3 * S.size) = S.X (S.R.g y) y - S.Xn i y)
  have h0 := (S.q_nonneg hc).trans (S.le_size hc).1
  --> h0 : 0 ≤ S.size
  refine le_of_eq_of_le ?_ ((S.bound hg (hL.trans T.yL.ge) (T.yR.trans_le hR)
    (c := fun i l => S.spring i (head 0 + i) (fit (head 0 + i) l 0 0) (fit (head 0 + i) l 1 0) (fit (head 0 + i) l 2 0) |fit (head 0 + i) l 2 1|)
    (X := fun i => ∫ y in S.border i..S.border (i + 1), S.Xn i y) (A := fun j => S.loan 11 j (head 0 + j)) (B := fun j => S.loan 4 j (head 0 + j))
    (C := fun j => if j = head 2 then rb_num 14 (head 0) * E (1 / 4) (11 / 4) (S.η j) ^ 2 else 0)
    (fun θ hθ j hj x => ?_) (fun l hl t ht => ?_) ?_ (fun i hi => ?_) fun j hj => ?_).trans_eq ?_)
  --> ⊢ … = (S.R.val - 1000 * S.R.res2 - ∑ j ∈ Finset.range S.n, if j = head 2 then rb_num 14 (head 0) * E (1 / 4) (11 / 4) (S.η j) ^ 2 else 0) + ∑ i ∈ Finset.range (S.n - 1), (Inst.of head rb_num).gamma (i + 1) * pX (S.R.T (i + 1)) * (S.t (i + 1) - S.R.T (i + 1)) ^ 2
  · rw [Finset.sum_ite_eq', if_pos (Finset.mem_range.2 hc), pin, pin, ← E, ← E, E_sub hf (T.reg.cont (Inst.of head rb_num).c (hc.trans_eq S.R_n.symm)).locB,
      E_congr (G := S.η (head 2)) (by norm_num) fun x hx => ?_, S.n_eq]
    --> ⊢ S.R.val - 1000 * S.R.res2 - (Inst.of head rb_num).M * E (1 / 4) (11 / 4) (S.η (head 2)) ^ 2 + … = S.R.val - 1000 * S.R.res2 - rb_num 14 (head 0) * E (1 / 4) (11 / 4) (S.η (head 2)) ^ 2 + ∑ i ∈ Finset.range ((Inst.of head rb_num).n - 1), …
    · rfl
    --> x : ℝ;  hx : x ∈ Ioo (1 / 4) (11 / 4)  ⊢ f x - S.R.F (Inst.of head rb_num).c x = S.η (head 2) x
    rw [ef _ hc x (Ioo_subset_Ioo N.pin.1 N.pin.2 hx), S.U_eq hc, clamp_of_mem (j := head 2) ⟨T.pin.1.trans hx.1.le, hx.2.le.trans T.pin.2⟩]
    --> ⊢ S.R.F (head 2) x + S.η (head 2) x - S.R.F (Inst.of head rb_num).c x = S.η (head 2) x
    exact add_sub_cancel_left ..
  --> θ : ℝ;  hθ : θ ∈ Icc 0 1;  j : ℕ;  hj : j < S.n;  x : ℝ
  --> ⊢ S.R.yL + 7 ≤ S.u θ j x ∧ S.u θ j x + 7 ≤ S.R.yR
  · have := (row j hj).reach x ((row j hj).abs_le x hθ)
    --> this : S.U j x + θ * S.η j x ∊ rb_reach (head 0 + j)
    obtain ⟨-, -, h1, h2, -⟩ := hb j hj
    --> h1 : rb_pos (rb_sub (rb_reach (head 0 + j)) (rb_add (rb_val 12 (head 0)) rb_c7)) = 1
    --> h2 : rb_pos (rb_sub (rb_val 13 (head 0)) (rb_add (rb_reach (head 0 + j)) rb_c7)) = 1
    rw [T.yL, T.yR]; /-> ⊢ (Inst.of head rb_num).yL + 7 ≤ S.u θ j x ∧ S.u θ j x + 7 ≤ (Inst.of head rb_num).yR -/ exact ⟨((Mem.val.add .c7).lt this h1).le, ((this.add .c7).lt .val h2).le⟩
  --> l : ℕ;  hl : l < 8;  t : ℝ;  ht : t ∈ Icc (↑l) (↑l + 1)
  --> ⊢ ∑ i ∈ Finset.range (S.n - 1), S.spring i (head 0 + i) (fit (head 0 + i) l 0 0) (fit (head 0 + i) l 1 0) (fit (head 0 + i) l 2 0) |fit (head 0 + i) l 2 1| - 3 / 10000 * S.size ≤ ∫ (y : ℝ) in S.R.yL..S.R.yR, S.Q (t / 8) y
  · have hθ := Stair.cell_sub hl ht
    --> hθ : t / 8 ∈ Icc 0 1
    have := int_far hn link hF (fun i hi k y h => (far hi h hθ).1) (by positivity) (by fun_prop) (by fun_prop)
    --> this : |(∫ (y : ℝ) in S.R.yL..S.R.yR, S.Q (t / 8) y) - ∑ i ∈ Finset.range (S.n - 1), ∫ (y : ℝ) in S.border i..S.border (i + 1), S.Qn i (t / 8) y| ≤ 3 / 20000 * (2 * S.size)
    linear_combination (abs_le.1 this).1 + Finset.sum_le_sum (s := range (S.n - 1)) fun i hi =>
      (link i (Finset.mem_range.1 hi)).spring ⟨hθ, .frac ht⟩ ((H' i (Finset.mem_range.1 hi)).1 l hl)
  --> ⊢ ∫ (y : ℝ) in S.R.yL..S.R.yR, S.X (S.R.g y) y ≤ (∑ i ∈ Finset.range (S.n - 1), ∫ (y : ℝ) in S.border i..S.border (i + 1), S.Xn i y) + 9 / 20000 * S.size
  · have := int_far hn link hF (fun i hi k y h => (far hi h (left_mem_Icc.2 zero_le_one)).2 rfl) (by positivity) (by fun_prop) (by fun_prop)
    --> this : |(∫ (y : ℝ) in S.R.yL..S.R.yR, S.X (S.R.g y) y) - ∑ i ∈ Finset.range (S.n - 1), ∫ (y : ℝ) in S.border i..S.border (i + 1), S.Xn i y| ≤ 3 / 20000 * (3 * S.size)
    linear_combination (abs_le.1 this).2
  --> i : ℕ;  hi : i ∈ Finset.range (S.n - 1)
  --> ⊢ ∫ (y : ℝ) in S.border i..S.border (i + 1), S.Xn i y ≤ S.own i + 307 / 5000 * pX (S.R.T (i + 1)) * S.s (i + 1) * (S.ξ i ^ 2 - S.ξ (i + 1) ^ 2) + ∑ l ∈ Finset.range 8, (15 - 2 * ↑l) / 64 * S.spring i (head 0 + i) (fit (head 0 + i) l 0 0) (fit (head 0 + i) l 1 0) (fit (head 0 + i) l 2 0) |fit (head 0 + i) l 2 1| + S.loan 11 i (head 0 + i) + S.loan 4 (i + 1) (head 0 + (i + 1))
  · rw [Finset.mem_range] at hi
    --> hi : i < S.n - 1
    obtain ⟨a, ha, h0⟩ := ((link i hi).row.move two_pos).exists_piece (rb_hint 2 (head 0 + i))
    --> a : ℕ;  ha : a ≤ rb_hint 2 (head 0 + i)
    --> h0 : S.t (i + 0) - S.R.T (i + 0) ∊ rb_piece (rb_pm (rb_val 10 (head 0 + i + 0))) (rb_hint 2 (head 0 + i)) a
    obtain ⟨b, hb, h1⟩ := ((link i hi).row.move one_lt_two).exists_piece (rb_hint 3 (head 0 + i))
    --> b : ℕ;  hb : b ≤ rb_hint 3 (head 0 + i)
    --> h1 : S.t (i + 1) - S.R.T (i + 1) ∊ rb_piece (rb_pm (rb_val 10 (head 0 + i + 1))) (rb_hint 3 (head 0 + i)) b
    obtain ⟨c, hc, h2⟩ := ((row _ (link i hi).lt).move one_lt_two).exists_piece (rb_hint 4 (head 0 + i))
    --> c : ℕ;  hc : c ≤ rb_hint 4 (head 0 + i)
    --> h2 : S.t (i + 1 + 1) - S.R.T (i + 1 + 1) ∊ rb_piece (rb_pm (rb_val 10 (head 0 + (i + 1) + 1))) (rb_hint 4 (head 0 + i)) c
    exact (link i hi).case ((H' i hi).2 a (Nat.lt_succ_of_le ha) b (Nat.lt_succ_of_le hb) c (Nat.lt_succ_of_le hc)) h0 h1 h2
  --> j : ℕ;  hj : j ∈ Finset.range S.n
  --> ⊢ ((if j = S.n - 1 then 0 else S.loan 11 j (head 0 + j)) + if j = 0 then 0 else S.loan 4 j (head 0 + j)) ≤ 307 / 5000 * (S.ref.m j * S.ξ j ^ 2 + S.var j) - 3 / 2000 * S.moved j + if j = head 2 then rb_num 14 (head 0) * E (1 / 4) (11 / 4) (S.η j) ^ 2 else 0
  · rw [Finset.mem_range] at hj
    --> hj : j < S.n
    obtain ⟨-, e, -, -, h1, h2⟩ := hb j hj
    --> e : rb_hint 0 (head 0 + j) = if j = 0 then 1 else if j = S.n - 1 then 2 else 0
    --> h1 : rb_pos (rb_par 3 (head 0 + j)) = 1
    --> h2 : rb_branchOK (head 0 + j) (if j = head 2 then rb_val 14 (head 0) else rb_c0) = 1
    refine ((row j hj).branch h2 (.ite .val .c0) hn e).trans (add_le_add le_rfl ?_)
    --> ⊢ (if j = head 2 then rb_num 14 (head 0) else 0) * (mass (1 / 4) (11 / 4) ^ 2 / (1 + par 3 (head 0 + j)) * S.ξ j ^ 2 - mass (1 / 4) (11 / 4) * (1 - mass (1 / 4) (11 / 4) / S.m j) / par 3 (head 0 + j) * S.var j) ≤ …
    split_ifs with e
    --> e : j = head 2  ⊢ rb_num 14 (head 0) * … ≤ …
    · subst e; exact mul_le_mul_of_nonneg_left (S.pin_le hj N.pin.1 (by norm_num) N.pin.2 (Mem.par.pos h1)) hM
    --> e : ¬j = head 2
    --> ⊢ 0 * (mass (1 / 4) (11 / 4) ^ 2 / (1 + par 3 (head 0 + j)) * S.ξ j ^ 2 - mass (1 / 4) (11 / 4) * (1 - mass (1 / 4) (11 / 4) / S.m j) / par 3 (head 0 + j) * S.var j) ≤ 0
    · exact (zero_mul _).le
  --> ⊢ (∑ j ∈ Finset.range S.n, E (S.t j) (S.t (j + 1)) fun x => (S.U j x + S.η j x - x) ^ 2 / 16 + riskT S.R.yL S.R.yR g (S.U j x + S.η j x)) = …
  · rw [JT, ← T.yL, ← T.yR, ← S.first, ← S.n_eq, ← S.last, int_split (by fun_prop)]
    --> ⊢ … = ∑ k ∈ Finset.range S.n, ∫ (x : ℝ) in S.t k..S.t (k + 1), pX x * ((f x - x) ^ 2 / 16 + riskT S.R.yL S.R.yR g (f x))
    exact Finset.sum_congr rfl fun j hj => E_congr (S.lt (Finset.mem_range.1 hj)).le fun x hx => by rw [ef j (Finset.mem_range.1 hj) x hx]

def Hyp : Prop :=
  ∀ k < rb_count, rb_instOK (rb_head k 0) (rb_head k 1) (rb_head k 2) = 1 ∧
    ∀ i < rb_head k 1 - 1, rb_linkOK (rb_head k 0 + i) = 1

def inst (k : ℕ) : Inst := .of (rb_head k) rb_num

theorem valid (h : Hyp) {k : ℕ} (hk : k < rb_count) : (inst k).Valid := valid_of (h k hk).1 (h k hk).2

end

end W.Rb

end

section -- Ev.Defs


/-! References with polynomial branches. -/

namespace W.Ev

/-- Branch `i` has coefficients `c i k`, for `k < deg i`, in the variable that runs over `[-1, 1]` on its cell. -/
noncomputable def polyRef (n : ℕ) (T : ℕ → ℝ) (deg : ℕ → ℕ) (c : ℕ → ℕ → ℝ) (yL yR : ℝ) : Ref where
  n := n
  T := T
  F i x := ∑ k ∈ Finset.range (deg i), c i k * ((2 * x - T i - T (i + 1)) / (T (i + 1) - T i)) ^ k
  yL := yL
  yR := yR

end W.Ev

end

section -- Ev.Quad


/-! Quadrature of holomorphic functions, and the complex Gaussian. -/

namespace W.Ev

open Finset Metric

noncomputable section

/-- A quadrature rule on `[-1, 1]`, with error `eps` for functions bounded by 1 on the disc of radius `rho`. -/
structure Rule where
  N : ℕ
  t : ℕ → ℝ
  w : ℕ → ℝ
  rho : ℝ
  eps : ℝ

structure Rule.Good (r : Rule) : Prop where
  rho_gt : 1 < r.rho
  t_le : ∀ m < r.N, |r.t m| ≤ 1
  w_nonneg : ∀ m < r.N, 0 ≤ r.w m
  w_sum : ∑ m ∈ range r.N, r.w m ≤ 3
  err : ∃ K, ∑ k ∈ range K, |(1 + (-1) ^ k) / ((k + 1 : ℕ) : ℝ) - ∑ m ∈ range r.N, r.w m * r.t m ^ k| / r.rho ^ k
    + 5 / r.rho ^ K / (1 - 1 / r.rho) ≤ r.eps

theorem taylor_disc {F : ℂ → ℂ} {ρ B : ℝ} (hρ : 1 < ρ) (hF : ∀ z, ‖z‖ ≤ ρ → DifferentiableAt ℂ F z ∧ ‖F z‖ ≤ B) :
    ∃ a : ℕ → ℂ, (∀ k, ‖a k‖ ≤ B * (1 / ρ) ^ k) ∧
      ∀ z K, ‖z‖ ≤ 1 → ‖F z - ∑ k ∈ range K, a k * z ^ k‖ ≤ B * (1 / ρ) ^ K / (1 - 1 / ρ) := by
  have h0 : 0 < ρ := by linarith
  have hd : DifferentiableOn ℂ F (closedBall 0 ρ) := fun z hz =>
    (hF z (by simpa using hz)).1.differentiableWithinAt
  have ha (k : ℕ) : ‖iteratedDeriv k F 0 / k.factorial‖ ≤ B * (1 / ρ) ^ k := by
    rw [norm_div, Complex.norm_natCast, div_le_iff₀ (by positivity)]
    --> ⊢ ‖iteratedDeriv k F 0‖ ≤ B * (1 / ρ) ^ k * ↑k.factorial
    exact (Complex.norm_iteratedDeriv_le_of_forall_mem_sphere_norm_le k h0 (hd.diffContOnCl_ball le_rfl)
      fun z hz => (hF z (mem_sphere_zero_iff_norm.1 hz).le).2).trans_eq (by ring)
  refine ⟨_, ha, fun z K hz => ?_⟩
  --> z : ℂ;  K : ℕ;  hz : ‖z‖ ≤ 1
  --> ⊢ ‖F z - ∑ k ∈ range K, iteratedDeriv k F 0 / ↑k.factorial * z ^ k‖ ≤ B * (1 / ρ) ^ K / (1 - 1 / ρ)
  rw [norm_sub_rev]
  --> ⊢ ‖∑ k ∈ range K, iteratedDeriv k F 0 / ↑k.factorial * z ^ k - F z‖ ≤ B * (1 / ρ) ^ K / (1 - 1 / ρ)
  refine norm_sub_le_of_geometric_bound_of_hasSum ((div_lt_one h0).2 hρ) (fun k => ?_) ?_ K
  --> k : ℕ  ⊢ ‖iteratedDeriv k F 0 / ↑k.factorial * z ^ k‖ ≤ B * (1 / ρ) ^ k
  · rw [norm_mul, norm_pow]
    --> ⊢ ‖iteratedDeriv k F 0 / ↑k.factorial‖ * ‖z‖ ^ k ≤ B * (1 / ρ) ^ k
    exact (mul_le_of_le_one_right (norm_nonneg _) (pow_le_one₀ (norm_nonneg _) hz)).trans (ha k)
  --> ⊢ HasSum (fun k => iteratedDeriv k F 0 / ↑k.factorial * z ^ k) (F z)
  · refine (Complex.hasSum_taylorSeries_on_ball (z := z) (hd.mono ball_subset_closedBall)
      (by simpa using hz.trans_lt hρ)).congr_fun fun k => ?_
    --> k : ℕ
    --> ⊢ iteratedDeriv k F 0 / ↑k.factorial * z ^ k = (↑k.factorial)⁻¹ • (z - 0) ^ k • iteratedDeriv k F 0
    simp only [smul_eq_mul]; /-> ⊢ iteratedDeriv k F 0 / ↑k.factorial * z ^ k = (↑k.factorial)⁻¹ * ((z - 0) ^ k * iteratedDeriv k F 0) -/ ring

theorem Rule.Good.unit {r : Rule} (h : r.Good) {F : ℂ → ℂ} {B : ℝ}
    (hF : ∀ z, ‖z‖ ≤ r.rho → DifferentiableAt ℂ F z ∧ ‖F z‖ ≤ B) :
    ‖(∫ t : ℝ in (-1)..1, F t) - ∑ m ∈ range r.N, r.w m * F (r.t m)‖ ≤ r.eps * B := by
  obtain ⟨a, ha, hT⟩ := taylor_disc h.rho_gt hF
  --> a : ℕ → ℂ;  ha : ∀ (k : ℕ), ‖a k‖ ≤ B * (1 / r.rho) ^ k
  --> hT : ∀ (z : ℂ) (K : ℕ), ‖z‖ ≤ 1 → ‖F z - ∑ k ∈ range K, a k * z ^ k‖ ≤ B * (1 / r.rho) ^ K / (1 - 1 / r.rho)
  obtain ⟨K, hK⟩ := h.err
  --> K : ℕ
  --> hK : ∑ k ∈ range K, |(1 + (-1) ^ k) / ↑(k + 1) - ∑ m ∈ range r.N, r.w m * r.t m ^ k| / r.rho ^ k + 5 / r.rho ^ K / (1 - 1 / r.rho) ≤ r.eps
  have hρ := h.rho_gt
  --> hρ : 1 < r.rho
  have hB : 0 ≤ B := (norm_nonneg _).trans (hF 0 (by simp; linarith)).2
  replace hT (t : ℝ) (ht : |t| ≤ 1) := hT t K (by simpa using ht)
  --> hT : ∀ (t : ℝ), |t| ≤ 1 → ‖F ↑t - ∑ k ∈ range K, a k * ↑t ^ k‖ ≤ B * (1 / r.rho) ^ K / (1 - 1 / r.rho)
  set E := B * (1 / r.rho) ^ K / (1 - 1 / r.rho) with hE
  have hE0 : 0 ≤ E := (norm_nonneg _).trans (hT 0 (by simp))
  have hm {t : ℝ} (ht : t ∈ Set.uIcc (-1) 1) : |t| ≤ 1 := by simpa [abs_le] using ht
  have h1 : ‖(∫ t : ℝ in (-1)..1, F t) - ∫ t : ℝ in (-1)..1, ∑ k ∈ range K, a k * t ^ k‖ ≤ 2 * E := by
    rw [← intervalIntegral.integral_sub _ (Continuous.intervalIntegrable (by fun_prop) _ _)]
    --> ⊢ ‖∫ (x : ℝ) in -1..1, F ↑x - ∑ k ∈ range K, a k * ↑x ^ k‖ ≤ 2 * E
    · exact (intervalIntegral.norm_integral_le_of_norm_le_const fun t ht =>
        hT t (hm (Set.uIoc_subset_uIcc ht))).trans_eq (by norm_num; /-> ⊢ E * 2 = 2 * E -/ ring)
    --> ⊢ IntervalIntegrable (fun t => F ↑t) MeasureTheory.volume (-1) 1
    · exact ContinuousOn.intervalIntegrable fun t ht => ((hF t (by simpa using (hm ht).trans hρ.le)).1.continuousAt.comp
        Complex.continuous_ofReal.continuousAt).continuousWithinAt
  have h2 : ‖(∫ t : ℝ in (-1)..1, ∑ k ∈ range K, a k * t ^ k) - ∑ m ∈ range r.N, r.w m * ∑ k ∈ range K, a k * r.t m ^ k‖
      ≤ B * ∑ k ∈ range K, |(1 + (-1) ^ k) / ((k + 1 : ℕ) : ℝ) - ∑ m ∈ range r.N, r.w m * r.t m ^ k| / r.rho ^ k := by
    rw [intervalIntegral.integral_finsetSum fun _ _ => Continuous.intervalIntegrable (by fun_prop) _ _]
    --> ⊢ ‖(∑ i ∈ range K, ∫ (x : ℝ) in -1..1, a i * ↑x ^ i) - …‖ ≤ …
    simp only [mul_sum]
    --> ⊢ ‖… - ∑ x ∈ range r.N, ∑ i ∈ range K, ↑(r.w x) * (a i * ↑(r.t x) ^ i)‖ ≤ ∑ i ∈ range K, B * (|(1 + (-1) ^ i) / ↑(i + 1) - ∑ m ∈ range r.N, r.w m * r.t m ^ i| / r.rho ^ i)
    rw [sum_comm, ← sum_sub_distrib]
    --> ⊢ ‖∑ x ∈ range K, ((∫ (x_1 : ℝ) in -1..1, a x * ↑x_1 ^ x) - ∑ x_1 ∈ range r.N, ↑(r.w x_1) * (a x * ↑(r.t x_1) ^ x))‖ ≤ …
    refine norm_sum_le_of_le _ fun k _ => ?_
    --> k : ℕ;  x✝ : k ∈ range K
    --> ⊢ ‖(∫ (x : ℝ) in -1..1, a k * ↑x ^ k) - ∑ x ∈ range r.N, ↑(r.w x) * (a k * ↑(r.t x) ^ k)‖ ≤ B * (|(1 + (-1) ^ k) / ↑(k + 1) - ∑ m ∈ range r.N, r.w m * r.t m ^ k| / r.rho ^ k)
    have : (∫ t : ℝ in (-1)..1, a k * t ^ k) - ∑ m ∈ range r.N, r.w m * (a k * r.t m ^ k) =
        a k * ((1 + (-1) ^ k) / ((k + 1 : ℕ) : ℝ) - ∑ m ∈ range r.N, r.w m * r.t m ^ k : ℝ) := by
      simp only [intervalIntegral.integral_const_mul, ← Complex.ofReal_pow, intervalIntegral.integral_ofReal,
        integral_pow, mul_left_comm _ (a k), ← mul_sum]
      --> ⊢ a k * ↑((1 ^ (k + 1) - (-1) ^ (k + 1)) / (↑k + 1)) - a k * ∑ i ∈ range r.N, ↑(r.w i) * ↑(r.t i ^ k) = …
      push_cast; /-> ⊢ a k * … - a k * ∑ x ∈ range r.N, ↑(r.w x) * ↑(r.t x) ^ k = a k * ((1 + (-1) ^ k) / (↑k + 1) - ∑ x ∈ range r.N, ↑(r.w x) * ↑(r.t x) ^ k) -/ ring
    rw [this, norm_mul, Complex.norm_real, Real.norm_eq_abs]
    --> ⊢ ‖a k‖ * … ≤ B * (|(1 + (-1) ^ k) / ↑(k + 1) - ∑ m ∈ range r.N, r.w m * r.t m ^ k| / r.rho ^ k)
    exact (mul_le_mul_of_nonneg_right (ha k) (abs_nonneg _)).trans_eq (by ring)
  have h3 : ‖∑ m ∈ range r.N, r.w m * ∑ k ∈ range K, a k * r.t m ^ k - ∑ m ∈ range r.N, r.w m * F (r.t m)‖ ≤ 3 * E := by
    refine le_trans ?_ (mul_le_mul_of_nonneg_right h.w_sum hE0)
    --> ⊢ … ≤ (∑ m ∈ range r.N, r.w m) * E
    rw [← sum_sub_distrib, sum_mul]
    --> ⊢ ‖∑ x ∈ range r.N, (↑(r.w x) * ∑ k ∈ range K, a k * ↑(r.t x) ^ k - ↑(r.w x) * F ↑(r.t x))‖ ≤ ∑ i ∈ range r.N, r.w i * E
    refine norm_sum_le_of_le _ fun m hm => ?_
    --> m : ℕ;  hm : m ∈ range r.N
    --> ⊢ ‖↑(r.w m) * ∑ k ∈ range K, a k * ↑(r.t m) ^ k - ↑(r.w m) * F ↑(r.t m)‖ ≤ r.w m * E
    rw [mem_range] at hm
    --> hm : m < r.N
    rw [← mul_sub, norm_mul, Complex.norm_of_nonneg (h.w_nonneg m hm), norm_sub_rev]
    --> ⊢ r.w m * ‖F ↑(r.t m) - ∑ k ∈ range K, a k * ↑(r.t m) ^ k‖ ≤ r.w m * E
    exact mul_le_mul_of_nonneg_left (hT _ (h.t_le m hm)) (h.w_nonneg m hm)
  have := norm_add_le_of_le (norm_add_le_of_le h1 h2) h3
  --> this : ‖((∫ (t : ℝ) in -1..1, F ↑t) - ∫ (t : ℝ) in -1..1, ∑ k ∈ range K, a k * ↑t ^ k) + ((∫ (t : ℝ) in -1..1, ∑ k ∈ range K, a k * ↑t ^ k) - ∑ m ∈ range r.N, ↑(r.w m) * ∑ k ∈ range K, a k * ↑(r.t m) ^ k) + (∑ m ∈ range r.N, ↑(r.w m) * ∑ k ∈ range K, a k * ↑(r.t m) ^ k - ∑ m ∈ range r.N, ↑(r.w m) * F ↑(r.t m))‖ ≤ 2 * E + B * ∑ k ∈ range K, |(1 + (-1) ^ k) / ↑(k + 1) - ∑ m ∈ range r.N, r.w m * r.t m ^ k| / r.rho ^ k + 3 * E
  rw [sub_add_sub_cancel, sub_add_sub_cancel] at this
  --> this : ‖(∫ (t : ℝ) in -1..1, F ↑t) - …‖ ≤ …
  exact (this.trans_eq (by rw [hE]; ring)).trans (mul_le_mul_of_nonneg_right hK hB)

/-- The rule's nodes and weights on `[a, b]`. -/
def Rule.node (r : Rule) (a b : ℝ) (m : ℕ) : ℝ := (a + b) / 2 + (b - a) / 2 * r.t m
def Rule.wt (r : Rule) (a b : ℝ) (m : ℕ) : ℝ := (b - a) / 2 * r.w m

theorem Rule.Good.panel {r : Rule} (h : r.Good) {f : ℝ → ℂ} (F : ℂ → ℂ) {a b B : ℝ} (hab : a ≤ b)
    (hf : ∀ t : ℝ, f ((a + b) / 2 + (b - a) / 2 * t) = F t)
    (hF : ∀ z, ‖z‖ ≤ r.rho → DifferentiableAt ℂ F z ∧ ‖F z‖ ≤ B) :
    ‖(∫ x in a..b, f x) - ∑ m ∈ range r.N, r.wt a b m * f (r.node a b m)‖ ≤ (b - a) / 2 * r.eps * B := by
  have h0 : 0 ≤ (b - a) / 2 := by linarith
  have := intervalIntegral.smul_integral_comp_add_mul (a := -1) (b := 1) f ((b - a) / 2) ((a + b) / 2)
  --> this : ((b - a) / 2) • ∫ (x : ℝ) in -1..1, f ((a + b) / 2 + (b - a) / 2 * x) = ∫ (x : ℝ) in (a + b) / 2 + (b - a) / 2 * -1..(a + b) / 2 + (b - a) / 2 * 1, f x
  rw [show (a + b) / 2 + (b - a) / 2 * -1 = a by ring, show (a + b) / 2 + (b - a) / 2 * 1 = b by ring] at this
  --> this : ((b - a) / 2) • ∫ (x : ℝ) in -1..1, f ((a + b) / 2 + (b - a) / 2 * x) = ∫ (x : ℝ) in a..b, f x
  simp only [← this, Rule.wt, Rule.node, hf, Complex.ofReal_mul, mul_assoc, ← mul_sum, Complex.real_smul]
  --> ⊢ ‖(↑((b - a) / 2) * ∫ (x : ℝ) in -1..1, F ↑x) - ↑((b - a) / 2) * ∑ i ∈ range r.N, ↑(r.w i) * F ↑(r.t i)‖ ≤ (b - a) / 2 * (r.eps * B)
  rw [← mul_sub, norm_mul, Complex.norm_of_nonneg h0]
  --> ⊢ (b - a) / 2 * ‖(∫ (x : ℝ) in -1..1, F ↑x) - …‖ ≤ (b - a) / 2 * (r.eps * B)
  exact mul_le_mul_of_nonneg_left (h.unit hF) h0

theorem Rule.Good.eps_nonneg {r : Rule} (h : r.Good) : 0 ≤ r.eps := by
  simpa using (norm_nonneg _).trans (h.unit (F := fun _ => 0) (B := 1) (by simp))

theorem cauchy_margin {F F' : ℂ → ℂ} {R B : ℝ} (hd : ∀ z, HasDerivAt F (F' z) z) (hB : ∀ z, ‖z‖ ≤ R → ‖F z‖ ≤ B)
    {v : ℂ} (hv : ‖v‖ + 1 / 64 ≤ R) : ‖F' v‖ ≤ 64 * B := by
  rw [← (hd v).deriv]
  --> ⊢ ‖deriv F v‖ ≤ 64 * B
  refine (Complex.norm_deriv_le_of_forall_mem_sphere_norm_le (R := 1 / 64) (by norm_num)
    (Differentiable.diffContOnCl fun z => (hd z).differentiableAt) fun z hz => hB z ?_).trans_eq (by ring)
  --> z : ℂ;  hz : z ∈ sphere v (1 / 64)  ⊢ ‖z‖ ≤ R
  exact (norm_le_of_mem_closedBall (sphere_subset_closedBall hz)).trans hv

theorem hasDerivAt_param {F F' : ℂ → ℝ → ℂ} (hF : ∀ z, Continuous (F z)) (hF' : Continuous fun p : ℂ × ℝ => F' p.1 p.2)
    (hd : ∀ z x, HasDerivAt (F · x) (F' z x) z) (a b : ℝ) (z : ℂ) :
    HasDerivAt (fun z => ∫ x in a..b, F z x) (∫ x in a..b, F' z x) z := by
  obtain ⟨C, hC⟩ := ((isCompact_closedBall z 1).prod (isCompact_uIcc (a := a) (b := b))).exists_bound_of_continuousOn
    hF'.continuousOn
  --> C : ℝ;  hC : ∀ x ∈ closedBall z 1 ×ˢ Set.uIcc a b, ‖F' x.1 x.2‖ ≤ C
  exact (intervalIntegral.hasDerivAt_integral_of_dominated_loc_of_deriv_le (bound := fun _ => C)
    (closedBall_mem_nhds z one_pos) (.of_forall fun z => (hF z).aestronglyMeasurable) ((hF z).intervalIntegrable _ _)
    (hF'.comp (Continuous.prodMk_right z)).aestronglyMeasurable
    (.of_forall fun y hy u hu => hC (u, y) ⟨hu, Set.uIoc_subset_uIcc hy⟩)
    intervalIntegrable_const (.of_forall fun y _ u _ => hd u y)).2

def bell (z : ℝ) : ℝ := Real.exp (-z ^ 2 / 2)
def bellC (z : ℂ) : ℂ := Complex.exp (-z ^ 2 / 2)
def phiC (z : ℂ) : ℂ := bellC z / (Real.sqrt (2 * Real.pi) : ℝ)

@[push_cast] theorem cast_bell (z : ℝ) : (bell z : ℂ) = bellC z := by simp [bell, bellC]
@[push_cast] theorem cast_phi (z : ℝ) : (phi z : ℂ) = phiC z := by simp [phi, phiC, bellC]
@[push_cast] theorem cast_pX (z : ℝ) : (pX z : ℂ) = phiC (z / 4) / 4 := by simp [pX, cast_phi]

@[fun_prop] theorem differentiable_bellC : Differentiable ℂ bellC := by unfold bellC; /-> ⊢ Differentiable ℂ fun z => Complex.exp (-z ^ 2 / 2) -/ fun_prop
@[fun_prop] theorem differentiable_phiC : Differentiable ℂ phiC := by unfold phiC; /-> ⊢ Differentiable ℂ fun z => bellC z / ↑√(2 * Real.pi) -/ fun_prop
@[fun_prop] theorem continuous_phiC : Continuous phiC := differentiable_phiC.continuous

theorem hasDerivAt_bellC (z : ℂ) : HasDerivAt bellC (-z * bellC z) z :=
  ((hasDerivAt_pow 2 z).fun_neg.div_const 2).cexp.congr_deriv (by unfold bellC; /-> ⊢ Complex.exp (-z ^ 2 / 2) * (-(↑2 * z ^ (2 - 1)) / 2) = -z * Complex.exp (-z ^ 2 / 2) -/ ring)

theorem hasDerivAt_phiC (z : ℂ) : HasDerivAt phiC (-z * phiC z) z :=
  ((hasDerivAt_bellC z).div_const _).congr_deriv (by unfold phiC; /-> ⊢ -z * bellC z / ↑√(2 * Real.pi) = -z * (bellC z / ↑√(2 * Real.pi)) -/ ring)

theorem phiC_sub (s v : ℂ) : phiC (s - v) = phiC s * bellC v * Complex.exp (s * v) := by
  simp only [phiC, bellC, div_mul_eq_mul_div, ← Complex.exp_add]
  --> ⊢ Complex.exp (-(s - v) ^ 2 / 2) / ↑√(2 * Real.pi) = Complex.exp (-s ^ 2 / 2 + -v ^ 2 / 2 + s * v) / ↑√(2 * Real.pi)
  congr 2; /-> ⊢ -(s - v) ^ 2 / 2 = -s ^ 2 / 2 + -v ^ 2 / 2 + s * v -/ ring

theorem norm_phiC (z : ℂ) : ‖phiC z‖ = phi z.re * Real.exp (z.im ^ 2 / 2) := by
  rw [phiC, norm_div, Complex.norm_of_nonneg (Real.sqrt_nonneg _), bellC, Complex.norm_exp, phi, div_mul_eq_mul_div,
    ← Real.exp_add]
  --> ⊢ Real.exp (-z ^ 2 / 2).re / √(2 * Real.pi) = Real.exp (-z.re ^ 2 / 2 + z.im ^ 2 / 2) / √(2 * Real.pi)
  congr 2; simp [sq]; /-> ⊢ (z.im * z.im - z.re * z.re) / 2 = -(z.re * z.re) / 2 + z.im * z.im / 2 -/ ring

theorem norm_bellC_le {v : ℂ} {R : ℝ} (h : ‖v‖ ≤ R) : ‖bellC v‖ ≤ Real.exp (R ^ 2 / 2) := by
  refine (Complex.norm_exp_le_exp_norm _).trans ?_
  --> ⊢ Real.exp ‖-v ^ 2 / 2‖ ≤ Real.exp (R ^ 2 / 2)
  simp only [norm_div, norm_neg, norm_pow, Complex.norm_ofNat]; /-> ⊢ Real.exp (‖v‖ ^ 2 / 2) ≤ Real.exp (R ^ 2 / 2) -/ gcongr

/-- A bound for `phiC` on the disc of radius `r` about `s`. -/
def Phi (s r : ℝ) : ℝ := Real.exp (|s| * r + (r * r - s * s) / 2)

theorem Phi_pos (s r : ℝ) : 0 < Phi s r := Real.exp_pos _

theorem norm_phiC_le {z : ℂ} {s r : ℝ} (h : ‖z - s‖ ≤ r) : ‖phiC z‖ ≤ Phi s r := by
  have h1 : |z.re - s| ≤ r := by simpa using (Complex.abs_re_le_norm _).trans h
  have h2 : |z.im| ≤ r := by simpa using (Complex.abs_im_le_norm _).trans h
  rw [norm_phiC, phi, div_mul_eq_mul_div, ← Real.exp_add]
  --> ⊢ Real.exp (-z.re ^ 2 / 2 + z.im ^ 2 / 2) / √(2 * Real.pi) ≤ Phi s r
  refine (div_le_self (by positivity) (Real.one_le_sqrt.2 (by linarith [Real.two_le_pi]))).trans (Real.exp_le_exp.2 ?_)
  --> ⊢ -z.re ^ 2 / 2 + z.im ^ 2 / 2 ≤ |s| * r + (r * r - s * s) / 2
  have h3 : |s * (z.re - s)| ≤ |s| * r := by rw [abs_mul]; /-> ⊢ |s| * |z.re - s| ≤ |s| * r -/ gcongr
  linarith [(abs_le.1 h3).1, sq_le_sq' (abs_le.1 h2).1 (abs_le.1 h2).2, sq_nonneg (z.re - s)]

def tr (x : ℝ) (j : ℕ) : ℝ := x ^ j / j.factorial

theorem exp_remainder (x : ℂ) (n : ℕ) :
    ‖Complex.exp x - ∑ j ∈ range n, x ^ j / j.factorial‖ ≤ Real.exp ‖x‖ * tr ‖x‖ n := by
  rw [Complex.exp_eq_exp_ℂ, Real.exp_eq_exp_ℝ]
  --> ⊢ ‖NormedSpace.exp x - ∑ j ∈ range n, x ^ j / ↑j.factorial‖ ≤ NormedSpace.exp ‖x‖ * tr ‖x‖ n
  refine ((hasSum_nat_add_iff' n).2 (NormedSpace.expSeries_div_hasSum_exp x)).norm_le_of_bounded
    ((NormedSpace.expSeries_div_hasSum_exp ‖x‖).mul_right _) fun k => ?_
  --> k : ℕ  ⊢ ‖x ^ (k + n) / ↑(k + n).factorial‖ ≤ ‖x‖ ^ k / ↑k.factorial * tr ‖x‖ n
  rw [norm_div, norm_pow, Complex.norm_natCast, tr, div_mul_div_comm, ← pow_add]
  --> ⊢ ‖x‖ ^ (k + n) / ↑(k + n).factorial ≤ ‖x‖ ^ (k + n) / (↑k.factorial * ↑n.factorial)
  gcongr
  --> ⊢ ↑k.factorial * ↑n.factorial ≤ ↑(k + n).factorial
  exact_mod_cast Nat.le_of_dvd (Nat.factorial_pos _) (Nat.factorial_mul_factorial_dvd_factorial_add k n)

/-- `phi (s - v)`, with `exp (s * v)` cut off after `n` terms. -/
def ker (n : ℕ) (s v : ℝ) : ℝ := phi s * bell v * ∑ j ∈ range n, (s * v) ^ j / j.factorial
def kerC (n : ℕ) (s v : ℂ) : ℂ := phiC s * bellC v * ∑ j ∈ range n, (s * v) ^ j / j.factorial

@[push_cast] theorem cast_ker (n : ℕ) (s v : ℝ) : (ker n s v : ℂ) = kerC n s v := by
  unfold ker kerC; push_cast; /-> ⊢ phiC ↑s * bellC ↑v * ∑ x ∈ range n, (↑s * ↑v) ^ x / ↑x.factorial = phiC ↑s * bellC ↑v * ∑ x ∈ range n, (↑s * ↑v) ^ x / ↑x.factorial -/ rfl

theorem ker_err {z v : ℂ} {s r R : ℝ} (hz : ‖z - s‖ ≤ r) (hv : ‖v‖ ≤ R) (n : ℕ) :
    ‖phiC (z - v) - kerC n z v‖ ≤ Phi s (r + R) * tr ((|s| + r) * R) n := by
  have hr := (norm_nonneg _).trans hz
  --> hr : 0 ≤ r
  have hR := (norm_nonneg _).trans hv
  --> hR : 0 ≤ R
  have h1 : ‖z * v‖ ≤ (|s| + r) * R :=
    norm_mul_le_of_le (by simpa using norm_add_le_of_le (le_refl ‖(s : ℂ)‖) hz) hv
  have h2 : Real.exp ‖z * v‖ * tr ‖z * v‖ n ≤ Real.exp ((|s| + r) * R) * tr ((|s| + r) * R) n := by
    unfold tr; /-> ⊢ Real.exp ‖z * v‖ * (‖z * v‖ ^ n / ↑n.factorial) ≤ Real.exp ((|s| + r) * R) * (((|s| + r) * R) ^ n / ↑n.factorial) -/ gcongr
  rw [phiC_sub, kerC, ← mul_sub]
  --> ⊢ ‖phiC z * bellC v * (Complex.exp (z * v) - ∑ j ∈ range n, (z * v) ^ j / ↑j.factorial)‖ ≤ …
  refine (norm_mul_le_of_le (norm_mul_le_of_le (norm_phiC_le hz) (norm_bellC_le hv))
    ((exp_remainder _ n).trans h2)).trans_eq ?_
  --> ⊢ Phi s r * Real.exp (R ^ 2 / 2) * (Real.exp ((|s| + r) * R) * tr ((|s| + r) * R) n) = …
  simp only [Phi, ← mul_assoc, ← Real.exp_add]
  --> ⊢ Real.exp (|s| * r + (r * r - s * s) / 2 + R ^ 2 / 2 + (|s| + r) * R) * tr ((|s| + r) * R) n = Real.exp (|s| * (r + R) + ((r + R) * (r + R) - s * s) / 2) * tr ((|s| + r) * R) n
  congr 2; /-> ⊢ |s| * r + (r * r - s * s) / 2 + R ^ 2 / 2 + (|s| + r) * R = |s| * (r + R) + ((r + R) * (r + R) - s * s) / 2 -/ ring

end

end W.Ev

end

section -- Ev.Post


/-! The posterior mean and the risk of a reference, continued to complex arguments. -/

namespace W.Ev

open Finset

noncomputable section

variable {R : Ref}

def kap (B τ d : ℝ) : ℝ :=
  min ((B * Real.cos (min (τ * d) Real.pi) - d) * Real.exp (τ * d))
    ((B * Real.cos (min (τ * d) Real.pi) - d) * Real.exp (-(τ * d)))

theorem kap_le {B τ d u : ℝ} {z : ℂ} (hB : 0 ≤ B) (hz : ‖z‖ ≤ τ) (hu : |u| ≤ d) :
    kap B τ d ≤ B * (Complex.exp (z * u)).re - ‖Complex.exp (z * u)‖ * |u| := by
  have h : ‖z * u‖ ≤ τ * d := norm_mul_le_of_le hz (by simpa using hu)
  generalize z * u = w at h
  --> w : ℂ;  h : ‖w‖ ≤ τ * d  ⊢ kap B τ d ≤ B * (Complex.exp w).re - ‖Complex.exp w‖ * |u|
  obtain ⟨h1, h2⟩ := abs_le.1 ((Complex.abs_re_le_norm _).trans h)
  --> h1 : -(τ * d) ≤ w.re;  h2 : w.re ≤ τ * d
  have hc : Real.cos (min (τ * d) Real.pi) ≤ Real.cos w.im := by
    rcases le_total (τ * d) Real.pi with h3 | h3
    --> h3 : τ * d ≤ Real.pi
    · rw [min_eq_left h3, ← Real.cos_abs w.im]
      --> ⊢ Real.cos (τ * d) ≤ Real.cos |w.im|
      exact Real.cos_le_cos_of_nonneg_of_le_pi (abs_nonneg _) h3 ((Complex.abs_im_le_norm _).trans h)
    --> h3 : Real.pi ≤ τ * d
    · simpa [h3] using Real.neg_one_le_cos _
  calc kap B τ d ≤ (B * Real.cos (min (τ * d) Real.pi) - d) * Real.exp w.re := by
        rcases le_total 0 (B * Real.cos (min (τ * d) Real.pi) - d) with h3 | h3
        --> h3 : 0 ≤ B * Real.cos (min (τ * d) Real.pi) - d
        · exact min_le_of_right_le (by gcongr)
        --> h3 : B * Real.cos (min (τ * d) Real.pi) - d ≤ 0
        · exact min_le_of_left_le (mul_le_mul_of_nonpos_left (by gcongr) h3)
    _ ≤ (B * Real.cos w.im - |u|) * Real.exp w.re := by gcongr
    _ = _ := by rw [Complex.exp_re, Complex.norm_exp]; /-> ⊢ (B * Real.cos w.im - |u|) * Real.exp w.re = B * (Real.exp w.re * Real.cos w.im) - Real.exp w.re * |u| -/ ring

/-- Up to a factor that doesn't depend on `k`, the `k`-th moment about `γ` given the observation `c + z`. -/
def tilt (R : Ref) (c γ : ℝ) (k : ℕ) (z : ℂ) : ℂ :=
  ∑ i ∈ range R.n, ∫ x in R.T i..R.T (i + 1),
    (pX x * phi (c - R.F i x) * (R.F i x - γ) ^ k : ℝ) * Complex.exp (z * (R.F i x - γ : ℝ))

theorem differentiable_tilt (h : R.Reg) (c γ : ℝ) (k : ℕ) : Differentiable ℂ (tilt R c γ k) := by
  refine Differentiable.fun_sum fun i hi z => ?_
  --> i : ℕ;  hi : i ∈ range R.n;  z : ℂ
  --> ⊢ DifferentiableAt ℂ (fun y => ∫ (x : ℝ) in R.T i..R.T (i + 1), ↑(pX x * phi (c - R.F i x) * (R.F i x - γ) ^ k) * Complex.exp (y * ↑(R.F i x - γ))) z
  have := h.cont i (mem_range.1 hi)
  --> this : Continuous (R.F i)
  refine (hasDerivAt_param (fun z => ?_) ?_ (fun z x => (hasDerivAt_mul_const _).cexp.const_mul _) _ _ z).differentiableAt
  --> ⊢ Continuous fun x => ↑(pX x * phi (c - R.F i x) * (R.F i x - γ) ^ k) * Complex.exp (z * ↑(R.F i x - γ))
  all_goals fun_prop

theorem tilt_real (c γ z : ℝ) (k : ℕ) : tilt R c γ k z = (Real.exp (z * (c - γ) + z ^ 2 / 2) *
    ∑ i ∈ range R.n, ∫ x in R.T i..R.T (i + 1), pX x * (phi (c + z - R.F i x) * (R.F i x - γ) ^ k) : ℝ) := by
  simp only [tilt, ← Complex.ofReal_mul, ← Complex.ofReal_exp, intervalIntegral.integral_ofReal, ← Complex.ofReal_sum,
    mul_sum, ← intervalIntegral.integral_const_mul]
  --> ⊢ ↑(∑ i ∈ range R.n, ∫ (x : ℝ) in R.T i..R.T (i + 1), pX x * phi (c - R.F i x) * (R.F i x - γ) ^ k * Real.exp (z * (R.F i x - γ))) = ↑(∑ x ∈ range R.n, ∫ (x_1 : ℝ) in R.T x..R.T (x + 1), Real.exp (z * (c - γ) + z ^ 2 / 2) * (pX x_1 * (phi (c + z - R.F x x_1) * (R.F x x_1 - γ) ^ k)))
  congr 2; ext i; congr 1; ext x
  --> i : ℕ;  x : ℝ
  --> ⊢ … = Real.exp (z * (c - γ) + z ^ 2 / 2) * (pX x * (phi (c + z - R.F i x) * (R.F i x - γ) ^ k))
  have : phi (c - R.F i x) * Real.exp (z * (R.F i x - γ)) = phi (c + z - R.F i x) * Real.exp (z * (c - γ) + z ^ 2 / 2) := by
    simp only [phi, div_mul_eq_mul_div, ← Real.exp_add]
    --> ⊢ Real.exp (-(c - R.F i x) ^ 2 / 2 + z * (R.F i x - γ)) / √(2 * Real.pi) = Real.exp (-(c + z - R.F i x) ^ 2 / 2 + (z * (c - γ) + z ^ 2 / 2)) / √(2 * Real.pi)
    congr 2; /-> ⊢ -(c - R.F i x) ^ 2 / 2 + z * (R.F i x - γ) = -(c + z - R.F i x) ^ 2 / 2 + (z * (c - γ) + z ^ 2 / 2) -/ ring
  linear_combination pX x * (R.F i x - γ) ^ k * this

theorem tilt_bound (h : R.Reg) {c γ τ B : ℝ} {d : ℕ → ℝ} {z : ℂ} (hB : 0 ≤ B) (hz : ‖z‖ ≤ τ)
    (hd : ∀ i < R.n, ∀ x ∈ Set.Icc (R.T i) (R.T (i + 1)), |R.F i x - γ| ≤ d i) :
    ‖tilt R c γ 1 z‖ ≤ B * (tilt R c γ 0 z).re -
      ∑ i ∈ range R.n, (∫ x in R.T i..R.T (i + 1), pX x * phi (c - R.F i x)) * kap B τ (d i) := by
  rw [tilt, tilt, Complex.re_sum, mul_sum, ← sum_sub_distrib]
  --> ⊢ ‖∑ i ∈ range R.n, ∫ (x : ℝ) in R.T i..R.T (i + 1), ↑(pX x * phi (c - R.F i x) * (R.F i x - γ) ^ 1) * Complex.exp (z * ↑(R.F i x - γ))‖ ≤ ∑ x ∈ range R.n, (B * (∫ (x_1 : ℝ) in R.T x..R.T (x + 1), ↑(pX x_1 * phi (c - R.F x x_1) * (R.F x x_1 - γ) ^ 0) * Complex.exp (z * ↑(R.F x x_1 - γ))).re - (∫ (x_1 : ℝ) in R.T x..R.T (x + 1), pX x_1 * phi (c - R.F x x_1)) * kap B τ (d x))
  refine norm_sum_le_of_le _ fun i hi => ?_
  --> i : ℕ;  hi : i ∈ range R.n
  --> ⊢ ‖…‖ ≤ B * (∫ (x : ℝ) in R.T i..R.T (i + 1), ↑(pX x * phi (c - R.F i x) * (R.F i x - γ) ^ 0) * Complex.exp (z * ↑(R.F i x - γ))).re - (∫ (x : ℝ) in R.T i..R.T (i + 1), pX x * phi (c - R.F i x)) * kap B τ (d i)
  rw [mem_range] at hi
  --> hi : i < R.n
  have := h.cont i hi
  --> this : Continuous (R.F i)
  rw [← RCLike.re_to_complex, ← intervalIntegral.intervalIntegral_re, ← intervalIntegral.integral_const_mul,
    ← intervalIntegral.integral_mul_const, ← intervalIntegral.integral_sub]
  --> ⊢ … ≤ ∫ (x : ℝ) in R.T i..R.T (i + 1), B * RCLike.re (… * Complex.exp (z * ↑(R.F i x - γ))) - pX x * phi (c - R.F i x) * kap B τ (d i)
  refine intervalIntegral.norm_integral_le_of_norm_le (h.T_lt i hi).le (.of_forall fun x hx => ?_) ?_
  --> x : ℝ;  hx : x ∈ Set.Ioc (R.T i) (R.T (i + 1))
  --> ⊢ ‖↑(pX x * phi (c - R.F i x) * (R.F i x - γ) ^ 1) * Complex.exp (z * ↑(R.F i x - γ))‖ ≤ B * RCLike.re (↑(pX x * phi (c - R.F i x) * (R.F i x - γ) ^ 0) * Complex.exp (z * ↑(R.F i x - γ))) - pX x * phi (c - R.F i x) * kap B τ (d i)
  · have h0 : 0 ≤ pX x * phi (c - R.F i x) := by positivity
    have := mul_le_mul_of_nonneg_left (kap_le hB hz (hd i hi x (Set.Ioc_subset_Icc_self hx))) h0
    --> this : pX x * phi (c - R.F i x) * kap B τ (d i) ≤ pX x * phi (c - R.F i x) * (B * (Complex.exp (z * ↑(R.F i x - γ))).re - ‖Complex.exp (z * ↑(R.F i x - γ))‖ * |R.F i x - γ|)
    rw [norm_mul, Complex.norm_real, Real.norm_eq_abs, abs_mul, abs_of_nonneg h0, RCLike.re_to_complex,
      Complex.re_ofReal_mul, pow_one]
    --> ⊢ pX x * phi (c - R.F i x) * |R.F i x - γ| * ‖Complex.exp (z * ↑(R.F i x - γ))‖ ≤ B * (pX x * phi (c - R.F i x) * (R.F i x - γ) ^ 0 * (Complex.exp (z * ↑(R.F i x - γ))).re) - …
    linarith
  --> ⊢ IntervalIntegrable (fun x => …) MeasureTheory.volume (R.T i) (R.T (i + 1))
  all_goals exact Continuous.intervalIntegrable (by fun_prop) _ _

/-- The test that `R.g` is holomorphic and bounded on the disc of radius `τ` about `c`. -/
theorem post_holo (h : R.Reg) {c γ τ A : ℝ} {d : ℕ → ℝ} (hγ : |γ| ≤ A)
    (hd : ∀ i < R.n, ∀ x ∈ Set.Icc (R.T i) (R.T (i + 1)), |R.F i x - γ| ≤ d i)
    (hZ : 0 < ∑ i ∈ range R.n, (∫ x in R.T i..R.T (i + 1), pX x * phi (c - R.F i x)) * kap (A - |γ|) τ (d i)) :
    ∃ g : ℂ → ℂ, (∀ z : ℝ, R.g (c + z) = g z) ∧ ∀ z, ‖z‖ ≤ τ → DifferentiableAt ℂ g z ∧ ‖g z‖ ≤ A := by
  refine ⟨fun z => γ + tilt R c γ 1 z / tilt R c γ 0 z, fun z => ?_, fun z hz => ?_⟩
  --> z : ℝ  ⊢ ↑(R.g (c + z)) = (fun z => ↑γ + tilt R c γ 1 z / tilt R c γ 0 z) ↑z
  · have h0 : ∑ i ∈ range R.n, ∫ x in R.T i..R.T (i + 1), pX x * (phi (c + z - R.F i x) * (R.F i x - γ) ^ 0)
        = R.mom 0 (c + z) := by simp [Ref.mom]
    simp only [tilt_real, pow_one, h.sum_sub, h0]
    --> ⊢ ↑(R.g (c + z)) = ↑γ + ↑(Real.exp (z * (c - γ) + z ^ 2 / 2) * (R.mom 0 (c + z) * (R.g (c + z) - γ))) / ↑(Real.exp (z * (c - γ) + z ^ 2 / 2) * R.mom 0 (c + z))
    rw [← Complex.ofReal_div, mul_div_mul_left _ _ (Real.exp_ne_zero _), mul_div_cancel_left₀ _ (h.mom_pos _).ne']
    --> ⊢ ↑(R.g (c + z)) = ↑γ + ↑(R.g (c + z) - γ)
    simp
  --> z : ℂ;  hz : ‖z‖ ≤ τ
  --> ⊢ DifferentiableAt ℂ (fun z => ↑γ + tilt R c γ 1 z / tilt R c γ 0 z) z ∧ ‖(fun z => ↑γ + tilt R c γ 1 z / tilt R c γ 0 z) z‖ ≤ A
  · have hB := sub_nonneg.2 hγ
    --> hB : 0 ≤ A - |γ|
    have h1 : ‖tilt R c γ 1 z‖ < (A - |γ|) * ‖tilt R c γ 0 z‖ := by
      linarith [tilt_bound (c := c) h hB hz hd, mul_le_mul_of_nonneg_left (Complex.re_le_norm (tilt R c γ 0 z)) hB]
    have h2 : 0 < ‖tilt R c γ 0 z‖ := pos_of_mul_pos_right ((norm_nonneg _).trans_lt h1) hB
    refine ⟨((differentiable_tilt h c γ 1 z).div (differentiable_tilt h c γ 0 z) (norm_pos_iff.1 h2)).const_add _,
      (norm_add_le _ _).trans ?_⟩
    --> ⊢ ‖↑γ‖ + ‖tilt R c γ 1 z / tilt R c γ 0 z‖ ≤ A
    rw [norm_div, Complex.norm_real, Real.norm_eq_abs]
    --> ⊢ |γ| + ‖tilt R c γ 1 z‖ / ‖tilt R c γ 0 z‖ ≤ A
    linarith [(div_lt_iff₀ h2).2 h1]

theorem post_le (h : R.Reg) {A : ℝ} (hA : ∀ i < R.n, ∀ x ∈ Set.Icc (R.T i) (R.T (i + 1)), |R.F i x| ≤ A) (y : ℝ) :
    |R.g y| ≤ A := by
  have key (s : ℝ) (hs : |s| = 1) : 0 ≤ A + s * R.g y := by
    have : 0 ≤ A * R.mom 0 y + s * R.mom 1 y + 0 * R.mom 2 y := by
      rw [← h.sum_quad]
      --> ⊢ 0 ≤ ∑ i ∈ range R.n, ∫ (x : ℝ) in R.T i..R.T (i + 1), pX x * (phi (y - R.F i x) * (A + s * R.F i x + 0 * R.F i x ^ 2))
      refine sum_nonneg fun i hi => intervalIntegral.integral_nonneg (h.T_lt i (mem_range.1 hi)).le fun x hx => ?_
      --> i : ℕ;  hi : i ∈ range R.n;  x : ℝ;  hx : x ∈ Set.Icc (R.T i) (R.T (i + 1))
      --> ⊢ 0 ≤ pX x * (phi (y - R.F i x) * (A + s * R.F i x + 0 * R.F i x ^ 2))
      have : |s * R.F i x| ≤ A := by simpa [hs] using hA i (mem_range.1 hi) x hx
      exact mul_nonneg (pX_nonneg _) (mul_nonneg (phi_nonneg _) (by linarith [(abs_le.1 this).1]))
    rw [h.mom_one] at this
    --> this : 0 ≤ A * R.mom 0 y + s * (R.g y * R.mom 0 y) + 0 * R.mom 2 y
    exact nonneg_of_mul_nonneg_left (by linarith) (h.mom_pos y)
  exact abs_le.2 ⟨by linarith [key 1 (by simp)], by linarith [key (-1) (by simp)]⟩

def riskC (a b : ℝ) (g : ℝ → ℝ) (u : ℂ) : ℂ := ∫ y in a..b, phiC (y - u) * (u - g y) ^ 2
def riskC' (a b : ℝ) (g : ℝ → ℝ) (u : ℂ) : ℂ := ∫ y in a..b, phiC (y - u) * ((y - u) * (u - g y) ^ 2 + 2 * (u - g y))

@[push_cast] theorem cast_riskT (a b : ℝ) (g : ℝ → ℝ) (u : ℝ) : (riskT a b g u : ℂ) = riskC a b g u := by
  rw [riskT, ← intervalIntegral.integral_ofReal]; push_cast; /-> ⊢ ∫ (x : ℝ) in a..b, phiC (↑x - ↑u) * (↑u - ↑(g x)) ^ 2 = riskC a b g ↑u -/ rfl

@[push_cast] theorem cast_riskT' (a b : ℝ) (g : ℝ → ℝ) (u : ℝ) : (riskT' a b g u : ℂ) = riskC' a b g u := by
  rw [riskT', ← intervalIntegral.integral_ofReal]; push_cast; /-> ⊢ ∫ (x : ℝ) in a..b, phiC (↑x - ↑u) * ((↑x - ↑u) * (↑u - ↑(g x)) ^ 2 + 2 * (↑u - ↑(g x))) = riskC' a b g ↑u -/ rfl

theorem hasDerivAt_riskC {g : ℝ → ℝ} (hg : Continuous g) (a b : ℝ) (u : ℂ) :
    HasDerivAt (riskC a b g) (riskC' a b g u) u :=
  hasDerivAt_param (F := fun u y => phiC (y - u) * (u - g y) ^ 2)
    (F' := fun u y => phiC (y - u) * ((y - u) * (u - g y) ^ 2 + 2 * (u - g y))) (by fun_prop) (by fun_prop)
    (fun u y => (((hasDerivAt_phiC _).comp_const_sub _ u).fun_mul (((hasDerivAt_id' u).sub_const _).fun_pow 2)).congr_deriv
      (by ring)) a b u

theorem differentiable_riskC {g : ℝ → ℝ} (hg : Continuous g) (a b : ℝ) : Differentiable ℂ (riskC a b g) :=
  fun u => (hasDerivAt_riskC hg a b u).differentiableAt

theorem differentiable_riskC' {g : ℝ → ℝ} (hg : Continuous g) (a b : ℝ) : Differentiable ℂ (riskC' a b g) := by
  rw [← deriv_eq (hasDerivAt_riskC hg a b)]
  --> ⊢ Differentiable ℂ (deriv (riskC a b g))
  exact fun u => ((differentiable_riskC hg a b).analyticAt u).deriv.differentiableAt

theorem norm_riskC_le {g : ℝ → ℝ} {a b A : ℝ} {u : ℂ} (hab : a ≤ b) (hg : ∀ y, |g y| ≤ A) (hu : ‖u‖ ≤ A)
    (hi : |u.im| ≤ 1) : ‖riskC a b g u‖ ≤ 8 * A ^ 2 := by
  have h2 : Real.exp (u.im ^ 2 / 2) ≤ 2 := by
    rw [← Real.le_log_iff_exp_le two_pos]
    --> ⊢ u.im ^ 2 / 2 ≤ Real.log 2
    linarith [Real.log_two_gt_d9, (sq_le_one_iff_abs_le_one _).2 hi]
  refine (intervalIntegral.norm_integral_le_of_norm_le (g := fun y => 8 * A ^ 2 * phi (y - u.re)) hab
    (.of_forall fun y _ => ?_) (Continuous.intervalIntegrable (by fun_prop) _ _)).trans ?_
  --> y : ℝ;  x✝ : y ∈ Set.Ioc a b  ⊢ ‖phiC (↑y - u) * (u - ↑(g y)) ^ 2‖ ≤ 8 * A ^ 2 * phi (y - u.re)
  · have h1 : ‖u - g y‖ ≤ A + A := norm_sub_le_of_le hu (by simpa using hg y)
    calc _ = phi (y - u.re) * Real.exp (u.im ^ 2 / 2) * ‖u - g y‖ ^ 2 := by simp [norm_phiC]
      _ ≤ phi (y - u.re) * 2 * (A + A) ^ 2 := by gcongr
      _ = _ := by ring
  --> ⊢ ∫ (t : ℝ) in a..b, 8 * A ^ 2 * phi (t - u.re) ≤ 8 * A ^ 2
  · rw [intervalIntegral.integral_const_mul]
    --> ⊢ 8 * A ^ 2 * ∫ (x : ℝ) in a..b, phi (x - u.re) ≤ 8 * A ^ 2
    exact mul_le_of_le_one_right (by positivity) ((intervalIntegral_le_integral (integrable_phi.comp_sub_right _)
      (fun _ => phi_nonneg _) a b).trans_eq (integral_phi_sub _))

end

end W.Ev

end

section -- Ev.Algo



/-! The algorithm of `ev_check` in Ev/Part.py, without its optimisations, and its soundness. -/

namespace W.Ev

open Finset

noncomputable section

theorem norm_sum_sub {E : Type*} [SeminormedAddCommGroup E] {n : ℕ} {f g : ℕ → E} {e : ℕ → ℝ}
    (h : ∀ i < n, ‖f i - g i‖ ≤ e i) : ‖∑ i ∈ range n, f i - ∑ i ∈ range n, g i‖ ≤ ∑ i ∈ range n, e i := by
  rw [← sum_sub_distrib]
  --> ⊢ ‖∑ x ∈ range n, (f x - g x)‖ ≤ ∑ i ∈ range n, e i
  exact norm_sum_le_of_le _ fun i hi => h i (mem_range.1 hi)

theorem abs_sum_sub {n : ℕ} {f g e : ℕ → ℝ} (h : ∀ i < n, |f i - g i| ≤ e i) :
    |∑ i ∈ range n, f i - ∑ i ∈ range n, g i| ≤ ∑ i ∈ range n, e i := norm_sum_sub (E := ℝ) h

theorem norm_wsum_sub {n : ℕ} {w : ℕ → ℝ} {f g : ℕ → ℂ} {e : ℝ} (hw : ∀ i < n, 0 ≤ w i) (h : ∀ i < n, ‖f i - g i‖ ≤ e) :
    ‖∑ i ∈ range n, w i * f i - ∑ i ∈ range n, w i * g i‖ ≤ (∑ i ∈ range n, w i) * e := by
  rw [sum_mul]
  --> ⊢ ‖∑ i ∈ range n, ↑(w i) * f i - ∑ i ∈ range n, ↑(w i) * g i‖ ≤ ∑ i ∈ range n, w i * e
  refine norm_sum_sub fun i hi => ?_
  --> i : ℕ;  hi : i < n  ⊢ ‖↑(w i) * f i - ↑(w i) * g i‖ ≤ w i * e
  rw [← mul_sub]
  --> ⊢ ‖↑(w i) * (f i - g i)‖ ≤ w i * e
  exact norm_mul_le_of_le (Complex.norm_of_nonneg (hw i hi)).le (h i hi)

theorem abs_eq_norm (x : ℝ) : |x| = ‖(x : ℂ)‖ := by simp

theorem abs_wsum_sub {n : ℕ} {w f g : ℕ → ℝ} {e : ℝ} (hw : ∀ i < n, 0 ≤ w i) (h : ∀ i < n, |f i - g i| ≤ e) :
    |∑ i ∈ range n, w i * f i - ∑ i ∈ range n, w i * g i| ≤ (∑ i ∈ range n, w i) * e := by
  simp only [abs_eq_norm] at h ⊢
  --> h : ∀ i < n, ‖↑(f i - g i)‖ ≤ e
  --> ⊢ ‖↑(∑ i ∈ range n, w i * f i - ∑ i ∈ range n, w i * g i)‖ ≤ (∑ i ∈ range n, w i) * e
  push_cast at h ⊢
  --> h : ∀ i < n, ‖↑(f i) - ↑(g i)‖ ≤ e
  --> ⊢ ‖∑ x ∈ range n, ↑(w x) * ↑(f x) - ∑ x ∈ range n, ↑(w x) * ↑(g x)‖ ≤ (∑ i ∈ range n, w i) * e
  exact norm_wsum_sub hw h

theorem norm_trans {a b c : ℂ} {d e : ℝ} (h1 : ‖a - b‖ ≤ d) (h2 : ‖b - c‖ ≤ e) : ‖a - c‖ ≤ d + e := by
  simpa using norm_add_le_of_le h1 h2

theorem abs_trans {a b c d e : ℝ} (h1 : |a - b| ≤ d) (h2 : |b - c| ≤ e) : |a - c| ≤ d + e :=
  (abs_sub_le a b c).trans (add_le_add h1 h2)

theorem sum_eq {M : Type*} [AddCommMonoid M] {n : ℕ} {f g : ℕ → M} (h : ∀ i < n, f i = g i) :
    ∑ i ∈ range n, f i = ∑ i ∈ range n, g i := sum_congr rfl fun i hi => h i (mem_range.1 hi)

/-- How a sum of squares `a` compares with its approximation `b`, if the squared errors sum to `E`. -/
def Near (l a b E : ℝ) : Prop := |a - b| ≤ l * b + (1 + 1 / l) * E

theorem Near.sq {l a b d : ℝ} (hl : 0 < l) (h : |a - b| ≤ d) : Near l (a ^ 2) (b ^ 2) (d ^ 2) := by
  refine le_trans (b := l * b ^ 2 + (1 + 1 / l) * |a - b| ^ 2) ?_ (by gcongr)
  --> ⊢ |a ^ 2 - b ^ 2| ≤ l * b ^ 2 + (1 + 1 / l) * |a - b| ^ 2
  obtain ⟨t, rfl⟩ : ∃ t, a = b + l * t := ⟨(a - b) / l, by field_simp; /-> ⊢ a = b + (a - b) -/ ring⟩
  --> ⊢ |(b + l * t) ^ 2 - b ^ 2| ≤ l * b ^ 2 + (1 + 1 / l) * |b + l * t - b| ^ 2
  rw [sq_abs, abs_le, show (1 + 1 / l) * (b + l * t - b) ^ 2 = (l * t) ^ 2 + l * t ^ 2 by field_simp; /-> ⊢ (b + l * t - b) ^ 2 = l ^ 2 * t ^ 2 -/ ring]
  --> ⊢ -(l * b ^ 2 + ((l * t) ^ 2 + l * t ^ 2)) ≤ (b + l * t) ^ 2 - b ^ 2 ∧ (b + l * t) ^ 2 - b ^ 2 ≤ l * b ^ 2 + ((l * t) ^ 2 + l * t ^ 2)
  constructor
  --> ⊢ -(l * b ^ 2 + ((l * t) ^ 2 + l * t ^ 2)) ≤ (b + l * t) ^ 2 - b ^ 2
  · linarith [mul_nonneg hl.le (sq_nonneg (b + t)), sq_nonneg (l * t)]
  --> ⊢ (b + l * t) ^ 2 - b ^ 2 ≤ l * b ^ 2 + ((l * t) ^ 2 + l * t ^ 2)
  · linarith [mul_nonneg hl.le (sq_nonneg (b - t))]

theorem Near.add {l a b E a' b' E' : ℝ} (h : Near l a b E) (h' : Near l a' b' E') : Near l (a + a') (b + b') (E + E') := by
  rw [Near, abs_le] at *
  --> h : -(l * b + (1 + 1 / l) * E) ≤ a - b ∧ a - b ≤ l * b + (1 + 1 / l) * E
  --> h' : -(l * b' + (1 + 1 / l) * E') ≤ a' - b' ∧ a' - b' ≤ l * b' + (1 + 1 / l) * E'
  --> ⊢ -(l * (b + b') + (1 + 1 / l) * (E + E')) ≤ a + a' - (b + b') ∧ a + a' - (b + b') ≤ l * (b + b') + (1 + 1 / l) * (E + E')
  constructor <;> linarith [h.1, h.2, h'.1, h'.2]

theorem Near.mul {l a b E w : ℝ} (hw : 0 ≤ w) (h : Near l a b E) : Near l (w * a) (w * b) (w * E) := by
  rw [Near, ← mul_sub, abs_mul, abs_of_nonneg hw]
  --> ⊢ w * |a - b| ≤ l * (w * b) + (1 + 1 / l) * (w * E)
  exact (mul_le_mul_of_nonneg_left h hw).trans_eq (by ring)

theorem Near.sum {l : ℝ} {n : ℕ} {a b E : ℕ → ℝ} (h : ∀ i < n, Near l (a i) (b i) (E i)) :
    Near l (∑ i ∈ range n, a i) (∑ i ∈ range n, b i) (∑ i ∈ range n, E i) :=
  (abs_sum_sub h).trans_eq (by rw [sum_add_distrib, mul_sum, mul_sum])

def poly (N : ℕ) (f : ℕ → ℝ) (v : ℂ) : ℂ := ∑ j ∈ range N, f j * v ^ j
def shift (f : ℕ → ℝ) (j : ℕ) : ℝ := if j = 0 then 0 else f (j - 1)

theorem poly_add (N : ℕ) (f g : ℕ → ℝ) (v : ℂ) : poly N (fun j => f j + g j) v = poly N f v + poly N g v := by
  simp [poly, add_mul, sum_add_distrib]

theorem poly_sub (N : ℕ) (f g : ℕ → ℝ) (v : ℂ) : poly N (fun j => f j - g j) v = poly N f v - poly N g v := by
  simp [poly, sub_mul]

theorem poly_mul (N : ℕ) (a : ℝ) (f : ℕ → ℝ) (v : ℂ) : poly N (fun j => a * f j) v = a * poly N f v := by
  simp [poly, mul_sum, mul_assoc]

theorem poly_shift {N : ℕ} {f : ℕ → ℝ} (h : f N = 0) (v : ℂ) : poly (N + 1) (shift f) v = v * poly (N + 1) f v := by
  rw [poly, poly, sum_range_succ', sum_range_succ]
  --> ⊢ ∑ k ∈ range N, ↑(shift f (k + 1)) * v ^ (k + 1) + ↑(shift f 0) * v ^ 0 = v * (∑ x ∈ range N, ↑(f x) * v ^ x + ↑(f N) * v ^ N)
  simp [shift, h, mul_sum, pow_succ', mul_left_comm]

theorem hasDerivAt_poly {N : ℕ} {f : ℕ → ℝ} (h : f (N + 1) = 0) (v : ℂ) :
    HasDerivAt (poly (N + 1) f) (poly (N + 1) (fun j => (j + 1 : ℕ) * f (j + 1)) v) v := by
  refine (HasDerivAt.fun_sum fun j _ => (hasDerivAt_pow j v).const_mul _).congr_deriv ?_
  --> ⊢ ∑ i ∈ range (N + 1), ↑(f i) * (↑i * v ^ (i - 1)) = poly (N + 1) (fun j => ↑(j + 1) * f (j + 1)) v
  rw [poly, sum_range_succ', sum_range_succ]
  --> ⊢ ∑ k ∈ range N, ↑(f (k + 1)) * (↑(k + 1) * v ^ (k + 1 - 1)) + ↑(f 0) * (↑0 * v ^ (0 - 1)) = ∑ x ∈ range N, ↑(↑(x + 1) * f (x + 1)) * v ^ x + ↑(↑(N + 1) * f (N + 1)) * v ^ N
  simp [h, mul_assoc, mul_left_comm]

/-- A reference, with hints. -/
structure Cert where
  n : ℕ
  T : ℕ → ℝ
  deg : ℕ → ℕ
  c : ℕ → ℕ → ℝ
  yL : ℝ
  yR : ℝ
  /-- A bound on the branches and the posterior mean. -/
  A : ℝ
  /-- The radius of each branch's complex values. -/
  R : ℕ → ℝ
  rx : ℕ → Rule
  JY : ℕ → ℕ
  /-- The panels in `y`. -/
  NP : ℕ
  Y : ℕ → ℝ
  gam : ℕ → ℝ
  del : ℕ → ℝ
  ry : ℕ → Rule
  /-- `J k p i` terms connect panel `p` and branch `i`, for `val` if `k = 0` and for `res2` if `k = 1`. -/
  J : ℕ → ℕ → ℕ → ℕ
  lam : ℝ

namespace Cert

variable (C : Cert) (k p i m j : ℕ) (z u r : ℝ)

def ref : Ref := polyRef C.n C.T C.deg C.c C.yL C.yR
def xm : ℝ := (C.T i + C.T (i + 1)) / 2
def xw : ℝ := (C.T (i + 1) - C.T i) / 2
def V : ℝ := ∑ k ∈ range (C.deg i), C.c i k * z ^ k - C.c i 0
def x : ℝ := C.xm i + C.xw i * (C.rx i).t m
def v : ℝ := C.V i ((C.rx i).t m)
def wx : ℝ := C.xw i * (C.rx i).w m * pX (C.x i m)
def mass : ℝ := ∑ m ∈ range (C.rx i).N, C.wx i m
def EX : ℝ := C.xw i * (C.rx i).eps * (Phi (C.xm i / 4) ((C.rx i).rho * C.xw i / 4) / 4)
def ym : ℝ := (C.Y p + C.Y (p + 1)) / 2
def yw : ℝ := (C.Y (p + 1) - C.Y p) / 2
def y : ℝ := C.ym p + C.yw p * (C.ry p).t m
def wy : ℝ := C.yw p * (C.ry p).w m
def mi : ℝ := ∑ m ∈ range (C.rx i).N, C.wx i m * (ker (C.J 0 p i) (z - C.c i 0) (C.v i m) * (C.c i 0 + C.v i m) ^ k)
def M : ℝ := ∑ i ∈ range C.n, C.mi k p i (C.y p m)
def G : ℝ := C.M 1 p m / C.M 0 p m
def PH : ℝ := Phi (C.ym p - C.c i 0) (r + C.R i)
def cut : ℝ := tr ((|C.ym p - C.c i 0| + r) * C.R i) (C.J k p i)
def EM : ℝ := C.PH p i r * (C.EX i + C.mass i * C.cut 0 p i r)
def EY : ℝ := 16 * C.A ^ 2 * ∑ p ∈ range C.NP,
  C.yw p * (C.del p * C.PH p i ((C.ry p).rho * C.yw p) + C.PH p i (C.yw p) * C.cut k p i (C.yw p))
def kappa : ℝ := kap (C.A - |C.gam p|) ((C.ry p).rho * C.yw p) (|C.c i 0 - C.gam p| + C.R i)
def pT : ℝ := if 0 < i ∧ i < C.n then pX (C.T i) else 0
def b : ℝ := (∑ p ∈ range C.NP, if j < C.J 1 p i then ∑ m ∈ range (C.ry p).N,
  C.wy p m * phi (C.y p m - C.c i 0) * (C.y p m - C.c i 0) ^ j * (C.G p m - C.c i 0) ^ k else 0) / j.factorial
def Q0 : ℝ := C.b 2 i j + shift (fun j => -2 * C.b 1 i j + shift (C.b 0 i) j) j
def Q : ℝ := (j + 1 : ℕ) * C.Q0 i (j + 1) - shift (C.Q0 i) j
def res : ℝ := (C.c i 0 + u - z) / 8 + bell u * ∑ j ∈ range (C.JY i + 3), C.Q i j * u ^ j
def br : ℝ := ∑ m ∈ range (C.rx i).N, C.wx i m * C.res i (C.x i m) (C.v i m) ^ 2 +
  C.pT i * C.res i (C.T i) (C.V i (-1)) ^ 2 + C.pT (i + 1) * C.res i (C.T (i + 1)) (C.V i 1) ^ 2
def cost : ℝ := (u - z) ^ 2 / 16 + ∑ p ∈ range C.NP, ∑ m ∈ range (C.ry p).N,
  C.wy p m * ((if C.J 1 p i = 0 then 0 else phi (C.y p m - u)) * (u - C.G p m) ^ 2)
def val : ℝ := ∑ i ∈ range C.n, ∑ m ∈ range (C.rx i).N, C.wx i m * ((C.c i 0 + C.v i m - C.x i m) ^ 2 / 16) +
  ∑ p ∈ range C.NP, ∑ m ∈ range (C.ry p).N, C.wy p m * (C.M 2 p m - C.G p m * (2 * C.M 1 p m - C.G p m * C.M 0 p m))
def valErr : ℝ := ∑ i ∈ range C.n, (C.EX i * (9 * C.A ^ 2) + C.mass i * C.EY 0 i)
def res2 : ℝ := ∑ i ∈ range C.n, C.br i + ∑ i ∈ range (C.n - 1), C.pT (i + 1) *
  (C.cost i (C.T (i + 1)) (C.c i 0 + C.V i 1) - C.cost (i + 1) (C.T (i + 1)) (C.c (i + 1) 0 + C.V (i + 1) (-1))) ^ 2
def E2 : ℝ := ∑ i ∈ range C.n, (C.mass i + C.pT i + C.pT (i + 1)) * (64 * C.EY 1 i) ^ 2 +
  ∑ i ∈ range (C.n - 1), C.pT (i + 1) * (C.EY 1 i + C.EY 1 (i + 1)) ^ 2
def res2Err : ℝ := ∑ i ∈ range C.n, C.EX i * (513 * C.A ^ 2) ^ 2 + (C.lam * C.res2 + (1 + 1 / C.lam) * C.E2)

structure Branch : Prop where
  rule : (C.rx i).Good
  lt : C.T i < C.T (i + 1)
  deg : 0 < C.deg i
  radius : ∑ k ∈ range (C.deg i - 1), |C.c i (k + 1)| * (C.rx i).rho ^ (k + 1) + 1 / 64 ≤ C.R i
  R_le : C.R i ≤ 1
  u_le : |C.c i 0| + 1 ≤ C.A
  x_le : |C.c i 0 - C.xm i| + 1 + (C.rx i).rho * C.xw i ≤ C.A
  J_le : ∀ p < C.NP, C.J 1 p i ≤ C.JY i

structure Panel : Prop where
  rule : (C.ry p).Good
  lt : C.Y p < C.Y (p + 1)
  eps_le : (C.ry p).eps ≤ C.del p
  gam_le : |C.gam p| ≤ C.A
  free : 0 < ∑ i ∈ range C.n, (C.mi 0 p i (C.ym p) * C.kappa p i - C.EM p i 0 * |C.kappa p i|)
  node : ∀ m < (C.ry p).N, 2 * ∑ i ∈ range C.n, C.EM p i (C.yw p) < C.del p * C.M 0 p m ∧ |C.G p m| ≤ C.A

structure Good : Prop where
  branch : ∀ i < C.n, C.Branch i
  panel : ∀ p < C.NP, C.Panel p
  left : C.Y 0 = C.yL
  right : C.Y C.NP = C.yR
  n_pos : 0 < C.n
  lam_pos : 0 < C.lam

variable {C k p i m j z u r}

/-! ### One branch -/

theorem Branch.xw_pos (h : C.Branch i) : 0 < C.xw i := half_pos (sub_pos.2 h.lt)

theorem Branch.wx_nonneg (h : C.Branch i) (m : ℕ) (hm : m < (C.rx i).N) : 0 ≤ C.wx i m :=
  mul_nonneg (mul_nonneg h.xw_pos.le (h.rule.w_nonneg m hm)) (pX_nonneg _)

theorem Branch.one_le (h : C.Branch i) : 1 ≤ C.A := by linarith [h.u_le, abs_nonneg (C.c i 0)]

theorem Branch.F_eq (h : C.Branch i) (t : ℝ) : C.ref.F i (C.xm i + C.xw i * t) = C.c i 0 + C.V i t := by
  have : (2 * (C.xm i + C.xw i * t) - C.T i - C.T (i + 1)) / (C.T (i + 1) - C.T i) = t := by
    rw [div_eq_iff (sub_pos.2 h.lt).ne', xm, xw]; /-> ⊢ 2 * ((C.T i + C.T (i + 1)) / 2 + (C.T (i + 1) - C.T i) / 2 * t) - C.T i - C.T (i + 1) = t * (C.T (i + 1) - C.T i) -/ ring
  simp [ref, polyRef, V, this]

theorem cast_V (t : ℝ) : (C.V i t : ℂ) = poly (C.deg i) (C.c i) t - C.c i 0 := by simp [V, poly]

theorem Branch.poly_le (h : C.Branch i) {t : ℂ} (ht : ‖t‖ ≤ (C.rx i).rho) :
    ‖poly (C.deg i) (C.c i) t - C.c i 0‖ + 1 / 64 ≤ C.R i := by
  refine le_trans (add_le_add ?_ le_rfl) h.radius
  --> ⊢ ‖poly (C.deg i) (C.c i) t - ↑(C.c i 0)‖ ≤ ∑ k ∈ range (C.deg i - 1), |C.c i (k + 1)| * (C.rx i).rho ^ (k + 1)
  rw [poly, ← Nat.sub_add_cancel h.deg, sum_range_succ', pow_zero, mul_one, add_sub_cancel_right]
  --> ⊢ ‖∑ k ∈ range (C.deg i - Nat.succ 0), ↑(C.c i (k + 1)) * t ^ (k + 1)‖ ≤ ∑ k ∈ range (C.deg i - Nat.succ 0 + Nat.succ 0 - 1), …
  exact norm_sum_le_of_le _ fun k _ => norm_mul_le_of_le (by simp) (by rw [norm_pow]; /-> k : ℕ;  x✝ : k ∈ range (C.deg i - Nat.succ 0)  ⊢ ‖t‖ ^ (k + 1) ≤ (C.rx i).rho ^ (k + 1) -/ gcongr)

theorem Branch.V_le (h : C.Branch i) {t : ℝ} (ht : |t| ≤ 1) : ‖(C.V i t : ℂ)‖ + 1 / 64 ≤ C.R i := by
  rw [cast_V]
  --> ⊢ ‖poly (C.deg i) (C.c i) ↑t - ↑(C.c i 0)‖ + 1 / 64 ≤ C.R i
  exact h.poly_le (by simpa using ht.trans h.rule.rho_gt.le)

theorem Branch.V_le' (h : C.Branch i) {t : ℝ} (ht : |t| ≤ 1) : ‖(C.V i t : ℂ)‖ ≤ C.R i := by linarith [h.V_le ht]

theorem Branch.norm_le (h : C.Branch i) {v : ℂ} (hv : ‖v‖ ≤ C.R i) : ‖C.c i 0 + v‖ ≤ C.A :=
  (norm_add_le_of_le (abs_eq_norm _).ge (hv.trans h.R_le)).trans h.u_le

theorem Branch.F_near (h : C.Branch i) (hz : z ∈ Set.Icc (C.T i) (C.T (i + 1))) : |C.ref.F i z - C.c i 0| ≤ C.R i := by
  have h0 := h.xw_pos
  --> h0 : 0 < C.xw i
  have ht : |(z - C.xm i) / C.xw i| ≤ 1 := by
    rw [abs_div, abs_of_pos h0, div_le_one h0, abs_le, xm, xw]
    --> ⊢ -((C.T (i + 1) - C.T i) / 2) ≤ z - (C.T i + C.T (i + 1)) / 2 ∧ z - (C.T i + C.T (i + 1)) / 2 ≤ (C.T (i + 1) - C.T i) / 2
    constructor <;> linarith [hz.1, hz.2]
  rw [show z = C.xm i + C.xw i * ((z - C.xm i) / C.xw i) by field_simp; ring, h.F_eq]
  --> ⊢ |C.c i 0 + C.V i ((z - C.xm i) / C.xw i) - C.c i 0| ≤ C.R i
  simpa using h.V_le' ht

theorem Branch.F_le (h : C.Branch i) (hz : z ∈ Set.Icc (C.T i) (C.T (i + 1))) : |C.ref.F i z| ≤ |C.c i 0| + 1 := by
  linarith [h.F_near hz, h.R_le, abs_sub_abs_le_abs_sub (C.ref.F i z) (C.c i 0)]

theorem Branch.quad (h : C.Branch i) {ψ : ℝ → ℝ} (Ψ : ℂ → ℂ → ℂ) {B : ℝ}
    (hψ : ∀ x v : ℝ, C.ref.F i x = C.c i 0 + v → ψ x = Ψ x v) (hΨ : Differentiable ℂ fun q : ℂ × ℂ => Ψ q.1 q.2)
    (hB : ∀ x v : ℂ, ‖v‖ + 1 / 64 ≤ C.R i → ‖C.c i 0 + v - x‖ ≤ C.A → ‖Ψ x v‖ ≤ B) :
    |(∫ x in C.T i..C.T (i + 1), pX x * ψ x) - ∑ m ∈ range (C.rx i).N, C.wx i m * ψ (C.x i m)| ≤ C.EX i * B := by
  rw [abs_eq_norm, EX, mul_assoc _ _ B]
  --> ⊢ ‖↑(… - …)‖ ≤ C.xw i * (C.rx i).eps * (Phi (C.xm i / 4) ((C.rx i).rho * C.xw i / 4) / 4 * B)
  refine le_of_eq_of_le ?_ (h.rule.panel (f := fun x => (pX x * ψ x : ℝ))
    (fun t => phiC ((C.xm i + C.xw i * t) / 4) / 4 * Ψ (C.xm i + C.xw i * t) (poly (C.deg i) (C.c i) t - C.c i 0))
    h.lt.le (fun t => ?_) fun t ht => ⟨by unfold poly; fun_prop, ?_⟩)
  --> ⊢ … = ‖(∫ (x : ℝ) in C.T i..C.T (i + 1), ↑(pX x * ψ x)) - ∑ m ∈ range (C.rx i).N, ↑((C.rx i).wt (C.T i) (C.T (i + 1)) m) * ↑(pX ((C.rx i).node (C.T i) (C.T (i + 1)) m) * ψ ((C.rx i).node (C.T i) (C.T (i + 1)) m))‖
  · simp only [intervalIntegral.integral_ofReal, ← Complex.ofReal_mul, ← Complex.ofReal_sum, ← Complex.ofReal_sub,
      ← mul_assoc]
    --> ⊢ … = ‖↑((∫ (x : ℝ) in C.T i..C.T (i + 1), pX x * ψ x) - ∑ i_1 ∈ range (C.rx i).N, (C.rx i).wt (C.T i) (C.T (i + 1)) i_1 * pX ((C.rx i).node (C.T i) (C.T (i + 1)) i_1) * ψ ((C.rx i).node (C.T i) (C.T (i + 1)) i_1))‖
    rfl
  --> t : ℝ
  --> ⊢ ↑(pX ((C.T i + C.T (i + 1)) / 2 + (C.T (i + 1) - C.T i) / 2 * t) * ψ ((C.T i + C.T (i + 1)) / 2 + (C.T (i + 1) - C.T i) / 2 * t)) = phiC ((↑(C.xm i) + ↑(C.xw i) * ↑t) / 4) / 4 * Ψ (↑(C.xm i) + ↑(C.xw i) * ↑t) (poly (C.deg i) (C.c i) ↑t - ↑(C.c i 0))
  · rw [← xm, ← xw, Complex.ofReal_mul, hψ _ _ (h.F_eq t), cast_V]
    --> ⊢ ↑(pX (C.xm i + C.xw i * t)) * Ψ (↑(C.xm i + C.xw i * t)) … = phiC ((↑(C.xm i) + ↑(C.xw i) * ↑t) / 4) / 4 * Ψ (↑(C.xm i) + ↑(C.xw i) * ↑t) (poly (C.deg i) (C.c i) ↑t - ↑(C.c i 0))
    push_cast; /-> ⊢ … = phiC ((↑(C.xm i) + ↑(C.xw i) * ↑t) / 4) / 4 * Ψ (↑(C.xm i) + ↑(C.xw i) * ↑t) (poly (C.deg i) (C.c i) ↑t - ↑(C.c i 0)) -/ rfl
  --> t : ℂ;  ht : ‖t‖ ≤ (C.rx i).rho
  --> ⊢ ‖phiC ((↑(C.xm i) + ↑(C.xw i) * t) / 4) / 4 * Ψ (↑(C.xm i) + ↑(C.xw i) * t) (poly (C.deg i) (C.c i) t - ↑(C.c i 0))‖ ≤ … * B
  · have h1 : ‖C.xw i * t‖ ≤ (C.rx i).rho * C.xw i :=
      (norm_mul_le_of_le (Complex.norm_of_nonneg h.xw_pos.le).le ht).trans_eq (mul_comm _ _)
    have h2 := h.poly_le ht
    --> h2 : ‖poly (C.deg i) (C.c i) t - ↑(C.c i 0)‖ + 1 / 64 ≤ C.R i
    generalize poly _ _ _ - _ = v at h2
    --> v : ℂ;  h2 : ‖v‖ + 1 / 64 ≤ C.R i  ⊢ ‖… * Ψ (↑(C.xm i) + ↑(C.xw i) * t) v‖ ≤ …
    refine norm_mul_le_of_le ?_ (hB _ _ h2 (le_trans ?_ h.x_le))
    --> ⊢ ‖phiC ((↑(C.xm i) + ↑(C.xw i) * t) / 4) / 4‖ ≤ Phi (C.xm i / 4) ((C.rx i).rho * C.xw i / 4) / 4
    · rw [norm_div, Complex.norm_ofNat]
      --> ⊢ ‖phiC ((↑(C.xm i) + ↑(C.xw i) * t) / 4)‖ / 4 ≤ Phi (C.xm i / 4) ((C.rx i).rho * C.xw i / 4) / 4
      refine div_le_div_of_nonneg_right (norm_phiC_le ?_) (by norm_num)
      --> ⊢ ‖(↑(C.xm i) + ↑(C.xw i) * t) / 4 - ↑(C.xm i / 4)‖ ≤ (C.rx i).rho * C.xw i / 4
      push_cast
      --> ⊢ ‖(↑(C.xm i) + ↑(C.xw i) * t) / 4 - ↑(C.xm i) / 4‖ ≤ (C.rx i).rho * C.xw i / 4
      rw [← sub_div, add_sub_cancel_left, norm_div, Complex.norm_ofNat]
      --> ⊢ ‖↑(C.xw i) * t‖ / 4 ≤ (C.rx i).rho * C.xw i / 4
      gcongr
    --> ⊢ ‖↑(C.c i 0) + v - (↑(C.xm i) + ↑(C.xw i) * t)‖ ≤ |C.c i 0 - C.xm i| + 1 + (C.rx i).rho * C.xw i
    · refine le_of_eq_of_le ?_ (norm_sub_le_of_le (norm_add_le_of_le (abs_eq_norm _).ge
        (show ‖v‖ ≤ 1 by linarith [h.R_le])) h1)
      --> ⊢ ‖↑(C.c i 0) + v - (↑(C.xm i) + ↑(C.xw i) * t)‖ = ‖↑(C.c i 0 - C.xm i) + v - ↑(C.xw i) * t‖
      push_cast; congr 1; /-> ⊢ ↑(C.c i 0) + v - (↑(C.xm i) + ↑(C.xw i) * t) = ↑(C.c i 0) - ↑(C.xm i) + v - ↑(C.xw i) * t -/ ring

theorem ker_near {v : ℂ} (hz : |z - C.ym p| ≤ r) (hv : ‖v‖ ≤ C.R i) (n : ℕ) :
    ‖phiC (z - (C.c i 0 + v)) - kerC n (z - C.c i 0) v‖ ≤ C.PH p i r * tr ((|C.ym p - C.c i 0| + r) * C.R i) n := by
  rw [← sub_sub]
  --> ⊢ ‖phiC (↑z - ↑(C.c i 0) - v) - kerC n (↑z - ↑(C.c i 0)) v‖ ≤ …
  exact ker_err (by rw [abs_eq_norm] at hz; push_cast at hz ⊢; rwa [sub_sub_sub_cancel_right]) hv n

theorem phiC_le {z v : ℂ} (hz : ‖z - C.ym p‖ ≤ r) (hv : ‖v‖ ≤ C.R i) : ‖phiC (z - (C.c i 0 + v))‖ ≤ C.PH p i r :=
  norm_phiC_le (le_of_eq_of_le (by push_cast; congr 1; ring) (norm_sub_le_of_le hz hv))

theorem Branch.mi_err (h : C.Branch i) (hz : |z - C.ym p| ≤ r) (k : ℕ) :
    |(∫ x in C.T i..C.T (i + 1), pX x * (phi (z - C.ref.F i x) * C.ref.F i x ^ k)) - C.mi k p i z|
      ≤ C.EM p i r * C.A ^ k := by
  have hk {v : ℂ} (hv : ‖v‖ ≤ C.R i) : ‖(C.c i 0 + v) ^ k‖ ≤ C.A ^ k := by
    rw [norm_pow]; gcongr; /-> ⊢ ‖↑(C.c i 0) + v‖ ≤ C.A -/ exact h.norm_le hv
  refine (abs_trans (h.quad (B := C.PH p i r * C.A ^ k) (fun _ v => phiC (z - (C.c i 0 + v)) * (C.c i 0 + v) ^ k)
    (fun x v e => by rw [e]; push_cast; rfl) (by fun_prop) fun x v hv _ => ?_)
    (abs_wsum_sub (e := C.PH p i r * C.cut 0 p i r * C.A ^ k) h.wx_nonneg fun m hm => ?_)).trans_eq
    (by rw [EM, mass]; /-> ⊢ C.EX i * (C.PH p i r * C.A ^ k) + (∑ i_1 ∈ range (C.rx i).N, C.wx i i_1) * (C.PH p i r * C.cut 0 p i r * C.A ^ k) = C.PH p i r * (C.EX i + (∑ m ∈ range (C.rx i).N, C.wx i m) * C.cut 0 p i r) * C.A ^ k -/ ring)
  --> x v : ℂ;  hv : ‖v‖ + 1 / 64 ≤ C.R i;  x✝ : ‖↑(C.c i 0) + v - x‖ ≤ C.A
  --> ⊢ ‖phiC (↑z - (↑(C.c i 0) + v)) * (↑(C.c i 0) + v) ^ k‖ ≤ C.PH p i r * C.A ^ k
  · exact norm_mul_le_of_le (phiC_le (by exact_mod_cast hz) (by linarith)) (hk (by linarith))
  --> m : ℕ;  hm : m < (C.rx i).N
  --> ⊢ |phi (z - C.ref.F i (C.x i m)) * C.ref.F i (C.x i m) ^ k - ker (C.J 0 p i) (z - C.c i 0) (C.v i m) * (C.c i 0 + C.v i m) ^ k| ≤ C.PH p i r * C.cut 0 p i r * C.A ^ k
  · have hv := h.V_le' (h.rule.t_le m hm)
    --> hv : ‖↑(C.V i ((C.rx i).t m))‖ ≤ C.R i
    rw [x, h.F_eq, v, ← sub_mul, abs_eq_norm]
    --> ⊢ ‖↑((phi (z - (C.c i 0 + C.V i ((C.rx i).t m))) - ker (C.J 0 p i) (z - C.c i 0) (C.V i ((C.rx i).t m))) * (C.c i 0 + C.V i ((C.rx i).t m)) ^ k)‖ ≤ …
    push_cast
    --> ⊢ ‖(phiC (↑z - (↑(C.c i 0) + ↑(C.V i ((C.rx i).t m)))) - kerC (C.J 0 p i) (↑z - ↑(C.c i 0)) ↑(C.V i ((C.rx i).t m))) * (↑(C.c i 0) + ↑(C.V i ((C.rx i).t m))) ^ k‖ ≤ …
    exact norm_mul_le_of_le (ker_near hz hv _) (hk hv)

/-! ### The posterior mean -/

theorem Good.reg (h : C.Good) : C.ref.Reg :=
  ⟨h.n_pos, fun i hi => (h.branch i hi).lt, fun i _ => by dsimp only [ref, polyRef]; /-> ⊢ Continuous fun x => ∑ k ∈ range (C.deg i), C.c i k * ((2 * x - C.T i - C.T (i + 1)) / (C.T (i + 1) - C.T i)) ^ k -/ fun_prop⟩

theorem Good.g_le (h : C.Good) (y : ℝ) : |C.ref.g y| ≤ C.A :=
  post_le h.reg (fun i hi _ hx => ((h.branch i hi).F_le hx).trans (h.branch i hi).u_le) y

theorem Panel.yw_pos (h : C.Panel p) : 0 < C.yw p := half_pos (sub_pos.2 h.lt)

theorem Panel.y_near (h : C.Panel p) (hm : m < (C.ry p).N) : |C.y p m - C.ym p| ≤ C.yw p := by
  rw [y, add_sub_cancel_left, abs_mul, abs_of_pos h.yw_pos]
  --> ⊢ C.yw p * |(C.ry p).t m| ≤ C.yw p
  exact mul_le_of_le_one_right h.yw_pos.le (h.rule.t_le m hm)

theorem Good.holo (h : C.Good) (hp : C.Panel p) : ∃ g : ℂ → ℂ, (∀ z : ℝ, C.ref.g (C.ym p + z) = g z) ∧
    ∀ z, ‖z‖ ≤ (C.ry p).rho * C.yw p → DifferentiableAt ℂ g z ∧ ‖g z‖ ≤ C.A := by
  refine post_holo (d := fun i => |C.c i 0 - C.gam p| + C.R i) h.reg hp.gam_le (fun i hi x hx => ?_)
    (hp.free.trans_le (sum_le_sum fun i hi => ?_))
  --> i : ℕ;  hi : i < C.ref.n;  x : ℝ;  hx : x ∈ Set.Icc (C.ref.T i) (C.ref.T (i + 1))
  --> ⊢ |C.ref.F i x - C.gam p| ≤ |C.c i 0 - C.gam p| + C.R i
  · exact (abs_trans ((h.branch i hi).F_near hx) le_rfl).trans_eq (add_comm _ _)
  --> i : ℕ;  hi : i ∈ range C.n
  --> ⊢ C.mi 0 p i (C.ym p) * C.kappa p i - C.EM p i 0 * |C.kappa p i| ≤ (∫ (x : ℝ) in C.ref.T i..C.ref.T (i + 1), pX x * phi (C.ym p - C.ref.F i x)) * kap (C.A - |C.gam p|) ((C.ry p).rho * C.yw p) (|C.c i 0 - C.gam p| + C.R i)
  · have := mul_le_mul_of_nonneg_right
      ((h.branch i (mem_range.1 hi)).mi_err (p := p) (z := C.ym p) (r := 0) (by simp) 0) (abs_nonneg (C.kappa p i))
    --> this : |(∫ (x : ℝ) in C.T i..C.T (i + 1), pX x * (phi (C.ym p - C.ref.F i x) * C.ref.F i x ^ 0)) - C.mi 0 p i (C.ym p)| * |C.kappa p i| ≤ C.EM p i 0 * C.A ^ 0 * |C.kappa p i|
    simp only [pow_zero, mul_one, ← abs_mul, sub_mul] at this
    --> this : |(∫ (x : ℝ) in C.T i..C.T (i + 1), pX x * phi (C.ym p - C.ref.F i x)) * C.kappa p i - C.mi 0 p i (C.ym p) * C.kappa p i| ≤ C.EM p i 0 * |C.kappa p i|
    exact sub_le_of_abs_sub_le_left this

theorem Good.G_err (h : C.Good) (hp : C.Panel p) (hm : m < (C.ry p).N) :
    |C.G p m - C.ref.g (C.y p m)| ≤ C.del p * C.A := by
  have hM (k : ℕ) : |C.ref.mom k (C.y p m) - C.M k p m| ≤ (∑ i ∈ range C.n, C.EM p i (C.yw p)) * C.A ^ k := by
    rw [sum_mul]
    --> ⊢ |C.ref.mom k (C.y p m) - C.M k p m| ≤ ∑ i ∈ range C.n, C.EM p i (C.yw p) * C.A ^ k
    exact abs_sum_sub fun i hi => (h.branch i hi).mi_err (hp.y_near hm) k
  have h1 := (hp.node m hm).1
  --> h1 : 2 * ∑ i ∈ range C.n, C.EM p i (C.yw p) < C.del p * C.M 0 p m
  generalize ∑ i ∈ range C.n, C.EM p i (C.yw p) = E at hM h1
  --> E : ℝ;  hM : ∀ (k : ℕ), |C.ref.mom k (C.y p m) - C.M k p m| ≤ E * C.A ^ k
  --> h1 : 2 * E < C.del p * C.M 0 p m
  have hA : 0 ≤ C.A := (abs_nonneg _).trans hp.gam_le
  have h0 : 0 < C.M 0 p m :=
    pos_of_mul_pos_right (by linarith [(abs_nonneg _).trans (hM 0)]) (hp.rule.eps_nonneg.trans hp.eps_le)
  have e : (C.G p m - C.ref.g (C.y p m)) * C.M 0 p m =
      C.ref.g (C.y p m) * (C.ref.mom 0 (C.y p m) - C.M 0 p m) - (C.ref.mom 1 (C.y p m) - C.M 1 p m) := by
    rw [h.reg.mom_one, G]; field_simp; /-> ⊢ C.M 1 p m - C.M 0 p m * C.ref.g (C.y p m) = … - (C.ref.g (C.y p m) * C.ref.mom 0 (C.y p m) - C.M 1 p m) -/ ring
  have h2 := norm_sub_le_of_le (E := ℝ) (norm_mul_le_of_le (h.g_le (C.y p m)) (hM 0)) (hM 1)
  --> h2 : ‖C.ref.g (C.y p m) * (C.ref.mom 0 (C.y p m) - C.M 0 p m) - (C.ref.mom 1 (C.y p m) - C.M 1 p m)‖ ≤ C.A * (E * C.A ^ 0) + E * C.A ^ 1
  rw [← e, Real.norm_eq_abs, abs_mul, abs_of_pos h0] at h2
  --> h2 : |C.G p m - C.ref.g (C.y p m)| * C.M 0 p m ≤ C.A * (E * C.A ^ 0) + E * C.A ^ 1
  exact le_of_mul_le_mul_right (by linarith [mul_le_mul_of_nonneg_right h1.le hA]) h0

/-! ### The risk -/

theorem Good.panel_err (h : C.Good) (hp : C.Panel p) (hi : C.Branch i) {v : ℂ} (hv : ‖v‖ ≤ C.R i) {K : ℕ → ℂ} {e : ℝ}
    (he : 0 ≤ e) (hK : ∀ m < (C.ry p).N, ‖phiC (C.y p m - (C.c i 0 + v)) - K m‖ ≤ e) :
    ‖riskC (C.Y p) (C.Y (p + 1)) C.ref.g (C.c i 0 + v) -
      ∑ m ∈ range (C.ry p).N, C.wy p m * (K m * (C.c i 0 + v - C.G p m) ^ 2)‖ ≤
      16 * C.A ^ 2 * (C.yw p * (C.del p * C.PH p i ((C.ry p).rho * C.yw p) + e)) := by
  obtain ⟨g, hg, hd⟩ := h.holo hp
  --> g : ℂ → ℂ;  hg : ∀ (z : ℝ), ↑(C.ref.g (C.ym p + z)) = g ↑z
  --> hd : ∀ (z : ℂ), ‖z‖ ≤ (C.ry p).rho * C.yw p → DifferentiableAt ℂ g z ∧ ‖g z‖ ≤ C.A
  have hw := hp.yw_pos.le
  --> hw : 0 ≤ C.yw p
  have hφ {z : ℂ} (hz : ‖z - C.ym p‖ ≤ (C.ry p).rho * C.yw p) := phiC_le hz hv
  --> hφ : ∀ {z : ℂ}, ‖z - ↑(C.ym p)‖ ≤ (C.ry p).rho * C.yw p → ‖phiC (z - (↑(C.c i 0) + v))‖ ≤ C.PH p i ((C.ry p).rho * C.yw p)
  have hP : 0 < C.PH p i ((C.ry p).rho * C.yw p) := Phi_pos _ _
  have hu {z : ℂ} (hz : ‖z‖ ≤ C.A) := norm_sub_le_of_le (hi.norm_le hv) hz
  --> hu : ∀ {z : ℂ}, ‖z‖ ≤ C.A → ‖↑(C.c i 0) + v - z‖ ≤ C.A + C.A
  have hA : 0 ≤ C.A := (abs_nonneg _).trans hp.gam_le
  have hδ := hp.rule.eps_nonneg.trans hp.eps_le
  --> hδ : 0 ≤ C.del p
  generalize C.PH p i _ = P at hφ hP ⊢
  --> P : ℝ;  hφ : ∀ {z : ℂ}, ‖z - ↑(C.ym p)‖ ≤ (C.ry p).rho * C.yw p → ‖phiC (z - (↑(C.c i 0) + v))‖ ≤ P
  --> hP : 0 < P  ⊢ … ≤ 16 * C.A ^ 2 * (C.yw p * (C.del p * P + e))
  generalize C.c i 0 + v = u at hφ hu hK ⊢
  --> u : ℂ;  hφ : ∀ {z : ℂ}, ‖z - ↑(C.ym p)‖ ≤ (C.ry p).rho * C.yw p → ‖phiC (z - u)‖ ≤ P
  --> hu : ∀ {z : ℂ}, ‖z‖ ≤ C.A → ‖u - z‖ ≤ C.A + C.A
  --> hK : ∀ m < (C.ry p).N, ‖phiC (↑(C.y p m) - u) - K m‖ ≤ e
  --> ⊢ ‖riskC (C.Y p) (C.Y (p + 1)) C.ref.g u - ∑ m ∈ range (C.ry p).N, ↑(C.wy p m) * (K m * (u - ↑(C.G p m)) ^ 2)‖ ≤ …
  have hu2 {z : ℂ} (hz : ‖z‖ ≤ C.A) : ‖(u - z) ^ 2‖ ≤ (C.A + C.A) ^ 2 := by rw [norm_pow]; gcongr; /-> ⊢ ‖u - z‖ ≤ C.A + C.A -/ exact hu hz
  refine (norm_trans (hp.rule.panel (B := P * (C.A + C.A) ^ 2)
    (fun t => phiC (C.ym p + C.yw p * t - u) * (u - g (C.yw p * t)) ^ 2) hp.lt.le (fun t => ?_) fun t ht => ?_)
    (norm_wsum_sub (w := C.wy p) (e := P * (C.del p * C.A * (C.A + C.A + (C.A + C.A))) + e * (C.A + C.A) ^ 2)
      (fun m hm => mul_nonneg hw (hp.rule.w_nonneg m hm)) fun m hm => ?_)).trans ?_
  --> t : ℝ
  --> ⊢ phiC (↑((C.Y p + C.Y (p + 1)) / 2 + (C.Y (p + 1) - C.Y p) / 2 * t) - u) * (u - ↑(C.ref.g ((C.Y p + C.Y (p + 1)) / 2 + (C.Y (p + 1) - C.Y p) / 2 * t))) ^ 2 = phiC (↑(C.ym p) + ↑(C.yw p) * ↑t - u) * (u - g (↑(C.yw p) * ↑t)) ^ 2
  · rw [← ym, ← yw, hg]; push_cast; /-> ⊢ … = phiC (↑(C.ym p) + ↑(C.yw p) * ↑t - u) * (u - g (↑(C.yw p) * ↑t)) ^ 2 -/ rfl
  --> t : ℂ;  ht : ‖t‖ ≤ (C.ry p).rho
  --> ⊢ DifferentiableAt ℂ (fun t => phiC (↑(C.ym p) + ↑(C.yw p) * t - u) * (u - g (↑(C.yw p) * t)) ^ 2) t ∧ ‖phiC (↑(C.ym p) + ↑(C.yw p) * t - u) * (u - g (↑(C.yw p) * t)) ^ 2‖ ≤ P * (C.A + C.A) ^ 2
  · have h1 : ‖C.yw p * t‖ ≤ (C.ry p).rho * C.yw p :=
      (norm_mul_le_of_le (Complex.norm_of_nonneg hw).le ht).trans_eq (mul_comm _ _)
    obtain ⟨h2, h3⟩ := hd _ h1
    --> h2 : DifferentiableAt ℂ g (↑(C.yw p) * t);  h3 : ‖g (↑(C.yw p) * t)‖ ≤ C.A
    exact ⟨by fun_prop, norm_mul_le_of_le (hφ (by rwa [add_sub_cancel_left])) (hu2 h3)⟩
  --> m : ℕ;  hm : m < (C.ry p).N
  --> ⊢ ‖phiC (↑((C.ry p).node (C.Y p) (C.Y (p + 1)) m) - u) * (u - ↑(C.ref.g ((C.ry p).node (C.Y p) (C.Y (p + 1)) m))) ^ 2 - K m * (u - ↑(C.G p m)) ^ 2‖ ≤ P * (C.del p * C.A * (C.A + C.A + (C.A + C.A))) + e * (C.A + C.A) ^ 2
  · have h1 := hp.y_near hm |>.trans (le_mul_of_one_le_left hw hp.rule.rho_gt.le)
    --> h1 : |C.y p m - C.ym p| ≤ (C.ry p).rho * C.yw p
    have h2 := h.G_err hp hm
    --> h2 : |C.G p m - C.ref.g (C.y p m)| ≤ C.del p * C.A
    have h3 := h.g_le (C.y p m)
    --> h3 : |C.ref.g (C.y p m)| ≤ C.A
    have h4 := (hp.node m hm).2
    --> h4 : |C.G p m| ≤ C.A
    simp only [abs_eq_norm, Complex.ofReal_sub] at h1 h2 h3 h4
    --> h1 : ‖↑(C.y p m) - ↑(C.ym p)‖ ≤ (C.ry p).rho * C.yw p
    --> h2 : ‖↑(C.G p m) - ↑(C.ref.g (C.y p m))‖ ≤ C.del p * C.A;  h3 : ‖↑(C.ref.g (C.y p m))‖ ≤ C.A
    --> h4 : ‖↑(C.G p m)‖ ≤ C.A
    refine le_of_eq_of_le ?_ (norm_add_le_of_le (norm_mul_le_of_le (hφ h1)
      (norm_mul_le_of_le h2 (norm_add_le_of_le (hu h3) (hu h4)))) (norm_mul_le_of_le (hK m hm) (hu2 h4)))
    --> ⊢ … = ‖phiC (↑(C.y p m) - u) * ((↑(C.G p m) - ↑(C.ref.g (C.y p m))) * (u - ↑(C.ref.g (C.y p m)) + (u - ↑(C.G p m)))) + (phiC (↑(C.y p m) - u) - K m) * (u - ↑(C.G p m)) ^ 2‖
    rw [show (C.ry p).node (C.Y p) (C.Y (p + 1)) m = C.y p m from rfl]
    --> ⊢ ‖phiC (↑(C.y p m) - u) * (u - ↑(C.ref.g (C.y p m))) ^ 2 - K m * (u - ↑(C.G p m)) ^ 2‖ = …
    congr 1; /-> ⊢ phiC (↑(C.y p m) - u) * (u - ↑(C.ref.g (C.y p m))) ^ 2 - K m * (u - ↑(C.G p m)) ^ 2 = phiC (↑(C.y p m) - u) * ((↑(C.G p m) - ↑(C.ref.g (C.y p m))) * (u - ↑(C.ref.g (C.y p m)) + (u - ↑(C.G p m)))) + (phiC (↑(C.y p m) - u) - K m) * (u - ↑(C.G p m)) ^ 2 -/ ring
  --> ⊢ (C.Y (p + 1) - C.Y p) / 2 * (C.ry p).eps * (P * (C.A + C.A) ^ 2) + (∑ i ∈ range (C.ry p).N, C.wy p i) * (P * (C.del p * C.A * (C.A + C.A + (C.A + C.A))) + e * (C.A + C.A) ^ 2) ≤ …
  · simp only [wy, ← mul_sum]
    --> ⊢ … + (C.yw p * ∑ i ∈ range (C.ry p).N, (C.ry p).w i) * … ≤ …
    grw [hp.rule.w_sum, ← yw, hp.eps_le]
    --> ⊢ C.yw p * C.del p * (P * (C.A + C.A) ^ 2) + C.yw p * 3 * … ≤ …
    linarith [show 0 ≤ C.A ^ 2 * C.yw p * e by positivity]

theorem Good.risk_err (h : C.Good) (hi : C.Branch i) {v : ℂ} (hv : ‖v‖ ≤ C.R i) {K : ℕ → ℕ → ℂ}
    (hK : ∀ p m, K p m = kerC (C.J k p i) (C.y p m - C.c i 0) v ∨ K p m = phiC (C.y p m - (C.c i 0 + v))) :
    ‖riskC C.ref.yL C.ref.yR C.ref.g (C.c i 0 + v) -
      ∑ p ∈ range C.NP, ∑ m ∈ range (C.ry p).N, C.wy p m * (K p m * (C.c i 0 + v - C.G p m) ^ 2)‖ ≤ C.EY k i := by
  have := h.reg.continuous_g
  --> this : Continuous C.ref.g
  have hR := (norm_nonneg _).trans hv
  --> hR : 0 ≤ C.R i
  rw [EY, mul_sum, riskC, show C.ref.yL = _ from h.left.symm, show C.ref.yR = _ from h.right.symm,
    ← intervalIntegral.sum_integral_adjacent_intervals fun _ _ => Continuous.intervalIntegrable (by fun_prop) _ _]
  --> ⊢ ‖(∑ k ∈ range C.NP, ∫ (x : ℝ) in C.Y k..C.Y (k + 1), phiC (↑x - (↑(C.c i 0) + v)) * (↑(C.c i 0) + v - ↑(C.ref.g x)) ^ 2) - …‖ ≤ ∑ i_1 ∈ range C.NP, 16 * C.A ^ 2 * (C.yw i_1 * (C.del i_1 * C.PH i_1 i ((C.ry i_1).rho * C.yw i_1) + C.PH i_1 i (C.yw i_1) * C.cut k i_1 i (C.yw i_1)))
  refine norm_sum_sub fun p hp => ?_
  --> p : ℕ;  hp : p < C.NP
  --> ⊢ ‖(∫ (x : ℝ) in C.Y p..C.Y (p + 1), …) - …‖ ≤ 16 * C.A ^ 2 * (C.yw p * (C.del p * C.PH p i ((C.ry p).rho * C.yw p) + C.PH p i (C.yw p) * C.cut k p i (C.yw p)))
  replace hp := h.panel p hp
  --> hp : C.Panel p
  have hw := hp.yw_pos
  --> hw : 0 < C.yw p
  have h0 : 0 ≤ C.PH p i (C.yw p) * C.cut k p i (C.yw p) := by unfold PH Phi cut tr; /-> ⊢ 0 ≤ Real.exp (|C.ym p - C.c i 0| * (C.yw p + C.R i) + ((C.yw p + C.R i) * (C.yw p + C.R i) - (C.ym p - C.c i 0) * (C.ym p - C.c i 0)) / 2) * (((|C.ym p - C.c i 0| + C.yw p) * C.R i) ^ C.J k p i / ↑(C.J k p i).factorial) -/ positivity
  refine h.panel_err hp hi hv h0 fun m hm => ?_
  --> m : ℕ;  hm : m < (C.ry p).N
  --> ⊢ ‖phiC (↑(C.y p m) - (↑(C.c i 0) + v)) - K p m‖ ≤ C.PH p i (C.yw p) * C.cut k p i (C.yw p)
  rcases hK p m with e | e <;> rw [e]
  --> e : K p m = kerC (C.J k p i) (↑(C.y p m) - ↑(C.c i 0)) v
  --> ⊢ ‖… - kerC (C.J k p i) (↑(C.y p m) - ↑(C.c i 0)) v‖ ≤ …
  · exact ker_near (hp.y_near hm) hv _
  --> e : K p m = phiC (↑(C.y p m) - (↑(C.c i 0) + v))  ⊢ ‖… - phiC (↑(C.y p m) - (↑(C.c i 0) + v))‖ ≤ …
  · simpa using h0

theorem Good.y_le (h : C.Good) : C.yL ≤ C.yR := by
  rw [← h.left, ← h.right, ← sub_nonneg, ← sum_range_sub]
  --> ⊢ 0 ≤ ∑ i ∈ range C.NP, (C.Y (i + 1) - C.Y i)
  exact sum_nonneg fun p hp => sub_nonneg.2 (h.panel p (mem_range.1 hp)).lt.le

theorem Good.risk_le (h : C.Good) (hi : C.Branch i) (v : ℂ) (hv : ‖v‖ ≤ C.R i) :
    ‖riskC C.ref.yL C.ref.yR C.ref.g (C.c i 0 + v)‖ ≤ 8 * C.A ^ 2 :=
  norm_riskC_le h.y_le h.g_le (hi.norm_le hv) (by simpa using (Complex.abs_im_le_norm v).trans (hv.trans hi.R_le))

theorem val_eq : C.val = ∑ i ∈ range C.n, ∑ q ∈ range (C.rx i).N, C.wx i q * ((C.c i 0 + C.v i q - C.x i q) ^ 2 / 16 +
    ∑ p ∈ range C.NP, ∑ m ∈ range (C.ry p).N,
      C.wy p m * (ker (C.J 0 p i) (C.y p m - C.c i 0) (C.v i q) * (C.c i 0 + C.v i q - C.G p m) ^ 2)) := by
  simp only [val, mul_add, sum_add_distrib, M, mi, mul_sum, ← sum_sub_distrib]
  congr 1
  rw [sum_sigma', sum_sigma' (range C.n)]
  refine (sum_congr rfl fun _ _ => sum_sigma' ..).trans (sum_comm.trans (sum_congr rfl fun _ _ => ?_))
  --> x✝¹ : (_ : ℕ) × ℕ;  x✝ : x✝¹ ∈ (range C.n).sigma fun x => range (C.rx x).N  ⊢ (long)
  rw [sum_sigma']
  exact sum_congr rfl fun _ _ => by ring

theorem Good.val_err (h : C.Good) : |C.ref.val - C.val| ≤ C.valErr := by
  rw [val_eq]
  --> ⊢ |C.ref.val - ∑ i ∈ range C.n, ∑ q ∈ range (C.rx i).N, C.wx i q * ((C.c i 0 + C.v i q - C.x i q) ^ 2 / 16 + ∑ p ∈ range C.NP, ∑ m ∈ range (C.ry p).N, C.wy p m * (ker (C.J 0 p i) (C.y p m - C.c i 0) (C.v i q) * (C.c i 0 + C.v i q - C.G p m) ^ 2))| ≤ C.valErr
  refine abs_sum_sub fun i hi => ?_
  --> i : ℕ;  hi : i < C.ref.n
  --> ⊢ |(∫ (x : ℝ) in C.ref.T i..C.ref.T (i + 1), pX x * C.ref.V i x) - …| ≤ C.EX i * (9 * C.A ^ 2) + C.mass i * C.EY 0 i
  replace hi := h.branch i hi
  --> hi : C.Branch i
  have := differentiable_riskC h.reg.continuous_g C.ref.yL C.ref.yR
  --> this : Differentiable ℂ (riskC C.ref.yL C.ref.yR C.ref.g)
  refine abs_trans (hi.quad (fun x v => (C.c i 0 + v - x) ^ 2 / 16 + riskC C.ref.yL C.ref.yR C.ref.g (C.c i 0 + v))
    (fun x v e => by rw [Ref.V, e]; push_cast; rfl) (by fun_prop) fun x v hv hx => ?_)
    (abs_wsum_sub hi.wx_nonneg fun m hm => ?_)
  --> x v : ℂ;  hv : ‖v‖ + 1 / 64 ≤ C.R i;  hx : ‖↑(C.c i 0) + v - x‖ ≤ C.A
  --> ⊢ ‖(↑(C.c i 0) + v - x) ^ 2 / 16 + riskC C.ref.yL C.ref.yR C.ref.g (↑(C.c i 0) + v)‖ ≤ 9 * C.A ^ 2
  · grw [norm_add_le, h.risk_le hi v (by linarith), norm_div, norm_pow, hx, Complex.norm_ofNat]
    --> ⊢ C.A ^ 2 / 16 + 8 * C.A ^ 2 ≤ 9 * C.A ^ 2
    linarith [sq_nonneg C.A]
  --> m : ℕ;  hm : m < (C.rx i).N
  --> ⊢ |C.ref.V i (C.x i m) - ((C.c i 0 + C.v i m - C.x i m) ^ 2 / 16 + ∑ p ∈ range C.NP, ∑ m_1 ∈ range (C.ry p).N, C.wy p m_1 * (ker (C.J 0 p i) (C.y p m_1 - C.c i 0) (C.v i m) * (C.c i 0 + C.v i m - C.G p m_1) ^ 2))| ≤ C.EY 0 i
  · rw [Ref.V, x, hi.F_eq, v, add_sub_add_left_eq_sub, abs_eq_norm]
    --> ⊢ ‖↑(riskT C.ref.yL C.ref.yR C.ref.g (C.c i 0 + C.V i ((C.rx i).t m)) - ∑ p ∈ range C.NP, ∑ m_1 ∈ range (C.ry p).N, C.wy p m_1 * (ker (C.J 0 p i) (C.y p m_1 - C.c i 0) (C.V i ((C.rx i).t m)) * (C.c i 0 + C.V i ((C.rx i).t m) - C.G p m_1) ^ 2))‖ ≤ C.EY 0 i
    push_cast
    --> ⊢ ‖riskC C.ref.yL C.ref.yR C.ref.g (↑(C.c i 0) + ↑(C.V i ((C.rx i).t m))) - ∑ x ∈ range C.NP, ∑ x_1 ∈ range (C.ry x).N, ↑(C.wy x x_1) * (kerC (C.J 0 x i) (↑(C.y x x_1) - ↑(C.c i 0)) ↑(C.V i ((C.rx i).t m)) * (↑(C.c i 0) + ↑(C.V i ((C.rx i).t m)) - ↑(C.G x x_1)) ^ 2)‖ ≤ C.EY 0 i
    exact h.risk_err hi (hi.V_le' (hi.rule.t_le m hm)) fun _ _ => .inl rfl

/-! ### The residuals -/

theorem Branch.b_zero (h : C.Branch i) (hj : C.JY i ≤ j) : C.b k i j = 0 := by
  rw [b, sum_eq_zero fun p hp => if_neg ((h.J_le p (mem_range.1 hp)).trans hj).not_gt, zero_div]

theorem Branch.poly_b (h : C.Branch i) (k : ℕ) (v : ℂ) : bellC v * poly (C.JY i + 3) (C.b k i) v =
    ∑ p ∈ range C.NP, ∑ m ∈ range (C.ry p).N,
      C.wy p m * (kerC (C.J 1 p i) (C.y p m - C.c i 0) v * (C.G p m - C.c i 0) ^ k) := by
  simp only [poly, b, sum_div, Complex.ofReal_sum, sum_mul, mul_sum]
  --> ⊢ ∑ x ∈ range (C.JY i + 3), ∑ i_1 ∈ range C.NP, bellC v * (↑((if x < C.J 1 i_1 i then ∑ m ∈ range (C.ry i_1).N, C.wy i_1 m * phi (C.y i_1 m - C.c i 0) * (C.y i_1 m - C.c i 0) ^ x * (C.G i_1 m - C.c i 0) ^ k else 0) / ↑x.factorial) * v ^ x) = …
  refine sum_comm.trans (sum_eq fun p hp => ?_)
  --> p : ℕ;  hp : p < C.NP
  --> ⊢ ∑ x ∈ range (C.JY i + 3), bellC v * (↑((if x < C.J 1 p i then ∑ m ∈ range (C.ry p).N, C.wy p m * phi (C.y p m - C.c i 0) * (C.y p m - C.c i 0) ^ x * (C.G p m - C.c i 0) ^ k else 0) / ↑x.factorial) * v ^ x) = …
  rw [← sum_subset (range_mono ((h.J_le p hp).trans (Nat.le_add_right _ 3))) fun j _ hj => by
    --> j : ℕ;  x✝ : j ∈ range (C.JY i + 3);  hj : j ∉ range (C.J 1 p i)
    --> ⊢ bellC v * (↑((if j < C.J 1 p i then ∑ m ∈ range (C.ry p).N, C.wy p m * phi (C.y p m - C.c i 0) * (C.y p m - C.c i 0) ^ j * (C.G p m - C.c i 0) ^ k else 0) / ↑j.factorial) * v ^ j) = 0
    rw [if_neg (mt mem_range.2 hj)]; /-> ⊢ bellC v * (↑(0 / ↑j.factorial) * v ^ j) = 0 -/ simp]
  --> ⊢ ∑ x ∈ range (C.J 1 p i), … = …
  simp only [kerC, sum_mul, mul_sum]
  --> ⊢ … = ∑ x ∈ range (C.ry p).N, ∑ i_1 ∈ range (C.J 1 p i), ↑(C.wy p x) * (phiC (↑(C.y p x) - ↑(C.c i 0)) * bellC v * (((↑(C.y p x) - ↑(C.c i 0)) * v) ^ i_1 / ↑i_1.factorial) * (↑(C.G p x) - ↑(C.c i 0)) ^ k)
  refine (sum_eq fun j hj => ?_).trans sum_comm
  --> j : ℕ;  hj : j < C.J 1 p i
  --> ⊢ bellC v * (↑((if j < C.J 1 p i then ∑ m ∈ range (C.ry p).N, C.wy p m * phi (C.y p m - C.c i 0) * (C.y p m - C.c i 0) ^ j * (C.G p m - C.c i 0) ^ k else 0) / ↑j.factorial) * v ^ j) = ∑ y ∈ range (C.ry p).N, ↑(C.wy p y) * (phiC (↑(C.y p y) - ↑(C.c i 0)) * bellC v * (((↑(C.y p y) - ↑(C.c i 0)) * v) ^ j / ↑j.factorial) * (↑(C.G p y) - ↑(C.c i 0)) ^ k)
  simp only [if_pos hj, sum_div, Complex.ofReal_sum, sum_mul, mul_sum, mul_pow]
  --> ⊢ ∑ i_1 ∈ range (C.ry p).N, bellC v * (↑(C.wy p i_1 * phi (C.y p i_1 - C.c i 0) * (C.y p i_1 - C.c i 0) ^ j * (C.G p i_1 - C.c i 0) ^ k / ↑j.factorial) * v ^ j) = ∑ x ∈ range (C.ry p).N, ↑(C.wy p x) * (phiC (↑(C.y p x) - ↑(C.c i 0)) * bellC v * ((↑(C.y p x) - ↑(C.c i 0)) ^ j * v ^ j / ↑j.factorial) * (↑(C.G p x) - ↑(C.c i 0)) ^ k)
  exact sum_eq fun _ _ => by push_cast; /-> x✝ : x✝¹ < (C.ry p).N  ⊢ bellC v * (↑(C.wy p x✝¹) * phiC (↑(C.y p x✝¹) - ↑(C.c i 0)) * (↑(C.y p x✝¹) - ↑(C.c i 0)) ^ j * (↑(C.G p x✝¹) - ↑(C.c i 0)) ^ k / ↑j.factorial * v ^ j) = ↑(C.wy p x✝¹) * (phiC (↑(C.y p x✝¹) - ↑(C.c i 0)) * bellC v * ((↑(C.y p x✝¹) - ↑(C.c i 0)) ^ j * v ^ j / ↑j.factorial) * (↑(C.G p x✝¹) - ↑(C.c i 0)) ^ k) -/ ring

theorem Branch.poly_Q0 (h : C.Branch i) (v : ℂ) : bellC v * poly (C.JY i + 3) (C.Q0 i) v =
    ∑ p ∈ range C.NP, ∑ m ∈ range (C.ry p).N,
      C.wy p m * (kerC (C.J 1 p i) (C.y p m - C.c i 0) v * (C.c i 0 + v - C.G p m) ^ 2) := by
  trans bellC v * poly (C.JY i + 3) (C.b 2 i) v + -2 * v * (bellC v * poly (C.JY i + 3) (C.b 1 i) v) +
    v ^ 2 * (bellC v * poly (C.JY i + 3) (C.b 0 i) v)
  --> ⊢ … = bellC v * poly (C.JY i + 3) (C.b 2 i) v + -2 * v * (bellC v * poly (C.JY i + 3) (C.b 1 i) v) + v ^ 2 * (bellC v * poly (C.JY i + 3) (C.b 0 i) v)
  · unfold Q0
    --> ⊢ bellC v * poly (C.JY i + 3) (fun j => C.b 2 i j + shift (fun j => -2 * C.b 1 i j + shift (C.b 0 i) j) j) v = …
    rw [poly_add, poly_shift (by simp [shift, h.b_zero]), poly_add, poly_mul, poly_shift (by simp [h.b_zero])]
    --> ⊢ bellC v * (poly (C.JY i + 3) (C.b 2 i) v + v * (↑(-2) * poly (C.JY i + 2 + 1) (C.b 1 i) v + v * poly (C.JY i + 2 + 1) (C.b 0 i) v)) = …
    push_cast; /-> ⊢ bellC v * (poly (C.JY i + 3) (C.b 2 i) v + v * (-2 * poly (C.JY i + 2 + 1) (C.b 1 i) v + …)) = … -/ ring
  --> ⊢ bellC v * poly (C.JY i + 3) (C.b 2 i) v + -2 * v * (bellC v * poly (C.JY i + 3) (C.b 1 i) v) + v ^ 2 * (bellC v * poly (C.JY i + 3) (C.b 0 i) v) = …
  · simp only [h.poly_b, mul_sum, ← sum_add_distrib]
    --> ⊢ ∑ x ∈ range C.NP, ∑ x_1 ∈ range (C.ry x).N, (↑(C.wy x x_1) * (kerC (C.J 1 x i) (↑(C.y x x_1) - ↑(C.c i 0)) v * (↑(C.G x x_1) - ↑(C.c i 0)) ^ 2) + -2 * v * (↑(C.wy x x_1) * (kerC (C.J 1 x i) (↑(C.y x x_1) - ↑(C.c i 0)) v * (↑(C.G x x_1) - ↑(C.c i 0)) ^ 1)) + v ^ 2 * (↑(C.wy x x_1) * (kerC (C.J 1 x i) (↑(C.y x x_1) - ↑(C.c i 0)) v * (↑(C.G x x_1) - ↑(C.c i 0)) ^ 0))) = …
    exact sum_eq fun _ _ => sum_eq fun _ _ => by ring

theorem Branch.hasDerivAt_Q0 (h : C.Branch i) (v : ℂ) :
    HasDerivAt (fun v => bellC v * poly (C.JY i + 3) (C.Q0 i) v) (bellC v * poly (C.JY i + 3) (C.Q i) v) v := by
  refine ((hasDerivAt_bellC v).fun_mul (hasDerivAt_poly (by simp [Q0, shift, h.b_zero, add_assoc]) v)).congr_deriv ?_
  --> ⊢ -v * bellC v * poly (C.JY i + 2 + 1) (C.Q0 i) v + bellC v * poly (C.JY i + 2 + 1) (fun j => ↑(j + 1) * C.Q0 i (j + 1)) v = bellC v * poly (C.JY i + 3) (C.Q i) v
  unfold Q
  --> ⊢ … = bellC v * poly (C.JY i + 3) (fun j => ↑(j + 1) * C.Q0 i (j + 1) - shift (C.Q0 i) j) v
  rw [poly_sub, poly_shift (by simp [Q0, shift, h.b_zero])]
  --> ⊢ … = bellC v * (poly (C.JY i + 3) (fun j => ↑(j + 1) * C.Q0 i (j + 1)) v - v * poly (C.JY i + 2 + 1) (C.Q0 i) v)
  ring

theorem Good.res_err (h : C.Good) (hi : C.Branch i) {t : ℝ} (ht : |t| ≤ 1) (hz : z = C.xm i + C.xw i * t) :
    |C.ref.res i z - C.res i z (C.V i t)| ≤ 64 * C.EY 1 i := by
  rw [Ref.res, res, hz, hi.F_eq, add_sub_add_left_eq_sub, abs_eq_norm]
  --> ⊢ ‖↑(riskT' C.ref.yL C.ref.yR C.ref.g (C.c i 0 + C.V i t) - bell (C.V i t) * ∑ j ∈ range (C.JY i + 3), C.Q i j * C.V i t ^ j)‖ ≤ 64 * C.EY 1 i
  push_cast
  --> ⊢ ‖riskC' C.ref.yL C.ref.yR C.ref.g (↑(C.c i 0) + ↑(C.V i t)) - bellC ↑(C.V i t) * ∑ x ∈ range (C.JY i + 3), ↑(C.Q i x) * ↑(C.V i t) ^ x‖ ≤ 64 * C.EY 1 i
  refine cauchy_margin (fun v => ((hasDerivAt_riskC h.reg.continuous_g _ _ _).comp_const_add _ v).fun_sub
    (hi.hasDerivAt_Q0 v)) (fun v hv => ?_) (hi.V_le ht)
  --> v : ℂ;  hv : ‖v‖ ≤ C.R i
  --> ⊢ ‖riskC C.ref.yL C.ref.yR C.ref.g (↑(C.c i 0) + v) - bellC v * poly (C.JY i + 3) (C.Q0 i) v‖ ≤ C.EY 1 i
  rw [hi.poly_Q0]
  --> ⊢ ‖… - ∑ p ∈ range C.NP, ∑ m ∈ range (C.ry p).N, ↑(C.wy p m) * (kerC (C.J 1 p i) (↑(C.y p m) - ↑(C.c i 0)) v * (↑(C.c i 0) + v - ↑(C.G p m)) ^ 2)‖ ≤ C.EY 1 i
  exact h.risk_err hi hv fun _ _ => .inl rfl

theorem Good.cost_err (h : C.Good) (hi : C.Branch i) {t : ℝ} (ht : |t| ≤ 1) (hz : z = C.xm i + C.xw i * t) :
    |C.ref.V i z - C.cost i z (C.c i 0 + C.V i t)| ≤ C.EY 1 i := by
  rw [Ref.V, cost, hz, hi.F_eq, add_sub_add_left_eq_sub, abs_eq_norm]
  --> ⊢ ‖↑(riskT C.ref.yL C.ref.yR C.ref.g (C.c i 0 + C.V i t) - ∑ p ∈ range C.NP, ∑ m ∈ range (C.ry p).N, C.wy p m * ((if C.J 1 p i = 0 then 0 else phi (C.y p m - (C.c i 0 + C.V i t))) * (C.c i 0 + C.V i t - C.G p m) ^ 2))‖ ≤ C.EY 1 i
  push_cast
  --> ⊢ ‖riskC C.ref.yL C.ref.yR C.ref.g (↑(C.c i 0) + ↑(C.V i t)) - ∑ x ∈ range C.NP, ∑ x_1 ∈ range (C.ry x).N, ↑(C.wy x x_1) * (↑(if C.J 1 x i = 0 then 0 else phi (C.y x x_1 - (C.c i 0 + C.V i t))) * (↑(C.c i 0) + ↑(C.V i t) - ↑(C.G x x_1)) ^ 2)‖ ≤ C.EY 1 i
  refine h.risk_err hi (hi.V_le' ht) fun p m => ?_
  --> p m : ℕ
  --> ⊢ ↑(if C.J 1 p i = 0 then 0 else phi (C.y p m - (C.c i 0 + C.V i t))) = kerC (C.J 1 p i) (↑(C.y p m) - ↑(C.c i 0)) ↑(C.V i t) ∨ ↑(if C.J 1 p i = 0 then 0 else phi (C.y p m - (C.c i 0 + C.V i t))) = phiC (↑(C.y p m) - (↑(C.c i 0) + ↑(C.V i t)))
  split_ifs with e
  --> e : C.J 1 p i = 0  ⊢ ↑0 = … ∨ ↑0 = …
  · simp [e, kerC]
  --> e : ¬C.J 1 p i = 0
  --> ⊢ ↑(phi (C.y p m - (C.c i 0 + C.V i t))) = … ∨ ↑(phi (C.y p m - (C.c i 0 + C.V i t))) = …
  · simp [cast_phi]

theorem res2_eq (h : 0 < C.n) : C.ref.res2 = ∑ i ∈ range C.n, ((∫ x in C.T i..C.T (i + 1), pX x * C.ref.res i x ^ 2) +
    C.pT i * C.ref.res i (C.T i) ^ 2 + C.pT (i + 1) * C.ref.res i (C.T (i + 1)) ^ 2) +
    ∑ i ∈ range (C.n - 1), C.pT (i + 1) * (C.ref.V i (C.T (i + 1)) - C.ref.V (i + 1) (C.T (i + 1))) ^ 2 := by
  obtain ⟨n, hn⟩ := Nat.exists_eq_add_one.2 h
  --> n : ℕ;  hn : C.n = n + 1
  rw [sum_add_distrib, sum_add_distrib, add_assoc, add_assoc]
  --> ⊢ C.ref.res2 = (∑ x ∈ range C.n, ∫ (x_1 : ℝ) in C.T x..C.T (x + 1), pX x_1 * C.ref.res x x_1 ^ 2) + (∑ x ∈ range C.n, C.pT x * C.ref.res x (C.T x) ^ 2 + (∑ x ∈ range C.n, C.pT (x + 1) * C.ref.res x (C.T (x + 1)) ^ 2 + …))
  refine congrArg (_ + ·) ?_
  --> ⊢ ∑ i ∈ range (C.ref.n - 1), pX (C.ref.T (i + 1)) * (C.ref.res i (C.ref.T (i + 1)) ^ 2 + C.ref.res (i + 1) (C.ref.T (i + 1)) ^ 2 + (C.ref.V i (C.ref.T (i + 1)) - C.ref.V (i + 1) (C.ref.T (i + 1))) ^ 2) = … + …
  rw [show C.ref.n = C.n from rfl, show C.ref.T = C.T from rfl, hn, sum_range_succ', sum_range_succ,
    show C.pT 0 = 0 by simp [pT], show C.pT (n + 1) = 0 by simp [pT, hn]]
  --> ⊢ ∑ i ∈ range (n + 1 - 1), pX (C.T (i + 1)) * (C.ref.res i (C.T (i + 1)) ^ 2 + C.ref.res (i + 1) (C.T (i + 1)) ^ 2 + …) = ∑ k ∈ range n, C.pT (k + 1) * C.ref.res (k + 1) (C.T (k + 1)) ^ 2 + 0 * C.ref.res 0 (C.T 0) ^ 2 + (∑ x ∈ range n, C.pT (x + 1) * C.ref.res x (C.T (x + 1)) ^ 2 + 0 * C.ref.res n (C.T (n + 1)) ^ 2 + ∑ i ∈ range (n + 1 - 1), C.pT (i + 1) * (C.ref.V i (C.T (i + 1)) - C.ref.V (i + 1) (C.T (i + 1))) ^ 2)
  simp only [zero_mul, add_zero, Nat.add_sub_cancel, ← sum_add_distrib]
  --> ⊢ ∑ x ∈ range n, pX (C.T (x + 1)) * (C.ref.res x (C.T (x + 1)) ^ 2 + C.ref.res (x + 1) (C.T (x + 1)) ^ 2 + (C.ref.V x (C.T (x + 1)) - C.ref.V (x + 1) (C.T (x + 1))) ^ 2) = ∑ x ∈ range n, (C.pT (x + 1) * C.ref.res (x + 1) (C.T (x + 1)) ^ 2 + (… + C.pT (x + 1) * (C.ref.V x (C.T (x + 1)) - C.ref.V (x + 1) (C.T (x + 1))) ^ 2))
  exact sum_eq fun i hi => by rw [pT, if_pos (by omega)]; /-> i : ℕ;  hi : i < n  ⊢ pX (C.T (i + 1)) * (C.ref.res i (C.T (i + 1)) ^ 2 + C.ref.res (i + 1) (C.T (i + 1)) ^ 2 + (C.ref.V i (C.T (i + 1)) - C.ref.V (i + 1) (C.T (i + 1))) ^ 2) = pX (C.T (i + 1)) * C.ref.res (i + 1) (C.T (i + 1)) ^ 2 + (pX (C.T (i + 1)) * C.ref.res i (C.T (i + 1)) ^ 2 + pX (C.T (i + 1)) * (C.ref.V i (C.T (i + 1)) - C.ref.V (i + 1) (C.T (i + 1))) ^ 2) -/ ring

theorem Good.res2_err (h : C.Good) : |C.ref.res2 - C.res2| ≤ C.res2Err := by
  have hT (i : ℕ) : 0 ≤ C.pT i := by unfold pT; /-> ⊢ 0 ≤ if 0 < i ∧ i < C.n then pX (C.T i) else 0 -/ positivity
  have hl (i : ℕ) : C.T i = C.xm i + C.xw i * -1 := by rw [xm, xw]; /-> ⊢ C.T i = (C.T i + C.T (i + 1)) / 2 + (C.T (i + 1) - C.T i) / 2 * -1 -/ ring
  have hr (i : ℕ) : C.T (i + 1) = C.xm i + C.xw i * 1 := by rw [xm, xw]; /-> ⊢ C.T (i + 1) = (C.T i + C.T (i + 1)) / 2 + (C.T (i + 1) - C.T i) / 2 * 1 -/ ring
  have h1 : |(-1 : ℝ)| ≤ 1 := by simp
  have key := (Near.sum fun i hi =>
    have hi := h.branch i hi
    ((Near.sum fun m hm => (Near.sq h.lam_pos (h.res_err hi (hi.rule.t_le m hm) rfl)).mul (hi.wx_nonneg m hm)).add
      ((Near.sq h.lam_pos (h.res_err hi h1 (hl i))).mul (hT i))).add
      ((Near.sq h.lam_pos (h.res_err hi abs_one.le (hr i))).mul (hT (i + 1)))).add
    (Near.sum (n := C.n - 1) fun i hi => (Near.sq h.lam_pos (dist_sub_sub_le_of_le (E := ℝ)
      (h.cost_err (h.branch i (by omega)) abs_one.le (hr i))
      (h.cost_err (h.branch (i + 1) (by omega)) h1 (hl _)))).mul (hT (i + 1)))
  simp only [← sum_mul, ← add_mul] at key
  refine abs_trans ?_ key
  --> ⊢ |C.ref.res2 - (∑ i ∈ range C.n, (∑ i_1 ∈ range (C.rx i).N, C.wx i i_1 * C.ref.res i (C.xm i + C.xw i * (C.rx i).t i_1) ^ 2 + C.pT i * C.ref.res i (C.T i) ^ 2 + C.pT (i + 1) * C.ref.res i (C.T (i + 1)) ^ 2) + ∑ i ∈ range (C.n - 1), C.pT (i + 1) * (C.ref.V i (C.T (i + 1)) - C.ref.V (i + 1) (C.T (i + 1))) ^ 2)| ≤ ∑ i ∈ range C.n, C.EX i * (513 * C.A ^ 2) ^ 2
  rw [res2_eq h.n_pos, add_sub_add_right_eq_sub]
  --> ⊢ |∑ i ∈ range C.n, ((∫ (x : ℝ) in C.T i..C.T (i + 1), pX x * C.ref.res i x ^ 2) + C.pT i * C.ref.res i (C.T i) ^ 2 + …) - ∑ i ∈ range C.n, (∑ i_1 ∈ range (C.rx i).N, C.wx i i_1 * C.ref.res i (C.xm i + C.xw i * (C.rx i).t i_1) ^ 2 + C.pT i * C.ref.res i (C.T i) ^ 2 + C.pT (i + 1) * C.ref.res i (C.T (i + 1)) ^ 2)| ≤ …
  refine abs_sum_sub fun i hi => ?_
  --> i : ℕ;  hi : i < C.n  ⊢ |… + … - …| ≤ C.EX i * (513 * C.A ^ 2) ^ 2
  replace hi := h.branch i hi
  --> hi : C.Branch i
  have := differentiable_riskC' h.reg.continuous_g C.ref.yL C.ref.yR
  --> this : Differentiable ℂ (riskC' C.ref.yL C.ref.yR C.ref.g)
  rw [add_sub_add_right_eq_sub, add_sub_add_right_eq_sub]
  --> ⊢ |… - …| ≤ C.EX i * (513 * C.A ^ 2) ^ 2
  refine hi.quad (fun x v => ((C.c i 0 + v - x) / 8 + riskC' C.ref.yL C.ref.yR C.ref.g (C.c i 0 + v)) ^ 2)
    (fun x v e => by rw [Ref.res, e]; push_cast; rfl) (by fun_prop) fun x v hv hx => ?_
  --> x v : ℂ;  hv : ‖v‖ + 1 / 64 ≤ C.R i;  hx : ‖↑(C.c i 0) + v - x‖ ≤ C.A
  --> ⊢ ‖((↑(C.c i 0) + v - x) / 8 + riskC' C.ref.yL C.ref.yR C.ref.g (↑(C.c i 0) + v)) ^ 2‖ ≤ (513 * C.A ^ 2) ^ 2
  rw [norm_pow]
  --> ⊢ ‖(↑(C.c i 0) + v - x) / 8 + riskC' C.ref.yL C.ref.yR C.ref.g (↑(C.c i 0) + v)‖ ^ 2 ≤ (513 * C.A ^ 2) ^ 2
  gcongr ?_ ^ 2
  --> ⊢ ‖(↑(C.c i 0) + v - x) / 8 + riskC' C.ref.yL C.ref.yR C.ref.g (↑(C.c i 0) + v)‖ ≤ 513 * C.A ^ 2
  grw [norm_add_le, cauchy_margin (fun v => (hasDerivAt_riskC h.reg.continuous_g _ _ _).comp_const_add _ v)
    (h.risk_le hi) hv, norm_div, hx, Complex.norm_ofNat]
  --> ⊢ C.A / 8 + 64 * (8 * C.A ^ 2) ≤ 513 * C.A ^ 2
  linarith [le_self_pow₀ hi.one_le two_ne_zero, hi.one_le]

end Cert

end

end W.Ev

end

section -- Final.L.Ev.Main



/-! What the numerics of Ev/Part.py establish. -/

namespace W.Ev

open Numerics Finset

/-- The assertion of Ev/Part.py. -/
def Hyp : Prop := ev_all = 1

/-- Raw staircase `b`, plus `θ` times raw staircase `d`. -/
noncomputable def fam (b d : ℕ) (θ : ℝ) : Ref :=
  polyRef (ev_n b) (fun i => ev_T b i + θ * ev_T d i) (ev_deg b) (fun i k => ev_c b i k + θ * ev_c d i k)
    (ev_yL b) (ev_yR b)

noncomputable def ref (e : ℕ) : Ref := fam (ev_base e) (ev_dir e) (ev_theta e)

noncomputable def rule (r : ℕ) : Rule := ⟨ev_N r, ev_t r, ev_w r, ev_rho r, ev_eps r⟩

noncomputable def cert (e : ℕ) : Cert where
  n := ev_n (ev_base e)
  T i := ev_T (ev_base e) i + ev_theta e * ev_T (ev_dir e) i
  deg := ev_deg (ev_base e)
  c i k := ev_c (ev_base e) i k + ev_theta e * ev_c (ev_dir e) i k
  yL := ev_yL (ev_base e)
  yR := ev_yR (ev_base e)
  A := ev_A e
  R := ev_R e
  rx i := rule (ev_hb e 1 i)
  JY := ev_hb e 4
  NP := ev_NP e
  Y := ev_Y e
  gam := ev_gam e
  del := ev_del e
  ry p := rule (ev_hp e 2 p)
  J := ev_J e
  lam := ev_lam e

theorem of_ite {p : Prop} {_ : Decidable p} {a : ℕ} (h : (if p then a else 0) = 1) : p ∧ a = 1 := by
  split_ifs at h with hp
  exact ⟨hp, h⟩

theorem horner {H c : ℕ → ℝ} {s : ℝ} {N : ℕ} (h : ∀ j, H j = if j = 0 then 0 else H (j - 1) * s + c (N - j)) :
    H N = ∑ j ∈ range N, c j * s ^ j := by
  suffices ∀ k ≤ N, H k = ∑ j ∈ range k, c (N - k + j) * s ^ j by simpa using this N le_rfl
  intro k hk
  --> k : ℕ;  hk : k ≤ N
  induction k with
  --> hk : 0 ≤ N  ⊢ H 0 = ∑ j ∈ range 0, c (N - 0 + j) * s ^ j
  | zero => simp [h 0]
  | succ k ih =>
    --> ih : k ≤ N → H k = ∑ j ∈ range k, c (N - k + j) * s ^ j;  hk : k + 1 ≤ N
    --> ⊢ H (k + 1) = ∑ j ∈ range (k + 1), c (N - (k + 1) + j) * s ^ j
    rw [h, if_neg k.succ_ne_zero, Nat.add_sub_cancel, ih (by omega), sum_range_succ', sum_mul, pow_zero, mul_one]
    --> ⊢ ∑ i ∈ range k, c (N - k + i) * s ^ i * s + c (N - (k + 1)) = ∑ k_1 ∈ range k, c (N - (k + 1) + (k_1 + 1)) * s ^ (k_1 + 1) + c (N - (k + 1) + 0)
    exact congrArg (· + _) (sum_eq fun j _ => by rw [show N - (k + 1) + (j + 1) = N - k + j by omega]; /-> j : ℕ;  x✝ : j < k  ⊢ c (N - k + j) * s ^ j * s = c (N - k + j) * s ^ (j + 1) -/ ring)

theorem cut_eq (x : ℝ) (l : ℕ) : ev_cut x l = x := add_sub_cancel_right _ _

theorem bell_eq (x : ℝ) (l : ℕ) : ev_bell x l = bell x := by
  rw [ev_bell, cut_eq, bell]; congr 1; /-> ⊢ x * x * -0.5 = -x ^ 2 / 2 -/ ring

theorem phi_eq (x : ℝ) : phi x = ev_rt * bell x := by rw [phi, ev_rt, bell]; /-> ⊢ Real.exp (-x ^ 2 / 2) / √(2 * Real.pi) = 1 / √(2 * Real.pi) * Real.exp (-x ^ 2 / 2) -/ ring

theorem evpX_eq (x : ℝ) (l : ℕ) : ev_pX x l = pX x := by rw [ev_pX, bell_eq, pX, phi_eq]; /-> ⊢ bell (x / 4) * ev_rt / 4 = ev_rt * bell (x / 4) / 4 -/ ring

theorem Phi_eq (s r : ℝ) : ev_Phi s r = Phi s r := by rw [ev_Phi, cut_eq, Phi]

theorem kap_eq (g τ d : ℝ) : ev_kap g τ d = kap g τ d := by simp only [ev_kap, cut_eq, kap]

theorem rule_good {r : ℕ} (h : ev_rule r = 1) : (rule r).Good := by
  obtain ⟨h1, h2, h3, h4⟩ := (of_ite h).1
  --> h1 : 1 < ev_rho r;  h2 : ∀ m < ev_N r, |ev_t r m| ≤ 1 ∧ 0 ≤ ev_w r m
  --> h3 : ∑ m ∈ range (ev_N r), ev_w r m ≤ 3;  h4 : ev_ruleErr r ≤ ev_eps r
  have (k m : ℕ) : ev_ruleErr.pw r k m = ev_w r m * ev_t r m ^ k := by
    induction k with
    --> ⊢ ev_ruleErr.pw r 0 m = ev_w r m * ev_t r m ^ 0
    | zero => rw [ev_ruleErr.pw]; /-> ⊢ (if 0 = 0 then ev_w r m else ev_ruleErr.pw r (0 - 1) m * ev_t r m) = ev_w r m * ev_t r m ^ 0 -/ simp
    --> ih : ev_ruleErr.pw r k m = ev_w r m * ev_t r m ^ k
    --> ⊢ ev_ruleErr.pw r (k + 1) m = ev_w r m * ev_t r m ^ (k + 1)
    | succ k ih => rw [ev_ruleErr.pw]; /-> ⊢ (if k + 1 = 0 then ev_w r m else ev_ruleErr.pw r (k + 1 - 1) m * ev_t r m) = ev_w r m * ev_t r m ^ (k + 1) -/ simp [ih, pow_succ, mul_assoc]
  simp only [ev_ruleErr, this] at h4
  --> h4 : ∑ x ∈ range (ev_rulep 3 r), |(1 + (-1) ^ x) / ↑(x + 1) - ∑ x_1 ∈ range (ev_N r), ev_w r x_1 * ev_t r x_1 ^ x| / ev_rho r ^ x + 5 / ev_rho r ^ ev_rulep 3 r / (1 - 1 / ev_rho r) ≤ ev_eps r
  exact ⟨h1, fun m hm => (h2 m hm).1, fun m hm => (h2 m hm).2, h3, _, h4⟩

theorem pw_eq {e i p0 p j m : ℕ} (wy s : ℕ → ℕ → ℝ) (hp : p0 ≤ p) (hm : m < ev_N (ev_hp e 2 p)) (hj : j < ev_J e 1 p i) :
    ev_check.pw e wy i p0 s (p - p0) j m = wy p m * bell (s (p - p0) m) * s (p - p0) m ^ j := by
  induction j with
  --> hj : 0 < ev_J e 1 p i
  --> ⊢ ev_check.pw e wy i p0 s (p - p0) 0 m = wy p m * bell (s (p - p0) m) * s (p - p0) m ^ 0
  | zero => rw [ev_check.pw, Nat.add_sub_cancel' hp, if_pos ⟨hm, hj⟩]; /-> ⊢ (if 0 = 0 then wy p m * ev_bell (s (p - p0) m) (ev_L e 1 p i) else ev_check.pw e wy i p0 s (p - p0) (0 - 1) m * s (p - p0) m) = … -/ simp [bell_eq]
  --> ih : j < ev_J e 1 p i → ev_check.pw e wy i p0 s (p - p0) j m = wy p m * bell (s (p - p0) m) * s (p - p0) m ^ j
  --> hj : j + 1 < ev_J e 1 p i
  --> ⊢ ev_check.pw e wy i p0 s (p - p0) (j + 1) m = wy p m * bell (s (p - p0) m) * s (p - p0) m ^ (j + 1)
  | succ j ih => rw [ev_check.pw, Nat.add_sub_cancel' hp, if_pos ⟨hm, hj⟩]; /-> ⊢ (if j + 1 = 0 then wy p m * ev_bell (s (p - p0) m) (ev_L e 1 p i) else ev_check.pw e wy i p0 s (p - p0) (j + 1 - 1) m * s (p - p0) m) = … -/ simp [ih (by omega), pow_succ, mul_assoc]

theorem check_sound {e : ℕ} (hr : ∀ r < ev_rules, (rule r).Good) (h : ev_check e = 1) :
    (cert e).Good ∧ |(cert e).val - ev_val e| + (cert e).valErr ≤ ev_valErr e ∧
      |(cert e).res2 - ev_res2 e| + (cert e).res2Err ≤ ev_res2Err e := by
  let C := cert e
  delta ev_check at h
  extract_lets -underBinder n NP A T c V xm xw x v wx wb mass EX mu cc ser ym yw y wy mi M G PH tr EP EY Z pT br cost
    val valErr res2 E2 res2Quad res2Err okB okP at h
  --> n NP : ℕ;  A : ℝ;  T : ℕ → ℝ;  c : ℕ → ℕ → ℝ;  V : ℕ → ℝ → ℝ;  xm xw : ℕ → ℝ;  x v wx wb : ℕ → ℕ → ℝ
  --> mass EX : ℕ → ℝ;  mu : ℕ → ℕ → ℝ;  cc : ℕ → ℕ → ℕ → ℝ;  ser : ℕ → ℕ → ℕ → ℝ → ℝ;  ym yw : ℕ → ℝ
  --> y wy : ℕ → ℕ → ℝ;  mi : ℕ → ℕ → ℕ → ℝ → ℝ;  M : ℕ → ℕ → ℕ → ℝ;  G PH : ℕ → ℕ → ℝ
  --> tr : ℕ → ℕ → ℕ → ℝ → ℝ;  EP : ℕ → ℝ;  EY Z : ℕ → ℕ → ℝ;  pT br : ℕ → ℝ;  cost : ℕ → ℝ → ℝ → ℝ
  --> val valErr res2 E2 res2Quad res2Err : ℝ;  okB okP : ℕ → ℕ
  --> h : (if (∀ i < n, okB i = 1) ∧ (∀ p < NP, okP p = 1) ∧ ev_Y e 0 = ev_yL (ev_base e) ∧ ev_Y e NP = ev_yR (ev_base e) ∧ 0 < n ∧ 0 < ev_lam e ∧ |val - ev_val e| + valErr ≤ ev_valErr e ∧ |res2 - ev_res2 e| + res2Err ≤ ev_res2Err e then 1 else 0) = 1
  obtain ⟨hB, hP, hL, hR, hn, hl, h1, h2⟩ := (of_ite h).1
  --> hB : ∀ i < n, okB i = 1;  hP : ∀ p < NP, okP p = 1;  hL : ev_Y e 0 = ev_yL (ev_base e)
  --> hR : ev_Y e NP = ev_yR (ev_base e);  hn : 0 < n;  hl : 0 < ev_lam e
  --> h1 : |val - ev_val e| + valErr ≤ ev_valErr e;  h2 : |res2 - ev_res2 e| + res2Err ≤ ev_res2Err e
  clear h
  have eV (i z) : V i z = C.V i z := by
    simp only [V, cut_eq, horner (ev_check.hV.eq_def e c i z)]; /-> ⊢ ∑ j ∈ range (ev_deg (ev_base e) i), c i j * z ^ j - c i 0 = C.V i z -/ rfl
  have ev {i m} (hm : m < ev_N (ev_hb e 1 i)) : v i m = C.v i m := (if_pos hm).trans (eV _ _)
  have ewx {i m} (hm : m < ev_N (ev_hb e 1 i)) : wx i m = C.wx i m := by simp only [wx, if_pos hm, evpX_eq]; /-> ⊢ xw i * ev_w (ev_hb e 1 i) m * pX (x i m) = C.wx i m -/ rfl
  have emass (i) : mass i = C.mass i := sum_eq fun m => ewx
  have eEX (i) : EX i = C.EX i := by simp only [EX, Phi_eq]; /-> ⊢ xw i * ev_eps (ev_hb e 1 i) * (Phi (xm i / 4) (ev_rho (ev_hb e 1 i) * xw i / 4) / 4) = C.EX i -/ rfl
  have ecc {i k j} (hk : k < 3) (hj : j < ev_hb e 3 i) :
      cc i k j = (∑ m ∈ range (ev_N (ev_hb e 1 i)), wb i m * v i m ^ j * (c i 0 + v i m) ^ k) / j.factorial := by
    refine congrArg (· / _) ?_
    --> ⊢ (if k = 0 then mu i j else if k = 1 then mu i (j + 1) + c i 0 * mu i j else mu i (j + 2) + c i 0 * (2 * mu i (j + 1) + c i 0 * mu i j)) = ∑ m ∈ range (ev_N (ev_hb e 1 i)), …
    simp only [mu, if_pos (show j < ev_hb e 3 i + 2 by omega), if_pos (show j + 1 < ev_hb e 3 i + 2 by omega),
      if_pos (show j + 2 < ev_hb e 3 i + 2 by omega), mul_sum, ← sum_add_distrib]
    --> ⊢ (if k = 0 then ∑ m ∈ range (ev_N (ev_hb e 1 i)), wb i m * v i m ^ j else if k = 1 then ∑ x ∈ range (ev_N (ev_hb e 1 i)), (wb i x * v i x ^ (j + 1) + c i 0 * (wb i x * v i x ^ j)) else ∑ x ∈ range (ev_N (ev_hb e 1 i)), (wb i x * v i x ^ (j + 2) + c i 0 * (2 * (wb i x * v i x ^ (j + 1)) + c i 0 * (wb i x * v i x ^ j)))) = …
    interval_cases k <;> exact sum_eq fun _ _ => by ring
  have emi {p i k} (hp : p < NP) (hi : i < n) (hk : k < 3) (z) : ev_rt * mi p i k z = C.mi k p i z := by
    simp only [mi, ser, cut_eq, bell_eq, horner (ev_check.hS.eq_def cc i k _ _), Cert.mi, ker, mul_sum, sum_mul]
    --> ⊢ ∑ i_1 ∈ range (ev_J e 0 p i), ev_rt * (bell (z - c i 0) * (cc i k i_1 * (z - c i 0) ^ i_1)) = ∑ x ∈ range (C.rx i).N, ∑ i_1 ∈ range (C.J 0 p i), C.wx i x * (phi (z - C.c i 0) * bell (C.v i x) * (((z - C.c i 0) * C.v i x) ^ i_1 / ↑i_1.factorial) * (C.c i 0 + C.v i x) ^ k)
    refine (sum_eq fun j hj => ?_).trans sum_comm
    --> j : ℕ;  hj : j < ev_J e 0 p i
    --> ⊢ ev_rt * (bell (z - c i 0) * (cc i k j * (z - c i 0) ^ j)) = ∑ y ∈ range (C.rx i).N, C.wx i y * (phi (z - C.c i 0) * bell (C.v i y) * (((z - C.c i 0) * C.v i y) ^ j / ↑j.factorial) * (C.c i 0 + C.v i y) ^ k)
    simp only [ecc hk (hj.trans_le ((of_ite (hB i hi)).1.2.2.2.2.2.2.2 p hp).1), mul_sum, sum_mul, sum_div]
    --> ⊢ ∑ i_1 ∈ range (ev_N (ev_hb e 1 i)), ev_rt * (bell (z - c i 0) * (wb i i_1 * v i i_1 ^ j * (c i 0 + v i i_1) ^ k / ↑j.factorial * (z - c i 0) ^ j)) = …
    refine sum_eq fun m hm => ?_
    --> m : ℕ;  hm : m < ev_N (ev_hb e 1 i)
    --> ⊢ ev_rt * (bell (z - c i 0) * (wb i m * v i m ^ j * (c i 0 + v i m) ^ k / ↑j.factorial * (z - c i 0) ^ j)) = C.wx i m * (phi (z - C.c i 0) * bell (C.v i m) * (((z - C.c i 0) * C.v i m) ^ j / ↑j.factorial) * (C.c i 0 + C.v i m) ^ k)
    simp only [wb, ev hm, ewx hm, bell_eq, phi_eq, mul_pow, show C.c = c from rfl]
    --> ⊢ ev_rt * (bell (z - c i 0) * (C.wx i m * bell (C.v i m) * C.v i m ^ j * (c i 0 + C.v i m) ^ k / ↑j.factorial * (z - c i 0) ^ j)) = C.wx i m * (ev_rt * bell (z - c i 0) * bell (C.v i m) * ((z - c i 0) ^ j * C.v i m ^ j / ↑j.factorial) * (c i 0 + C.v i m) ^ k)
    ring
  have eM {p m k} (hp : p < NP) (hm : m < ev_N (ev_hp e 2 p)) (hk : k < 3) : M p m k = C.M k p m := by
    simp only [M, if_pos hm, mul_sum]
    --> ⊢ (∑ i ∈ range n, ev_rt * if ev_J e 0 p i = 0 then 0 else mi p i k (y p m)) = C.M k p m
    refine sum_eq fun i hi => ?_
    --> i : ℕ;  hi : i < n
    --> ⊢ (ev_rt * if ev_J e 0 p i = 0 then 0 else mi p i k (y p m)) = C.mi k p i (C.y p m)
    split_ifs with h0
    --> h0 : ev_J e 0 p i = 0  ⊢ ev_rt * 0 = C.mi k p i (C.y p m)
    · simp [Cert.mi, ker, show C.J 0 p i = 0 from h0]
    --> h0 : ¬ev_J e 0 p i = 0  ⊢ ev_rt * mi p i k (y p m) = C.mi k p i (C.y p m)
    · exact emi hp hi hk _
  have eG {p m} (hp : p < NP) (hm : m < ev_N (ev_hp e 2 p)) : G p m = C.G p m := by
    simp (disch := decide) only [G, if_pos hm, eM hp hm]; /-> ⊢ C.M 1 p m / C.M 0 p m = C.G p m -/ rfl
  have eEP (p) : EP p = ∑ i ∈ range C.n, C.EM p i (C.yw p) := by simp only [EP, PH, tr, eEX, emass, Phi_eq, cut_eq]; /-> ⊢ ∑ x ∈ range n, Phi (ym p - c x 0) (yw p + ev_R e x) * (C.EX x + C.mass x * ev_tr ((|ym p - c x 0| + yw p) * ev_R e x) (ev_J e 0 p x)) = ∑ i ∈ range C.n, C.EM p i (C.yw p) -/ rfl
  have eEY (k i) : EY k i = C.EY k i := by simp only [EY, PH, tr, Phi_eq, cut_eq]; /-> ⊢ 16 * A ^ 2 * ∑ x ∈ range NP, yw x * (ev_del e x * Phi (ym x - c i 0) (ev_rho (ev_hp e 2 x) * yw x + ev_R e i) + Phi (ym x - c i 0) (yw x + ev_R e i) * ev_tr ((|ym x - c i 0| + yw x) * ev_R e i) (ev_J e k x i)) = C.EY k i -/ rfl
  have epT (i) : pT i = C.pT i := by simp only [pT, evpX_eq]; /-> ⊢ (if 0 < i ∧ i < n then pX (T i) else 0) = C.pT i -/ rfl
  have ebr (i) (hi : i < n) : br i = C.br i := by
    unfold br
    extract_lets -underBinder J p0 s ga b Q0 Q res
    --> J p0 : ℕ;  s : ℕ → ℕ → ℝ;  ga : ℕ → ℕ → ℕ → ℝ;  b : ℕ → ℕ → ℝ;  Q0 Q : ℕ → ℝ;  res : ℝ → ℝ → ℝ
    --> ⊢ ∑ m ∈ range (ev_N (ev_hb e 1 i)), wx i m * res (x i m) (v i m) ^ 2 + pT i * res (T i) (V i (-1)) ^ 2 + pT (i + 1) * res (T (i + 1)) (V i 1) ^ 2 = C.br i
    have eb (k j) : b k j = C.b k i j := by
      refine congrArg (· / _) ((mul_sum ..).trans (sum_eq fun p hp => ?_))
      --> p : ℕ;  hp : p < NP
      --> ⊢ (ev_rt * if j < ev_J e 1 p i then ∑ m ∈ range (ev_N (ev_hp e 2 p)), ev_check.pw e wy i p0 s (p - p0) j m * ga (p - p0) k m else 0) = if j < C.J 1 p i then ∑ m ∈ range (C.ry p).N, C.wy p m * phi (C.y p m - C.c i 0) * (C.y p m - C.c i 0) ^ j * (C.G p m - C.c i 0) ^ k else 0
      rw [mul_ite, mul_zero, mul_sum]
      --> ⊢ (if j < ev_J e 1 p i then ∑ i_1 ∈ range (ev_N (ev_hp e 2 p)), ev_rt * (ev_check.pw e wy i p0 s (p - p0) j i_1 * ga (p - p0) k i_1) else 0) = …
      refine ite_congr rfl (fun hj => sum_eq fun m hm => ?_) fun _ => rfl
      --> hj : j < C.J 1 p i;  m : ℕ;  hm : m < ev_N (ev_hp e 2 p)
      --> ⊢ ev_rt * (ev_check.pw e wy i p0 s (p - p0) j m * ga (p - p0) k m) = …
      have h0 : p0 ≤ p := ((of_ite (hB i hi)).1.2.2.2.2.2.2.2 p hp).2.2.resolve_left (Nat.ne_zero_of_lt hj)
      rw [pw_eq wy s h0 hm hj]
      --> ⊢ ev_rt * (wy p m * bell (s (p - p0) m) * s (p - p0) m ^ j * ga (p - p0) k m) = …
      simp only [s, ga, cut_eq, Nat.add_sub_cancel' h0, if_pos hm, eG hp hm, phi_eq, show C.c = c from rfl, show C.y = y from rfl,
        show C.wy = wy from rfl]
      --> ⊢ ev_rt * (wy p m * bell (y p m - c i 0) * (y p m - c i 0) ^ j * (C.G p m - c i 0) ^ k) = wy p m * (ev_rt * bell (y p m - c i 0)) * (y p m - c i 0) ^ j * (C.G p m - c i 0) ^ k
      ring
    have eres (z u) : res z u = C.res i z u := by
      simp only [res, bell_eq, horner (ev_check.hQ.eq_def J Q u)]
      --> ⊢ (c i 0 + u - z) / 8 + bell u * ∑ j ∈ range (J + 3), Q j * u ^ j = C.res i z u
      simp only [Q, Q0, eb]; /-> ⊢ (c i 0 + u - z) / 8 + bell u * ∑ x ∈ range (J + 3), (↑(x + 1) * (C.b 2 i (x + 1) + if x + 1 = 0 then 0 else -2 * C.b 1 i (x + 1 - 1) + if x + 1 - 1 = 0 then 0 else C.b 0 i (x + 1 - 1 - 1)) - if x = 0 then 0 else C.b 2 i (x - 1) + if x - 1 = 0 then 0 else -2 * C.b 1 i (x - 1 - 1) + if x - 1 - 1 = 0 then 0 else C.b 0 i (x - 1 - 1 - 1)) * u ^ x = C.res i z u -/ rfl
    simp only [eres, epT, eV]
    --> ⊢ ∑ x_1 ∈ range (ev_N (ev_hb e 1 i)), wx i x_1 * C.res i (x i x_1) (v i x_1) ^ 2 + C.pT i * C.res i (T i) (C.V i (-1)) ^ 2 + C.pT (i + 1) * C.res i (T (i + 1)) (C.V i 1) ^ 2 = C.br i
    exact congrArg₂ (· + ·) (congrArg₂ (· + ·) (sum_eq fun m hm => by rw [ev hm, ewx hm]; rfl) rfl) rfl
  have ecost (i z u) : cost i z u = C.cost i z u := by
    refine congrArg (_ + ·) ((mul_sum ..).trans (sum_eq fun p hp => ?_))
    --> p : ℕ;  hp : p < NP
    --> ⊢ (ev_rt * if ev_J e 1 p i = 0 then 0 else ∑ m ∈ range (ev_N (ev_hp e 2 p)), wy p m * ev_bell (y p m - u) (ev_L e 1 p i) * ev_cut (u - G p m) (ev_L e 1 p i) ^ 2) = ∑ m ∈ range (C.ry p).N, C.wy p m * ((if C.J 1 p i = 0 then 0 else phi (C.y p m - u)) * (u - C.G p m) ^ 2)
    rw [show C.J = ev_J e from rfl]
    --> ⊢ … = ∑ m ∈ range (C.ry p).N, C.wy p m * ((if ev_J e 1 p i = 0 then 0 else phi (C.y p m - u)) * (u - C.G p m) ^ 2)
    split_ifs
    --> h✝ : ev_J e 1 p i = 0  ⊢ ev_rt * 0 = ∑ x ∈ range (C.ry p).N, C.wy p x * (0 * (u - C.G p x) ^ 2)
    · simp
    --> h✝ : ¬ev_J e 1 p i = 0
    --> ⊢ ev_rt * … = ∑ x ∈ range (C.ry p).N, C.wy p x * (phi (C.y p x - u) * (u - C.G p x) ^ 2)
    · refine (mul_sum ..).trans (sum_eq fun m hm => ?_)
      --> m : ℕ;  hm : m < ev_N (ev_hp e 2 p)
      --> ⊢ ev_rt * (… * …) = C.wy p m * (phi (C.y p m - u) * (u - C.G p m) ^ 2)
      simp only [cut_eq, bell_eq, eG hp hm, phi_eq, show C.y = y from rfl, show C.wy = wy from rfl]
      --> ⊢ ev_rt * (wy p m * bell (y p m - u) * (u - C.G p m) ^ 2) = wy p m * (ev_rt * bell (y p m - u) * (u - C.G p m) ^ 2)
      ring
  have eval : val = C.val := congrArg₂ (· + ·) (sum_eq fun i _ => sum_eq fun m hm => by rw [ev hm, ewx hm]; /-> i : ℕ;  x✝ : i < n;  m : ℕ;  hm : m < ev_N (ev_hb e 1 i)  ⊢ C.wx i m * ((c i 0 + C.v i m - x i m) ^ 2 / 16) = C.wx i m * ((C.c i 0 + C.v i m - C.x i m) ^ 2 / 16) -/ rfl)
    (sum_eq fun p hp => sum_eq fun m hm => by simp (disch := decide) only [eG hp hm, eM hp hm]; /-> p : ℕ;  hp : p < NP;  m : ℕ;  hm : m < ev_N (ev_hp e 2 p)  ⊢ wy p m * (C.M 2 p m - C.G p m * (2 * C.M 1 p m - C.G p m * C.M 0 p m)) = C.wy p m * (C.M 2 p m - C.G p m * (2 * C.M 1 p m - C.G p m * C.M 0 p m)) -/ rfl)
  have eres2 : res2 = C.res2 := by simp only [res2, sum_eq ebr, epT, ecost, eV]; /-> ⊢ ∑ i ∈ range n, C.br i + ∑ x ∈ range (n - 1), C.pT (x + 1) * (C.cost x (T (x + 1)) (c x 0 + C.V x 1) - C.cost (x + 1) (T (x + 1)) (c (x + 1) 0 + C.V (x + 1) (-1))) ^ 2 = C.res2 -/ rfl
  simp only [eval, valErr, eEX, emass, eEY] at h1
  --> h1 : |C.val - ev_val e| + ∑ x ∈ range n, (C.EX x * (9 * A ^ 2) + C.mass x * C.EY 0 x) ≤ ev_valErr e
  simp only [res2Err, eres2, res2Quad, E2, eEX, emass, eEY, epT] at h2
  --> h2 : |C.res2 - ev_res2 e| + (∑ x ∈ range n, C.EX x * (513 * A ^ 2) ^ 2 + (ev_lam e * C.res2 + (1 + 1 / ev_lam e) * (∑ x ∈ range n, (C.mass x + C.pT x + C.pT (x + 1)) * (64 * C.EY 1 x) ^ 2 + ∑ x ∈ range (n - 1), C.pT (x + 1) * (C.EY 1 x + C.EY 1 (x + 1)) ^ 2))) ≤ ev_res2Err e
  refine ⟨⟨fun i hi => ?_, fun p hp => ?_, hL, hR, hn, hl⟩, h1, h2⟩
  --> i : ℕ;  hi : i < (cert e).n  ⊢ (cert e).Branch i
  · obtain ⟨a1, a2, a3, a4, a5, a6, a7, a8⟩ := (of_ite (hB i hi)).1
    --> a1 : ev_hb e 1 i < ev_rules;  a2 : T i < T (i + 1);  a3 : 0 < ev_deg (ev_base e) i
    --> a4 : ∑ k ∈ range (ev_deg (ev_base e) i - 1), |c i (k + 1)| * ev_rho (ev_hb e 1 i) ^ (k + 1) + 1 / 64 ≤ ev_R e i
    --> a5 : ev_R e i ≤ 1;  a6 : |c i 0| + 1 ≤ A;  a7 : |c i 0 - xm i| + 1 + ev_rho (ev_hb e 1 i) * xw i ≤ A
    --> a8 : ∀ p < NP, ev_J e 0 p i ≤ ev_hb e 3 i ∧ ev_J e 1 p i ≤ ev_hb e 4 i ∧ (ev_J e 1 p i = 0 ∨ ev_hb e 5 i ≤ p)
    exact ⟨hr _ a1, a2, a3, a4, a5, a6, a7, fun p hp => (a8 p hp).2.1⟩
  --> p : ℕ;  hp : p < (cert e).NP  ⊢ (cert e).Panel p
  · obtain ⟨a1, a2, a3, a4, a5, a6⟩ := (of_ite (hP p hp)).1
    --> a1 : ev_hp e 2 p < ev_rules;  a2 : ev_Y e p < ev_Y e (p + 1);  a3 : ev_eps (ev_hp e 2 p) ≤ ev_del e p
    --> a4 : |ev_gam e p| ≤ A;  a5 : 0 < ∑ i ∈ range n, Z p i
    --> a6 : ∀ m < ev_N (ev_hp e 2 p), 2 * EP p < ev_del e p * M p m 0 ∧ |G p m| ≤ A
    refine ⟨hr _ a1, a2, a3, a4, a5.trans_eq (sum_eq fun i hi => ?_), fun m hm => ?_⟩
    --> i : ℕ;  hi : i < n
    --> ⊢ Z p i = (cert e).mi 0 p i ((cert e).ym p) * (cert e).kappa p i - (cert e).EM p i 0 * |(cert e).kappa p i|
    · simp only [Z, emi hp hi three_pos, tr, eEX, emass, Phi_eq, kap_eq, cut_eq, Cert.EM, Cert.PH, zero_add]; rfl
    --> m : ℕ;  hm : m < ((cert e).ry p).N
    --> ⊢ 2 * ∑ i ∈ range (cert e).n, (cert e).EM p i ((cert e).yw p) < (cert e).del p * (cert e).M 0 p m ∧ |(cert e).G p m| ≤ (cert e).A
    · rw [← eEP, ← eG hp hm, ← eM hp hm three_pos]
      --> ⊢ 2 * EP p < (cert e).del p * M p m 0 ∧ |G p m| ≤ (cert e).A
      exact a6 m hm

theorem run_sound {N e : ℕ} (h : ev_large.run N = 1) (he : e < N) : ev_refp 6 e = 0 ∨ ev_check e = 1 := by
  induction N with
  --> h : ev_large.run 0 = 1;  he : e < 0
  | zero => omega
  | succ N ih =>
    --> ih : ev_large.run N = 1 → e < N → ev_refp 6 e = 0 ∨ ev_check e = 1;  h : ev_large.run (N + 1) = 1
    --> he : e < N + 1
    rw [ev_large.run, if_neg N.succ_ne_zero] at h
    --> h : (if ev_refp 6 (N + 1 - 1) = 0 ∨ ev_check (N + 1 - 1) = 1 then ev_large.run (N + 1 - 1) else 0) = 1
    rcases Nat.lt_succ_iff_lt_or_eq.1 he with he | rfl
    --> he : e < N
    exacts [ih (of_ite h).2 he, (of_ite h).1]

theorem Hyp.cert (H : Hyp) {e : ℕ} (he : e < ev_count) :
    (cert e).Good ∧ |(cert e).val - ev_val e| + (cert e).valErr ≤ ev_valErr e ∧
      |(cert e).res2 - ev_res2 e| + (cert e).res2Err ≤ ev_res2Err e := by
  obtain ⟨⟨h1, h2⟩, h3⟩ := of_ite H
  --> h3 : ev_large ev_count = 1;  h1 : ∀ r < ev_rules, ev_rule r = 1
  --> h2 : ∀ e < ev_count, ev_refp 6 e ≠ 0 ∨ ev_check e = 1
  exact check_sound (fun r hr => rule_good (h1 r hr)) ((h2 e he).elim (run_sound h3 he).resolve_left id)

theorem reg (H : Hyp) {e : ℕ} (he : e < ev_count) : (ref e).Reg := (H.cert he).1.reg

theorem sound (H : Hyp) {e : ℕ} (he : e < ev_count) :
    |(ref e).val - ev_val e| ≤ ev_valErr e ∧ |(ref e).res2 - ev_res2 e| ≤ ev_res2Err e := by
  obtain ⟨h, h1, h2⟩ := H.cert he
  --> h : (cert e).Good;  h1 : |(cert e).val - ev_val e| + (cert e).valErr ≤ ev_valErr e
  --> h2 : |(cert e).res2 - ev_res2 e| + (cert e).res2Err ≤ ev_res2Err e
  exact ⟨(abs_trans h.val_err le_rfl).trans (by linarith), (abs_trans h.res2_err le_rfl).trans (by linarith)⟩

end W.Ev

end

section -- Gl.Bd


/-! A calculus of bounds on divided differences, which stands in for Cauchy's estimates.
`Bd r l F B` says that a submultiplicative seminorm of `F` is at most `B`. The seminorm only looks at the nodes in `l`,
and it dominates `r ^ m` times any divided difference of order `m`. -/

namespace W.Gl

open Filter Topology Set

noncomputable def dd (r a : ℝ) (F : ℝ → ℝ) (t : ℝ) : ℝ := r / (t - a) * (F t - F a)

def Bd (r : ℝ) : List ℝ → (ℝ → ℝ) → ℝ → Prop
  | [], _, B => 0 ≤ B
  | a :: l, F, B => Bd r l F B ∧ Bd r l (dd r a F) (B - |F a|)

variable {r B C : ℝ} {l : List ℝ} {F G : ℝ → ℝ}

namespace Bd

theorem nonneg (h : Bd r l F B) : 0 ≤ B := by
  induction l with
  --> h : Bd r [] F B
  | nil => exact h
  --> a : ℝ;  ih : Bd r l F B → 0 ≤ B;  h : Bd r (a :: l) F B
  | cons a l ih => exact ih h.1

theorem abs_le (h : Bd r l F B) : ∀ t ∈ l, |F t| ≤ B := by
  induction l with
  --> h : Bd r [] F B  ⊢ ∀ t ∈ [], |F t| ≤ B
  | nil => simp
  --> a : ℝ;  ih : Bd r l F B → ∀ t ∈ l, |F t| ≤ B;  h : Bd r (a :: l) F B  ⊢ ∀ t ∈ a :: l, |F t| ≤ B
  | cons a l ih => exact List.forall_mem_cons.2 ⟨sub_nonneg.1 h.2.nonneg, ih h.1⟩

theorem conv (h : Bd r l F B) (e : ∀ t ∈ l, G t = F t) (hC : B ≤ C) : Bd r l G C := by
  induction l generalizing F G B C with
  --> h : Bd r [] F B;  e : ∀ t ∈ [], G t = F t  ⊢ Bd r [] G C
  | nil => exact le_trans h hC
  | cons a l ih =>
    --> a : ℝ;  ih : ∀ {B C : ℝ} {F G : ℝ → ℝ}, Bd r l F B → (∀ t ∈ l, G t = F t) → B ≤ C → Bd r l G C
    --> h : Bd r (a :: l) F B;  e : ∀ t ∈ a :: l, G t = F t  ⊢ Bd r (a :: l) G C
    obtain ⟨ea, e⟩ := List.forall_mem_cons.1 e
    --> ea : G a = F a;  e : ∀ x ∈ l, G x = F x
    exact ⟨ih h.1 e hC, ih h.2 (fun t ht => by rw [dd, dd, ea, e t ht]) (by rw [ea]; /-> ⊢ B - |F a| ≤ C - |F a| -/ linarith)⟩

theorem mono (h : Bd r l F B) (hC : B ≤ C) : Bd r l F C := h.conv (fun _ _ => rfl) hC

theorem const (c : ℝ) : Bd r l (fun _ => c) |c| := by
  induction l generalizing c with
  --> ⊢ Bd r [] (fun x => c) |c|
  | nil => exact abs_nonneg c
  --> a : ℝ;  ih : ∀ (c : ℝ), Bd r l (fun x => c) |c|  ⊢ Bd r (a :: l) (fun x => c) |c|
  | cons a l ih => exact ⟨ih c, (ih 0).conv (by simp [dd]) (by simp)⟩

theorem const' {c : ℝ} (h : 0 ≤ c) : Bd r l (fun _ => c) c := (const c).mono (abs_of_nonneg h).le

theorem add (hF : Bd r l F B) (hG : Bd r l G C) : Bd r l (fun t => F t + G t) (B + C) := by
  induction l generalizing F G B C with
  --> hF : Bd r [] F B;  hG : Bd r [] G C  ⊢ Bd r [] (fun t => F t + G t) (B + C)
  | nil => exact add_nonneg hF hG
  | cons a l ih =>
    --> a : ℝ;  ih : ∀ {B C : ℝ} {F G : ℝ → ℝ}, Bd r l F B → Bd r l G C → Bd r l (fun t => F t + G t) (B + C)
    --> hF : Bd r (a :: l) F B;  hG : Bd r (a :: l) G C  ⊢ Bd r (a :: l) (fun t => F t + G t) (B + C)
    exact ⟨ih hF.1 hG.1, (ih hF.2 hG.2).conv (fun t _ => by unfold dd; ring) (by linarith [abs_add_le (F a) (G a)])⟩

theorem mul (hF : Bd r l F B) (hG : Bd r l G C) : Bd r l (fun t => F t * G t) (B * C) := by
  induction l generalizing F G B C with
  --> hF : Bd r [] F B;  hG : Bd r [] G C  ⊢ Bd r [] (fun t => F t * G t) (B * C)
  | nil => exact mul_nonneg hF hG
  | cons a l ih =>
    --> a : ℝ;  ih : ∀ {B C : ℝ} {F G : ℝ → ℝ}, Bd r l F B → Bd r l G C → Bd r l (fun t => F t * G t) (B * C)
    --> hF : Bd r (a :: l) F B;  hG : Bd r (a :: l) G C  ⊢ Bd r (a :: l) (fun t => F t * G t) (B * C)
    exact ⟨ih hF.1 hG.1, ((ih (const (F a)) hG.2).add (ih hF.2 hG.1)).conv (fun t _ => by unfold dd; /-> t : ℝ;  x✝ : t ∈ l  ⊢ r / (t - a) * ((fun t => F t * G t) t - (fun t => F t * G t) a) = F a * (r / (t - a) * (G t - G a)) + r / (t - a) * (F t - F a) * G t -/ ring)
      (by rw [abs_mul]; /-> ⊢ |F a| * (C - |G a|) + (B - |F a|) * C ≤ B * C - |F a| * |G a| -/ linarith)⟩

theorem sub (hF : Bd r l F B) (hG : Bd r l G C) : Bd r l (fun t => F t - G t) (B + C) :=
  (hF.add ((const (-1)).mul hG)).conv (fun _ _ => by ring) (by simp)

theorem div (hF : Bd r l F B) (c : ℝ) : Bd r l (fun t => F t / c) (B / |c|) :=
  (hF.mul (const c⁻¹)).mono (by rw [abs_inv]; /-> ⊢ B * |c|⁻¹ ≤ B / |c| -/ rfl)

theorem pow (hF : Bd r l F B) : ∀ n : ℕ, Bd r l (fun t => F t ^ n) (B ^ n)
  | 0 => const' zero_le_one
  | n + 1 => (hF.pow n).mul hF

theorem sum {n : ℕ} {F : ℝ → ℕ → ℝ} {B : ℕ → ℝ} (h : ∀ i < n, Bd r l (F · i) (B i)) :
    Bd r l (fun t => ∑ i ∈ Finset.range n, F t i) (∑ i ∈ Finset.range n, B i) := by
  induction n with
  --> h : ∀ i < 0, Bd r l (fun x => F x i) (B i)
  --> ⊢ Bd r l (fun t => ∑ i ∈ Finset.range 0, F t i) (∑ i ∈ Finset.range 0, B i)
  | zero => exact const' le_rfl
  --> ih : (∀ i < n, Bd r l (fun x => F x i) (B i)) → Bd r l (fun t => ∑ i ∈ Finset.range n, F t i) (∑ i ∈ Finset.range n, B i)
  --> h : ∀ i < n + 1, Bd r l (fun x => F x i) (B i)
  --> ⊢ Bd r l (fun t => ∑ i ∈ Finset.range (n + 1), F t i) (∑ i ∈ Finset.range (n + 1), B i)
  | succ n ih => simpa only [Finset.sum_range_succ] using (ih fun i hi => h i (by omega)).add (h n (by omega))

theorem var (hl : l.Nodup) (hr : 0 ≤ r) (hB : 0 ≤ B) (h : ∀ t ∈ l, |t| ≤ B) : Bd r l (fun t => t) (r + B) := by
  induction l with
  --> hl : [].Nodup;  h : ∀ t ∈ [], |t| ≤ B  ⊢ Bd r [] (fun t => t) (r + B)
  | nil => exact add_nonneg hr hB
  | cons a l ih =>
    --> a : ℝ;  ih : l.Nodup → (∀ t ∈ l, |t| ≤ B) → Bd r l (fun t => t) (r + B);  hl : (a :: l).Nodup
    --> h : ∀ t ∈ a :: l, |t| ≤ B  ⊢ Bd r (a :: l) (fun t => t) (r + B)
    rw [List.forall_mem_cons] at h; rw [List.nodup_cons] at hl
    --> hl : a ∉ l ∧ l.Nodup;  h : |a| ≤ B ∧ ∀ x ∈ l, |x| ≤ B
    exact ⟨ih hl.2 h.2, (const' hr).conv
      (fun t ht => div_mul_cancel₀ _ (sub_ne_zero.2 fun e : t = a => hl.1 (e ▸ ht))) (by linarith [h.1])⟩

theorem integral {F : ℝ → ℝ → ℝ} {B : ℝ → ℝ} {x y : ℝ} (hxy : x ≤ y) (h : ∀ s ∈ Icc x y, Bd r l (F · s) (B s))
    (hF : ∀ t ∈ l, Continuous (F t)) (hB : Continuous B) :
    Bd r l (fun t => ∫ s in x..y, F t s) (∫ s in x..y, B s) := by
  induction l generalizing F B with
  --> h : ∀ s ∈ Icc x y, Bd r [] (fun x => F x s) (B s);  hF : ∀ t ∈ [], Continuous (F t)
  --> ⊢ Bd r [] (fun t => ∫ (s : ℝ) in x..y, F t s) (∫ (s : ℝ) in x..y, B s)
  | nil => exact intervalIntegral.integral_nonneg hxy h
  | cons a l ih =>
    --> a : ℝ
    --> ih : ∀ {F : ℝ → ℝ → ℝ} {B : ℝ → ℝ}, (∀ s ∈ Icc x y, Bd r l (fun x => F x s) (B s)) → (∀ t ∈ l, Continuous (F t)) → Continuous B → Bd r l (fun t => ∫ (s : ℝ) in x..y, F t s) (∫ (s : ℝ) in x..y, B s)
    --> h : ∀ s ∈ Icc x y, Bd r (a :: l) (fun x => F x s) (B s);  hF : ∀ t ∈ a :: l, Continuous (F t)
    --> ⊢ Bd r (a :: l) (fun t => ∫ (s : ℝ) in x..y, F t s) (∫ (s : ℝ) in x..y, B s)
    obtain ⟨ha, hF⟩ := List.forall_mem_cons.1 hF
    --> ha : Continuous (F a);  hF : ∀ x ∈ l, Continuous (F x)
    refine ⟨ih (fun s hs => (h s hs).1) hF hB, (ih (F := fun t s => r / (t - a) * (F t s - F a s))
      (fun s hs => (h s hs).2) (fun t ht => by have := hF t ht; fun_prop) (by fun_prop)).conv (fun t ht => ?_) ?_⟩
    --> t : ℝ;  ht : t ∈ l
    --> ⊢ dd r a (fun t => ∫ (s : ℝ) in x..y, F t s) t = ∫ (s : ℝ) in x..y, r / (t - a) * (F t s - F a s)
    · rw [intervalIntegral.integral_const_mul,
        intervalIntegral.integral_sub ((hF t ht).intervalIntegrable _ _) (ha.intervalIntegrable _ _), dd]
    --> ⊢ ∫ (s : ℝ) in x..y, B s - |(fun x => F x s) a| ≤ (∫ (s : ℝ) in x..y, B s) - |(fun t => ∫ (s : ℝ) in x..y, F t s) a|
    · rw [intervalIntegral.integral_sub (hB.intervalIntegrable _ _) (ha.abs.intervalIntegrable _ _)]
      --> ⊢ (∫ (x : ℝ) in x..y, B x) - ∫ (x : ℝ) in x..y, |F a x| ≤ …
      exact sub_le_sub_left (intervalIntegral.abs_integral_le_integral_abs hxy) _

theorem lim {F : ℕ → ℝ → ℝ} {B : ℕ → ℝ} (h : ∀ n, Bd r l (F n) (B n))
    (hF : ∀ t ∈ l, Tendsto (F · t) atTop (𝓝 (G t))) (hB : Tendsto B atTop (𝓝 C)) : Bd r l G C := by
  induction l generalizing F G B C with
  --> h : ∀ (n : ℕ), Bd r [] (F n) (B n);  hF : ∀ t ∈ [], Tendsto (fun x => F x t) atTop (𝓝 (G t))
  --> ⊢ Bd r [] G C
  | nil => exact ge_of_tendsto' hB h
  | cons a l ih =>
    --> a : ℝ
    --> ih : ∀ {C : ℝ} {G : ℝ → ℝ} {F : ℕ → ℝ → ℝ} {B : ℕ → ℝ}, (∀ (n : ℕ), Bd r l (F n) (B n)) → (∀ t ∈ l, Tendsto (fun x => F x t) atTop (𝓝 (G t))) → Tendsto B atTop (𝓝 C) → Bd r l G C
    --> h : ∀ (n : ℕ), Bd r (a :: l) (F n) (B n);  hF : ∀ t ∈ a :: l, Tendsto (fun x => F x t) atTop (𝓝 (G t))
    --> ⊢ Bd r (a :: l) G C
    obtain ⟨ha, hF⟩ := List.forall_mem_cons.1 hF
    --> ha : Tendsto (fun x => F x a) atTop (𝓝 (G a))
    --> hF : ∀ x ∈ l, Tendsto (fun x_1 => F x_1 x) atTop (𝓝 (G x))
    exact ⟨ih (fun n => (h n).1) hF hB, ih (fun n => (h n).2) (fun t ht => ((hF t ht).sub ha).const_mul _) (hB.sub ha.abs)⟩

theorem series {F : ℝ → ℕ → ℝ} {B : ℕ → ℝ} (h : ∀ n, Bd r l (F · n) (B n)) (hF : ∀ t ∈ l, HasSum (F t) (G t))
    (hB : HasSum B C) : Bd r l G C :=
  lim (fun _ => sum fun i _ => h i) (fun t ht => (hF t ht).tendsto_sum_nat) hB.tendsto_sum_nat

theorem geom (h : Bd r l F B) (hB : B < 1) : Bd r l (fun t => (1 - F t)⁻¹) (1 - B)⁻¹ :=
  series h.pow (fun t ht => hasSum_geometric_of_abs_lt_one ((h.abs_le t ht).trans_lt hB))
    (hasSum_geometric_of_lt_one h.nonneg hB)

theorem exp (h : Bd r l F B) (hB : B ≤ 1) : Bd r l (fun t => Real.exp (F t) - 1) (B + B ^ 2) := by
  have e (x : ℝ) : HasSum (fun n : ℕ => x ^ (n + 1) / (n + 1).factorial) (Real.exp x - 1) := by
    simpa [Real.exp_eq_exp_ℝ] using (hasSum_nat_add_iff' 1).2 (NormedSpace.expSeries_div_hasSum_exp x)
  refine (series (fun n => ((h.pow _).div _).mono (by simp)) (fun t _ => e (F t)) (e B)).mono ?_
  --> ⊢ Real.exp B - 1 ≤ B + B ^ 2
  linarith [le_of_abs_le (Real.abs_exp_sub_one_sub_id_le ((abs_of_nonneg h.nonneg).trans_le hB))]

end Bd

/-- `F` is within a relative distance `B` of its value at 0. -/
def Rel (r : ℝ) (l : List ℝ) (F : ℝ → ℝ) (B : ℝ) : Prop := Bd r l (fun t => F t - F 0) (F 0 * B)

namespace Rel

theorem bd (h : Rel r l F B) (h0 : 0 ≤ F 0) : Bd r l F (F 0 * (1 + B)) :=
  (Bd.add h (.const' h0)).conv (fun _ _ => by ring) (by linarith)

theorem mul (hF : Rel r l F B) (hG : Rel r l G C) (F0 : 0 ≤ F 0) (G0 : 0 ≤ G 0) (D : ℝ) (hD : B + C + B * C ≤ D) :
    Rel r l (fun t => F t * G t) D :=
  ((Bd.mul hF (hG.bd G0)).add ((Bd.const' F0).mul hG)).conv (fun _ _ => by ring)
    (by linarith [mul_le_mul_of_nonneg_left hD (mul_nonneg F0 G0)])

theorem inv (h : Rel r l F B) (h0 : 0 < F 0) (hB : B < 1) : Bd r l (fun t => (F t)⁻¹) ((1 - B)⁻¹ / F 0) := by
  have : Bd r l (fun t => 1 - F t / F 0) B :=
    (Bd.div h (-F 0)).conv (fun _ _ => by field_simp; ring) (by simp [abs_of_pos h0, h0.ne'])
  exact ((this.geom hB).div (F 0)).conv (fun _ _ => by rw [sub_sub_cancel]; field_simp) (by rw [abs_of_pos h0])

end Rel

theorem Bd.phi {A : ℝ} (h : Bd r l (fun t => F t - F 0) B) (hA : |F 0| ≤ A) (hC : A * B + B ^ 2 / 2 ≤ C) (h1 : C ≤ 1) :
    Rel r l (fun t => W.phi (F t)) (C + C ^ 2) := by
  have : Bd r l (fun t => (F 0 ^ 2 - F t ^ 2) / 2) C :=
    ((((const (-F 0)).mono ((abs_neg _).trans_le hA)).mul h).sub ((h.pow 2).div 2)).conv (fun _ _ => by ring)
      (by rwa [abs_two])
  exact ((const' (phi_nonneg (F 0))).mul (this.exp h1)).conv (fun t _ => by simp only [phi_eq_mul_exp (F 0) (F t)]; ring) le_rfl

end W.Gl

end

section -- Gl.Smooth


/-! Crude bounds on all divided differences of `val` and `res2` along a family of references. -/

namespace W.Gl

open Set

noncomputable section

variable {r A δ B s y : ℝ} {l : List ℝ} {X U : ℝ → ℝ} {n i : ℕ} {R : ℝ → Ref}

def Near (r : ℝ) (l : List ℝ) (A δ : ℝ) (F : ℝ → ℝ) : Prop := |F 0| ≤ A ∧ Bd r l (fun t => F t - F 0) δ

/-- The point of cell `i` with normalised coordinate `s`. -/
def cellX (R : Ref) (i : ℕ) (s : ℝ) : ℝ := (1 - s) / 2 * R.T i + (1 + s) / 2 * R.T (i + 1)

def cellW (R : Ref) (i : ℕ) (s : ℝ) : ℝ := (R.T (i + 1) - R.T i) / 8 * phi (cellX R i s / 4)

@[fun_prop] theorem continuous_cellX (R : Ref) (i : ℕ) : Continuous (cellX R i) := by unfold cellX; /-> ⊢ Continuous fun s => (1 - s) / 2 * R.T i + (1 + s) / 2 * R.T (i + 1) -/ fun_prop
@[fun_prop] theorem continuous_cellW (R : Ref) (i : ℕ) : Continuous (cellW R i) := by unfold cellW; /-> ⊢ Continuous fun s => (R.T (i + 1) - R.T i) / 8 * phi (cellX R i s / 4) -/ fun_prop
theorem cellX_left (R : Ref) (i : ℕ) : cellX R i (-1) = R.T i := by simp [cellX]
theorem cellX_right (R : Ref) (i : ℕ) : cellX R i 1 = R.T (i + 1) := by simp [cellX]

theorem integral_cell (R : Ref) (i : ℕ) (G : ℝ → ℝ) :
    ∫ x in R.T i..R.T (i + 1), pX x * G x = ∫ s in (-1)..1, cellW R i s * G (cellX R i s) := by
  have := intervalIntegral.smul_integral_comp_mul_add (a := -1) (b := 1) (fun x => pX x * G x)
    ((R.T (i + 1) - R.T i) / 2) ((R.T (i + 1) + R.T i) / 2)
  --> this : ((R.T (i + 1) - R.T i) / 2) • ∫ (x : ℝ) in -1..1, pX ((R.T (i + 1) - R.T i) / 2 * x + (R.T (i + 1) + R.T i) / 2) * G ((R.T (i + 1) - R.T i) / 2 * x + (R.T (i + 1) + R.T i) / 2) = ∫ (x : ℝ) in (R.T (i + 1) - R.T i) / 2 * -1 + (R.T (i + 1) + R.T i) / 2..(R.T (i + 1) - R.T i) / 2 * 1 + (R.T (i + 1) + R.T i) / 2, pX x * G x
  have e (s : ℝ) : (R.T (i + 1) - R.T i) / 2 * s + (R.T (i + 1) + R.T i) / 2 = cellX R i s := by unfold cellX; /-> ⊢ (R.T (i + 1) - R.T i) / 2 * s + (R.T (i + 1) + R.T i) / 2 = (1 - s) / 2 * R.T i + (1 + s) / 2 * R.T (i + 1) -/ ring
  simp only [e, cellX_left, cellX_right] at this
  --> this : ((R.T (i + 1) - R.T i) / 2) • ∫ (x : ℝ) in -1..1, pX (cellX R i x) * G (cellX R i x) = ∫ (x : ℝ) in R.T i..R.T (i + 1), pX x * G x
  rw [← this, ← intervalIntegral.integral_smul]; congr 1; ext s; rw [cellW, pX, smul_eq_mul]; /-> s : ℝ  ⊢ (R.T (i + 1) - R.T i) / 2 * (phi (cellX R i s / 4) / 4 * G (cellX R i s)) = (R.T (i + 1) - R.T i) / 8 * phi (cellX R i s / 4) * G (cellX R i s) -/ ring

theorem mom_cell (R : Ref) (k : ℕ) (y : ℝ) : R.mom k y = ∑ i ∈ Finset.range R.n,
    ∫ s in (-1)..1, cellW R i s * phi (y - R.F i (cellX R i s)) * R.F i (cellX R i s) ^ k := by
  simp only [Ref.mom, integral_cell, mul_assoc]

theorem Bd.integral_le {F : ℝ → ℝ → ℝ} (hA : 0 ≤ A) (h : ∀ s, |s| ≤ A → Bd r l (F · s) B)
    (hF : ∀ t ∈ l, Continuous (F t)) : Bd r l (fun t => ∫ s in (-A)..A, F t s) (2 * A * B) :=
  (Bd.integral (by linarith) (fun s hs => h s (_root_.abs_le.2 hs)) hF continuous_const).mono (by simp [two_mul])

theorem Bd.sum_le {F : ℝ → ℕ → ℝ} (hn : n ≤ 30) (hB : 0 ≤ B) (h : ∀ i < n, Bd r l (F · i) B) :
    Bd r l (fun t => ∑ i ∈ Finset.range n, F t i) (30 * B) :=
  (Bd.sum h).mono (by simp only [Finset.sum_const, Finset.card_range, nsmul_eq_mul]; gcongr; /-> ⊢ ↑n ≤ 30 -/ exact_mod_cast hn)

structure Smooth (r : ℝ) (l : List ℝ) (A δ : ℝ) (n : ℕ) (R : ℝ → Ref) : Prop where
  A_le : A ≤ 200
  δ_le : δ ≤ 1 / 100
  Aδ_le : A * δ ≤ 1 / 4
  n_pos : 0 < n
  n_le : n ≤ 30
  n_eq : ∀ t, (R t).n = n
  yL : ∀ t, (R t).yL = -A
  yR : ∀ t, (R t).yR = A
  cont : ∀ t i, Continuous ((R t).F i)
  wide : ∀ i < n, (R 0).T i + 2 ≤ (R 0).T (i + 1)
  T : ∀ i ≤ n, Near r l A δ fun t => (R t).T i
  F : ∀ i < n, ∀ s, |s| ≤ 1 → Near r l A δ fun t => (R t).F i (cellX (R t) i s)

namespace Smooth

variable (h : Smooth r l A δ n R)
include h

theorem A_nonneg : 0 ≤ A := (abs_nonneg _).trans (h.T n le_rfl).1

theorem δ_sq : δ ^ 2 ≤ (1 / 100) ^ 2 := pow_le_pow_left₀ (h.T n le_rfl).2.nonneg h.δ_le 2

theorem reg_zero : (R 0).Reg :=
  ⟨h.n_eq 0 ▸ h.n_pos, fun i hi => by linarith [h.wide i (h.n_eq 0 ▸ hi)], fun i _ => h.cont 0 i⟩

theorem reg {t : ℝ} (ht : t ∈ l) : (R t).Reg := by
  refine ⟨h.n_eq t ▸ h.n_pos, fun i hi => ?_, fun i _ => h.cont t i⟩
  --> i : ℕ;  hi : i < (R t).n  ⊢ (R t).T i < (R t).T (i + 1)
  rw [h.n_eq] at hi
  --> hi : i < n
  linarith [h.wide i hi, le_of_abs_le ((h.T i hi.le).2.abs_le t ht), neg_le_of_abs_le ((h.T (i + 1) hi).2.abs_le t ht), h.δ_le]

theorem bd (hX : Near r l A δ X) : Bd r l X 201 :=
  (hX.2.add (.const (X 0))).conv (fun _ _ => by ring) (by linarith [hX.1, h.A_le, h.δ_le])

theorem near_x (hi : i < n) (hs : |s| ≤ 1) : Near r l A δ fun t => cellX (R t) i s := by
  obtain ⟨a1, a2⟩ := h.T i hi.le
  --> a1 : |(fun t => (R t).T i) 0| ≤ A
  --> a2 : Bd r l (fun t => (fun t => (R t).T i) t - (fun t => (R t).T i) 0) δ
  obtain ⟨b1, b2⟩ := h.T (i + 1) hi
  --> b1 : |(fun t => (R t).T (i + 1)) 0| ≤ A
  --> b2 : Bd r l (fun t => (fun t => (R t).T (i + 1)) t - (fun t => (R t).T (i + 1)) 0) δ
  have p : 0 ≤ (1 - s) / 2 := by linarith [le_of_abs_le hs]
  have q : 0 ≤ (1 + s) / 2 := by linarith [neg_le_of_abs_le hs]
  exact ⟨abs_le.2 (convex_Icc _ _ (abs_le.1 a1) (abs_le.1 b1) p q (by ring)),
    (((Bd.const' p).mul a2).add ((Bd.const' q).mul b2)).conv (fun _ _ => by unfold cellX; ring) (by linarith)⟩

theorem w_nonneg (hi : i < n) : 0 ≤ cellW (R 0) i s := mul_nonneg (by linarith [h.wide i hi]) (phi_nonneg _)

theorem rel_pX (hX : Near r l A δ X) : Rel r l (fun t => phi (X t / 4)) (0.016 + 0.016 ^ 2) :=
  Bd.phi (A := A / 4) (B := δ / 4) ((hX.2.div 4).conv (fun _ _ => by ring) (by norm_num))
    (by rw [abs_div, Nat.abs_ofNat]; linarith [hX.1]) (by linarith [h.δ_sq, h.Aδ_le]) (by norm_num)

theorem rel_w (hi : i < n) (hs : |s| ≤ 1) : Rel r l (fun t => cellW (R t) i s) 0.03 := by
  have hw := h.wide i hi
  --> hw : (R 0).T i + 2 ≤ (R 0).T (i + 1)
  have a : Rel r l (fun t => ((R t).T (i + 1) - (R t).T i) / 8) 0.01 :=
    (((h.T (i + 1) hi).2.sub (h.T i hi.le).2).div 8).conv (fun _ _ => by ring) (by norm_num; /-> ⊢ (δ + δ) / 8 ≤ ((R 0).T (i + 1) - (R 0).T i) / 8 * (1 / 100) -/ linarith [h.δ_le])
  exact a.mul (h.rel_pX (h.near_x hi hs)) (by linarith) (phi_nonneg _) _ (by norm_num)

theorem rel_phi (hy : |y| ≤ A) (hU : Near r l A δ U) : Rel r l (fun t => phi (y - U t)) (0.501 + 0.501 ^ 2) :=
  Bd.phi (B := δ) ((hU.2.div (-1)).conv (fun _ _ => by ring) (by simp)) ((abs_sub _ _).trans (add_le_add hy hU.1))
    (by linarith [h.δ_sq, h.Aδ_le]) (by norm_num)

theorem bd_g (hy : |y| ≤ A) : Bd r l (fun t => (R t).g y) 1999 := by
  have hc := h.cont
  --> hc : ∀ (t : ℝ) (i : ℕ), Continuous ((R t).F i)
  have atom i (hi : i < n) s (hs : s ∈ Icc (-1 : ℝ) 1) := (h.rel_w hi (abs_le.2 hs)).mul
    (h.rel_phi hy (h.F i hi s (abs_le.2 hs))) (h.w_nonneg hi) (phi_nonneg _) 0.81 (by norm_num)
  --> atom : ∀ i < n, ∀ s ∈ Icc (-1) 1, Rel r l (fun t => cellW (R t) i s * phi (y - (R t).F i (cellX (R t) i s))) 0.81
  have m0 : Rel r l (fun t => (R t).mom 0 y) 0.81 := by
    simp only [Rel, mom_cell, h.n_eq, pow_zero, mul_one, Finset.sum_mul, ← Finset.sum_sub_distrib,
      ← intervalIntegral.integral_mul_const]
    --> ⊢ Bd r l (fun t => ∑ x ∈ Finset.range n, ((∫ (s : ℝ) in -1..1, cellW (R t) x s * phi (y - (R t).F x (cellX (R t) x s))) - ∫ (s : ℝ) in -1..1, cellW (R 0) x s * phi (y - (R 0).F x (cellX (R 0) x s)))) (∑ x ∈ Finset.range n, ∫ (x_1 : ℝ) in -1..1, cellW (R 0) x x_1 * phi (y - (R 0).F x (cellX (R 0) x x_1)) * 0.81)
    refine .sum fun i hi => (Bd.integral (by norm_num) (atom i hi) (fun _ _ => by fun_prop) (by fun_prop)).conv
      (fun _ _ => (intervalIntegral.integral_sub ?_ ?_).symm) le_rfl
    --> i : ℕ;  hi : i < n;  x✝ : x✝¹ ∈ l
    --> ⊢ IntervalIntegrable (fun s => cellW (R x✝¹) i s * phi (y - (R x✝¹).F i (cellX (R x✝¹) i s))) MeasureTheory.volume (-1) 1
    all_goals exact Continuous.intervalIntegrable (by fun_prop) _ _
  have m1 : Bd r l (fun t => (R t).mom 1 y) ((R 0).mom 0 y * (1 + 0.81) * 201) := by
    simp only [mom_cell, h.n_eq, pow_zero, pow_one, mul_one, Finset.sum_mul, ← intervalIntegral.integral_mul_const]
    --> ⊢ Bd r l (fun t => ∑ x ∈ Finset.range n, ∫ (s : ℝ) in -1..1, cellW (R t) x s * phi (y - (R t).F x (cellX (R t) x s)) * (R t).F x (cellX (R t) x s)) (∑ x ∈ Finset.range n, ∫ (x_1 : ℝ) in -1..1, cellW (R 0) x x_1 * phi (y - (R 0).F x (cellX (R 0) x x_1)) * (1 + 0.81) * 201)
    exact .sum fun i hi => .integral (by norm_num) (fun s hs => ((atom i hi s hs).bd
      (mul_nonneg (h.w_nonneg hi) (phi_nonneg _))).mul (h.bd (h.F i hi s (abs_le.2 hs)))) (fun _ _ => by fun_prop) (by fun_prop)
  have pos := h.reg_zero.mom_pos y
  --> pos : 0 < (R 0).mom 0 y
  exact (m1.mul (m0.inv pos (by norm_num))).mono (by field_simp; /-> ⊢ (1 + 0.81) * 201 ≤ (1 - 0.81) * 1999 -/ norm_num)

theorem bd_risk (hU : Near r l A δ U) :
    Bd r l (fun t => riskT (-A) A (R t).g (U t)) 2e9 ∧ Bd r l (fun t => riskT' (-A) A (R t).g (U t)) 8e11 := by
  have p {y} (hy : |y| ≤ A) : Bd r l (fun t => phi (y - U t)) 1 :=
    ((h.rel_phi hy hU).bd (phi_nonneg _)).mono (by linarith [phi_le (y - U 0)])
  have e {y} (hy : |y| ≤ A) := (h.bd hU).sub (h.bd_g hy)
  --> e : ∀ {y : ℝ}, |y| ≤ A → Bd r l (fun t => U t - (R t).g y) (201 + 1999)
  refine ⟨(Bd.integral_le h.A_nonneg (fun y hy => (p hy).mul ((e hy).pow 2)) ?_).mono (by linarith [h.A_le]),
    (Bd.integral_le h.A_nonneg (fun y hy => (p hy).mul (((((Bd.const y).mono (hy.trans h.A_le)).sub (h.bd hU)).mul
      ((e hy).pow 2)).add ((Bd.const' zero_le_two).mul (e hy)))) ?_).mono (by linarith [h.A_le])⟩
  --> ⊢ ∀ t ∈ l, Continuous fun y => phi (y - U t) * (U t - (R t).g y) ^ 2
  all_goals intro t ht; have := (h.reg ht).continuous_g; fun_prop

theorem bd_V (hi : i < n) (s : ℝ) (hs : |s| ≤ 1) : Bd r l (fun t => (R t).V i (cellX (R t) i s)) 3e9 := by
  simp only [Ref.V, h.yL, h.yR]
  --> ⊢ Bd r l (fun t => ((R t).F i (cellX (R t) i s) - cellX (R t) i s) ^ 2 / 16 + riskT (-A) A (R t).g ((R t).F i (cellX (R t) i s))) 3e9
  have hU := h.F i hi s hs
  --> hU : Near r l A δ fun t => (R t).F i (cellX (R t) i s)
  exact (((((h.bd hU).sub (h.bd (h.near_x hi hs))).pow 2).div 16).add (h.bd_risk hU).1).mono (by norm_num)

theorem bd_res (hi : i < n) (s : ℝ) (hs : |s| ≤ 1) : Bd r l (fun t => (R t).res i (cellX (R t) i s) ^ 2) 7e23 := by
  simp only [Ref.res, h.yL, h.yR]
  --> ⊢ Bd r l (fun t => (((R t).F i (cellX (R t) i s) - cellX (R t) i s) / 8 + riskT' (-A) A (R t).g ((R t).F i (cellX (R t) i s))) ^ 2) 7e23
  have hU := h.F i hi s hs
  --> hU : Near r l A δ fun t => (R t).F i (cellX (R t) i s)
  exact (((((h.bd hU).sub (h.bd (h.near_x hi hs))).div 8).add (h.bd_risk hU).2).pow 2).mono (by norm_num)

theorem bd_total {G : ℝ → ℕ → ℝ → ℝ} (hG : ∀ i < n, ∀ s, |s| ≤ 1 → Bd r l (fun t => G t i (cellX (R t) i s)) B)
    (hc : ∀ t ∈ l, ∀ i < (R t).n, Continuous (G t i)) (hB : 0 ≤ B) :
    Bd r l (fun t => ∑ i ∈ Finset.range (R t).n, ∫ x in (R t).T i..(R t).T (i + 1), pX x * G t i x) (30 * (2 * 1 * (21 * B))) := by
  simp only [integral_cell, h.n_eq] at hc ⊢
  --> hc : ∀ t ∈ l, ∀ i < n, Continuous (G t i)
  --> ⊢ Bd r l (fun t => ∑ x ∈ Finset.range n, ∫ (s : ℝ) in -1..1, cellW (R t) x s * G t x (cellX (R t) x s)) (30 * (2 * 1 * (21 * B)))
  refine .sum_le h.n_le (by positivity) fun i hi => .integral_le zero_le_one
    (fun s hs => (((h.rel_w hi hs).bd (h.w_nonneg hi)).mono ?_).mul (hG i hi s hs)) fun t ht => by have := hc t ht i hi; /-> i : ℕ;  hi : i < n;  t : ℝ;  ht : t ∈ l;  this : Continuous (G t i)  ⊢ Continuous fun s => cellW (R t) i s * G t i (cellX (R t) i s) -/ fun_prop
  --> i : ℕ;  hi : i < n;  s : ℝ;  hs : |s| ≤ 1  ⊢ cellW (R 0) i s * (1 + 3e-2) ≤ 21
  have : cellW (R 0) i s ≤ 50 * (2 / 5) := mul_le_mul
    (by linarith [neg_le_of_abs_le (h.T i hi.le).1, le_of_abs_le (h.T (i + 1) hi).1, h.A_le]) (phi_le _) (phi_nonneg _) (by norm_num)
  linarith

theorem bd_val : Bd r l (fun t => (R t).val) 1e13 :=
  (h.bd_total (G := fun t => (R t).V) (fun _ => h.bd_V) (fun _ ht _ => (h.reg ht).continuous_V) (by norm_num)).mono (by norm_num)

theorem bd_res2 : Bd r l (fun t => (R t).res2) 1e27 := by
  refine ((h.bd_total (G := fun t i x => (R t).res i x ^ 2) (fun _ => h.bd_res)
    (fun _ ht _ hi => ((h.reg ht).continuous_res hi).pow 2) (by norm_num)).add (C := 30 * 1e24) ?_).mono (by norm_num)
  --> ⊢ Bd r l (fun t => ∑ i ∈ Finset.range ((R t).n - 1), pX ((R t).T (i + 1)) * ((R t).res i ((R t).T (i + 1)) ^ 2 + (R t).res (i + 1) ((R t).T (i + 1)) ^ 2 + ((R t).V i ((R t).T (i + 1)) - (R t).V (i + 1) ((R t).T (i + 1))) ^ 2)) (30 * 1e24)
  simp only [h.n_eq]
  --> ⊢ Bd r l (fun t => ∑ x ∈ Finset.range (n - 1), pX ((R t).T (x + 1)) * ((R t).res x ((R t).T (x + 1)) ^ 2 + (R t).res (x + 1) ((R t).T (x + 1)) ^ 2 + ((R t).V x ((R t).T (x + 1)) - (R t).V (x + 1) ((R t).T (x + 1))) ^ 2)) (30 * 1e24)
  refine .sum_le (by have := h.n_le; omega) (by norm_num) fun i hi => ?_
  --> i : ℕ;  hi : i < n - 1
  --> ⊢ Bd r l (fun x => pX ((R x).T (i + 1)) * ((R x).res i ((R x).T (i + 1)) ^ 2 + (R x).res (i + 1) ((R x).T (i + 1)) ^ 2 + ((R x).V i ((R x).T (i + 1)) - (R x).V (i + 1) ((R x).T (i + 1))) ^ 2)) 1e24
  have h0 : i < n := by omega
  have h1 : i + 1 < n := by omega
  have a := ((h.bd_res h0 1 (by simp)).add (h.bd_res h1 (-1) (by simp))).add
    (((h.bd_V h0 1 (by simp)).sub (h.bd_V h1 (-1) (by simp))).pow 2)
  --> a : Bd r l (fun t => (R t).res i (cellX (R t) i 1) ^ 2 + (R t).res (i + 1) (cellX (R t) (i + 1) (-1)) ^ 2 + ((R t).V i (cellX (R t) i 1) - (R t).V (i + 1) (cellX (R t) (i + 1) (-1))) ^ 2) (7e23 + 7e23 + (3e9 + 3e9) ^ 2)
  have b := ((h.rel_pX (h.T _ h1.le)).bd (phi_nonneg _)).div 4
  --> b : Bd r l (fun t => phi ((R t).T (i + 1) / 4) / 4) (phi ((R 0).T (i + 1) / 4) * (1 + (16e-3 + 16e-3 ^ 2)) / |4|)
  simp only [cellX_left, cellX_right, Nat.abs_ofNat] at a b
  --> a : Bd r l (fun t => (R t).res i ((R t).T (i + 1)) ^ 2 + (R t).res (i + 1) ((R t).T (i + 1)) ^ 2 + ((R t).V i ((R t).T (i + 1)) - (R t).V (i + 1) ((R t).T (i + 1))) ^ 2) (7e23 + 7e23 + (3e9 + 3e9) ^ 2)
  --> b : Bd r l (fun t => phi ((R t).T (i + 1) / 4) / 4) (phi ((R 0).T (i + 1) / 4) * (1 + (16e-3 + 16e-3 ^ 2)) / 4)
  exact (b.mul a).mono (by linarith [phi_le ((R 0).T (i + 1) / 4)])

end Smooth

end

end W.Gl

end

section -- Gl.Line



/-! Straight lines of polynomial references: smoothness, evenness, and their `pin`. -/

namespace W.Gl

open Finset

noncomputable section

theorem sum_flip {n : ℕ} {a b : ℕ → ℝ} (h : ∀ i j, i + j + 1 = n → a i = b j) : ∑ i ∈ range n, a i = ∑ j ∈ range n, b j := by
  rw [← sum_range_reflect]
  exact sum_congr rfl fun j hj => h _ _ (by have := mem_range.1 hj; omega)

theorem integral_flip {a b : ℝ} {F G : ℝ → ℝ} (h : ∀ x, F x = G (-x)) : ∫ x in (-b)..(-a), F x = ∫ x in a..b, G x := by
  simp [h]

theorem mirror_eq {R S : Ref} (hn : S.n = R.n) (hL : S.yL = -R.yR) (hR : S.yR = -R.yL)
    (hT : ∀ i j, i + j = R.n → S.T i = -R.T j) (hF : ∀ i j, i + j + 1 = R.n → ∀ x, S.F i x = -R.F j (-x)) :
    S.val = R.val ∧ S.res2 = R.res2 := by
  have total {F G : ℕ → ℝ → ℝ} (h : ∀ i j, i + j + 1 = R.n → ∀ x, F i x = G j (-x)) :
      ∑ i ∈ range S.n, ∫ x in S.T i..S.T (i + 1), F i x = ∑ j ∈ range R.n, ∫ x in R.T j..R.T (j + 1), G j x :=
    hn ▸ sum_flip fun i j e => by rw [hT i (j + 1) (by omega), hT (i + 1) j (by omega), integral_flip (h i j (by omega))]
  have mom k y : S.mom k y = (-1) ^ k * R.mom k (-y) := by
    simp only [Ref.mom, mul_sum, ← intervalIntegral.integral_const_mul]
    --> ⊢ ∑ i ∈ range S.n, ∫ (x : ℝ) in S.T i..S.T (i + 1), pX x * (phi (y - S.F i x) * S.F i x ^ k) = ∑ x ∈ range R.n, ∫ (x_1 : ℝ) in R.T x..R.T (x + 1), (-1) ^ k * (pX x_1 * (phi (-y - R.F x x_1) * R.F x x_1 ^ k))
    refine total fun i j e x => ?_
    --> i j : ℕ;  e : i + j + 1 = R.n;  x : ℝ
    --> ⊢ pX x * (phi (y - S.F i x) * S.F i x ^ k) = (-1) ^ k * (pX (-x) * (phi (-y - R.F j (-x)) * R.F j (-x) ^ k))
    rw [hF i j e, pX_neg, ← phi_neg, neg_sub', neg_neg, neg_pow]; /-> ⊢ pX x * (phi (-y - R.F j (-x)) * ((-1) ^ k * R.F j (-x) ^ k)) = (-1) ^ k * (pX x * …) -/ ring
  have hg : S.g = mir R.g := by ext y; /-> y : ℝ  ⊢ S.g y = mir R.g y -/ simp [Ref.g, mir, mom, neg_div]
  have hV i j (e : i + j + 1 = R.n) x : S.V i x = R.V j (-x) := by
    simp only [Ref.V, hg, hL, hR, hF i j e, riskT_mir, neg_neg]; /-> ⊢ (-R.F j (-x) - x) ^ 2 / 16 + riskT R.yL R.yR R.g (R.F j (-x)) = (R.F j (-x) - -x) ^ 2 / 16 + riskT R.yL R.yR R.g (R.F j (-x)) -/ ring
  have hres i j (e : i + j + 1 = R.n) x : S.res i x = -R.res j (-x) := by
    simp only [Ref.res, hg, hL, hR, hF i j e, riskT'_mir, neg_neg]; /-> ⊢ (-R.F j (-x) - x) / 8 + -riskT' R.yL R.yR R.g (R.F j (-x)) = -((R.F j (-x) - -x) / 8 + riskT' R.yL R.yR R.g (R.F j (-x))) -/ ring
  refine ⟨total fun i j e x => by rw [hV i j e, pX_neg],
    congrArg₂ _ (total fun i j e x => by rw [hres i j e, pX_neg, neg_sq]) (hn ▸ sum_flip fun i j e => ?_)⟩
  --> i j : ℕ;  e : i + j + 1 = S.n - 1
  --> ⊢ pX (S.T (i + 1)) * (S.res i (S.T (i + 1)) ^ 2 + S.res (i + 1) (S.T (i + 1)) ^ 2 + (S.V i (S.T (i + 1)) - S.V (i + 1) (S.T (i + 1))) ^ 2) = pX (R.T (j + 1)) * (R.res j (R.T (j + 1)) ^ 2 + R.res (j + 1) (R.T (j + 1)) ^ 2 + (R.V j (R.T (j + 1)) - R.V (j + 1) (R.T (j + 1))) ^ 2)
  rw [hT (i + 1) (j + 1), hV i (j + 1), hV (i + 1) j, hres i (j + 1), hres (i + 1) j, neg_neg, pX_neg]
  --> ⊢ pX (R.T (j + 1)) * ((-R.res (j + 1) (R.T (j + 1))) ^ 2 + (-R.res j (R.T (j + 1))) ^ 2 + (R.V (j + 1) (R.T (j + 1)) - R.V j (R.T (j + 1))) ^ 2) = …
  · ring
  --> ⊢ i + 1 + j + 1 = R.n
  all_goals omega

def line (n : ℕ) (T T' : ℕ → ℝ) (deg : ℕ → ℕ) (c c' : ℕ → ℕ → ℝ) (yL yR t : ℝ) : Ref :=
  Ev.polyRef n (fun i => T i + t * T' i) deg (fun i k => c i k + t * c' i k) yL yR

variable {n i : ℕ} {T T' : ℕ → ℝ} {deg : ℕ → ℕ} {c c' : ℕ → ℕ → ℝ} {yL yR r ρ δ s a b : ℝ} {l : List ℝ}

theorem line_even (hy : yL = -yR) (hT : ∀ i < n + 1, T i = -T (n - i) ∧ T' i = T' (n - i))
    (hc : ∀ i < n, deg i = deg (n - 1 - i) ∧
      ∀ k < deg i, c i k = -((-1) ^ k * c (n - 1 - i) k) ∧ c' i k = (-1) ^ k * c' (n - 1 - i) k) (t : ℝ) :
    (line n T T' deg c c' yL yR (-t)).val = (line n T T' deg c c' yL yR t).val ∧
      (line n T T' deg c c' yL yR (-t)).res2 = (line n T T' deg c c' yL yR t).res2 := by
  have eT i j (e : i + j = n) : T i + -t * T' i = -(T j + t * T' j) := by
    obtain ⟨a, b⟩ := hT i (by omega)
    --> a : T i = -T (n - i);  b : T' i = T' (n - i)
    rw [a, b, show n - i = j by omega]; /-> ⊢ -T j + -t * T' j = -(T j + t * T' j) -/ ring
  refine mirror_eq rfl hy (neg_eq_iff_eq_neg.1 hy.symm) eT fun i j (e : _ = n) x => ?_
  --> i j : ℕ;  e : i + j + 1 = n;  x : ℝ
  --> ⊢ (line n T T' deg c c' yL yR (-t)).F i x = -(line n T T' deg c c' yL yR t).F j (-x)
  obtain ⟨d, hc⟩ := hc i (by omega)
  --> d : deg i = deg (n - 1 - i)
  --> hc : ∀ k < deg i, c i k = -((-1) ^ k * c (n - 1 - i) k) ∧ c' i k = (-1) ^ k * c' (n - 1 - i) k
  rw [show n - 1 - i = j by omega] at d hc
  --> d : deg i = deg j;  hc : ∀ k < deg i, c i k = -((-1) ^ k * c j k) ∧ c' i k = (-1) ^ k * c' j k
  simp only [line, Ev.polyRef, ← d, ← sum_neg_distrib, eT i (j + 1) e, eT (i + 1) j (by omega)]
  --> ⊢ ∑ x_1 ∈ range (deg i), (c i x_1 + -t * c' i x_1) * ((2 * x - -(T (j + 1) + t * T' (j + 1)) - -(T j + t * T' j)) / (-(T j + t * T' j) - -(T (j + 1) + t * T' (j + 1)))) ^ x_1 = ∑ x_1 ∈ range (deg i), -((c j x_1 + t * c' j x_1) * ((2 * -x - (T j + t * T' j) - (T (j + 1) + t * T' (j + 1))) / (T (j + 1) + t * T' (j + 1) - (T j + t * T' j))) ^ x_1)
  refine sum_congr rfl fun k hk => ?_
  --> k : ℕ;  hk : k ∈ range (deg i)  ⊢ (c i k + -t * c' i k) * … ^ k = -((c j k + t * c' j k) * … ^ k)
  obtain ⟨a, b⟩ := hc k (mem_range.1 hk)
  --> a : c i k = -((-1) ^ k * c j k);  b : c' i k = (-1) ^ k * c' j k
  have (u v : ℝ) : (2 * x - -v - -u) / (-u - -v) = -((2 * -x - u - v) / (v - u)) := by rw [neg_sub_neg]; /-> ⊢ (2 * x - -v - -u) / (v - u) = -((2 * -x - u - v) / (v - u)) -/ ring
  rw [a, b, this]
  --> ⊢ (-((-1) ^ k * c j k) + -t * ((-1) ^ k * c' j k)) * (-…) ^ k = -((c j k + t * c' j k) * ((2 * -x - (T j + t * T' j) - (T (j + 1) + t * T' (j + 1))) / (T (j + 1) + t * T' (j + 1) - (T j + t * T' j))) ^ k)
  generalize (2 * -x - _ - _) / _ = s
  --> s : ℝ
  --> ⊢ (-((-1) ^ k * c j k) + -t * ((-1) ^ k * c' j k)) * (-s) ^ k = -((c j k + t * c' j k) * s ^ k)
  rw [show s ^ k = (-1) ^ k * (-s) ^ k by rw [← neg_pow, neg_neg]]; /-> ⊢ (-((-1) ^ k * c j k) + -t * ((-1) ^ k * c' j k)) * (-s) ^ k = -((c j k + t * c' j k) * ((-1) ^ k * (-s) ^ k)) -/ ring

theorem abs_poly_le (hs : |s| ≤ 1) (d : ℕ) (c : ℕ → ℝ) : |∑ k ∈ range d, c k * s ^ k| ≤ ∑ k ∈ range d, |c k| :=
  (abs_sum_le_sum_abs _ _).trans (sum_le_sum fun k _ => by
    --> ⊢ |c k * s ^ k| ≤ |c k|
    rw [abs_mul, abs_pow]; /-> ⊢ |c k| * |s| ^ k ≤ |c k| -/ exact mul_le_of_le_one_right (abs_nonneg _) (pow_le_one₀ (abs_nonneg _) hs))

theorem polyRef_cellX (h : T i < T (i + 1)) :
    (Ev.polyRef n T deg c yL yR).F i (cellX (Ev.polyRef n T deg c yL yR) i s) = ∑ k ∈ range (deg i), c i k * s ^ k := by
  refine congrArg (fun s => ∑ k ∈ range (deg i), c i k * s ^ k) ?_
  --> ⊢ (2 * cellX (Ev.polyRef n T deg c yL yR) i s - T i - T (i + 1)) / (T (i + 1) - T i) = s
  rw [div_eq_iff (sub_pos.2 h).ne']; simp only [cellX, Ev.polyRef]; /-> ⊢ 2 * ((1 - s) / 2 * T i + (1 + s) / 2 * T (i + 1)) - T i - T (i + 1) = s * (T (i + 1) - T i) -/ ring

theorem continuous_polyRef : Continuous ((Ev.polyRef n T deg c yL yR).F i) := by simp only [Ev.polyRef]; /-> ⊢ Continuous fun x => ∑ k ∈ range (deg i), c i k * ((2 * x - T i - T (i + 1)) / (T (i + 1) - T i)) ^ k -/ fun_prop

theorem line_smooth (hv : Bd r l (fun t => t) ρ) (hy : yL = -yR) (h1 : yR ≤ 200) (h2 : δ ≤ 1 / 100) (h3 : yR * δ ≤ 1 / 4)
    (h4 : 0 < n) (h5 : n ≤ 30) (hT : ∀ i < n + 1, |T i| ≤ yR ∧ ρ * |T' i| ≤ δ)
    (hc : ∀ i < n, T i + 2 ≤ T (i + 1) ∧ ∑ k ∈ range (deg i), |c i k| ≤ yR ∧ ρ * ∑ k ∈ range (deg i), |c' i k| ≤ δ) :
    Smooth r l yR δ n (line n T T' deg c c' yL yR) := by
  have near {F : ℝ → ℝ} {a b : ℝ} (ha : |a| ≤ yR) (hb : ρ * |b| ≤ δ) (e : ∀ t, |t| ≤ ρ → F t = a + t * b) : Near r l yR δ F := by
    have e0 : F 0 = a := by simpa using e 0 (by simpa using hv.nonneg)
    exact ⟨e0 ▸ ha, (hv.mul (.const b)).conv (fun t ht => by rw [e t (hv.abs_le t ht), e0]; ring) hb⟩
  refine ⟨h1, h2, h3, h4, h5, fun _ => rfl, fun _ => hy, fun _ => rfl, fun _ _ => continuous_polyRef,
    fun i hi => by simpa [line, Ev.polyRef] using (hc i hi).1,
    fun i hi => near (hT i (by omega)).1 (hT i (by omega)).2 fun _ _ => rfl, fun i hi s hs => ?_⟩
  --> i : ℕ;  hi : i < n;  s : ℝ;  hs : |s| ≤ 1
  --> ⊢ Near r l yR δ fun t => (line n T T' deg c c' yL yR t).F i (cellX (line n T T' deg c c' yL yR t) i s)
  obtain ⟨w, a, b⟩ := hc i hi
  --> w : T i + 2 ≤ T (i + 1);  a : ∑ k ∈ range (deg i), |c i k| ≤ yR
  --> b : ρ * ∑ k ∈ range (deg i), |c' i k| ≤ δ
  refine near ((abs_poly_le hs _ _).trans a) ((mul_le_mul_of_nonneg_left (abs_poly_le hs _ _) hv.nonneg).trans b) fun t ht => ?_
  --> t : ℝ;  ht : |t| ≤ ρ
  --> ⊢ … = ∑ k ∈ range (deg i), c i k * s ^ k + t * ∑ k ∈ range (deg i), c' i k * s ^ k
  have small i (hi : i < n + 1) : |t * T' i| ≤ δ := by rw [abs_mul]; /-> ⊢ |t| * |T' i| ≤ δ -/ exact le_trans (by gcongr) (hT i hi).2
  rw [line, polyRef_cellX (by linarith [le_of_abs_le (small i (by omega)), neg_le_of_abs_le (small (i + 1) (by omega))])]
  --> ⊢ ∑ k ∈ range (deg i), (c i k + t * c' i k) * s ^ k = …
  simp only [add_mul, sum_add_distrib, mul_sum, mul_assoc]

/-! ### `pin` -/

def pinMom (a b : ℝ) (k : ℕ) : ℝ := pin fun x => ((2 * x - a - b) / (b - a)) ^ k

theorem pinMom_succ (h : a < b) (k : ℕ) : pinMom a b (k + 1) = (64 * k / (b - a) * pinMom a b (k - 1) - (a + b) * pinMom a b k -
    32 * (pX (11 / 4) * ((2 * (11 / 4) - a - b) / (b - a)) ^ k - pX (1 / 4) * ((2 * (1 / 4) - a - b) / (b - a)) ^ k)) / (b - a) := by
  have w := (sub_pos.2 h).ne'
  --> w : b - a ≠ 0
  let m (k : ℕ) (x : ℝ) := pX x * ((2 * x - a - b) / (b - a)) ^ k
  have d (x : ℝ) : HasDerivAt (m k) (2 * k / (b - a) * m (k - 1) x - (a + b) / 32 * m k x - (b - a) / 32 * m (k + 1) x) x := by
    refine ((hasDerivAt_pX x).fun_mul (((((hasDerivAt_const_mul 2).sub_const a).sub_const b).div_const _).fun_pow k)).congr_deriv ?_
    --> ⊢ -x / 16 * pX x * ((2 * x - a - b) / (b - a)) ^ k + pX x * (↑k * ((2 * x - a - b) / (b - a)) ^ (k - 1) * (2 / (b - a))) = … - (b - a) / 32 * m (k + 1) x
    simp only [m, pow_succ]; field_simp; /-> ⊢ (-(x * (b - a) * ((x * 2 - a - b) / (b - a)) ^ k) + 16 * 2 * ↑k * ((x * 2 - a - b) / (b - a)) ^ (k - 1)) * 32 = 16 * (2 * ↑k * ((x * 2 - a - b) / (b - a)) ^ (k - 1) * 32 - (b - a) * ((x * 2 - a - b) / (b - a)) ^ k * (a + b) - (x * 2 - a - b) * (b - a) * ((x * 2 - a - b) / (b - a)) ^ k) -/ ring
  have := intervalIntegral.integral_eq_sub_of_hasDerivAt (a := 1 / 4) (b := 11 / 4) (fun x _ => d x)
    (Continuous.intervalIntegrable (by fun_prop) _ _)
  --> this : ∫ (y : ℝ) in 1 / 4..11 / 4, 2 * ↑k / (b - a) * m (k - 1) y - (a + b) / 32 * m k y - (b - a) / 32 * m (k + 1) y = m k (11 / 4) - m k (1 / 4)
  rw [intervalIntegral.integral_sub, intervalIntegral.integral_sub] at this
  --> this : ((∫ (x : ℝ) in 1 / 4..11 / 4, 2 * ↑k / (b - a) * m (k - 1) x) - ∫ (x : ℝ) in 1 / 4..11 / 4, (a + b) / 32 * m k x) - ∫ (x : ℝ) in 1 / 4..11 / 4, (b - a) / 32 * m (k + 1) x = m k (11 / 4) - m k (1 / 4)
  · simp only [intervalIntegral.integral_const_mul, m] at this
    --> this : ((2 * ↑k / (b - a) * ∫ (x : ℝ) in 1 / 4..11 / 4, pX x * ((2 * x - a - b) / (b - a)) ^ (k - 1)) - (a + b) / 32 * ∫ (x : ℝ) in 1 / 4..11 / 4, pX x * ((2 * x - a - b) / (b - a)) ^ k) - (b - a) / 32 * ∫ (x : ℝ) in 1 / 4..11 / 4, pX x * ((2 * x - a - b) / (b - a)) ^ (k + 1) = pX (11 / 4) * ((2 * (11 / 4) - a - b) / (b - a)) ^ k - pX (1 / 4) * ((2 * (1 / 4) - a - b) / (b - a)) ^ k
    rw [← this]; simp only [pinMom, pin]; rw [eq_div_iff w]; ring
  --> this : (∫ (x : ℝ) in 1 / 4..11 / 4, 2 * ↑k / (b - a) * m (k - 1) x - (a + b) / 32 * m k x) - ∫ (x : ℝ) in 1 / 4..11 / 4, (b - a) / 32 * m (k + 1) x = m k (11 / 4) - m k (1 / 4)
  --> ⊢ IntervalIntegrable (fun x => 2 * ↑k / (b - a) * m (k - 1) x) MeasureTheory.volume (1 / 4) (11 / 4)
  all_goals exact Continuous.intervalIntegrable (by fun_prop) _ _

theorem pinMom_zero : pinMom a b 0 = gtail (1 / 4 / 4) - gtail (11 / 4 / 4) := by
  simp only [pinMom, pin, pow_zero, mul_one, intervalIntegral_pX]

theorem pin_polyRef : pin ((Ev.polyRef n T deg c yL yR).F i) = ∑ k ∈ range (deg i), c i k * pinMom (T i) (T (i + 1)) k := by
  simp only [pin, pinMom, Ev.polyRef, mul_sum, ← intervalIntegral.integral_const_mul, mul_left_comm (pX _)]
  --> ⊢ ∫ (x : ℝ) in 1 / 4..11 / 4, ∑ x_1 ∈ range (deg i), c i x_1 * (pX x * ((2 * x - T i - T (i + 1)) / (T (i + 1) - T i)) ^ x_1) = ∑ k ∈ range (deg i), ∫ (x : ℝ) in 1 / 4..11 / 4, c i k * (pX x * ((2 * x - T i - T (i + 1)) / (T (i + 1) - T i)) ^ k)
  exact intervalIntegral.integral_finsetSum fun _ _ => Continuous.intervalIntegrable (by fun_prop) _ _

theorem line_pin {p p0 p1 : ℝ} (hab : a ≤ b) (h0 : p0 ≤ p) (h1 : p ≤ p1)
    (w : ∀ t ∈ Set.Icc a b, T i + t * T' i < T (i + 1) + t * T' (i + 1)) :
    ∃ t ∈ Set.Icc a b, |p - pin ((line n T T' deg c c' yL yR t).F i)| ≤
      max 0 (max (pin ((line n T T' deg c c' yL yR a).F i) - p0) (p1 - pin ((line n T T' deg c c' yL yR b).F i))) := by
  rcases le_total p (pin ((line n T T' deg c c' yL yR a).F i)) with ha | ha
  --> ha : p ≤ pin ((line n T T' deg c c' yL yR a).F i)
  · exact ⟨a, ⟨le_rfl, hab⟩, le_max_of_le_right (le_max_of_le_left (abs_le.2 ⟨by linarith, by linarith⟩))⟩
  --> ha : pin ((line n T T' deg c c' yL yR a).F i) ≤ p
  rcases le_total (pin ((line n T T' deg c c' yL yR b).F i)) p with hb | hb
  --> hb : pin ((line n T T' deg c c' yL yR b).F i) ≤ p
  · exact ⟨b, ⟨hab, le_rfl⟩, le_max_of_le_right (le_max_of_le_right (abs_le.2 ⟨by linarith, by linarith⟩))⟩
  --> hb : p ≤ pin ((line n T T' deg c c' yL yR b).F i)
  refine (intermediate_value_Icc (f := fun t => pin ((line n T T' deg c c' yL yR t).F i)) hab ?_ ⟨ha, hb⟩).imp
    fun t ht => ⟨ht.1, le_max_of_le_left (by simp [ht.2])⟩
  --> ⊢ ContinuousOn (fun t => pin ((line n T T' deg c c' yL yR t).F i)) (Set.Icc a b)
  rw [continuousOn_iff_continuous_domRestrict]
  --> ⊢ Continuous ((Set.Icc a b).domRestrict fun t => pin ((line n T T' deg c c' yL yR t).F i))
  refine intervalIntegral.continuous_parametric_intervalIntegral_of_continuous' ?_ _ _
  --> ⊢ Continuous (Function.uncurry fun x x_1 => pX x_1 * (line n T T' deg c c' yL yR ↑x).F i x_1)
  simp only [line, Ev.polyRef, Function.uncurry_def]
  --> ⊢ Continuous fun p => pX p.2 * ∑ x ∈ range (deg i), (c i x + ↑p.1 * c' i x) * ((2 * p.2 - (T i + ↑p.1 * T' i) - (T (i + 1) + ↑p.1 * T' (i + 1))) / (T (i + 1) + ↑p.1 * T' (i + 1) - (T i + ↑p.1 * T' i))) ^ x
  exact .fun_mul (by fun_prop) (continuous_finsetSum _ fun k _ => .fun_mul (by fun_prop)
    (.fun_pow (.div₀ (by fun_prop) (by fun_prop) fun q => (sub_pos.2 (w _ q.1.2)).ne') k))

end

end W.Gl

end

section -- Gl.Newton


/-! A lower bound for an even function with bounded divided differences, from enclosures of its values at a few nodes. -/

namespace W.Gl

open Finset

/-- Divided differences in the variable `t ^ 2`. -/
noncomputable def sqdd (Φ : ℝ → ℝ) (θ : ℕ → ℝ) : ℕ → ℝ → ℝ
  | 0, t => Φ t
  | j + 1, t => (sqdd Φ θ j t - sqdd Φ θ j (θ j)) / (t ^ 2 - θ j ^ 2)

structure Nodes (Φ : ℝ → ℝ) (θ : ℕ → ℝ) (r τ B : ℝ) (m : ℕ) (mid rad : ℕ → ℕ → ℝ) : Prop where
  r_pos : 0 < r
  even : ∀ t, Φ (-t) = Φ t
  bd : ∀ l : List ℝ, l.Nodup → (∀ t ∈ l, |t| ≤ τ) → Bd r l Φ B
  zero : θ 0 = 0
  le : ∀ j < m + 2, |θ j| ≤ τ
  lt : ∀ j < m + 2, ∀ i < j, θ i ^ 2 < θ j ^ 2
  base : ∀ j < m + 2, |Φ (θ j) - mid 0 j| ≤ rad 0 j
  mid_succ : ∀ i j, i < j → mid (i + 1) j = (mid i j - mid i i) / (θ j ^ 2 - θ i ^ 2)
  rad_succ : ∀ i j, i < j → rad (i + 1) j = (rad i j + rad i i) / (θ j ^ 2 - θ i ^ 2)

namespace Nodes

variable {Φ : ℝ → ℝ} {θ : ℕ → ℝ} {r τ B t : ℝ} {m i j : ℕ} {mid rad : ℕ → ℕ → ℝ} (h : Nodes Φ θ r τ B m mid rad)
include h

theorem sqdd_neg (j : ℕ) (t : ℝ) : sqdd Φ θ j (-t) = sqdd Φ θ j t := by
  induction j with
  --> ⊢ sqdd Φ θ 0 (-t) = sqdd Φ θ 0 t
  | zero => exact h.even t
  --> ih : sqdd Φ θ j (-t) = sqdd Φ θ j t  ⊢ sqdd Φ θ (j + 1) (-t) = sqdd Φ θ (j + 1) t
  | succ j ih => simp only [sqdd, ih, neg_sq]

theorem sqdd_eq (j : ℕ) (t : ℝ) : sqdd Φ θ j t = sqdd Φ θ j (θ j) + sqdd Φ θ (j + 1) t * (t ^ 2 - θ j ^ 2) := by
  by_cases e : t ^ 2 = θ j ^ 2
  --> e : t ^ 2 = θ j ^ 2
  · rcases sq_eq_sq_iff_eq_or_eq_neg.1 e with rfl | rfl <;> simp [h.sqdd_neg]
  --> e : ¬t ^ 2 = θ j ^ 2
  · rw [sqdd, div_mul_cancel₀ _ (sub_ne_zero.2 e)]; /-> ⊢ sqdd Φ θ j t = sqdd Φ θ j (θ j) + (sqdd Φ θ j t - sqdd Φ θ j (θ j)) -/ ring

theorem enclose (hij : i ≤ j) (hj : j < m + 2) : |sqdd Φ θ i (θ j) - mid i j| ≤ rad i j := by
  induction i generalizing j with
  --> hij : 0 ≤ j  ⊢ |sqdd Φ θ 0 (θ j) - mid 0 j| ≤ rad 0 j
  | zero => exact h.base j hj
  | succ i ih =>
    --> ih : ∀ {j : ℕ}, i ≤ j → j < m + 2 → |sqdd Φ θ i (θ j) - mid i j| ≤ rad i j;  hij : i + 1 ≤ j
    --> ⊢ |sqdd Φ θ (i + 1) (θ j) - mid (i + 1) j| ≤ rad (i + 1) j
    have p := sub_pos.2 (h.lt j hj i hij)
    --> p : 0 < θ j ^ 2 - θ i ^ 2
    rw [sqdd, h.mid_succ i j hij, h.rad_succ i j hij, ← sub_div, abs_div, abs_of_pos p, sub_sub_sub_comm]
    --> ⊢ |sqdd Φ θ i (θ j) - mid i j - (sqdd Φ θ i (θ i) - mid i i)| / (θ j ^ 2 - θ i ^ 2) ≤ (rad i j + rad i i) / (θ j ^ 2 - θ i ^ 2)
    exact div_le_div_of_nonneg_right ((abs_sub _ _).trans (add_le_add (ih (by omega) hj) (ih le_rfl (by omega)))) p.le

theorem bd_sqdd (hj : j < m + 2) (l : List ℝ) (hl : l.Nodup) (hτ : ∀ t ∈ l, |t| ≤ τ)
    (hθ : ∀ i ≤ j, ∀ t ∈ l, t ^ 2 ≠ θ i ^ 2) : Bd r l (fun t => (r ^ 2) ^ j * r * t * sqdd Φ θ (j + 1) t) B := by
  induction j generalizing l with
  | zero =>
    --> hj : 0 < m + 2;  hθ : ∀ i ≤ 0, ∀ t ∈ l, t ^ 2 ≠ θ i ^ 2
    --> ⊢ Bd r l (fun t => (r ^ 2) ^ 0 * r * t * sqdd Φ θ (0 + 1) t) B
    refine (h.bd (θ 0 :: l) (hl.cons fun e => hθ 0 le_rfl _ e rfl) (List.forall_mem_cons.2 ⟨h.le 0 hj, hτ⟩)).2.conv
      (fun t _ => ?_) (by simp)
    --> t : ℝ;  x✝ : t ∈ l  ⊢ (r ^ 2) ^ 0 * r * t * sqdd Φ θ (0 + 1) t = dd r (θ 0) Φ t
    simp only [dd, sqdd, h.zero]; /-> ⊢ (r ^ 2) ^ 0 * r * t * ((Φ t - Φ 0) / (t ^ 2 - 0 ^ 2)) = r / (t - 0) * (Φ t - Φ 0) -/ grind
  | succ j ih =>
    --> ih : j < m + 2 → ∀ (l : List ℝ), l.Nodup → (∀ t ∈ l, |t| ≤ τ) → (∀ i ≤ j, ∀ t ∈ l, t ^ 2 ≠ θ i ^ 2) → Bd r l (fun t => (r ^ 2) ^ j * r * t * sqdd Φ θ (j + 1) t) B
    --> hj : j + 1 < m + 2;  hθ : ∀ i ≤ j + 1, ∀ t ∈ l, t ^ 2 ≠ θ i ^ 2
    --> ⊢ Bd r l (fun t => (r ^ 2) ^ (j + 1) * r * t * sqdd Φ θ (j + 1 + 1) t) B
    have ne i (hi : i ≤ j) := (h.lt _ hj i (by omega)).ne'
    --> ne : ∀ i ≤ j, θ (j + 1) ^ 2 ≠ θ i ^ 2
    have a0 : θ (j + 1) ≠ 0 := by simpa [h.zero] using ne 0 (by omega)
    have a1 : θ (j + 1) ∉ l := fun e => hθ _ le_rfl _ e rfl
    have a2 : -θ (j + 1) ∉ l := fun e => hθ _ le_rfl _ e (neg_sq _)
    refine (ih (by omega) (θ (j + 1) :: -θ (j + 1) :: l) (by simp [hl, a0, a1, a2, self_eq_neg])
      (by simpa [h.le _ hj] using hτ) (fun i hi => by simpa [ne i hi] using hθ i (by omega))).2.2.conv (fun t ht => ?_)
      ((sub_le_self _ (abs_nonneg _)).trans (sub_le_self _ (abs_nonneg _)))
    --> t : ℝ;  ht : t ∈ l
    --> ⊢ … = dd r (-θ (j + 1)) (dd r (θ (j + 1)) fun t => (r ^ 2) ^ j * r * t * sqdd Φ θ (j + 1) t) t
    have b1 : t - θ (j + 1) ≠ 0 := sub_ne_zero.2 fun e => a1 (e ▸ ht)
    have b2 : t + θ (j + 1) ≠ 0 := fun e => a2 (eq_neg_of_add_eq_zero_left e ▸ ht)
    rw [sqdd, sq_sub_sq]; simp only [dd, h.sqdd_neg, sub_neg_eq_add]; field_simp; /-> ⊢ r * (r ^ 2) ^ (j + 1) * t * (sqdd Φ θ (j + 1) t - sqdd Φ θ (j + 1) (θ (j + 1))) = r ^ 3 * (r ^ 2) ^ j * (t * sqdd Φ θ (j + 1) t - sqdd Φ θ (j + 1) (θ (j + 1)) * θ (j + 1) - sqdd Φ θ (j + 1) (θ (j + 1)) * (t - θ (j + 1))) -/ ring

theorem sqdd_le (ht : |t| ≤ τ) (hθ : ∀ i < m + 2, t ^ 2 ≠ θ i ^ 2) : |sqdd Φ θ (m + 2) t| ≤ B / (r ^ 2) ^ (m + 2) := by
  have t0 : t ≠ 0 := by simpa [h.zero] using hθ 0 (by omega)
  have p : 0 < (r ^ 2) ^ (m + 2) := by have := h.r_pos; /-> this : 0 < r -/ positivity
  have := (h.bd_sqdd (j := m + 1) (by omega) [t, -t] (by simp [t0, self_eq_neg]) (by simpa)
    (fun i hi => by simpa using hθ i (by omega))).2.abs_le (-t) (by simp)
  --> this : |dd r t (fun t => (r ^ 2) ^ (m + 1) * r * t * sqdd Φ θ (m + 1 + 1) t) (-t)| ≤ B - |(fun t => (r ^ 2) ^ (m + 1) * r * t * sqdd Φ θ (m + 1 + 1) t) t|
  rw [le_div_iff₀ p, ← abs_of_pos p, ← abs_mul]
  --> ⊢ |sqdd Φ θ (m + 2) t * (r ^ 2) ^ (m + 2)| ≤ B
  refine le_trans (le_of_eq (congrArg _ ?_)) (this.trans (sub_le_self _ (abs_nonneg _)))
  --> ⊢ … = dd r t (fun t => (r ^ 2) ^ (m + 1) * r * t * sqdd Φ θ (m + 1 + 1) t) (-t)
  simp only [dd, h.sqdd_neg]; field_simp; /-> ⊢ sqdd Φ θ (m + 2) t * (r ^ 2) ^ (m + 2) = sqdd Φ θ (m + 2) t * r ^ 2 * (r ^ 2) ^ (m + 1) -/ ring

theorem prod_le (ht : |t| ≤ τ) (hj : j < m + 2) : |∏ i ∈ range (j + 1), (t ^ 2 - θ i ^ 2)| ≤ t ^ 2 * (τ ^ 2) ^ j := by
  induction j with
  --> hj : 0 < m + 2  ⊢ |∏ i ∈ range (0 + 1), (t ^ 2 - θ i ^ 2)| ≤ t ^ 2 * (τ ^ 2) ^ 0
  | zero => simp [h.zero]
  | succ j ih =>
    --> ih : j < m + 2 → |∏ i ∈ range (j + 1), (t ^ 2 - θ i ^ 2)| ≤ t ^ 2 * (τ ^ 2) ^ j;  hj : j + 1 < m + 2
    --> ⊢ |∏ i ∈ range (j + 1 + 1), (t ^ 2 - θ i ^ 2)| ≤ t ^ 2 * (τ ^ 2) ^ (j + 1)
    have sq {u : ℝ} (hu : |u| ≤ τ) : u ^ 2 ≤ τ ^ 2 := sq_le_sq.2 (hu.trans (le_abs_self _))
    rw [prod_range_succ, abs_mul, pow_succ _ j, ← mul_assoc]
    --> ⊢ |∏ x ∈ range (j + 1), (t ^ 2 - θ x ^ 2)| * |t ^ 2 - θ (j + 1) ^ 2| ≤ t ^ 2 * (τ ^ 2) ^ j * τ ^ 2
    exact mul_le_mul (ih (by omega)) (abs_sub_le_of_nonneg_of_le (sq_nonneg _) (sq ht) (sq_nonneg _) (sq (h.le _ hj)))
      (abs_nonneg _) (by positivity)

theorem lower (ht : |t| ≤ τ) : mid 0 0 - rad 0 0 + t ^ 2 * (mid 1 1 - rad 1 1 -
    ∑ j ∈ range m, (|mid (j + 2) (j + 2)| + rad (j + 2) (j + 2)) * (τ ^ 2) ^ (j + 1) -
      B / (r ^ 2) ^ (m + 2) * (τ ^ 2) ^ (m + 1)) ≤ Φ t := by
  have term {x b : ℝ} {j} (hx : |x| ≤ b) (hj : j ≤ m) :
      -(b * (t ^ 2 * (τ ^ 2) ^ (j + 1))) ≤ x * ∏ i ∈ range (j + 2), (t ^ 2 - θ i ^ 2) :=
    neg_le_of_abs_le (norm_mul_le_of_le (a₁ := x) hx (h.prod_le ht (by omega)))
  have key k (hk : k ≤ m) : mid 0 0 - rad 0 0 + t ^ 2 * (mid 1 1 - rad 1 1 -
      ∑ j ∈ range k, (|mid (j + 2) (j + 2)| + rad (j + 2) (j + 2)) * (τ ^ 2) ^ (j + 1)) +
        sqdd Φ θ (k + 2) t * ∏ i ∈ range (k + 2), (t ^ 2 - θ i ^ 2) ≤ sqdd Φ θ 0 t := by
    induction k with
    | zero =>
      --> hk : 0 ≤ m
      --> ⊢ mid 0 0 - rad 0 0 + t ^ 2 * (mid 1 1 - rad 1 1 - ∑ j ∈ range 0, …) + sqdd Φ θ (0 + 2) t * ∏ i ∈ range (0 + 2), (t ^ 2 - θ i ^ 2) ≤ sqdd Φ θ 0 t
      have a := neg_le_of_abs_le (h.enclose (le_refl 0) (by omega))
      --> a : -rad 0 0 ≤ sqdd Φ θ 0 (θ 0) - mid 0 0
      have b := mul_le_mul_of_nonneg_left (neg_le_of_abs_le (h.enclose (le_refl 1) (by omega))) (sq_nonneg t)
      --> b : t ^ 2 * -rad 1 1 ≤ t ^ 2 * (sqdd Φ θ 1 (θ 1) - mid 1 1)
      rw [h.sqdd_eq 0 t, h.sqdd_eq 1 t]
      --> ⊢ … ≤ sqdd Φ θ 0 (θ 0) + (sqdd Φ θ 1 (θ 1) + sqdd Φ θ (1 + 1) t * (t ^ 2 - θ 1 ^ 2)) * (t ^ 2 - θ 0 ^ 2)
      simp only [sum_range_zero, prod_range_succ, prod_range_zero, h.zero] at a ⊢
      --> a : -rad 0 0 ≤ sqdd Φ θ 0 0 - mid 0 0
      --> ⊢ mid 0 0 - rad 0 0 + t ^ 2 * (mid 1 1 - rad 1 1 - 0) + sqdd Φ θ (0 + 2) t * (1 * (t ^ 2 - 0 ^ 2) * (t ^ 2 - θ 1 ^ 2)) ≤ sqdd Φ θ 0 0 + … * (t ^ 2 - 0 ^ 2)
      linarith
    | succ k ih =>
      --> ih : k ≤ m → mid 0 0 - rad 0 0 + t ^ 2 * (mid 1 1 - rad 1 1 - ∑ j ∈ range k, (|mid (j + 2) (j + 2)| + rad (j + 2) (j + 2)) * (τ ^ 2) ^ (j + 1)) + sqdd Φ θ (k + 2) t * ∏ i ∈ range (k + 2), (t ^ 2 - θ i ^ 2) ≤ sqdd Φ θ 0 t
      --> hk : k + 1 ≤ m
      --> ⊢ mid 0 0 - rad 0 0 + t ^ 2 * (mid 1 1 - rad 1 1 - ∑ j ∈ range (k + 1), …) + sqdd Φ θ (k + 1 + 2) t * ∏ i ∈ range (k + 1 + 2), (t ^ 2 - θ i ^ 2) ≤ sqdd Φ θ 0 t
      have a := (abs_sub_abs_le_abs_sub _ _).trans (h.enclose (le_refl (k + 2)) (by omega))
      --> a : |sqdd Φ θ (k + 2) (θ (k + 2))| - |mid (k + 2) (k + 2)| ≤ rad (k + 2) (k + 2)
      have b := term (sub_le_iff_le_add'.1 a) (by omega : k ≤ m)
      --> b : -((|mid (k + 2) (k + 2)| + rad (k + 2) (k + 2)) * (t ^ 2 * (τ ^ 2) ^ (k + 1))) ≤ sqdd Φ θ (k + 2) (θ (k + 2)) * ∏ i ∈ range (k + 2), (t ^ 2 - θ i ^ 2)
      have c := ih (by omega)
      --> c : mid 0 0 - rad 0 0 + t ^ 2 * (mid 1 1 - rad 1 1 - ∑ j ∈ range k, (|mid (j + 2) (j + 2)| + rad (j + 2) (j + 2)) * (τ ^ 2) ^ (j + 1)) + sqdd Φ θ (k + 2) t * ∏ i ∈ range (k + 2), (t ^ 2 - θ i ^ 2) ≤ sqdd Φ θ 0 t
      rw [h.sqdd_eq (k + 2) t] at c
      --> c : … + (sqdd Φ θ (k + 2) (θ (k + 2)) + sqdd Φ θ (k + 2 + 1) t * (t ^ 2 - θ (k + 2) ^ 2)) * … ≤ sqdd Φ θ 0 t
      rw [sum_range_succ, prod_range_succ]
      --> ⊢ mid 0 0 - rad 0 0 + t ^ 2 * (mid 1 1 - rad 1 1 - (∑ x ∈ range k, (|mid (x + 2) (x + 2)| + rad (x + 2) (x + 2)) * (τ ^ 2) ^ (x + 1) + (|mid (k + 2) (k + 2)| + rad (k + 2) (k + 2)) * (τ ^ 2) ^ (k + 1))) + sqdd Φ θ (k + 1 + 2) t * ((∏ x ∈ range (k + 2), (t ^ 2 - θ x ^ 2)) * (t ^ 2 - θ (k + 2) ^ 2)) ≤ sqdd Φ θ 0 t
      linarith
  have c : _ ≤ Φ t := key m le_rfl
  --> c : mid 0 0 - rad 0 0 + t ^ 2 * (mid 1 1 - rad 1 1 - ∑ j ∈ range m, (|mid (j + 2) (j + 2)| + rad (j + 2) (j + 2)) * (τ ^ 2) ^ (j + 1)) + sqdd Φ θ (m + 2) t * ∏ i ∈ range (m + 2), (t ^ 2 - θ i ^ 2) ≤ Φ t
  by_cases e : ∏ i ∈ range (m + 2), (t ^ 2 - θ i ^ 2) = 0
  --> e : ∏ i ∈ range (m + 2), (t ^ 2 - θ i ^ 2) = 0
  · have : 0 ≤ B := h.bd [] (by simp) (by simp)
    have : 0 ≤ t ^ 2 * (B / (r ^ 2) ^ (m + 2) * (τ ^ 2) ^ (m + 1)) := by positivity
    rw [e] at c; /-> c : … + sqdd Φ θ (m + 2) t * 0 ≤ Φ t -/ linarith
  --> e : ¬∏ i ∈ range (m + 2), (t ^ 2 - θ i ^ 2) = 0
  · linarith [term (h.sqdd_le ht fun i hi => sub_ne_zero.1 (prod_ne_zero_iff.1 e i (mem_range.2 hi))) le_rfl]

end Nodes

end W.Gl

end

section -- Final.L.Gl.Fam




/-! Lower bounds for `val - K * res2`, and the value of `pin`, along the lines through Ev's references. -/

namespace W.Gl

open Numerics

noncomputable section

variable {e m i : ℕ} {K t a b : ℝ}

theorem of_ite {p : Prop} {_ : Decidable p} (h : (if p then 1 else 0 : ℕ) = 1) : p := by simpa using h

def famRef (e : ℕ) (t : ℝ) : Ref :=
  line (ev_n (ev_base e)) (ev_T (ev_base e)) (ev_T (ev_dir e)) (ev_deg (ev_base e)) (ev_c (ev_base e)) (ev_c (ev_dir e))
    (ev_yL (ev_base e)) (ev_yR (ev_base e)) t

theorem mu_eq (h : a < b) (k : ℕ) : gl_pinOn.mu a b k = pinMom a b k := by
  induction k using Nat.strong_induction_on with | _ k ih => ?_
  --> ih : ∀ m < k, gl_pinOn.mu a b m = pinMom a b m
  rw [gl_pinOn.mu]
  --> ⊢ (if k = 0 then gl_mass else (64 * ↑(k - 1) / (b - a) * gl_pinOn.mu a b (k - 1 - 1) - (a + b) * gl_pinOn.mu a b (k - 1) - 32 * (gl_p1 * ((2 * (11 / 4) - a - b) / (b - a)) ^ (k - 1) - gl_p0 * ((2 * (1 / 4) - a - b) / (b - a)) ^ (k - 1))) / (b - a)) = pinMom a b k
  rcases k with _ | k
  --> ih : ∀ m < 0, gl_pinOn.mu a b m = pinMom a b m
  --> ⊢ (if 0 = 0 then gl_mass else (64 * ↑(0 - 1) / (b - a) * gl_pinOn.mu a b (0 - 1 - 1) - (a + b) * gl_pinOn.mu a b (0 - 1) - 32 * (gl_p1 * ((2 * (11 / 4) - a - b) / (b - a)) ^ (0 - 1) - gl_p0 * ((2 * (1 / 4) - a - b) / (b - a)) ^ (0 - 1))) / (b - a)) = pinMom a b 0
  · rw [pinMom_zero, gtail_eq_erf, gtail_eq_erf]; rfl
  --> ih : ∀ m < k + 1, gl_pinOn.mu a b m = pinMom a b m
  --> ⊢ (if k + 1 = 0 then gl_mass else (64 * ↑(k + 1 - 1) / (b - a) * gl_pinOn.mu a b (k + 1 - 1 - 1) - (a + b) * gl_pinOn.mu a b (k + 1 - 1) - 32 * (gl_p1 * ((2 * (11 / 4) - a - b) / (b - a)) ^ (k + 1 - 1) - gl_p0 * ((2 * (1 / 4) - a - b) / (b - a)) ^ (k + 1 - 1))) / (b - a)) = pinMom a b (k + 1)
  · rw [if_neg (by omega), ih _ (by omega), ih _ (by omega), pinMom_succ h]; /-> ⊢ (64 * ↑(k + 1 - 1) / (b - a) * pinMom a b (k + 1 - 1 - 1) - (a + b) * pinMom a b (k + 1 - 1) - …) / (b - a) = (64 * ↑k / (b - a) * pinMom a b (k - 1) - (a + b) * pinMom a b k - 32 * (pX (11 / 4) * ((2 * (11 / 4) - a - b) / (b - a)) ^ k - pX (1 / 4) * ((2 * (1 / 4) - a - b) / (b - a)) ^ k)) / (b - a) -/ rfl

theorem pin_famRef (h : gl_T e t i < gl_T e t (i + 1)) : pin ((famRef e t).F i) = gl_pin e t i := by
  simp only [gl_pin, gl_pinOn, mu_eq h]; /-> ⊢ pin ((famRef e t).F i) = ∑ x ∈ Finset.range (ev_deg (ev_base e) i), gl_c e t i x * pinMom (gl_T e t i) (gl_T e t (i + 1)) x -/ exact pin_polyRef

def net (K : ℝ) (R : Ref) : ℝ := R.val - K * R.res2

theorem net_node (H : Ev.Hyp) (he : e < ev_count) : |net K (famRef e (ev_theta e)) - gl_mid K e| ≤ gl_rad K e := by
  obtain ⟨a, b⟩ := Ev.sound H he
  --> a : |(Ev.ref e).val - ev_val e| ≤ ev_valErr e;  b : |(Ev.ref e).res2 - ev_res2 e| ≤ ev_res2Err e
  rw [net, gl_mid, sub_sub_sub_comm, ← mul_sub]
  --> ⊢ |(famRef e (ev_theta e)).val - ev_val e - K * ((famRef e (ev_theta e)).res2 - ev_res2 e)| ≤ gl_rad K e
  exact (abs_sub _ _).trans (add_le_add a ((abs_mul _ _).trans_le (mul_le_mul_of_nonneg_left b (abs_nonneg K))))

theorem net_fam (H : Ev.Hyp) (h : gl_okFam e m = 1) (ht : |t| ≤ ev_theta (e + (m + 1))) :
    gl_mid K e - gl_rad K e + t ^ 2 * gl_curv K e m ≤ net K (famRef e t) := by
  obtain ⟨hl, he, h0, hρ, same, le, lt⟩ := of_ite h
  --> hl : gl_okLine (ev_base e) (ev_dir e) (gl_rho e) (gl_delta e) = 1;  he : e + (m + 1) < ev_count
  --> h0 : ev_theta e = 0;  hρ : ev_theta (e + (m + 1)) < gl_rho e
  --> same : ∀ j < m + 2, ev_base (e + j) = ev_base e ∧ ev_dir (e + j) = ev_dir e
  --> le : ∀ j < m + 2, |ev_theta (e + j)| ≤ ev_theta (e + (m + 1))
  --> lt : ∀ j < m + 2, ∀ i < j, ev_theta (e + i) ^ 2 < ev_theta (e + j) ^ 2
  obtain ⟨hy, h1, h2, h3, h4, h5, hT, hc, sT, sc⟩ := of_ite hl
  --> hy : ev_yL (ev_base e) = -ev_yR (ev_base e);  h1 : ev_yR (ev_base e) ≤ 200;  h2 : gl_delta e ≤ 1 / 100
  --> h3 : ev_yR (ev_base e) * gl_delta e ≤ 1 / 4;  h4 : 0 < ev_n (ev_base e);  h5 : ev_n (ev_base e) ≤ 30
  --> hT : ∀ i < ev_n (ev_base e) + 1, |ev_T (ev_base e) i| ≤ ev_yR (ev_base e) ∧ gl_rho e * |ev_T (ev_dir e) i| ≤ gl_delta e
  --> hc : ∀ i < ev_n (ev_base e), ev_T (ev_base e) i + 2 ≤ ev_T (ev_base e) (i + 1) ∧ ∑ k ∈ Finset.range (ev_deg (ev_base e) i), |ev_c (ev_base e) i k| ≤ ev_yR (ev_base e) ∧ gl_rho e * ∑ k ∈ Finset.range (ev_deg (ev_base e) i), |ev_c (ev_dir e) i k| ≤ gl_delta e
  --> sT : ∀ i < ev_n (ev_base e) + 1, ev_T (ev_base e) i = -ev_T (ev_base e) (ev_n (ev_base e) - i) ∧ ev_T (ev_dir e) i = ev_T (ev_dir e) (ev_n (ev_base e) - i)
  --> sc : ∀ i < ev_n (ev_base e), ev_deg (ev_base e) i = ev_deg (ev_base e) (ev_n (ev_base e) - 1 - i) ∧ ∀ k < ev_deg (ev_base e) i, ev_c (ev_base e) i k = -((-1) ^ k * ev_c (ev_base e) (ev_n (ev_base e) - 1 - i) k) ∧ ev_c (ev_dir e) i k = (-1) ^ k * ev_c (ev_dir e) (ev_n (ev_base e) - 1 - i) k
  have mid j : gl_curv.mid K e 0 j = gl_mid K (e + j) := by rw [gl_curv.mid, if_pos rfl]
  have rad j : gl_curv.rad K e 0 j = gl_rad K (e + j) := by rw [gl_curv.rad, if_pos rfl]
  have N : Nodes (fun t => net K (famRef e t)) (fun j => ev_theta (e + j)) (gl_rho e - ev_theta (e + (m + 1)))
      (ev_theta (e + (m + 1))) (10000000000000 + |K| * 1000000000000000000000000000) m (gl_curv.mid K e) (gl_curv.rad K e) := by
    refine ⟨sub_pos.2 hρ, fun t => ?_, fun l hl hτ => ?_, h0, le, lt, fun j hj => ?_, fun i j h => ?_, fun i j h => ?_⟩
    --> ht : |t✝| ≤ ev_theta (e + (m + 1))  ⊢ net K (famRef e (-t)) = net K (famRef e t)
    · simp only [net, famRef, line_even hy sT sc t]
    --> l : List ℝ;  hl : l.Nodup;  hτ : ∀ t ∈ l, |t| ≤ ev_theta (e + (m + 1))
    --> ⊢ Bd (gl_rho e - ev_theta (e + (m + 1))) l (fun t => net K (famRef e t)) …
    · have v := Bd.var hl (sub_pos.2 hρ).le ((abs_nonneg _).trans ht) hτ
      --> v : Bd (gl_rho e - ev_theta (e + (m + 1))) l (fun t => t) (gl_rho e - ev_theta (e + (m + 1)) + ev_theta (e + (m + 1)))
      have S := line_smooth (v.mono (sub_add_cancel _ _).le) hy h1 h2 h3 h4 h5 hT hc
      --> S : Smooth (gl_rho e - ev_theta (e + (m + 1))) l (ev_yR (ev_base e)) (gl_delta e) (ev_n (ev_base e)) (line (ev_n (ev_base e)) (ev_T (ev_base e)) (ev_T (ev_dir e)) (ev_deg (ev_base e)) (ev_c (ev_base e)) (ev_c (ev_dir e)) (ev_yL (ev_base e)) (ev_yR (ev_base e)))
      exact (S.bd_val.sub ((Bd.const K).mul S.bd_res2)).mono (by norm_num)
    --> j : ℕ;  hj : j < m + 2
    --> ⊢ |net K (famRef e (ev_theta (e + j))) - gl_curv.mid K e 0 j| ≤ gl_curv.rad K e 0 j
    · simpa only [mid, rad, famRef, same j hj] using net_node (K := K) H (by omega : e + j < ev_count)
    --> i j : ℕ;  h : i < j
    --> ⊢ gl_curv.mid K e (i + 1) j = (gl_curv.mid K e i j - gl_curv.mid K e i i) / (ev_theta (e + j) ^ 2 - ev_theta (e + i) ^ 2)
    · rw [gl_curv.mid, if_neg (by omega), if_pos (by omega)]; /-> ⊢ (gl_curv.mid K e (i + 1 - 1) j - gl_curv.mid K e (i + 1 - 1) (i + 1 - 1)) / (ev_theta (e + j) ^ 2 - ev_theta (e + (i + 1 - 1)) ^ 2) = … -/ rfl
    --> i j : ℕ;  h : i < j
    --> ⊢ gl_curv.rad K e (i + 1) j = (gl_curv.rad K e i j + gl_curv.rad K e i i) / (ev_theta (e + j) ^ 2 - ev_theta (e + i) ^ 2)
    · rw [gl_curv.rad, if_neg (by omega), if_pos (by omega)]; /-> ⊢ (gl_curv.rad K e (i + 1 - 1) j + gl_curv.rad K e (i + 1 - 1) (i + 1 - 1)) / (ev_theta (e + j) ^ 2 - ev_theta (e + (i + 1 - 1)) ^ 2) = … -/ rfl
  have := N.lower ht
  --> this : gl_curv.mid K e 0 0 - gl_curv.rad K e 0 0 + t ^ 2 * (gl_curv.mid K e 1 1 - gl_curv.rad K e 1 1 - ∑ j ∈ Finset.range m, (|gl_curv.mid K e (j + 2) (j + 2)| + gl_curv.rad K e (j + 2) (j + 2)) * (ev_theta (e + (m + 1)) ^ 2) ^ (j + 1) - (10000000000000 + |K| * 1000000000000000000000000000) / ((gl_rho e - ev_theta (e + (m + 1))) ^ 2) ^ (m + 2) * (ev_theta (e + (m + 1)) ^ 2) ^ (m + 1)) ≤ net K (famRef e t)
  rwa [mid, rad] at this

end

end W.Gl

end

section -- Gl.Tube



/-! Checks which put every reference near a given one in Rb's reference tube, and what follows. -/

namespace W.Gl

open Finset

noncomputable section

variable {a b a' b' x x' s δ : ℝ} {d : ℕ}

/-- The normalised coordinate of the point of `[a, b]` nearest to `x`. -/
def coord (a b x : ℝ) : ℝ := max (-1) (min 1 ((2 * x - a - b) / (b - a)))

theorem coord_mem : coord a b x ∈ Set.Icc (-1) 1 := ⟨le_max_left _ _, max_le (by norm_num) (min_le_left _ _)⟩

theorem coord_eq (h : a < b) : (2 * max a (min b x) - a - b) / (b - a) = coord a b x := by
  have p := sub_pos.2 h
  --> p : 0 < b - a
  have m : Monotone fun x => (2 * x - a - b) / (b - a) := fun _ _ _ => by beta_reduce; /-> x✝ : x✝² ≤ x✝¹  ⊢ (2 * x✝² - a - b) / (b - a) ≤ (2 * x✝¹ - a - b) / (b - a) -/ gcongr
  rw [m.map_max, m.map_min, coord]; congr 1; swap; congr 1
  --> ⊢ (2 * b - a - b) / (b - a) = 1
  all_goals rw [div_eq_iff p.ne']; ring

theorem coord_le (h : a < b) (h' : a' < b') (ha : x - a ≤ x' - a') (hb : b' - x' ≤ b - x) : coord a b x ≤ coord a' b' x' := by
  rw [← sub_pos] at h h'
  --> h : 0 < b - a;  h' : 0 < b' - a'
  refine max_le (le_max_left _ _) ?_
  --> ⊢ min 1 ((2 * x - a - b) / (b - a)) ≤ coord a' b' x'
  rcases le_total x a with u | u
  --> u : x ≤ a
  · exact le_max_of_le_left (min_le_of_right_le (by rw [div_le_iff₀ h]; /-> ⊢ 2 * x - a - b ≤ -1 * (b - a) -/ linarith))
  --> u : a ≤ x
  refine le_max_of_le_right (le_min (min_le_left _ _) ?_)
  --> ⊢ min 1 ((2 * x - a - b) / (b - a)) ≤ (2 * x' - a' - b') / (b' - a')
  rcases le_total b' x' with v | v
  --> v : b' ≤ x'
  · exact min_le_of_left_le (by rw [le_div_iff₀ h']; /-> ⊢ 1 * (b' - a') ≤ 2 * x' - a' - b' -/ linarith)
  --> v : x' ≤ b'
  · exact min_le_of_right_le (by rw [div_le_div_iff₀ h h']; /-> ⊢ (2 * x - a - b) * (b' - a') ≤ (2 * x' - a' - b') * (b - a) -/ linarith [mul_le_mul ha hb (by linarith) (by linarith)])

theorem poly_pad {N : ℕ} (h : d ≤ N) (c : ℕ → ℝ) (s : ℝ) :
    ∑ k ∈ range N, (if k < d then c k else 0) * s ^ k = ∑ k ∈ range d, c k * s ^ k := by
  obtain ⟨m, rfl⟩ := Nat.exists_eq_add_of_le h
  --> m : ℕ;  h : d ≤ d + m
  --> ⊢ ∑ k ∈ range (d + m), (if k < d then c k else 0) * s ^ k = ∑ k ∈ range d, c k * s ^ k
  simp +contextual [sum_range_add, sum_ite_of_true]

/-- The branch with coefficients `c` on `[a, b]` is close to that with `c'` on `[a', b']`, whose slope is safely in `[0, 1 / 4]`. -/
structure Close (d : ℕ) (c c' : ℕ → ℝ) (a b a' b' δ : ℝ) : Prop where
  left : |a - a'| ≤ δ
  right : |b - b'| ≤ δ
  coef : ∑ k ∈ range d, (k + 1) * |c k - c' k| ≤ δ
  up : δ ≤ ∑ k ∈ range d, if k = 1 then c' k else -(k * |c' k|)
  flat : 8 * ∑ k ∈ range d, k * |c' k| + 10 * δ < b' - a'

namespace Close

variable {c c' : ℕ → ℝ} (h : Close d c c' a b a' b' δ)
include h

theorem width : |b - a - (b' - a')| ≤ 2 * δ := by
  rw [sub_sub_sub_comm, two_mul]; /-> ⊢ |b - b' - (a - a')| ≤ δ + δ -/ exact (abs_sub _ _).trans (add_le_add h.right h.left)

theorem value (hs : s ∈ Set.Icc (-1) 1) : |∑ k ∈ range d, c k * s ^ k - ∑ k ∈ range d, c' k * s ^ k| ≤ δ := by
  simp only [← sum_sub_distrib, ← sub_mul]
  --> ⊢ |∑ x ∈ range d, (c x - c' x) * s ^ x| ≤ δ
  exact (abs_poly_le (abs_le.2 hs) _ _).trans
    ((sum_le_sum fun k _ => le_mul_of_one_le_left (abs_nonneg _) (by simp)).trans h.coef)

theorem slope (hs : s ∈ Set.Icc (-1) 1) :
    0 ≤ ∑ k ∈ range d, c k * (k * s ^ (k - 1)) ∧ 8 * ∑ k ∈ range d, c k * (k * s ^ (k - 1)) < b - a := by
  have t (u : ℝ) (k : ℕ) : -(k * |u|) ≤ u * (k * s ^ (k - 1)) ∧ u * (k * s ^ (k - 1)) ≤ k * |u| := by
    rw [← abs_le, mul_left_comm, abs_mul, abs_mul, abs_pow, Nat.abs_cast]; gcongr
    --> ⊢ |u| * |s| ^ (k - 1) ≤ |u|
    exact mul_le_of_le_one_right (abs_nonneg _) (pow_le_one₀ (abs_nonneg _) (abs_le.2 hs))
  have lo (k : ℕ) (_ : k ∈ range d) :
      (if k = 1 then c' k else -(k * |c' k|)) ≤ c k * (k * s ^ (k - 1)) + (k + 1) * |c k - c' k| := by
    have : (if k = 1 then c' k else -(k * |c' k|)) ≤ c' k * (k * s ^ (k - 1)) := by
      split_ifs with e
      --> e : k = 1  ⊢ c' k ≤ c' k * (↑k * s ^ (k - 1))
      exacts [by simp [e], (t _ k).1]
    linarith [(t (c k - c' k) k).1, abs_nonneg (c k - c' k)]
  have hi (k : ℕ) (_ : k ∈ range d) : c k * (k * s ^ (k - 1)) ≤ k * |c' k| + (k + 1) * |c k - c' k| := by
    linarith [(t (c k - c' k) k).2, (t (c' k) k).2, abs_nonneg (c k - c' k)]
  exact ⟨by linarith [(sum_le_sum lo).trans_eq sum_add_distrib, h.up, h.coef],
    by linarith [(sum_le_sum hi).trans_eq sum_add_distrib, h.flat, h.coef, neg_le_of_abs_le h.width]⟩

theorem lt : a < b := by
  obtain ⟨u, v⟩ := h.slope (s := 0) (by simp)
  --> u : 0 ≤ ∑ k ∈ range d, c k * (↑k * 0 ^ (k - 1))
  --> v : 8 * ∑ k ∈ range d, c k * (↑k * 0 ^ (k - 1)) < b - a
  linarith

theorem lt' : a' < b' := by
  have : 0 ≤ ∑ k ∈ range d, k * |c' k| := by positivity
  linarith [h.flat, (abs_nonneg _).trans h.left]

omit h in theorem deriv (s : ℝ) :
    HasDerivAt (fun s => ∑ k ∈ range d, c k * s ^ k) (∑ k ∈ range d, c k * (k * s ^ (k - 1))) s :=
  .fun_sum fun k _ => (hasDerivAt_pow k s).const_mul _

theorem mono : MonotoneOn (fun s => ∑ k ∈ range d, c k * s ^ k) (Set.Icc (-1) 1) :=
  monotoneOn_of_hasDerivWithinAt_nonneg (convex_Icc _ _) (by fun_prop) (fun s _ => (deriv s).hasDerivWithinAt)
    fun _ hs => (h.slope (interior_subset hs)).1

theorem mem (hx : x ∈ Set.Icc a b) : (2 * x - a - b) / (b - a) ∈ Set.Icc (-1) 1 := by
  simpa only [← coord_eq h.lt, min_eq_right hx.2, max_eq_right hx.1] using coord_mem (a := a) (b := b) (x := x)

theorem exists_slope : ∃ F' : ℝ → ℝ, Continuous F' ∧
    (∀ x, HasDerivAt (fun x => ∑ k ∈ range d, c k * ((2 * x - a - b) / (b - a)) ^ k) (F' x) x) ∧
      ∀ x ∈ Set.Icc a b, |F' x| ≤ 1 / 4 := by
  have p := sub_pos.2 h.lt
  --> p : 0 < b - a
  refine ⟨_, ?_, fun x => (deriv _).comp x ((((hasDerivAt_const_mul 2).sub_const a).sub_const b).div_const (b - a)), fun x hx => ?_⟩
  --> ⊢ Continuous fun x => (∑ k ∈ range d, c k * (↑k * ((2 * x - a - b) / (b - a)) ^ (k - 1))) * (2 / (b - a))
  · fun_prop
  --> x : ℝ;  hx : x ∈ Set.Icc a b
  --> ⊢ |(∑ k ∈ range d, c k * (↑k * ((2 * x - a - b) / (b - a)) ^ (k - 1))) * (2 / (b - a))| ≤ 1 / 4
  obtain ⟨u, v⟩ := h.slope (h.mem hx)
  --> u : 0 ≤ ∑ k ∈ range d, c k * (↑k * ((2 * x - a - b) / (b - a)) ^ (k - 1))
  --> v : 8 * ∑ k ∈ range d, c k * (↑k * ((2 * x - a - b) / (b - a)) ^ (k - 1)) < b - a
  rw [abs_of_nonneg (mul_nonneg u (by positivity)), mul_div, div_le_iff₀ p]; /-> ⊢ (∑ k ∈ range d, c k * (↑k * ((2 * x - a - b) / (b - a)) ^ (k - 1))) * 2 ≤ 1 / 4 * (b - a) -/ linarith

theorem shape (hx : x ∈ Set.Icc a b) (o : ℝ) (P : ℕ → ℝ) :
    |∑ k ∈ range d, c k * ((2 * x - a - b) / (b - a)) ^ k - o - ∑ k ∈ range 16, P k * ((2 * x - a - b) / (b - a)) ^ k| ≤
      δ + ∑ k ∈ range (d + 16), |(if k < d then c' k else 0) - (if k < 1 then o else 0) - (if k < 16 then P k else 0)| := by
  refine le_trans (le_of_eq (congrArg _ ?_))
    ((abs_add_le _ _).trans (add_le_add (h.value (h.mem hx)) (abs_poly_le (abs_le.2 (h.mem hx)) _ _)))
  --> ⊢ … = ∑ k ∈ range d, c k * ((2 * x - a - b) / (b - a)) ^ k - ∑ k ∈ range d, c' k * ((2 * x - a - b) / (b - a)) ^ k + ∑ k ∈ range (d + 16), (… - if k < 16 then P k else 0) * ((2 * x - a - b) / (b - a)) ^ k
  simp (disch := omega) only [sub_mul, sum_sub_distrib, poly_pad, sum_range_one]; /-> ⊢ … = … + (∑ k ∈ range d, c' k * ((2 * x - a - b) / (b - a)) ^ k - o * ((2 * x - a - b) / (b - a)) ^ 0 - ∑ k ∈ range 16, P k * ((2 * x - a - b) / (b - a)) ^ k) -/ ring

theorem upper (hx : x ≤ x') : ∑ k ∈ range d, c k * ((2 * max a (min b x) - a - b) / (b - a)) ^ k ≤
    ∑ k ∈ range d, c' k * coord a' b' (x' + δ) ^ k + δ := by
  rw [coord_eq h.lt]
  --> ⊢ ∑ k ∈ range d, c k * coord a b x ^ k ≤ ∑ k ∈ range d, c' k * coord a' b' (x' + δ) ^ k + δ
  exact (h.mono coord_mem coord_mem (coord_le h.lt h.lt' (by linarith [neg_le_of_abs_le h.left])
    (by linarith [neg_le_of_abs_le h.right]))).trans (sub_le_iff_le_add'.1 (le_of_abs_le (h.value coord_mem)))

theorem lower (hx : x' ≤ x) : ∑ k ∈ range d, c' k * coord a' b' (x' - δ) ^ k - δ ≤
    ∑ k ∈ range d, c k * ((2 * max a (min b x) - a - b) / (b - a)) ^ k := by
  rw [coord_eq h.lt]
  --> ⊢ ∑ k ∈ range d, c' k * coord a' b' (x' - δ) ^ k - δ ≤ ∑ k ∈ range d, c k * coord a b x ^ k
  exact (sub_le_of_abs_sub_le_left (h.value coord_mem)).trans (h.mono coord_mem coord_mem
    (coord_le h.lt' h.lt (by linarith [le_of_abs_le h.left]) (by linarith [le_of_abs_le h.right])))

end Close

theorem tube {I : Rb.Inst} {n : ℕ} {T T' : ℕ → ℝ} {deg : ℕ → ℕ} {c c' : ℕ → ℕ → ℝ} {yL yR : ℝ} (o : ℕ → ℝ)
    (h : ∀ j < I.n, Close (deg j) (c j) (c' j) (T j) (T (j + 1)) (T' j) (T' (j + 1)) δ)
    (hT : ∀ i < I.n + 1, |T i - T' i| ≤ δ)
    (ok : n = I.n ∧ yL = I.yL ∧ yR = I.yR ∧ I.c < I.n ∧ T' I.c + δ ≤ 1 / 4 ∧ 11 / 4 + δ ≤ T' (I.c + 1) ∧
      (∀ i < I.n + 1, δ + |T' i - I.T i| ≤ I.dT i) ∧ (∀ j < I.n, 2 * δ + |T' (j + 1) - T' j - I.len j| ≤ I.dLen j) ∧
      (∀ j < I.n, |o j - I.o j| ≤ I.dO j) ∧ (∀ j < I.n - 1, |o (j + 1) - o j - I.gap j| ≤ I.dGap j) ∧
      ∀ j < I.n, δ + ∑ k ∈ range (deg j + 16),
        |(if k < deg j then c' j k else 0) - (if k < 1 then o j else 0) - (if k < 16 then I.P j k else 0)| ≤ I.eps j) :
    I.Tube (Ev.polyRef n T deg c yL yR) o := by
  obtain ⟨rfl, hL, hR, hc, p0, p1, edge, width, offset, gap, shape⟩ := ok
  --> hL : yL = I.yL;  hR : yR = I.yR;  hc : I.c < I.n;  p0 : T' I.c + δ ≤ 1 / 4
  --> p1 : 11 / 4 + δ ≤ T' (I.c + 1);  edge : ∀ i < I.n + 1, δ + |T' i - I.T i| ≤ I.dT i
  --> width : ∀ j < I.n, 2 * δ + |T' (j + 1) - T' j - I.len j| ≤ I.dLen j
  --> offset : ∀ j < I.n, |o j - I.o j| ≤ I.dO j
  --> gap : ∀ j < I.n - 1, |o (j + 1) - o j - I.gap j| ≤ I.dGap j
  --> shape : ∀ j < I.n, δ + ∑ k ∈ range (deg j + 16), |((if k < deg j then c' j k else 0) - if k < 1 then o j else 0) - if k < 16 then I.P j k else 0| ≤ I.eps j
  --> ⊢ I.Tube (Ev.polyRef I.n T deg c yL yR) o
  exact ⟨⟨Nat.zero_lt_of_lt hc, fun j hj => (h j hj).lt, fun _ _ => continuous_polyRef⟩, rfl, hL, hR,
    fun i hi => (abs_sub_le (T i) (T' i) _).trans (by linarith [hT i (by omega), edge i (by omega)]),
    fun j hj => (abs_sub_le (T (j + 1) - T j) (T' (j + 1) - T' j) _).trans (by linarith [(h j hj).width, width j hj]),
    offset, gap, fun j hj x hx => ((h j hj).shape hx _ _).trans (shape j hj), fun j hj => (h j hj).exists_slope,
    show T _ ≤ _ by linarith [le_of_abs_le (hT I.c (by omega))],
    show _ ≤ T _ by linarith [neg_le_of_abs_le (hT (I.c + 1) (by omega))]⟩

theorem near {I : Rb.Inst} {n : ℕ} {T T' ε t : ℕ → ℝ} {deg : ℕ → ℕ} {c c' : ℕ → ℕ → ℝ} {yL yR : ℝ} {f : ℝ → ℝ}
    (h : ∀ j < I.n, Close (deg j) (c j) (c' j) (T j) (T (j + 1)) (T' j) (T' (j + 1)) δ)
    (hT : ∀ i, |T i - T' i| ≤ ε i) (s0 : I.s 0 = 0) (sn : I.s I.n = 0) (mid : t I.c ≤ 1 / 4 ∧ 11 / 4 ≤ t (I.c + 1))
    (edge : ∀ i < I.n + 1, |t i - T' i| ≤ I.s i - ε i)
    (level : ∀ j < I.n, ∀ x ∈ Set.Ioo (t j) (t (j + 1)), ∃ x0 x1, x0 ≤ x ∧ x ≤ x1 ∧
      ∑ k ∈ range (deg j), c' j k * coord (T' j) (T' (j + 1)) (x1 + δ) ^ k + δ - I.r j ≤ f x ∧
      f x ≤ ∑ k ∈ range (deg j), c' j k * coord (T' j) (T' (j + 1)) (x0 - δ) ^ k - δ + I.r j) :
    I.Near (Ev.polyRef n T deg c yL yR) f t := by
  have e i (hi : i ≤ I.n) : |t i - T i| ≤ I.s i := by
    linarith [abs_sub_le (t i) (T' i) (T i), abs_sub_comm (T' i) (T i), hT i, edge i (by omega)]
  refine ⟨eq_of_abs_sub_nonpos (s0 ▸ e 0 (by omega)), eq_of_abs_sub_nonpos (sn ▸ e _ le_rfl), e, fun j hj x hx => ?_, mid⟩
  --> j : ℕ;  hj : j < I.n;  x : ℝ;  hx : x ∈ Set.Ioo (t j) (t (j + 1))
  --> ⊢ |f x - (Ev.polyRef n T deg c yL yR).F j (max ((Ev.polyRef n T deg c yL yR).T j) (min ((Ev.polyRef n T deg c yL yR).T (j + 1)) x))| ≤ I.r j
  obtain ⟨_, _, x0, x1, u, v⟩ := level j hj x hx
  --> x0 : w✝¹ ≤ x;  x1 : x ≤ w✝
  --> u : ∑ k ∈ range (deg j), c' j k * coord (T' j) (T' (j + 1)) (w✝ + δ) ^ k + δ - I.r j ≤ f x
  --> v : f x ≤ ∑ k ∈ range (deg j), c' j k * coord (T' j) (T' (j + 1)) (w✝¹ - δ) ^ k - δ + I.r j
  simp only [Ev.polyRef]
  --> ⊢ |f x - ∑ k ∈ range (deg j), c j k * ((2 * max (T j) (min (T (j + 1)) x) - T j - T (j + 1)) / (T (j + 1) - T j)) ^ k| ≤ I.r j
  exact abs_le.2 ⟨by linarith [(h j hj).upper x1], by linarith [(h j hj).lower x0]⟩

/-- What Rb's inequality says about a minimiser. -/
theorem pinned {I : Rb.Inst} {R : Ref} {o t : ℕ → ℝ} {f g : ℝ → ℝ} {L low dist : ℝ} (hI : I.Valid) (hR : I.Tube R o)
    (hN : I.Near R f t) (S : Sol f g) (hL : value < L) (hlow : low ≤ R.val - 1000 * R.res2)
    (hd : |pin f - pin (R.F I.c)| ≤ dist) (hM : 0 ≤ I.M) (hγ : ∀ i < I.n - 1, 0 ≤ I.gamma (i + 1)) :
    0 < L - low + I.M * dist ^ 2 ∧ ∀ i < I.n - 1,
      I.gamma (i + 1) * pX (R.T (i + 1)) * (t (i + 1) - R.T (i + 1)) ^ 2 < L - low + I.M * dist ^ 2 := by
  have a := (hI R o f g t hR hN S.f_lin.locB S.g_lin.locB).trans
    (JT_le_J S.f_lin.tame S.g_lin.tame (hR.reg.T_le (Nat.zero_le _) hR.n.ge) _ _)
  --> a : R.val - 1000 * R.res2 - I.M * (pin f - pin (R.F I.c)) ^ 2 + ∑ i ∈ range (I.n - 1), I.gamma (i + 1) * pX (R.T (i + 1)) * (t (i + 1) - R.T (i + 1)) ^ 2 ≤ J f g
  have b := mul_le_mul_of_nonneg_left (sq_le_sq.2 (hd.trans (le_abs_self _))) hM
  --> b : I.M * (pin f - pin (R.F I.c)) ^ 2 ≤ I.M * dist ^ 2
  have p i (hi : i ∈ range (I.n - 1)) : 0 ≤ I.gamma (i + 1) * pX (R.T (i + 1)) * (t (i + 1) - R.T (i + 1)) ^ 2 := by
    have := hγ i (mem_range.1 hi); /-> this : 0 ≤ I.gamma (i + 1) -/ positivity
  rw [S.J_eq] at a
  --> a : … ≤ value
  exact ⟨by linarith [sum_nonneg p], fun i hi => by linarith [single_le_sum p (mem_range.2 hi)]⟩

theorem within {γ t T T' : ℝ} (hγ : 0 < γ) (hT : |T - T'| ≤ δ) (h : γ * pX T * (t - T) ^ 2 < s) :
    |t - T'| ≤ Real.sqrt (s / (γ * pX (|T'| + δ))) + δ := by
  have p : pX (|T'| + δ) ≤ pX T := pX_le_of_abs_le (le_trans (by linarith [abs_sub_abs_le_abs_sub T T']) (le_abs_self _))
  refine (abs_sub_le t T T').trans (add_le_add (Real.abs_le_sqrt ?_) hT)
  --> ⊢ (t - T) ^ 2 ≤ s / (γ * pX (|T'| + δ))
  rw [le_div_iff₀' (by positivity)]
  --> ⊢ γ * pX (|T'| + δ) * (t - T) ^ 2 ≤ s
  exact le_trans (by gcongr) h.le

end

end W.Gl

end

section -- Final.L.Gl.Main




/-! What each piece of Gl/Part.py says about a minimiser, if the value is below `gl_L`. -/

namespace W.Gl

open Numerics

/-- The assertion of Gl/Part.py. -/
def Hyp : Prop := ∀ p < gl_count, gl_okPiece p (gl_piece p 0) = 1

variable {p e : ℕ} {θ τ δ : ℝ} {f g : ℝ → ℝ}

theorem low_le (H : Ev.Hyp) (h : gl_okLow p e = 1) (hθ : θ ∈ Set.Icc (gl_span p 2) (gl_span p 3)) (hτ : |θ| ≤ gl_span p 4) :
    gl_low p e ≤ net 1000 (famRef e θ) := by
  have h := of_ite h
  --> h : if gl_piece p 1 = 0 then e < ev_count ∧ gl_span p 2 = ev_theta e ∧ gl_span p 3 = ev_theta e else gl_okFam e (gl_piece p 2) = 1 ∧ gl_span p 4 ≤ ev_theta (e + (gl_piece p 2 + 1)) ∧ 0 ≤ gl_curv 1000 e (gl_piece p 2)
  unfold gl_low
  --> ⊢ (gl_mid 1000 e - gl_rad 1000 e + if gl_piece p 1 = 0 then 0 else max 0 (max (gl_span p 2) (-gl_span p 3)) ^ 2 * gl_curv 1000 e (gl_piece p 2)) ≤ net 1000 (famRef e θ)
  split_ifs at h ⊢
  --> h✝ : gl_piece p 1 = 0;  h : e < ev_count ∧ gl_span p 2 = ev_theta e ∧ gl_span p 3 = ev_theta e
  --> ⊢ gl_mid 1000 e - gl_rad 1000 e + 0 ≤ net 1000 (famRef e θ)
  · obtain rfl : θ = ev_theta e := by simpa [h.2] using hθ
    --> ⊢ gl_mid 1000 e - gl_rad 1000 e + 0 ≤ net 1000 (famRef e (ev_theta e))
    linarith [neg_le_of_abs_le (net_node (K := 1000) H h.1)]
  --> h✝ : ¬gl_piece p 1 = 0
  --> h : gl_okFam e (gl_piece p 2) = 1 ∧ gl_span p 4 ≤ ev_theta (e + (gl_piece p 2 + 1)) ∧ 0 ≤ gl_curv 1000 e (gl_piece p 2)
  --> ⊢ gl_mid 1000 e - gl_rad 1000 e + … ≤ net 1000 (famRef e θ)
  · obtain ⟨a, b, c⟩ := h
    --> h : gl_okLow p e = 1;  a : gl_okFam e (gl_piece p 2) = 1
    --> b : gl_span p 4 ≤ ev_theta (e + (gl_piece p 2 + 1));  c : 0 ≤ gl_curv 1000 e (gl_piece p 2)
    refine le_trans ?_ (net_fam H a (hτ.trans b))
    --> ⊢ … ≤ gl_mid 1000 e - gl_rad 1000 e + θ ^ 2 * gl_curv 1000 e (gl_piece p 2)
    rw [← sq_abs θ]; gcongr
    --> ⊢ max 0 (max (gl_span p 2) (-gl_span p 3)) ≤ |θ|
    exact max_le (abs_nonneg _) (max_le (hθ.1.trans (le_abs_self _)) ((neg_le_neg hθ.2).trans (neg_le_abs _)))

theorem T_close (hτ : |θ| ≤ τ) (i : ℕ) : |gl_T e θ i - ev_T (ev_base e) i| ≤ τ * |ev_T (ev_dir e) i| := by
  rw [gl_T, add_sub_cancel_left, abs_mul]; /-> ⊢ |θ| * |ev_T (ev_dir e) i| ≤ τ * |ev_T (ev_dir e) i| -/ gcongr

theorem close (h : gl_okClose p (ev_base e) (ev_dir e) τ δ = 1) (hτ : |θ| ≤ τ) :
    (∀ i < gl_n p + 1, |gl_T e θ i - ev_T (ev_base e) i| ≤ δ) ∧ ∀ j < gl_n p, Close (ev_deg (ev_base e) j) (gl_c e θ j)
      (ev_c (ev_base e) j) (gl_T e θ j) (gl_T e θ (j + 1)) (ev_T (ev_base e) j) (ev_T (ev_base e) (j + 1)) δ := by
  obtain ⟨a, b⟩ := of_ite h
  --> a : ∀ i < gl_n p + 1, τ * |ev_T (ev_dir e) i| ≤ δ
  --> b : ∀ j < gl_n p, τ * ∑ k ∈ Finset.range (ev_deg (ev_base e) j), (↑k + 1) * |ev_c (ev_dir e) j k| ≤ δ ∧ (δ ≤ ∑ k ∈ Finset.range (ev_deg (ev_base e) j), if k = 1 then ev_c (ev_base e) j k else -(↑k * |ev_c (ev_base e) j k|)) ∧ 8 * ∑ k ∈ Finset.range (ev_deg (ev_base e) j), ↑k * |ev_c (ev_base e) j k| + 10 * δ < ev_T (ev_base e) (j + 1) - ev_T (ev_base e) j
  have hT i hi := (T_close hτ i).trans (a i hi)
  --> hT : ∀ i < gl_n p + 1, |gl_T e θ i - ev_T (ev_base e) i| ≤ δ
  refine ⟨hT, fun j hj => ⟨hT _ (by omega), hT _ (by omega), le_trans ?_ (b j hj).1, (b j hj).2.1, (b j hj).2.2⟩⟩
  --> j : ℕ;  hj : j < gl_n p
  --> ⊢ ∑ k ∈ Finset.range (ev_deg (ev_base e) j), (↑k + 1) * |gl_c e θ j k - ev_c (ev_base e) j k| ≤ τ * ∑ k ∈ Finset.range (ev_deg (ev_base e) j), (↑k + 1) * |ev_c (ev_dir e) j k|
  simp only [gl_c, add_sub_cancel_left, abs_mul, Finset.mul_sum, mul_left_comm τ]; /-> ⊢ ∑ x ∈ Finset.range (ev_deg (ev_base e) j), (↑x + 1) * (|θ| * |ev_c (ev_dir e) j x|) ≤ ∑ x ∈ Finset.range (ev_deg (ev_base e) j), (↑x + 1) * (τ * |ev_c (ev_dir e) j x|) -/ gcongr

def InBand (f : ℝ → ℝ) (p j : ℕ) (x : ℝ) : Prop := ∃ x0 x1, x0 ≤ x ∧ x ≤ x1 ∧ gl_lo p j x1 ≤ f x ∧ f x ≤ gl_hi p j x0

/-- If `f`, with the edges `t`, is in the tube of a piece, then the piece's slack is positive and the edges are pinned. -/
def Pieces (f : ℝ → ℝ) : Prop := ∀ p < gl_count, gl_span p 0 ≤ pin f → pin f ≤ gl_span p 1 → ∀ t : ℕ → ℝ,
  t (gl_centre p) ≤ 1 / 4 ∧ 11 / 4 ≤ t (gl_centre p + 1) → (∀ i < gl_n p + 1, |t i - gl_E p i| ≤ gl_s p i) →
  (∀ j < gl_n p, ∀ x ∈ Set.Ioo (t j) (t (j + 1)), InBand f p j x) →
  0 < gl_slack p ∧ ∀ i ≠ 0, i < gl_n p → |t i - gl_E p i| ≤ gl_room p i

theorem pieces (hE : Ev.Hyp) (hR : Rb.Hyp) (hG : Hyp) (hL : value < gl_L) (S : Sol f g) : Pieces f := by
  intro p hp q0 q1 t mid edge level
  --> p : ℕ;  hp : p < gl_count;  q0 : gl_span p 0 ≤ pin f;  q1 : pin f ≤ gl_span p 1;  t : ℕ → ℝ
  --> mid : t (gl_centre p) ≤ 1 / 4 ∧ 11 / 4 ≤ t (gl_centre p + 1)
  --> edge : ∀ i < gl_n p + 1, |t i - gl_E p i| ≤ gl_s p i
  --> level : ∀ j < gl_n p, ∀ x ∈ Set.Ioo (t j) (t (j + 1)), InBand f p j x
  --> ⊢ 0 < gl_slack p ∧ ∀ (i : ℕ), i ≠ 0 → i < gl_n p → |t i - gl_E p i| ≤ gl_room p i
  obtain ⟨hk, hM, hγ, first, last, s0, s1, s2, low, cl, tu⟩ := of_ite (hG p hp)
  --> hk : gl_piece p 3 < rb_count;  hM : 0 ≤ gl_I p 14 0;  hγ : ∀ i < gl_n p - 1, 0 < gl_I p 11 (i + 1)
  --> first : gl_I p 10 0 = 0;  last : gl_I p 10 (gl_n p) = 0;  s0 : -gl_span p 4 ≤ gl_span p 2
  --> s1 : gl_span p 2 ≤ gl_span p 3;  s2 : gl_span p 3 ≤ gl_span p 4;  low : gl_okLow p (gl_piece p 0) = 1
  --> cl : gl_okClose p (ev_base (gl_piece p 0)) (ev_dir (gl_piece p 0)) (gl_span p 4) (gl_span p 5) = 1
  --> tu : gl_okTube p (ev_base (gl_piece p 0)) (gl_span p 5) = 1
  have hτ {θ} (h : θ ∈ Set.Icc (gl_span p 2) (gl_span p 3)) := abs_le.2 ⟨s0.trans h.1, h.2.trans s2⟩
  --> hτ : ∀ {θ : ℝ}, θ ∈ Set.Icc (gl_span p 2) (gl_span p 3) → |θ| ≤ gl_span p 4
  have w θ h := ((close cl (hτ (θ := θ) h)).2 _ (of_ite tu).2.2.2.1).lt
  --> w : ∀ θ ∈ Set.Icc (gl_span p 2) (gl_span p 3), gl_T (gl_piece p 0) θ (gl_centre p) < gl_T (gl_piece p 0) θ (gl_centre p + 1)
  obtain ⟨θ, hθ, hd⟩ : ∃ θ ∈ Set.Icc (gl_span p 2) (gl_span p 3), |pin f - pin ((famRef (gl_piece p 0) θ).F (gl_centre p))| ≤
      max 0 (max (gl_pin (gl_piece p 0) (gl_span p 2) (gl_centre p) - gl_span p 0)
        (gl_span p 1 - gl_pin (gl_piece p 0) (gl_span p 3) (gl_centre p))) := by
    rw [← pin_famRef (w _ ⟨le_rfl, s1⟩), ← pin_famRef (w _ ⟨s1, le_rfl⟩)]
    --> ⊢ ∃ θ ∈ Set.Icc (gl_span p 2) (gl_span p 3), … ≤ max 0 (max (pin ((famRef (gl_piece p 0) (gl_span p 2)).F (gl_centre p)) - gl_span p 0) (gl_span p 1 - pin ((famRef (gl_piece p 0) (gl_span p 3)).F (gl_centre p))))
    exact line_pin s1 q0 q1 w
  obtain ⟨hT, hC⟩ := close cl (hτ hθ)
  --> hT : ∀ i < gl_n p + 1, |gl_T (gl_piece p 0) θ i - ev_T (ev_base (gl_piece p 0)) i| ≤ gl_span p 5
  --> hC : ∀ j < gl_n p, Close (ev_deg (ev_base (gl_piece p 0)) j) (gl_c (gl_piece p 0) θ j) (ev_c (ev_base (gl_piece p 0)) j) (gl_T (gl_piece p 0) θ j) (gl_T (gl_piece p 0) θ (j + 1)) (ev_T (ev_base (gl_piece p 0)) j) (ev_T (ev_base (gl_piece p 0)) (j + 1)) (gl_span p 5)
  refine (pinned (R := famRef (gl_piece p 0) θ) (Rb.valid hR hk) (tube (gl_off p (ev_base (gl_piece p 0))) hC hT (of_ite tu))
    (near hC (T_close (hτ hθ)) first last mid edge level) S hL (low_le hE low hθ (hτ hθ)) hd hM
    fun i hi => (hγ i hi).le).imp_right fun lt i h0 hi => ?_
  --> lt : ∀ i < (Rb.inst (gl_piece p 3)).n - 1, (Rb.inst (gl_piece p 3)).gamma (i + 1) * pX ((famRef (gl_piece p 0) θ).T (i + 1)) * (t (i + 1) - (famRef (gl_piece p 0) θ).T (i + 1)) ^ 2 < gl_L - gl_low p (gl_piece p 0) + (Rb.inst (gl_piece p 3)).M * max 0 (max (gl_pin (gl_piece p 0) (gl_span p 2) (gl_centre p) - gl_span p 0) (gl_span p 1 - gl_pin (gl_piece p 0) (gl_span p 3) (gl_centre p))) ^ 2
  --> i : ℕ;  h0 : i ≠ 0;  hi : i < gl_n p
  obtain ⟨i, rfl⟩ := Nat.exists_eq_add_one_of_ne_zero h0
  --> h0 : i + 1 ≠ 0;  hi : i + 1 < gl_n p  ⊢ |t (i + 1) - gl_E p (i + 1)| ≤ gl_room p (i + 1)
  have h : i < gl_n p - 1 := by omega
  exact within (hγ i h) (hT _ (by omega)) (lt i h)

end W.Gl

end

section -- Wk.Math


/-! Edges as level crossings, secant slopes, and Riemann sums. -/

namespace W.Wk

open Set

variable {f g : ℝ → ℝ} {a t v x ξ : ℝ} {r : Rec}

theorem chain {lo hi : ℕ → ℝ} {n : ℕ} (h : ∀ q < n, lo (q + 1) ≤ hi q) (h0 : lo 0 ≤ x) (h1 : x ≤ hi n) :
    ∃ q < n + 1, lo q ≤ x ∧ x ≤ hi q := by
  induction n with
  --> h : ∀ q < 0, lo (q + 1) ≤ hi q;  h1 : x ≤ hi 0  ⊢ ∃ q < 0 + 1, lo q ≤ x ∧ x ≤ hi q
  | zero => exact ⟨0, one_pos, h0, h1⟩
  | succ n ih =>
    --> ih : (∀ q < n, lo (q + 1) ≤ hi q) → x ≤ hi n → ∃ q < n + 1, lo q ≤ x ∧ x ≤ hi q
    --> h : ∀ q < n + 1, lo (q + 1) ≤ hi q;  h1 : x ≤ hi (n + 1)  ⊢ ∃ q < n + 1 + 1, lo q ≤ x ∧ x ≤ hi q
    rcases le_total x (hi n) with e | e
    --> e : x ≤ hi n
    · exact (ih (fun q hq => h q (by omega)) e).imp fun q hq => ⟨by omega, hq.2⟩
    --> e : hi n ≤ x
    · exact ⟨n + 1, by omega, (h n (by omega)).trans e, h1⟩

noncomputable def cross (f : ℝ → ℝ) (v : ℝ) : ℝ := sSup {x | f x < v}

theorem cross_eq (h0 : ∀ x < t, f x < v) (h1 : ∀ x, t < x → v < f x) : cross f v = t :=
  csSup_eq_of_forall_le_of_forall_lt_exists_gt ⟨t - 1, h0 _ (by linarith)⟩ (fun x hx => not_lt.1 fun e => (h1 x e).not_gt hx)
    fun _ hx => (exists_between hx).imp fun y hy => ⟨h0 y hy.2, hy.1⟩

theorem jump (S : Sol f g) (ha : Anchor g a) (R : Side f g a r) (h : r.G1 < 32) (h0 : a + 1 < v) (h1 : v + 1 - a < r.G0) :
    (∀ x < a + top f a, f x < v) ∧ ∀ x, a + top f a < x → v < f x := by
  obtain ⟨G, N⟩ := R.next h
  --> G : ℝ;  N : Next f g a G
  exact ⟨fun x hx => (ha.before S hx).trans_lt h0, fun x hx => by linarith [N.after S hx, R.G0 G N]⟩

theorem cross_right (S : Sol f g) (ha : Anchor g a) (R : Side f g a r) (h : r.G1 < 32) (h0 : a + 1 < v) (h1 : v + 1 - a < r.G0) :
    cross f v = a + top f a := (jump S ha R h h0 h1).elim cross_eq

theorem cross_left (S : Sol f g) (ha : Anchor g a) (L : Side (mir f) (mir g) (-a) r) (h : r.G1 < 32) (h0 : v + 1 < a)
    (h1 : a + 1 - v < r.G0) : cross f v = a - top (mir f) (-a) := by
  obtain ⟨p, q⟩ := jump (v := -v) S.mirror ha.mirror L h (by linarith) (by linarith)
  --> p : ∀ x < -a + top (mir f) (-a), mir f x < -v
  --> q : ∀ (x : ℝ), -a + top (mir f) (-a) < x → -v < mir f x
  exact cross_eq (fun x hx => by simpa [mir] using q (-x) (by linarith)) fun x hx => by simpa [mir] using p (-x) (by linarith)

structure Good (f g : ℝ → ℝ) (a : ℝ) (r : Rec) : Prop extends Side f g a r where
  pos : 0 < top f a
  flat : ∀ k < 16, r.s1 k ≤ 1

theorem Good.f_le (R : Good f g a r) (S : Sol f g) : f a ≤ a := le_of_forall_pos_le_add fun ε hε => by
  --> ⊢ f a ≤ a + ε
  obtain ⟨ξ, h0, h⟩ := exists_between (lt_min hε (lt_min one_pos R.pos))
  --> ξ : ℝ;  h0 : 0 < ξ;  h : ξ < min ε (min 1 (top f a))
  simp only [lt_min_iff] at h
  --> h : ξ < ε ∧ ξ < 1 ∧ ξ < top f a
  linarith [R.s1 0 ξ (by simpa) (by simpa using h.2.1.le) h.2.2, S.f_mono (le_add_of_nonneg_right (a := a) h0.le),
    mul_le_of_le_one_left h0.le (R.flat 0 (by omega)), h.1]

theorem Good.secant (R : Good f g a r) (fa : f a = a) (h0 : 0 ≤ ξ) (h1 : ξ < top f a) :
    ∃ (k : ℕ) (σ : ℝ), k ≤ ξ ∧ ξ ≤ k + 1 ∧ f (a + ξ) = a + σ * ξ ∧ r.s0 k ≤ σ ∧ σ ≤ r.s1 k := by
  have key (k : ℕ) (ξ : ℝ) (p : k < ξ) (q : ξ ≤ k + 1) (h : ξ < top f a) : ∃ σ, f (a + ξ) = a + σ * ξ ∧ r.s0 k ≤ σ ∧ σ ≤ r.s1 k := by
    have pos := k.cast_nonneg.trans_lt p
    --> pos : 0 < ξ
    exact ⟨(f (a + ξ) - a) / ξ, by field_simp; ring, (le_div_iff₀ pos).2 (by linarith [R.s0 k ξ p q h]),
      (div_le_iff₀ pos).2 (by linarith [R.s1 k ξ p q h])⟩
  rcases h0.eq_or_lt with rfl | h0
  --> h0 : 0 ≤ 0;  h1 : 0 < top f a
  --> ⊢ ∃ k σ, ↑k ≤ 0 ∧ 0 ≤ ↑k + 1 ∧ f (a + 0) = a + σ * 0 ∧ r.s0 k ≤ σ ∧ σ ≤ r.s1 k
  · obtain ⟨ξ, h0, h⟩ := exists_between (lt_min one_pos R.pos)
    --> h0 : 0 < ξ;  h : ξ < min 1 (top f a)
    rw [lt_min_iff] at h
    --> h : ξ < 1 ∧ ξ < top f a
    exact ⟨0, (key 0 ξ (by simpa) (by simpa using h.1.le) h.2).imp fun σ h => by simpa [fa] using h.2⟩
  --> h0 : 0 < ξ
  · obtain ⟨k, e⟩ := Nat.exists_eq_add_one.2 (Nat.ceil_pos.2 h0)
    --> k : ℕ;  e : ⌈ξ⌉₊ = k + 1
    obtain ⟨p, q⟩ : k < ξ ∧ ξ ≤ k + 1 := by simpa using (Nat.ceil_eq_iff (by omega)).1 e
    exact ⟨k, (key k ξ p q h1).imp fun σ h => ⟨p.le, q, h⟩⟩

theorem riemann {X lo hi : ℕ → ℝ} {n : ℕ} (hf : LocB f) (hX : Monotone X)
    (h : ∀ q < n, ∀ x ∈ Icc (X q) (X (q + 1)), lo q ≤ f x ∧ f x ≤ hi q) :
    ∑ q ∈ Finset.range n, (gtail (X q / 4) - gtail (X (q + 1) / 4)) * lo q ≤ ∫ x in X 0..X n, pX x * f x ∧
      ∫ x in X 0..X n, pX x * f x ≤ ∑ q ∈ Finset.range n, (gtail (X q / 4) - gtail (X (q + 1) / 4)) * hi q := by
  rw [← intervalIntegral.sum_integral_adjacent_intervals fun _ _ => LocB.intervalIntegrable (by fun_prop)]
  --> ⊢ … ≤ ∑ k ∈ Finset.range n, ∫ (x : ℝ) in X k..X (k + 1), pX x * f x ∧ ∑ k ∈ Finset.range n, ∫ (x : ℝ) in X k..X (k + 1), pX x * f x ≤ …
  simp only [← intervalIntegral_pX, ← intervalIntegral.integral_mul_const]
  --> ⊢ ∑ x ∈ Finset.range n, ∫ (x_1 : ℝ) in X x..X (x + 1), pX x_1 * lo x ≤ … ∧ … ≤ ∑ x ∈ Finset.range n, ∫ (x_1 : ℝ) in X x..X (x + 1), pX x_1 * hi x
  constructor <;> refine Finset.sum_le_sum fun q hq => intervalIntegral.integral_mono_on (hX q.le_succ)
    (LocB.intervalIntegrable (by fun_prop)) (LocB.intervalIntegrable (by fun_prop)) fun x hx =>
      mul_le_mul_of_nonneg_left ?_ (pX_nonneg x) <;> simp only [h q (Finset.mem_range.1 hq) x hx]

theorem outwards {P : ℕ → Prop} {c n : ℕ} (hc : c < n) (h : P c) (down : ∀ j < n, P j → 0 < j → j ≤ c → P (j - 1))
    (up : ∀ j < n, P j → j + 1 < n → c ≤ j → P (j + 1)) (j : ℕ) (hj : j < n) : P j := by
  rcases le_total c j with e | e
  --> e : c ≤ j
  · induction j, e using Nat.le_induction with
    --> hj : c < n  ⊢ P c
    | base => exact h
    --> ih : j < n → P j;  hj : j + 1 < n  ⊢ P (j + 1)
    | succ j e ih => exact up j (by omega) (ih (by omega)) hj e
  --> e : j ≤ c
  · induction e using Nat.decreasingInduction with
    --> hj : c < n  ⊢ P c
    | self => exact h
    --> e : j < c;  ih : j + 1 < n → P (j + 1)
    | of_succ j e ih => exact down (j + 1) (by omega) (ih (by omega)) (by omega) e

end W.Wk

end

section -- Final.L.Wk.Main




/-! The records put every minimiser in the tube of a piece that has no slack. -/

namespace W.Wk

open Numerics Gl

/-- The assertion of Wk/Part.py. -/
def Hyp : Prop := wk_all = 1

def Known : Prop := ∀ i < kn_count, Know (Kn.rec i)

variable {f g : ℝ → ℝ} {a a0 a1 u0 u1 x x0 x1 ξ : ℝ} {L R u w i j k : ℕ}

theorem good (K : Known) (S : Sol f g) (ha : Anchor g a) (h : wk_covers R a0 a1 = 1) (h0 : a0 ≤ a) (h1 : a ≤ a1) :
    Good f g a (Kn.rec R) := by
  obtain ⟨hR, p, q, pos, flat⟩ := of_ite h
  --> hR : R < kn_count;  p : kn_a0 R ≤ a0;  q : a1 ≤ kn_a1 R;  pos : 0 < kn_num 4 R
  --> flat : ∀ k < 16, kn_num (25 + k) R ≤ 1
  have := K R hR S ha (p.trans h0) (h1.trans q)
  --> this : Side f g a (Kn.rec R)
  exact ⟨this, pos.trans_le this.t0, flat⟩

theorem Good.slope (G : Good f g a (Kn.rec R)) (fa : f a = a) (h0 : 0 ≤ ξ) (h1 : ξ < top f a) (p : u0 ≤ ξ) (q : ξ ≤ u1) :
    ∃ σ, f (a + ξ) = a + σ * ξ ∧ 0 ≤ σ ∧ σ ≤ 1 ∧ ∀ d, σ * d ≤ wk_ext R u0 u1 d 16 := by
  obtain ⟨k, σ, k0, k1, e, s0, s1⟩ := G.secant fa h0 h1
  --> k : ℕ;  σ : ℝ;  k0 : ↑k ≤ ξ;  k1 : ξ ≤ ↑k + 1;  e : f (a + ξ) = a + σ * ξ;  s0 : (Kn.rec R).s0 k ≤ σ
  --> s1 : σ ≤ (Kn.rec R).s1 k
  have hk : k < 16 := by rify; linarith [top_le f a]
  have t : top f a ≤ kn_data 5 R / 65536 := G.t1
  refine ⟨σ, e, (Kn.num_nonneg _ _).trans s0, s1.trans (G.flat k hk), fun d => ?_⟩
  --> d : ℝ
  generalize 16 = n at hk ⊢
  --> n : ℕ;  hk : k < n  ⊢ σ * d ≤ wk_ext R u0 u1 d n
  induction n, hk using Nat.le_induction with
  | base =>
    --> ⊢ σ * d ≤ wk_ext R u0 u1 d k.succ
    rw [Nat.succ_eq_add_one, wk_ext, if_neg (by omega), Nat.add_sub_cancel, if_pos ⟨by rify; linarith, by linarith, by push_cast; /-> ⊢ u0 ≤ ↑k + 1 -/ linarith⟩]
    --> ⊢ σ * d ≤ max (wk_ext R u0 u1 d k) (max (kn_num (9 + k) R * d) (kn_num (25 + k) R * d))
    exact le_max_of_le_right (le_max_iff.2 ((le_total d 0).imp (mul_le_mul_of_nonpos_right s0) (mul_le_mul_of_nonneg_right s1)))
  | succ n _ ih =>
    --> hmn✝ : k.succ ≤ n;  ih : σ * d ≤ wk_ext R u0 u1 d n  ⊢ σ * d ≤ wk_ext R u0 u1 d (n + 1)
    rw [wk_ext, if_neg (by omega)]; split_ifs
    --> h✝ : 65536 * (n + 1 - 1) < kn_data 5 R ∧ ↑(n + 1 - 1) ≤ u1 ∧ u0 ≤ ↑(n + 1)
    --> ⊢ σ * d ≤ max (wk_ext R u0 u1 d (n + 1 - 1)) (max (kn_num (9 + (n + 1 - 1)) R * d) (kn_num (25 + (n + 1 - 1)) R * d))
    exacts [le_max_of_le_left ih, ih]

theorem band (S : Sol f g) (gL : Good (mir f) (mir g) (-a) (Kn.rec L)) (gR : Good f g a (Kn.rec R)) (h0 : a0 ≤ a) (h1 : a ≤ a1)
    (t0 : a - top (mir f) (-a) < x) (t1 : x < a + top f a) (p : x0 ≤ x) (q : x ≤ x1) :
    wk_dn L R a0 a1 x0 x1 ≤ f x ∧ f x ≤ wk_up L R a0 a1 x0 x1 := by
  have fa : f a = a := (gR.f_le S).antisymm (by simpa [mir] using gL.f_le S.mirror)
  obtain ⟨σ, e, s0, s1, h⟩ : ∃ σ, f x = a + σ * (x - a) ∧ 0 ≤ σ ∧ σ ≤ 1 ∧ ∀ d, σ * d ≤ wk_dev L R (x0 - a1) (x1 - a0) d := by
    rcases le_total x a with c | c
    --> c : x ≤ a
    · obtain ⟨σ, e, s0, s1, h⟩ := gL.slope (u0 := -(x1 - a0)) (u1 := -(x0 - a1)) (by simpa [mir]) (sub_nonneg.2 c)
        (by linarith) (by linarith) (by linarith)
      --> σ : ℝ;  e : mir f (-a + (a - x)) = -a + σ * (a - x);  s0 : 0 ≤ σ;  s1 : σ ≤ 1
      --> h : ∀ (d : ℝ), σ * d ≤ wk_ext L (-(x1 - a0)) (-(x0 - a1)) d 16
      rw [mir, show -(-a + (a - x)) = x by ring] at e
      --> e : -f x = -a + σ * (a - x)
      exact ⟨σ, by linarith, s0, s1, fun d => le_max_of_le_left (h d)⟩
    --> c : a ≤ x
    · obtain ⟨σ, e, s0, s1, h⟩ := gR.slope fa (sub_nonneg.2 c) (by linarith) (sub_le_sub p h1) (sub_le_sub q h0)
      --> σ : ℝ;  e : f (a + (x - a)) = a + σ * (x - a);  s0 : 0 ≤ σ;  s1 : σ ≤ 1
      --> h : ∀ (d : ℝ), σ * d ≤ wk_ext R (x0 - a1) (x1 - a0) d 16
      exact ⟨σ, by rwa [add_sub_cancel] at e, s0, s1, fun d => le_max_of_le_right (h d)⟩
  unfold wk_dn wk_up
  --> ⊢ a0 - wk_dev L R (x0 - a1) (x1 - a0) (a0 - x0) ≤ f x ∧ f x ≤ a1 + wk_dev L R (x0 - a1) (x1 - a0) (x1 - a1)
  rw [← sub_nonneg] at s1
  --> s1 : 0 ≤ 1 - σ
  exact ⟨by linear_combination h (a0 - x0) + σ * p + (1 - σ) * h0 - e, by linear_combination h (x1 - a1) + σ * q + (1 - σ) * h1 + e⟩

theorem pin_mem (K : Known) (S : Sol f g) (ha : Anchor g a) (h : wk_okCell u = 1) (h0 : wk_a u ≤ a) (h1 : a ≤ wk_a (u + 1)) :
    wk_pin0 u ≤ pin f ∧ pin f ≤ wk_pin1 u := by
  obtain ⟨cL, cR, p, q, -⟩ := of_ite h
  --> cL : wk_covers (wk_cell u 0) (-wk_a (u + 1)) (-wk_a u) = 1
  --> cR : wk_covers (wk_cell u 1) (wk_a u) (wk_a (u + 1)) = 1
  --> p : wk_a (u + 1) - kn_num 4 (wk_cell u 0) < 1 / 4;  q : 11 / 4 < wk_a u + kn_num 4 (wk_cell u 1)
  have gL := good K S.mirror ha.mirror cL (neg_le_neg h1) (neg_le_neg h0)
  --> gL : Good (mir f) (mir g) (-a) (Kn.rec (wk_cell u 0))
  have gR := good K S ha cR h0 h1
  --> gR : Good f g a (Kn.rec (wk_cell u 1))
  have tL : kn_num 4 _ ≤ _ := gL.t0
  --> tL : kn_num 4 (wk_cell u 0) ≤ top (mir f) (-a)
  have tR : kn_num 4 _ ≤ _ := gR.t0
  --> tR : kn_num 4 (wk_cell u 1) ≤ top f a
  have m : Monotone wk_grid := fun _ _ _ => by unfold wk_grid; /-> x✝ : x✝² ≤ x✝¹  ⊢ 1 / 4 + ↑x✝² / 32 ≤ 1 / 4 + ↑x✝¹ / 32 -/ gcongr
  have e0 : wk_grid 0 = 1 / 4 := by norm_num [wk_grid]
  have e1 : wk_grid 80 = 11 / 4 := by norm_num [wk_grid]
  simpa only [e0, e1, gtail_eq_erf, wk_pin0, wk_pin1, wk_mass, pin, Numerics.erf] using
    riemann (n := 80) S.f_lin.locB m fun k hk x hx =>
      band S gL gR h0 h1 (by linarith [m k.zero_le, hx.1]) (by linarith [m (show k + 1 ≤ 80 from hk), hx.2]) hx.1 hx.2

theorem bisect (h : wk_okBand w j a0 a1 x0 x1 k = 1) (p : x0 ≤ x) (q : x ≤ x1) :
    ∃ x0 x1, x0 ≤ x ∧ x ≤ x1 ∧ wk_okBox w j a0 a1 x0 x1 = 1 := by
  induction k generalizing x0 x1 with
  --> h : wk_okBand w j a0 a1 x0 x1 0 = 1
  | zero => rw [wk_okBand, if_pos rfl] at h; omega
  | succ k ih =>
    --> ih : ∀ {x0 x1 : ℝ}, wk_okBand w j a0 a1 x0 x1 k = 1 → x0 ≤ x → x ≤ x1 → ∃ x0 x1, x0 ≤ x ∧ x ≤ x1 ∧ wk_okBox w j a0 a1 x0 x1 = 1
    --> h : wk_okBand w j a0 a1 x0 x1 (k + 1) = 1
    rw [wk_okBand, if_neg (by omega)] at h
    --> h : (if wk_okBox w j a0 a1 x0 x1 = 1 ∨ wk_okBand w j a0 a1 x0 ((x0 + x1) / 2) (k + 1 - 1) = 1 ∧ wk_okBand w j a0 a1 ((x0 + x1) / 2) x1 (k + 1 - 1) = 1 then 1 else 0) = 1
    rcases of_ite h with h | h
    --> h : wk_okBox w j a0 a1 x0 x1 = 1
    exacts [⟨x0, x1, p, q, h⟩, (le_total x ((x0 + x1) / 2)).elim (ih h.1 p) (ih h.2 · q)]

def Has (g : ℝ → ℝ) (w j : ℕ) : Prop := ∃ a, Anchor g a ∧ wk_x w j 2 ≤ a ∧ a ≤ wk_x w j 3

noncomputable def edge (f : ℝ → ℝ) (w i : ℕ) : ℝ := if 0 < i ∧ i < gl_n (wk_p w) then cross f (wk_x w i 4) else gl_E (wk_p w) i

def Pinned (f : ℝ → ℝ) (w i : ℕ) : Prop :=
  wk_id w i 5 ≠ 0 → 0 < i ∧ i < gl_n (wk_p w) ∧ wk_Z w i (-1) ≤ edge f w i ∧ edge f w i ≤ wk_Z w i 1

theorem branch (K : Known) (S : Sol f g) (hj : j < gl_n (wk_p w)) (h : wk_okBranch w j (wk_A0 w j) (wk_A1 w j) = 1)
    (PL : Pinned f w j) (PR : Pinned f w (j + 1)) (H : Has g w j) :
    (0 < j → wk_A0 w j - wk_L w j 5 ≤ edge f w j ∧ edge f w j ≤ wk_A1 w j - wk_L w j 4 ∧
      (j ≤ gl_centre (wk_p w) → Has g w (j - 1))) ∧
    (j + 1 < gl_n (wk_p w) → wk_A0 w j + wk_R w j 4 ≤ edge f w (j + 1) ∧ edge f w (j + 1) ≤ wk_A1 w j + wk_R w j 5 ∧
      (gl_centre (wk_p w) ≤ j → Has g w (j + 1))) ∧
    ∀ x ∈ Set.Ioo (edge f w j) (edge f w (j + 1)), InBand f (wk_p w) j x := by
  obtain ⟨a, ha, h0, h1⟩ := H
  --> a : ℝ;  ha : Anchor g a;  h0 : wk_x w j 2 ≤ a;  h1 : a ≤ wk_x w j 3
  obtain ⟨cL, cR, okL, okR, ok⟩ := of_ite h
  --> cL : wk_covers (wk_id w j 0) (-wk_x w j 3) (-wk_x w j 2) = 1
  --> cR : wk_covers (wk_id w j 1) (wk_x w j 2) (wk_x w j 3) = 1
  --> okL : if 0 < j then wk_L w j 8 < 32 ∧ wk_x w j 4 + 1 < wk_x w j 2 ∧ wk_x w j 3 - wk_L w j 7 + 1 < wk_x w j 4 ∧ (gl_centre (wk_p w) < j ∨ wk_x w (j - 1) 2 ≤ wk_A0 w j - wk_L w j 8 ∧ wk_A1 w j - wk_L w j 7 ≤ wk_x w (j - 1) 3) else wk_A1 w j - wk_L w j 4 ≤ gl_E (wk_p w) j
  --> okR : if j + 1 < gl_n (wk_p w) then wk_R w j 8 < 32 ∧ wk_x w j 3 + 1 < wk_x w (j + 1) 4 ∧ wk_x w (j + 1) 4 + 1 < wk_x w j 2 + wk_R w j 7 ∧ (j < gl_centre (wk_p w) ∨ wk_x w (j + 1) 2 ≤ wk_A0 w j + wk_R w j 7 ∧ wk_A1 w j + wk_R w j 8 ≤ wk_x w (j + 1) 3) else gl_E (wk_p w) (j + 1) ≤ wk_A0 w j + wk_R w j 4
  --> ok : wk_okBand w j (wk_A0 w j) (wk_A1 w j) (if 0 < j then wk_A0 w j - wk_L w j 5 else gl_E (wk_p w) j) (if j + 1 < gl_n (wk_p w) then wk_A1 w j + wk_R w j 5 else gl_E (wk_p w) (j + 1)) 10 = 1
  have gL := good K S.mirror ha.mirror cL (neg_le_neg h1) (neg_le_neg h0)
  --> gL : Good (mir f) (mir g) (-a) (Kn.rec (wk_id w j 0))
  have gR := good K S ha cR h0 h1
  --> gR : Good f g a (Kn.rec (wk_id w j 1))
  have L0 : wk_L w j 4 ≤ _ := gL.t0
  --> L0 : wk_L w j 4 ≤ top (mir f) (-a)
  have L1 : _ ≤ wk_L w j 5 := gL.t1
  --> L1 : top (mir f) (-a) ≤ wk_L w j 5
  have R0 : wk_R w j 4 ≤ _ := gR.t0
  --> R0 : wk_R w j 4 ≤ top f a
  have R1 : _ ≤ wk_R w j 5 := gR.t1
  --> R1 : top f a ≤ wk_R w j 5
  have eL (c : 0 < j) : edge f w j = a - top (mir f) (-a) := by
    obtain ⟨p, q, r, -⟩ := (if_pos c).mp okL
    --> p : wk_L w j 8 < 32;  q : wk_x w j 4 + 1 < wk_x w j 2;  r : wk_x w j 3 - wk_L w j 7 + 1 < wk_x w j 4
    exact (if_pos ⟨c, hj⟩).trans (cross_left S ha gL.toSide p (by linarith) (show _ < wk_L w j 7 by linarith))
  have eR (c : j + 1 < gl_n (wk_p w)) : edge f w (j + 1) = a + top f a := by
    obtain ⟨p, q, r, -⟩ := (if_pos c).mp okR
    --> p : wk_R w j 8 < 32;  q : wk_x w j 3 + 1 < wk_x w (j + 1) 4
    --> r : wk_x w (j + 1) 4 + 1 < wk_x w j 2 + wk_R w j 7
    exact (if_pos ⟨j.succ_pos, c⟩).trans (cross_right S ha gR.toSide p (by linarith) (show _ < wk_R w j 7 by linarith))
  have A0 : wk_A0 w j ≤ a := by
    refine max_le h0 (max_le ?_ ?_) <;> split_ifs with c
    --> c : wk_id w j 5 = 0  ⊢ wk_x w j 2 ≤ a
    exacts [h0, by linarith [eL (PL c).1, (PL c).2.2.1], h0, by linarith [eR (PR c).2.1, (PR c).2.2.1]]
  have A1 : a ≤ wk_A1 w j := by
    refine le_min h1 (le_min ?_ ?_) <;> split_ifs with c
    --> c : wk_id w j 5 = 0  ⊢ a ≤ wk_x w j 3
    exacts [h1, by linarith [eL (PL c).1, (PL c).2.2.2], h1, by linarith [eR (PR c).2.1, (PR c).2.2.2]]
  refine ⟨fun c => ⟨by linarith [eL c], by linarith [eL c], fun d => ?_⟩,
    fun c => ⟨by linarith [eR c], by linarith [eR c], fun d => ?_⟩, fun x ⟨x0, x1⟩ => ?_⟩
  --> c : 0 < j;  d : j ≤ gl_centre (wk_p w)  ⊢ Has g w (j - 1)
  · obtain ⟨p, -, -, q⟩ := (if_pos c).mp okL
    --> p : wk_L w j 8 < 32
    --> q : gl_centre (wk_p w) < j ∨ wk_x w (j - 1) 2 ≤ wk_A0 w j - wk_L w j 8 ∧ wk_A1 w j - wk_L w j 7 ≤ wk_x w (j - 1) 3
    obtain ⟨q, r⟩ := q.resolve_left d.not_gt
    --> q : wk_x w (j - 1) 2 ≤ wk_A0 w j - wk_L w j 8;  r : wk_A1 w j - wk_L w j 7 ≤ wk_x w (j - 1) 3
    obtain ⟨G, N⟩ := gL.next p
    --> G : ℝ;  N : Next (mir f) (mir g) (-a) G
    exact ⟨a - G, by simpa [neg_add_eq_sub] using N.anchor.mirror, q.trans (sub_le_sub A0 (gL.G1 G N)),
      (sub_le_sub A1 (gL.G0 G N)).trans r⟩
  --> c : j + 1 < gl_n (wk_p w);  d : gl_centre (wk_p w) ≤ j  ⊢ Has g w (j + 1)
  · obtain ⟨p, -, -, q⟩ := (if_pos c).mp okR
    --> p : wk_R w j 8 < 32
    --> q : j < gl_centre (wk_p w) ∨ wk_x w (j + 1) 2 ≤ wk_A0 w j + wk_R w j 7 ∧ wk_A1 w j + wk_R w j 8 ≤ wk_x w (j + 1) 3
    obtain ⟨q, r⟩ := q.resolve_left d.not_gt
    --> q : wk_x w (j + 1) 2 ≤ wk_A0 w j + wk_R w j 7;  r : wk_A1 w j + wk_R w j 8 ≤ wk_x w (j + 1) 3
    obtain ⟨G, N⟩ := gR.next p
    --> G : ℝ;  N : Next f g a G
    exact ⟨_, N.anchor, q.trans (add_le_add A0 (gR.G0 G N)), (add_le_add A1 (gR.G1 G N)).trans r⟩
  --> x : ℝ;  x✝ : x ∈ Set.Ioo (edge f w j) (edge f w (j + 1));  x0 : edge f w j < x
  --> x1 : x < edge f w (j + 1)
  have l : a - top (mir f) (-a) < x ∧ (if 0 < j then wk_A0 w j - wk_L w j 5 else gl_E (wk_p w) j) ≤ x := by
    split_ifs at okL ⊢ with c
    --> c : 0 < j
    --> okL : wk_L w j 8 < 32 ∧ wk_x w j 4 + 1 < wk_x w j 2 ∧ wk_x w j 3 - wk_L w j 7 + 1 < wk_x w j 4 ∧ (gl_centre (wk_p w) < j ∨ wk_x w (j - 1) 2 ≤ wk_A0 w j - wk_L w j 8 ∧ wk_A1 w j - wk_L w j 7 ≤ wk_x w (j - 1) 3)
    --> ⊢ a - top (mir f) (-a) < x ∧ wk_A0 w j - wk_L w j 5 ≤ x
    · constructor <;> linarith [eL c]
    --> c : ¬0 < j;  okL : wk_A1 w j - wk_L w j 4 ≤ gl_E (wk_p w) j
    --> ⊢ a - top (mir f) (-a) < x ∧ gl_E (wk_p w) j ≤ x
    · rw [edge, if_neg (by omega)] at x0; /-> x0 : gl_E (wk_p w) j < x -/ constructor <;> linarith
  have r : x < a + top f a ∧ x ≤ if j + 1 < gl_n (wk_p w) then wk_A1 w j + wk_R w j 5 else gl_E (wk_p w) (j + 1) := by
    split_ifs at okR ⊢ with c
    --> c : j + 1 < gl_n (wk_p w)
    --> okR : wk_R w j 8 < 32 ∧ wk_x w j 3 + 1 < wk_x w (j + 1) 4 ∧ wk_x w (j + 1) 4 + 1 < wk_x w j 2 + wk_R w j 7 ∧ (j < gl_centre (wk_p w) ∨ wk_x w (j + 1) 2 ≤ wk_A0 w j + wk_R w j 7 ∧ wk_A1 w j + wk_R w j 8 ≤ wk_x w (j + 1) 3)
    --> ⊢ x < a + top f a ∧ x ≤ wk_A1 w j + wk_R w j 5
    · constructor <;> linarith [eR c]
    --> c : ¬j + 1 < gl_n (wk_p w);  okR : gl_E (wk_p w) (j + 1) ≤ wk_A0 w j + wk_R w j 4
    --> ⊢ x < a + top f a ∧ x ≤ gl_E (wk_p w) (j + 1)
    · rw [edge, if_neg (by omega)] at x1; /-> x1 : x < gl_E (wk_p w) (j + 1) -/ constructor <;> linarith
  obtain ⟨x0, x1, p, q, ok⟩ := bisect ok l.2 r.2
  --> x0 x1 : ℝ;  p : x0 ≤ x;  q : x ≤ x1;  ok : wk_okBox w j (wk_A0 w j) (wk_A1 w j) x0 x1 = 1
  obtain ⟨u, v⟩ := band S gL gR A0 A1 l.1 r.1 p q
  --> u : wk_dn (wk_id w j 0) (wk_id w j 1) (wk_A0 w j) (wk_A1 w j) x0 x1 ≤ f x
  --> v : f x ≤ wk_up (wk_id w j 0) (wk_id w j 1) (wk_A0 w j) (wk_A1 w j) x0 x1
  exact ⟨x0, x1, p, q, (of_ite ok).1.trans u, v.trans (of_ite ok).2⟩

def Claim (f : ℝ → ℝ) (w : ℕ) : Prop := wk_P w 0 ≤ pin f → pin f ≤ wk_P w 1 →
  0 < gl_slack (wk_p w) ∧ ∀ i ≠ 0, i < gl_n (wk_p w) → |edge f w i - gl_E (wk_p w) i| ≤ gl_room (wk_p w) i

theorem walk (K : Known) (S : Sol f g) (P : Pieces f) (ha : Anchor g a) (hu : u < wk_size 2) (cell : wk_okCell u = 1)
    (h0 : wk_a u ≤ a) (h1 : a ≤ wk_a (u + 1)) (h : wk_okWalk w (wk_p w) = 1) (ih : ∀ v < w, Claim f v) : Claim f w := by
  intro p0 p1
  --> p0 : wk_P w 0 ≤ pin f;  p1 : pin f ≤ wk_P w 1
  --> ⊢ 0 < gl_slack (wk_p w) ∧ ∀ (i : ℕ), i ≠ 0 → i < gl_n (wk_p w) → |edge f w i - gl_E (wk_p w) i| ≤ gl_room (wk_p w) i
  obtain ⟨hp, hc, q0, q1, centre, m0, m1, edges, branches⟩ := of_ite h
  --> hp : wk_p w < gl_count;  hc : gl_centre (wk_p w) < gl_n (wk_p w);  q0 : gl_span (wk_p w) 0 ≤ wk_P w 0
  --> q1 : wk_P w 1 ≤ gl_span (wk_p w) 1
  --> centre : ∀ u < wk_size 2, wk_pin1 u < wk_P w 0 ∨ wk_P w 1 < wk_pin0 u ∨ wk_x w (gl_centre (wk_p w)) 2 ≤ wk_a u ∧ wk_a (u + 1) ≤ wk_x w (gl_centre (wk_p w)) 3
  --> m0 : wk_T1 w (gl_centre (wk_p w)) ≤ 1 / 4;  m1 : 11 / 4 ≤ wk_T0 w (gl_centre (wk_p w) + 1)
  --> edges : ∀ i < gl_n (wk_p w) + 1, wk_okEdge w (wk_head w 2) i = 1
  --> branches : ∀ j < gl_n (wk_p w), wk_okBranch w j (wk_A0 w j) (wk_A1 w j) = 1
  have Z i (hi : i < gl_n (wk_p w) + 1) : Pinned f w i := fun c => by
    --> i : ℕ;  hi : i < gl_n (wk_p w) + 1;  c : wk_id w i 5 ≠ 0
    --> ⊢ 0 < i ∧ i < gl_n (wk_p w) ∧ wk_Z w i (-1) ≤ edge f w i ∧ edge f w i ≤ wk_Z w i 1
    obtain ⟨i0, i1, hv, v0, v1, hn, e⟩ := (of_ite (edges i hi)).2.2.resolve_left c
    --> i0 : 0 < i;  i1 : i < gl_n (wk_p w);  hv : wk_head w 2 < w;  v0 : wk_P (wk_head w 2) 0 ≤ wk_P w 0
    --> v1 : wk_P w 1 ≤ wk_P (wk_head w 2) 1;  hn : wk_id w i 5 < gl_n (wk_p (wk_head w 2))
    --> e : wk_x (wk_head w 2) (wk_id w i 5) 4 = wk_x w i 4
    have := (ih _ hv (v0.trans p0) (p1.trans v1)).2 _ c hn
    --> this : |edge f (wk_head w 2) (wk_id w i 5) - gl_E (wk_p (wk_head w 2)) (wk_id w i 5)| ≤ gl_room (wk_p (wk_head w 2)) (wk_id w i 5)
    rw [edge, if_pos ⟨by omega, hn⟩, e, abs_le] at this
    --> this : -… ≤ cross f (wk_x w i 4) - gl_E (wk_p (wk_head w 2)) (wk_id w i 5) ∧ cross f (wk_x w i 4) - gl_E (wk_p (wk_head w 2)) (wk_id w i 5) ≤ gl_room (wk_p (wk_head w 2)) (wk_id w i 5)
    rw [edge, if_pos ⟨i0, i1⟩, wk_Z, wk_Z]
    --> ⊢ 0 < i ∧ i < gl_n (wk_p w) ∧ gl_E (wk_p (wk_head w 2)) (wk_id w i 5) + -1 * gl_room (wk_p (wk_head w 2)) (wk_id w i 5) ≤ cross f (wk_x w i 4) ∧ cross f (wk_x w i 4) ≤ gl_E (wk_p (wk_head w 2)) (wk_id w i 5) + 1 * gl_room (wk_p (wk_head w 2)) (wk_id w i 5)
    exact ⟨i0, i1, by linarith [this.1], by linarith [this.2]⟩
  have B j hj := branch K S hj (branches j hj) (Z j (by omega)) (Z _ (by omega))
  --> B : ∀ j < gl_n (wk_p w), Has g w j → (0 < j → wk_A0 w j - wk_L w j 5 ≤ edge f w j ∧ edge f w j ≤ wk_A1 w j - wk_L w j 4 ∧ (j ≤ gl_centre (wk_p w) → Has g w (j - 1))) ∧ (j + 1 < gl_n (wk_p w) → wk_A0 w j + wk_R w j 4 ≤ edge f w (j + 1) ∧ edge f w (j + 1) ≤ wk_A1 w j + wk_R w j 5 ∧ (gl_centre (wk_p w) ≤ j → Has g w (j + 1))) ∧ ∀ x ∈ Set.Ioo (edge f w j) (edge f w (j + 1)), InBand f (wk_p w) j x
  obtain ⟨u0, u1⟩ := pin_mem K S ha cell h0 h1
  --> u0 : wk_pin0 u ≤ pin f;  u1 : pin f ≤ wk_pin1 u
  obtain ⟨c0, c1⟩ := ((centre u hu).resolve_left (p0.trans u1).not_gt).resolve_left (u0.trans p1).not_gt
  --> c0 : wk_x w (gl_centre (wk_p w)) 2 ≤ wk_a u;  c1 : wk_a (u + 1) ≤ wk_x w (gl_centre (wk_p w)) 3
  replace B j hj := B j hj (outwards (P := Has g w) hc ⟨a, ha, c0.trans h0, h1.trans c1⟩
    (fun j hj H c => ((B j hj H).1 c).2.2) (fun j hj H c => ((B j hj H).2.1 c).2.2) j hj)
  --> B : ∀ j < gl_n (wk_p w), …
  have T i : wk_T0 w i ≤ edge f w i ∧ edge f w i ≤ wk_T1 w i := by
    unfold wk_T0 wk_T1
    --> ⊢ (if 0 < i ∧ i < gl_n (wk_p w) then max (wk_A0 w i - wk_L w i 5) (wk_A0 w (i - 1) + wk_R w (i - 1) 4) else gl_E (wk_p w) i) ≤ edge f w i ∧ edge f w i ≤ if 0 < i ∧ i < gl_n (wk_p w) then min (wk_A1 w i - wk_L w i 4) (wk_A1 w (i - 1) + wk_R w (i - 1) 5) else gl_E (wk_p w) i
    split_ifs with c
    --> c : 0 < i ∧ i < gl_n (wk_p w)  ⊢ … ≤ edge f w i ∧ edge f w i ≤ …
    · obtain ⟨j, rfl⟩ := Nat.exists_eq_add_one.2 c.1
      --> j : ℕ;  c : 0 < j + 1 ∧ j + 1 < gl_n (wk_p w)
      --> ⊢ max (wk_A0 w (j + 1) - wk_L w (j + 1) 5) (wk_A0 w (j + 1 - 1) + wk_R w (j + 1 - 1) 4) ≤ edge f w (j + 1) ∧ edge f w (j + 1) ≤ min (wk_A1 w (j + 1) - wk_L w (j + 1) 4) (wk_A1 w (j + 1 - 1) + wk_R w (j + 1 - 1) 5)
      obtain ⟨l0, l1, -⟩ := (B _ c.2).1 c.1
      --> l0 : wk_A0 w (j + 1) - wk_L w (j + 1) 5 ≤ edge f w (j + 1)
      --> l1 : edge f w (j + 1) ≤ wk_A1 w (j + 1) - wk_L w (j + 1) 4
      obtain ⟨r0, r1, -⟩ := (B j (by omega)).2.1 c.2
      --> r0 : wk_A0 w j + wk_R w j 4 ≤ edge f w (j + 1);  r1 : edge f w (j + 1) ≤ wk_A1 w j + wk_R w j 5
      exact ⟨max_le l0 r0, le_min l1 r1⟩
    --> c : ¬(0 < i ∧ i < gl_n (wk_p w))  ⊢ gl_E (wk_p w) i ≤ edge f w i ∧ edge f w i ≤ gl_E (wk_p w) i
    · simp only [edge, if_neg c, le_refl, and_self]
  refine P _ hp (q0.trans p0) (p1.trans q1) (edge f w) ⟨(T _).2.trans m0, m1.trans (T _).1⟩ (fun i hi => ?_) fun j hj => (B j hj).2.2
  --> i : ℕ;  hi : i < gl_n (wk_p w) + 1  ⊢ |edge f w i - gl_E (wk_p w) i| ≤ gl_s (wk_p w) i
  obtain ⟨p, q, -⟩ := of_ite (edges i hi)
  --> p : gl_E (wk_p w) i - wk_T0 w i ≤ gl_s (wk_p w) i;  q : wk_T1 w i - gl_E (wk_p w) i ≤ gl_s (wk_p w) i
  exact abs_le.2 ⟨by linarith [(T i).1], by linarith [(T i).2]⟩

theorem no_anchor (H : Hyp) (K : Known) (P : ∀ {f g}, Sol f g → Pieces f) (S : Sol f g) (ha : Anchor g a) : 5 < |a| := by
  obtain ⟨h3, cR, G1, G2, cells, walks, link, slack⟩ := of_ite H
  --> h3 : 3 ≤ wk_a (wk_size 2);  cR : wk_covers (wk_size 3) (-5) (-wk_a (wk_size 2)) = 1
  --> G1 : kn_num 8 (wk_size 3) < 32;  G2 : kn_num 8 (wk_size 3) ≤ 2 * wk_a (wk_size 2)
  --> cells : ∀ u < wk_size 2, wk_okCell u = 1
  --> walks : ∀ w < wk_size 0 + wk_size 1 + 1, wk_okWalk w (wk_p w) = 1
  --> link : ∀ k < wk_size 1, wk_P (wk_size 0 + (k + 1)) 0 ≤ wk_P (wk_size 0 + k) 1
  --> slack : ∀ k < wk_size 1 + 1, gl_slack (wk_p (wk_size 0 + k)) ≤ 0
  have both {A} (h : ∀ {f g a}, Sol f g → Anchor g a → 0 ≤ a → ¬a ≤ A) {f g a} (S : Sol f g) (ha : Anchor g a) : A < |a| :=
    lt_abs.2 ((le_total 0 a).imp (fun c => not_le.1 (h S ha c)) fun c => not_le.1 (h S.mirror ha.mirror (by linarith)))
  have z : wk_a 0 = 0 := by simp [wk_a]
  have near {f g a} (S : Sol f g) (ha : Anchor g a) (h0 : 0 ≤ a) (h1 : a ≤ wk_a (wk_size 2)) : False := by
    obtain ⟨n, e⟩ := Nat.exists_eq_add_one_of_ne_zero fun e : wk_size 2 = 0 => by rw [e] at h3; /-> h3 : 3 ≤ wk_a 0;  e : wk_size 2 = 0 -/ linarith
    --> n : ℕ;  e : wk_size 2 = n + 1
    obtain ⟨u, hu, h0, h1⟩ := chain (lo := wk_a) (hi := fun u => wk_a (u + 1)) (n := n) (fun _ _ => le_rfl) (z.trans_le h0)
      (by rwa [e] at h1)
    --> u : ℕ;  hu : u < n + 1;  h0 : wk_a u ≤ a;  h1 : a ≤ wk_a (u + 1)
    rw [← e] at hu
    --> hu : u < wk_size 2
    have C w (hw : w < wk_size 0 + wk_size 1 + 1) : Claim f w := by
      induction w using Nat.strong_induction_on with | _ w ih =>
        --> ih : ∀ m < w, m < wk_size 0 + wk_size 1 + 1 → Claim f m
        exact walk K S (P S) ha hu (cells u hu) h0 h1 (walks w hw) fun v hv => ih v hv (by omega)
    obtain ⟨u0, u1⟩ := pin_mem K S ha (cells u hu) h0 h1
    --> u0 : wk_pin0 u ≤ pin f;  u1 : pin f ≤ wk_pin1 u
    obtain ⟨-, -, -, -, p0, p1⟩ := of_ite (cells u hu)
    --> p0 : wk_P (wk_size 0) 0 ≤ wk_pin0 u;  p1 : wk_pin1 u ≤ wk_P (wk_size 0 + wk_size 1) 1
    obtain ⟨k, hk, p0, p1⟩ := chain (lo := fun k => wk_P (wk_size 0 + k) 0) (hi := fun k => wk_P (wk_size 0 + k) 1) link
      (p0.trans u0) (u1.trans p1)
    --> k : ℕ;  hk : k < wk_size 1 + 1;  p0 : wk_P (wk_size 0 + k) 0 ≤ pin f
    --> p1 : pin f ≤ wk_P (wk_size 0 + k) 1
    exact (C _ (by omega) p0 p1).1.not_ge (slack k hk)
  refine both (fun {f g a} S ha h0 h5 => ?_) S ha
  --> S✝ : Sol f✝ g✝;  ha✝ : Anchor g✝ a✝;  h0 : 0 ≤ a;  h5 : a ≤ 5  ⊢ False
  have h1 := not_le.1 (near S ha h0)
  --> h1 : wk_a (wk_size 2) < a
  have R := good K S.mirror ha.mirror cR (neg_le_neg h5) (neg_le_neg h1.le)
  --> R : Good (mir f) (mir g) (-a) (Kn.rec (wk_size 3))
  obtain ⟨G, N⟩ := R.next G1
  --> G : ℝ;  N : Next (mir f) (mir g) (-a) G
  exact (both near S.mirror N.anchor).not_ge (abs_le.2 ⟨by linarith [N.gap], by linarith [(R.G1 G N).trans G2]⟩)

set_option exponentiation.threshold 400 in
theorem L_le : gl_L ≤ 0.2343 := by unfold gl_L; norm_num

theorem sound (hE : Ev.Hyp) (hR : Rb.Hyp) (hG : Gl.Hyp) (H : Hyp) (hL : value < gl_L)
    (K : ∀ i < kn_count, Know (Kn.rec i)) (C : Cover 4 5) : False := by
  obtain ⟨f, g, S⟩ := exists_sol
  --> f g : ℝ → ℝ;  S : Sol f g
  obtain ⟨a, ha, -, h⟩ := C S (S.isBest 0) (by simpa using Dee.f_tube S (hL.le.trans L_le) 0)
  --> a : ℝ;  ha : Anchor g a;  h : |a| ≤ 5
  exact (no_anchor H K (pieces hE hR hG hL) S ha).not_ge h

end W.Wk

end

section -- Final.L.Ct.Lift


/-! Generated by gen/Ct/pre.py. -/

namespace W.Ct

noncomputable def rd_s (n : ℕ) : ℕ := (Numerics.«ct_step» (Numerics.«ct_job» «n»))
noncomputable def rd_a (n : ℕ) : ℕ := (Numerics.«ct_st» «n» (3 : ℕ) (0 : ℕ))
noncomputable def rd_G (n : ℕ) («c» : ℕ) : ℕ := ((Numerics.«ct_off» «n» «c»))
noncomputable def rd_grid (n : ℕ) («c» : ℕ) : ℕ := ((Numerics.«ct_par» «n» ((3 : ℕ) + «c»)))
noncomputable def rd_nb (n : ℕ) («c» : ℕ) : ℕ := ((if ((Numerics.«ct_on» (Numerics.«ct_job» «n») «c») = (0 : ℕ)) then (0 : ℕ) else (((Numerics.«ct_cells» (rd_s n) (Numerics.«ct_st» «n» ((2 : ℕ) * «c») (2 : ℕ))) + (Numerics.«ct_cells» (rd_s n) (Numerics.«ct_st» «n» (((2 : ℕ) * «c») + (1 : ℕ)) (2 : ℕ)))) + (2 : ℕ))))
noncomputable def rd_mb (n : ℕ) : ℕ := (max ((rd_nb n) (0 : ℕ)) (max ((rd_nb n) (1 : ℕ)) ((rd_nb n) (2 : ℕ))))
noncomputable def rd_X (n : ℕ) («c» : ℕ) («b» : ℕ) : ℕ := ((Numerics.«ct_sub» (Numerics.«ct_pt» (Numerics.«ct_cut» (rd_s n) (Numerics.«ct_st» «n» ((2 : ℕ) * «c») (2 : ℕ)) (Numerics.«ct_st» «n» (((2 : ℕ) * «c») + (1 : ℕ)) (2 : ℕ)) «b»)) Numerics.«ct_c16»))
noncomputable def rd_nr (n : ℕ) («c» : ℕ) : ℕ := ((if (((Numerics.«ct_on» (Numerics.«ct_job» «n») «c») ≠ (0 : ℕ)) ∧ (((Numerics.«ct_gt» ((rd_X n) «c» (0 : ℕ)) (Numerics.«ct_neg» (Numerics.«ct_st» «n» ((2 : ℕ) * «c») (2 : ℕ)))) = (0 : ℕ)) ∧ (((Numerics.«ct_gt» (Numerics.«ct_st» «n» (((2 : ℕ) * «c») + (1 : ℕ)) (2 : ℕ)) ((rd_X n) «c» (rd_mb n))) = (0 : ℕ)) ∧ ((∑ «b» ∈ Finset.range (rd_mb n), (if (((Numerics.«ct_gt» ((rd_X n) «c» «b») ((rd_X n) «c» («b» + (1 : ℕ)))) = (0 : ℕ)) ∧ (((Numerics.«ct_gt» Numerics.«ct_c0» ((rd_X n) «c» «b»)) = (0 : ℕ)) ∨ ((Numerics.«ct_gt» ((rd_X n) «c» («b» + (1 : ℕ))) Numerics.«ct_c0») = (0 : ℕ)))) then (0 : ℕ) else (1 : ℕ))) = (0 : ℕ))))) then (Numerics.«ct_count» ((rd_grid n) «c»)) else (0 : ℕ)))
noncomputable def rd_mr (n : ℕ) : ℕ := (max ((rd_nr n) (0 : ℕ)) (max ((rd_nr n) (1 : ℕ)) ((rd_nr n) (2 : ℕ))))

-- Left out here: 56 repetitive declarations (rd_S, rd_XM, rd_XW, …, rd_hazard).
noncomputable def rd_md (n : ℕ) : ℕ := (max ((rd_nd n) (0 : ℕ)) ((rd_nd n) (1 : ℕ)))

-- Left out here: 10 repetitive declarations (rd_sec, rd_bend, rd_frac, …, Hyp).
open Set Filter Topology
noncomputable section

@[ext] structure Pt where
  (f g : ℝ → ℝ)
  a : ℝ
  sol : Sol f g
  anchor : Anchor g a

def sg (h : ℕ) : ℝ := if h % 2 = 1 then 1 else -1

@[simp] theorem sg_zero : sg 0 = -1 := rfl
@[simp] theorem sg_one : sg 1 = 1 := rfl

namespace Pt

variable (P : Pt) {ξ : ℝ}

@[simps -fullyApplied] def neg : Pt := ⟨mir P.f, mir P.g, -P.a, P.sol.mirror, P.anchor.mirror⟩
def side (h : ℕ) : Pt := if h % 2 = 1 then P else P.neg
def T : ℝ := top P.f P.a
def H : ℝ := risk P.g P.a
def d (ξ : ℝ) : ℝ := P.f (P.a + ξ) - P.a
def e (y : ℝ) : ℝ := P.g (P.a + y) - P.a
def area : ℝ := 2 * ∫ ξ in 0..P.T, P.d ξ

open Classical in
/-- The greatest `land` that a record could have. -/
def ℓ : ℝ := if Anchor P.g (P.a + P.T) then P.T else Function.rightLim P.d P.T

/-- The joint density of `a + ξ` and `a + y`, over `pX a * phi y`. -/
def w (y ξ : ℝ) : ℝ := Real.exp (P.d ξ * y - P.d ξ ^ 2 / 2 - P.a * ξ / 16 - ξ ^ 2 / 32)
def Z (y : ℝ) : ℝ := ∫ ξ in -P.neg.T..P.T, P.w y ξ
def m (y : ℝ) : ℝ := (∫ ξ in -P.neg.T..P.T, P.w y ξ * P.d ξ) / P.Z y

structure Link (Q : Pt) (G : ℝ) : Prop where
  next : Next P.f P.g P.a G
  f : Q.f = P.f
  g : Q.g = P.g
  a : Q.a = P.a + G

@[simp] protected theorem neg_neg : P.neg.neg = P := by ext1 <;> simp
@[simp] theorem side_zero : P.side 0 = P.neg := rfl
@[simp] theorem side_one : P.side 1 = P := rfl
@[simp] theorem neg_H : P.neg.H = P.H := by simp [H, risk_mir]
@[simp] theorem neg_d : P.neg.d ξ = -P.d (-ξ) := by simp [d, mir, add_comm, sub_eq_add_neg]
@[simp] theorem neg_e : P.neg.e ξ = -P.e (-ξ) := by simp [e, mir, add_comm, sub_eq_add_neg]

theorem d_mono : Monotone P.d := fun _ _ h => sub_le_sub_right (P.sol.f_mono (add_le_add le_rfl h)) _
theorem e_mono : Monotone P.e := fun _ _ h => sub_le_sub_right (P.sol.g_mono (add_le_add le_rfl h)) _
theorem tame_d : Tame P.d := by have := P.sol.f_lin.tame; unfold d; /-> this : Tame P.f  ⊢ Tame fun ξ => P.f (P.a + ξ) - P.a -/ fun_prop
theorem tame_e : Tame P.e := by have := P.sol.g_lin.tame; unfold e; /-> this : Tame P.g  ⊢ Tame fun y => P.g (P.a + y) - P.a -/ fun_prop
theorem T_nonneg : 0 ≤ P.T := P.anchor.top_nonneg P.sol
theorem T_le : P.T ≤ 16 := top_le ..
theorem d_nonneg (h : 0 < ξ) : 0 ≤ P.d ξ := sub_nonneg.2 (P.anchor.le_f P.sol (lt_add_of_pos_right _ h))
theorem d_le_one (h : ξ < P.T) : P.d ξ ≤ 1 := sub_le_iff_le_add'.2 (P.anchor.before P.sol ((add_lt_add_iff_left _).2 h))
theorem best (ξ : ℝ) : IsBest P.g (P.a + ξ) (P.a + P.d ξ) := by rw [d, add_sub_cancel]; /-> ⊢ IsBest P.g (P.a + ξ) (P.f (P.a + ξ)) -/ exact P.sol.isBest _

theorem best_ℓ : IsBest P.g (P.a + P.T) (P.a + P.ℓ) := by
  unfold ℓ; split_ifs with h; /-> h : Anchor P.g (P.a + P.T)  ⊢ IsBest P.g (P.a + P.T) (P.a + P.T) -/ exact h
  --> h : ¬Anchor P.g (P.a + P.T)  ⊢ IsBest P.g (P.a + P.T) (P.a + Function.rightLim P.d P.T)
  exact (isClosed_isBest P.sol.g_lin.tame).mem_of_tendsto (((tendsto_id'.2 nhdsWithin_le_nhds).const_add P.a).prodMk_nhds
    ((P.d_mono.tendsto_rightLim P.T).const_add P.a)) (.of_forall P.best)

theorem ℓ_le_d (h : P.T < ξ) : P.ℓ ≤ P.d ξ := le_of_add_le_add_left (P.best_ℓ.mono (P.best ξ) ((add_lt_add_iff_left _).2 h))

theorem le_ℓ {c : ℝ} (h : Anchor P.g (P.a + P.T) → c ≤ P.T) (k : ∀ ξ, P.T < ξ → c ≤ P.d ξ) : c ≤ P.ℓ := by
  unfold ℓ; split_ifs with e
  --> e : Anchor P.g (P.a + P.T)  ⊢ c ≤ P.T
  exacts [h e, ge_of_tendsto (P.d_mono.tendsto_rightLim P.T) (eventually_nhdsWithin_of_forall k)]

theorem ℓ_nonneg : 0 ≤ P.ℓ := P.le_ℓ (fun _ => P.T_nonneg) fun _ h => P.d_nonneg (P.T_nonneg.trans_lt h)

/-- The envelope theorem. -/
theorem V_top : Dee.V P.f P.g (P.a + P.T) = P.H + P.T ^ 2 / 16 - P.area / 16 := by
  let F (x : ℝ) := 8 * Dee.V P.f P.g (P.a + x) - x ^ 2 / 2 + ∫ ξ in 0..x, P.d ξ
  have i (x y) : IntervalIntegrable P.d MeasureTheory.volume x y := P.d_mono.intervalIntegrable
  have key (n : ℕ) : ∀ x y, x ≤ y → 2 ^ n * |F y - F x| ≤ (y - x) * (P.d y - P.d x) := by
    induction n with
    | zero =>
      --> ⊢ ∀ (x y : ℝ), x ≤ y → 2 ^ 0 * |F y - F x| ≤ (y - x) * (P.d y - P.d x)
      intro x y h
      --> x y : ℝ;  h : x ≤ y
      have h1 := intervalIntegral.integral_mono_on h (i x y) intervalIntegrable_const fun _ k => P.d_mono k.2
      --> h1 : ∫ (u : ℝ) in x..y, P.d u ≤ ∫ (u : ℝ) in x..y, P.d y
      have h2 := intervalIntegral.integral_mono_on h intervalIntegrable_const (i x y) fun _ k => P.d_mono k.1
      --> h2 : ∫ (u : ℝ) in x..y, P.d x ≤ ∫ (u : ℝ) in x..y, P.d u
      rw [intervalIntegral.integral_const, smul_eq_mul, ← intervalIntegral.integral_interval_sub_left (i 0 y) (i 0 x)] at h1 h2
      --> h1 : (∫ (x : ℝ) in 0..y, P.d x) - ∫ (x : ℝ) in 0..x, P.d x ≤ (y - x) * P.d y
      --> h2 : (y - x) * P.d x ≤ (∫ (x : ℝ) in 0..y, P.d x) - ∫ (x : ℝ) in 0..x, P.d x
      simp only [F, (P.best _).V_eq P.sol, pow_zero, one_mul, abs_le]
      exact ⟨by linear_combination h2 + 8 * P.best x (P.a + P.d y), by linear_combination h1 + 8 * P.best y (P.a + P.d x)⟩
    | succ n ih =>
      --> ih : ∀ (x y : ℝ), x ≤ y → 2 ^ n * |F y - F x| ≤ (y - x) * (P.d y - P.d x)
      --> ⊢ ∀ (x y : ℝ), x ≤ y → 2 ^ (n + 1) * |F y - F x| ≤ (y - x) * (P.d y - P.d x)
      intro x y h
      --> x y : ℝ;  h : x ≤ y
      linear_combination 2 * ih x ((x + y) / 2) (by linarith) + 2 * ih ((x + y) / 2) y (by linarith) +
        2 ^ (n + 1) * abs_sub_le (F y) (F ((x + y) / 2)) (F x)
  have : F P.T = F 0 := by
    by_contra h
    --> h : ¬F P.T = F 0  ⊢ False
    obtain ⟨n, hn⟩ := pow_unbounded_of_one_lt ((P.T - 0) * (P.d P.T - P.d 0) / |F P.T - F 0|) one_lt_two
    --> n : ℕ;  hn : (P.T - 0) * (P.d P.T - P.d 0) / |F P.T - F 0| < 2 ^ n
    exact (key n _ _ P.T_nonneg).not_gt ((div_lt_iff₀ (abs_sub_pos.2 h)).1 hn)
  simp only [F, add_zero, intervalIntegral.integral_same, IsBest.V_eq P.anchor P.sol] at this
  --> this : 8 * Dee.V P.f P.g (P.a + P.T) - P.T ^ 2 / 2 + ∫ (ξ : ℝ) in 0..P.T, P.d ξ = 8 * ((P.a - P.a) ^ 2 / 16 + risk P.g P.a) - 0 ^ 2 / 2
  rw [H, area]; /-> ⊢ Dee.V P.f P.g (P.a + P.T) = risk P.g P.a + P.T ^ 2 / 16 - (2 * ∫ (ξ : ℝ) in 0..P.T, P.d ξ) / 16 -/ linear_combination this / 8

theorem energy : (P.ℓ - P.T) ^ 2 / 16 + risk P.g (P.a + P.ℓ) = P.H + P.T ^ 2 / 16 - P.area / 16 := by
  rw [← V_top, P.best_ℓ.V_eq P.sol, add_sub_add_left_eq_sub]

variable {P} {Q : Pt} {G : ℝ}

theorem Link.symm (h : P.Link Q G) : Q.neg.Link P.neg G := by
  constructor <;> simp only [neg_f, neg_g, neg_a, h.f, h.g, h.a]
  --> ⊢ Next (mir P.f) (mir P.g) (-(P.a + G)) G
  exacts [h.next.symm P.anchor, by ring]

theorem Link.eq (h : P.Link Q G) : P.T + Q.neg.T = G := by simp only [T, neg_f, neg_a, h.f, h.a, h.next.eq]

end Pt

end

end W.Ct

end

section -- Final.L.Ct.Spec



/-! What intervals and nodes mean. See gen/Ct/NOTES.md. -/

namespace W.Ct

open Numerics

noncomputable section

def lo (c : ℕ) : ℝ := (2147483648 - (c / 4294967296 : ℕ)) / 1048576
def hi (c : ℕ) : ℝ := ((c % 4294967296 : ℕ) - 2147483648) / 1048576

structure Mem (x : ℝ) (c : ℕ) : Prop where
  bounds : c ≤ 18446744073709551615 → lo c ≤ x ∧ x ≤ hi c

scoped infix:50 " ∊ " => Mem

/-- The situation in job `q`: the well of an anchor and, where the job uses them, those of its neighbours. -/
structure Cfg where
  q : ℕ
  well : ℕ → Pt
  G : ℕ → ℝ
  hv : value ≤ 0.2343
  abs_a : |(well 1).a| ≤ 256
  link : ∀ h < 2, ct_on q (2 * h) ≠ 0 → ((well 1).side h).Link ((well (2 * h)).side h) (G (2 + h)) ∧ G (1 + 3 * h) = G (2 + h)

namespace Cfg

variable (C : Cfg)

def half (h : ℕ) : Pt := (C.well (h / 2)).side h
def off (c : ℕ) : ℝ := if c = 1 then 0 else if c = 0 then -C.G 2 else C.G 3

/-- The log mass and the mean of well `c`, in the frame of well 1. -/
def lz (c : ℕ) (y : ℝ) : ℝ := Real.log ((C.well c).Z (y - C.off c)) + (y - (C.well 1).a / 16 - 17 / 32 * C.off c) * C.off c
def mean (c : ℕ) (y : ℝ) : ℝ := (C.well c).m (y - C.off c) + C.off c
def ω (h : ℕ) : ℝ := if ct_on C.q (2 * h) = 0 then 0 else C.lz (2 * h) (sg h * (9 / 4)) - C.lz 1 (sg h * (9 / 4))

def val (h : ℕ) : ℕ → ℝ
  | 0 => (C.half h).a
  | 1 => (C.half h).H
  | 2 => (C.half h).T
  | 3 => C.G h
  | 4 => (C.half h).ℓ
  | _ => max (min (C.ω (h - 2)) 16) (-64)

structure Cell (h j : ℕ) (ξ : ℝ) : Prop where
  gt : j * ct_step C.q / 1048576 < ξ
  le : ξ ≤ (j + 1) * ct_step C.q / 1048576
  lt : ξ < (C.half h).T

structure Fits (h : ℕ) (b : ℕ → ℕ) : Prop where
  val : ∀ k < 6, C.val h k ∊ b k
  slope : ∀ j ξ, C.Cell h j ξ → (C.half h).d ξ / ξ ∊ b (6 + j)

theorem half_eq (c : ℕ) {h : ℕ} (hh : h < 2) : C.half (2 * c + h) = (C.well c).side h := by
  simp only [half, Pt.side, Nat.mul_add_mod, show (2 * c + h) / 2 = c by omega]

theorem half_own {h : ℕ} (hh : h < 2) : C.half (2 + h) = (C.well 1).side h := C.half_eq 1 hh

theorem left (h : ct_on C.q 0 ≠ 0) : (C.well 0).Link (C.well 1) (C.G 2) := by simpa using (C.link 0 two_pos h).1.symm
theorem right (h : ct_on C.q 2 ≠ 0) : (C.well 1).Link (C.well 2) (C.G 3) := (C.link 1 one_lt_two h).1

end Cfg

/-- What `round n` may assume. -/
structure Known (C : Cfg) (n : ℕ) : Prop where
  job : ct_job n = C.q
  one_le : ∀ h < 6, 1 ≤ (C.half h).T
  ℓ_le : ∀ h < 6, (C.half h).ℓ ≤ 64
  a : ∀ h < 6, (C.half h).a ∊ ct_st n h 0
  H : ∀ h < 6, (C.half h).H ∊ ct_st n h 1
  T : ∀ h < 6, (C.half h).T ∊ ct_st n h 2
  G : ∀ h < 6, C.G h ∊ ct_st n h 3
  ℓ : ∀ h < 6, (C.half h).ℓ ∊ ct_st n h 4
  ω : ∀ h < 2, max (min (C.ω h) 16) (-64) ∊ ct_st n (2 + h) 5
  slope : ∀ h < 6, ∀ j ξ, C.Cell h j ξ → (C.half h).d ξ / ξ ∊ ct_slope n h (ct_step C.q) j
  swept : ∀ h < 6, (C.half h).area ∊ ct_swept n h (ct_st n h 2)

/-- The first half of `round`. -/
structure Seen (C : Cfg) (n : ℕ) : Prop where
  omega : ∀ h < 2, C.ω h ∊ rd_omega n h
  seen : ∀ h < 2, ∀ y Y, y ∊ Y → (C.half (2 + h)).e y ∊ rd_seen n h Y

/-- The second half. -/
structure Round (C : Cfg) (n : ℕ) : Prop where
  alive : ct_round n ≠ 0
  next : ct_round n = 1 → ∀ h < 2, C.Fits (2 + h) (ct_box (n + 1) (2 + h))

end

end W.Ct

end

section -- Final.L.Ct.Iv



/-! Fixed-point intervals, and the tactic `iv`. Owner: helper3. -/

namespace W.Ct

open Numerics Set
open Finset (range)

section

open Lean Meta Elab Tactic

theorem mem_of_eq {y : ℝ} {a : ℕ} (x : ℝ) (hx : x ∊ a) (h : y = x) : y ∊ a := h ▸ hx

meta partial def ivSolve (facts : Array Expr) (g : MVarId) : TacticM (List MVarId) := g.withContext do
  if ← g.isAssigned then return []
  let t := (← instantiateMVars (← g.getType)).cleanupAnnotations
  unless ← isProp t do return [g]
  let named (n : Name) : MetaM (Array Expr) := return (← (#[n] ++ #[1, 2, 3, 4].map n.appendIndexAfter).filterM (hasConst ·)).map mkConst
  let mut rules := #[]
  if t.isAppOf (``Mem) then
    let head := t.appArg!.headBeta.getAppFn
    rules ← (facts ++ (← getLocalHyps).reverse).filterM fun e => do
      let t := (← instantiateMVars (← inferType e)).cleanupAnnotations.getForallBody.cleanupAnnotations
      return t.isAppOf (``Mem) && t.appArg!.headBeta.getAppFn == head
    if let .const (.str _ s) _ := head then rules := rules ++ (← named ((``Mem).str (s.dropPrefix "ct_").toString))
  else
    if ← withReducible g.assumptionCore then return []
    rules ← named (t.getAppFn.constName.str "auto")
    if rules.isEmpty then
      if t.hasExprMVar || (t.find? (·.isConstOf (``Real))).isSome then return [g]
      return ← evalTacticAt (← `(tactic| first | decide | omega | skip)) g
  let start ← Tactic.saveState
  let mut best := (start, [g])
  for e in rules do
    if let some gs ← observing? (withReducible (g.apply e)) then
      let gs ← gs.flatMapM (ivSolve facts)
      if gs.isEmpty then return []
      best := (← Tactic.saveState, gs)
      start.restore
  best.1.restore
  return best.2

/-- Reduces `x ∊ c` to `x = y`, where `y` is built by following `c`: `ct_foo ..` is enclosed by a given fact, a hypothesis,
or `Mem.foo`, `Mem.foo_1`, ..., and `rd_foo ..` by `Mem.rd_foo`. A side condition `P ..` may use `P.auto`. -/
scoped elab "iv" ts:(colGt term:max)* : tactic => focus <| withMainContext do
  let facts ← ts.mapM fun t => Term.withoutModifyingElabMetaStateWithInfo do
    let e ← Term.elabTerm t none
    Term.synthesizeSyntheticMVars (postpone := .no) (ignoreStuckTC := true)
    return (← abstractMVars (← instantiateMVars e)).expr
  let g :: eq :: rest ← (← getMainGoal).applyConst ``mem_of_eq | failure
  let gs ← ivSolve facts g
  setGoals (gs ++ (← evalTacticAt (← `(tactic| try with_reducible rfl)) eq) ++ rest)

/-- `literals c1_2 c0to1` proves `Mem.c1_2 : 1 / 2 ∊ ct_c1_2` and `mem_c0to1 : 0 ≤ x → x ≤ 1 → x ∊ ct_c0to1`. -/
scoped elab "literals" ns:(colGt ident)* : command => ns.forM fun n => do
  let s := n.getId.toString
  let c := mkIdent (.str `Numerics ("ct_" ++ s))
  unless ← hasConst c.getId do return
  let vs ← ((s.drop 1).toString.splitOn "to").mapM fun v =>
    return (⟨← ofExcept (Parser.runParserCategory (← getEnv) `term ((v.replace "m" "-").replace "_" "/"))⟩ : Term)
  let h ← `(Mem.mk fun _ => by norm_num only [lo, hi, $c:ident, and_self])
  Command.elabCommand <| ← match vs with
    | [l, u] => `(theorem $(mkIdent (.mkSimple ("mem_" ++ s))) {x : ℝ} (h0 : $l ≤ x) (h1 : x ≤ $u) : x ∊ $c :=
        ⟨fun k => ⟨(($h : $l ∊ $c).1 k).1.trans h0, h1.trans (($h : $u ∊ $c).1 k).2⟩⟩)
    | _ => `(theorem $(mkIdent (.str `Mem s)) : $(vs.head!) ∊ $c := $h)

end

literals c0 c1 c2 c3 c4 c6 c7 c8 c15 c16 c17 c32 c44 c64 c256 c1_2 c1_8 c1_16 c1_32 c1_128 c1_1024 c1_1048576 c3_2 c7_8 c9_4
  cm2 cm7 cm63 cm64 cm256 cm1_2 cm17_2 cm1_1048576
  c0to1 c0to2 c0to1_8 c2to32 cm64to16 cm1_2to1_2 cm1_1024to1_1024 cm1_262144to1_262144

set_option allowUnsafeReducibility true in
attribute [irreducible] ct_pt ct_neg ct_add ct_sub ct_mul ct_hull ct_meet ct_imax ct_imin ct_high ct_low ct_by16 ct_inv ct_gt ct_some ct_out
  ct_total ct_ofReal ct_ex ct_lg ct_sig ct_lerp ct_quad ct_cells ct_below

noncomputable section

variable {x y z t α β : ℝ} {a b c e h i j k l m n q s : ℕ} {p : Prop} [Decidable p]

/-- `m` is the code of an upper bound on `x`. -/
scoped notation:50 x:51 " ≼ " m:51 => x * 1048576 + 2147483648 ≤ ((m : ℕ) : ℝ)

theorem cast_sub_le (a b : ℕ) : (a : ℝ) - b ≤ (a - b : ℕ) := sub_le_iff_le_add.2 (by exact_mod_cast le_tsub_add)

theorem le_cast_div (a b : ℕ) (h : 0 < b := by omega) : (a : ℝ) + 1 ≤ (a / b : ℕ) * b + b := by
  exact_mod_cast Nat.lt_div_mul_add h

theorem Mem.raw (hx : x ∊ a) (h : a ≤ 18446744073709551615) : -x ≼ a / 4294967296 ∧ x ≼ a % 4294967296 := by
  have := hx.1 h
  --> this : lo a ≤ x ∧ x ≤ hi a
  rw [lo, hi] at this
  --> this : (2147483648 - ↑(a / 4294967296)) / 1048576 ≤ x ∧ x ≤ (↑(a % 4294967296) - 2147483648) / 1048576
  exact ⟨by linear_combination 1048576 * this.1, by linear_combination 1048576 * this.2⟩

theorem mem_fail : x ∊ ct_fail := ⟨fun h => absurd h (Nat.not_succ_le_self _)⟩

theorem mem_ite (ha : p → x ∊ a) (hb : ¬p → x ∊ b) : x ∊ if p then a else b := iteInduction ha hb

theorem mem_guard (h : p → x ∊ a) : x ∊ if p then a else ct_fail := mem_ite h fun _ => mem_fail

theorem mem_mk (H : p → -x ≼ l ∧ x ≼ h) : x ∊ if p ∧ h < 4294967296 then l * 4294967296 + h else ct_fail :=
  mem_guard fun k => ⟨fun _ => by
    --> ⊢ lo (l * 4294967296 + h) ≤ x ∧ x ≤ hi (l * 4294967296 + h)
    have (B : ℕ) (k : h < B) : (l * B + h) / B = l := Nat.div_eq_of_lt_le (Nat.le_add_right ..) (by rwa [Nat.succ_mul, Nat.add_lt_add_iff_left])
    rw [lo, hi, this _ k.2, Nat.mul_add_mod_of_lt k.2]
    --> ⊢ (2147483648 - ↑l) / 1048576 ≤ x ∧ x ≤ (↑h - 2147483648) / 1048576
    exact ⟨by linear_combination (H k.1).1 / 1048576, by linear_combination (H k.1).2 / 1048576⟩⟩

theorem Mem.between (hx : x ∊ a) (hz : z ∊ a) (h1 : x ≤ y) (h2 : y ≤ z) : y ∊ a := ⟨fun h => ⟨(hx.1 h).1.trans h1, h2.trans (hz.1 h).2⟩⟩

theorem connected (a : ℕ) : OrdConnected {x | x ∊ a} := ⟨fun _ hx _ hz _ h => hx.between hz h.1 h.2⟩

theorem Mem.pt : n / 1048576 ∊ ct_pt n := by
  have := cast_sub_le 2147483648 n
  --> this : ↑2147483648 - ↑n ≤ ↑(2147483648 - n)
  rw [ct_pt]; refine mem_mk fun _ => ?_
  --> x✝ : 0 ≤ n
  --> ⊢ -(↑n / 1048576) * 1048576 + 2147483648 ≤ ↑(2147483648 - n) ∧ ↑n / 1048576 * 1048576 + 2147483648 ≤ ↑(2147483648 + n)
  push_cast at this ⊢; /-> this : 2147483648 - ↑n ≤ ↑(2147483648 - n)  ⊢ … ∧ ↑n / 1048576 * 1048576 + 2147483648 ≤ 2147483648 + ↑n -/ exact ⟨by linear_combination this, by linear_combination⟩

theorem Mem.neg (hx : x ∊ a) : -x ∊ ct_neg a := by rw [ct_neg]; /-> ⊢ -x ∊ if a ≤ 18446744073709551615 ∧ a / 4294967296 < 4294967296 then a % 4294967296 * 4294967296 + a / 4294967296 else ct_fail -/ exact mem_mk fun h => by rw [neg_neg]; /-> h : a ≤ 18446744073709551615  ⊢ x * 1048576 + 2147483648 ≤ ↑(a % 4294967296) ∧ -x * 1048576 + 2147483648 ≤ ↑(a / 4294967296) -/ exact (hx.raw h).symm

theorem raw_add (hx : x ≼ a) (hy : y ≼ b) (h : z = x + y := by ring) : z ≼ a + b - 2147483648 := by
  refine le_trans ?_ (cast_sub_le ..)
  --> ⊢ z * 1048576 + 2147483648 ≤ ↑(a + b) - ↑2147483648
  push_cast; /-> ⊢ z * 1048576 + 2147483648 ≤ ↑a + ↑b - 2147483648 -/ linear_combination hx + hy + 1048576 * h

theorem Mem.add (hx : x ∊ a) (hy : y ∊ b) : x + y ∊ ct_add a b := by
  rw [ct_add]; /-> ⊢ x + y ∊ if (a ≤ 18446744073709551615 ∧ b ≤ 18446744073709551615) ∧ a % 4294967296 + b % 4294967296 - 2147483648 < 4294967296 then (a / 4294967296 + b / 4294967296 - 2147483648) * 4294967296 + (a % 4294967296 + b % 4294967296 - 2147483648) else ct_fail -/ exact mem_mk fun h => ⟨raw_add (hx.raw h.1).1 (hy.raw h.2).1, raw_add (hx.raw h.1).2 (hy.raw h.2).2⟩

theorem Mem.sub (hx : x ∊ a) (hy : y ∊ b) : x - y ∊ ct_sub a b := by
  rw [ct_sub]; /-> ⊢ x - y ∊ if (a ≤ 18446744073709551615 ∧ b ≤ 18446744073709551615) ∧ a % 4294967296 + b / 4294967296 - 2147483648 < 4294967296 then (a / 4294967296 + b % 4294967296 - 2147483648) * 4294967296 + (a % 4294967296 + b / 4294967296 - 2147483648) else ct_fail -/ exact mem_mk fun h => ⟨raw_add (hx.raw h.1).1 (hy.raw h.2).2, raw_add (hx.raw h.1).2 (hy.raw h.2).1⟩

theorem raw_le (hy : y ≼ a) (h : x ≤ y) : x ≼ a := by linear_combination hy + 1048576 * h
theorem raw_max (h : x ≼ a ∨ x ≼ b) : x ≼ max a b := by rwa [Nat.cast_max, le_max_iff]
theorem raw_min (ha : x ≼ a) (hb : x ≼ b) : x ≼ min a b := by rw [Nat.cast_min]; /-> ⊢ x * 1048576 + 2147483648 ≤ min ↑a ↑b -/ exact le_min ha hb

theorem raw_sc (hy : y ≼ h) (hx : x ≤ n / 1048576 * y) : x ≼ (n * h + 1048575) / 1048576 + 2147483648 - 2048 * n := by
  refine le_trans ?_ (cast_sub_le ..)
  --> ⊢ x * 1048576 + 2147483648 ≤ ↑((n * h + 1048575) / 1048576 + 2147483648) - ↑(2048 * n)
  have := le_cast_div (n * h + 1048575) 1048576
  --> this : ↑(n * h + 1048575) + 1 ≤ ↑((n * h + 1048575) / 1048576) * ↑1048576 + ↑1048576
  push_cast at this ⊢; /-> this : ↑n * ↑h + 1048575 + 1 ≤ ↑((n * h + 1048575) / 1048576) * 1048576 + 1048576  ⊢ x * 1048576 + 2147483648 ≤ ↑((n * h + 1048575) / 1048576) + 2147483648 - 2048 * ↑n -/ linear_combination 1048576 * hx + (this + (n : ℝ) * hy) / 1048576

theorem raw_up (hy : -y ≼ l ∧ y ≼ h) (hx : x ≤ (n - 2147483648) / 1048576 * y) : x ≼ if 2147483648 ≤ n then
    ((n - 2147483648) * h + 1048575) / 1048576 + 2147483648 - 2048 * (n - 2147483648) else
    ((2147483648 - n) * l + 1048575) / 1048576 + 2147483648 - 2048 * (2147483648 - n) := by
  refine iteInduction (motive := (x ≼ ·)) (fun k => raw_sc hy.2 ?_) fun k => raw_sc hy.1 ?_
  --> k : 2147483648 ≤ n  ⊢ x ≤ ↑(n - 2147483648) / 1048576 * y
  · rwa [Nat.cast_sub k, Nat.cast_ofNat]
  --> k : ¬2147483648 ≤ n  ⊢ x ≤ ↑(2147483648 - n) / 1048576 * -y
  · rw [Nat.cast_sub (le_of_not_ge k), Nat.cast_ofNat]; /-> ⊢ x ≤ (2147483648 - ↑n) / 1048576 * -y -/ linear_combination hx

theorem Mem.mul (hx : x ∊ a) (hy : y ∊ b) : x * y ∊ ct_mul a b := by
  rw [ct_mul]; refine mem_mk fun k => ?_
  --> k : a ≤ 18446744073709551615 ∧ b ≤ 18446744073709551615  ⊢ (long)
  have h0 := hx.raw k.1
  --> h0 : -x * 1048576 + 2147483648 ≤ ↑(a / 4294967296) ∧ x * 1048576 + 2147483648 ≤ ↑(a % 4294967296)
  --> ⊢ (long)
  have (y : ℝ) : x * y ≤ ((a % 4294967296 : ℕ) - 2147483648) / 1048576 * y ∨ x * y ≤ ((a / 4294967296 : ℕ) - 2147483648) / 1048576 * -y :=
    (le_total 0 y).imp (fun h => by linear_combination y * h0.2 / 1048576) fun h => by linear_combination mul_le_mul_of_nonpos_left h0.1 h / 1048576
  have key {y l h} (hy : -y ≼ l ∧ y ≼ h) := raw_max ((this y).imp (raw_up hy) (raw_up ⟨(neg_neg y).symm ▸ hy.2, hy.1⟩))
  rw [← mul_neg]; exact ⟨key ((neg_neg y).symm ▸ (hy.raw k.2).symm), key (hy.raw k.2)⟩

theorem Mem.left (hx : x ∊ a) : x ∊ ct_hull a b := by
  rw [ct_hull]; /-> ⊢ x ∊ if (a ≤ 18446744073709551615 ∧ b ≤ 18446744073709551615) ∧ max (a % 4294967296) (b % 4294967296) < 4294967296 then max (a / 4294967296) (b / 4294967296) * 4294967296 + max (a % 4294967296) (b % 4294967296) else ct_fail -/ exact mem_mk fun h => ⟨raw_max (.inl (hx.raw h.1).1), raw_max (.inl (hx.raw h.1).2)⟩

theorem Mem.right (hx : x ∊ b) : x ∊ ct_hull a b := by
  rw [ct_hull]; exact mem_mk fun h => ⟨raw_max (.inr (hx.raw h.2).1), raw_max (.inr (hx.raw h.2).2)⟩

theorem Mem.uIcc (hx : x ∊ a) (hz : z ∊ b) (h : y ∈ uIcc x z) : y ∊ ct_hull a b := (connected _).uIcc_subset hx.left hz.right h

theorem Mem.Icc (hx : x ∊ a) (hz : z ∊ b) (h1 : x ≤ y) (h2 : y ≤ z) : y ∊ ct_hull a b := hx.left.between hz.right h1 h2

theorem mem_meet (ha : x ∊ a) (hb : x ∊ b) : x ∊ ct_meet a b := by
  rw [ct_meet]; /-> ⊢ x ∊ if (a ≤ 18446744073709551615 ∧ b ≤ 18446744073709551615) ∧ min (a % 4294967296) (b % 4294967296) < 4294967296 then min (a / 4294967296) (b / 4294967296) * 4294967296 + min (a % 4294967296) (b % 4294967296) else ct_fail -/ exact mem_mk fun h => ⟨raw_min (ha.raw h.1).1 (hb.raw h.2).1, raw_min (ha.raw h.1).2 (hb.raw h.2).2⟩

theorem Mem.imax (hx : x ∊ a) (hy : y ∊ b) : max x y ∊ ct_imax a b := by
  rw [ct_imax]; exact mem_mk fun h => ⟨raw_min (raw_le (hx.raw h.1).1 (neg_le_neg le_sup_left)) (raw_le (hy.raw h.2).1 (neg_le_neg le_sup_right)),
    max_rec' (· ≼ _) (raw_max (.inl (hx.raw h.1).2)) (raw_max (.inr (hy.raw h.2).2))⟩

theorem Mem.imin (hx : x ∊ a) (hy : y ∊ b) : min x y ∊ ct_imin a b := by rw [ct_imin]; iv; /-> ⊢ min x y = -max (-x) (-y) -/ rw [max_neg_neg, neg_neg]

theorem mem_high (h : a ≤ 18446744073709551615 → x = hi a) : x ∊ ct_high a := by
  have := cast_sub_le 4294967296 (a % 4294967296)
  --> this : ↑4294967296 - ↑(a % 4294967296) ≤ ↑(4294967296 - a % 4294967296)
  rw [Nat.cast_ofNat] at this
  --> this : 4294967296 - ↑(a % 4294967296) ≤ ↑(4294967296 - a % 4294967296)
  rw [ct_high]; refine mem_mk fun k => ?_
  --> k : a ≤ 18446744073709551615
  --> ⊢ -x * 1048576 + 2147483648 ≤ ↑(4294967296 - a % 4294967296) ∧ x * 1048576 + 2147483648 ≤ ↑(a % 4294967296)
  rw [h k, hi]; /-> ⊢ -((↑(a % 4294967296) - 2147483648) / 1048576) * 1048576 + 2147483648 ≤ ↑(4294967296 - a % 4294967296) ∧ (↑(a % 4294967296) - 2147483648) / 1048576 * 1048576 + 2147483648 ≤ ↑(a % 4294967296) -/ exact ⟨by linear_combination this, by linear_combination⟩

theorem mem_low (h : a ≤ 18446744073709551615 → x = lo a) : x ∊ ct_low a := by
  have := cast_sub_le 4294967296 (a / 4294967296)
  --> this : ↑4294967296 - ↑(a / 4294967296) ≤ ↑(4294967296 - a / 4294967296)
  rw [Nat.cast_ofNat] at this
  --> this : 4294967296 - ↑(a / 4294967296) ≤ ↑(4294967296 - a / 4294967296)
  rw [ct_low]; refine mem_mk fun k => ?_
  --> k : a ≤ 18446744073709551615
  --> ⊢ -x * 1048576 + 2147483648 ≤ ↑(a / 4294967296) ∧ x * 1048576 + 2147483648 ≤ ↑(4294967296 - a / 4294967296)
  rw [h k, lo]; /-> ⊢ -((2147483648 - ↑(a / 4294967296)) / 1048576) * 1048576 + 2147483648 ≤ ↑(a / 4294967296) ∧ (2147483648 - ↑(a / 4294967296)) / 1048576 * 1048576 + 2147483648 ≤ ↑(4294967296 - a / 4294967296) -/ exact ⟨by linear_combination, by linear_combination this⟩

theorem Mem.high : hi a ∊ ct_high a := mem_high fun _ => rfl
theorem Mem.low : lo a ∊ ct_low a := mem_low fun _ => rfl
theorem Mem.max_hi (hx : x ∊ a) : max x (hi a) ∊ ct_high a := mem_high fun h => max_eq_right (hx.1 h).2
theorem Mem.min_lo (hx : x ∊ a) : min x (lo a) ∊ ct_low a := mem_low fun h => min_eq_right (hx.1 h).1
theorem Mem.le_high (hx : x ∊ a) : ∃ y, y ∊ ct_high a ∧ x ≤ y := ⟨_, hx.max_hi, le_sup_left⟩
theorem Mem.low_le (hx : x ∊ a) : ∃ y, y ∊ ct_low a ∧ y ≤ x := ⟨_, hx.min_lo, inf_le_left⟩

theorem Mem.of_between (hx : x ∊ a) (h0 : min x (lo a) ≤ y) (h1 : y ≤ max x (hi a)) : y ∊ a :=
  ⟨fun h => ⟨(le_min (hx.1 h).1 le_rfl).trans h0, h1.trans (max_le (hx.1 h).2 le_rfl)⟩⟩

theorem Mem.by16 (hx : x ∊ a) : x / 16 ∊ ct_by16 a := by
  have {x a} (h : x ≼ a) : x / 16 ≼ (a + 32212254735) / 16 := by
    have := le_cast_div (a + 32212254735) 16
    --> this : ↑(a + 32212254735) + 1 ≤ ↑((a + 32212254735) / 16) * ↑16 + ↑16
    push_cast at this; /-> this : ↑a + 32212254735 + 1 ≤ ↑((a + 32212254735) / 16) * 16 + 16 -/ linear_combination (h + this) / 16
  rw [ct_by16]; /-> ⊢ x / 16 ∊ if a ≤ 18446744073709551615 ∧ (a % 4294967296 + 32212254735) / 16 < 4294967296 then (a / 4294967296 + 32212254735) / 16 * 4294967296 + (a % 4294967296 + 32212254735) / 16 else ct_fail -/ exact mem_mk fun h => by rw [← neg_div]; /-> h : a ≤ 18446744073709551615  ⊢ -x / 16 * 1048576 + 2147483648 ≤ ↑((a / 4294967296 + 32212254735) / 16) ∧ x / 16 * 1048576 + 2147483648 ≤ ↑((a % 4294967296 + 32212254735) / 16) -/ exact (hx.raw h).imp this this

theorem Mem.inv (hx : x ∊ a) : x⁻¹ ∊ ct_inv a := by
  rw [ct_inv]; refine mem_mk fun k => ?_
  --> k : a / 4294967296 < 2147483648
  --> ⊢ -x⁻¹ * 1048576 + 2147483648 ≤ ↑(2147483648 - 1099511627776 / (a % 4294967296 - 2147483648)) ∧ x⁻¹ * 1048576 + 2147483648 ≤ ↑(2147483649 + 1099511627776 / (2147483648 - a / 4294967296))
  obtain ⟨hl, hh⟩ := hx.raw (by omega)
  --> hl : -x * 1048576 + 2147483648 ≤ ↑(a / 4294967296);  hh : x * 1048576 + 2147483648 ≤ ↑(a % 4294967296)
  have h1 := cast_sub_le (a % 4294967296) 2147483648
  --> h1 : ↑(a % 4294967296) - ↑2147483648 ≤ ↑(a % 4294967296 - 2147483648)
  generalize a % 4294967296 - 2147483648 = h at h1 ⊢
  --> h : ℕ;  h1 : ↑(a % 4294967296) - ↑2147483648 ≤ ↑h
  --> ⊢ -x⁻¹ * 1048576 + 2147483648 ≤ ↑(2147483648 - 1099511627776 / h) ∧ …
  have h2 := Nat.cast_sub (R := ℝ) k.le
  --> h2 : ↑(2147483648 - a / 4294967296) = ↑2147483648 - ↑(a / 4294967296)
  have h3 := le_cast_div 1099511627776 _ (Nat.sub_pos_of_lt k)
  --> h3 : ↑1099511627776 + 1 ≤ ↑(1099511627776 / (2147483648 - a / 4294967296)) * ↑(2147483648 - a / 4294967296) + ↑(2147483648 - a / 4294967296)
  generalize 2147483648 - a / 4294967296 = l at h2 h3 ⊢
  --> l : ℕ;  h2 : ↑l = ↑2147483648 - ↑(a / 4294967296)
  --> h3 : ↑1099511627776 + 1 ≤ ↑(1099511627776 / l) * ↑l + ↑l
  --> ⊢ … ∧ x⁻¹ * 1048576 + 2147483648 ≤ ↑(2147483649 + 1099511627776 / l)
  have h4 := cast_sub_le 2147483648 (1099511627776 / h)
  --> h4 : ↑2147483648 - ↑(1099511627776 / h) ≤ ↑(2147483648 - 1099511627776 / h)
  have h5 := (Nat.cast_le (α := ℝ)).2 (Nat.div_mul_le_self 1099511627776 h)
  --> h5 : ↑(1099511627776 / h * h) ≤ ↑1099511627776
  have h6 := (Nat.cast_lt (α := ℝ)).2 k
  --> h6 : ↑(a / 4294967296) < ↑2147483648
  push_cast at h1 h2 h3 h4 h5 h6 ⊢
  --> h1 : ↑(a % 4294967296) - 2147483648 ≤ ↑h;  h2 : ↑l = 2147483648 - ↑(a / 4294967296)
  --> h3 : 1099511627776 + 1 ≤ ↑(1099511627776 / l) * ↑l + ↑l
  --> h4 : 2147483648 - ↑(1099511627776 / h) ≤ ↑(2147483648 - 1099511627776 / h)
  --> h6 : ↑(a / 4294967296) < 2147483648;  h5 : ↑(1099511627776 / h) * ↑h ≤ 1099511627776
  --> ⊢ … ∧ x⁻¹ * 1048576 + 2147483648 ≤ 2147483649 + ↑(1099511627776 / l)
  have h0 : 0 < x := by linear_combination (hl + h6) / 1048576
  have e := mul_inv_cancel₀ h0.ne'
  --> e : x * x⁻¹ = 1
  constructor <;> refine le_of_mul_le_mul_left ?_ h0
  --> ⊢ x * (-x⁻¹ * 1048576 + 2147483648) ≤ x * ↑(2147483648 - 1099511627776 / h)
  · linear_combination x * h4 + (h5 + ((1099511627776 / h : ℕ) : ℝ) * (hh + h1)) / 1048576 - 1048576 * e
  --> ⊢ x * (x⁻¹ * 1048576 + 2147483648) ≤ x * (2147483649 + ↑(1099511627776 / l))
  · linear_combination (h3 + ((1099511627776 / l : ℕ) + 1) * (hl + h2)) / 1048576 + 1048576 * e

theorem Mem.flip (hx : x ∊ a) : sg h * x ∊ ct_flip h a := by
  rw [ct_flip, sg]; /-> ⊢ (if h % 2 = 1 then 1 else -1) * x ∊ if h % 2 = 1 then a else ct_neg a -/ split_ifs <;> iv <;> ring

theorem Mem.ite (hx : x ∊ a) (hy : y ∊ b) : (if p then x else y) ∊ if p then a else b := by
  split_ifs; exacts [hx, hy]

theorem of_ite_zero (h : (if p then 0 else 1) = 0) : p := Decidable.byContradiction fun k => by rw [if_neg k] at h; cases h

theorem of_gt (h : ct_gt a b = 0) : a ≤ 18446744073709551615 ∧ b ≤ 18446744073709551615 ∧ hi a ≤ lo b := by
  rw [ct_gt] at h
  --> h : (if a ≤ 18446744073709551615 ∧ b ≤ 18446744073709551615 ∧ a % 4294967296 + b / 4294967296 ≤ 4294967296 then 0 else 1) = 0
  obtain ⟨ha, hb, h⟩ := of_ite_zero h
  --> ha : a ≤ 18446744073709551615;  hb : b ≤ 18446744073709551615
  --> h : a % 4294967296 + b / 4294967296 ≤ 4294967296
  rw [← Nat.cast_le (α := ℝ), Nat.cast_add, Nat.cast_ofNat] at h
  --> h : ↑(a % 4294967296) + ↑(b / 4294967296) ≤ 4294967296
  exact ⟨ha, hb, by rw [lo, hi]; /-> ⊢ (↑(a % 4294967296) - 2147483648) / 1048576 ≤ (2147483648 - ↑(b / 4294967296)) / 1048576 -/ linear_combination h / 1048576⟩

theorem Mem.le (hx : x ∊ a) (hy : y ∊ b) (h : ct_gt a b = 0) : x ≤ y :=
  have ⟨ha, hb, h⟩ := of_gt h; (hx.1 ha).2.trans (h.trans (hy.1 hb).1)

theorem Mem.some (hx : x ∊ a) : ct_some a ≠ 0 := by
  rw [ct_some]; intro h
  --> h : (if a / 4294967296 + a % 4294967296 < 4294967296 then 0 else 1) = 0  ⊢ False
  replace h := of_ite_zero h
  --> h : a / 4294967296 + a % 4294967296 < 4294967296
  have := hx.raw (by omega)
  --> this : -x * 1048576 + 2147483648 ≤ ↑(a / 4294967296) ∧ x * 1048576 + 2147483648 ≤ ↑(a % 4294967296)
  rw [← Nat.cast_lt (α := ℝ), Nat.cast_add, Nat.cast_ofNat] at h
  --> h : ↑(a / 4294967296) + ↑(a % 4294967296) < 4294967296
  exact h.not_ge (by linear_combination this.1 + this.2)

theorem Mem.out (hx : x ∊ a) (h : ct_out a b = 0) : x ∊ b := by
  rw [ct_out, ite_eq_left_iff] at h
  --> h : ¬(a / 4294967296 ≤ b / 4294967296 ∧ a % 4294967296 ≤ b % 4294967296) → ct_some a = 0
  replace h := Decidable.byContradiction fun k => hx.some (h k)
  --> h : a / 4294967296 ≤ b / 4294967296 ∧ a % 4294967296 ≤ b % 4294967296
  refine ⟨fun hb => ?_⟩
  --> hb : b ≤ 18446744073709551615  ⊢ lo b ≤ x ∧ x ≤ hi b
  have := hx.raw (by omega)
  --> this : -x * 1048576 + 2147483648 ≤ ↑(a / 4294967296) ∧ x * 1048576 + 2147483648 ≤ ↑(a % 4294967296)
  rw [← Nat.cast_le (α := ℝ), ← Nat.cast_le (α := ℝ)] at h
  --> h : ↑(a / 4294967296) ≤ ↑(b / 4294967296) ∧ ↑(a % 4294967296) ≤ ↑(b % 4294967296)
  rw [lo, hi]; /-> ⊢ (2147483648 - ↑(b / 4294967296)) / 1048576 ≤ x ∧ x ≤ (↑(b % 4294967296) - 2147483648) / 1048576 -/ exact ⟨by linear_combination (this.1 + h.1) / 1048576, by linear_combination (this.2 + h.2) / 1048576⟩

theorem of_sum_zero {f : ℕ → ℕ} (h : ∑ i ∈ range n, f i = 0) (hi : i < n) : f i = 0 :=
  Finset.sum_eq_zero_iff.1 h i (Finset.mem_range.2 hi)

theorem mem_total {x : ℕ → ℝ} {t : ℕ → ℕ} (hq : 0 < q) (h : ∀ i < n, x i ∊ t i) : (∑ i ∈ range n, x i) / q ∊
    ct_total n q (∑ i ∈ range n, (t i - 18446744073709551615)) (∑ i ∈ range n, t i / 4294967296) (∑ i ∈ range n, t i % 4294967296) := by
  have key {x : ℕ → ℝ} {t : ℕ → ℕ} (h : ∀ i < n, x i ≼ t i) :
      (∑ i ∈ range n, x i) / q ≼ (∑ i ∈ range n, t i + q * 2147483649 - n * 2147483648) / q := by
    have h := Finset.sum_le_sum fun i hi => h i (Finset.mem_range.1 hi)
    --> h : ∑ i ∈ Finset.range n, (x i * 1048576 + 2147483648) ≤ ∑ i ∈ Finset.range n, ↑(t i)
    rw [Finset.sum_add_distrib, ← Finset.sum_mul, Finset.sum_const, Finset.card_range, nsmul_eq_mul] at h
    --> h : (∑ i ∈ Finset.range n, x i) * 1048576 + ↑n * 2147483648 ≤ ∑ i ∈ Finset.range n, ↑(t i)
    have h1 := (add_le_add (cast_sub_le ..) le_rfl).trans (le_cast_div (∑ i ∈ range n, t i + q * 2147483649 - n * 2147483648) q hq)
    --> h1 : ↑(∑ i ∈ Finset.range n, t i + q * 2147483649) - ↑(n * 2147483648) + 1 ≤ ↑((∑ i ∈ Finset.range n, t i + q * 2147483649 - n * 2147483648) / q) * ↑q + ↑q
    have h0 := (Nat.cast_pos (α := ℝ)).2 hq
    --> h0 : 0 < ↑q
    push_cast at h1
    --> h1 : ∑ x ∈ Finset.range n, ↑(t x) + ↑q * 2147483649 - ↑n * 2147483648 + 1 ≤ …
    exact le_of_mul_le_mul_left (by linear_combination h + h1 + 1048576 * mul_div_cancel₀ (∑ i ∈ range n, x i) h0.ne') h0
  rw [ct_total]; refine mem_mk fun k => ?_
  --> k : ∑ i ∈ Finset.range n, (t i - 18446744073709551615) = 0
  --> ⊢ -((∑ i ∈ Finset.range n, x i) / ↑q) * 1048576 + 2147483648 ≤ ↑((∑ i ∈ Finset.range n, t i / 4294967296 + q * 2147483649 - n * 2147483648) / q) ∧ (∑ i ∈ Finset.range n, x i) / ↑q * 1048576 + 2147483648 ≤ ↑((∑ i ∈ Finset.range n, t i % 4294967296 + q * 2147483649 - n * 2147483648) / q)
  have this (i hi) := (h i hi).raw (Nat.le_of_sub_eq_zero (of_sum_zero k hi :))
  --> this : ∀ i < n, -x i * 1048576 + 2147483648 ≤ ↑(t i / 4294967296) ∧ x i * 1048576 + 2147483648 ≤ ↑(t i % 4294967296)
  rw [← neg_div, ← Finset.sum_neg_distrib]; /-> ⊢ (∑ x_1 ∈ Finset.range n, -x x_1) / ↑q * 1048576 + 2147483648 ≤ … ∧ … -/ exact ⟨key fun i hi => (this i hi).1, key fun i hi => (this i hi).2⟩

theorem Mem.ofReal : x ∊ ct_ofReal x := by
  rw [ct_ofReal, ct_near, ct_inside]
  exact mem_mk fun h => ⟨le_trans (by rw [Nat.cast_ofNat]; linear_combination h.1) (cast_sub_le ..), by linear_combination h.2⟩

theorem Mem.expTab : Real.exp (i / 1024 - 16) ∊ ct_expTab i := by rw [ct_expTab]; /-> ⊢ Real.exp (↑i / 1024 - 16) ∊ ct_ofReal (Real.exp (↑i / 1024 - 16)) -/ exact .ofReal

theorem mem_expOf (hi : i ≠ 0 → i / 1048576 - 16 ≤ x) (hj : x ≤ j / 1048576 - 16) :
    Real.exp x ∊ ct_expOf i j (ct_expTab (i / 1024)) (ct_expTab (j / 1024)) := by
  have e (i : ℕ) : Real.exp (i / 1048576 - 16) = Real.exp ((i % 1024 : ℕ) / 1048576) * Real.exp ((i / 1024 : ℕ) / 1024 - 16) := by
    have : (1024 * (i / 1024 : ℕ) + (i % 1024 : ℕ) : ℝ) = i := by exact_mod_cast i.div_add_mod 1024
    rw [← Real.exp_add]; /-> ⊢ Real.exp (↑i / 1048576 - 16) = Real.exp (↑(i % 1024) / 1048576 + (↑(i / 1024) / 1024 - 16)) -/ exact congrArg _ (by linear_combination -this / 1048576)
  rw [ct_expOf]; refine mem_mk fun h => ⟨iteInduction (motive := (-Real.exp x ≼ ·)) (fun _ => ?_) fun k => raw_sc (Mem.expTab.raw h.1).1 ?_,
    raw_sc (Mem.expTab.raw h.2).2 ?_⟩ <;> push_cast
  --> h : ct_expTab (i / 1024) ≤ 18446744073709551615 ∧ ct_expTab (j / 1024) ≤ 18446744073709551615
  --> x✝ : i = 0  ⊢ -Real.exp x * 1048576 + 2147483648 ≤ 2147483648
  · linear_combination 1048576 * Real.exp_nonneg x
  --> h : ct_expTab (i / 1024) ≤ 18446744073709551615 ∧ ct_expTab (j / 1024) ≤ 18446744073709551615
  --> k : ¬i = 0  ⊢ -Real.exp x ≤ (1048576 + ↑(i % 1024)) / 1048576 * -Real.exp (↑(i / 1024) / 1024 - 16)
  · rw [mul_neg, neg_le_neg_iff]
    --> ⊢ (1048576 + ↑(i % 1024)) / 1048576 * Real.exp (↑(i / 1024) / 1024 - 16) ≤ Real.exp x
    exact (mul_le_mul_of_nonneg_right (le_of_eq_of_le (by ring) (Real.add_one_le_exp _)) (Real.exp_nonneg _)).trans
      ((e i).ge.trans (Real.exp_monotone (hi k)))
  --> h : ct_expTab (i / 1024) ≤ 18446744073709551615 ∧ ct_expTab (j / 1024) ≤ 18446744073709551615
  --> ⊢ Real.exp x ≤ (1048577 + ↑(j % 1024)) / 1048576 * Real.exp (↑(j / 1024) / 1024 - 16)
  · refine ((Real.exp_monotone hj).trans_eq (e j)).trans (mul_le_mul_of_nonneg_right ?_ (Real.exp_nonneg _))
    --> ⊢ Real.exp (↑(j % 1024) / 1048576) ≤ (1048577 + ↑(j % 1024)) / 1048576
    have h1 : ((j % 1024 : ℕ) : ℝ) ≤ 1024 := by exact_mod_cast (j.mod_lt (by decide)).le
    generalize j % 1024 = r at h1 ⊢
    --> r : ℕ;  h1 : ↑r ≤ 1024  ⊢ Real.exp (↑r / 1048576) ≤ (1048577 + ↑r) / 1048576
    linear_combination le_of_abs_le (Real.abs_exp_sub_one_sub_id_le (x := r / 1048576)
      (by rw [abs_of_nonneg (by positivity)]; linear_combination h1 / 1048576)) + pow_le_pow_left₀ r.cast_nonneg h1 2 / 1048576 ^ 2

/-- The lower end of an interval, as an index from -16. -/
theorem raw_index (hx : -x ≼ l) (h : l ≤ 2164260864) : (2164260864 - l : ℕ) / 1048576 - 16 ≤ x := by
  rw [Nat.cast_sub h, Nat.cast_ofNat]; /-> ⊢ (2164260864 - ↑l) / 1048576 - 16 ≤ x -/ linear_combination hx / 1048576

theorem Mem.ex (hx : x ∊ a) : Real.exp x ∊ ct_ex a := by
  have := cast_sub_le (a % 4294967296) 2130706432
  --> this : ↑(a % 4294967296) - ↑2130706432 ≤ ↑(a % 4294967296 - 2130706432)
  rw [Nat.cast_ofNat] at this
  --> this : ↑(a % 4294967296) - 2130706432 ≤ ↑(a % 4294967296 - 2130706432)
  rw [ct_ex]; exact mem_guard fun h => mem_expOf (fun k => raw_index (hx.raw h).1 (Nat.lt_of_sub_ne_zero k).le)
    (by linear_combination ((hx.raw h).2 + this) / 1048576)

theorem Mem.lg (hx : x ∊ a) : Real.log x ∊ ct_lg a := by
  have {a} (h : ct_gt (ct_low a) (ct_high a) = 0) : lo a ∊ a := ⟨fun _ => ⟨le_rfl, Mem.low.le .high h⟩⟩
  rw [ct_lg, ct_logOf]; refine mem_guard fun h => ?_
  --> ⊢ Real.log x ∊ ct_hull (ct_sub (ct_pt (1024 * ct_logFind (4294967296 - a / 4294967296 - (2147483648 - a / 4294967296) / 1048576 - 2) 0 16384)) ct_c16) (ct_sub (ct_pt (1024 * ct_logFind (a % 4294967296 + 2) 0 16384 + 1024)) ct_c16)
  have h1 := Mem.low.ex.le hx h.1
  --> h1 : Real.exp (lo (ct_sub (ct_pt (1024 * ct_logFind (4294967296 - a / 4294967296 - (2147483648 - a / 4294967296) / 1048576 - 2) 0 16384)) ct_c16)) ≤ x
  have h0 := (Real.exp_pos _).trans_le h1
  --> h0 : 0 < x
  exact (this h.2.2.1).Icc (this h.2.2.2) ((Real.le_log_iff_exp_le h0).2 h1) ((Real.log_le_iff_le_exp h0).2 (hx.le Mem.low.ex h.2.1))

theorem Mem.sig (hx : x ∊ a) : x.sigmoid ∊ ct_sig a := by
  have key {x l} (hx : -x ≼ l) : ∃ y, y ∊ ct_sigLo l ∧ y ≤ x.sigmoid := by
    rw [ct_sigLo, ct_sigTab]
    --> ⊢ ∃ y, (y ∊ if 2164260864 < l then ct_c0 else ct_ofReal (1 / (1 + Real.exp (16 - ↑(min ((2164260864 - l) / 1024) 32768) / 1024)))) ∧ y ≤ x.sigmoid
    refine iteInduction (motive := fun a => ∃ y, y ∊ a ∧ y ≤ x.sigmoid) (fun _ => ⟨0, .c0, x.sigmoid_nonneg⟩) fun h => ⟨_, .ofReal, ?_⟩
    --> h : ¬2164260864 < l
    --> ⊢ 1 / (1 + Real.exp (16 - ↑(min ((2164260864 - l) / 1024) 32768) / 1024)) ≤ x.sigmoid
    have h := raw_index hx (not_lt.1 h)
    --> h : ↑(2164260864 - l) / 1048576 - 16 ≤ x
    generalize 2164260864 - l = i at h ⊢
    --> i : ℕ;  h : ↑i / 1048576 - 16 ≤ x
    --> ⊢ 1 / (1 + Real.exp (16 - ↑(min (i / 1024) 32768) / 1024)) ≤ x.sigmoid
    have : (min (i / 1024) 32768 : ℕ) * (1024 : ℝ) ≤ i := by exact_mod_cast (by omega : min (i / 1024) 32768 * 1024 ≤ i)
    rw [one_div, ← neg_sub]; /-> ⊢ (1 + Real.exp (-(↑(min (i / 1024) 32768) / 1024 - 16)))⁻¹ ≤ x.sigmoid -/ exact Real.sigmoid_le (by linear_combination h + this / 1048576)
  rw [ct_sig]; refine mem_guard fun h => ?_
  --> h : a ≤ 18446744073709551615
  --> ⊢ x.sigmoid ∊ ct_hull (ct_sigLo (a / 4294967296)) (ct_sub ct_c1 (ct_sigLo (a % 4294967296)))
  obtain ⟨_, h0, h1⟩ := key (hx.raw h).1
  --> h0 : w✝ ∊ ct_sigLo (a / 4294967296);  h1 : w✝ ≤ x.sigmoid
  obtain ⟨_, h2, h3⟩ := key (x := -x) ((neg_neg x).symm ▸ (hx.raw h).2)
  --> h0 : w✝¹ ∊ ct_sigLo (a / 4294967296);  h1 : w✝¹ ≤ x.sigmoid;  h2 : w✝ ∊ ct_sigLo (a % 4294967296)
  --> h3 : w✝ ≤ (-x).sigmoid
  exact h0.Icc (Mem.c1.sub h2) h1 (le_sub_comm.1 (x.sigmoid_neg ▸ h3))

theorem Mem.lerp (hx : x ∊ a) (hy : y ∊ b) (ht : t ∊ c) (h0 : 0 ≤ t) (h1 : t ≤ 1) : x + (y - x) * t ∊ ct_lerp a b c := by
  obtain ⟨_, x0, x0'⟩ := hx.low_le; obtain ⟨_, x1, x1'⟩ := hx.le_high
  --> x0 : w✝¹ ∊ ct_low a;  x0' : w✝¹ ≤ x;  x1 : w✝ ∊ ct_high a;  x1' : x ≤ w✝
  obtain ⟨_, y0, y0'⟩ := hy.low_le; obtain ⟨_, y1, y1'⟩ := hy.le_high
  --> x0 : w✝³ ∊ ct_low a;  x0' : w✝³ ≤ x;  x1 : w✝² ∊ ct_high a;  x1' : x ≤ w✝²;  y0 : w✝¹ ∊ ct_low b
  --> y0' : w✝¹ ≤ y;  y1 : w✝ ∊ ct_high b;  y1' : y ≤ w✝
  rw [← sub_nonneg] at h1
  --> h1 : 0 ≤ 1 - t
  rw [ct_lerp]; exact (x0.add ((y0.sub x0).mul ht)).Icc (x1.add ((y1.sub x1).mul ht))
    (by linear_combination (1 - t) * x0' + t * y0') (by linear_combination (1 - t) * x1' + t * y1')

theorem mem_root (ha : α ∊ a) (hb : β ∊ b) (hx : x ∊ e) (h : β = -2 * α * x) : x ∊ ct_root a b e := by
  rw [ct_root]; refine mem_ite (fun k => mem_meet hx ?_) fun _ => hx
  --> k : ct_gt (ct_mul ct_c1_1024 (ct_imax (ct_imax b (ct_neg b)) ct_c1)) a = 0
  --> ⊢ x ∊ ct_mul (ct_mul ct_cm1_2 b) (ct_inv a)
  have : 0 < α := lt_of_lt_of_le (by positivity) ((Mem.c1_1024.mul ((hb.imax hb.neg).imax .c1)).le ha k)
  iv; rw [h]; /-> ⊢ x = -1 / 2 * (-2 * α * x) * α⁻¹ -/ field_simp

theorem mem_uIcc_iff : y ∈ uIcc x z ↔ 0 ≤ (y - x) * (z - y) := by
  simp only [mem_uIcc, mul_nonneg_iff, sub_nonneg, sub_nonpos, and_comm]

theorem Mem.quad (ha : α ∊ a) (hb : β ∊ b) (hx : x ∊ e) : (α * x + β) * (x / 16) ∊ ct_quad a b e := by
  obtain ⟨u, v, hu, hv, h0, h1, hr⟩ : ∃ u v, u ∊ ct_low e ∧ v ∊ ct_high e ∧ u ≤ x ∧ x ≤ v ∧ ∀ r, u ≤ r → r ≤ v → r ∊ e :=
    ⟨_, _, hx.min_lo, hx.max_hi, inf_le_left, le_sup_left, fun _ => hx.of_between⟩
  have fu := ((ha.mul hu).add hb).mul hu.by16
  --> fu : (α * u + β) * (u / 16) ∊ ct_mul (ct_add (ct_mul a (ct_low e)) b) (ct_by16 (ct_low e))
  have fv := ((ha.mul hv).add hb).mul hv.by16
  --> fv : (α * v + β) * (v / 16) ∊ ct_mul (ct_add (ct_mul a (ct_high e)) b) (ct_by16 (ct_high e))
  rw [← sub_nonneg] at h0 h1
  --> h0 : 0 ≤ x - u;  h1 : 0 ≤ v - x
  rw [ct_quad]
  rcases le_total 0 ((α * (x + u) + β) * (α * (x + v) + β)) with h | h
  --> h : 0 ≤ (α * (x + u) + β) * (α * (x + v) + β)  ⊢ (long)
  · have := fu.uIcc (y := (α * x + β) * (x / 16)) fv (mem_uIcc_iff.2 (by linear_combination (x - u) * (v - x) / 256 * h))
    --> this : (α * x + β) * (x / 16) ∊ ct_hull (ct_mul (ct_add (ct_mul a (ct_low e)) b) (ct_by16 (ct_low e))) (ct_mul (ct_add (ct_mul a (ct_high e)) b) (ct_by16 (ct_high e)))
    --> ⊢ (long)
    exact mem_ite (fun _ => this) fun _ => this.left
  --> h : (α * (x + u) + β) * (α * (x + v) + β) ≤ 0  ⊢ (long)
  obtain ⟨t, ⟨t0, t1⟩, ht⟩ := Rb.exists_lerp (x := -β) (a := α * (x + u)) (b := α * (x + v)) (mem_uIcc_iff.2 (by linear_combination h))
  --> t : ℝ;  ht : α * (x + u) + t * (α * (x + v) - α * (x + u)) = -β;  t0 : 0 ≤ t;  t1 : t ≤ 1  ⊢ (long)
  obtain ⟨r, r0, r1, rfl⟩ : ∃ r, 0 ≤ r - u ∧ 0 ≤ v - r ∧ β = -2 * α * r := ⟨(x + u + t * (v - u)) / 2,
    by linear_combination (h0 + t * (h0 + h1)) / 2, by linear_combination (h1 + (x - u + (v - x)) * t1) / 2, by linear_combination ht⟩
  have hp := (ha.mul hu).uIcc (y := α * r) (ha.mul hv) (mem_uIcc_iff.2 (by linear_combination α ^ 2 * (r - u) * r1))
  --> hp : α * r ∊ ct_hull (ct_mul a (ct_low e)) (ct_mul a (ct_high e))  ⊢ (long)
  replace hr := hr r (sub_nonneg.1 r0) (sub_nonneg.1 r1)
  --> hr : r ∊ e  ⊢ (long)
  have fr := (Mem.c1_2.mul hb).mul (mem_root ha hb (mem_root ha.neg hb.neg hr (by ring)) rfl).by16
  --> fr : 1 / 2 * (-2 * α * r) * (r / 16) ∊ ct_mul (ct_mul ct_c1_2 b) (ct_by16 (ct_root a b (ct_root (ct_neg a) (ct_neg b) e)))
  --> ⊢ (long)
  rw [if_neg (mem_meet (mem_of_eq _ ((hp.add hp).add hb) (by ring)) .c0).some]
  --> ⊢ (α * x + -2 * α * r) * (x / 16) ∊ ct_hull (ct_hull (ct_mul (ct_add (ct_mul a (ct_low e)) b) (ct_by16 (ct_low e))) (ct_mul (ct_add (ct_mul a (ct_high e)) b) (ct_by16 (ct_high e)))) (ct_mul (ct_mul ct_c1_2 b) (ct_by16 (ct_root a b (ct_root (ct_neg a) (ct_neg b) e))))
  rcases le_total x r with h | h
  --> h : x ≤ r
  · exact fu.left.uIcc fr (mem_uIcc_iff.2 (by linear_combination (α * (x - r) / 16) ^ 2 * (x - u) * (h + r0)))
  --> h : r ≤ x
  · exact fv.right.uIcc fr (mem_uIcc_iff.2 (by linear_combination (α * (x - r) / 16) ^ 2 * (v - x) * (h + r1)))

theorem gtail_eq : ct_gtail x = gtail x := by rw [ct_gtail, erf, gtail_eq_erf]

def point (i : ℕ) : ℝ := ct_knot i / 512 - 16

theorem Mem.point : point i ∊ ct_point i := by rw [ct_point, Ct.point]; iv; push_cast; /-> ⊢ ↑(ct_knot i) / 512 - 16 = 2048 * ↑(ct_knot i) / 1048576 - 16 -/ ring

theorem mem_span (h : x ∈ uIcc (point i) (point (i + 1))) : x ∊ ct_span i := by rw [ct_span]; /-> ⊢ x ∊ ct_hull (ct_point i) (ct_point (i + 1)) -/ exact .uIcc .point .point h

theorem Mem.prob : (256 * ∫ z in Ct.point i..Ct.point (i + 1), phi z) ∊ ct_prob i := by
  simp only [ct_prob, ct_cdf, gtail_eq, intervalIntegral_phi, Ct.point]; /-> ⊢ 256 * (gtail (↑(ct_knot i) / 512 - 16) - gtail (↑(ct_knot (i + 1)) / 512 - 16)) ∊ ct_ofReal (256 * (gtail (↑(ct_knot i) / 512 - 16) - gtail (↑(ct_knot (i + 1)) / 512 - 16))) -/ exact .ofReal

theorem step_pos : 0 < ct_step q := by rw [ct_step]; /-> ⊢ 0 < 2 ^ (20 - ct_mode q / 4 % 4) -/ exact Nat.two_pow_pos _

theorem Mem.le_cells (hx : x ∊ a) (h : a ≤ 18446744073709551615) (hs : 0 < s) : x ≤ ct_cells s a * s / 1048576 := by
  have (m : ℕ) : m ≤ ((m - 1) / s + 1) * s := by rw [Nat.succ_mul]; /-> ⊢ m ≤ (m - 1) / s * s + s -/ exact Nat.le_of_pred_lt (Nat.lt_div_mul_add hs)
  have := (cast_sub_le (a % 4294967296) 2147483648).trans (Nat.cast_le.2 (this _))
  --> this : ↑(a % 4294967296) - ↑2147483648 ≤ ↑(((a % 4294967296 - 2147483648 - 1) / s + 1) * s)
  rw [Nat.cast_ofNat, Nat.cast_mul] at this
  --> this : ↑(a % 4294967296) - 2147483648 ≤ ↑((a % 4294967296 - 2147483648 - 1) / s + 1) * ↑s
  rw [ct_cells]; /-> ⊢ x ≤ ↑((a % 4294967296 - 2147483648 - 1) / s + 1) * ↑s / 1048576 -/ linear_combination ((hx.raw h).2 + this) / 1048576

theorem Mem.lt_cells (hx : x ∊ a) (h : a ≤ 18446744073709551615) (hs : 0 < s) (hj : j * s / 1048576 < x) : j < ct_cells s a :=
  (Nat.cast_lt (α := ℝ)).1 (lt_of_mul_lt_mul_right (by linear_combination 1048576 * (hj + hx.le_cells h hs)) s.cast_nonneg)

theorem mem_cell (h0 : j * s / 1048576 ≤ x) (h1 : x ≤ (j + 1) * s / 1048576) : x ∊ ct_cell s j := by
  rw [ct_cell]; refine .Icc .pt .pt ?_ ?_ <;> push_cast; /-> ⊢ ↑j * ↑s / 1048576 ≤ x -/ exacts [h0, by linear_combination h1]

theorem Mem.fill (hx : x ∊ a) : x ∊ ct_fill a := by rw [ct_fill]; /-> ⊢ x ∊ ct_hull a (ct_low a) -/ exact hx.left

theorem lo_mem_fill : lo a ∊ ct_fill a := by rw [ct_fill]; /-> ⊢ lo a ∊ ct_hull a (ct_low a) -/ exact .right .low

theorem Mem.claim (hx : x ∊ a) (H : ct_claim n h k a = 0) : x ∊ ct_box (n + 1) h k := by rw [ct_claim] at H; /-> H : ct_out a (ct_box (n + 1) h k) = 0 -/ exact hx.out H

end

end W.Ct

end

section -- Final.L.Ct.Narrow


/-! `narrow`: the relations between the fields of a box. -/

namespace W.Ct

open Numerics Set Filter Topology intervalIntegral

theorem isClosed_mem (c : ℕ) : IsClosed {x | x ∊ c} := by
  have : {x | x ∊ c} = ⋂ _ : c ≤ 18446744073709551615, Icc (lo c) (hi c) := ext fun _ => by rw [mem_iInter]; /-> x✝ : ℝ  ⊢ x✝ ∈ {x | x ∊ c} ↔ c ≤ 18446744073709551615 → x✝ ∈ Icc (lo c) (hi c) -/ exact ⟨Mem.bounds, .mk⟩
  --> this : {x | x ∊ c} = ⋂ (_ : c ≤ 18446744073709551615), Icc (lo c) (hi c)
  exact this ▸ isClosed_iInter fun _ => isClosed_Icc

namespace Pt

variable {P Q : Pt} {G x u σ : ℝ} {c : ℕ}

theorem exists_slope (P : Pt) (h0 : 0 ≤ x) (h1 : x ≤ u) (hσ : σ ∊ c) (h : ∀ ξ ∈ Ioo x u, P.d ξ / ξ ∊ c) :
    ∃ σ, σ ∊ c ∧ 2 * ∫ ξ in x..u, P.d ξ = σ * ((u - x) * (u + x)) := by
  rcases h1.eq_or_lt with rfl | h2
  --> h1 : x ≤ x;  h : ∀ ξ ∈ Ioo x x, P.d ξ / ξ ∊ c
  --> ⊢ ∃ σ, σ ∊ c ∧ 2 * ∫ (ξ : ℝ) in x..x, P.d ξ = σ * ((x - x) * (x + x))
  · exact ⟨σ, hσ, by simp⟩
  --> h2 : x < u
  have pos := mul_pos (sub_pos.2 h2) (add_pos_of_pos_of_nonneg (h0.trans_lt h2) h0)
  --> pos : 0 < (u - x) * (u + x)
  have i (σ : ℝ) : IntervalIntegrable (σ * ·) MeasureTheory.volume x u := intervalIntegrable_id.const_mul σ
  refine ⟨_, ⟨fun k => ?_⟩, (div_mul_cancel₀ _ pos.ne').symm⟩
  --> k : c ≤ 18446744073709551615
  --> ⊢ lo c ≤ (2 * ∫ (ξ : ℝ) in x..u, P.d ξ) / ((u - x) * (u + x)) ∧ (2 * ∫ (ξ : ℝ) in x..u, P.d ξ) / ((u - x) * (u + x)) ≤ hi c
  have a := integral_mono_on_of_le_Ioo h1 (i _) P.d_mono.intervalIntegrable fun ξ m => (le_div_iff₀ (h0.trans_lt m.1)).1 ((h ξ m).1 k).1
  --> a : ∫ (u : ℝ) in x..u, lo c * u ≤ ∫ (u : ℝ) in x..u, P.d u
  have b := integral_mono_on_of_le_Ioo h1 P.d_mono.intervalIntegrable (i _) fun ξ m => (div_le_iff₀ (h0.trans_lt m.1)).1 ((h ξ m).1 k).2
  --> b : ∫ (u : ℝ) in x..u, P.d u ≤ ∫ (u : ℝ) in x..u, hi c * u
  rw [integral_const_mul, integral_id] at a b
  --> a : lo c * ((u ^ 2 - x ^ 2) / 2) ≤ ∫ (u : ℝ) in x..u, P.d u
  --> b : ∫ (u : ℝ) in x..u, P.d u ≤ hi c * ((u ^ 2 - x ^ 2) / 2)
  exact ⟨(le_div_iff₀ pos).2 (by linear_combination 2 * a), (div_le_iff₀ pos).2 (by linear_combination 2 * b)⟩

theorem one_le_ℓ (h : 1 ≤ P.T) (k : P.T < 16) : 1 ≤ P.ℓ :=
  P.le_ℓ (fun _ => h) fun _ h => le_sub_iff_add_le'.2 (P.sol.after k ((add_lt_add_iff_left _).2 h)).le

theorem Link.top (L : P.Link Q.neg G) : Q.a + Q.T = -(P.a + P.T) := by
  linear_combination L.eq - congrArg T Q.neg_neg + Q.neg_a - L.a

theorem Link.level (L : P.Link Q.neg G) : P.H + P.T ^ 2 / 16 - P.area / 16 = Q.H + Q.T ^ 2 / 16 - Q.area / 16 := by
  rw [← V_top, ← V_top, L.top, ← Dee.V_mir, ← L.f, ← L.g]; /-> ⊢ Dee.V Q.neg.f Q.neg.g (P.a + P.T) = Dee.V (mir Q.f) (mir Q.g) (P.a + P.T) -/ rfl

theorem Link.d_eq (L : P.Link Q.neg G) (ξ : ℝ) : P.d ξ = G - Q.d (G - ξ) := by
  have : Q.a + (G - ξ) = -(P.a + ξ) := by linear_combination Q.neg_a - L.a
  rw [d, d, ← L.f, neg_f, mir, this]; /-> ⊢ -Q.f (-(P.a + ξ)) - P.a = G - (Q.f (-(P.a + ξ)) - Q.a) -/ linear_combination -this

end Pt

variable {C : Cfg} {n h j t g : ℕ} {ξ : ℝ}

theorem Cfg.half_opp (C : Cfg) (hh : h < 6) : ct_opp h < 6 ∧ C.half (ct_opp h) = (C.half h).neg := by
  interval_cases h <;> simp [ct_opp, Cfg.half, Pt.side]

structure Facing (C : Cfg) (h : ℕ) : Prop where
  lt : h < 6
  lt' : ct_face h < 6
  link : (C.half h).Link (C.half (ct_face h)).neg (C.G h)
  G : C.G (ct_face h) = C.G h

theorem facing (H : ct_linked C.q h ≠ 0) : Facing C h := by
  rw [ct_linked] at H
  --> H : (if h = 1 ∨ h = 2 then ct_on C.q 0 else if h = 3 ∨ h = 4 then ct_on C.q 2 else 0) ≠ 0
  split_ifs at H with e e
  --> e : h = 1 ∨ h = 2;  H : ct_on C.q 0 ≠ 0
  · obtain ⟨L, (G : C.G 1 = C.G 2)⟩ := C.link 0 two_pos H
    --> L : ((C.well 1).side 0).Link ((C.well (2 * 0)).side 0) (C.G (2 + 0));  G : C.G 1 = C.G 2
    rcases e with rfl | rfl
    --> ⊢ Facing C 1
    exacts [⟨by decide, by decide, G ▸ Pt.neg_neg (C.half 1) ▸ L.symm, G.symm⟩, ⟨by decide, by decide, L, G⟩]
  --> e✝ : ¬(h = 1 ∨ h = 2);  e : h = 3 ∨ h = 4;  H : ct_on C.q 2 ≠ 0
  · obtain ⟨L, (G : C.G 4 = C.G 3)⟩ := C.link 1 one_lt_two H
    --> L : ((C.well 1).side 1).Link ((C.well (2 * 1)).side 1) (C.G (2 + 1));  G : C.G 4 = C.G 3
    rcases e with rfl | rfl
    --> e : ¬(3 = 1 ∨ 3 = 2)  ⊢ Facing C 3
    exacts [⟨by decide, by decide, (Pt.neg_neg (C.well 2)).substr L, G⟩, ⟨by decide, by decide, G ▸ L.symm, G.symm⟩]
  --> e✝ : ¬(h = 1 ∨ h = 2);  e : ¬(h = 3 ∨ h = 4);  H : 0 ≠ 0
  · cases H rfl

theorem Facing.eq (F : Facing C h) : (C.half h).T + (C.half (ct_face h)).T = C.G h := by simpa using F.link.eq

theorem Cfg.Cell.pos' (c : C.Cell h j ξ) : 0 < ξ := lt_of_le_of_lt (by positivity) c.gt

/-- The situation is in the box of node `n`. -/
structure Holds (C : Cfg) (n : ℕ) : Prop where
  job : ct_job n = C.q
  one_le : ∀ h < 6, 1 ≤ (C.half h).T
  ℓ_le : ∀ h < 6, (C.half h).ℓ ≤ 64
  fits : ∀ h < 6, C.Fits h (ct_box n h)

namespace Holds

variable (B : Holds C n)
include B

theorem a (hh : h < 6) : (C.half h).a ∊ ct_box n h 0 := (B.fits h hh).val 0 (by decide)
theorem H (hh : h < 6) : (C.half h).H ∊ ct_box n h 1 := (B.fits h hh).val 1 (by decide)
theorem T (hh : h < 6) : (C.half h).T ∊ ct_box n h 2 := (B.fits h hh).val 2 (by decide)
theorem G (hh : h < 6) : C.G h ∊ ct_box n h 3 := (B.fits h hh).val 3 (by decide)
theorem ℓ (hh : h < 6) : (C.half h).ℓ ∊ ct_box n h 4 := (B.fits h hh).val 4 (by decide)

theorem slope (hh : h < 6) (c : C.Cell h j ξ) : (C.half h).d ξ / ξ ∊ ct_slope n h (ct_step C.q) j := by
  have m := (B.fits h hh).slope j ξ c
  --> m : (C.half h).d ξ / ξ ∊ ct_box n h (6 + j)
  have := step_pos (q := C.q)
  --> this : 0 < ct_step C.q
  rw [ct_slope]
  --> ⊢ (C.half h).d ξ / ξ ∊ ct_fill (if j = 0 then ct_box n h (6 + j) else ct_meet (ct_box n h (6 + j)) (ct_hull ct_c0 (ct_inv (ct_pt (j * ct_step C.q)))))
  refine .fill (mem_ite (fun _ => m) fun _ => mem_meet m (.Icc .c0 (.inv .pt) (div_nonneg (Pt.d_nonneg _ c.pos') c.pos'.le) ?_))
  --> x✝ : ¬j = 0  ⊢ (C.half h).d ξ / ξ ≤ (↑(j * ct_step C.q) / 1048576)⁻¹
  rw [← one_div, Nat.cast_mul]; /-> ⊢ (C.half h).d ξ / ξ ≤ 1 / (↑j * ↑(ct_step C.q) / 1048576) -/ exact div_le_div₀ zero_le_one (Pt.d_le_one _ c.lt) (by positivity) c.gt.le

theorem cost (hh : h < 6) : (C.half h).H ∊ ct_cost n h := by
  have := B.H (C.half_opp hh).1
  --> this : (C.half (ct_opp h)).H ∊ ct_box n (ct_opp h) 1
  rw [(C.half_opp hh).2, Pt.neg_H] at this
  --> this : (C.half h).H ∊ ct_box n (ct_opp h) 1
  rw [ct_cost]; /-> ⊢ (C.half h).H ∊ ct_meet (ct_box n h 1) (ct_box n (ct_opp h) 1) -/ exact mem_meet (B.H hh) this

theorem gap (F : Facing C h) : C.G h ∊ ct_gap n h := by
  rw [ct_gap]
  --> ⊢ C.G h ∊ ct_meet (ct_meet (ct_meet (ct_box n h 3) (ct_box n (ct_face h) 3)) (ct_add (ct_box n h 2) (ct_box n (ct_face h) 2))) ct_c2to32
  exact mem_meet (mem_meet (mem_meet (B.G F.lt) (F.G ▸ B.G F.lt')) (F.eq ▸ (B.T F.lt).add (B.T F.lt')))
    (mem_c2to32 F.link.next.gap.le F.link.next.le)

theorem area (hh : h < 6) (ht : (C.half h).T ∊ t) :
    (2 * ∫ ξ in 0..min (C.half h).T ((j * ct_step C.q : ℕ) / 1048576), (C.half h).d ξ) ∊ ct_area n h (ct_step C.q) t j := by
  induction j with
  --> ⊢ 2 * ∫ (ξ : ℝ) in 0..min (C.half h).T (↑(0 * ct_step C.q) / 1048576), (C.half h).d ξ ∊ ct_area n h (ct_step C.q) t 0
  | zero => rw [ct_area, if_pos rfl]; iv; /-> ⊢ 2 * ∫ (ξ : ℝ) in 0..min (C.half h).T (↑(0 * ct_step C.q) / 1048576), (C.half h).d ξ = 0 -/ simp [Pt.T_nonneg]
  | succ j ih =>
    --> ih : 2 * ∫ (ξ : ℝ) in 0..min (C.half h).T (↑(j * ct_step C.q) / 1048576), (C.half h).d ξ ∊ ct_area n h (ct_step C.q) t j
    --> ⊢ 2 * ∫ (ξ : ℝ) in 0..min (C.half h).T (↑((j + 1) * ct_step C.q) / 1048576), (C.half h).d ξ ∊ ct_area n h (ct_step C.q) t (j + 1)
    have ⟨_, m⟩ : ∃ σ, σ ∊ ct_slope n h (ct_step C.q) j := ⟨_, by rw [ct_slope]; /-> ⊢ ?m.63 ∊ ct_fill (if j = 0 then ct_box n h (6 + j) else ct_meet (ct_box n h (6 + j)) (ct_hull ct_c0 (ct_inv (ct_pt (j * ct_step C.q))))) -/ exact lo_mem_fill⟩
    have x0 : 0 ≤ ((j * ct_step C.q : ℕ) / 1048576 : ℝ) := by positivity
    have xy : ((j * ct_step C.q : ℕ) / 1048576 : ℝ) ≤ ((j + 1) * ct_step C.q : ℕ) / 1048576 := by gcongr; /-> ⊢ j ≤ j + 1 -/ exact j.le_succ
    obtain ⟨σ, hσ, e⟩ := (C.half h).exists_slope x0 (le_max_left _ (min (C.half h).T (((j + 1) * ct_step C.q : ℕ) / 1048576))) m
      fun ξ k => by
        --> ξ : ℝ
        --> k : ξ ∈ Ioo (↑(j * ct_step C.q) / 1048576) (max (↑(j * ct_step C.q) / 1048576) (min (C.half h).T (↑((j + 1) * ct_step C.q) / 1048576)))
        --> ⊢ (C.half h).d ξ / ξ ∊ ct_slope n h (ct_step C.q) j
        push_cast at k
        --> k : ξ ∈ Ioo (↑j * ↑(ct_step C.q) / 1048576) (max (↑j * ↑(ct_step C.q) / 1048576) (min (C.half h).T ((↑j + 1) * ↑(ct_step C.q) / 1048576)))
        have := lt_min_iff.1 ((lt_max_iff.1 k.2).resolve_left k.1.not_gt)
        --> this : ξ < (C.half h).T ∧ ξ < (↑j + 1) * ↑(ct_step C.q) / 1048576
        exact B.slope hh ⟨k.1, this.2.le, this.1⟩
    --> σ : ℝ;  hσ : σ ∊ ct_slope n h (ct_step C.q) j
    --> e : 2 * ∫ (ξ : ℝ) in ↑(j * ct_step C.q) / 1048576..max (↑(j * ct_step C.q) / 1048576) (min (C.half h).T (↑((j + 1) * ct_step C.q) / 1048576)), (C.half h).d ξ = σ * ((max (↑(j * ct_step C.q) / 1048576) (min (C.half h).T (↑((j + 1) * ct_step C.q) / 1048576)) - ↑(j * ct_step C.q) / 1048576) * (max (↑(j * ct_step C.q) / 1048576) (min (C.half h).T (↑((j + 1) * ct_step C.q) / 1048576)) + ↑(j * ct_step C.q) / 1048576))
    rw [ct_area, if_neg j.add_one_ne_zero, Nat.add_sub_cancel, ct_strip]
    --> ⊢ … ∊ ct_add (ct_area n h (ct_step C.q) t j) (ct_mul (ct_slope n h (ct_step C.q) j) (ct_mul (ct_sub (ct_imax (ct_pt (j * ct_step C.q)) (ct_imin t (ct_pt ((j + 1) * ct_step C.q)))) (ct_pt (j * ct_step C.q))) (ct_add (ct_imax (ct_pt (j * ct_step C.q)) (ct_imin t (ct_pt ((j + 1) * ct_step C.q)))) (ct_pt (j * ct_step C.q)))))
    iv
    --> ⊢ … = (2 * ∫ (ξ : ℝ) in 0..min (C.half h).T (↑(j * ct_step C.q) / 1048576), (C.half h).d ξ) + σ * ((max (↑(j * ct_step C.q) / 1048576) (min (C.half h).T (↑((j + 1) * ct_step C.q) / 1048576)) - ↑(j * ct_step C.q) / 1048576) * (max (↑(j * ct_step C.q) / 1048576) (min (C.half h).T (↑((j + 1) * ct_step C.q) / 1048576)) + ↑(j * ct_step C.q) / 1048576))
    rw [← e, ← mul_add]
    --> ⊢ … = 2 * ((∫ (ξ : ℝ) in 0..…, (C.half h).d ξ) + ∫ (ξ : ℝ) in ↑(j * ct_step C.q) / 1048576..…, (C.half h).d ξ)
    rcases le_total (C.half h).T ((j * ct_step C.q : ℕ) / 1048576) with k | k
    --> k : (C.half h).T ≤ ↑(j * ct_step C.q) / 1048576
    · rw [min_eq_left k, min_eq_left (k.trans xy), max_eq_left k, integral_same, add_zero]
    --> k : ↑(j * ct_step C.q) / 1048576 ≤ (C.half h).T
    · rw [min_eq_right k, max_eq_right (le_min k xy), integral_add_adjacent_intervals] <;> exact (Pt.d_mono _).intervalIntegrable

theorem swept (hh : h < 6) (ht : (C.half h).T ∊ t) : (C.half h).area ∊ ct_swept n h t := by
  rw [ct_swept, B.job]; refine mem_guard fun k => mem_of_eq _ (B.area hh ht) ?_
  --> k : t ≤ 18446744073709551615
  --> ⊢ (C.half h).area = 2 * ∫ (ξ : ℝ) in 0..min (C.half h).T (↑(ct_cells (ct_step C.q) t * ct_step C.q) / 1048576), (C.half h).d ξ
  rw [Nat.cast_mul, min_eq_left (ht.le_cells k step_pos), Pt.area]

theorem level (hh : h < 6) (ht : (C.half h).T ∊ t) : (C.half h).H - (C.half h).area / 16 ∊ ct_level n h t := by
  rw [ct_level]; /-> ⊢ (C.half h).H - (C.half h).area / 16 ∊ ct_sub (ct_cost n h) (ct_by16 (ct_swept n h t)) -/ exact (B.cost hh).sub (B.swept hh ht).by16

theorem tie (F : Facing C h) (ht : (C.half h).T ∊ t) : (C.half h).T ∊ ct_tie n h (ct_gap n h) t := by
  have hg := B.gap F
  --> hg : C.G h ∊ ct_gap n h
  have e := mul_inv_cancel₀ (two_pos.trans F.link.next.gap).ne'
  --> e : C.G h * (C.G h)⁻¹ = 1
  rw [ct_tie]; refine mem_meet ht ?_
  --> ⊢ (C.half h).T ∊ ct_add (ct_mul ct_c1_2 (ct_gap n h)) (ct_mul (ct_sub (ct_level n (ct_face h) (ct_meet (ct_box n (ct_face h) 2) (ct_sub (ct_gap n h) t))) (ct_level n h t)) (ct_mul ct_c8 (ct_inv (ct_gap n h))))
  iv (B.level F.lt ht) (B.level F.lt' (mem_meet (B.T F.lt') (mem_of_eq _ (hg.sub ht) (eq_sub_of_add_eq' F.eq))))
  --> ⊢ (C.half h).T = 1 / 2 * C.G h + ((C.half (ct_face h)).H - (C.half (ct_face h)).area / 16 - ((C.half h).H - (C.half h).area / 16)) * (8 * (C.G h)⁻¹)
  have := F.link.level
  --> this : (C.half h).H + (C.half h).T ^ 2 / 16 - (C.half h).area / 16 = (C.half (ct_face h)).H + (C.half (ct_face h)).T ^ 2 / 16 - (C.half (ct_face h)).area / 16
  rw [eq_sub_of_add_eq' F.eq] at this
  --> this : … = (C.half (ct_face h)).H + (C.G h - (C.half h).T) ^ 2 / 16 - (C.half (ct_face h)).area / 16
  linear_combination 8 * (C.G h)⁻¹ * this + (C.G h / 2 - (C.half h).T) * e

theorem reach (hh : h < 6) (h0 : 0 < ξ) (h1 : ξ < (C.half h).T) (hj : ξ ≤ j * ct_step C.q / 1048576) :
    (C.half h).d ξ ∊ ct_reach n h (ct_step C.q) j := by
  induction j with
  --> hj : ξ ≤ ↑0 * ↑(ct_step C.q) / 1048576  ⊢ (C.half h).d ξ ∊ ct_reach n h (ct_step C.q) 0
  | zero => exact absurd (by simpa using hj) h0.not_ge
  | succ j ih =>
    --> ih : ξ ≤ ↑j * ↑(ct_step C.q) / 1048576 → (C.half h).d ξ ∊ ct_reach n h (ct_step C.q) j
    --> hj : ξ ≤ ↑(j + 1) * ↑(ct_step C.q) / 1048576  ⊢ (C.half h).d ξ ∊ ct_reach n h (ct_step C.q) (j + 1)
    rw [Nat.cast_succ] at hj
    --> hj : ξ ≤ (↑j + 1) * ↑(ct_step C.q) / 1048576
    rw [ct_reach, if_neg j.add_one_ne_zero, Nat.add_sub_cancel]
    --> ⊢ (C.half h).d ξ ∊ ct_hull (ct_reach n h (ct_step C.q) j) (ct_mul (ct_slope n h (ct_step C.q) j) (ct_imin (ct_cell (ct_step C.q) j) (ct_box n h 2)))
    refine (le_or_gt _ _).elim (ih · |>.left) fun k => .right ?_
    --> k : ↑j * ↑(ct_step C.q) / 1048576 < ξ
    --> ⊢ (C.half h).d ξ ∊ ct_mul (ct_slope n h (ct_step C.q) j) (ct_imin (ct_cell (ct_step C.q) j) (ct_box n h 2))
    iv (B.slope hh ⟨k, hj, h1⟩) (mem_cell k.le hj) (B.T hh)
    --> ⊢ (C.half h).d ξ = (C.half h).d ξ / ξ * min ξ (C.half h).T
    rw [min_eq_left h1.le, div_mul_cancel₀ _ h0.ne']

theorem clear (hh : h < 6) (A : Anchor (C.half h).g ((C.half h).a + (C.half h).T)) : ct_clear n h ≠ 0 := fun k => by
  --> ⊢ False
  rw [ct_clear] at k
  --> k : ct_gt (ct_add (ct_box n h 2) ct_c1_1048576) (ct_box n h 4) = 0
  have := ((B.T hh).add .c1_1048576).le (B.ℓ hh) k
  --> this : (C.half h).T + 1 / 1048576 ≤ (C.half h).ℓ
  rw [Pt.ℓ, if_pos A] at this
  --> this : (C.half h).T + 1 / 1048576 ≤ (C.half h).T
  exact this.not_gt (by norm_num)

theorem landing (F : Facing C h) : (C.half h).ℓ ∊ ct_landing n h (ct_step C.q) := by
  unfold ct_landing; extract_lets b
  --> b : ℕ
  --> ⊢ (C.half h).ℓ ∊ if ct_clear n h = 0 ∨ ct_clear n (ct_face h) = 0 then b else ct_hull b (ct_box n h 2)
  have : (C.half h).d.rightLim (C.half h).T ∊ b := mem_guard fun k => by
    --> k : ct_box n (ct_face h) 2 ≤ 18446744073709551615
    --> ⊢ Function.rightLim (C.half h).d (C.half h).T ∊ ct_sub (ct_gap n h) (ct_meet (ct_reach n (ct_face h) (ct_step C.q) (ct_cells (ct_step C.q) (ct_box n (ct_face h) 2))) ct_c0to1)
    refine (isClosed_mem _).mem_of_tendsto ((Pt.d_mono _).tendsto_rightLim _) ?_
    --> ⊢ ∀ᶠ (x : ℝ) in 𝓝[>] (C.half h).T, (C.half h).d x ∈ {x | x ∊ …}
    filter_upwards [Ioo_mem_nhdsGT (a := C.G h) (by linear_combination F.eq + B.one_le _ F.lt')] with ξ m
    --> ξ : ℝ;  m : ξ ∈ Ioo (C.half h).T (C.G h)  ⊢ (C.half h).d ξ ∊ …
    have h0 := sub_pos.2 m.2
    --> h0 : 0 < C.G h - ξ
    have h1 : C.G h - ξ < (C.half (ct_face h)).T := by linear_combination m.1 - F.eq
    rw [F.link.d_eq]
    --> ⊢ C.G h - (C.half (ct_face h)).d (C.G h - ξ) ∊ …
    exact (B.gap F).sub (mem_meet (B.reach F.lt' h0 h1 (h1.le.trans ((B.T F.lt').le_cells k step_pos)))
      (mem_c0to1 (Pt.d_nonneg _ h0) (Pt.d_le_one _ h1)))
  rw [Pt.ℓ]
  --> ⊢ (if Anchor (C.half h).g ((C.half h).a + (C.half h).T) then (C.half h).T else Function.rightLim (C.half h).d (C.half h).T) ∊ …
  by_cases A : Anchor (C.half h).g ((C.half h).a + (C.half h).T)
  --> A : Anchor (C.half h).g ((C.half h).a + (C.half h).T)
  · have A' := A.mirror
    --> A' : Anchor (mir (C.half h).g) (-((C.half h).a + (C.half h).T))
    rw [← F.link.top, ← F.link.g, Pt.neg_g, mir_mir] at A'
    --> A' : Anchor (C.half (ct_face h)).g ((C.half (ct_face h)).a + (C.half (ct_face h)).T)
    rw [if_pos A, if_neg (not_or_intro (B.clear F.lt A) (B.clear F.lt' A'))]; /-> ⊢ (C.half h).T ∊ ct_hull b (ct_box n h 2) -/ exact (B.T F.lt).right
  --> A : ¬Anchor (C.half h).g ((C.half h).a + (C.half h).T)
  · rw [if_neg A]; /-> ⊢ Function.rightLim (C.half h).d (C.half h).T ∊ if ct_clear n h = 0 ∨ ct_clear n (ct_face h) = 0 then b else ct_hull b (ct_box n h 2) -/ exact mem_ite (fun _ => this) fun _ => this.left

theorem val (hh : h < 6) (k : ℕ) (hk : k < 6 := by decide) : C.val h k ∊ ct_st n h k := by
  have m := (B.fits h hh).val k hk
  --> m : C.val h k ∊ ct_box n h k
  rw [ct_st, ct_narrow, B.job]
  refine mem_ite ?_ fun _ => mem_ite (· ▸ B.cost hh) fun _ => mem_ite (fun _ => m) fun _ => mem_ite (fun _ => mem_ite ?_ fun _ => m) fun F => ?_
  --> ⊢ k = 0 → C.val h k ∊ ct_meet (ct_box n h k) (ct_neg (ct_box n (ct_opp h) 0))
  · rintro rfl
    --> hk : 0 < 6;  m : C.val h 0 ∊ ct_box n h 0
    --> ⊢ C.val h 0 ∊ ct_meet (ct_box n h 0) (ct_neg (ct_box n (ct_opp h) 0))
    exact mem_meet m (mem_of_eq _ (B.a (C.half_opp hh).1).neg (by simp [C.half_opp hh, Cfg.val]))
  --> x✝³ : ¬k = 0;  x✝² : ¬k = 1;  x✝¹ : ¬k = 5;  x✝ : ct_linked C.q h = 0
  --> ⊢ k = 4 ∧ ct_gt (ct_add (ct_box n h 2) ct_c1_1048576) ct_c16 = 0 → C.val h k ∊ ct_imax (ct_box n h k) ct_c1
  · rintro ⟨rfl, k⟩
    --> k : ct_gt (ct_add (ct_box n h 2) ct_c1_1048576) ct_c16 = 0;  hk : 4 < 6;  m : C.val h 4 ∊ ct_box n h 4
    --> x✝² : ¬4 = 0;  x✝¹ : ¬4 = 1;  x✝ : ¬4 = 5  ⊢ C.val h 4 ∊ ct_imax (ct_box n h 4) ct_c1
    have := ((B.T hh).add .c1_1048576).le .c16 k
    --> this : (C.half h).T + 1 / 1048576 ≤ 16
    exact mem_of_eq _ (m.imax .c1) (left_eq_sup.2 (Pt.one_le_ℓ (B.one_le h hh) (by linear_combination this)))
  --> x✝² : ¬k = 0;  x✝¹ : ¬k = 1;  x✝ : ¬k = 5;  F : ¬ct_linked C.q h = 0
  --> ⊢ C.val h k ∊ if k = 2 then ct_tie n h (ct_gap n h) (ct_tie n h (ct_gap n h) (ct_tie n h (ct_gap n h) (ct_meet (ct_box n h k) (ct_sub (ct_gap n h) (ct_box n (ct_face h) 2))))) else if k = 3 then ct_gap n h else ct_meet (ct_box n h k) (ct_landing n h (ct_step C.q))
  replace F := facing F
  --> F : Facing C h
  refine mem_ite ?_ fun _ => mem_ite (· ▸ B.gap F) fun _ => mem_meet m ((by omega : k = 4) ▸ B.landing F)
  --> ⊢ k = 2 → C.val h k ∊ …
  rintro rfl
  --> hk : 2 < 6;  m : C.val h 2 ∊ ct_box n h 2;  x✝² : ¬2 = 0;  x✝¹ : ¬2 = 1;  x✝ : ¬2 = 5
  --> ⊢ C.val h 2 ∊ ct_tie n h (ct_gap n h) (ct_tie n h (ct_gap n h) (ct_tie n h (ct_gap n h) (ct_meet (ct_box n h 2) …)))
  exact B.tie F (B.tie F (B.tie F (mem_meet m (mem_of_eq _ ((B.gap F).sub (B.T F.lt')) (eq_sub_of_add_eq F.eq)))))

theorem known : Known C n where
  __ := B
  a _ hh := B.val hh 0
  H _ hh := B.val hh 1
  T _ hh := B.val hh 2
  G _ hh := B.val hh 3
  ℓ _ hh := B.val hh 4
  ω h hh := by simpa [Cfg.val] using B.val (h := 2 + h) (by omega) 5
  slope _ hh _ _ := B.slope hh
  swept _ hh := B.swept hh (B.val hh 2)

end Holds

end W.Ct

end

section -- Final.L.Ct.Tree



/-! From the rounds to the rows. -/

namespace W.Ct

open Numerics

namespace Pt

variable {P : Pt} {G : ℝ} {r : Rec}

/-- The field `G` is 32 if there is no next anchor. -/
def Gap (P : Pt) (G : ℝ) : Prop := Next P.f P.g P.a G ∨ G = 32 ∧ ¬∃ G, Next P.f P.g P.a G

theorem exists_gap (P : Pt) : ∃ G, P.Gap G := (em _).elim (Exists.imp fun _ => .inl) fun h => ⟨_, .inr ⟨rfl, h⟩⟩

structure Sat (P : Pt) (G : ℝ) (r : Rec) : Prop where
  H : r.H0 ≤ P.H ∧ P.H ≤ r.H1
  T : r.t0 ≤ P.T ∧ P.T ≤ r.t1
  G : min r.G0 32 ≤ G ∧ G ≤ r.G1
  ℓ : r.land ≤ P.ℓ
  s : ∀ (j : ℕ) (ξ : ℝ), j < ξ → ξ ≤ j + 1 → ξ < P.T → r.s0 j ≤ P.d ξ / ξ ∧ P.d ξ / ξ ≤ r.s1 j

theorem slope_iff (P : Pt) {j : ℕ} {ξ u v : ℝ} (h : j < ξ) :
    u ≤ P.d ξ / ξ ∧ P.d ξ / ξ ≤ v ↔ P.a + u * ξ ≤ P.f (P.a + ξ) ∧ P.f (P.a + ξ) ≤ P.a + v * ξ := by
  have := j.cast_nonneg.trans_lt h
  --> this : 0 < ξ
  rw [le_div_iff₀ this, div_le_iff₀ this, d, le_sub_iff_add_le', sub_le_iff_le_add']

theorem Gap.sat (h : P.Gap G) (S : Side P.f P.g P.a r) : P.Sat G r := by
  refine ⟨⟨S.H0, S.H1⟩, ⟨S.t0, S.t1⟩, ?_, P.le_ℓ S.gap fun ξ h => le_sub_iff_add_le'.2 (S.land ξ h),
    fun j ξ a b c => (P.slope_iff a).2 ⟨S.s0 j ξ a b c, S.s1 j ξ a b c⟩⟩
  --> ⊢ min r.G0 32 ≤ G ∧ G ≤ r.G1
  obtain h | ⟨rfl, h⟩ := h
  --> h : Next P.f P.g P.a G
  exacts [⟨inf_le_left.trans (S.G0 G h), S.G1 G h⟩, ⟨inf_le_right, not_lt.1 (mt S.next h)⟩]

theorem side_of_sat (h : ∀ G, P.Gap G → P.Sat G r) : Side P.f P.g P.a r := by
  obtain ⟨G, k⟩ := P.exists_gap
  --> G : ℝ;  k : P.Gap G
  have S := h G k
  --> S : P.Sat G r
  have s (j ξ a b c) := (P.slope_iff a).1 (S.s j ξ a b c)
  --> s : ∀ (j : ℕ) (ξ : ℝ), ↑j < ξ → ξ ≤ ↑j + 1 → ξ < P.T → P.a + r.s0 j * ξ ≤ P.f (P.a + ξ) ∧ P.f (P.a + ξ) ≤ P.a + r.s1 j * ξ
  refine ⟨S.H.1, S.H.2, S.T.1, S.T.2, fun ξ h => le_sub_iff_add_le'.1 (S.ℓ.trans (P.ℓ_le_d h)), fun G k => ?_, fun G k => (h G (.inl k)).G.2,
    fun h => ⟨G, k.resolve_right fun k => (S.G.2.trans_lt h).ne k.1⟩, (s · · · · · |>.1), (s · · · · · |>.2), fun h => S.ℓ.trans_eq (if_pos h)⟩
  --> k✝ : P.Gap G✝;  S : P.Sat G✝ r;  k : Next P.f P.g P.a G  ⊢ r.G0 ≤ G
  exact (min_le_iff.1 (h G (.inl k)).G.1).resolve_right (not_le.2 (by linear_combination k.lt + k.lt' - k.eq))

theorem ℓ_le_of_H (h : P.H ≤ 64) : P.ℓ ≤ 64 := by
  have := intervalIntegral.integral_mono_on_of_le_Ioo (μ := MeasureTheory.volume) P.T_nonneg intervalIntegrable_const
    P.d_mono.intervalIntegrable fun _ h => P.d_nonneg h.1
  --> this : ∫ (u : ℝ) in 0..P.T, 0 ≤ ∫ (u : ℝ) in 0..P.T, P.d u
  rw [intervalIntegral.integral_zero] at this
  --> this : 0 ≤ ∫ (u : ℝ) in 0..P.T, P.d u
  have e := P.energy
  --> e : (P.ℓ - P.T) ^ 2 / 16 + risk P.g (P.a + P.ℓ) = P.H + P.T ^ 2 / 16 - P.area / 16
  rw [area] at e
  --> e : (P.ℓ - P.T) ^ 2 / 16 + risk P.g (P.a + P.ℓ) = P.H + P.T ^ 2 / 16 - (2 * ∫ (ξ : ℝ) in 0..P.T, P.d ξ) / 16
  linear_combination (16 * (e + h + risk_nonneg P.g (P.a + P.ℓ)) + 2 * this + pow_le_pow_left₀ P.T_nonneg P.T_le 2 +
    sq_nonneg (P.ℓ - P.T - 36)) / 72 + P.T_le

theorem side_twice (P : Pt) (h : ℕ) : (P.side h).side h = P := by unfold side; /-> ⊢ (if h % 2 = 1 then if h % 2 = 1 then P else P.neg else (if h % 2 = 1 then P else P.neg).neg) = P -/ split_ifs <;> simp
theorem a_side (P : Pt) (h : ℕ) : (P.side h).a = sg h * P.a := by unfold side sg; /-> ⊢ (if h % 2 = 1 then P else P.neg).a = (if h % 2 = 1 then 1 else -1) * P.a -/ split_ifs <;> simp

end Pt

namespace Tree

variable {C : Cfg} {n m e h i j k l q c : ℕ} {x : ℝ}

theorem fix : kn_num k i ∊ ct_fix k i := by rw [ct_fix, kn_num]; iv; push_cast; /-> ⊢ ↑(kn_data k i) / 65536 = 16 * ↑(kn_data k i) / 1048576 -/ ring

theorem within (hx : x ∊ c) (H : ct_within c k l i = 0) : kn_num k i ≤ x ∧ x ≤ kn_num l i := by
  rw [ct_within, add_eq_zero] at H; /-> H : ct_gt (ct_fix k i) c = 0 ∧ ct_gt c (ct_fix l i) = 0 -/ exact ⟨fix.le hx H.1, hx.le fix H.2⟩

theorem range (h : kn_num k i ≤ x ∧ x ≤ kn_num l i) : x ∊ ct_hull (ct_fix k i) (ct_fix l i) := fix.Icc fix h.1 h.2

theorem unit (c : C.Cell h j x) : (j / ct_parts C.q : ℕ) < x ∧ x ≤ (j / ct_parts C.q : ℕ) + 1 := by
  have e : 1048576 = ct_parts C.q * ct_step C.q := by rw [ct_parts, ct_step, ← pow_add, Nat.add_sub_cancel' (by omega)]; /-> ⊢ 1048576 = 2 ^ 20 -/ norm_num
  refine ⟨lt_of_le_of_lt ?_ c.gt, c.le.trans ?_⟩
  --> ⊢ ↑(j / ct_parts C.q) ≤ ↑j * ↑(ct_step C.q) / 1048576
  · rw [le_div_iff₀ (by norm_num)]; norm_cast; rw [e, ← mul_assoc]
    --> ⊢ j / ct_parts C.q * ct_parts C.q * ct_step C.q ≤ j * ct_step C.q
    exact Nat.mul_le_mul_right _ (Nat.div_mul_le_self ..)
  --> ⊢ (↑j + 1) * ↑(ct_step C.q) / 1048576 ≤ ↑(j / ct_parts C.q) + 1
  · rw [div_le_iff₀ (by norm_num)]; norm_cast; rw [e, ← mul_assoc, mul_comm _ (ct_parts _)]
    --> ⊢ (j + 1) * ct_step C.q ≤ ct_parts C.q * (j / ct_parts C.q + 1) * ct_step C.q
    exact Nat.mul_le_mul_right _ (Nat.lt_mul_div_succ _ (Nat.two_pow_pos _))

def Own (C : Cfg) (n : ℕ) : Prop := ∀ h < 2, C.Fits (2 + h) (ct_box n (2 + h))

theorem cell_lt (B : Holds C n) (hh : h < 6) (H : ct_st n h 2 ≤ 18446744073709551615) (c : C.Cell h j x) :
    j < ct_cells (ct_step (ct_job n)) (ct_st n h 2) :=
  B.job ▸ (B.val hh 2).lt_cells H step_pos (c.gt.trans c.lt)

theorem passes (B : Holds C n) (H : ct_passes n m e = 0)
    (hp : ∀ h < 2, ∀ k < 6, e < 2 ∧ ct_op n = 4 + 2 * k + h → C.val (2 + h) k ∊ ct_piece n e h k) : ∃ m, ct_child n m = 0 ∧ Own C m := by
  rw [ct_passes, add_eq_zero] at H
  --> H : ct_child n m = 0 ∧ ∑ h ∈ Finset.range 2, (ct_st n (2 + h) 2 - 18446744073709551615 + ∑ k ∈ Finset.range 6, ct_out (if e < 2 ∧ ct_op n = 4 + 2 * k + h then ct_piece n e h k else ct_st n (2 + h) k) (ct_box m (2 + h) k) + ∑ j ∈ Finset.range (ct_cells (ct_step (ct_job n)) (ct_st n (2 + h) 2)), ct_out (ct_box n (2 + h) (6 + j)) (ct_box m (2 + h) (6 + j))) = 0
  refine ⟨m, H.1, fun h hh => ?_⟩
  --> h : ℕ;  hh : h < 2  ⊢ C.Fits (2 + h) (ct_box m (2 + h))
  have h6 : 2 + h < 6 := by omega
  replace H := of_sum_zero H.2 hh
  --> H : ct_st n (2 + h) 2 - 18446744073709551615 + ∑ k ∈ Finset.range 6, ct_out (if e < 2 ∧ ct_op n = 4 + 2 * k + h then ct_piece n e h k else ct_st n (2 + h) k) (ct_box m (2 + h) k) + ∑ j ∈ Finset.range (ct_cells (ct_step (ct_job n)) (ct_st n (2 + h) 2)), ct_out (ct_box n (2 + h) (6 + j)) (ct_box m (2 + h) (6 + j)) = 0
  rw [add_eq_zero, add_eq_zero, Nat.sub_eq_zero_iff_le] at H
  --> H : (ct_st n (2 + h) 2 ≤ 18446744073709551615 ∧ … = 0) ∧ … = 0
  exact ⟨fun k hk => (mem_ite (hp h hh k hk) fun _ => B.val h6 k hk).out (of_sum_zero H.1.2 hk :),
    fun j ξ c => ((B.fits _ h6).slope j ξ c).out (of_sum_zero H.2 (cell_lt B h6 H.1.1 c) :)⟩

theorem fits (B : Holds C n) (hh : h < 6) (hi : i ≠ 0) (H : ct_fits n h i = 0) : (C.half h).Sat (C.G h) (Kn.rec i) := by
  simp only [ct_fits, if_neg hi, add_eq_zero, and_assoc] at H
  --> H : ct_within (ct_st n h 1) 2 3 i = 0 ∧ ct_within (ct_st n h 2) 4 5 i = 0 ∧ ct_within (ct_st n h 3) 7 8 i = 0 ∧ ct_gt (ct_fix 6 i) (ct_st n h 4) = 0 ∧ ∑ j ∈ Finset.range (ct_cells (ct_step (ct_job n)) (ct_st n h 2)), ct_within (ct_box n h (6 + j)) (9 + j / ct_parts (ct_job n)) (25 + j / ct_parts (ct_job n)) i = 0
  obtain ⟨h1, h2, h3, h4, h5⟩ := H
  --> h1 : ct_within (ct_st n h 1) 2 3 i = 0;  h2 : ct_within (ct_st n h 2) 4 5 i = 0
  --> h3 : ct_within (ct_st n h 3) 7 8 i = 0;  h4 : ct_gt (ct_fix 6 i) (ct_st n h 4) = 0
  --> h5 : ∑ j ∈ Finset.range (ct_cells (ct_step (ct_job n)) (ct_st n h 2)), ct_within (ct_box n h (6 + j)) (9 + j / ct_parts (ct_job n)) (25 + j / ct_parts (ct_job n)) i = 0
  refine ⟨within (B.val hh 1) h1, within (B.val hh 2) h2, (within (B.val hh 3) h3).imp_left inf_le_left.trans, fix.le (B.val hh 4) h4,
    fun J ξ a b lt => ?_⟩
  --> J : ℕ;  ξ : ℝ;  a : ↑J < ξ;  b : ξ ≤ ↑J + 1;  lt : ξ < (C.half h).T
  --> ⊢ (Kn.rec i).s0 J ≤ (C.half h).d ξ / ξ ∧ (C.half h).d ξ / ξ ≤ (Kn.rec i).s1 J
  obtain ⟨j, c⟩ : ∃ j, C.Cell h j ξ := by
    have s : 0 < (ct_step C.q / 1048576 : ℝ) := by have := step_pos (q := C.q); /-> this : 0 < ct_step C.q -/ positivity
    obtain ⟨j, e⟩ := Nat.exists_eq_add_one.2 (Nat.ceil_pos.2 (div_pos (J.cast_nonneg.trans_lt a) s))
    --> j : ℕ;  e : ⌈ξ / (↑(ct_step C.q) / 1048576)⌉₊ = j + 1
    rw [Nat.ceil_eq_iff j.add_one_ne_zero, lt_div_iff₀ s, div_le_iff₀ s, Nat.cast_succ, mul_div, mul_div] at e
    --> e : ↑(j + 1 - 1) * ↑(ct_step C.q) / 1048576 < ξ ∧ ξ ≤ (↑j + 1) * ↑(ct_step C.q) / 1048576
    exact ⟨j, e.1, e.2, lt⟩
  rw [ct_within, add_eq_zero] at h2
  --> h2 : ct_gt (ct_fix 4 i) (ct_st n h 2) = 0 ∧ ct_gt (ct_st n h 2) (ct_fix 5 i) = 0
  have := within ((B.fits h hh).slope j ξ c) (of_sum_zero h5 (cell_lt B hh (of_gt h2.2).1 c) :)
  --> this : kn_num (9 + j / ct_parts (ct_job n)) i ≤ (C.half h).d ξ / ξ ∧ (C.half h).d ξ / ξ ≤ kn_num (25 + j / ct_parts (ct_job n)) i
  have le {i j : ℕ} (a : i < ξ) (b : ξ ≤ j + 1) : i ≤ j := Nat.le_of_lt_succ (by exact_mod_cast a.trans_le b)
  rwa [B.job, (le (unit c).1 b).antisymm (le a (unit c).2)] at this

theorem node (B : Holds C n) (R : Round C n) (H : ct_node n = 0) :
    (∃ m, ct_child n m = 0 ∧ Own C m) ∨ ∀ h < 2, ct_fits n (2 + h) (ct_output C.q h) = 0 := by
  have alive : ∏ h ∈ .range 6, ∏ k ∈ .range 6, ct_some (ct_st n h k) ≠ 0 := by
    simp only [Finset.prod_ne_zero_iff, Finset.mem_range]; /-> ⊢ ∀ a < 6, ∀ a_2 < 6, ct_some (ct_st n a a_2) ≠ 0 -/ exact fun h hh k hk => (B.val hh k hk).some
  rw [ct_node, if_neg alive, B.job] at H
  --> H : (if 4 ≤ ct_op n then ct_passes n (n + 1) 0 + ct_passes n (n + ct_jump n) 1 else if ct_op n = 1 then ct_round n else if ct_op n = 2 then ct_round n - 1 + ct_child n (n + 1) else if 0 < ct_jump n then ct_passes n (n + ct_jump n) 2 else ∑ h ∈ Finset.range 2, ct_fits n (2 + h) (ct_output C.q h)) = 0
  simp only [ite_eq_iff, add_eq_zero] at H
  --> H : 4 ≤ ct_op n ∧ ct_passes n (n + 1) 0 = 0 ∧ ct_passes n (n + ct_jump n) 1 = 0 ∨ ¬4 ≤ ct_op n ∧ (ct_op n = 1 ∧ ct_round n = 0 ∨ ¬ct_op n = 1 ∧ (ct_op n = 2 ∧ ct_round n - 1 = 0 ∧ ct_child n (n + 1) = 0 ∨ ¬ct_op n = 2 ∧ (0 < ct_jump n ∧ ct_passes n (n + ct_jump n) 2 = 0 ∨ ¬0 < ct_jump n ∧ … = 0)))
  obtain ⟨o, h0, h1⟩ | ⟨-, ⟨-, H⟩ | ⟨-, ⟨-, h0, h1⟩ | ⟨-, ⟨-, H⟩ | ⟨-, H⟩⟩⟩⟩ := H
  --> o : 4 ≤ ct_op n;  h0 : ct_passes n (n + 1) 0 = 0;  h1 : ct_passes n (n + ct_jump n) 1 = 0
  · obtain ⟨h, k, hh, o⟩ : ∃ h k, h < 2 ∧ ct_op n = 4 + 2 * k + h := ⟨ct_op n % 2, ct_op n / 2 - 2, by omega⟩
    left
    --> ⊢ ∃ m, ct_child n m = 0 ∧ Own C m
    rcases le_total (C.val (2 + h) k) (hi (ct_box (n + 1) (2 + h) k)) with le | le <;> [apply passes B h0; apply passes B h1]
    --> le : C.val (2 + h) k ≤ hi (ct_box (n + 1) (2 + h) k)
    --> ⊢ ∀ h < 2, ∀ k < 6, 0 < 2 ∧ ct_op n = 4 + 2 * k + h → C.val (2 + h) k ∊ ct_piece n 0 h k
    all_goals
      intro h' _ k' hk _
      obtain ⟨rfl, rfl, h6⟩ : h = h' ∧ k = k' ∧ 2 + h < 6 := by omega
      rw [ct_piece]; iv (B.val h6 k hk); simpa using le
  --> H : ct_round n = 0
  · exact absurd H R.alive
  --> h0 : ct_round n - 1 = 0;  h1 : ct_child n (n + 1) = 0
  · exact .inl ⟨_, h1, R.next (by have := R.alive; /-> this : ct_round n ≠ 0  ⊢ ct_round n = 1 -/ omega)⟩
  --> H : ct_passes n (n + ct_jump n) 2 = 0
  · exact .inl (passes B H fun _ _ _ _ h => h.1.false.elim)
  --> H : ∑ h ∈ Finset.range 2, ct_fits n (2 + h) (ct_output C.q h) = 0
  · exact .inr fun h hh => (of_sum_zero H hh :)

def Source (C : Cfg) (h : ℕ) : Prop := 1 ≤ (C.half h).T ∧ (C.half h).ℓ ≤ 64 ∧ C.Fits h (ct_given C.q h)

theorem job (R : ∀ n, Known C n → Round C n) (H : ∀ n < ct_size 2, ct_node n = 0) (S : ∀ h < 6, Source C h)
    (hn : n < ct_size 2) (hq : ct_job n = C.q) (O : Own C n) (hh : h < 2) (hi : ct_output C.q h ≠ 0) :
    (C.half (2 + h)).Sat (C.G (2 + h)) (Kn.rec (ct_output C.q h)) := by
  induction e : ct_size 2 - n using Nat.strong_induction_on generalizing n with | _ _ ih
  --> ih : ∀ m < n✝, ∀ {n : ℕ}, n < ct_size 2 → ct_job n = C.q → Own C n → ct_size 2 - n = m → (C.half (2 + h)).Sat (C.G (2 + h)) (Kn.rec (ct_output C.q h))
  --> e : ct_size 2 - n = n✝
  have B : Holds C n := by
    refine ⟨hq, (S · · |>.1), (S · · |>.2.1), fun h hh => ?_⟩
    --> hh✝ : h✝ < 2;  hi : ct_output C.q h✝ ≠ 0
    --> ih : ∀ m < n✝, ∀ {n : ℕ}, n < ct_size 2 → ct_job n = C.q → Own C n → ct_size 2 - n = m → (C.half (2 + h✝)).Sat (C.G (2 + h✝)) (Kn.rec (ct_output C.q h✝))
    --> hh : h < 6  ⊢ C.Fits h (ct_box n h)
    unfold ct_box; split_ifs with e
    --> e : h / 2 = 1  ⊢ C.Fits h fun k => ct_own n (h % 2) k
    · have := O (h % 2) (by omega)
      --> this : C.Fits (2 + h % 2) (ct_box n (2 + h % 2))
      unfold ct_box at this
      --> this : C.Fits (2 + h % 2) fun k => if (2 + h % 2) / 2 = 1 then ct_own n ((2 + h % 2) % 2) k else ct_given (ct_job n) (2 + h % 2) k
      simpa only [show 2 + h % 2 = h by omega, if_pos e] using this
    --> e : ¬h / 2 = 1  ⊢ C.Fits h fun k => ct_given (ct_job n) h k
    · exact hq ▸ (S h hh).2.2
  obtain ⟨m, c, O⟩ | k := node B (R n B.known) (H n hn)
  --> m : ℕ;  c : ct_child n m = 0;  O : Own C m
  · replace c := of_ite_zero c
    --> c : n < m ∧ m < ct_size 2 ∧ ct_job m = ct_job n
    exact ih _ (by omega) c.2.1 (c.2.2.trans hq) O rfl
  --> k : ∀ h < 2, ct_fits n (2 + h) (ct_output C.q h) = 0
  · exact fits B (by omega) hi (k h hh)

theorem source (K : Know (Kn.rec (ct_source C.q h))) (G : (C.half h).Gap (C.G h)) (ha : (C.half h).a + 256 ∊ c)
    (H : ct_within c 0 1 (ct_source C.q h) = 0 ∧ 65536 ≤ kn_data 4 (ct_source C.q h) ∧ kn_data 3 (ct_source C.q h) ≤ 4194304) :
    Source C h := by
  simp only [← Nat.cast_le (α := ℝ), Nat.cast_ofNat] at H
  --> H : … ∧ 65536 ≤ ↑(kn_data 4 (ct_source C.q h)) ∧ ↑(kn_data 3 (ct_source C.q h)) ≤ 4194304
  replace ha := within ha H.1
  --> ha : kn_num 0 (ct_source C.q h) ≤ (C.half h).a + 256 ∧ (C.half h).a + 256 ≤ kn_num 1 (ct_source C.q h)
  have S := G.sat (K (Pt.sol _) (Pt.anchor _) (sub_le_iff_le_add.2 ha.1) (le_sub_iff_add_le.2 ha.2))
  --> S : (C.half h).Sat (C.G h) (Kn.rec (ct_source C.q h))
  have hl := Pt.ℓ_le_of_H (S.H.2.trans (show _ / _ ≤ _ by linear_combination H.2.2 / 65536))
  --> hl : (C.half h).ℓ ≤ 64
  refine ⟨S.T.1.trans' (show _ ≤ _ / _ by linear_combination H.2.1 / 65536), hl, fun k hk => ?_, fun j ξ c => ?_⟩
  --> k : ℕ;  hk : k < 6  ⊢ C.val h k ∊ ct_given C.q h k
  · rw [ct_given]
    interval_cases k <;> simp only [↓reduceIte, Nat.reduceEqDiff]
    --> hk : 0 < 6  ⊢ C.val h 0 ∊ ct_anchors (ct_source C.q h)
    · rw [ct_anchors]; /-> ⊢ C.val h 0 ∊ ct_sub (ct_hull (ct_fix 0 (ct_source C.q h)) (ct_fix 1 (ct_source C.q h))) ct_c256 -/ exact mem_of_eq _ ((range ha).sub .c256) (add_sub_cancel_right ..).symm
    --> hk : 1 < 6  ⊢ C.val h 1 ∊ ct_hull (ct_fix 2 (ct_source C.q h)) (ct_fix 3 (ct_source C.q h))
    exacts [range S.H, range S.T, (fix.imin .c32).Icc fix S.G.1 S.G.2, fix.Icc .c64 S.ℓ hl,
      mem_cm64to16 le_sup_right (max_le inf_le_right (by norm_num))]
  --> H : ct_within c✝ 0 1 (ct_source C.q h) = 0 ∧ …;  j : ℕ;  ξ : ℝ;  c : C.Cell h j ξ
  --> ⊢ (C.half h).d ξ / ξ ∊ ct_given C.q h (6 + j)
  · have : j / ct_parts C.q < 16 := by exact_mod_cast ((unit c).1.trans c.lt).trans_le (Pt.T_le _)
    rw [ct_given, Nat.add_sub_cancel_left, min_eq_left (Nat.le_of_lt_succ this)]
    iterate 6 rw [if_neg (by omega)]
    --> ⊢ (C.half h).d ξ / ξ ∊ ct_hull (ct_fix (9 + j / ct_parts C.q) (ct_source C.q h)) (ct_fix (25 + j / ct_parts C.q) (ct_source C.q h))
    exact range (S.s _ ξ (unit c).1 (unit c).2 c.lt)

/-- A well that the job doesn't use is a copy of its own well. -/
theorem exists_well {P : Pt} {G : ℝ} (p : Prop) (N : ¬p → Next P.f P.g P.a G) :
    ∃ (Q : Pt) (G' : ℝ), Q.neg.Gap G' ∧ (p → Q = P) ∧ (¬p → P.Link Q G ∧ G' = G) := by
  by_cases h : p
  --> h : p
  · exact ⟨P, P.neg.exists_gap.imp fun _ k => ⟨k, fun _ => rfl, absurd h⟩⟩
  --> h : ¬p
  · exact ⟨⟨_, _, _, P.sol, (N h).anchor⟩, G, .inl ((N h).symm P.anchor), h.elim, fun _ => ⟨⟨N h, rfl, rfl, rfl⟩, rfl⟩⟩

theorem exists_cfg {P : Pt} {G : ℕ → ℝ} (hv : value ≤ 0.2343) (ha : |P.a| ≤ 256) (hG : ∀ h, (P.side h).Gap (G h))
    (N : ∀ h < 2, ct_on q (2 * h) ≠ 0 → G h ≠ 32) : ∃ C : Cfg, C.q = q ∧ C.well 1 = P ∧ (∀ h < 2, C.G (2 + h) = G h) ∧
    (∀ h < 6, (C.half h).Gap (C.G h)) ∧ ∀ c < 3, ct_on q c = 0 → C.well c = P := by
  have this (h hh) := exists_well _ fun k => (hG h).resolve_right fun e => N h hh k e.1
  --> this : ∀ h < 2, ∃ Q G', Q.neg.Gap G' ∧ (ct_on q (2 * h) = 0 → Q = P.side h) ∧ (¬ct_on q (2 * h) = 0 → (P.side h).Link Q (G h) ∧ G' = G h)
  obtain ⟨L, G1, g1, l0, l1⟩ := this 0 two_pos
  --> L : Pt;  G1 : ℝ;  g1 : L.neg.Gap G1;  l0 : ct_on q (2 * 0) = 0 → L = P.side 0
  --> l1 : ¬ct_on q (2 * 0) = 0 → (P.side 0).Link L (G 0) ∧ G1 = G 0
  obtain ⟨R, G4, g4, r0, r1⟩ := this 1 one_lt_two
  --> R : Pt;  G4 : ℝ;  g4 : R.neg.Gap G4;  r0 : ct_on q (2 * 1) = 0 → R = P.side 1
  --> r1 : ¬ct_on q (2 * 1) = 0 → (P.side 1).Link R (G 1) ∧ G4 = G 1
  obtain ⟨G0, g0⟩ := L.neg.neg.exists_gap
  --> G0 : ℝ;  g0 : L.neg.neg.Gap G0
  obtain ⟨G5, g5⟩ := R.exists_gap
  --> G5 : ℝ;  g5 : R.Gap G5
  rw [← L.neg_neg] at l1
  --> l1 : ¬ct_on q (2 * 0) = 0 → (P.side 0).Link L.neg.neg (G 0) ∧ G1 = G 0
  refine ⟨⟨q, ([L.neg, P, R].getD · P), ([G0, G1, G 0, G 1, G4, G5].getD · 0), hv, ha, ?_⟩, rfl, rfl, ?_, ?_, ?_⟩ <;>
    intro h hh <;> interval_cases h
  --> h : ℕ;  hh : 0 < 2
  --> ⊢ ct_on q (2 * 0) ≠ 0 → (([L.neg, P, R].getD 1 P).side 0).Link (([L.neg, P, R].getD (2 * 0) P).side 0) ([G0, G1, G 0, G 1, G4, G5].getD (2 + 0) 0) ∧ [G0, G1, G 0, G 1, G4, G5].getD (1 + 3 * 0) 0 = [G0, G1, G 0, G 1, G4, G5].getD (2 + 0) 0
  exacts [l1, r1, rfl, rfl, g0, g1, hG 0, hG 1, g4, g5, fun h => l0 h ▸ P.neg_neg, fun _ => rfl, r0]

theorem starts {P : Pt} {G : ℕ → ℝ} (R : ∀ C n, Known C n → Round C n) (N : ∀ n < ct_size 2, ct_node n = 0) (hv : value ≤ 0.2343)
    (K : ∀ h < 6, Know (Kn.rec (ct_source q h))) (H : ct_starts q n c = 0) (ha : P.a ∊ c) (hG : ∀ h, (P.side h).Gap (G h))
    (hh : h < 2) (hi : ct_output q h ≠ 0) : (P.side h).Sat (G h) (Kn.rec (ct_output q h)) := by
  unfold ct_starts at H; extract_lets pos at H
  --> pos : ℕ → ℕ
  simp only [ite_eq_iff, one_ne_zero, and_false, or_false, add_eq_zero, Finset.sum_eq_zero_iff, Finset.mem_range, and_assoc,
    mul_eq_zero, Nat.sub_eq_zero_iff_le] at H
  obtain ⟨hn, hq, a0, a1, H6, H2⟩ := H
  --> hn : n < ct_size 2;  hq : ct_job n = q;  a0 : ct_gt ct_cm256 c = 0;  a1 : ct_gt c ct_c256 = 0
  --> H6 : ∀ i < 6, ct_within (ct_add (ct_flip i (pos (i / 2))) ct_c256) 0 1 (ct_source q i) = 0 ∧ 65536 ≤ kn_data 4 (ct_source q i) ∧ kn_data 3 (ct_source q i) ≤ 4194304
  --> H2 : ∀ i < 2, ct_out (ct_flip i c) (ct_box n (2 + i) 0) = 0 ∧ (ct_on q (2 * i) = 0 ∨ kn_data 8 (ct_source q (2 + i)) ≤ 2097151) ∧ ct_given q (2 + i) 2 ≤ 18446744073709551615 ∧ ∀ i_1 < 5 + ct_cells (ct_step q) (ct_given q (2 + i) 2), ct_out (ct_given q (2 + i) (i_1 + 1)) (ct_box n (2 + i) (i_1 + 1)) = 0
  have own {h} (hh : h < 2) : P.a ∊ pos ((2 + h) / 2) := mem_ite (fun _ => ha) (absurd (.inl (by omega)))
  obtain ⟨C, rfl, rfl, eG, gap, off⟩ := exists_cfg (q := q) hv (abs_le.2 ⟨Mem.cm256.le ha a0, ha.le .c256 a1⟩) hG fun h hh on e => by
    --> hh✝ : h✝ < 2;  hi : ct_output q h✝ ≠ 0;  on : ct_on q (2 * h) ≠ 0;  e : G h = 32  ⊢ False
    have a := within ((own hh).flip.add .c256) (H6 (2 + h) (by omega)).1
    --> a : kn_num 0 (ct_source q (2 + h)) ≤ sg (2 + h) * P.a + 256 ∧ sg (2 + h) * P.a + 256 ≤ kn_num 1 (ct_source q (2 + h))
    rw [sg, Nat.add_mod_left, ← sg, ← P.a_side] at a
    --> a : kn_num 0 (ct_source q (2 + h)) ≤ (P.side h).a + 256 ∧ (P.side h).a + 256 ≤ kn_num 1 (ct_source q (2 + h))
    have : G h ≤ _ / 65536 := ((hG h).sat (K _ (by omega) (Pt.sol _) (Pt.anchor _) (sub_le_iff_le_add.2 a.1) (le_sub_iff_add_le.2 a.2))).G.2
    --> this : G h ≤ ↑(kn_data 8 (ct_source q (2 + h))) / 65536
    have k := (Nat.cast_le (α := ℝ)).2 ((H2 h hh).2.1.resolve_left on)
    --> k : ↑(kn_data 8 (ct_source q (2 + h))) ≤ ↑2097151
    rw [Nat.cast_ofNat] at k
    --> k : ↑(kn_data 8 (ct_source q (2 + h))) ≤ 2097151
    exact e.not_lt (by linear_combination this + k / 65536)
  --> C : Cfg;  K : ∀ h < 6, Know (Kn.rec (ct_source C.q h));  hi : ct_output C.q h ≠ 0
  --> hq : ct_job n = C.q
  --> H6 : ∀ i < 6, ct_within … 0 1 (ct_source C.q i) = 0 ∧ 65536 ≤ kn_data 4 (ct_source C.q i) ∧ kn_data 3 (ct_source C.q i) ≤ 4194304
  --> H2 : ∀ i < 2, … ∧ (ct_on C.q (2 * i) = 0 ∨ kn_data 8 (ct_source C.q (2 + i)) ≤ 2097151) ∧ ct_given C.q (2 + i) 2 ≤ 18446744073709551615 ∧ ∀ i_1 < 5 + ct_cells (ct_step C.q) (ct_given C.q (2 + i) 2), ct_out (ct_given C.q (2 + i) (i_1 + 1)) (ct_box n (2 + i) (i_1 + 1)) = 0
  --> ha : (C.well 1).a ∊ c;  hG : ∀ (h : ℕ), ((C.well 1).side h).Gap (G h)
  --> own : ∀ {h : ℕ}, h < 2 → (C.well 1).a ∊ pos ((2 + h) / 2);  eG : ∀ h < 2, C.G (2 + h) = G h
  --> gap : ∀ h < 6, (C.half h).Gap (C.G h);  off : ∀ c < 3, ct_on C.q c = 0 → C.well c = C.well 1
  --> ⊢ ((C.well 1).side h).Sat (G h) (Kn.rec (ct_output C.q h))
  have S (h hh) (m : (C.well (h / 2)).a ∊ pos (h / 2)) := source (K h hh) (gap h hh) (.add (Pt.a_side _ h ▸ m.flip) .c256) (H6 h hh)
  --> S : ∀ h < 6, (C.well (h / 2)).a ∊ pos (h / 2) → Source C h
  have F (h) (hh : h < 2) := (S (2 + h) (by omega) (mem_of_eq _ (own hh) (by congr 2; omega))).2.2
  --> F : ∀ h < 2, C.Fits (2 + h) (ct_given C.q (2 + h))
  have hp (k) (hk : k < 3) : (C.well k).a ∊ pos k := by
    refine mem_ite (Or.rec (· ▸ ha) (off k hk · ▸ ha)) fun on => ?_
    --> on : ¬(k = 1 ∨ ct_on C.q k = 0)
    --> ⊢ (C.well k).a ∊ if k = 0 then ct_sub c (ct_given C.q 2 3) else ct_add c (ct_given C.q 3 3)
    rw [not_or] at on
    --> on : ¬k = 1 ∧ ¬ct_on C.q k = 0
    interval_cases k
    --> hk : 0 < 3;  on : ¬0 = 1 ∧ ¬ct_on C.q 0 = 0
    --> ⊢ (C.well 0).a ∊ if 0 = 0 then ct_sub c (ct_given C.q 2 3) else ct_add c (ct_given C.q 3 3)
    · rw [if_pos rfl]; /-> ⊢ (C.well 0).a ∊ ct_sub c (ct_given C.q 2 3) -/ exact mem_of_eq _ (ha.sub ((F 0 two_pos).val 3 (by decide))) (eq_sub_of_add_eq (C.left on.2).a.symm)
    --> hk : 1 < 3;  on : ¬1 = 1 ∧ ¬ct_on C.q 1 = 0
    --> ⊢ (C.well 1).a ∊ if 1 = 0 then ct_sub c (ct_given C.q 2 3) else ct_add c (ct_given C.q 3 3)
    · cases on.1 rfl
    --> hk : 2 < 3;  on : ¬2 = 1 ∧ ¬ct_on C.q 2 = 0
    --> ⊢ (C.well 2).a ∊ if 2 = 0 then ct_sub c (ct_given C.q 2 3) else ct_add c (ct_given C.q 3 3)
    · rw [if_neg two_ne_zero]; /-> ⊢ (C.well 2).a ∊ ct_add c (ct_given C.q 3 3) -/ exact mem_of_eq _ (ha.add ((F 1 one_lt_two).val 3 (by decide))) (C.right on.2).a
  rw [← eG h hh, ← C.half_own hh]
  --> ⊢ (C.half (2 + h)).Sat (C.G (2 + h)) (Kn.rec (ct_output C.q h))
  refine job (R C) N (fun h hh => S h hh (hp _ (by omega))) hn hq (fun h hh => ?_) hh hi
  --> hh✝ : h✝ < 2;  hi : ct_output C.q h✝ ≠ 0  ⊢ C.Fits (2 + h) (ct_box n (2 + h))
  obtain ⟨h0, -, hT, h1⟩ := H2 h hh
  --> h0 : ct_out (ct_flip h c) (ct_box n (2 + h) 0) = 0
  --> hT : ct_given C.q (2 + h) 2 ≤ 18446744073709551615
  --> h1 : ∀ i < 5 + ct_cells (ct_step C.q) (ct_given C.q (2 + h) 2), ct_out (ct_given C.q (2 + h) (i + 1)) (ct_box n (2 + h) (i + 1)) = 0
  refine ⟨fun | 0, _ => mem_of_eq _ (ha.flip.out h0) ?_ | k + 1, hk => ((F h hh).val _ hk).out (h1 k (by omega)), fun j ξ c => ?_⟩
  --> x✝ : 0 < 6  ⊢ C.val (2 + h) 0 = sg h * (C.well 1).a
  · rw [Cfg.val, C.half_own hh, Pt.a_side]
  --> a0 : ct_gt ct_cm256 c✝ = 0;  a1 : ct_gt c✝ ct_c256 = 0
  --> H2 : ∀ i < 2, ct_out (ct_flip i c✝) (ct_box n (2 + i) 0) = 0 ∧ …;  ha : (C.well 1).a ∊ c✝
  --> h0 : ct_out (ct_flip h c✝) (ct_box n (2 + h) 0) = 0;  j : ℕ;  ξ : ℝ;  c : C.Cell (2 + h) j ξ
  --> ⊢ (C.half (2 + h)).d ξ / ξ ∊ ct_box n (2 + h) (6 + j)
  · have := h1 (5 + j) (Nat.add_lt_add_left (((F h hh).val 2 (by decide)).lt_cells hT step_pos (c.gt.trans c.lt)) 5)
    --> this : ct_out (ct_given C.q (2 + h) (5 + j + 1)) (ct_box n (2 + h) (5 + j + 1)) = 0
    rw [add_right_comm] at this
    --> this : ct_out (ct_given C.q (2 + h) (5 + 1 + j)) (ct_box n (2 + h) (5 + 1 + j)) = 0
    exact ((F h hh).slope j ξ c).out this

theorem row (R : ∀ C n, Known C n → Round C n) (H : Hyp) (hv : value ≤ 0.2343) (hi : i < kn_count) (hk : kn_kind i = 5)
    (ih : ∀ n, Know (Kn.rec (kn_src i n))) : Know (Kn.rec i) := fun f g a hs ha a0 a1 => by
  --> ⊢ Side f g a (Kn.rec i)
  have r := (H.2 i hi).resolve_left (not_not.2 hk)
  --> r : ct_row i (ct_which i / 2) (ct_which i % 2) = 0
  have hh := Nat.mod_lt (ct_which i) two_pos
  --> hh : ct_which i % 2 < 2
  generalize ct_which i % 2 = h, ct_which i / 2 = q at r hh
  --> h q : ℕ;  r : ct_row i q h = 0;  hh : h < 2
  simp only [ct_row, ite_eq_iff, one_ne_zero, and_false, and_true, or_false, add_eq_zero, Finset.sum_eq_zero_iff, Finset.mem_range] at r
  --> r : (0 < i ∧ ct_output q h = i) ∧ ct_starts q (ct_begin q) (ct_flip h (ct_anchors i)) = 0 ∧ ∀ i_1 < 6, ct_source q i_1 = kn_src i i_1
  obtain ⟨⟨pos, rfl⟩, r, src⟩ := r
  --> hi : ct_output q h < kn_count;  hk : kn_kind (ct_output q h) = 5
  --> ih : ∀ (n : ℕ), Know (Kn.rec (kn_src (ct_output q h) n));  a0 : (Kn.rec (ct_output q h)).a0 ≤ a
  --> a1 : a ≤ (Kn.rec (ct_output q h)).a1;  pos : 0 < ct_output q h
  --> r : ct_starts q (ct_begin q) (ct_flip h (ct_anchors (ct_output q h))) = 0
  --> src : ∀ i < 6, ct_source q i = kn_src (ct_output q h) i  ⊢ Side f g a (Kn.rec (ct_output q h))
  let P : Pt := ⟨f, g, a, hs, ha⟩
  refine P.side_of_sat fun G hG => ?_
  --> G : ℝ;  hG : P.Gap G  ⊢ P.Sat G (Kn.rec (ct_output q h))
  have (k : ℕ) : ∃ G', ((P.side h).side k).Gap G' ∧ (k = h → G' = G) := by
    obtain rfl | ne := eq_or_ne k h
    --> hh : k < 2;  hi : ct_output q k < kn_count;  hk : kn_kind (ct_output q k) = 5
    --> ih : ∀ (n : ℕ), Know (Kn.rec (kn_src (ct_output q k) n));  a0 : (Kn.rec (ct_output q k)).a0 ≤ a
    --> a1 : a ≤ (Kn.rec (ct_output q k)).a1;  pos : 0 < ct_output q k
    --> r : ct_starts q (ct_begin q) (ct_flip k (ct_anchors (ct_output q k))) = 0
    --> src : ∀ i < 6, ct_source q i = kn_src (ct_output q k) i
    --> ⊢ ∃ G', ((P.side k).side k).Gap G' ∧ (k = k → G' = G)
    exacts [⟨G, (P.side_twice k).symm ▸ hG, fun _ => rfl⟩, (Pt.exists_gap _).imp fun _ h => ⟨h, ne.elim⟩]
  choose G' gap e using this
  --> G' : ℕ → ℝ;  gap : ∀ (k : ℕ), ((P.side h).side k).Gap (G' k);  e : ∀ (k : ℕ), k = h → G' k = G
  rw [← e h rfl, ← P.side_twice h]
  --> ⊢ ((P.side h).side h).Sat (G' h) (Kn.rec (ct_output q h))
  refine starts R H.1 hv (fun e he => src e he ▸ ih e) r (P.a_side h ▸ .flip ?_) gap hh pos.ne'
  --> ⊢ P.a ∊ ct_anchors (ct_output q h)
  rw [ct_anchors]; /-> ⊢ P.a ∊ ct_sub (ct_hull (ct_fix 0 (ct_output q h)) (ct_fix 1 (ct_output q h))) ct_c256 -/ exact mem_of_eq _ ((range ⟨sub_le_iff_le_add.1 a0, le_sub_iff_add_le.1 a1⟩).sub .c256) (add_sub_cancel_right ..).symm

end Tree

end W.Ct

end

section -- Ct.Pull



/-! The mass and mean of a range of states, and how far the states beyond can pull `g`. Owner: helper3. -/

namespace W.Ct.Sn

open Set intervalIntegral
open Real (exp log exp_pos exp_nonneg exp_add exp_sub exp_log exp_monotone add_one_le_exp)

noncomputable section

variable {P Q : Pt} {F : ℝ → ℝ} {A B a d e e' k l m u v v' x y z z' : ℝ}

def logM (k : ℝ) : ℝ := log ((exp (k / 2) - 1 / exp (k / 2)) / k)
def cen (k : ℝ) : ℝ := (exp (k / 2) + 1 / exp (k / 2)) / (exp (k / 2) - 1 / exp (k / 2)) / 2 - 1 / k

theorem integral_le (hk : k ≠ 0) (hF : LocB F)
    (h : ∀ t ∈ Ioo (-1 / 2) (1 / 2), (u - l) * F (1 / 2 * (l + u) + (u - l) * t) ≤ exp (k * t - logM k) * (A + B * t)) :
    ∫ x in l..u, F x ≤ A + B * cen k := by
  have h0 : 0 < (exp (k / 2) - 1 / exp (k / 2)) / k := by
    rw [one_div, ← Real.exp_neg]; /-> ⊢ 0 < (exp (k / 2) - exp (-(k / 2))) / k -/ simpa [div_pos_iff, div_neg_iff, two_pos.not_gt] using hk.symm
  have := integral_mono_on_of_le_Ioo (by norm_num) (LocB.intervalIntegrable (by fun_prop)) (LocB.intervalIntegrable (by fun_prop)) h
  --> this : ∫ (u_1 : ℝ) in -1 / 2..1 / 2, (u - l) * F (1 / 2 * (l + u) + (u - l) * u_1) ≤ ∫ (u : ℝ) in -1 / 2..1 / 2, exp (k * u - logM k) * (A + B * u)
  rw [integral_const_mul, mul_integral_comp_add_mul] at this
  --> this : ∫ (x : ℝ) in 1 / 2 * (l + u) + (u - l) * (-1 / 2)..1 / 2 * (l + u) + (u - l) * (1 / 2), F x ≤ …
  refine le_of_eq_of_le (by congr 1 <;> ring) (this.trans_eq ((Rb.int_deriv (fun t => (((hasDerivAt_const_mul k).sub_const (logM k)).exp.fun_mul
    ((hasDerivAt_const_mul (B / k)).const_add ((A - B / k) / k))).congr_deriv (by field)) (by fun_prop) _ _).trans ?_))
  --> ⊢ exp (k * (1 / 2) - logM k) * ((A - B / k) / k + B / k * (1 / 2)) - exp (k * (-1 / 2) - logM k) * ((A - B / k) / k + B / k * (-1 / 2)) = A + B * cen k
  rw [exp_sub, exp_sub, logM, exp_log h0, cen, neg_div, mul_neg, mul_one_div, Real.exp_neg, inv_eq_one_div]
  --> ⊢ exp (k / 2) / ((exp (k / 2) - 1 / exp (k / 2)) / k) * ((A - B / k) / k + B / k * (1 / 2)) - 1 / exp (k / 2) / ((exp (k / 2) - 1 / exp (k / 2)) / k) * ((A - B / k) / k + B / k * -(1 / 2)) = A + B * ((exp (k / 2) + 1 / exp (k / 2)) / (exp (k / 2) - 1 / exp (k / 2)) / 2 - 1 / k)
  have := (div_ne_zero_iff.1 h0.ne').1
  --> this : exp (k / 2) - 1 / exp (k / 2) ≠ 0
  generalize 1 / exp _ = x at this ⊢
  --> x : ℝ;  this : exp (k / 2) - x ≠ 0
  --> ⊢ exp (k / 2) / ((exp (k / 2) - x) / k) * ((A - B / k) / k + B / k * (1 / 2)) - x / ((exp (k / 2) - x) / k) * … = A + B * ((exp (k / 2) + x) / (exp (k / 2) - x) / 2 - 1 / k)
  field

@[fun_prop] theorem locB_d : LocB P.d := P.d_mono.locB
@[fun_prop] theorem locB_w : LocB (P.w y) := by unfold Pt.w; /-> ⊢ LocB fun ξ => exp (P.d ξ * y - P.d ξ ^ 2 / 2 - P.a * ξ / 16 - ξ ^ 2 / 32) -/ fun_prop

theorem w_pos : 0 < P.w y x := exp_pos _

theorem well_lt (h : 1 ≤ P.T) : -P.neg.T < P.T := by linear_combination h + P.neg.T_nonneg

theorem Z_pos (h : 1 ≤ P.T) (y : ℝ) : 0 < P.Z y := Rb.int_pos locB_w (well_lt h) fun _ _ => w_pos

theorem int_affine (h : 1 ≤ P.T) (y A B : ℝ) : ∫ x in -P.neg.T..P.T, P.w y x * (A * P.d x + B) = P.Z y * (A * P.m y + B) := by
  simp only [mul_add, mul_left_comm _ A]
  --> ⊢ ∫ (x : ℝ) in -P.neg.T..P.T, A * (P.w y x * P.d x) + P.w y x * B = A * (P.Z y * P.m y) + P.Z y * B
  rw [← Rb.int_add (by fun_prop) (by fun_prop), integral_const_mul, integral_mul_const, Pt.m, mul_div_cancel₀ _ (Z_pos h y).ne', Pt.Z]

theorem w_eq (y z x : ℝ) : P.w y x = P.w z x * exp ((y - z) * P.d x) := by
  rw [Pt.w, Pt.w, ← exp_add]; /-> ⊢ exp (P.d x * y - P.d x ^ 2 / 2 - P.a * x / 16 - x ^ 2 / 32) = exp (P.d x * z - P.d x ^ 2 / 2 - P.a * x / 16 - x ^ 2 / 32 + (y - z) * P.d x) -/ exact congrArg _ (by ring)

theorem jensen (h : 1 ≤ P.T) (y z : ℝ) : ∃ m ∈ uIcc (P.m y) (P.m z), (y - z) * m = log (P.Z y) - log (P.Z z) := by
  have key (y z) : (y - z) * P.m z ≤ log (P.Z y) - log (P.Z z) := by
    rw [le_sub_iff_add_le, Real.le_log_iff_exp_le (Z_pos h y), exp_add, exp_log (Z_pos h z)]
    --> ⊢ exp ((y - z) * P.m z) * P.Z z ≤ P.Z y
    generalize e : (y - z) * P.m z = c
    --> c : ℝ;  e : (y - z) * P.m z = c  ⊢ exp c * P.Z z ≤ P.Z y
    refine le_of_eq_of_le (by rw [int_affine h z (exp c * (y - z)) (exp c * (1 - c)), ← e]; ring) (integral_mono_on
      (f := fun x => P.w z x * (exp c * (y - z) * P.d x + exp c * (1 - c)))
      (well_lt h).le (LocB.intervalIntegrable (by fun_prop)) locB_w.intervalIntegrable fun x _ => ?_)
    --> x : ℝ;  x✝ : x ∈ Icc (-P.neg.T) P.T
    --> ⊢ P.w z x * (exp c * (y - z) * P.d x + exp c * (1 - c)) ≤ P.w y x
    rw [w_eq y z, ← add_sub_cancel c ((y - z) * _), exp_add]
    --> ⊢ P.w z x * (exp c * (y - z) * P.d x + exp c * (1 - c)) ≤ P.w z x * (exp c * exp ((y - z) * P.d x - c))
    exact mul_le_mul_of_nonneg_left (by linear_combination exp c * add_one_le_exp ((y - z) * P.d x - c)) w_pos.le
  rw [← mem_image, image_const_mul_uIcc]
  --> ⊢ log (P.Z y) - log (P.Z z) ∈ uIcc ((y - z) * P.m y) ((y - z) * P.m z)
  exact Icc_subset_uIcc' ⟨key y z, by linear_combination key z y⟩

/-- Given `y`, the states from `l` to `u` have log mass `z` and mean `e`. -/
structure Span (P : Pt) (y l u z e : ℝ) : Prop where
  le : l ≤ u
  eq : ∀ v, ∫ x in l..u, P.w y x * (P.d x - v) = exp z * (e - v)

theorem span_well (h : 1 ≤ Q.T) (hf : Q.f = P.f) (ha : Q.a = P.a + a) (y : ℝ) :
    Span P y (a + -Q.neg.T) (a + Q.T) (log (Q.Z (y - a)) + (y - P.a / 16 - 17 / 32 * a) * a) (Q.m (y - a) + a) := by
  refine ⟨add_le_add le_rfl (well_lt h).le, fun v => ?_⟩
  --> v : ℝ  ⊢ ∫ (x : ℝ) in a + -Q.neg.T..a + Q.T, P.w y x * (P.d x - v) = exp … * (Q.m (y - a) + a - v)
  rw [exp_add, exp_log (Z_pos h _), mul_right_comm, add_sub_assoc, ← one_mul (Q.m _), ← int_affine h, ← integral_comp_add_left, ← integral_mul_const]
  --> ⊢ ∫ (x : ℝ) in -Q.neg.T..Q.T, P.w y (a + x) * (P.d (a + x) - v) = ∫ (x : ℝ) in -Q.neg.T..Q.T, Q.w (y - a) x * (1 * Q.d x + (a - v)) * exp ((y - P.a / 16 - 17 / 32 * a) * a)
  refine integral_congr fun x _ => ?_
  --> x : ℝ;  x✝ : x ∈ uIcc (-Q.neg.T) Q.T  ⊢ P.w y (a + x) * (P.d (a + x) - v) = …
  rw [mul_right_comm, Pt.w, Pt.w, ha, ← exp_add, show P.d (a + x) = Q.d x + a by rw [Pt.d, Pt.d, hf, ha, add_assoc]; /-> ⊢ P.f (P.a + (a + x)) - P.a = P.f (P.a + (a + x)) - (P.a + a) + a -/ ring]
  --> ⊢ exp ((Q.d x + a) * y - (Q.d x + a) ^ 2 / 2 - P.a * (a + x) / 16 - (a + x) ^ 2 / 32) * (Q.d x + a - v) = exp (Q.d x * (y - a) - Q.d x ^ 2 / 2 - (P.a + a) * x / 16 - x ^ 2 / 32 + (y - P.a / 16 - 17 / 32 * a) * a) * (1 * Q.d x + (a - v))
  exact congrArg₂ (exp · * ·) (by ring) (by ring)

theorem Span.neg (h : Span P y l u z e) : Span P.neg (-y) (-u) (-l) z (-e) := by
  refine ⟨neg_le_neg h.le, fun v => ?_⟩
  --> v : ℝ  ⊢ ∫ (x : ℝ) in -u..-l, P.neg.w (-y) x * (P.neg.d x - v) = exp z * (-e - v)
  rw [← neg_add', mul_neg, ← sub_neg_eq_add, ← h.eq, ← integral_comp_neg, ← integral_neg]
  --> ⊢ ∫ (x : ℝ) in l..u, P.neg.w (-y) (-x) * (P.neg.d (-x) - v) = ∫ (x : ℝ) in l..u, -(P.w y x * (P.d x - -v))
  refine integral_congr fun x _ => ?_
  --> x : ℝ;  x✝ : x ∈ uIcc l u  ⊢ P.neg.w (-y) (-x) * (P.neg.d (-x) - v) = -(P.w y x * (P.d x - -v))
  rw [← mul_neg, Pt.w, Pt.w, Pt.neg_d, Pt.neg_a, neg_neg]
  --> ⊢ exp (-P.d x * -y - (-P.d x) ^ 2 / 2 - -P.a * -x / 16 - (-x) ^ 2 / 32) * (-P.d x - v) = exp (P.d x * y - P.d x ^ 2 / 2 - P.a * x / 16 - x ^ 2 / 32) * -(P.d x - -v)
  exact congrArg₂ (exp · * ·) (by ring) (by ring)

theorem mix (z z' e e' v : ℝ) :
    exp z * (e - v) + exp z' * (e' - v) = exp (z + log (1 + exp (z' - z))) * (e + (e' - e) * (z' - z).sigmoid - v) := by
  rw [exp_add, exp_log (by positivity), Real.sigmoid_def, neg_sub, exp_sub, exp_sub]; /-> ⊢ exp z * (e - v) + exp z' * (e' - v) = exp z * (1 + exp z' / exp z) * (e + (e' - e) * (1 + exp z / exp z')⁻¹ - v) -/ field

theorem Span.add (h : Span P y l m z e) (k : Span P y m u z' e') (H : ∀ v, exp z * (e - v) + exp z' * (e' - v) = exp A * (B - v)) :
    Span P y l u A B := ⟨h.le.trans k.le, fun v => by
  --> ⊢ ∫ (x : ℝ) in l..u, P.w y x * (P.d x - v) = exp A * (B - v)
  have : LocB fun x => P.w y x * (P.d x - v) := by fun_prop
  rw [← H, ← h.eq, ← k.eq, integral_add_adjacent_intervals this.intervalIntegrable this.intervalIntegrable]⟩

/-- Prior log mass `k` at `d` or beyond can't pull the mean `e` of posterior log mass `z` past `v`. -/
structure Holds (k d y z e v : ℝ) : Prop where
  le : e ≤ v
  pull : ∀ x, d ≤ x → exp (k + (x * y - x ^ 2 / 2)) * (x - v) ≤ exp z * (v - e)

theorem Holds.mono (h : Holds k d y z e v) (hz : z ≤ z') (he : e' ≤ e) (hv : v ≤ v') : Holds k d y z' e' v' :=
  ⟨he.trans (h.le.trans hv), fun x hx => ((mul_le_mul_of_nonneg_left (sub_le_sub_left hv x) (exp_nonneg _)).trans (h.pull x hx)).trans
    (mul_le_mul (exp_monotone hz) (sub_le_sub hv he) (sub_nonneg.2 h.le) (exp_nonneg _))⟩

open MeasureTheory in
theorem Span.e_le (h : Span P y l u z e) (hu : 0 ≤ u) (ha : a ≤ P.a) (hd : ∀ x, u < x → d ≤ P.d x)
    (hk : gtail ((a + u) / 4) ≤ pX a * exp k) (H : Holds k d y z e v) : P.e y ≤ v := by
  refine le_of_not_gt fun hv => ?_
  --> hv : v < P.e y  ⊢ False
  have eq (x) : pX (P.a + x) * (phi (P.a + y - P.f (P.a + x)) * (P.f (P.a + x) - P.g (P.a + y))) / (pX P.a * phi y) = P.w y x * (P.d x - P.e y) := by
    rw [pX_eq_mul_exp P.a, phi_eq_mul_exp y, ← mul_assoc, mul_mul_mul_comm, mul_assoc, mul_div_cancel_left₀ _ (by positivity), ← exp_add, Pt.w, Pt.d, Pt.e]
    --> ⊢ exp ((P.a ^ 2 - (P.a + x) ^ 2) / 32 + (y ^ 2 - (P.a + y - P.f (P.a + x)) ^ 2) / 2) * (P.f (P.a + x) - P.g (P.a + y)) = exp ((P.f (P.a + x) - P.a) * y - (P.f (P.a + x) - P.a) ^ 2 / 2 - P.a * x / 16 - x ^ 2 / 32) * (P.f (P.a + x) - P.a - (P.g (P.a + y) - P.a))
    exact congrArg₂ (exp · * ·) (by ring) (by ring)
  have hi := ((Tame.integrable_pX (F := fun x => phi (P.a + y - P.f x) * (P.f x - P.g (P.a + y)))
    (by have := P.sol.f_lin.tame; fun_prop)).comp_add_left P.a).div_const (pX P.a * phi y)
  --> hi : Integrable (fun x => pX (P.a + x) * (phi (P.a + y - P.f (P.a + x)) * (P.f (P.a + x) - P.g (P.a + y))) / (pX P.a * phi y)) volume
  have h0 := congrArg (· / (pX P.a * phi y)) ((integral_add_left_eq_self _ P.a).trans (P.sol.g_best (P.a + y)))
  --> h0 : (∫ (x : ℝ), pX (P.a + x) * (phi (P.a + y - P.f (P.a + x)) * (P.f (P.a + x) - P.g (P.a + y))) ∂volume) / (pX P.a * phi y) = 0 / (pX P.a * phi y)
  simp only [← MeasureTheory.integral_div, eq, zero_div] at hi h0
  --> hi : Integrable (fun x => P.w y x * (P.d x - P.e y)) volume
  --> h0 : ∫ (a : ℝ), P.w y a * (P.d a - P.e y) ∂volume = 0
  rw [← integral_Iic_add_Ioi (b := u) hi.integrableOn hi.integrableOn] at h0
  --> h0 : ∫ (x : ℝ) in Iic u, P.w y x * (P.d x - P.e y) ∂volume + ∫ (x : ℝ) in Ioi u, P.w y x * (P.d x - P.e y) ∂volume = 0
  have h1 := (integral_Iic_sub_Iic hi.integrableOn hi.integrableOn).trans (h.eq _)
  --> h1 : ∫ (x : ℝ) in Iic u, P.w y x * (P.d x - P.e y) ∂volume - ∫ (x : ℝ) in Iic l, P.w y x * (P.d x - P.e y) ∂volume = exp z * (e - P.e y)
  have hl : P.d l ≤ P.e y := le_of_not_ge fun k => ((h.eq _).trans_lt (mul_neg_of_pos_of_neg (exp_pos z) (sub_neg.2 (H.le.trans_lt hv)))).not_ge
    (intervalIntegral.integral_nonneg h.le fun x hx => mul_nonneg w_pos.le (sub_nonneg.2 (k.trans (P.d_mono hx.1))))
  have h2 : ∫ x in Iic l, P.w y x * (P.d x - P.e y) ≤ 0 :=
    setIntegral_nonpos measurableSet_Iic fun x hx => mul_nonpos_of_nonneg_of_nonpos w_pos.le (sub_nonpos.2 ((P.d_mono hx).trans hl))
  obtain ⟨c, c0, hc⟩ : ∃ c, 0 ≤ c ∧ pX a * exp k * c = exp z * (v - e) := ⟨_, by positivity [sub_nonneg.2 H.le], mul_div_cancel₀ _ (by positivity)⟩
  have h3 := setIntegral_mono_on hi.integrableOn ((integrable_pX.comp_add_left a).mul_const c).integrableOn measurableSet_Ioi fun x (hx : u < x) => ?_
  --> h3 : ∫ (x : ℝ) in Ioi u, P.w y x * (P.d x - P.e y) ≤ ∫ (x : ℝ) in Ioi u, pX (a + x) * c
  · have : ∫ x in Ioi u, pX (a + x) = gtail ((a + u) / 4) := by
      rw [← integral_Ioi_pX, ← (measurePreserving_add_left volume a).setIntegral_preimage_emb (measurableEmbedding_addLeft a) pX,
        preimage_const_add_Ioi, add_sub_cancel_left]
    rw [MeasureTheory.integral_mul_const, this] at h3
    --> h3 : ∫ (x : ℝ) in Ioi u, P.w y x * (P.d x - P.e y) ≤ gtail ((a + u) / 4) * c
    exact hv.not_ge (le_of_mul_le_mul_left (by linear_combination h1 + h2 + h3 + c * hk + hc - h0) (exp_pos z))
  --> x : ℝ;  hx : u < x  ⊢ P.w y x * (P.d x - P.e y) ≤ pX (a + x) * c
  have := (H.pull _ (hd x hx)).trans hc.ge
  --> this : exp (k + (P.d x * y - P.d x ^ 2 / 2)) * (P.d x - v) ≤ pX a * exp k * c
  rw [exp_add, mul_comm (pX a), mul_assoc, mul_assoc] at this
  --> this : exp k * (exp (P.d x * y - P.d x ^ 2 / 2) * (P.d x - v)) ≤ exp k * (pX a * c)
  rw [Pt.w, sub_sub, sub_eq_neg_add, exp_add, pX_eq_mul_exp a, mul_comm (pX a), mul_assoc, mul_assoc]
  --> ⊢ exp (-(P.a * x / 16 + x ^ 2 / 32)) * (exp (P.d x * y - P.d x ^ 2 / 2) * (P.d x - P.e y)) ≤ exp ((a ^ 2 - (a + x) ^ 2) / 32) * (pX a * c)
  grw [← hv, le_of_mul_le_mul_left this (exp_pos k)]
  --> ⊢ exp (-(P.a * x / 16 + x ^ 2 / 32)) * (pX a * c) ≤ exp ((a ^ 2 - (a + x) ^ 2) / 32) * (pX a * c)
  exact mul_le_mul_of_nonneg_right (exp_monotone (by linear_combination mul_le_mul_of_nonneg_left ha (hu.trans hx.le) / 16)) (by positivity)

theorem Holds.corners (h1 : Holds k d y (A - log (1 - y * m)) m v) (h2 : Holds k d y z (min m ((1 - exp (A - z)) * y⁻¹)) v)
    (hy : 0 < y) (hm : y * m < 1) (he : e ≤ m) (hz : z ≤ z') (hA : exp A ≤ exp z' * (1 - y * e)) : Holds k d y z' e v := by
  have eq : exp z * (1 - y * ((1 - exp (A - z)) * y⁻¹)) = exp A := by rw [exp_sub]; /-> ⊢ exp z * (1 - y * ((1 - exp A / exp z) * y⁻¹)) = exp A -/ field
  generalize _ * y⁻¹ = l at h2 eq
  --> l : ℝ;  h2 : Holds k d y z (min m l) v;  eq : exp z * (1 - y * l) = exp A
  rcases le_or_gt e l with hl | hl
  --> hl : e ≤ l
  · exact h2.mono hz (le_min he hl) le_rfl
  --> hl : l < e
  rw [min_eq_right (hl.le.trans he)] at h2
  --> h2 : Holds k d y z l v
  have h0 {x} (h : x ≤ m) : 0 < 1 - y * x := by linear_combination hm + y * h
  refine ⟨he.trans h1.le, fun x hx => ?_⟩
  --> x : ℝ;  hx : d ≤ x  ⊢ exp (k + (x * y - x ^ 2 / 2)) * (x - v) ≤ exp z' * (v - e)
  have p1 := h1.pull x hx
  --> p1 : exp (k + (x * y - x ^ 2 / 2)) * (x - v) ≤ exp (A - log (1 - y * m)) * (v - m)
  rw [exp_sub, exp_log (h0 le_rfl), div_mul_eq_mul_div, le_div_iff₀ (h0 le_rfl)] at p1
  --> p1 : exp (k + (x * y - x ^ 2 / 2)) * (x - v) * (1 - y * m) ≤ exp A * (v - m)
  have := h0 (hl.le.trans he); have := sub_nonneg.2 he; have := sub_pos.2 hl; have := sub_nonneg.2 (he.trans h1.le)
  --> this✝² : 0 < 1 - y * l;  this✝¹ : 0 ≤ m - e;  this✝ : 0 < e - l;  this : 0 ≤ v - e
  have := sub_pos.2 (hl.trans_le he)
  --> this : 0 < m - l
  refine le_of_mul_le_mul_left ?_ (mul_pos this (h0 he))
  --> ⊢ (m - l) * (1 - y * e) * (exp (k + (x * y - x ^ 2 / 2)) * (x - v)) ≤ (m - l) * (1 - y * e) * (exp z' * (v - e))
  linear_combination (e - l) * p1 + (m - e) * ((1 - y * l) * h2.pull x hx + (v - l) * eq) + (m - l) * (v - e) * hA

theorem pull_anti (hv : v ≤ d) (h : 1 ≤ (d - y) * (d - v)) (hx : d ≤ x) :
    exp (k + (x * y - x ^ 2 / 2)) * (x - v) ≤ exp (k + (d * y - d ^ 2 / 2)) * (d - v) := by
  have := mul_le_mul_of_nonneg_left (Dee.pull_le_left hv h hx) (exp_nonneg k)
  --> this : exp k * Dee.pull y v x ≤ exp k * Dee.pull y v d
  simp only [Dee.pull, phi_sub, mul_comm y] at this
  --> this : exp k * (phi y * exp (x * y - x ^ 2 / 2) * (x - v)) ≤ exp k * (phi y * exp (d * y - d ^ 2 / 2) * (d - v))
  rw [exp_add, exp_add]; /-> ⊢ exp k * exp (x * y - x ^ 2 / 2) * (x - v) ≤ exp k * exp (d * y - d ^ 2 / 2) * (d - v) -/ exact le_of_mul_le_mul_left (by linear_combination this) (phi_pos y)

theorem pull_near (hd : y ≤ d) (hx : d ≤ max x y) (hu : x ≤ u)
    (hv : max e (e + (u - e) * (k + 1 / 2 * y * y - z - 1 / 2 * (d - y) * (d - y)).sigmoid) ≤ v) :
    exp (k + (x * y - x ^ 2 / 2)) * (x - v) ≤ exp z * (v - e) := by
  generalize ho : k + _ - z - _ = o at hv
  --> o : ℝ;  ho : k + 1 / 2 * y * y - z - 1 / 2 * (d - y) * (d - y) = o
  --> hv : max e (e + (u - e) * o.sigmoid) ≤ v
  rw [max_le_iff, ← le_sub_iff_add_le', Real.sigmoid_def, mul_inv_le_iff₀ (by positivity)] at hv
  --> hv : e ≤ v ∧ u - e ≤ (v - e) * (1 + exp (-o))
  grw [show x - v ≤ exp (-o) * (v - e) by linear_combination hv.2 + hu, ← mul_assoc, ← exp_add]
  --> ⊢ exp (k + (x * y - x ^ 2 / 2) + -o) * (v - e) ≤ exp z * (v - e)
  have : (d - y) ^ 2 ≤ |x - y| ^ 2 := pow_le_pow_left₀ (sub_nonneg.2 hd)
    (sub_le_iff_le_add.2 (hx.trans (max_le (sub_le_iff_le_add.1 (le_abs_self _)) (le_add_of_nonneg_left (abs_nonneg _))))) 2
  exact mul_le_mul_of_nonneg_right (exp_monotone (by linear_combination (this + sq_abs (x - y)) / 2 + ho)) (sub_nonneg.2 hv.1)

theorem hump_le (h : x * (x - y) ≤ 0) : exp y * (1 - y) ≤ exp x * (1 - x) := by
  rcases le_total x 1 with k | k
  --> k : x ≤ 1
  · rw [← add_sub_cancel y x, exp_add, add_sub_cancel, mul_assoc]
    --> ⊢ exp y * (1 - y) ≤ exp y * (exp (x - y) * (1 - x))
    exact mul_le_mul_of_nonneg_left (by linear_combination h + mul_le_mul_of_nonneg_left (add_one_le_exp (x - y)) (sub_nonneg.2 k)) (exp_nonneg y)
  --> k : 1 ≤ x
  · have := sub_nonpos.1 (nonpos_of_mul_nonpos_right h (one_pos.trans_le k))
    --> this : x ≤ y
    linear_combination exp y * this + mul_le_mul_of_nonneg_left (exp_monotone this) (sub_nonneg.2 k)

theorem exists_soft (x : ℝ) : ∃ t, 0 ≤ t ∧ t ≤ 2 ∧ log (1 + exp x) = max x 0 + t * (min x (-x)).sigmoid := by
  wlog h : x ≤ 0 generalizing x
  --> this : ∀ x ≤ 0, ∃ t, 0 ≤ t ∧ t ≤ 2 ∧ log (1 + exp x) = max x 0 + t * (min x (-x)).sigmoid;  h : ¬x ≤ 0
  · have h := le_of_not_ge h
    --> h : 0 ≤ x
    obtain ⟨t, h0, h2, e⟩ := this (-x) (neg_nonpos.2 h)
    --> t : ℝ;  h0 : 0 ≤ t;  h2 : t ≤ 2;  e : log (1 + exp (-x)) = max (-x) 0 + t * (min (-x) (- -x)).sigmoid
    rw [max_eq_right (neg_nonpos.2 h), neg_neg, min_comm, zero_add] at e
    --> e : log (1 + exp (-x)) = t * (min x (-x)).sigmoid
    refine ⟨t, h0, h2, Real.exp_injective ?_⟩
    --> ⊢ exp (log (1 + exp x)) = exp (max x 0 + t * (min x (-x)).sigmoid)
    rw [← e, max_eq_left h, exp_add, exp_log (by positivity), exp_log (by positivity), Real.exp_neg]; /-> ⊢ 1 + exp x = exp x * (1 + (exp x)⁻¹) -/ field
  --> h : x ≤ 0
  rw [max_eq_right h, min_eq_left (le_neg_self_iff.2 h)]
  --> ⊢ ∃ t, 0 ≤ t ∧ t ≤ 2 ∧ log (1 + exp x) = 0 + t * x.sigmoid
  refine ⟨_, div_nonneg (Real.log_nonneg (le_add_of_nonneg_right (exp_nonneg x))) x.sigmoid_nonneg, ?_,
    by rw [zero_add, div_mul_cancel₀ _ x.sigmoid_pos.ne']⟩
  --> ⊢ log (1 + exp x) / x.sigmoid ≤ 2
  grw [Real.sigmoid_def, div_inv_eq_mul, Real.log_le_sub_one_of_pos (by positivity), Real.exp_neg]
  --> ⊢ (1 + exp x - 1) * (1 + (exp x)⁻¹) ≤ 2
  linear_combination Real.exp_le_one_iff.2 h + mul_inv_cancel₀ (exp_pos x).ne'

theorem side_a (h : ℕ) : (P.side h).a = sg h * P.a := by unfold Pt.side sg; split_ifs <;> simp
theorem side_d (h : ℕ) : (P.side h).d x = sg h * P.d (sg h * x) := by unfold Pt.side sg; /-> ⊢ (if h % 2 = 1 then P else P.neg).d x = (if h % 2 = 1 then 1 else -1) * P.d ((if h % 2 = 1 then 1 else -1) * x) -/ split_ifs <;> simp
theorem side_e (h : ℕ) : (P.side h).e x = sg h * P.e (sg h * x) := by unfold Pt.side sg; /-> ⊢ (if h % 2 = 1 then P else P.neg).e x = (if h % 2 = 1 then 1 else -1) * P.e ((if h % 2 = 1 then 1 else -1) * x) -/ split_ifs <;> simp
theorem sg_sg (h : ℕ) : sg h * (sg h * x) = x := by unfold sg; /-> ⊢ (if h % 2 = 1 then 1 else -1) * ((if h % 2 = 1 then 1 else -1) * x) = x -/ split_ifs <;> simp

end

end W.Ct.Sn

end

section -- Final.L.Ct.Block



/-! The mass and the mean of a well, block by block. Owner: helper3. -/

namespace W.Ct.Sn

open Numerics Set intervalIntegral
open Finset (range)
open Real (exp log exp_pos exp_nonneg exp_add exp_sub exp_log)

noncomputable section

variable {C : Cfg} {F : ℝ → ℝ} {A b c h n r : ℕ} {l u t x y : ℝ}

def Ub (x : ℝ) (A : ℕ) : Prop := ∃ v, v ∊ A ∧ x ≤ v

def X (n c b : ℕ) : ℝ := ct_cut (rd_s n) (ct_st n (2 * c) 2) (ct_st n (2 * c + 1) 2) b / 1048576 - 16

theorem mem_X (n c b : ℕ) : X n c b ∊ rd_X n c b := by rw [X, rd_X]; /-> ⊢ ↑(ct_cut (rd_s n) (ct_st n (2 * c) 2) (ct_st n (2 * c + 1) 2) b) / 1048576 - 16 ∊ ct_sub (ct_pt (ct_cut (rd_s n) (ct_st n (2 * c) 2) (ct_st n (2 * c + 1) 2) b)) ct_c16 -/ iv

def ref (n c r : ℕ) : ℝ := rd_ref n c r / 1048576 - 16

theorem mem_Ref : ref n c r ∊ rd_Ref n c r := by rw [ref, rd_Ref]; /-> ⊢ ↑(rd_ref n c r) / 1048576 - 16 ∊ ct_sub (ct_pt (rd_ref n c r)) ct_c16 -/ iv

theorem mem_a (K : Known C n) : (C.well 1).a ∊ rd_a n := by rw [rd_a]; /-> ⊢ (C.well 1).a ∊ ct_st n 3 0 -/ exact K.a 3 (by decide)

theorem mem_off (K : Known C n) : C.off c ∊ ct_off n c := by rw [Cfg.off, ct_off]; /-> ⊢ (if c = 1 then 0 else if c = 0 then -C.G 2 else C.G 3) ∊ if c = 1 then ct_c0 else if c = 0 then ct_neg (ct_st n 2 3) else ct_st n 3 3 -/ iv K.G

theorem frame (hc : c < 3) (h : ct_on C.q c ≠ 0) : (C.well c).f = (C.well 1).f ∧ (C.well c).a = (C.well 1).a + C.off c := by
  interval_cases c
  --> hc : 0 < 3;  h : ct_on C.q 0 ≠ 0
  --> ⊢ (C.well 0).f = (C.well 1).f ∧ (C.well 0).a = (C.well 1).a + C.off 0
  exacts [⟨(C.left h).f.symm, eq_add_neg_of_add_eq (C.left h).a.symm⟩, ⟨rfl, (add_zero _).symm⟩, ⟨(C.right h).f, (C.right h).a⟩]

theorem halves (C : Cfg) (c : ℕ) : C.half (2 * c) = (C.well c).neg ∧ C.half (2 * c + 1) = C.well c :=
  ⟨C.half_eq c two_pos, C.half_eq c one_lt_two⟩

theorem one_le_T (K : Known C n) (hc : c < 3) : 1 ≤ (C.well c).T := (halves C c).2 ▸ K.one_le _ (by omega)

theorem exists_slope (K : Known C n) (hh : h < 6) (hl : l ∊ A) (hx : x ∊ A) (l0 : 0 ≤ l) :
    ∃ s, s ∊ ct_slopeOn n h (rd_s n) A ∧ (l < x → x < (C.half h).T → (C.half h).d x = s * x) := by
  rw [ct_slopeOn, rd_s, K.job]; generalize ct_cells _ A - 1 = j
  --> j : ℕ
  --> ⊢ ∃ s, (s ∊ if ct_gt (ct_pt (j * ct_step C.q)) A = 0 ∧ ct_gt A (ct_pt ((j + 1) * ct_step C.q)) = 0 then ct_slope n h (ct_step C.q) j else ct_fail) ∧ …
  by_cases k : (ct_gt (ct_pt (j * ct_step C.q)) A = 0 ∧ ct_gt A (ct_pt ((j + 1) * ct_step C.q)) = 0) ∧ l < x ∧ x < (C.half h).T
  --> k : (ct_gt (ct_pt (j * ct_step C.q)) A = 0 ∧ ct_gt A (ct_pt ((j + 1) * ct_step C.q)) = 0) ∧ l < x ∧ x < (C.half h).T
  · have h0 := (Mem.pt.le hl k.1.1).trans_lt k.2.1
    --> h0 : ↑(j * ct_step C.q) / 1048576 < x
    have h1 := hx.le .pt k.1.2
    --> h1 : x ≤ ↑((j + 1) * ct_step C.q) / 1048576
    push_cast at h0 h1
    --> h0 : ↑j * ↑(ct_step C.q) / 1048576 < x;  h1 : x ≤ (↑j + 1) * ↑(ct_step C.q) / 1048576
    exact ⟨_, mem_guard fun _ => K.slope h hh j x ⟨h0, h1, k.2.2⟩, fun _ _ => (div_mul_cancel₀ _ (l0.trans_lt k.2.1).ne').symm⟩
  --> k : ¬((ct_gt (ct_pt (j * ct_step C.q)) A = 0 ∧ ct_gt A (ct_pt ((j + 1) * ct_step C.q)) = 0) ∧ l < x ∧ x < (C.half h).T)
  · rw [ct_slope]; generalize ite (j = 0) _ _ = B
    --> B : ℕ  ⊢ ∃ s, (s ∊ if … then ct_fill B else ct_fail) ∧ …
    split_ifs with e
    --> e : ct_gt (ct_pt (j * ct_step C.q)) A = 0 ∧ ct_gt A (ct_pt ((j + 1) * ct_step C.q)) = 0
    --> ⊢ ∃ s, s ∊ ct_fill B ∧ (l < x → x < (C.half h).T → (C.half h).d x = s * x)
    · exact ⟨_, lo_mem_fill, fun h0 h1 => (k ⟨e, h0, h1⟩).elim⟩
    --> e : ¬(ct_gt (ct_pt (j * ct_step C.q)) A = 0 ∧ ct_gt A (ct_pt ((j + 1) * ct_step C.q)) = 0)
    --> ⊢ ∃ s, s ∊ ct_fail ∧ (l < x → x < (C.half h).T → (C.half h).d x = s * x)
    · exact ⟨_, mem_fail, fun h _ => (div_mul_cancel₀ _ (l0.trans_lt h).ne').symm⟩

structure Row (C : Cfg) (n c r : ℕ) (y : ℝ) : Prop where
  K : Known C n
  lt : c < 3
  row : r < rd_nr n c
  mem : y ∊ rd_Y n c r

theorem of_nr (h : r < rd_nr n c) : ct_on (ct_job n) c ≠ 0 ∧ ct_gt (rd_X n c 0) (ct_neg (ct_st n (2 * c) 2)) = 0 ∧
    ct_gt (ct_st n (2 * c + 1) 2) (rd_X n c (rd_mb n)) = 0 ∧
    ∀ b < rd_mb n, X n c b ≤ X n c (b + 1) ∧ (ct_gt ct_c0 (rd_X n c b) = 0 ∨ X n c (b + 1) ≤ 0) := by
  rw [rd_nr] at h
  --> h : r < if ct_on (ct_job n) c ≠ 0 ∧ ct_gt (rd_X n c 0) (ct_neg (ct_st n (2 * c) 2)) = 0 ∧ ct_gt (ct_st n (2 * c + 1) 2) (rd_X n c (rd_mb n)) = 0 ∧ (∑ b ∈ Finset.range (rd_mb n), if ct_gt (rd_X n c b) (rd_X n c (b + 1)) = 0 ∧ (ct_gt ct_c0 (rd_X n c b) = 0 ∨ ct_gt (rd_X n c (b + 1)) ct_c0 = 0) then 0 else 1) = 0 then ct_count (rd_grid n c) else 0
  obtain ⟨h0, h1, h2, h⟩ := (ite_ne_right_iff.1 (Nat.ne_zero_of_lt h)).1
  --> h0 : ct_on (ct_job n) c ≠ 0;  h1 : ct_gt (rd_X n c 0) (ct_neg (ct_st n (2 * c) 2)) = 0
  --> h2 : ct_gt (ct_st n (2 * c + 1) 2) (rd_X n c (rd_mb n)) = 0
  --> h : (∑ b ∈ Finset.range (rd_mb n), if ct_gt (rd_X n c b) (rd_X n c (b + 1)) = 0 ∧ (ct_gt ct_c0 (rd_X n c b) = 0 ∨ ct_gt (rd_X n c (b + 1)) ct_c0 = 0) then 0 else 1) = 0
  exact ⟨h0, h1, h2, fun b hb => (of_ite_zero (of_sum_zero h hb :)).imp ((mem_X ..).le (mem_X ..)) (.imp_right ((mem_X ..).le .c0))⟩

def dens (P : Pt) (y z x : ℝ) : ℝ := (Ioo (-P.neg.T) P.T).indicator (P.w y) x / exp z

@[fun_prop] theorem locB_dens {P : Pt} : LocB (dens P y t) := (locB_w.indicator measurableSet_Ioo).div_const _

def pos (n c b : ℕ) (t : ℝ) : ℝ := 1 / 2 * (X n c b + X n c (b + 1)) + (X n c (b + 1) - X n c b) * t

def rate (n c r b : ℕ) : ℝ := ct_rate (ct_index (rd_RT n c r b))

theorem rate_ne (n c r b : ℕ) : rate n c r b ≠ 0 := by
  rw [rate, ct_rate, sub_ne_zero, Ne, div_eq_iff (by norm_num)]; generalize ct_index _ = i
  --> i : ℕ  ⊢ ¬↑(2 * i + 1) = 16 * 2048
  exact_mod_cast (by omega : 2 * i + 1 ≠ 16 * 2048)

theorem le_of_mul (h : ct_mul b c - 18446744073709551615 = 0) : b ≤ 18446744073709551615 := by
  by_contra k; rw [ct_mul, if_neg fun h => k h.1.1] at h; /-> h : ct_fail - 18446744073709551615 = 0;  k : ¬b ≤ 18446744073709551615  ⊢ False -/ cases h

theorem spare (h : b - 18446744073709551615 = 0) (hx : x ∊ b) (h0 : 0 ≤ x) : (2147483648 - b / 4294967296 : ℕ) ≤ x * 1048576 ∧
    x * 1048576 ≤ (2147483648 - b / 4294967296 : ℕ) + (b % 4294967296 - 2147483648 - (2147483648 - b / 4294967296) : ℕ) := by
  have := hx.raw (Nat.le_of_sub_eq_zero h)
  --> this : -x * 1048576 + 2147483648 ≤ ↑(b / 4294967296) ∧ x * 1048576 + 2147483648 ≤ ↑(b % 4294967296)
  constructor
  --> ⊢ ↑(2147483648 - b / 4294967296) ≤ x * 1048576
  · rcases le_total 2147483648 (b / 4294967296) with h | h
    --> h : 2147483648 ≤ b / 4294967296
    · rw [Nat.sub_eq_zero_of_le h, Nat.cast_zero]; /-> ⊢ 0 ≤ x * 1048576 -/ positivity
    --> h : b / 4294967296 ≤ 2147483648
    · rw [Nat.cast_sub h, Nat.cast_ofNat]; /-> ⊢ 2147483648 - ↑(b / 4294967296) ≤ x * 1048576 -/ linear_combination this.1
  --> ⊢ x * 1048576 ≤ ↑(2147483648 - b / 4294967296) + ↑(b % 4294967296 - 2147483648 - (2147483648 - b / 4294967296))
  · grw [← cast_sub_le (_ - _), ← cast_sub_le (_ % _), Nat.cast_ofNat]; /-> ⊢ x * 1048576 ≤ ↑(2147483648 - b / 4294967296) + (↑(b % 4294967296) - 2147483648 - ↑(2147483648 - b / 4294967296)) -/ linear_combination this.2

namespace Row

variable (H : Row C n c r y)
include H

theorem T : -(C.well c).neg.T ∊ ct_neg (ct_st n (2 * c) 2) ∧ (C.well c).T ∊ ct_st n (2 * c + 1) 2 := by
  have := H.lt
  --> this : c < 3
  exact ⟨(halves C c).1 ▸ (H.K.T _ (by omega)).neg, (halves C c).2 ▸ H.K.T _ (by omega)⟩

theorem one_le : 1 ≤ (C.well c).T := one_le_T H.K H.lt

theorem pos_mem (hb : b < rd_mb n) (ht : t ∈ Ioo (-1 / 2) (1 / 2)) : pos n c b t ∈ Icc (X n c b) (X n c (b + 1)) := by
  have := sub_nonneg.2 ((of_nr H.row).2.2.2 b hb).1
  --> this : 0 ≤ X n c (b + 1) - X n c b
  rw [pos]; /-> ⊢ 1 / 2 * (X n c b + X n c (b + 1)) + (X n c (b + 1) - X n c b) * t ∈ Icc (X n c b) (X n c (b + 1)) -/ exact ⟨by linear_combination mul_le_mul_of_nonneg_left ht.1.le this, by linear_combination mul_le_mul_of_nonneg_left ht.2.le this⟩

theorem slope (hb : b < rd_mb n) (hx : x ∊ ct_hull (rd_X n c b) (rd_X n c (b + 1))) : ∃ s, s ∊ rd_S n c b ∧
    (X n c b < x → x < X n c (b + 1) → x ∈ Ioo (-(C.well c).neg.T) (C.well c).T → (C.well c).d x = s * x) := by
  have := H.lt
  --> this : c < 3
  rw [rd_S]; split_ifs with h
  --> h : ct_gt ct_c0 (rd_X n c b) = 0
  --> ⊢ ∃ s, s ∊ ct_slopeOn n (2 * c + 1) (rd_s n) (ct_hull (rd_X n c b) (rd_X n c (b + 1))) ∧ …
  · obtain ⟨s, hs, e⟩ := exists_slope H.K (h := 2 * c + 1) (by omega) (mem_X ..).left hx (Mem.c0.le (mem_X ..) h)
    --> s : ℝ;  hs : s ∊ ct_slopeOn n (2 * c + 1) (rd_s n) (ct_hull (rd_X n c b) (rd_X n c (b + 1)))
    --> e : X n c b < x → x < (C.half (2 * c + 1)).T → (C.half (2 * c + 1)).d x = s * x
    rw [(halves C c).2] at e
    --> e : X n c b < x → x < (C.well c).T → (C.well c).d x = s * x
    exact ⟨s, hs, fun h _ k => e h k.2⟩
  --> h : ¬ct_gt ct_c0 (rd_X n c b) = 0
  --> ⊢ ∃ s, s ∊ ct_slopeOn n (2 * c) (rd_s n) (ct_neg (ct_hull (rd_X n c b) (rd_X n c (b + 1)))) ∧ …
  · obtain ⟨s, hs, e⟩ := exists_slope H.K (h := 2 * c) (by omega) (mem_X ..).right.neg hx.neg
      (neg_nonneg.2 (((of_nr H.row).2.2.2 b hb).2.resolve_left h))
    --> s : ℝ;  hs : s ∊ ct_slopeOn n (2 * c) (rd_s n) (ct_neg (ct_hull (rd_X n c b) (rd_X n c (b + 1))))
    --> e : -X n c (b + 1) < -x → -x < (C.half (2 * c)).T → (C.half (2 * c)).d (-x) = s * -x
    rw [(halves C c).1, Pt.neg_d, neg_neg, mul_neg, neg_inj] at e
    --> e : -X n c (b + 1) < -x → -x < (C.well c).neg.T → (C.well c).d x = s * x
    exact ⟨s, hs, fun _ h k => e (neg_lt_neg h) (neg_lt.1 k.1)⟩

theorem mem_W {s p : ℝ} (ht : t ∈ Ioo (-1 / 2) (1 / 2)) (hs : s ∊ rd_S n c b) (hp : p ∊ rd_XP n c b) :
    exp (s * pos n c b t * y - (s * pos n c b t) ^ 2 / 2 - (C.well c).a * pos n c b t / 16 - pos n c b t ^ 2 / 32
      - (rate n c r b * t - logM (rate n c r b)) - ref n c r) * p ∊ rd_W n c r b := by
  rw [rd_W, if_pos H.row]; refine .mul (.ex (.sub ?_ mem_Ref)) hp
  --> ⊢ … ∊ rd_LW n c r b
  rw [rd_LW, if_pos H.row, rate]; generalize ct_index _ = i
  --> i : ℕ
  --> ⊢ … - (ct_rate i * t - logM (ct_rate i)) ∊ ct_add (ct_add (ct_sub (ct_mul (rd_SM n c b) (rd_Y n c r)) (rd_C0 n c b)) (ct_mul (ct_sub (ct_add (rd_RT n c r b) ct_c16) (ct_pt (1024 * i + 512))) ct_cm1_2to1_2)) (ct_logM i)
  simp only [rd_RT, if_pos H.row, rd_SM, rd_SW, rd_C0, rd_C1, rd_C2, rd_XM, rd_XW, rd_G, ct_logM, ct_half]
  iv mem_X H.mem (mem_a H.K) (mem_off H.K) (mem_cm1_2to1_2 ht.1.le ht.2.le)
    (mem_c0to1_8 (div_nonneg (sq_nonneg t) zero_le_two) (by linear_combination mul_pos (sub_pos.2 ht.1) (sub_pos.2 ht.2) / 2))
  rw [← logM, (frame H.lt (H.K.job ▸ (of_nr H.row).1)).2, pos]; generalize logM _ = z
  --> z : ℝ  ⊢ (long)
  rw [ct_rate]; push_cast; ring

theorem point (hb : b < rd_mb n) (ht : t ∈ Ioo (-1 / 2) (1 / 2)) : ∃ s w, s ∊ rd_S n c b ∧ w ∊ rd_W n c r b ∧ 0 ≤ w ∧ s * pos n c b t ∊ rd_R n c b ∧
    ∀ F : ℝ → ℝ, (X n c (b + 1) - X n c b) * (dens (C.well c) y (ref n c r) (pos n c b t) * F ((C.well c).d (pos n c b t))) =
      exp (rate n c r b * t - logM (rate n c r b)) * (w * F (s * pos n c b t)) := by
  obtain ⟨h0, h1⟩ := H.pos_mem hb ht
  --> h0 : X n c b ≤ pos n c b t;  h1 : pos n c b t ≤ X n c (b + 1)
  have hx := (mem_X ..).Icc (mem_X ..) h0 h1
  --> hx : pos n c b t ∊ ct_hull (rd_X n c b) (rd_X n c (b + 1))
  obtain ⟨s, hs, e⟩ := H.slope hb hx
  --> s : ℝ;  hs : s ∊ rd_S n c b
  --> e : X n c b < pos n c b t → pos n c b t < X n c (b + 1) → pos n c b t ∈ Ioo (-(C.well c).neg.T) (C.well c).T → (C.well c).d (pos n c b t) = s * pos n c b t
  have hw : X n c (b + 1) - X n c b ∊ rd_XP n c b := by
    rw [rd_XP, rd_XW]; /-> ⊢ X n c (b + 1) - X n c b ∊ if ct_gt (ct_neg (ct_st n (2 * c) 2)) (ct_hull (rd_X n c b) (rd_X n c (b + 1))) = 0 ∧ ct_gt (ct_hull (rd_X n c b) (rd_X n c (b + 1))) (ct_st n (2 * c + 1) 2) = 0 then ct_sub (rd_X n c (b + 1)) (rd_X n c b) else ct_hull (ct_sub (rd_X n c (b + 1)) (rd_X n c b)) ct_c0 -/ exact mem_ite (fun _ => .sub (mem_X ..) (mem_X ..)) fun _ => .left (.sub (mem_X ..) (mem_X ..))
  rw [rd_R, dens]
  --> ⊢ ∃ s w, s ∊ rd_S n c b ∧ w ∊ rd_W n c r b ∧ 0 ≤ w ∧ s * pos n c b t ∊ ct_mul (rd_S n c b) (ct_hull (rd_X n c b) (rd_X n c (b + 1))) ∧ ∀ (F : ℝ → ℝ), (X n c (b + 1) - X n c b) * ((Ioo (-(C.well c).neg.T) (C.well c).T).indicator ((C.well c).w y) (pos n c b t) / exp (ref n c r) * F ((C.well c).d (pos n c b t))) = …
  rcases (sub_nonneg.2 (h0.trans h1)).eq_or_lt' with k | k
  --> k : X n c (b + 1) - X n c b = 0
  · exact ⟨s, _, hs, H.mem_W ht hs (k ▸ hw), (mul_zero _).ge, hs.mul hx, fun F => by simp only [k, zero_mul, mul_zero]⟩
  --> k : 0 < X n c (b + 1) - X n c b
  have h0 : X n c b < pos n c b t := by rw [pos]; /-> ⊢ X n c b < 1 / 2 * (X n c b + X n c (b + 1)) + (X n c (b + 1) - X n c b) * t -/ linear_combination mul_lt_mul_of_pos_left ht.1 k
  have h1 : pos n c b t < X n c (b + 1) := by rw [pos]; /-> ⊢ 1 / 2 * (X n c b + X n c (b + 1)) + (X n c (b + 1) - X n c b) * t < X n c (b + 1) -/ linear_combination mul_lt_mul_of_pos_left ht.2 k
  by_cases h : pos n c b t ∈ Ioo (-(C.well c).neg.T) (C.well c).T
  --> h : pos n c b t ∈ Ioo (-(C.well c).neg.T) (C.well c).T
  · refine ⟨s, _, hs, H.mem_W ht hs hw, mul_nonneg (exp_nonneg _) k.le, hs.mul hx, fun F => ?_⟩
    --> F : ℝ → ℝ
    --> ⊢ … = … * (exp (s * pos n c b t * y - (s * pos n c b t) ^ 2 / 2 - (C.well c).a * pos n c b t / 16 - pos n c b t ^ 2 / 32 - (rate n c r b * t - logM (rate n c r b)) - ref n c r) * (X n c (b + 1) - X n c b) * F (s * pos n c b t))
    rw [indicator_of_mem h, ← e h0 h1 h, exp_sub _ (ref ..), exp_sub _ (_ - _), ← Pt.w]; /-> ⊢ (X n c (b + 1) - X n c b) * ((C.well c).w y (pos n c b t) / exp (ref n c r) * F ((C.well c).d (pos n c b t))) = … * ((C.well c).w y (pos n c b t) / exp … / exp (ref n c r) * (X n c (b + 1) - X n c b) * F ((C.well c).d (pos n c b t))) -/ field_simp
  --> h : pos n c b t ∉ Ioo (-(C.well c).neg.T) (C.well c).T
  refine ⟨s, _, hs, H.mem_W (p := 0) ht hs ?_, (mul_zero _).ge, hs.mul hx, fun F => by simp only [indicator_of_notMem h, zero_div, zero_mul, mul_zero]⟩
  --> ⊢ 0 ∊ rd_XP n c b
  rw [rd_XP]; exact mem_ite (fun k => (h ⟨(H.T.1.le (mem_X ..).left k.1).trans_lt h0, h1.trans_le ((mem_X ..).right.le H.T.2 k.2)⟩).elim)
    fun _ => .right .c0

theorem block_le {p q : ℝ} (hb : b < rd_mb n) (hF : LocB F) (h : ∀ t ∈ Ioo (-1 / 2) (1 / 2), ∀ s w, s ∊ rd_S n c b → w ∊ rd_W n c r b → 0 ≤ w →
      s * pos n c b t ∊ rd_R n c b → w * F (s * pos n c b t) ≤ p + q * t) :
    ∫ x in X n c b..X n c (b + 1), dens (C.well c) y (ref n c r) x * F ((C.well c).d x) ≤ p + q * cen (rate n c r b) := by
  refine integral_le (rate_ne n c r b) (by fun_prop) fun t ht => ?_
  --> t : ℝ;  ht : t ∈ Ioo (-1 / 2) (1 / 2)
  --> ⊢ (X n c (b + 1) - X n c b) * (dens (C.well c) y (ref n c r) (1 / 2 * (X n c b + X n c (b + 1)) + (X n c (b + 1) - X n c b) * t) * F ((C.well c).d (1 / 2 * (X n c b + X n c (b + 1)) + (X n c (b + 1) - X n c b) * t))) ≤ exp (rate n c r b * t - logM (rate n c r b)) * (p + q * t)
  obtain ⟨s, w, hs, hw, h0, hd, e⟩ := H.point hb ht
  --> s w : ℝ;  hs : s ∊ rd_S n c b;  hw : w ∊ rd_W n c r b;  h0 : 0 ≤ w;  hd : s * pos n c b t ∊ rd_R n c b
  --> e : ∀ (F : ℝ → ℝ), (X n c (b + 1) - X n c b) * (dens (C.well c) y (ref n c r) (pos n c b t) * F ((C.well c).d (pos n c b t))) = exp (rate n c r b * t - logM (rate n c r b)) * (w * F (s * pos n c b t))
  rw [← pos, e]; /-> ⊢ … * (w * F (s * pos n c b t)) ≤ exp (rate n c r b * t - logM (rate n c r b)) * (p + q * t) -/ exact mul_le_mul_of_nonneg_left (h t ht s w hs hw h0 hd) (exp_nonneg _)

theorem sum_eq (hF : LocB F) : (∫ x in -(C.well c).neg.T..(C.well c).T, (C.well c).w y x * F x) / exp t =
    ∑ b ∈ range (rd_mb n), ∫ x in X n c b..X n c (b + 1), dens (C.well c) y t x * F x := by
  have h0 := (mem_X ..).le H.T.1 (of_nr H.row).2.1
  --> h0 : X n c 0 ≤ -(C.well c).neg.T
  have h1 := H.T.2.le (mem_X ..) (of_nr H.row).2.2.1
  --> h1 : (C.well c).T ≤ X n c (rd_mb n)
  have h := (well_lt H.one_le).le
  --> h : -(C.well c).neg.T ≤ (C.well c).T
  rw [← Rb.int_split (locB_dens.mul hF), integral_of_le h, integral_of_le (h0.trans (h.trans h1)), MeasureTheory.integral_Ioc_eq_integral_Ioo]
  --> ⊢ (∫ (t : ℝ) in Ioo (-(C.well c).neg.T) (C.well c).T, (C.well c).w y t * F t ∂MeasureTheory.volume) / exp t = ∫ (x : ℝ) in Ioc (X n c 0) (X n c (rd_mb n)), dens (C.well c) y t x * F x ∂MeasureTheory.volume
  simp only [dens, div_mul_eq_mul_div, ← indicator_mul_left]
  --> ⊢ … = ∫ (x : ℝ) in Ioc (X n c 0) (X n c (rd_mb n)), (Ioo (-(C.well c).neg.T) (C.well c).T).indicator (fun j => (C.well c).w y j * F j) x / exp t ∂MeasureTheory.volume
  rw [MeasureTheory.integral_div, MeasureTheory.setIntegral_indicator measurableSet_Ioo, inter_eq_right.2 (Ioo_subset_Ioc_self.trans (Ioc_subset_Ioc h0 h1))]

theorem total {A : ℕ → ℕ} (hF : LocB F) (h : ∀ b w d, w ∊ rd_W n c r b → d ∊ rd_R n c b → w * F d ∊ A b) :
    (∫ x in -(C.well c).neg.T..(C.well c).T, (C.well c).w y x * F ((C.well c).d x)) / exp (ref n c r) ∊ ct_total (rd_mb n) 1
      (∑ b ∈ range (rd_mb n), (A b - 18446744073709551615)) (∑ b ∈ range (rd_mb n), A b / 4294967296) (∑ b ∈ range (rd_mb n), A b % 4294967296) := by
  rw [H.sum_eq (hF.comp locB_d), ← div_one (∑ _ ∈ _, (_ : ℝ)), ← Nat.cast_one (R := ℝ)]
  --> ⊢ (∑ x ∈ Finset.range (rd_mb n), ∫ (x : ℝ) in X n c x..X n c (x + 1), dens (C.well c) y (ref n c r) x * F ((C.well c).d x)) / ↑1 ∊ …
  refine mem_total one_pos fun b hb => ⟨fun k => ⟨?_, ?_⟩⟩
  --> b : ℕ;  hb : b < rd_mb n;  k : A b ≤ 18446744073709551615
  --> ⊢ lo (A b) ≤ ∫ (x : ℝ) in X n c b..X n c (b + 1), dens (C.well c) y (ref n c r) x * F ((C.well c).d x)
  · have := H.block_le (p := -lo (A b)) (q := 0) hb hF.neg fun _ _ _ _ _ hw _ hd => by linear_combination ((h _ _ _ hw hd).1 k).1
    --> this : ∫ (x : ℝ) in X n c b..X n c (b + 1), dens (C.well c) y (ref n c r) x * -F ((C.well c).d x) ≤ -lo (A b) + 0 * cen (rate n c r b)
    simpa only [mul_neg, integral_neg, zero_mul, add_zero, neg_le_neg_iff] using this
  --> b : ℕ;  hb : b < rd_mb n;  k : A b ≤ 18446744073709551615
  --> ⊢ ∫ (x : ℝ) in X n c b..X n c (b + 1), dens (C.well c) y (ref n c r) x * F ((C.well c).d x) ≤ hi (A b)
  · linear_combination H.block_le (p := hi (A b)) (q := 0) hb hF fun _ _ _ _ _ hw _ hd => by linear_combination ((h _ _ _ hw hd).1 k).2

theorem mass : log ((C.well c).Z y) ∊ rd_mass n c r := by
  rw [rd_mass, if_pos H.row]; refine mem_guard fun _ => ?_
  --> x✝ : ct_gt (rd_X n c 0) (ct_neg (ct_st n (2 * c) 2)) = 0 ∧ ct_gt (ct_st n (2 * c + 1) 2) (rd_X n c (rd_mb n)) = 0
  --> ⊢ log ((C.well c).Z y) ∊ ct_add (ct_lg (ct_total (rd_mb n) 1 (∑ ix ∈ Finset.range (rd_mb n), ((fun b => rd_W n c r b) ix - 18446744073709551615)) (∑ ix ∈ Finset.range (rd_mb n), (fun b => rd_W n c r b) ix / 4294967296) (∑ ix ∈ Finset.range (rd_mb n), (fun b => rd_W n c r b) ix % 4294967296))) (rd_Ref n c r)
  iv mem_Ref (H.total (A := rd_W n c r) (locB_const 1) fun _ w _ h _ => (mul_one w).symm ▸ h)
  --> ⊢ log ((C.well c).Z y) = log ((∫ (x : ℝ) in -(C.well c).neg.T..(C.well c).T, (C.well c).w y x * 1) / exp (ref n c r)) + ref n c r
  simp only [mul_one]; /-> ⊢ log ((C.well c).Z y) = log ((∫ (x : ℝ) in -(C.well c).neg.T..(C.well c).T, (C.well c).w y x) / exp (ref n c r)) + ref n c r -/ rw [← Pt.Z, Real.log_div (Z_pos H.one_le y).ne' (exp_pos _).ne', Real.log_exp, sub_add_cancel]

theorem excess {σ v p q w0 w1 : ℝ} (hb : b < rd_mb n) (hS : rd_S n c b ≤ 18446744073709551615)
    (hW : ∀ w, w ∊ rd_W n c r b → 0 ≤ w → w0 ≤ w * 1048576 ∧ w * 1048576 ≤ w0 + w1) (h0 : 0 ≤ w0) (hq : 0 ≤ q)
    (hP : ∀ x, x ∊ ct_mul (rd_S n c b) (ct_add (rd_XM n c b) (ct_mul (rd_XW n c b) (ct_cen (ct_index (rd_RT n c r b))))) → σ * x + v ≤ p)
    (hR : ∀ x, x ∊ rd_R n c b → σ * x + v ≤ q) :
    ∫ x in X n c b..X n c (b + 1), dens (C.well c) y (ref n c r) x * (σ * (C.well c).d x + v) ≤ (w0 * p + w1 * q) / 1048576 := by
  obtain ⟨τ, hτ⟩ : ∃ τ, ∀ x ∈ Icc (X n c b) (X n c (b + 1)), σ * x = τ * |x| := ((of_nr H.row).2.2.2 b hb).2.elim
    (fun h => ⟨σ, fun x hx => by rw [abs_of_nonneg ((Mem.c0.le (mem_X ..) h).trans hx.1)]⟩)
    fun h => ⟨-σ, fun x hx => by rw [abs_of_nonpos (hx.2.trans h), neg_mul_neg]⟩
  obtain ⟨u, hu, le⟩ : ∃ u, u ∊ rd_S n c b ∧ ∀ s, s ∊ rd_S n c b → τ * s ≤ τ * u := by
    obtain ⟨s, hs, -⟩ := H.slope hb (mem_X ..).left
    --> s : ℝ;  hs : s ∊ rd_S n c b
    have := (hs.1 hS).1.trans (hs.1 hS).2
    --> this : lo (rd_S n c b) ≤ hi (rd_S n c b)
    rcases le_total 0 τ with h | h
    --> h : 0 ≤ τ
    · exact ⟨_, ⟨fun _ => ⟨this, le_rfl⟩⟩, fun s hs => mul_le_mul_of_nonneg_left (hs.1 hS).2 h⟩
    --> h : τ ≤ 0
    · exact ⟨_, ⟨fun _ => ⟨le_rfl, this⟩⟩, fun s hs => mul_le_mul_of_nonpos_left (hs.1 hS).1 h⟩
  have := hP (u * pos n c b (cen (rate n c r b))) (by rw [rd_XM, rd_XW, ct_cen, ct_half, pos, cen, rate]; iv mem_X)
  --> this : σ * (u * pos n c b (cen (rate n c r b))) + v ≤ p
  refine (H.block_le (F := fun d => σ * d + v) (p := (w0 * (σ * u * pos n c b 0 + v) + w1 * q) / 1048576)
    (q := w0 * σ * u * (X n c (b + 1) - X n c b) / 1048576) hb (by fun_prop) fun t ht s w hs hw h hd => ?_).trans ?_
  --> t : ℝ;  ht : t ∈ Ioo (-1 / 2) (1 / 2);  s w : ℝ;  hs : s ∊ rd_S n c b;  hw : w ∊ rd_W n c r b
  --> h : 0 ≤ w;  hd : s * pos n c b t ∊ rd_R n c b
  --> ⊢ w * (σ * (s * pos n c b t) + v) ≤ (w0 * (σ * u * pos n c b 0 + v) + w1 * q) / 1048576 + w0 * σ * u * (X n c (b + 1) - X n c b) / 1048576 * t
  · obtain ⟨h1, h2⟩ := hW w hw h
    --> h1 : w0 ≤ w * 1048576;  h2 : w * 1048576 ≤ w0 + w1
    linear_combination (mul_le_mul_of_nonneg_left (hR _ hd) (sub_nonneg.2 h1) + q * h2 + w0 * (|pos n c b t| * le s hs +
      (s - u) * hτ _ (H.pos_mem hb ht) + σ * u * (pos.eq_1 n c b t - pos.eq_1 n c b 0))) / 1048576
  --> ⊢ (w0 * (σ * u * pos n c b 0 + v) + w1 * q) / 1048576 + w0 * σ * u * (X n c (b + 1) - X n c b) / 1048576 * cen (rate n c r b) ≤ (w0 * p + w1 * q) / 1048576
  · rw [pos] at this ⊢; /-> this : σ * (u * (1 / 2 * (X n c b + X n c (b + 1)) + (X n c (b + 1) - X n c b) * cen (rate n c r b))) + v ≤ p  ⊢ (w0 * (σ * u * (1 / 2 * (X n c b + X n c (b + 1)) + (X n c (b + 1) - X n c b) * 0) + v) + w1 * q) / 1048576 + … ≤ (w0 * p + w1 * q) / 1048576 -/ linear_combination w0 * this / 1048576

theorem average : (C.well c).m y ∊ rd_average n c r := by
  delta rd_average
  extract_lets -underBinder P z bound
  --> P : ℕ → ℕ;  z : ℕ;  bound : ℕ → ℕ
  --> ⊢ (C.well c).m y ∊ if ∑ b ∈ Finset.range (rd_mb n), (rd_W n c r b - 18446744073709551615 + (P b - 18446744073709551615) + (rd_R n c b - 18446744073709551615)) = 0 then ct_hull (ct_neg (bound 0)) (bound 1) else ct_fail
  refine mem_guard fun ok => ?_
  --> ok : ∑ b ∈ Finset.range (rd_mb n), (rd_W n c r b - 18446744073709551615 + (P b - 18446744073709551615) + (rd_R n c b - 18446744073709551615)) = 0
  --> ⊢ (C.well c).m y ∊ ct_hull (ct_neg (bound 0)) (bound 1)
  suffices ∀ e < 2, Ub (sg e * (C.well c).m y) (bound e) by
    --> this : ∀ e < 2, Ub (sg e * (C.well c).m y) (bound e)
    obtain ⟨_, h0, h1⟩ := this 0 two_pos
    --> h0 : w✝ ∊ bound 0;  h1 : sg 0 * (C.well c).m y ≤ w✝
    obtain ⟨_, h2, h3⟩ := this 1 one_lt_two
    --> h0 : w✝¹ ∊ bound 0;  h1 : sg 0 * (C.well c).m y ≤ w✝¹;  h2 : w✝ ∊ bound 1
    --> h3 : sg 1 * (C.well c).m y ≤ w✝
    exact h0.neg.Icc h2 (by rwa [sg_zero, neg_one_mul, neg_le] at h1) (by rwa [sg_one, one_mul] at h3)
  intro e he
  --> e : ℕ;  he : e < 2
  unfold bound
  extract_lets -underBinder u excess newton better more settle check v0
  --> u : ℕ;  excess : ℕ → ℕ;  newton : ℕ → ℕ → ℕ;  better more settle check : ℕ → ℕ;  v0 : ℕ
  --> ⊢ Ub (sg e * (C.well c).m y) (if excess v0 = 0 then ct_sub (ct_pt v0) ct_c16 else check (settle (better (better v0))))
  suffices h : ∀ v, excess v = 0 → Ub (sg e * (C.well c).m y) (ct_sub (ct_pt v) ct_c16) from
    have this (v) : Ub (sg e * (C.well c).m y) (check v) := iteInduction (h v) fun _ => ⟨_, mem_fail, le_rfl⟩
    iteInduction (h v0) fun _ => this _
  --> ⊢ ∀ (v : ℕ), excess v = 0 → Ub (sg e * (C.well c).m y) (ct_sub (ct_pt v) ct_c16)
  intro v hv
  --> v : ℕ;  hv : excess v = 0
  have lead {x a} (hx : x ∊ a) (h : a - 18446744073709551615 = 0) :
      1048576 * sg e * x + (16777216 - v) ≤ ((if e = 1 then a % 4294967296 else a / 4294967296) - 2130706432 : ℕ) - v := by
    have := hx.raw (Nat.le_of_sub_eq_zero h)
    --> this : -x * 1048576 + 2147483648 ≤ ↑(a / 4294967296) ∧ x * 1048576 + 2147483648 ≤ ↑(a % 4294967296)
    grw [← cast_sub_le, Nat.cast_ofNat]
    --> ⊢ 1048576 * sg e * x + (16777216 - ↑v) ≤ ↑(if e = 1 then a % 4294967296 else a / 4294967296) - 2130706432 - ↑v
    rcases Nat.le_one_iff_eq_zero_or_eq_one.1 (Nat.le_of_lt_succ he) with h | h <;> rw [h]
    --> h : e = 0
    --> ⊢ 1048576 * sg 0 * x + (16777216 - ↑v) ≤ ↑(if 0 = 1 then a % 4294967296 else a / 4294967296) - 2130706432 - ↑v
    · rw [if_neg zero_ne_one, sg_zero]; /-> ⊢ 1048576 * -1 * x + (16777216 - ↑v) ≤ ↑(a / 4294967296) - 2130706432 - ↑v -/ linear_combination this.1
    --> h : e = 1
    --> ⊢ 1048576 * sg 1 * x + (16777216 - ↑v) ≤ ↑(if 1 = 1 then a % 4294967296 else a / 4294967296) - 2130706432 - ↑v
    · rw [if_pos rfl, sg_one]; /-> ⊢ 1048576 * 1 * x + (16777216 - ↑v) ≤ ↑(a % 4294967296) - 2130706432 - ↑v -/ linear_combination this.2
  have := (H.sum_eq (t := ref n c r) (by fun_prop)).trans_le (Finset.sum_le_sum fun b hb =>
    have hb := Finset.mem_range.1 hb
    have hR := Nat.add_eq_zero_iff.1 (of_sum_zero ok hb :)
    have hP := Nat.add_eq_zero_iff.1 hR.1
    H.excess (w1 := (rd_W n c r b % 4294967296 - 2147483648 - (2147483648 - rd_W n c r b / 4294967296) : ℕ)) hb
      (le_of_mul hP.2) (fun _ => spare hP.1) (2147483648 - rd_W n c r b / 4294967296).cast_nonneg (Nat.cast_nonneg _)
      (fun x (hx : x ∊ P b) => lead hx hP.2) fun x hx => (lead hx hR.2).trans (cast_sub_le ..))
  replace hv := (Nat.cast_le (α := ℝ)).2 (Nat.le_of_sub_eq_zero hv)
  --> hv : ↑(u + ∑ b ∈ Finset.range (rd_mb n), (rd_W n c r b % 4294967296 - 2147483648 - (2147483648 - rd_W n c r b / 4294967296)) * ((if e = 1 then rd_R n c b % 4294967296 else rd_R n c b / 4294967296) - 2130706432 - v)) ≤ ↑(z * v)
  simp only [u, z, Nat.cast_add, Nat.cast_mul, Nat.cast_sum] at hv
  simp only [int_affine H.one_le, ← Finset.sum_div, mul_sub, Finset.sum_add_distrib, Finset.sum_sub_distrib, ← Finset.sum_mul] at this
  refine ⟨_, .sub .pt .c16, le_of_mul_le_mul_left ?_ (div_pos (Z_pos H.one_le y) (exp_pos (ref n c r)))⟩
  --> ⊢ (C.well c).Z y / exp (ref n c r) * (sg e * (C.well c).m y) ≤ (C.well c).Z y / exp (ref n c r) * (↑v / 1048576 - 16)
  linear_combination (this + hv / 1048576) / 1048576

end Row

end

end W.Ct.Sn

end

section -- Final.L.Ct.Seen


/-! The first half of `round`: a tube around `g`. Owner: helper3. -/

namespace W.Ct.Sn

open Numerics Set
open Real (exp log exp_pos exp_nonneg exp_add exp_sub exp_log)

noncomputable section

variable {C : Cfg} {A B D E Y Z c h n what : ℕ} {d e k x y z z' : ℝ}

theorem mem_look (K : Known C n) (hc : c < 3) (hy : y ∊ Y) (h : ct_on C.q c ≠ 0 → x = if what = 1 then C.mean c y else C.lz c y) :
    x ∊ rd_look n what c Y := by
  rw [rd_look]; generalize ct_below _ Y = r
  --> r : ℕ
  --> ⊢ x ∊ if r < rd_nr n c ∧ ct_out Y (ct_span (ct_first (rd_grid n c) + r)) = 0 then if what = 1 then rd_mean n c r else if c = 1 then rd_mass n c r else ct_add (rd_mass n c r) (ct_shift (rd_a n) Y (rd_G n c)) else ct_fail
  refine mem_guard fun k => ?_
  --> k : r < rd_nr n c ∧ ct_out Y (ct_span (ct_first (rd_grid n c) + r)) = 0
  --> ⊢ x ∊ if what = 1 then rd_mean n c r else if c = 1 then rd_mass n c r else ct_add (rd_mass n c r) (ct_shift (rd_a n) Y (rd_G n c))
  have H : Row C n c r (y - C.off c) := ⟨K, hc, k.1, by rw [rd_Y, if_pos k.1, rd_G]; /-> ⊢ y - C.off c ∊ ct_sub (ct_span (ct_first (rd_grid n c) + r)) (ct_off n c) -/ exact (hy.out k.2).sub (mem_off K)⟩
  rw [h (K.job ▸ (of_nr k.1).1), rd_mean, if_pos k.1, ct_shift, rd_G]
  --> ⊢ (if what = 1 then C.mean c y else C.lz c y) ∊ if what = 1 then ct_add (rd_average n c r) (ct_off n c) else if c = 1 then rd_mass n c r else ct_add (rd_mass n c r) (ct_quad ct_cm17_2 (ct_sub (ct_mul ct_c16 Y) (rd_a n)) (ct_off n c))
  refine .ite (H.average.add (mem_off K)) ?_
  --> ⊢ C.lz c y ∊ …
  iv H.mass (mem_off K) (mem_a K)
  --> ⊢ C.lz c y = if c = 1 then log ((C.well c).Z (y - C.off c)) else log ((C.well c).Z (y - C.off c)) + (-17 / 2 * C.off c + (16 * y - (C.well 1).a)) * (C.off c / 16)
  rw [Cfg.lz]; split_ifs with e
  --> e : c = 1
  --> ⊢ log ((C.well c).Z (y - C.off c)) + (y - (C.well 1).a / 16 - 17 / 32 * C.off c) * C.off c = log ((C.well c).Z (y - C.off c))
  · rw [Cfg.off, if_pos e, mul_zero, add_zero]
  --> e : ¬c = 1
  --> ⊢ log ((C.well c).Z (y - C.off c)) + (y - (C.well 1).a / 16 - 17 / 32 * C.off c) * C.off c = …
  · ring

theorem mem_lz (K : Known C n) (hy : y ∊ Y) (hc : c < 3) : C.lz c y ∊ rd_look n 0 c Y := mem_look K hc hy fun _ => (if_neg zero_ne_one).symm
theorem mem_mean (K : Known C n) (hy : y ∊ Y) (hc : c < 3) : C.mean c y ∊ rd_look n 1 c Y := mem_look K hc hy fun _ => (if_pos rfl).symm

theorem nb_eq (K : Known C n) : rd_nb n c = 0 ↔ ct_on C.q c = 0 := by
  rw [rd_nb, K.job]; /-> ⊢ (if ct_on C.q c = 0 then 0 else ct_cells (rd_s n) (ct_st n (2 * c) 2) + ct_cells (rd_s n) (ct_st n (2 * c + 1) 2) + 2) = 0 ↔ ct_on C.q c = 0 -/ exact (Nat.succ_ne_zero _).symm.ite_eq_left_iff

theorem mem_unclamp (hx : x ∊ A) (hb : max (min x 16) (-64) ∊ B) : x ∊ ct_unclamp A B := by
  rw [ct_unclamp]; refine mem_meet hx ((hb.ite (hx.imin hb)).Icc (hb.ite (hx.imax hb)) ?_ ?_) <;> split_ifs with h
  --> h : ct_gt ct_cm63 B = 0  ⊢ max (min x 16) (-64) ≤ x
  · have := (le_max_iff.1 (Mem.cm63.le hb h)).resolve_right (by norm_num)
    --> this : -63 ≤ min x 16
    exact max_le inf_le_left (by linear_combination this.trans inf_le_left)
  --> h : ¬ct_gt ct_cm63 B = 0  ⊢ min x (max (min x 16) (-64)) ≤ x
  · exact inf_le_left
  --> h : ct_gt B ct_c15 = 0  ⊢ x ≤ max (min x 16) (-64)
  · have := (min_le_iff.1 (le_sup_left.trans (hb.le .c15 h))).resolve_right (by norm_num)
    --> this : x ≤ 15
    exact le_max_of_le_left (le_min le_rfl (by linear_combination this))
  --> h : ¬ct_gt B ct_c15 = 0  ⊢ x ≤ max x (max (min x 16) (-64))
  · exact le_sup_left

theorem mem_omega (K : Known C n) (hh : h < 2) : C.ω h ∊ rd_omega n h := by
  rw [rd_omega, Cfg.ω]; refine mem_ite (fun k => ?_) fun k => ?_ <;> rw [nb_eq K] at k
  --> k : ct_on C.q (2 * h) = 0
  --> ⊢ (if ct_on C.q (2 * h) = 0 then 0 else C.lz (2 * h) (sg h * (9 / 4)) - C.lz 1 (sg h * (9 / 4))) ∊ ct_c0
  · rw [if_pos k]; /-> ⊢ 0 ∊ ct_c0 -/ exact .c0
  --> k : ¬ct_on C.q (2 * h) = 0
  --> ⊢ (if ct_on C.q (2 * h) = 0 then 0 else C.lz (2 * h) (sg h * (9 / 4)) - C.lz 1 (sg h * (9 / 4))) ∊ ct_unclamp (ct_sub (rd_look n 0 (2 * h) (ct_flip h ct_c9_4)) (rd_look n 0 1 (ct_flip h ct_c9_4))) (ct_st n (2 + h) 5)
  · exact mem_unclamp (by rw [if_neg k]; iv (mem_lz K)) (K.ω h hh)

theorem mem_logit (K : Known C n) (hy : y ∊ Y) (hh : h < 2) (k : ct_on C.q (2 * h) ≠ 0) :
    C.lz (2 * h) y - C.lz 1 y ∊ rd_logit n h Y (rd_look n 0 1 Y) := by
  have key (c) (hc : c < 3) : ∃ m, m ∊ ct_hull (rd_look n 1 c Y) (rd_look n 1 c (ct_flip h ct_c9_4)) ∧
      C.lz c y = C.lz c (sg h * (9 / 4)) + (y - sg h * (9 / 4)) * m := by
    obtain ⟨m, hm, e⟩ := jensen (one_le_T K hc) (y - C.off c) (sg h * (9 / 4) - C.off c)
    --> m : ℝ;  hm : m ∈ uIcc ((C.well c).m (y - C.off c)) ((C.well c).m (sg h * (9 / 4) - C.off c))
    --> e : (y - C.off c - (sg h * (9 / 4) - C.off c)) * m = log ((C.well c).Z (y - C.off c)) - log ((C.well c).Z (sg h * (9 / 4) - C.off c))
    exact ⟨m + C.off c, (mem_mean K hy hc).uIcc (mem_mean K Mem.c9_4.flip hc) ((image_add_const_uIcc ..).le ⟨m, hm, rfl⟩),
      by rw [Cfg.lz, Cfg.lz]; /-> ⊢ log ((C.well c).Z (y - C.off c)) + (y - (C.well 1).a / 16 - 17 / 32 * C.off c) * C.off c = log ((C.well c).Z (sg h * (9 / 4) - C.off c)) + (sg h * (9 / 4) - (C.well 1).a / 16 - 17 / 32 * C.off c) * C.off c + (y - sg h * (9 / 4)) * (m + C.off c) -/ linear_combination -e⟩
  obtain ⟨_, h1, e1⟩ := key 1 (by decide)
  --> h1 : w✝ ∊ ct_hull (rd_look n 1 1 Y) (rd_look n 1 1 (ct_flip h ct_c9_4))
  --> e1 : C.lz 1 y = C.lz 1 (sg h * (9 / 4)) + (y - sg h * (9 / 4)) * w✝
  obtain ⟨_, h2, e2⟩ := key (2 * h) (by omega)
  --> h1 : w✝¹ ∊ ct_hull (rd_look n 1 1 Y) (rd_look n 1 1 (ct_flip h ct_c9_4))
  --> e1 : C.lz 1 y = C.lz 1 (sg h * (9 / 4)) + (y - sg h * (9 / 4)) * w✝¹
  --> h2 : w✝ ∊ ct_hull (rd_look n 1 (2 * h) Y) (rd_look n 1 (2 * h) (ct_flip h ct_c9_4))
  --> e2 : C.lz (2 * h) y = C.lz (2 * h) (sg h * (9 / 4)) + (y - sg h * (9 / 4)) * w✝
  rw [rd_logit, rd_apart]; refine (mem_meet ?_ ?_).fill <;> iv (mem_lz K) (mem_omega K hh)
  --> ⊢ C.lz (2 * h) y - C.lz 1 y = C.ω h + (y - sg h * (9 / 4)) * (w✝ - w✝¹)
  rw [Cfg.ω, if_neg k, e1, e2]; /-> ⊢ C.lz (2 * h) (sg h * (9 / 4)) + (y - sg h * (9 / 4)) * w✝ - (C.lz 1 (sg h * (9 / 4)) + (y - sg h * (9 / 4)) * w✝¹) = C.lz (2 * h) (sg h * (9 / 4)) - C.lz 1 (sg h * (9 / 4)) + (y - sg h * (9 / 4)) * (w✝ - w✝¹) -/ ring

theorem exists_far (hy : y ∊ Y) (he : e ∊ E) (hk : k + 1 / 2 * y * y - z ∊ A) (hd : d ∊ D) (le : y ≤ d) :
    ∃ v, v ∊ ct_far Y E A D n ∧ e ≤ v ∧ ∀ x, d ≤ max x y → exp (k + (x * y - x ^ 2 / 2)) * (x - v) ≤ exp z * (v - e) := by
  induction n generalizing d D with
  | zero =>
    --> ⊢ ∃ v, v ∊ ct_far Y E A D 0 ∧ …
    rw [ct_far, if_pos rfl]
    --> ⊢ ∃ v, v ∊ ct_fail ∧ e ≤ v ∧ ∀ (x : ℝ), d ≤ max x y → exp (k + (x * y - x ^ 2 / 2)) * (x - v) ≤ exp z * (v - e)
    refine ⟨max y (e + exp (k + y ^ 2 / 2 - z)), mem_fail, le_max_of_le_right (le_add_of_nonneg_right (exp_nonneg _)), fun x _ => ?_⟩
    --> x : ℝ;  x✝ : d ≤ max x y
    --> ⊢ exp (k + (x * y - x ^ 2 / 2)) * (x - max y (e + exp (k + y ^ 2 / 2 - z))) ≤ exp z * (max y (e + exp (k + y ^ 2 / 2 - z)) - e)
    nth_grw 1 [← le_max_left y]
    --> ⊢ exp (k + (x * y - x ^ 2 / 2)) * (x - y) ≤ exp z * (max y (e + exp (k + y ^ 2 / 2 - z)) - e)
    grw [← le_max_right y, show x - y ≤ exp ((x - y) ^ 2 / 2) by linear_combination Real.add_one_le_exp ((x - y) ^ 2 / 2) + sq_nonneg (x - y - 1) / 2]
    --> ⊢ exp (k + (x * y - x ^ 2 / 2)) * exp ((x - y) ^ 2 / 2) ≤ exp z * (e + exp (k + y ^ 2 / 2 - z) - e)
    rw [add_sub_cancel_left, ← exp_add, ← exp_add]; /-> ⊢ exp (k + (x * y - x ^ 2 / 2) + (x - y) ^ 2 / 2) ≤ exp (z + (k + y ^ 2 / 2 - z)) -/ exact (congrArg _ (by ring)).le
  | succ n ih =>
    --> ih : ∀ {D : ℕ} {d : ℝ}, d ∊ D → y ≤ d → ∃ v, v ∊ ct_far Y E A D n ∧ e ≤ v ∧ ∀ (x : ℝ), d ≤ max x y → exp (k + (x * y - x ^ 2 / 2)) * (x - v) ≤ exp z * (v - e)
    --> ⊢ ∃ v, v ∊ ct_far Y E A D (n + 1) ∧ …
    rw [ct_far, if_neg n.succ_ne_zero, Nat.add_sub_cancel]; generalize ct_stride _ = s
    --> s : ℕ  ⊢ (long)
    have hs : d ≤ d + s / 1048576 := le_add_of_nonneg_right (by positivity)
    have hv := he.imax (he.lerp (hd.add (.pt (n := s))) (hk.sub ((Mem.c1_2.mul (hd.sub hy)).mul (hd.sub hy))).sig
      (Real.sigmoid_nonneg _) (Real.sigmoid_le_one _))
    --> hv : max e (e + (d + ↑s / 1048576 - e) * (k + 1 / 2 * y * y - z - 1 / 2 * (d - y) * (d - y)).sigmoid) ∊ ct_imax E (ct_lerp E (ct_add D (ct_pt s)) (ct_sig (ct_sub A (ct_mul (ct_mul ct_c1_2 (ct_sub D Y)) (ct_sub D Y)))))
    --> ⊢ (long)
    split_ifs with h
    --> h : ct_gt (ct_imax E (ct_lerp E (ct_add D (ct_pt s)) (ct_sig (ct_sub A (ct_mul (ct_mul ct_c1_2 (ct_sub D Y)) (ct_sub D Y)))))) D = 0 ∧ ct_gt ct_c1 (ct_mul (ct_imin (ct_sub D Y) ct_c16) (ct_sub D (ct_imax E (ct_lerp E (ct_add D (ct_pt s)) (ct_sig (ct_sub A (ct_mul (ct_mul ct_c1_2 (ct_sub D Y)) (ct_sub D Y)))))))) = 0
    --> ⊢ ∃ v, v ∊ ct_imax E (ct_lerp E (ct_add D (ct_pt s)) (ct_sig (ct_sub A (ct_mul (ct_mul ct_c1_2 (ct_sub D Y)) (ct_sub D Y))))) ∧ …
    · have h0 := hv.le hd h.1
      --> h0 : max e (e + (d + ↑s / 1048576 - e) * (k + 1 / 2 * y * y - z - 1 / 2 * (d - y) * (d - y)).sigmoid) ≤ d
      have h1 := (Mem.c1.le (((hd.sub hy).imin .c16).mul (hd.sub hv)) h.2).trans (mul_le_mul_of_nonneg_right inf_le_left (sub_nonneg.2 h0))
      --> h1 : 1 ≤ (d - y) * (d - max e (e + (d + ↑s / 1048576 - e) * (k + 1 / 2 * y * y - z - 1 / 2 * (d - y) * (d - y)).sigmoid))
      exact ⟨_, hv, le_sup_left, fun x hx => (le_total x d).elim (fun k => pull_near le hx (k.trans hs) le_rfl)
        fun k => (pull_anti h0 h1 k).trans (pull_near le le_sup_left hs le_rfl)⟩
    --> h : ¬(ct_gt (ct_imax E (ct_lerp E (ct_add D (ct_pt s)) (ct_sig (ct_sub A (ct_mul (ct_mul ct_c1_2 (ct_sub D Y)) (ct_sub D Y)))))) D = 0 ∧ ct_gt ct_c1 (ct_mul (ct_imin (ct_sub D Y) ct_c16) (ct_sub D (ct_imax E (ct_lerp E (ct_add D (ct_pt s)) (ct_sig (ct_sub A (ct_mul (ct_mul ct_c1_2 (ct_sub D Y)) (ct_sub D Y)))))))) = 0)
    --> ⊢ ∃ v, v ∊ ct_imax (ct_imax E (ct_lerp E (ct_add D (ct_pt s)) (ct_sig (ct_sub A (ct_mul (ct_mul ct_c1_2 (ct_sub D Y)) (ct_sub D Y)))))) (ct_far Y E A (ct_add D (ct_pt s)) n) ∧ …
    obtain ⟨v, h1, h2, h3⟩ := ih (hd.add .pt) (le.trans hs)
    --> v : ℝ;  h1 : v ∊ ct_far Y E A (ct_add D (ct_pt s)) n;  h2 : e ≤ v
    --> h3 : ∀ (x : ℝ), d + ↑s / 1048576 ≤ max x y → exp (k + (x * y - x ^ 2 / 2)) * (x - v) ≤ exp z * (v - e)
    refine ⟨_, hv.imax h1, le_max_of_le_right h2, fun x hx => (le_total x _).elim (pull_near le hx · le_sup_left) fun k => ?_⟩
    --> hk : k✝ + 1 / 2 * y * y - z ∊ A
    --> ih : ∀ {D : ℕ} {d : ℝ}, d ∊ D → y ≤ d → ∃ v, v ∊ ct_far Y E A D n ∧ e ≤ v ∧ ∀ (x : ℝ), d ≤ max x y → exp (k✝ + (x * y - x ^ 2 / 2)) * (x - v) ≤ exp z * (v - e)
    --> hv : max e (e + (d + ↑s / 1048576 - e) * (k✝ + 1 / 2 * y * y - z - 1 / 2 * (d - y) * (d - y)).sigmoid) ∊ …
    --> h3 : ∀ (x : ℝ), d + ↑s / 1048576 ≤ max x y → exp (k✝ + (x * y - x ^ 2 / 2)) * (x - v) ≤ exp z * (v - e)
    --> x : ℝ;  hx : d ≤ max x y;  k : d + ↑s / 1048576 ≤ x
    --> ⊢ exp (k✝ + (x * y - x ^ 2 / 2)) * (x - max (max e (e + (d + ↑s / 1048576 - e) * (k✝ + 1 / 2 * y * y - z - 1 / 2 * (d - y) * (d - y)).sigmoid)) v) ≤ exp z * (max (max e (e + (d + ↑s / 1048576 - e) * (k✝ + 1 / 2 * y * y - z - 1 / 2 * (d - y) * (d - y)).sigmoid)) v - e)
    grw [← le_max_right _ v]; /-> ⊢ exp (k✝ + (x * y - x ^ 2 / 2)) * (x - v) ≤ exp z * (v - e) -/ exact h3 x (le_max_of_le_left k)

theorem exists_push (hk : k ∊ rd_K n h) (hd : d ∊ rd_D n h) (hy : y ∊ Y) (he : e ∊ E) (hz : z ∊ Z) :
    ∃ v, v ∊ rd_push n h Y E Z ∧ Holds k d y z e v := by
  rw [rd_push]; exact (exists_far hy he ((hk.add ((Mem.c1_2.mul hy).mul hy)).sub hz) (hd.imax hy) le_sup_right).imp
    fun v h => ⟨h.1, h.2.1, fun x hx => h.2.2 x (max_le_max hx le_rfl)⟩

theorem mem_hump (hx : x ∊ A) : exp x * (1 - x) ∊ ct_hump A := by
  obtain ⟨l, hl, h0⟩ := hx.low_le
  --> l : ℝ;  hl : l ∊ ct_low A;  h0 : l ≤ x
  obtain ⟨u, hu, h1⟩ := hx.le_high
  --> u : ℝ;  hu : u ∊ ct_high A;  h1 : x ≤ u
  have : exp x * (1 - x) ≤ 1 := by simpa using hump_le (zero_mul (0 - x)).le
  rw [ct_hump]; rcases le_total x 0 with h | h
  --> h : x ≤ 0
  --> ⊢ exp x * (1 - x) ∊ ct_hull (ct_hull (ct_mul (ct_ex (ct_low A)) (ct_sub ct_c1 (ct_low A))) (ct_mul (ct_ex (ct_high A)) (ct_sub ct_c1 (ct_high A)))) ct_c1
  · exact (hl.ex.mul (Mem.c1.sub hl)).left.Icc .c1 (hump_le (mul_nonpos_of_nonpos_of_nonneg h (sub_nonneg.2 h0))) this
  --> h : 0 ≤ x
  --> ⊢ exp x * (1 - x) ∊ ct_hull (ct_hull (ct_mul (ct_ex (ct_low A)) (ct_sub ct_c1 (ct_low A))) (ct_mul (ct_ex (ct_high A)) (ct_sub ct_c1 (ct_high A)))) ct_c1
  · exact (hu.ex.mul (Mem.c1.sub hu)).right.Icc .c1 (hump_le (mul_nonpos_of_nonneg_of_nonpos h (sub_nonpos.2 h1))) this

theorem mem_tangent (K : Known C n) (hy : y ∊ Y) : exp (C.lz 1 y) * (1 - y * C.mean 1 y) / exp (ref n 1 (rd_r0 n)) ∊ rd_tangent n Y := by
  rw [rd_tangent]; refine mem_guard fun k => ?_
  --> k : rd_r0 n < rd_nr n 1 ∧ ct_out ct_c0 (ct_span (ct_first (rd_grid n 1) + rd_r0 n)) = 0
  --> ⊢ … ∊ ct_total (rd_mb n) 1 (∑ ix ∈ Finset.range (rd_mb n), ((fun b => ct_mul (rd_W n 1 (rd_r0 n) b) (ct_hump (ct_mul Y (rd_R n 1 b)))) ix - 18446744073709551615)) (∑ ix ∈ Finset.range (rd_mb n), (fun b => ct_mul (rd_W n 1 (rd_r0 n) b) (ct_hump (ct_mul Y (rd_R n 1 b)))) ix / 4294967296) (∑ ix ∈ Finset.range (rd_mb n), (fun b => ct_mul (rd_W n 1 (rd_r0 n) b) (ct_hump (ct_mul Y (rd_R n 1 b)))) ix % 4294967296)
  have h1 := one_le_T K (c := 1) (by decide)
  --> h1 : 1 ≤ (C.well 1).T
  have H : Row C n 1 (rd_r0 n) (0 - 0) := ⟨K, by decide, k.1, by rw [rd_Y, if_pos k.1, rd_G]; /-> ⊢ 0 - 0 ∊ ct_sub (ct_span (ct_first (rd_grid n 1) + rd_r0 n)) (ct_off n 1) -/ exact (Mem.c0.out k.2).sub (mem_off (c := 1) K)⟩
  refine mem_of_eq _ (H.total (F := fun d => exp (y * d) * (1 - y * d)) (by fun_prop) fun _ _ _ hw hd => hw.mul (mem_hump (hy.mul hd))) ?_
  --> ⊢ … = (∫ (x : ℝ) in -(C.well 1).neg.T..(C.well 1).T, (C.well 1).w (0 - 0) x * (exp (y * (C.well 1).d x) * (1 - y * (C.well 1).d x))) / exp (ref n 1 (rd_r0 n))
  rw [Cfg.lz, Cfg.mean, Cfg.off, if_pos rfl, mul_zero, add_zero, add_zero, exp_log (Z_pos h1 _), sub_zero, sub_eq_neg_add, ← neg_mul, ← int_affine h1]
  --> ⊢ (∫ (x : ℝ) in -(C.well 1).neg.T..(C.well 1).T, (C.well 1).w y x * (-y * (C.well 1).d x + 1)) / exp (ref n 1 (rd_r0 n)) = …
  exact congrArg (· / _) (intervalIntegral.integral_congr fun x _ => by rw [w_eq y 0, sub_zero, sub_zero]; /-> x : ℝ;  x✝ : x ∈ uIcc (-(C.well 1).neg.T) (C.well 1).T  ⊢ (C.well 1).w 0 x * exp (y * (C.well 1).d x) * (-y * (C.well 1).d x + 1) = (C.well 1).w 0 x * … -/ ring)

/-- The end of well `c` on side `h`, in the frame of that side. -/
def edge (C : Cfg) (h c : ℕ) : ℝ := sg h * C.off c + ((C.well c).side h).T

def Wells (C : Cfg) (y : ℝ) (a b : ℕ) : ℝ → ℝ → Prop := Span (C.well 1) y (-edge C 0 a) (edge C 1 b)

theorem wells (K : Known C n) (hc : c < 3) (k : ct_on C.q c ≠ 0) (y : ℝ) : Wells C y c c (C.lz c y) (C.mean c y) := by
  rw [Wells, edge, edge, sg_zero, sg_one, one_mul, neg_one_mul, neg_add, neg_neg]
  --> ⊢ Span (C.well 1) y (C.off c + -((C.well c).side 0).T) (C.off c + ((C.well c).side 1).T) (C.lz c y) (C.mean c y)
  exact span_well (one_le_T K hc) (frame hc k).1 (frame hc k).2 y

theorem exists_tail (hx : x ∊ A) (h : A ≤ 18446744073709551615) (y : ℝ) :
    ∃ k, k ∊ ct_tail ((2164260864 - A / 4294967296) / 32768) ∧ gtail (x / 4) ≤ pX y * exp (k + 1 / 32 * y * y) := by
  have h0 := raw_index (hx.raw h).1
  --> h0 : A / 4294967296 ≤ 2164260864 → ↑(2164260864 - A / 4294967296) / 1048576 - 16 ≤ x
  generalize A / 4294967296 = l at h0 ⊢
  --> l : ℕ;  h0 : l ≤ 2164260864 → ↑(2164260864 - l) / 1048576 - 16 ≤ x
  --> ⊢ ∃ k, k ∊ ct_tail ((2164260864 - l) / 32768) ∧ gtail (x / 4) ≤ pX y * exp (k + 1 / 32 * y * y)
  replace h0 := h0 ∘ le_of_lt ∘ Nat.lt_of_sub_ne_zero
  --> h0 : 2164260864 - l ≠ 0 → ↑(2164260864 - l) / 1048576 - 16 ≤ x
  generalize 2164260864 - l = j at h0 ⊢
  --> j : ℕ;  h0 : j ≠ 0 → ↑j / 1048576 - 16 ≤ x
  --> ⊢ ∃ k, k ∊ ct_tail (j / 32768) ∧ gtail (x / 4) ≤ pX y * exp (k + 1 / 32 * y * y)
  have h1 (k : j / 32768 ≠ 0) : gtail (x / 4) ≤ gtail (((j / 32768 : ℕ) / 32 - 16) / 4) := by
    have : (j / 32768 : ℕ) * (32768 : ℝ) ≤ j := by exact_mod_cast j.div_mul_le_self _
    exact gtail_anti (by linear_combination (h0 (by omega) + this / 1048576) / 4)
  generalize j / 32768 = i at h1 ⊢
  --> i : ℕ;  h1 : i ≠ 0 → gtail (x / 4) ≤ gtail ((↑i / 32 - 16) / 4)
  --> ⊢ ∃ k, k ∊ ct_tail i ∧ gtail (x / 4) ≤ pX y * exp (k + 1 / 32 * y * y)
  rw [ct_tail]; refine ⟨_, .ofReal, ?_⟩
  --> ⊢ gtail (x / 4) ≤ pX y * exp ((if 1024 < i then log (16 / (↑i / 32 - 16)) - (↑i / 32 - 16) ^ 2 / 32 else log ((if i = 0 then 1 else ct_gtail ((↑i / 32 - 16) / 4)) * (4 * √(2 * Real.pi)))) + 1 / 32 * y * y)
  rw [pX_eq, div_mul_eq_mul_div, le_div_iff₀ (by positivity), ← exp_add, add_left_comm, show -y ^ 2 / 32 + 1 / 32 * y * y = 0 by ring, add_zero, gtail_eq]
  --> ⊢ gtail (x / 4) * (4 * √(2 * Real.pi)) ≤ exp (if 1024 < i then … else log ((if i = 0 then 1 else gtail ((↑i / 32 - 16) / 4)) * (4 * √(2 * Real.pi))))
  refine iteInduction (motive := (_ ≤ exp ·)) (fun k => ?_) fun _ => (mul_le_mul_of_nonneg_right
    (iteInduction (fun _ => (gtail_lt_one _).le) h1) (by positivity)).trans (Real.le_exp_log _)
  --> k : 1024 < i
  --> ⊢ gtail (x / 4) * (4 * √(2 * Real.pi)) ≤ exp (log (16 / (↑i / 32 - 16)) - (↑i / 32 - 16) ^ 2 / 32)
  have h2 : (0 : ℝ) < i / 32 - 16 := by linear_combination (Nat.ofNat_lt_cast (α := ℝ) (m := 1024)).2 k / 32
  grw [h1 (by omega)]; generalize (i : ℝ) / 32 - 16 = t at h2 ⊢
  --> t : ℝ;  h2 : 0 < t  ⊢ gtail (t / 4) * (4 * √(2 * Real.pi)) ≤ exp (log (16 / t) - t ^ 2 / 32)
  grw [(le_div_iff₀' (by positivity)).2 (mul_gtail_le (t / 4)), sub_eq_add_neg, exp_add, exp_log (by positivity), phi,
    show -(t / 4) ^ 2 / 2 = -(t ^ 2 / 32) by ring]
  --> ⊢ exp (-(t ^ 2 / 32)) / √(2 * Real.pi) / (t / 4) * (4 * √(2 * Real.pi)) ≤ 16 / t * exp (-(t ^ 2 / 32))
  exact Eq.le (by field)

theorem outside (K : Known C n) (hh : h < 2) : ∃ k d, k ∊ rd_K n h ∧ d ∊ rd_D n h ∧ ∀ (c : ℕ → ℕ) {y z e v}, c h = ct_outer n h →
    Wells C y (c 0) (c 1) z e → Holds k d (sg h * y) z (sg h * e) v → sg h * (C.well 1).e y ≤ v := by
  obtain ⟨hc, on, h0⟩ : ct_outer n h < 3 ∧ ct_on C.q (ct_outer n h) ≠ 0 ∧ 0 ≤ sg h * C.off (ct_outer n h) := by
    rw [ct_outer, K.job]; split_ifs with k
    --> k : ct_on C.q (2 * h) = 0  ⊢ 1 < 3 ∧ ct_on C.q 1 ≠ 0 ∧ 0 ≤ sg h * C.off 1
    · exact ⟨by decide, one_ne_zero, (mul_zero _).ge⟩
    --> k : ¬ct_on C.q (2 * h) = 0  ⊢ 2 * h < 3 ∧ ct_on C.q (2 * h) ≠ 0 ∧ 0 ≤ sg h * C.off (2 * h)
    · exact ⟨by omega, k, (two_pos.trans (C.link h hh k).1.next.gap).le.trans_eq (by interval_cases h <;> simp [Cfg.off])⟩
  rw [rd_K, rd_D, ct_odds, ct_beyond]; generalize ct_outer n h = o at hc on h0 ⊢
  --> o : ℕ;  hc : o < 3;  on : ct_on C.q o ≠ 0;  h0 : 0 ≤ sg h * C.off o  ⊢ (long)
  obtain ⟨a, ha, a_le⟩ := ((K.a 3 (by decide)).flip (h := h)).low_le
  --> a : ℝ;  ha : a ∊ ct_low (ct_flip h (ct_st n 3 0));  a_le : a ≤ sg h * (C.half 3).a  ⊢ (long)
  obtain ⟨d, hd, d_le⟩ := ((((mem_off K (c := o)).flip (h := h)).add (K.ℓ (2 * o + h) (by omega))).imin .c44).low_le
  --> d : ℝ;  hd : d ∊ ct_low (ct_imin (ct_add (ct_flip h (ct_off n o)) (ct_st n (2 * o + h) 4)) ct_c44)
  --> d_le : d ≤ min (sg h * C.off o + (C.half (2 * o + h)).ℓ) 44  ⊢ (long)
  have hx := ha.add (((mem_off K (c := o)).flip (h := h)).add (K.T (2 * o + h) (by omega)))
  --> hx : a + (sg h * C.off o + (C.half (2 * o + h)).T) ∊ ct_add (ct_low (ct_flip h (ct_st n 3 0))) (ct_add (ct_flip h (ct_off n o)) (ct_st n (2 * o + h) 2))
  --> ⊢ (long)
  rw [C.half_eq o hh] at hx d_le
  --> d_le : d ≤ min (sg h * C.off o + ((C.well o).side h).ℓ) 44
  --> hx : a + (sg h * C.off o + ((C.well o).side h).T) ∊ …  ⊢ (long)
  refine Exists.elim (iteInduction (motive := fun A => ∃ k, k ∊ A ∧ gtail ((a + edge C h o) / 4) ≤ pX a * exp k) (fun k => ?_) fun _ => ?_)
    fun k hk => ⟨k, d, hk.1, hd, fun c y z e v ec S H => ?_⟩
  --> k : ct_add (ct_low (ct_flip h (ct_st n 3 0))) (ct_add (ct_flip h (ct_off n o)) (ct_st n (2 * o + h) 2)) ≤ 18446744073709551615
  --> ⊢ ∃ k, k ∊ ct_add (ct_tail ((2164260864 - ct_add (ct_low (ct_flip h (ct_st n 3 0))) (ct_add (ct_flip h (ct_off n o)) (ct_st n (2 * o + h) 2)) / 4294967296) / 32768)) (ct_mul (ct_mul ct_c1_32 (ct_low (ct_flip h (ct_st n 3 0)))) (ct_low (ct_flip h (ct_st n 3 0)))) ∧ gtail ((a + edge C h o) / 4) ≤ pX a * exp k
  · obtain ⟨_, hk, le⟩ := exists_tail hx k a
    --> hk : w✝ ∊ ct_tail ((2164260864 - ct_add (ct_low (ct_flip h (ct_st n 3 0))) (ct_add (ct_flip h (ct_off n o)) (ct_st n (2 * o + h) 2)) / 4294967296) / 32768)
    --> le : gtail ((a + (sg h * C.off o + ((C.well o).side h).T)) / 4) ≤ pX a * exp (w✝ + 1 / 32 * a * a)
    exact ⟨_, hk.add ((Mem.c1_32.mul ha).mul ha), le⟩
  --> x✝ : ¬ct_add (ct_low (ct_flip h (ct_st n 3 0))) (ct_add (ct_flip h (ct_off n o)) (ct_st n (2 * o + h) 2)) ≤ 18446744073709551615
  --> ⊢ ∃ k, k ∊ ct_fail ∧ gtail ((a + edge C h o) / 4) ≤ pX a * exp k
  · exact ⟨_, mem_fail, (div_le_iff₀' (pX_pos a)).1 (Real.le_exp_log _)⟩
  --> k : ℝ;  c : ℕ → ℕ;  y z e v : ℝ;  ec : c h = o;  S : Wells C y (c 0) (c 1) z e
  --> H : Holds k d (sg h * y) z (sg h * e) v
  obtain ⟨l, S⟩ : ∃ l, Span ((C.well 1).side h) (sg h * y) l (edge C h (c h)) z (sg h * e) := by
    interval_cases h
    --> hh : 0 < 2;  h0 : 0 ≤ sg 0 * C.off o;  ha : a ∊ ct_low (ct_flip 0 (ct_st n 3 0))
    --> a_le : a ≤ sg 0 * (C.half 3).a
    --> hd : d ∊ ct_low (ct_imin (ct_add (ct_flip 0 (ct_off n o)) (ct_st n (2 * o + 0) 4)) ct_c44)
    --> d_le : d ≤ min (sg 0 * C.off o + ((C.well o).side 0).ℓ) 44
    --> hx : a + (sg 0 * C.off o + ((C.well o).side 0).T) ∊ ct_add (ct_low (ct_flip 0 (ct_st n 3 0))) (ct_add (ct_flip 0 (ct_off n o)) (ct_st n (2 * o + 0) 2))
    --> ec : c 0 = o;  H : Holds k d (sg 0 * y) z (sg 0 * e) v
    --> ⊢ ∃ l, Span ((C.well 1).side 0) (sg 0 * y) l (edge C 0 (c 0)) z (sg 0 * e)
    · rw [sg_zero, neg_one_mul, neg_one_mul, ← neg_neg (edge ..)]; /-> ⊢ ∃ l, Span ((C.well 1).side 0) (-y) l (- -edge C 0 (c 0)) z (-e) -/ exact ⟨_, Span.neg S⟩
    --> hh : 1 < 2;  h0 : 0 ≤ sg 1 * C.off o;  ha : a ∊ ct_low (ct_flip 1 (ct_st n 3 0))
    --> a_le : a ≤ sg 1 * (C.half 3).a
    --> hd : d ∊ ct_low (ct_imin (ct_add (ct_flip 1 (ct_off n o)) (ct_st n (2 * o + 1) 4)) ct_c44)
    --> d_le : d ≤ min (sg 1 * C.off o + ((C.well o).side 1).ℓ) 44
    --> hx : a + (sg 1 * C.off o + ((C.well o).side 1).T) ∊ ct_add (ct_low (ct_flip 1 (ct_st n 3 0))) (ct_add (ct_flip 1 (ct_off n o)) (ct_st n (2 * o + 1) 2))
    --> ec : c 1 = o;  H : Holds k d (sg 1 * y) z (sg 1 * e) v
    --> ⊢ ∃ l, Span ((C.well 1).side 1) (sg 1 * y) l (edge C 1 (c 1)) z (sg 1 * e)
    · rw [sg_one, one_mul, one_mul]; /-> ⊢ ∃ l, Span ((C.well 1).side 1) y l (edge C 1 (c 1)) z e -/ exact ⟨_, S⟩
  rw [ec] at S
  --> S : Span ((C.well 1).side h) (sg h * y) l (edge C h o) z (sg h * e)
  rw [← sg_sg h (x := y), ← side_e]
  --> ⊢ ((C.well 1).side h).e (sg h * y) ≤ v
  refine S.e_le (add_nonneg h0 (Pt.T_nonneg _)) (a_le.trans (side_a h).ge) (fun x hx => ?_) hk.2 H
  --> x : ℝ;  hx : edge C h o < x  ⊢ d ≤ ((C.well 1).side h).d x
  have := Pt.ℓ_le_d _ (lt_sub_iff_add_lt'.2 hx)
  --> this : ((C.well o).side h).ℓ ≤ ((C.well o).side h).d (x - sg h * C.off o)
  rw [side_d, Pt.d] at this ⊢
  --> this : ((C.well o).side h).ℓ ≤ sg h * ((C.well o).f ((C.well o).a + sg h * (x - sg h * C.off o)) - (C.well o).a)
  --> ⊢ d ≤ sg h * ((C.well 1).f ((C.well 1).a + sg h * x) - (C.well 1).a)
  rw [(frame hc on).1, (frame hc on).2, mul_sub _ x, sg_sg, add_add_sub_cancel] at this
  --> this : ((C.well o).side h).ℓ ≤ sg h * ((C.well 1).f ((C.well 1).a + sg h * x) - ((C.well 1).a + C.off o))
  linear_combination this + d_le.trans inf_le_left

theorem most (K : Known C n) (hh : h < 2) (hy : y ∊ Y) (he : e ∊ E) (hz : z ∊ Z) (le : z ≤ z')
    (S : Wells C y (ct_outer n 0) (ct_outer n 1) z' e) : Ub (sg h * (C.well 1).e y) (rd_most n h Y E Z) := by
  obtain ⟨k, d, hk, hd, H⟩ := outside K hh
  --> k d : ℝ;  hk : k ∊ rd_K n h;  hd : d ∊ rd_D n h
  --> H : ∀ (c : ℕ → ℕ) {y z e v : ℝ}, c h = ct_outer n h → Wells C y (c 0) (c 1) z e → Holds k d (sg h * y) z (sg h * e) v → sg h * (C.well 1).e y ≤ v
  have hs := hy.flip (h := h)
  --> hs : sg h * y ∊ ct_flip h Y
  obtain ⟨v, hv, h0⟩ := exists_push hk hd hs (he.flip (h := h)) hz
  --> v : ℝ;  hv : v ∊ rd_push n h (ct_flip h Y) (ct_flip h E) Z;  h0 : Holds k d (sg h * y) z (sg h * e) v
  replace h0 := H _ rfl S (h0.mono le le_rfl le_rfl)
  --> h0 : sg h * (C.well 1).e y ≤ v
  rw [rd_most, rd_joint]
  refine iteInduction (fun g => iteInduction (fun g' => ?_) fun _ => ⟨v, hv, h0⟩) fun _ => ⟨v, hv, h0⟩
  --> g : rd_nb n (2 * h) = 0 ∧ ct_gt ct_c1_8 (ct_flip h Y) = 0 ∧ ct_gt (ct_flip h Y) ct_c3 = 0 ∧ ct_gt (ct_add (ct_flip h E) ct_c1_128) (ct_high (rd_push n h (ct_flip h Y) (ct_flip h E) Z)) = 0
  --> g' : ct_gt ct_c1 (ct_low (rd_tangent n Y)) = 0 ∧ ct_gt (ct_mul (ct_flip h Y) (ct_high (ct_flip h (rd_look n 1 1 Y)))) ct_c7_8 = 0
  --> ⊢ Ub (sg h * (C.well 1).e y) (ct_imin (rd_push n h (ct_flip h Y) (ct_flip h E) Z) (rd_corners n h (ct_flip h Y) (ct_low (rd_look n 0 1 Y)) (ct_high (ct_flip h (rd_look n 1 1 Y))) (ct_add (ct_lg (ct_low (rd_tangent n Y))) (rd_Ref n 1 (rd_r0 n)))))
  obtain ⟨z, hz, z_le⟩ := (mem_lz K hy (c := 1) (by decide)).low_le
  --> hz✝ : z✝ ∊ Z;  le : z✝ ≤ z';  hz : z ∊ ct_low (rd_look n 0 1 Y);  z_le : z ≤ C.lz 1 y
  obtain ⟨m, hm, le_m⟩ := ((mem_mean K hy (c := 1) (by decide)).flip (h := h)).le_high
  --> m : ℝ;  hm : m ∊ ct_high (ct_flip h (rd_look n 1 1 Y));  le_m : sg h * C.mean 1 y ≤ m
  obtain ⟨u, hu, u_le⟩ := (mem_tangent K hy).low_le
  --> u : ℝ;  hu : u ∊ ct_low (rd_tangent n Y)
  --> u_le : u ≤ exp (C.lz 1 y) * (1 - y * C.mean 1 y) / exp (ref n 1 (rd_r0 n))
  have hA := hu.lg.add (@mem_Ref 1 n (rd_r0 n))
  --> hA : log u + ref n 1 (rd_r0 n) ∊ ct_add (ct_lg (ct_low (rd_tangent n Y))) (rd_Ref n 1 (rd_r0 n))
  obtain ⟨_, m1, h1⟩ := exists_push hk hd hs hm (hA.sub (Mem.c1.sub (hs.mul hm)).lg)
  --> m1 : w✝ ∊ rd_push n h (ct_flip h Y) (ct_high (ct_flip h (rd_look n 1 1 Y))) (ct_sub (ct_add (ct_lg (ct_low (rd_tangent n Y))) (rd_Ref n 1 (rd_r0 n))) (ct_lg (ct_sub ct_c1 (ct_mul (ct_flip h Y) (ct_high (ct_flip h (rd_look n 1 1 Y)))))))
  --> h1 : Holds k d (sg h * y) (log u + ref n 1 (rd_r0 n) - log (1 - sg h * y * m)) m w✝
  obtain ⟨_, m2, h2⟩ := exists_push hk hd hs (hm.imin ((Mem.c1.sub (hA.sub hz).ex).mul hs.inv)) hz
  --> m1 : w✝¹ ∊ rd_push n h (ct_flip h Y) (ct_high (ct_flip h (rd_look n 1 1 Y))) (ct_sub (ct_add (ct_lg (ct_low (rd_tangent n Y))) (rd_Ref n 1 (rd_r0 n))) (ct_lg (ct_sub ct_c1 (ct_mul (ct_flip h Y) (ct_high (ct_flip h (rd_look n 1 1 Y)))))))
  --> h1 : Holds k d (sg h * y) (log u + ref n 1 (rd_r0 n) - log (1 - sg h * y * m)) m w✝¹
  --> m2 : w✝ ∊ rd_push n h (ct_flip h Y) (ct_imin (ct_high (ct_flip h (rd_look n 1 1 Y))) (ct_mul (ct_sub ct_c1 (ct_ex (ct_sub (ct_add (ct_lg (ct_low (rd_tangent n Y))) (rd_Ref n 1 (rd_r0 n))) (ct_low (rd_look n 0 1 Y))))) (ct_inv (ct_flip h Y)))) (ct_low (rd_look n 0 1 Y))
  --> h2 : Holds k d (sg h * y) z (min m ((1 - exp (log u + ref n 1 (rd_r0 n) - z)) * (sg h * y)⁻¹)) w✝
  rw [rd_corners]
  refine ⟨_, hv.imin (m1.imax m2), le_min h0 (H (fun _ => 1) (by rw [ct_outer, K.job, if_pos ((nb_eq K).1 g.1)]) (wells K (by decide) one_ne_zero y)
    ((h1.mono le_rfl le_rfl le_sup_left).corners (h2.mono le_rfl le_rfl le_sup_right) (by linear_combination Mem.c1_8.le hs g.2.1)
      (by linear_combination (hs.mul hm).le .c7_8 g'.2) le_m z_le ?_))⟩
  --> ⊢ exp (log u + ref n 1 (rd_r0 n)) ≤ exp (C.lz 1 y) * (1 - sg h * y * (sg h * C.mean 1 y))
  rwa [exp_add, exp_log (one_pos.trans_le (Mem.c1.le hu g'.1)), ← le_div_iff₀ (exp_pos _), mul_mul_mul_comm, mul_assoc, sg_sg]

theorem le_soft (x : ℝ) : max x 0 ≤ log (1 + exp x) :=
  have ⟨_, h, _, e⟩ := exists_soft x; e ▸ le_add_of_nonneg_right (mul_nonneg h (Real.sigmoid_nonneg _))

theorem mem_blend (K : Known C n) (hy : y ∊ Y) : (C.well 1).e y ∊ rd_blend n Y := by
  delta rd_blend
  extract_lets z1 w0 w2 e1 w e z
  --> z1 w0 w2 e1 w e z : ℕ  ⊢ (C.well 1).e y ∊ ct_hull (ct_neg (rd_most n 0 Y e z)) (rd_most n 1 Y e z)
  have hz (c) := mem_lz (c := c) K hy
  --> hz : ∀ c < 3, C.lz c y ∊ rd_look n 0 c Y
  have hm (c) := mem_mean (c := c) K hy
  --> hm : ∀ c < 3, C.mean c y ∊ rd_look n 1 c Y
  have W (c hc k) := wells (c := c) K hc k y
  --> W : ∀ c < 3, ct_on C.q c ≠ 0 → Wells C y c c (C.lz c y) (C.mean c y)
  obtain ⟨t, m, ht, h1, t0, l0, S⟩ : ∃ t m, t ∊ w ∧ m ∊ e1 ∧ 0 ≤ t ∧ (ct_on C.q 0 ≠ 0 → C.lz 0 y ≤ C.lz 1 y + t) ∧
      Wells C y (ct_outer n 0) 1 (C.lz 1 y + t) m := by
    by_cases k : ct_on C.q 0 = 0 <;> simp only [w, e1, nb_eq K, ct_outer, K.job, mul_zero, k, if_true, if_false]
    --> k : ct_on C.q 0 = 0
    --> ⊢ ∃ t m, t ∊ ct_c0 ∧ m ∊ rd_look n 1 1 Y ∧ 0 ≤ t ∧ (0 ≠ 0 → C.lz 0 y ≤ C.lz 1 y + t) ∧ Wells C y 1 1 (C.lz 1 y + t) m
    · exact ⟨0, _, .c0, hm 1 (by decide), le_rfl, absurd rfl, (add_zero (C.lz 1 y)).symm ▸ W 1 (by decide) one_ne_zero⟩
    --> k : ¬ct_on C.q 0 = 0
    --> ⊢ ∃ t m, t ∊ ct_soft w0 ∧ m ∊ ct_lerp (rd_look n 1 1 Y) (rd_look n 1 0 Y) (ct_sig w0) ∧ 0 ≤ t ∧ … ∧ Wells C y 0 1 (C.lz 1 y + t) m
    have hw : C.lz 0 y - C.lz 1 y ∊ w0 := mem_ite (fun h => absurd ((nb_eq K).1 h) k) fun _ => mem_logit (h := 0) K hy two_pos k
    have le := max_le_iff.1 (le_soft (C.lz 0 y - C.lz 1 y))
    --> le : C.lz 0 y - C.lz 1 y ≤ log (1 + exp (C.lz 0 y - C.lz 1 y)) ∧ 0 ≤ log (1 + exp (C.lz 0 y - C.lz 1 y))
    refine ⟨_, _, ?_, (hm 1 (by decide)).lerp (hm 0 (by decide)) hw.sig (Real.sigmoid_nonneg _) (Real.sigmoid_le_one _), le.2,
      fun _ => sub_le_iff_le_add'.1 le.1, Span.add (W 0 (by decide) k) ?_ fun _ => (add_comm ..).trans (mix ..)⟩
    --> ⊢ log (1 + exp (C.lz 0 y - C.lz 1 y)) ∊ ct_soft w0
    · obtain ⟨_, h0, h2, e⟩ := exists_soft (C.lz 0 y - C.lz 1 y)
      --> h0 : 0 ≤ w✝;  h2 : w✝ ≤ 2
      --> e : log (1 + exp (C.lz 0 y - C.lz 1 y)) = max (C.lz 0 y - C.lz 1 y) 0 + w✝ * (min (C.lz 0 y - C.lz 1 y) (-(C.lz 0 y - C.lz 1 y))).sigmoid
      rw [ct_soft, e]; /-> ⊢ max (C.lz 0 y - C.lz 1 y) 0 + w✝ * (min (C.lz 0 y - C.lz 1 y) (-(C.lz 0 y - C.lz 1 y))).sigmoid ∊ ct_add (ct_imax w0 ct_c0) (ct_mul ct_c0to2 (ct_sig (ct_imin w0 (ct_neg w0)))) -/ iv (mem_c0to2 h0 h2)
    --> ⊢ Span (C.well 1) y (edge C 1 0) (edge C 1 1) (C.lz 1 y) (C.mean 1 y)
    · rw [show edge C 1 0 = -edge C 0 1 by simp [edge, Cfg.off, ← (C.left k).eq]]; /-> ⊢ Span (C.well 1) y (-edge C 0 1) (edge C 1 1) (C.lz 1 y) (C.mean 1 y) -/ exact W 1 (by decide) one_ne_zero
  obtain ⟨s, u, m, hs, he, le, l2, S⟩ : ∃ s u m, s ∊ w2 ∧ m ∊ e ∧ max t s ≤ u - C.lz 1 y ∧ (ct_on C.q 2 ≠ 0 → C.lz 2 y ≤ u) ∧
      Wells C y (ct_outer n 0) (ct_outer n 1) u m := by
    by_cases k : ct_on C.q 2 = 0 <;> simp only [w2, e, nb_eq K, ct_outer.eq_1 n 1, K.job, mul_one, k, if_true, if_false]
    --> k : ct_on C.q 2 = 0
    --> ⊢ ∃ s u m, s ∊ ct_c0 ∧ m ∊ e1 ∧ max t s ≤ u - C.lz 1 y ∧ (0 ≠ 0 → C.lz 2 y ≤ u) ∧ Wells C y (ct_outer n 0) 1 u m
    · exact ⟨0, _, m, .c0, h1, by rw [max_eq_left t0, add_sub_cancel_left], absurd rfl, S⟩
    --> k : ¬ct_on C.q 2 = 0
    --> ⊢ ∃ s u m, s ∊ rd_logit n 1 Y z1 ∧ m ∊ ct_lerp e1 (rd_look n 1 2 Y) (ct_sig (ct_sub (rd_logit n 1 Y z1) w)) ∧ max t s ≤ u - C.lz 1 y ∧ (ct_on C.q 2 ≠ 0 → C.lz 2 y ≤ u) ∧ Wells C y (ct_outer n 0) 2 u m
    have hw : C.lz 2 y - C.lz 1 y ∊ rd_logit n 1 Y z1 := mem_logit (h := 1) K hy one_lt_two k
    have le := max_le_iff.1 (le_soft (C.lz 2 y - (C.lz 1 y + t)))
    --> le : C.lz 2 y - (C.lz 1 y + t) ≤ log (1 + exp (C.lz 2 y - (C.lz 1 y + t))) ∧ 0 ≤ log (1 + exp (C.lz 2 y - (C.lz 1 y + t)))
    refine ⟨_, _, _, hw, h1.lerp (hm 2 (by decide)) (sub_sub _ _ t ▸ hw.sub ht).sig (Real.sigmoid_nonneg _) (Real.sigmoid_le_one _),
      max_le ?_ ?_, fun _ => ?_, Span.add ?_ (W 2 (by decide) k) (mix (C.lz 1 y + t) _ _ _)⟩
    --> ⊢ t ≤ C.lz 1 y + t + log (1 + exp (C.lz 2 y - (C.lz 1 y + t))) - C.lz 1 y
    · linear_combination le.2
    --> ⊢ C.lz 2 y - C.lz 1 y ≤ C.lz 1 y + t + log (1 + exp (C.lz 2 y - (C.lz 1 y + t))) - C.lz 1 y
    · linear_combination le.1
    --> x✝ : ct_on C.q 2 ≠ 0  ⊢ C.lz 2 y ≤ C.lz 1 y + t + log (1 + exp (C.lz 2 y - (C.lz 1 y + t)))
    · linear_combination le.1
    --> ⊢ Span (C.well 1) y (-edge C 0 (ct_outer n 0)) (-edge C 0 2) (C.lz 1 y + t) m
    · rwa [show -edge C 0 2 = edge C 1 1 by simp [edge, Cfg.off, ← (C.right k).eq]]
  have h3 := (hz 1 (by decide)).add (ht.imax hs)
  --> h3 : C.lz 1 y + max t s ∊ ct_add (rd_look n 0 1 Y) (ct_imax w w2)
  rw [le_sub_iff_add_le'] at le
  --> le : C.lz 1 y + max t s ≤ u
  obtain ⟨_, h3, le⟩ : ∃ x, x ∊ z ∧ x ≤ u := by
    have this (c hc) (h : ct_on C.q c ≠ 0 → C.lz c y ≤ u) := And.intro (h3.imax (mem_look (what := 0) K hc hy fun k =>
      (min_eq_left (h k)).trans (if_neg zero_ne_one).symm)) (max_le le (min_le_right (C.lz c y) u))
    --> this : ∀ c < 3, (ct_on C.q c ≠ 0 → C.lz c y ≤ u) → max (C.lz 1 y + max t s) (min (C.lz c y) u) ∊ ct_imax (ct_add (rd_look n 0 1 Y) (ct_imax w w2)) (rd_look n 0 c Y) ∧ max (C.lz 1 y + max t s) (min (C.lz c y) u) ≤ u
    unfold z; split_ifs
    --> h✝ : ct_gt w ct_c2 = 0 ∧ ct_gt w2 ct_c2 = 0  ⊢ ∃ x, x ∊ ct_add z1 (ct_imax w w2) ∧ x ≤ u
    exacts [⟨_, h3, le⟩, ⟨_, this 2 (by decide) l2⟩, ⟨_, this 0 (by decide) fun k => by linear_combination l0 k + le + le_max_left t s⟩]
  obtain ⟨_, m0, h0⟩ := most K two_pos hy he h3 le S
  --> h3 : w✝¹ ∊ z;  le : w✝¹ ≤ u;  m0 : w✝ ∊ rd_most n 0 Y e z;  h0 : sg 0 * (C.well 1).e y ≤ w✝
  obtain ⟨_, m1, h1⟩ := most K one_lt_two hy he h3 le S
  --> h3 : w✝² ∊ z;  le : w✝² ≤ u;  m0 : w✝¹ ∊ rd_most n 0 Y e z;  h0 : sg 0 * (C.well 1).e y ≤ w✝¹
  --> m1 : w✝ ∊ rd_most n 1 Y e z;  h1 : sg 1 * (C.well 1).e y ≤ w✝
  exact m0.neg.Icc m1 (by rwa [sg_zero, neg_one_mul, neg_le] at h0) (by rwa [sg_one, one_mul] at h1)

theorem mem_tube (K : Known C n) (hy : y ∊ Y) : (C.well 1).e y ∊ rd_tube n Y := by
  rw [rd_tube, rd_E, rd_E]
  --> ⊢ (C.well 1).e y ∊ if ct_gt (ct_point (rd_iy n + ct_below (rd_ly n) Y)) Y = 0 ∧ ct_gt Y (ct_point (rd_iy n + (ct_find (rd_ly n) ((Y % 4294967296 - 2130706433) / 2048) + 1))) = 0 then ct_hull (rd_blend n (ct_point (rd_iy n + ct_below (rd_ly n) Y))) (rd_blend n (ct_point (rd_iy n + (ct_find (rd_ly n) ((Y % 4294967296 - 2130706433) / 2048) + 1)))) else ct_fail
  exact mem_guard fun h => (mem_blend K .point).Icc (mem_blend K .point) (Pt.e_mono _ (Mem.point.le hy h.1)) (Pt.e_mono _ (hy.le .point h.2))

theorem _root_.W.Ct.Known.seen (K : Known C n) : Seen C n :=
  ⟨fun _ => mem_omega K, fun h hh y Y hy => by rw [rd_seen, C.half_own hh, side_e]; /-> ⊢ sg h * (C.well 1).e (sg h * y) ∊ ct_flip h (rd_tube n (ct_flip h Y)) -/ exact (mem_tube K hy.flip).flip⟩

end

end W.Ct.Sn

end

section -- Ct.Curve



/-! The analysis behind the second half of `round`. -/

namespace W.Ct.Curve

open MeasureTheory Set Dee

noncomputable section

variable {P : Pt} {F : ℝ → ℝ} {a b c d x : ℝ}

theorem chord {F' F'' : ℝ → ℝ} (h1 : ∀ x, HasDerivAt F (F' x) x) (h2 : ∀ x, HasDerivAt F' (F'' x) x) (hx : x ∈ Icc a b) :
    ∃ θ ∈ Icc a b, (b - a) * F x = (b - x) * F a + (x - a) * F b - F'' θ * ((b - a) * (b - x) * (x - a) / 2) := by
  obtain rfl | rfl | ⟨ha, hb⟩ := eq_endpoints_or_mem_Ioo_of_mem_Icc hx
  --> hx : x ∈ Icc x b
  --> ⊢ ∃ θ ∈ Icc x b, (b - x) * F x = (b - x) * F x + (x - x) * F b - F'' θ * ((b - x) * (b - x) * (x - x) / 2)
  iterate 2 exact ⟨x, hx, by ring⟩
  --> ha : a < x;  hb : x < b
  have := sub_pos.2 ha; have := sub_pos.2 hb; have := sub_pos.2 (ha.trans hb)
  --> this✝¹ : 0 < x - a;  this✝ : 0 < b - x;  this : 0 < b - a
  obtain ⟨K, hK⟩ : ∃ K, K * ((b - a) * (b - x) * (x - a) / 2) = (b - x) * F a + (x - a) * F b - (b - a) * F x :=
    ⟨_, div_mul_cancel₀ _ (by positivity)⟩
  have mvt {F F' : ℝ → ℝ} {a b} (D : ∀ x, HasDerivAt F (F' x) x) (h : a < b) :=
    exists_hasDerivAt_eq_slope F F' h (HasDerivAt.continuousOn fun x _ => D x) fun x _ => D x
  --> mvt : ∀ {F F' : ℝ → ℝ} {a b : ℝ}, (∀ (x : ℝ), HasDerivAt F (F' x) x) → a < b → ∃ c ∈ Ioo a b, F' c = (F b - F a) / (b - a)
  have D (x) : HasDerivAt (fun x => F x - K / 2 * x ^ 2) (F' x - K * x) x :=
    ((h1 x).fun_sub ((hasDerivAt_pow 2 x).const_mul _)).congr_deriv (by push_cast; /-> hx : x✝ ∈ Icc a b;  ha : a < x✝;  hb : x✝ < b;  this✝¹ : 0 < x✝ - a;  this✝ : 0 < b - x✝;  hK : K * ((b - a) * (b - x✝) * (x✝ - a) / 2) = (b - x✝) * F a + (x✝ - a) * F b - (b - a) * F x✝  ⊢ F' x - K / 2 * (2 * x ^ 1) = F' x - K * x -/ ring)
  obtain ⟨u, hu, eu⟩ := mvt D ha
  --> u : ℝ;  hu : u ∈ Ioo a x;  eu : F' u - K * u = (F x - K / 2 * x ^ 2 - (F a - K / 2 * a ^ 2)) / (x - a)
  obtain ⟨v, hv, ev⟩ := mvt D hb
  --> v : ℝ;  hv : v ∈ Ioo x b;  ev : F' v - K * v = (F b - K / 2 * b ^ 2 - (F x - K / 2 * x ^ 2)) / (b - x)
  obtain ⟨θ, hθ, e⟩ := mvt (fun x => (h2 x).fun_sub (hasDerivAt_const_mul K)) (hu.2.trans hv.1)
  --> θ : ℝ;  hθ : θ ∈ Ioo u v;  e : F'' θ - K = (F' v - K * v - (F' u - K * u)) / (v - u)
  have : F' v - K * v = F' u - K * u := by rw [eu, ev, div_eq_div_iff (by positivity) (by positivity)]; /-> ⊢ (F b - K / 2 * b ^ 2 - (F x - K / 2 * x ^ 2)) * (x - a) = (F x - K / 2 * x ^ 2 - (F a - K / 2 * a ^ 2)) * (b - x) -/ linear_combination -hK
  rw [this, sub_self, zero_div, sub_eq_zero] at e
  --> e : F'' θ = K
  exact ⟨θ, ⟨(hu.1.trans hθ.1).le, (hθ.2.trans hv.2).le⟩, by rw [e, hK, sub_sub_cancel]⟩

theorem exists_frac {n : ℕ} (hn : 0 < n) (hc : 0 < c) (h0 : 0 ≤ x) (h1 : x ≤ n * c) : ∃ k < n, ∃ t ∈ Icc 0 1, x = (k + t) * c := by
  induction n, hn using Nat.le_induction with
  --> h1 : x ≤ ↑(Nat.succ 0) * c  ⊢ ∃ k < Nat.succ 0, ∃ t ∈ Icc 0 1, x = (↑k + t) * c
  | base => exact ⟨0, one_pos, x / c, ⟨by positivity, (div_le_one hc).2 (by simpa using h1)⟩, by simp [hc.ne']⟩
  | succ n _ ih =>
    --> hmn✝ : Nat.succ 0 ≤ n;  ih : x ≤ ↑n * c → ∃ k < n, ∃ t ∈ Icc 0 1, x = (↑k + t) * c
    --> h1 : x ≤ ↑(n + 1) * c  ⊢ ∃ k < n + 1, ∃ t ∈ Icc 0 1, x = (↑k + t) * c
    rcases le_total x (n * c) with h | h
    --> h : x ≤ ↑n * c
    · exact (ih h).imp fun _ h => ⟨h.1.trans (lt_add_one n), h.2⟩
    --> h : ↑n * c ≤ x
    · exact ⟨n, lt_add_one n, x / c - n, ⟨sub_nonneg.2 ((le_div_iff₀ hc).2 h),
        sub_le_iff_le_add'.2 ((div_le_iff₀ hc).2 (by simpa using h1))⟩, by simp [hc.ne']⟩

/-- Markov's inequality for the 50th moment. -/
theorem far_five (hF : Tame F) (H : ∀ z, 7 ≤ |z| → |F z| ≤ 1700 * |z| ^ 5) (ha : a ≤ -7) (hb : 7 ≤ b) :
    |(∫ z, phi z * F z) - ∫ z in a..b, phi z * F z| ≤ 1 / 1024 := by
  have i := (hasInt (tame_id.pow (2 * 25)).integrable_phi).mul (1700 / 7 ^ 45)
  --> i : HasInt (fun x => 1700 / 7 ^ 45 * (phi x * x ^ (2 * 25))) (1700 / 7 ^ 45 * ∫ (x : ℝ), phi x * x ^ (2 * 25))
  have e (n : ℕ) : ∫ z, phi z * z ^ (2 * n) = (∏ k ∈ Finset.range n, (2 * k + 1) : ℕ) := by
    induction n with
    --> ⊢ ∫ (z : ℝ), phi z * z ^ (2 * 0) = ↑(∏ k ∈ Finset.range 0, (2 * k + 1))
    | zero => simpa using integral_phi
    --> ih : ∫ (z : ℝ), phi z * z ^ (2 * n) = ↑(∏ k ∈ Finset.range n, (2 * k + 1))
    --> ⊢ ∫ (z : ℝ), phi z * z ^ (2 * (n + 1)) = ↑(∏ k ∈ Finset.range (n + 1), (2 * k + 1))
    | succ n ih => rw [mul_add_one, integral_phi_pow, ih, Finset.prod_range_succ_comm]; push_cast; /-> ⊢ (2 * ↑n + 1) * ∏ x ∈ Finset.range n, (2 * ↑x + 1) = (2 * ↑n + 1) * ∏ x ∈ Finset.range n, (2 * ↑x + 1) -/ rfl
  rw [intervalIntegral.integral_of_le (by linarith), ← setIntegral_compl measurableSet_Ioc hF.integrable_phi]
  --> ⊢ |∫ (x : ℝ) in (Ioc a b)ᶜ, phi x * F x| ≤ 1 / 1024
  refine (norm_integral_le_of_norm_le (f := fun z => phi z * F z) i.1.integrableOn
    (ae_restrict_of_forall_mem measurableSet_Ioc.compl fun z hz => ?_)).trans
    ((setIntegral_le_integral i.1 (.of_forall fun z => by simp only [pow_mul]; positivity)).trans ?_)
  --> z : ℝ;  hz : z ∈ (Ioc a b)ᶜ  ⊢ ‖phi z * F z‖ ≤ 1700 / 7 ^ 45 * (phi z * z ^ (2 * 25))
  · have : 7 ≤ |z| := le_of_not_gt fun h => hz ⟨ha.trans_lt (abs_lt.1 h).1, (abs_lt.1 h).2.le.trans hb⟩
    grw [norm_mul, Real.norm_of_nonneg (phi_nonneg z), Real.norm_eq_abs, H z this, pow_mul, ← sq_abs z]
    --> ⊢ phi z * (1700 * |z| ^ 5) ≤ 1700 / 7 ^ 45 * (phi z * (|z| ^ 2) ^ 25)
    linear_combination 1700 / 7 ^ 45 * phi z * |z| ^ 5 * pow_le_pow_left₀ (by norm_num) this 45
  --> ⊢ ∫ (x : ℝ), 1700 / 7 ^ 45 * (phi x * x ^ (2 * 25)) ≤ 1 / 1024
  · rw [i.2, e, show ∏ k ∈ Finset.range 25, (2 * k + 1) = 58435841445947272053455474390625 by decide]; /-> ⊢ 1700 / 7 ^ 45 * ↑58435841445947272053455474390625 ≤ 1 / 1024 -/ norm_num

/-! ### The integrals -/

def term (kind : ℕ) (d p q z e : ℝ) : ℝ :=
  if kind = 0 then p * e ^ 2 + q * (e ^ 2 * z - 2 * e)
  else if kind = 1 then (1 - Real.exp (d * (p - z))) * q * (e ^ 2 * (d + z) - 2 * e) - (e + 2 * z) * e
  else z * (z ^ 2 - 3) * (e ^ 2 + p * e) - 6 * (z ^ 2 - 1) * e

theorem locB_term (P : Pt) (kind : ℕ) (d p q : ℝ) : LocB fun z => term kind d p q z (P.e (d + z)) := by
  have := P.tame_e.locB; unfold term; /-> this : LocB P.e  ⊢ LocB fun z => if kind = 0 then p * P.e (d + z) ^ 2 + q * (P.e (d + z) ^ 2 * z - 2 * P.e (d + z)) else if kind = 1 then (1 - Real.exp (d * (p - z))) * q * (P.e (d + z) ^ 2 * (d + z) - 2 * P.e (d + z)) - (P.e (d + z) + 2 * z) * P.e (d + z) else z * (z ^ 2 - 3) * (P.e (d + z) ^ 2 + p * P.e (d + z)) - 6 * (z ^ 2 - 1) * P.e (d + z) -/ split_ifs <;> fun_prop

def part (P : Pt) (kind : ℕ) (d p q a b : ℝ) : ℝ := ∫ z in a..b, phi z * term kind d p q z (P.e (d + z))

/-- The state to which a best move belongs. -/
def X (P : Pt) (d : ℝ) : ℝ := d + 8 * risk' P.g (P.a + d)

def third (P : Pt) (d : ℝ) : ℝ := ∫ z, phi z * term 2 d (-2 * d) 0 z (P.e (d + z))

theorem X_eq (h : IsBest P.g (P.a + x) (P.a + d)) : X P d = x := by rw [X, h.foc P.sol.g_lin.tame]; /-> ⊢ d + 8 * ((P.a + x - (P.a + d)) / 8) = x -/ ring
theorem X_zero : X P 0 = 0 := X_eq (by rw [add_zero]; /-> ⊢ IsBest P.g P.a P.a -/ exact P.anchor)

theorem hasDerivAt_risk'' (P : Pt) (d : ℝ) : HasDerivAt (fun d => risk'' P.g (P.a + d)) (third P d) d := by
  have he := P.tame_e
  --> he : Tame P.e
  have e (d) : risk'' P.g (P.a + d) =
      2 + ∫ y, phi (y - d) * (((y - d) ^ 2 - 1) * (P.e y ^ 2 - 2 * P.e y * d) - 4 * P.e y * (y - d)) := by
    rw [integral_phi_shift, ← sub_eq_iff_eq_add']
    --> ⊢ risk'' P.g (P.a + d) - 2 = ∫ (z : ℝ), phi z * (((d + z - d) ^ 2 - 1) * (P.e (d + z) ^ 2 - 2 * P.e (d + z) * d) - 4 * P.e (d + z) * (d + z - d))
    refine Eq.trans ?_ ((Pf.Phi_eq (b := P.a) (d := d) P.sol.g_lin.tame (j := 2) (by decide)).trans (congrArg _ (funext fun z => ?_))) <;>
      norm_num [Pf.Phi, Pf.poly, Pf.he, Pt.e, add_assoc, -mul_eq_mul_left_iff] <;> ring
  rw [funext e]
  --> ⊢ HasDerivAt (fun x => 2 + ∫ (y : ℝ), phi (y - x) * (((y - x) ^ 2 - 1) * (P.e y ^ 2 - 2 * P.e y * x) - 4 * P.e y * (y - x))) (third P d) d
  refine ((Tame.hasDerivAt_integral (F' := fun d y => term 2 d (-2 * d) 0 (y - d) (P.e y)) (by fun_prop)
    (by simp only [term, Nat.reduceEqDiff, if_false]; fun_prop) (fun d y => ?_) d).const_add 2).congr_deriv
    (by simp only [integral_phi_shift, add_sub_cancel_left, third])
  --> y : ℝ
  --> ⊢ HasDerivAt (fun u => phi (y - u) * (((y - u) ^ 2 - 1) * (P.e y ^ 2 - 2 * P.e y * u) - 4 * P.e y * (y - u))) (phi (y - d) * term 2 d (-2 * d) 0 (y - d) (P.e y)) d
  have h := (hasDerivAt_id' d).const_sub y
  --> h : HasDerivAt (fun x => y - x) (-1) d
  exact ((hasDerivAt_phi_sub y d).fun_mul ((((h.fun_pow 2).sub_const 1).fun_mul ((hasDerivAt_const_mul _).const_sub _)).fun_sub
    (h.const_mul _))).congr_deriv (by norm_num [term]; /-> ⊢ (y - d) * phi (y - d) * (((y - d) ^ 2 - 1) * (P.e y ^ 2 - 2 * P.e y * d) - 4 * P.e y * (y - d)) + phi (y - d) * (-(2 * (y - d) * (P.e y ^ 2 - 2 * P.e y * d)) + -(((y - d) ^ 2 - 1) * (2 * P.e y)) + 4 * P.e y) = phi (y - d) * ((y - d) * ((y - d) ^ 2 - 3) * (P.e y ^ 2 + -(2 * d * P.e y)) - 6 * ((y - d) ^ 2 - 1) * P.e y) -/ ring)

theorem X_chord (P : Pt) (hx : x ∈ Icc a b) : ∃ θ ∈ Icc a b,
    (b - a) * X P x = (b - x) * X P a + (x - a) * X P b - 8 * third P θ * ((b - a) * (b - x) * (x - a) / 2) :=
  chord (fun d => (hasDerivAt_id' d).fun_add (((hasDerivAt_risk' P.sol.g_lin.tame _).comp_const_add P.a d).const_mul 8))
    (fun d => ((hasDerivAt_risk'' P d).const_mul 8).const_add 1) hx

structure Range (P : Pt) (d a b : ℝ) : Prop where
  val : value ≤ 0.2343
  pos : |P.a| ≤ 256
  d0 : 0 ≤ d
  d1 : d ≤ 2
  a0 : a + d ≤ -7
  b0 : 7 ≤ b

theorem Range.abs_d (R : Range P d a b) : |d| ≤ 2 := (abs_of_nonneg R.d0).trans_le R.d1

theorem Range.force (R : Range P d a b) : |-∫ z in d + a..d + b, phi z * (P.e z ^ 2 * z - 2 * P.e z)| ≤ 1 / 262144 := by
  rw [← zero_sub, ← P.anchor.risk'_eq P.sol]
  --> ⊢ |risk' P.g P.a - ∫ (z : ℝ) in d + a..d + b, phi z * (P.e z ^ 2 * z - 2 * P.e z)| ≤ 1 / 262144
  exact (far_risk' P.sol R.val (by linarith [R.pos]) (by linarith [R.a0]) (by linarith [R.d0, R.b0])).trans (by norm_num)

theorem Range.linear (R : Range P 0 a b) (p q : ℝ) :
    ∃ u v, |u| ≤ 1 / 262144 ∧ |v| ≤ 1 / 262144 ∧ p * P.H = part P 0 0 p q a b + p * u + q * v := by
  have he := P.tame_e.locB
  --> he : LocB P.e
  refine ⟨P.H - ∫ z in a..b, phi z * P.e z ^ 2, _, ?_, R.force, ?_⟩
  --> ⊢ |P.H - ∫ (z : ℝ) in a..b, phi z * P.e z ^ 2| ≤ 1 / 262144
  · have := intervalIntegral_le_integral (integrable_risk P.sol.g_lin.tame P.a) (fun z => by positivity) a b
    --> this : ∫ (x : ℝ) in a..b, phi x * (P.g (P.a + x) - P.a) ^ 2 ≤ ∫ (x : ℝ), phi x * (P.g (P.a + x) - P.a) ^ 2
    refine (abs_of_nonneg (sub_nonneg.2 this)).trans_le ?_
    --> ⊢ (∫ (x : ℝ), phi x * (P.g (P.a + x) - P.a) ^ 2) - ∫ (x : ℝ) in a..b, phi x * (P.g (P.a + x) - P.a) ^ 2 ≤ 1 / 262144
    have := far_risk P.sol R.val (R.pos.trans (by norm_num)) (add_zero a ▸ R.a0) R.b0
    --> this : risk P.g P.a ≤ (∫ (z : ℝ) in a..b, phi z * (P.g (P.a + z) - P.a) ^ 2) + 5e-7
    rw [risk] at this; /-> this : ∫ (z : ℝ), phi z * (P.g (P.a + z) - P.a) ^ 2 ≤ (∫ (z : ℝ) in a..b, phi z * (P.g (P.a + z) - P.a) ^ 2) + 5e-7 -/ linarith
  --> ⊢ p * P.H = part P 0 0 p q a b + p * (P.H - ∫ (z : ℝ) in a..b, phi z * P.e z ^ 2) + q * -∫ (z : ℝ) in 0 + a..0 + b, phi z * (P.e z ^ 2 * z - 2 * P.e z)
  · simp only [part, term, if_true, zero_add, mul_add, mul_left_comm (phi _)]
    --> ⊢ p * P.H = (∫ (z : ℝ) in a..b, p * (phi z * P.e z ^ 2) + q * (phi z * (P.e z ^ 2 * z - 2 * P.e z))) + … + q * -∫ (z : ℝ) in a..b, phi z * (P.e z ^ 2 * z - 2 * P.e z)
    rw [intervalIntegral.integral_add (LocB.intervalIntegrable (by fun_prop)) (LocB.intervalIntegrable (by fun_prop)),
      intervalIntegral.integral_const_mul, intervalIntegral.integral_const_mul]; /-> ⊢ p * P.H = ((p * ∫ (x : ℝ) in a..b, phi x * P.e x ^ 2) + q * ∫ (x : ℝ) in a..b, phi x * (P.e x ^ 2 * x - 2 * P.e x)) + … + … -/ ring

theorem Range.secant (R : Range P d a b) (hd : d ≠ 0) (p : ℝ) : ∃ u v, |u| ≤ 1 / 262144 ∧ |v| ≤ 1 / 262144 ∧
    (X P d / d - 17) / 8 = part P 1 d p d⁻¹ a b + (u + v * Real.exp (d * (p + 1 / 2 * d))) * d⁻¹ := by
  have he := P.tame_e; have := he.locB
  --> he : Tame P.e;  this : LocB P.e
  have h1 := far_err (w := P.a + d) (v := P.a) (F := fun z => (z * (P.e (d + z) - 2 * d) - 2) * P.e (d + z)) P.sol R.val
    (by grw [add_sub_cancel_left, abs_add_le, R.abs_d, R.pos]; norm_num) (by fun_prop) 260 3600 0 (fun z h7 hz => by
      --> z : ℝ;  h7 : 7 ≤ |z|;  hz : |P.g (P.a + d + z) - P.a| ≤ 60 * |z|
      --> ⊢ |(z * (P.e (d + z) - 2 * d) - 2) * P.e (d + z)| ≤ 260 * |z| ^ 2 + 3600 * |z| ^ 3 + 0 * |z| ^ 4
      replace hz : |P.e (d + z)| ≤ 60 * |z| := by rwa [Pt.e, ← add_assoc]
      grw [abs_mul, abs_sub, abs_mul, abs_sub, abs_mul, abs_two, hz, hz, R.abs_d]; /-> ⊢ (|z| * (60 * |z| + 2 * 2) + 2) * (60 * |z|) ≤ 260 * |z| ^ 2 + 3600 * |z| ^ 3 + 0 * |z| ^ 4 -/ linear_combination 20 * |z| * h7 + 20 * abs_nonneg z)
    (by norm_num) (by norm_num) (by linarith [R.a0, R.d0] : a ≤ -7) R.b0
  --> h1 : |(∫ (z : ℝ), phi z * ((z * (P.e (d + z) - 2 * d) - 2) * P.e (d + z))) - ∫ (z : ℝ) in a..b, phi z * ((z * (P.e (d + z) - 2 * d) - 2) * P.e (d + z))| ≤ (260 / 49 + 3600 / 7 + 0) * 672e-11
  refine ⟨_, _, h1.trans (by norm_num), (abs_neg _).ge.trans R.force, ?_⟩
  --> ⊢ (X P d / d - 17) / 8 = part P 1 d p d⁻¹ a b + (((∫ (z : ℝ), phi z * ((z * (P.e (d + z) - 2 * d) - 2) * P.e (d + z))) - ∫ (z : ℝ) in a..b, phi z * ((z * (P.e (d + z) - 2 * d) - 2) * P.e (d + z))) + (∫ (z : ℝ) in d + a..d + b, phi z * (P.e z ^ 2 * z - 2 * P.e z)) * Real.exp (d * (p + 1 / 2 * d))) * d⁻¹
  have h2 : ∫ z, phi z * ((z * (P.e (d + z) - 2 * d) - 2) * P.e (d + z)) = risk' P.g (P.a + d) - 2 * d := by
    refine Eq.trans (congrArg _ (funext fun z => ?_)) ((Pf.Phi_eq (b := P.a) (d := d) P.sol.g_lin.tame (j := 1) (by decide)).symm.trans ?_) <;>
      norm_num [Pf.Phi, Pf.poly, Pf.he, Pt.e, add_assoc, -mul_eq_mul_left_iff] <;> ring
  have h3 : d * part P 1 d p d⁻¹ a b = (∫ z in a..b, phi z * ((z * (P.e (d + z) - 2 * d) - 2) * P.e (d + z))) -
      Real.exp (d * (p + 1 / 2 * d)) * ∫ z in d + a..d + b, phi z * (P.e z ^ 2 * z - 2 * P.e z) := by
    simp only [part, ← intervalIntegral.integral_comp_add_left, ← intervalIntegral.integral_const_mul]
    --> ⊢ ∫ (x : ℝ) in a..b, d * (phi x * term 1 d p d⁻¹ x (P.e (d + x))) = … - ∫ (x : ℝ) in a..b, Real.exp (d * (p + 1 / 2 * d)) * (phi (d + x) * (P.e (d + x) ^ 2 * (d + x) - 2 * P.e (d + x)))
    rw [← intervalIntegral.integral_sub (LocB.intervalIntegrable (by fun_prop)) (LocB.intervalIntegrable (by fun_prop))]
    --> ⊢ … = ∫ (x : ℝ) in a..b, phi x * ((x * (P.e (d + x) - 2 * d) - 2) * P.e (d + x)) - …
    congr 1; ext z
    --> z : ℝ
    --> ⊢ d * (phi z * term 1 d p d⁻¹ z (P.e (d + z))) = phi z * ((z * (P.e (d + z) - 2 * d) - 2) * P.e (d + z)) - Real.exp (d * (p + 1 / 2 * d)) * (phi (d + z) * (P.e (d + z) ^ 2 * (d + z) - 2 * P.e (d + z)))
    rw [term, if_neg one_ne_zero, if_pos rfl, phi_eq_mul_exp z (d + z),
      show d * (p - z) = d * (p + 1 / 2 * d) + (z ^ 2 - (d + z) ^ 2) / 2 by ring, Real.exp_add]
    --> ⊢ d * (phi z * ((1 - Real.exp (d * (p + 1 / 2 * d)) * Real.exp ((z ^ 2 - (d + z) ^ 2) / 2)) * d⁻¹ * … - (P.e (d + z) + 2 * z) * P.e (d + z))) = phi z * ((z * (P.e (d + z) - 2 * d) - 2) * P.e (d + z)) - Real.exp (d * (p + 1 / 2 * d)) * (phi z * Real.exp ((z ^ 2 - (d + z) ^ 2) / 2) * (P.e (d + z) ^ 2 * (d + z) - 2 * P.e (d + z)))
    field_simp; /-> ⊢ P.e (d + z) * ((1 - Real.exp (d * (p * 2 + d) / 2) * …) * ((d + z) * P.e (d + z) - 2) - d * (P.e (d + z) + 2 * z)) = P.e (d + z) * (z * (P.e (d + z) - d * 2) - 2 - Real.exp (d * (p * 2 + d) / 2) * … * ((d + z) * P.e (d + z) - 2)) -/ ring
  rw [h2, eq_div_of_mul_eq hd ((mul_comm ..).trans h3), X]; /-> ⊢ ((d + 8 * risk' P.g (P.a + d)) / d - 17) / 8 = ((∫ (z : ℝ) in a..b, …) - Real.exp (d * (p + 1 / 2 * d)) * ∫ (z : ℝ) in d + a..d + b, phi z * (P.e z ^ 2 * z - 2 * P.e z)) / d + ((risk' P.g (P.a + d) - 2 * d - …) + …) * d⁻¹ -/ linear_combination 17 / 8 * mul_inv_cancel₀ hd

theorem Range.third (R : Range P d a b) : |third P d - part P 2 d (-2 * d) 0 a b| ≤ 1 / 1024 := by
  have he := P.tame_e
  --> he : Tame P.e
  simp only [Curve.third, part, term, Nat.reduceEqDiff, if_false]
  --> ⊢ |(∫ (z : ℝ), phi z * (z * (z ^ 2 - 3) * (P.e (d + z) ^ 2 + -2 * d * P.e (d + z)) - 6 * (z ^ 2 - 1) * P.e (d + z))) - ∫ (z : ℝ) in a..b, phi z * (z * (z ^ 2 - 3) * (P.e (d + z) ^ 2 + -2 * d * P.e (d + z)) - 6 * (z ^ 2 - 1) * P.e (d + z))| ≤ 1 / 1024
  refine far_five (by fun_prop) (fun z h7 => ?_) (by linarith [R.a0, R.d0]) R.b0
  --> z : ℝ;  h7 : 7 ≤ |z|
  --> ⊢ |z * (z ^ 2 - 3) * (P.e (d + z) ^ 2 + -2 * d * P.e (d + z)) - 6 * (z ^ 2 - 1) * P.e (d + z)| ≤ 1700 * |z| ^ 5
  have h1 : |P.e (d + z)| ≤ 40 * |z| := by grw [Pt.e, err_le P.sol R.val, sub_self, abs_zero, abs_add_le, R.pos, R.abs_d]; /-> ⊢ 0 + 256 + 2 * (2 + |z|) + 5.14 ≤ 40 * |z| -/ linarith
  have h2 := pow_le_pow_left₀ (by norm_num) h7 2
  --> h2 : 7 ^ 2 ≤ |z| ^ 2
  have h3 : |z ^ 2 - 3| ≤ |z| ^ 2 ∧ |z ^ 2 - 1| ≤ |z| ^ 2 := by simp only [abs_le]; /-> ⊢ (-|z| ^ 2 ≤ z ^ 2 - 3 ∧ z ^ 2 - 3 ≤ |z| ^ 2) ∧ -|z| ^ 2 ≤ z ^ 2 - 1 ∧ z ^ 2 - 1 ≤ |z| ^ 2 -/ and_intros <;> linarith only [h2, sq_abs z]
  grw [abs_sub]; simp only [abs_mul]
  --> ⊢ |z| * |z ^ 2 - 3| * |P.e (d + z) ^ 2 + -2 * d * P.e (d + z)| + |6| * |z ^ 2 - 1| * |P.e (d + z)| ≤ 1700 * |z| ^ 5
  grw [h3.1, h3.2, abs_add_le]; simp only [abs_mul, abs_pow, abs_neg, Nat.abs_ofNat]
  --> ⊢ |z| * |z| ^ 2 * (|P.e (d + z)| ^ 2 + 2 * |d| * |P.e (d + z)|) + 6 * |z| ^ 2 * |P.e (d + z)| ≤ 1700 * |z| ^ 5
  grw [h1, R.abs_d]
  --> ⊢ |z| * |z| ^ 2 * ((40 * |z|) ^ 2 + 2 * 2 * (40 * |z|)) + 6 * |z| ^ 2 * (40 * |z|) ≤ 1700 * |z| ^ 5
  linear_combination (100 * |z| ^ 4 + 540 * |z| ^ 3) * h7 + 3540 * |z| ^ 2 * abs_nonneg z

/-! ### The lower bound on the risk of a landing -/

def bell (z : ℝ) : ℝ := Real.exp (4 - 1 / 2 * z * z)

theorem bell_eq (z : ℝ) : bell z = phi z * (Real.exp 4 * Real.sqrt (2 * Real.pi)) := by
  rw [bell, phi, show 4 - 1 / 2 * z * z = -z ^ 2 / 2 + 4 by ring, Real.exp_add]; /-> ⊢ Real.exp (-z ^ 2 / 2) * Real.exp 4 = Real.exp (-z ^ 2 / 2) / √(2 * Real.pi) * (Real.exp 4 * √(2 * Real.pi)) -/ field_simp

theorem lift_le {z x0 x1 w0 w1 t : ℝ} (b0 : 0 ≤ b) (b1 : b ≤ bell z) (ht : t ∈ Icc 0 1)
    (h0 : w0 ≤ b * (2 - Real.exp (x0 * (1 / 2 * x0 - z)))) (h1 : w1 ≤ b * (2 - Real.exp (x1 * (1 / 2 * x1 - z))))
    (hx : x = (1 - t) * x0 + t * x1) (v : ℝ) :
    ((1 - t) * w0 + t * w1) * v ^ 2 - 2 * b * x * v ≤ bell (z - x) * (v - x) ^ 2 := by
  have t0 := ht.1; have t1 := sub_nonneg.2 ht.2
  --> t0 : 0 ≤ t;  t1 : 0 ≤ 1 - t
  have h2 := (convexOn_exp.2 (mem_univ (x0 * (1 / 2 * x0 - z))) (mem_univ (x1 * (1 / 2 * x1 - z))) t1 t0 (sub_add_cancel ..)).trans'
    (Real.exp_le_exp (x := x * (1 / 2 * x - z)) |>.2 (by
      --> ⊢ x * (1 / 2 * x - z) ≤ (1 - t) • (x0 * (1 / 2 * x0 - z)) + t • (x1 * (1 / 2 * x1 - z))
      rw [hx, smul_eq_mul, smul_eq_mul]; /-> ⊢ ((1 - t) * x0 + t * x1) * (1 / 2 * ((1 - t) * x0 + t * x1) - z) ≤ (1 - t) * (x0 * (1 / 2 * x0 - z)) + t * (x1 * (1 / 2 * x1 - z)) -/ linear_combination t * (1 - t) / 2 * sq_nonneg (x0 - x1)))
  --> h2 : Real.exp (x * (1 / 2 * x - z)) ≤ (1 - t) • Real.exp (x0 * (1 / 2 * x0 - z)) + t • Real.exp (x1 * (1 / 2 * x1 - z))
  have e : bell z = bell (z - x) * Real.exp (x * (1 / 2 * x - z)) := by rw [bell, bell, ← Real.exp_add]; congr 1; /-> ⊢ 4 - 1 / 2 * z * z = 4 - 1 / 2 * (z - x) * (z - x) + x * (1 / 2 * x - z) -/ ring
  have hk := Real.exp_pos (x * (1 / 2 * x - z))
  --> hk : 0 < Real.exp (x * (1 / 2 * x - z))
  generalize Real.exp (x * (1 / 2 * x - z)) = k at h2 e hk
  --> k : ℝ;  h2 : k ≤ (1 - t) • Real.exp (x0 * (1 / 2 * x0 - z)) + t • Real.exp (x1 * (1 / 2 * x1 - z))
  --> e : bell z = bell (z - x) * k;  hk : 0 < k
  obtain ⟨c, rfl⟩ : ∃ c, c * k = b := ⟨_, div_mul_cancel₀ _ hk.ne'⟩
  --> ⊢ ((1 - t) * w0 + t * w1) * v ^ 2 - 2 * (c * k) * x * v ≤ bell (z - x) * (v - x) ^ 2
  have := nonneg_of_mul_nonneg_left b0 hk
  --> this : 0 ≤ c
  simp only [smul_eq_mul] at h2
  --> h2 : k ≤ (1 - t) * Real.exp (x0 * (1 / 2 * x0 - z)) + t * Real.exp (x1 * (1 / 2 * x1 - z))
  linear_combination v ^ 2 * ((1 - t) * h0 + t * h1 + c * k * h2) + (v - x) ^ 2 * le_of_mul_le_mul_right (b1.trans_eq e) hk +
    c * sq_nonneg (v - x - k * v)

def lift (ℓ p q y e : ℝ) : ℝ := (bell (y - ℓ) * (e - ℓ) ^ 2 - bell y * term 0 0 p q y e) / 16

theorem locB_lift (P : Pt) (ℓ p q : ℝ) : LocB fun y => lift ℓ p q y (P.e y) := by
  have := P.tame_e.locB; simp only [lift, bell, term, if_true]; /-> this : LocB P.e  ⊢ LocB fun y => (Real.exp (4 - 1 / 2 * (y - ℓ) * (y - ℓ)) * (P.e y - ℓ) ^ 2 - Real.exp (4 - 1 / 2 * y * y) * (p * P.e y ^ 2 + q * (P.e y ^ 2 * y - 2 * P.e y))) / 16 -/ fun_prop

theorem integral_lift (P : Pt) (ℓ p q a b : ℝ) : (∫ y in a..b, lift ℓ p q y (P.e y)) / 16 *
    (256 / (Real.exp 4 * Real.sqrt (2 * Real.pi))) ≤ risk P.g (P.a + ℓ) - part P 0 0 p q a b := by
  have he := P.tame_e
  --> he : Tame P.e
  have i : HasInt (fun y => phi (y - ℓ) * (P.e y - ℓ) ^ 2) (risk P.g (P.a + ℓ)) :=
    ⟨Tame.integrable_phi_sub (by fun_prop) ℓ, by simp only [integral_phi_shift, risk, Pt.e, sub_sub, add_assoc]⟩
  grw [← i.2, ← intervalIntegral_le_integral i.1 (fun y => by positivity) a b, part,
    ← intervalIntegral.integral_sub i.1.intervalIntegrable (locB_phi.mul (locB_term ..)).intervalIntegrable,
    ← intervalIntegral.integral_div, ← intervalIntegral.integral_mul_const]
  --> ⊢ ∫ (x : ℝ) in a..b, lift ℓ p q x (P.e x) / 16 * … ≤ ∫ (x : ℝ) in a..b, phi (x - ℓ) * (P.e x - ℓ) ^ 2 - phi x * term 0 0 p q x (P.e (0 + x))
  refine (intervalIntegral.integral_congr fun y _ => ?_).le
  --> y : ℝ;  x✝ : y ∈ uIcc a b
  --> ⊢ lift ℓ p q y (P.e y) / 16 * … = phi (y - ℓ) * (P.e y - ℓ) ^ 2 - phi y * term 0 0 p q y (P.e (0 + y))
  simp only [lift, bell_eq, zero_add]; field_simp; /-> ⊢ (phi (y - ℓ) * (P.e y - ℓ) ^ 2 - phi y * term 0 0 p q y (P.e y)) * 256 = (phi (y - ℓ) * (P.e y - ℓ) ^ 2 - phi y * term 0 0 p q y (P.e y)) * 16 ^ 2 -/ ring

end

end W.Ct.Curve

end

section -- Final.L.Ct.Round



/-! The second half of `round`. Owner: helper5. -/

namespace W.Ct.Rd

open Numerics Set Curve

noncomputable section

variable {P : Pt} {c d e p q t v w x y z ξ ℓ x0 x1 : ℝ} {n h i j k A B D E X0 X1 Y Z : ℕ} {ok : Prop} [Decidable ok]

structure Half (P : Pt) (n h : ℕ) : Prop where
  val : value ≤ 0.2343
  pos : |P.a| ≤ 256
  seen : ∀ y Y, y ∊ Y → P.e y ∊ rd_seen n h Y
  H : P.H ∊ ct_st n (2 + h) 1
  T : P.T ∊ ct_st n (2 + h) 2
  ℓ : P.ℓ ∊ ct_st n (2 + h) 4
  ℓ_le : P.ℓ ≤ 64
  saved : P.area / 16 ∊ rd_saved n h

/-! ### Integrals -/

theorem mem_err (h : |x| ≤ 1 / 262144) : x ∊ ct_cm1_262144to1_262144 :=
  mem_cm1_262144to1_262144 ((neg_div ..).trans_le (neg_le_of_abs_le h)) (le_of_abs_le h)

theorem mem_hint : (k * 8192 : ℕ) / 1048576 - 1 ∊ ct_hint k := by rw [ct_hint]; /-> ⊢ ↑(k * 8192) / 1048576 - 1 ∊ ct_sub (ct_pt (k * 8192)) ct_c1 -/ iv

theorem mem_both (ha : x ∊ A) (hb : x ∊ B) : x ∊ if ok then A else ct_meet A B := mem_ite (fun _ => ha) fun _ => mem_meet ha hb

theorem mem_term (hz : z ∊ Z) (hw : w ∊ Y) (hd : d ∊ D) (hp : p ∊ A) (hq : q ∊ B) (he : e ∊ E) :
    w / 16 * term k d p q z e ∊ ct_term k Z Y D A B E := by
  rw [ct_term, term]; split_ifs <;> iv <;> ring

variable (F : Half P n h)

include F

theorem Half.term1 (hd : d ∊ D) (hp : p ∊ A) (hq : q ∊ B) : 16 * part P k d p q (point i) (point (i + 1)) ∊ rd_term1 n h k D A B i := by
  have (w : ℝ) (a : ℕ) : OrdConnected {x | w * x ∊ a} := ordConnected_iff_uIcc_subset.2 fun x hx z hz y hy =>
    (connected a).uIcc_subset (x := w * x) (y := w * z) hx hz (mem_uIcc_iff.2 (by linear_combination w ^ 2 * mem_uIcc_iff.1 hy))
  obtain ⟨c, hc, e⟩ := Rb.exists_mean (this _ _) locB_phi (locB_term P k d p q) phi_pos fun z hz =>
    mem_term (mem_span (i := i) hz) (.prob (i := i)) hd hp hq (F.seen _ _ (hd.add (mem_span hz)))
  --> c : ℝ
  --> hc : c ∈ {x | (256 * ∫ (z : ℝ) in point i..point (i + 1), phi z) / 16 * x ∊ ct_term k (ct_span i) (ct_prob i) D A B (rd_seen n h (ct_add D (ct_span i)))}
  --> e : ∫ (x : ℝ) in point i..point (i + 1), phi x * term k d p q x (P.e (d + x)) = (∫ (x : ℝ) in point i..point (i + 1), phi x) * c
  rw [rd_term1, part, e]; /-> ⊢ 16 * ((∫ (x : ℝ) in point i..point (i + 1), phi x) * c) ∊ ct_term k (ct_span i) (ct_prob i) D A B (rd_seen n h (ct_add D (ct_span i))) -/ exact mem_of_eq _ hc (by ring)

theorem Half.integral {R : ℝ → Prop} (k l : ℕ) (hd : d ∊ D) (hp : p ∊ A) (hq : q ∊ B)
    (h1 : ∀ a b, Range P d a b → R (part P k d p q a b)) (x : ℝ) (h0 : R x) : ∃ x, x ∊ rd_integral n h k l D A B ∧ R x := by
  suffices ∀ i m, ∃ x, x ∊ rd_quadrature n h k i m D A B ∧ R x by rw [rd_integral]; /-> this : ∀ (i m : ℕ), ∃ x, x ∊ rd_quadrature n h k i m D A B ∧ R x  ⊢ ∃ x, x ∊ rd_quadrature n h k (ct_first l + ct_below l (ct_sub ct_cm7 D)) (ct_count l - ct_below l (ct_sub ct_cm7 D)) D A B ∧ R x -/ exact this ..
  intro i m
  --> i m : ℕ
  rw [rd_quadrature]
  refine iteInduction (motive := fun a => ∃ x, x ∊ a ∧ R x) (fun g => ⟨_, mem_of_eq _ (mem_total (by decide) fun _ _ => F.term1 hd hp hq) ?_,
    h1 _ _ ⟨F.val, F.pos, Mem.c0.le hd g.1, hd.le .c2 g.2.1, (Mem.point.add hd).le .cm7 g.2.2.1, Mem.c7.le .point g.2.2.2⟩⟩)
    fun _ => ⟨x, mem_fail, h0⟩
  --> g : ct_gt ct_c0 D = 0 ∧ ct_gt D ct_c2 = 0 ∧ ct_gt (ct_add (ct_point i) D) ct_cm7 = 0 ∧ ct_gt ct_c7 (ct_point (i + m)) = 0
  --> ⊢ part P k d p q (point i) (point (i + m)) = (∑ i_1 ∈ Finset.range m, 16 * part P k d p q (point (i + i_1)) (point (i + i_1 + 1))) / ↑16
  rw [← Finset.mul_sum, Nat.cast_ofNat, mul_div_cancel_left₀ _ (OfNat.ofNat_ne_zero _)]
  --> ⊢ … = ∑ i_1 ∈ Finset.range m, …
  exact Rb.int_split (locB_phi.mul (locB_term ..)) (fun j => point (i + j)) m

theorem Half.secant (hd : d ∊ D) (h0 : d ≠ 0) : X P d / d ∊ rd_secant n h D k := by
  obtain ⟨p, hp⟩ : ∃ p, p ∊ ct_pivot k D := by rw [ct_pivot]; /-> ⊢ ∃ p, p ∊ ct_low (ct_sub (ct_imin (ct_mul ct_c4 (ct_hint k)) (ct_imin (ct_sub (ct_mul ct_c6 (ct_inv D)) ct_c7) (ct_mul ct_c3_2 (ct_inv D)))) D) -/ exact ⟨_, .low⟩
  obtain ⟨x, hx, u, v, hu, hv, e⟩ := F.integral (R := fun x => ∃ u v, |u| ≤ 1 / 262144 ∧ |v| ≤ 1 / 262144 ∧
    (X P d / d - 17) / 8 = x + (u + v * Real.exp (d * (p + 1 / 2 * d))) * d⁻¹) 1 (ct_par n (6 + h)) hd hp hd.inv
    (fun _ _ R => R.secant h0 p) ((X P d / d - 17) / 8) ⟨0, 0, by simp⟩
  --> x : ℝ;  hx : x ∊ rd_integral n h 1 (ct_par n (6 + h)) D (ct_pivot k D) (ct_inv D);  u v : ℝ
  --> hu : |u| ≤ 1 / 262144;  hv : |v| ≤ 1 / 262144
  --> e : (X P d / d - 17) / 8 = x + (u + v * Real.exp (d * (p + 1 / 2 * d))) * d⁻¹
  rw [rd_secant]
  --> ⊢ X P d / d ∊ ct_add ct_c17 (ct_mul ct_c8 (ct_add (rd_integral n h 1 (ct_par n (6 + h)) D (ct_pivot k D) (ct_inv D)) (ct_mul (ct_add ct_cm1_262144to1_262144 (ct_mul ct_cm1_262144to1_262144 (ct_ex (ct_mul D (ct_add (ct_pivot k D) (ct_mul ct_c1_2 D)))))) (ct_inv D))))
  exact mem_of_eq _ (.add .c17 (.mul .c8 (hx.add (((mem_err hu).add ((mem_err hv).mul (hd.mul (hp.add (.mul .c1_2 hd))).ex)).mul hd.inv))))
    (by linear_combination 8 * e)

omit F in
theorem Half.linear (F : Half P n 1) (hp : p ∊ A) (hq : q ∊ B) : p * P.H ∊ rd_linear n A B := by
  obtain ⟨x, hx, u, v, hu, hv, e⟩ := F.integral (R := fun x => ∃ u v, |u| ≤ 1 / 262144 ∧ |v| ≤ 1 / 262144 ∧ p * P.H = x + p * u + q * v)
    0 (ct_par n 1) .c0 hp hq (fun _ _ R => R.linear p q) (p * P.H) ⟨0, 0, by simp⟩
  --> x : ℝ;  hx : x ∊ rd_integral n 1 0 (ct_par n 1) ct_c0 A B;  u v : ℝ;  hu : |u| ≤ 1 / 262144
  --> hv : |v| ≤ 1 / 262144;  e : p * P.H = x + p * u + q * v
  rw [rd_linear, e]; /-> ⊢ x + p * u + q * v ∊ ct_add (ct_add (rd_integral n 1 0 (ct_par n 1) ct_c0 A B) (ct_mul A ct_cm1_262144to1_262144)) (ct_mul B ct_cm1_262144to1_262144) -/ exact (hx.add (hp.mul (mem_err hu))).add (hq.mul (mem_err hv))

/-! ### Small moves -/

theorem Half.sec (hk : k - 1 < rd_nd n h) (hc : c = rd_dd n / 1048576) (c0 : 0 < c) :
    ∃ s, s ∊ rd_sec n h (k - 1) ∧ X P (k * c) = k * c * s := by
  have key {k} (hk : k < rd_nd n h) : X P ((k + 1) * c) / ((k + 1) * c) ∊ rd_sec n h k := by
    have {j} := F.secant (k := j) (d := (k + 1) * c) (D := ct_pt (k * rd_dd n + rd_dd n)) (by iv; push_cast [hc]; ring) (by positivity)
    --> this : ∀ {j : ℕ}, X P ((↑k + 1) * c) / ((↑k + 1) * c) ∊ rd_secant n h (ct_pt (k * rd_dd n + rd_dd n)) j
    rw [rd_sec, if_pos hk]; /-> ⊢ X P ((↑k + 1) * c) / ((↑k + 1) * c) ∊ if ct_par n (20 + 2 * h) = ct_par n (21 + 2 * h) then (fun p => rd_secant n h (ct_pt (k * rd_dd n + rd_dd n)) p) (ct_par n (20 + 2 * h)) else ct_meet ((fun p => rd_secant n h (ct_pt (k * rd_dd n + rd_dd n)) p) (ct_par n (20 + 2 * h))) ((fun p => rd_secant n h (ct_pt (k * rd_dd n + rd_dd n)) p) (ct_par n (21 + 2 * h))) -/ exact mem_both this this
  refine ⟨_, key hk, ?_⟩
  --> ⊢ X P (↑k * c) = ↑k * c * (X P ((↑(k - 1) + 1) * c) / ((↑(k - 1) + 1) * c))
  cases k
  --> hk : 0 - 1 < rd_nd n h  ⊢ X P (↑0 * c) = ↑0 * c * (X P ((↑(0 - 1) + 1) * c) / ((↑(0 - 1) + 1) * c))
  · rw [Nat.cast_zero, zero_mul, zero_mul, X_zero]
  --> hk : n✝ + 1 - 1 < rd_nd n h
  --> ⊢ X P (↑(n✝ + 1) * c) = ↑(n✝ + 1) * c * (X P ((↑(n✝ + 1 - 1) + 1) * c) / ((↑(n✝ + 1 - 1) + 1) * c))
  · rw [Nat.add_sub_cancel, Nat.cast_succ, mul_div_cancel₀ _ (by positivity)]

theorem Half.bend (hk : k < rd_nd n h) (hd : d ∊ ct_cell (rd_dd n) k) : 4 * (rd_dd n / 1048576) * third P d ∊ rd_bend n h k := by
  obtain ⟨x, hx, e⟩ := F.integral (R := fun x => |third P d - x| ≤ 1 / 1024) 2 (ct_par n (8 + h)) hd (.mul .cm2 hd) .c0
    (fun _ _ R => R.third) (third P d) (by simp)
  --> x : ℝ
  --> hx : x ∊ rd_integral n h 2 (ct_par n (8 + h)) (ct_cell (rd_dd n) k) (ct_mul ct_cm2 (ct_cell (rd_dd n) k)) ct_c0
  --> e : |third P d - x| ≤ 1 / 1024
  have := mem_cm1_1024to1_1024 ((neg_div ..).trans_le (neg_le_of_abs_le e)) (le_of_abs_le e)
  --> this : third P d - x ∊ ct_cm1_1024to1_1024
  rw [rd_bend, if_pos hk]; iv; /-> ⊢ 4 * (↑(rd_dd n) / 1048576) * third P d = 4 * (↑(rd_dd n) / 1048576) * (x + (third P d - x)) -/ rw [add_sub_cancel]

omit F in
theorem mem_between (hx : x ∊ A) (hy : y ∊ B) (hc : c ∊ D) (ht : t ∊ E) (t0 : 0 ≤ t) (t1 : t ≤ 1) (k : ℕ) :
    ∃ r, r ∊ ct_between A B D k E ∧ (k + t) * r = (1 - t) * k * x + t * (k + 1) * y - c * t * (1 - t) := by
  have hk : k ∊ ct_pt (k * 1048576) := by iv; push_cast; /-> ⊢ ↑k = ↑k * 1048576 / 1048576 -/ ring
  have hw := Mem.c1.ite (p := k = 0) ((hk.add .c1).mul (Mem.c1.sub (hk.mul (hk.add ht).inv)))
  --> hw : (if k = 0 then 1 else (↑k + 1) * (1 - ↑k * (↑k + t)⁻¹)) ∊ if k = 0 then ct_c1 else ct_mul (ct_add (ct_pt (k * 1048576)) ct_c1) (ct_sub ct_c1 (ct_mul (ct_pt (k * 1048576)) (ct_inv (ct_add (ct_pt (k * 1048576)) E))))
  generalize e : ite (k = 0) (1 : ℝ) _ = w at hw
  --> w : ℝ;  e : (if k = 0 then 1 else (↑k + 1) * (1 - ↑k * (↑k + t)⁻¹)) = w
  --> hw : w ∊ if k = 0 then ct_c1 else ct_mul (ct_add (ct_pt (k * 1048576)) ct_c1) (ct_sub ct_c1 (ct_mul (ct_pt (k * 1048576)) (ct_inv (ct_add (ct_pt (k * 1048576)) E))))
  obtain ⟨w0, w1, e⟩ : 0 ≤ w ∧ w ≤ 1 ∧ (k + t) * w = t * (k + 1) := by
    split_ifs at e with h
    --> h : k = 0;  e : 1 = w
    · simp [← e, h]
    --> h : ¬k = 0;  e : (↑k + 1) * (1 - ↑k * (↑k + t)⁻¹) = w
    have h0 : 0 < k + t := by positivity
    have e : (k + t) * w = t * (k + 1) := by rw [← e]; /-> ⊢ (↑k + t) * ((↑k + 1) * (1 - ↑k * (↑k + t)⁻¹)) = t * (↑k + 1) -/ linear_combination -(k + 1 : ℝ) * k * mul_inv_cancel₀ h0.ne'
    exact ⟨nonneg_of_mul_nonneg_right (by rw [e]; positivity) h0, le_of_mul_le_mul_left (by linear_combination e + (k : ℝ) * t1) h0, e⟩
  rw [ct_between]
  exact ⟨_, (hx.lerp hy hw w0 w1).sub (hc.mul ((hw.mul (.sub .c1 ht)).mul (hk.add .c1).inv)), by
    --> ⊢ (↑k + t) * (x + (y - x) * w - c * (w * (1 - t) * (↑k + 1)⁻¹)) = …
    linear_combination (y - x - c * (1 - t) * (k + 1 : ℝ)⁻¹) * e - c * t * (1 - t) * mul_inv_cancel₀ (k.cast_add_one_ne_zero (R := ℝ))⟩

theorem Half.cover (hb : IsBest P.g (P.a + x) (P.a + d)) (hn : 0 < rd_nd n h * rd_dd n) (h0 : 0 ≤ d)
    (h1 : d ≤ (rd_nd n h * rd_dd n : ℕ) / 1048576) :
    ∃ u < rd_nd n h * rd_fine n, d ∊ rd_move n u ∧ x ∊ rd_state n h u ∧ ∃ r, r ∊ rd_ratio n h u ∧ x = d * r := by
  obtain ⟨hn, hd⟩ := CanonicallyOrderedAdd.mul_pos.1 hn
  --> hn : 0 < rd_nd n h;  hd : 0 < rd_dd n
  have hf : 0 < rd_fine n := by rw [rd_fine]; /-> ⊢ 0 < ct_par n 11 + 1 -/ exact Nat.add_one_pos _
  have f0 := (Nat.cast_pos (α := ℝ)).2 hf
  --> f0 : 0 < ↑(rd_fine n)
  obtain ⟨c, hc, c0⟩ : ∃ c : ℝ, c = rd_dd n / 1048576 ∧ 0 < c := ⟨_, rfl, by positivity⟩
  obtain ⟨k, hk, t, ⟨t0, t1⟩, rfl⟩ := exists_frac hn c0 h0 (by rwa [hc, ← mul_div_assoc, ← Nat.cast_mul])
  --> k : ℕ;  hk : k < rd_nd n h;  t : ℝ;  t0 : 0 ≤ t;  t1 : t ≤ 1
  --> hb : IsBest P.g (P.a + x) (P.a + (↑k + t) * c);  h0 : 0 ≤ (↑k + t) * c
  --> h1 : (↑k + t) * c ≤ ↑(rd_nd n h * rd_dd n) / 1048576
  --> ⊢ ∃ u < rd_nd n h * rd_fine n, (↑k + t) * c ∊ rd_move n u ∧ x ∊ rd_state n h u ∧ ∃ r, r ∊ rd_ratio n h u ∧ x = (↑k + t) * c * r
  obtain ⟨j, hj, s, ⟨s0, s1⟩, e⟩ := exists_frac hf (inv_pos.2 f0) t0 (by rwa [mul_inv_cancel₀ f0.ne'])
  --> j : ℕ;  hj : j < rd_fine n;  s : ℝ;  e : t = (↑j + s) * (↑(rd_fine n))⁻¹;  s0 : 0 ≤ s;  s1 : s ≤ 1
  obtain ⟨u, uk, uj⟩ : ∃ u, u / rd_fine n = k ∧ u % rd_fine n = j := ⟨_, (Nat.div_mod_unique hf).2 ⟨rfl, hj⟩⟩
  have ht : t ∊ rd_frac n j := by
    have : j + s ∊ ct_cell 1048576 j := by apply mem_cell <;> push_cast; linear_combination s0; /-> ⊢ ↑j + s ≤ (↑j + 1) * 1048576 / 1048576 -/ linear_combination s1
    rw [rd_frac, e]; iv; push_cast; /-> ⊢ (↑j + s) * (↑(rd_fine n))⁻¹ = (↑j + s) * (↑(rd_fine n) * 1048576 / 1048576)⁻¹ -/ ring
  have hm : (k + t) * c ∊ rd_move n u := by rw [rd_move, uk, uj, hc]; iv; push_cast; /-> ⊢ (↑k + t) * (↑(rd_dd n) / 1048576) = (↑k * 1048576 / 1048576 + t) * (↑(rd_dd n) / 1048576) -/ ring
  obtain ⟨θ, hθ, e⟩ := X_chord P (a := k * c) (x := (k + t) * c) (b := (k + 1) * c) ⟨by linear_combination c * t0, by linear_combination c * t1⟩
  --> θ : ℝ;  hθ : θ ∈ Icc (↑k * c) ((↑k + 1) * c)
  --> e : ((↑k + 1) * c - ↑k * c) * X P ((↑k + t) * c) = ((↑k + 1) * c - (↑k + t) * c) * X P (↑k * c) + ((↑k + t) * c - ↑k * c) * X P ((↑k + 1) * c) - 8 * third P θ * (((↑k + 1) * c - ↑k * c) * ((↑k + 1) * c - (↑k + t) * c) * ((↑k + t) * c - ↑k * c) / 2)
  obtain ⟨r0, h0, e0⟩ := F.sec (Nat.sub_lt_of_lt hk) hc c0
  --> r0 : ℝ;  h0 : r0 ∊ rd_sec n h (k - 1);  e0 : X P (↑k * c) = ↑k * c * r0
  obtain ⟨r1, h1, e1⟩ := F.sec (k := k + 1) (by rwa [Nat.add_sub_cancel]) hc c0
  --> r1 : ℝ;  h1 : r1 ∊ rd_sec n h (k + 1 - 1);  e1 : X P (↑(k + 1) * c) = ↑(k + 1) * c * r1
  rw [Nat.add_sub_cancel] at h1
  --> h1 : r1 ∊ rd_sec n h k
  rw [Nat.cast_succ] at e1
  --> e1 : X P ((↑k + 1) * c) = (↑k + 1) * c * r1
  rw [hc, ← mul_div_assoc, ← mul_div_assoc] at hθ
  --> hθ : θ ∈ Icc (↑k * ↑(rd_dd n) / 1048576) ((↑k + 1) * ↑(rd_dd n) / 1048576)
  obtain ⟨r, hr, er⟩ := mem_between h0 h1 (F.bend hk (mem_cell hθ.1 hθ.2)) ht t0 t1 k
  --> r : ℝ;  hr : r ∊ ct_between (rd_sec n h (k - 1)) (rd_sec n h k) (rd_bend n h k) k (rd_frac n j)
  --> er : (↑k + t) * r = (1 - t) * ↑k * r0 + t * (↑k + 1) * r1 - 4 * (↑(rd_dd n) / 1048576) * third P θ * t * (1 - t)
  rw [e0, e1, X_eq hb] at e
  --> e : ((↑k + 1) * c - ↑k * c) * x = ((↑k + 1) * c - (↑k + t) * c) * (↑k * c * r0) + ((↑k + t) * c - ↑k * c) * ((↑k + 1) * c * r1) - …
  rw [← hc] at er
  --> er : (↑k + t) * r = (1 - t) * ↑k * r0 + t * (↑k + 1) * r1 - 4 * c * third P θ * t * (1 - t)
  replace e : x = (k + t) * c * r := mul_left_cancel₀ c0.ne' (by linear_combination e - c ^ 2 * er)
  replace hr : r ∊ rd_ratio n h u := by rwa [rd_ratio, uk, uj]
  exact ⟨u, (Nat.div_lt_iff_lt_mul hf).1 (uk.trans_lt hk), hm, by rw [rd_state, e]; exact hm.mul hr, r, hr, e⟩

theorem Half.slopes (H : rd_slopes n h j = 0) (h0 : 0 < ξ) (h1 : ξ < P.T) (hc : ξ ∊ ct_cell (rd_s n) j)
    (ho : P.d ξ / ξ ∊ ct_slope n (2 + h) (rd_s n) j) : P.d ξ / ξ ∊ ct_box (n + 1) (2 + h) (6 + j) := by
  obtain ⟨T, hT, h2⟩ := F.T.le_high
  --> T : ℝ;  hT : T ∊ ct_high (ct_st n (2 + h) 2);  h2 : P.T ≤ T
  have hx := mem_of_eq _ (hc.imin hT) (min_eq_left (h1.le.trans h2)).symm
  --> hx : ξ ∊ ct_imin (ct_cell (rd_s n) j) (ct_high (ct_st n (2 + h) 2))
  have hd := mem_meet (mem_of_eq _ (ho.mul hx) (div_mul_cancel₀ _ h0.ne').symm) (mem_c0to1 (P.d_nonneg h0) (P.d_le_one h1))
  --> hd : P.d ξ ∊ ct_meet (ct_mul (ct_slope n (2 + h) (rd_s n) j) (ct_imin (ct_cell (rd_s n) j) (ct_high (ct_st n (2 + h) 2)))) ct_c0to1
  rw [rd_slopes, ite_eq_iff] at H
  obtain ⟨g, H⟩ | ⟨-, H⟩ := H
  swap; /-> H : ct_claim n (2 + h) (6 + j) (ct_slope n (2 + h) (rd_s n) j) = 0 -/ exact ho.claim H
  --> g : 0 < rd_nd n h * rd_dd n ∧ ct_gt (ct_meet (ct_mul (ct_slope n (2 + h) (rd_s n) j) (ct_imin (ct_cell (rd_s n) j) (ct_high (ct_st n (2 + h) 2)))) ct_c0to1) (ct_pt (rd_nd n h * rd_dd n)) = 0
  obtain ⟨u, hu, hm, hs, r, hr, e⟩ := F.cover (P.best ξ) g.1 (P.d_nonneg h0) (hd.le .pt g.2)
  --> u : ℕ;  hu : u < rd_nd n h * rd_fine n;  hm : P.d ξ ∊ rd_move n u;  hs : ξ ∊ rd_state n h u;  r : ℝ
  --> hr : r ∊ rd_ratio n h u;  e : ξ = P.d ξ * r
  replace H := of_sum_zero H hu
  rw [if_neg (not_or_intro (mem_meet hx hs).some (mem_meet hd hm).some)] at H
  --> H : ct_claim n (2 + h) (6 + j) (if ct_gt ct_c1 (rd_ratio n h u) = 0 then ct_meet (ct_slope n (2 + h) (rd_s n) j) (ct_inv (rd_ratio n h u)) else ct_slope n (2 + h) (rd_s n) j) = 0
  refine (mem_ite (fun _ => mem_meet ho (mem_of_eq _ hr.inv (eq_inv_of_mul_eq_one_left ?_))) fun _ => ho).claim H
  --> x✝ : ct_gt ct_c1 (rd_ratio n h u) = 0  ⊢ P.d ξ / ξ * r = 1
  rw [div_mul_eq_mul_div, ← e, div_self h0.ne']

/-! ### Distant landings -/

omit F

/-- `v` is above a chord from `A` to `B`. -/
def Above (t v : ℝ) (A B : ℕ) : Prop := ∃ x y, x ∊ A ∧ y ∊ B ∧ (1 - t) * x + t * y ≤ v

theorem above_guard (H : ok → Above t v A B) : Above t v (if ok then A else ct_fail) (if ok then B else ct_fail) := by
  split_ifs with h; /-> h : ok  ⊢ Above t v A B -/ exacts [H h, ⟨v, v, mem_fail, mem_fail, by linear_combination⟩]

theorem mem_bell (hz : z ∊ Z) : bell z ∊ ct_bell Z := by rw [ct_bell, bell]; /-> ⊢ Real.exp (4 - 1 / 2 * z * z) ∊ ct_ex (ct_sub ct_c4 (ct_mul (ct_mul ct_c1_2 Z) Z)) -/ iv

theorem above_lift (hy : y ∊ Y) (he : e ∊ E) (hd : d ∊ D) (h0 : x0 ∊ X0) (h1 : x1 ∊ X1) (hp : p ∊ A) (hq : q ∊ B) (ht : t ∈ Icc 0 1)
    (hl : ℓ - d = (1 - t) * x0 + t * x1) : Above t (lift ℓ p q y e) (ct_lift Y E D X0 A B) (ct_lift Y E D X1 A B) := by
  obtain ⟨b, hb, b1⟩ := (mem_bell (hy.sub hd)).low_le
  --> b : ℝ;  hb : b ∊ ct_low (ct_bell (ct_sub Y D));  b1 : b ≤ bell (y - d)
  have key {x Z} (hx : x ∊ Z) : ∃ w ≤ max b 0 * (2 - Real.exp (x * (1 / 2 * x - (y - d)))),
      (w * (e - d) ^ 2 - 2 * max b 0 * x * (e - d) - bell y * term 0 0 p q y e) / 16 ∊ ct_lift Y E D Z A B := by
    obtain ⟨w, hw, w1⟩ := ((hb.imax .c0).mul (.sub .c2 (hx.mul ((Mem.c1_2.mul hx).sub (hy.sub hd))).ex)).low_le
    --> w : ℝ
    --> hw : w ∊ ct_low (ct_mul (ct_imax (ct_low (ct_bell (ct_sub Y D))) ct_c0) (ct_sub ct_c2 (ct_ex (ct_mul Z (ct_sub (ct_mul ct_c1_2 Z) (ct_sub Y D))))))
    --> w1 : w ≤ max b 0 * (2 - Real.exp (x * (1 / 2 * x - (y - d))))
    exact ⟨w, w1, by rw [ct_lift, term, if_pos rfl]; iv (mem_bell hy); /-> ⊢ (… - bell y * (p * e ^ 2 + q * (e ^ 2 * y - 2 * e))) / 16 = ((w - bell y * (p + q * y)) * e + 2 * (q * bell y - w * d - max b 0 * x)) * (e / 16) + (w * d + 2 * max b 0 * x) * (d / 16) -/ ring⟩
  obtain ⟨_, w0, h0⟩ := key h0
  --> w0 : w✝ ≤ max b 0 * (2 - Real.exp (x0 * (1 / 2 * x0 - (y - d))))
  --> h0 : (w✝ * (e - d) ^ 2 - 2 * max b 0 * x0 * (e - d) - bell y * term 0 0 p q y e) / 16 ∊ ct_lift Y E D X0 A B
  obtain ⟨_, w1, h1⟩ := key h1
  --> w0 : w✝¹ ≤ max b 0 * (2 - Real.exp (x0 * (1 / 2 * x0 - (y - d))))
  --> h0 : (w✝¹ * (e - d) ^ 2 - 2 * max b 0 * x0 * (e - d) - bell y * term 0 0 p q y e) / 16 ∊ ct_lift Y E D X0 A B
  --> w1 : w✝ ≤ max b 0 * (2 - Real.exp (x1 * (1 / 2 * x1 - (y - d))))
  --> h1 : (w✝ * (e - d) ^ 2 - 2 * max b 0 * x1 * (e - d) - bell y * term 0 0 p q y e) / 16 ∊ ct_lift Y E D X1 A B
  have := lift_le le_sup_right (max_le b1 (Real.exp_nonneg _)) ht w0 w1 hl (e - d)
  --> this : ((1 - t) * w✝¹ + t * w✝) * (e - d) ^ 2 - 2 * max b 0 * (ℓ - d) * (e - d) ≤ bell (y - d - (ℓ - d)) * (e - d - (ℓ - d)) ^ 2
  rw [sub_sub_sub_cancel_right] at this
  --> this : … ≤ bell (y - ℓ) * (e - d - (ℓ - d)) ^ 2
  exact ⟨_, _, h0, h1, by rw [lift]; /-> ⊢ (1 - t) * ((w✝¹ * (e - d) ^ 2 - 2 * max b 0 * x0 * (e - d) - bell y * term 0 0 p q y e) / 16) + t * ((w✝ * (e - d) ^ 2 - 2 * max b 0 * x1 * (e - d) - bell y * term 0 0 p q y e) / 16) ≤ (bell (y - ℓ) * (e - ℓ) ^ 2 - bell y * term 0 0 p q y e) / 16 -/ linear_combination this / 16 + max b 0 * (e - d) / 8 * hl⟩

theorem of_leave (hx : x ∊ ct_st n h 4) (hy : y ∊ ct_st n h 2) (H : ct_leave n h A B = 0) (ha : x ∊ A) (hb : y ∊ B) :
    x ∊ ct_box (n + 1) h 4 ∧ y ∊ ct_box (n + 1) h 2 := by
  rw [ct_leave, if_neg (not_or_intro (mem_meet hx ha).some (mem_meet hy hb).some), Nat.add_eq_zero_iff] at H
  --> H : ct_claim n h 4 (ct_meet (ct_st n h 4) A) = 0 ∧ ct_claim n h 2 (ct_meet (ct_st n h 2) B) = 0
  exact H.imp (mem_meet hx ha).claim (mem_meet hy hb).claim

theorem mem_top (hx : x ∊ A) (H : x ≤ P.T) : P.T ∊ ct_hull A ct_c64 := hx.Icc .c64 H (by linear_combination P.T_le)

include F

theorem Half.rise (hd : d ∊ D) (h0 : x0 ∊ X0) (h1 : x1 ∊ X1) (hp : p ∊ A) (hq : q ∊ B) (ht : t ∈ Icc 0 1)
    (hl : ℓ - d = (1 - t) * x0 + t * x1) : Above t (risk P.g (P.a + ℓ) - P.H) (rd_rise n h D X0 A B) (rd_rise n h D X1 A B) := by
  rw [rd_rise, rd_rise]
  generalize ct_first _ = i, ct_count _ = m
  --> i m : ℕ  ⊢ (long)
  refine above_guard fun g => ?_
  --> g : ct_gt (ct_point i) ct_cm7 = 0 ∧ ct_gt ct_c7 (ct_point (i + m)) = 0  ⊢ (long)
  obtain ⟨u, v, hu, hv, e⟩ := Range.linear ⟨F.val, F.pos, le_rfl, zero_le_two, (add_zero _).trans_le (Mem.point.le .cm7 g.1), Mem.c7.le .point g.2⟩ p q
  --> u v : ℝ;  hu : |u| ≤ 1 / 262144;  hv : |v| ≤ 1 / 262144
  --> e : p * P.H = part P 0 0 p q (point i) (point (i + m)) + p * u + q * v  ⊢ (long)
  have cell (i) (g : ct_gt (ct_point i) (ct_point (i + 1)) = 0) : Above t (∫ y in point i..point (i + 1), lift ℓ p q y (P.e y))
      (ct_mul (ct_lift (ct_span i) (rd_seen n h (ct_span i)) D X0 A B) (ct_sub (ct_point (i + 1)) (ct_point i)))
      (ct_mul (ct_lift (ct_span i) (rd_seen n h (ct_span i)) D X1 A B) (ct_sub (ct_point (i + 1)) (ct_point i))) := by
    have (A B : ℕ) : OrdConnected {v | Above t v A B} := ⟨fun _ ⟨x, y, hx, hy, e⟩ _ _ _ h => ⟨x, y, hx, hy, e.trans h.1⟩⟩
    obtain ⟨c, ⟨x, y, hx, hy, hc⟩, e⟩ := Rb.exists_mean' (this _ _) (locB_lift P ℓ p q) fun y hy =>
      above_lift (mem_span (i := i) hy) (F.seen _ _ (mem_span hy)) hd h0 h1 hp hq ht hl
    --> c : ℝ;  e : ∫ (x : ℝ) in point i..point (i + 1), lift ℓ p q x (P.e x) = (point (i + 1) - point i) * c
    --> x y : ℝ;  hx : x ∊ ct_lift (ct_span i) (rd_seen n h (ct_span i)) D X0 A B
    --> hy : y ∊ ct_lift (ct_span i) (rd_seen n h (ct_span i)) D X1 A B;  hc : (1 - t) * x + t * y ≤ c
    have := sub_nonneg.2 (Mem.point.le .point g)
    --> this : 0 ≤ point (i + 1) - point i
    exact ⟨_, _, hx.mul (.sub .point .point), hy.mul (.sub .point .point), by linear_combination (point (i + 1) - point i) * hc - e⟩
  choose x y hx hy H using fun j => above_guard (cell (i + j))
  --> x y : ℕ → ℝ
  --> hx : ∀ (j : ℕ), x j ∊ if ct_gt (ct_point (i + j)) (ct_point (i + j + 1)) = 0 then ct_mul (ct_lift (ct_span (i + j)) (rd_seen n h (ct_span (i + j))) D X0 A B) (ct_sub (ct_point (i + j + 1)) (ct_point (i + j))) else ct_fail
  --> hy : ∀ (j : ℕ), y j ∊ if ct_gt (ct_point (i + j)) (ct_point (i + j + 1)) = 0 then ct_mul (ct_lift (ct_span (i + j)) (rd_seen n h (ct_span (i + j))) D X1 A B) (ct_sub (ct_point (i + j + 1)) (ct_point (i + j))) else ct_fail
  --> H : ∀ (j : ℕ), (1 - t) * x j + t * y j ≤ ∫ (y : ℝ) in point (i + j)..point (i + j + 1), lift ℓ p q y (P.e y)
  --> ⊢ (long)
  replace H := (Finset.sum_le_sum fun j _ => H j).trans_eq (Rb.int_split (locB_lift P ℓ p q) (fun j => point (i + j)) m).symm
  --> H : ∑ i ∈ Finset.range m, ((1 - t) * x i + t * y i) ≤ ∫ (x : ℝ) in point (i + 0)..point (i + m), lift ℓ p q x (P.e x)
  --> ⊢ (long)
  rw [Finset.sum_add_distrib, ← Finset.mul_sum, ← Finset.mul_sum, add_zero] at H
  --> H : (1 - t) * ∑ i ∈ Finset.range m, x i + t * ∑ i ∈ Finset.range m, y i ≤ ∫ (x : ℝ) in point i..point (i + m), lift ℓ p q x (P.e x)
  --> ⊢ (long)
  have hs : 256 / (Real.exp 4 * Real.sqrt (2 * Real.pi)) ∊ ct_bellScale := by rw [ct_bellScale]; /-> ⊢ 256 / (Real.exp 4 * √(2 * Real.pi)) ∊ ct_ofReal (256 / (Real.exp 4 * √(2 * Real.pi))) -/ exact .ofReal
  have {x Z} (hx : x ∊ Z) := (hx.mul hs).sub (((hp.mul (mem_err hu)).add (hq.mul (mem_err hv))).add ((Mem.c1.sub hp).mul F.H))
  --> this : ∀ {x : ℝ} {Z : ℕ}, x ∊ Z → x * (256 / (Real.exp 4 * √(2 * Real.pi))) - (p * u + q * v + (1 - p) * P.H) ∊ ct_sub (ct_mul Z ct_bellScale) (ct_add (ct_add (ct_mul A ct_cm1_262144to1_262144) (ct_mul B ct_cm1_262144to1_262144)) (ct_mul (ct_sub ct_c1 A) (ct_st n (2 + h) 1)))
  --> ⊢ (long)
  refine ⟨_, _, this (mem_total (by decide) fun j _ => hx j), this (mem_total (by decide) fun j _ => hy j), ?_⟩
  --> ⊢ (1 - t) * ((∑ i ∈ Finset.range m, x i) / ↑16 * (256 / (Real.exp 4 * √(2 * Real.pi))) - (p * u + q * v + (1 - p) * P.H)) + t * ((∑ i ∈ Finset.range m, y i) / ↑16 * (256 / (Real.exp 4 * √(2 * Real.pi))) - (p * u + q * v + (1 - p) * P.H)) ≤ risk P.g (P.a + ℓ) - P.H
  rw [Nat.cast_ofNat]
  --> ⊢ (1 - t) * ((∑ i ∈ Finset.range m, x i) / 16 * … - (p * u + q * v + (1 - p) * P.H)) + t * ((∑ i ∈ Finset.range m, y i) / 16 * … - (p * u + q * v + (1 - p) * P.H)) ≤ risk P.g (P.a + ℓ) - P.H
  linear_combination 256 / (Real.exp 4 * Real.sqrt (2 * Real.pi)) * H / 16 + integral_lift P ℓ p q (point i) (point (i + m)) + e

theorem Half.time (hd : d ∊ D) (h0 : x0 ∊ X0) (h1 : x1 ∊ X1) (ht : t ∈ Icc 0 1) (hl : P.ℓ - d = (1 - t) * x0 + t * x1)
    (p0 : 0 < d + x0) (p1 : x0 ≤ x1) : P.T ∊ ct_hull (ct_hull (rd_time n h D X0) (rd_time n h D X1)) ct_c64 := by
  rw [rd_time, rd_time]
  generalize ct_par n (24 + 2 * h) = i, ct_par n (25 + 2 * h) = j
  --> i j : ℕ
  --> ⊢ P.T ∊ ct_hull (ct_hull (ct_mul (ct_add (ct_add (rd_rise n h D X0 (ct_hint i) (ct_hint j)) (rd_saved n h)) (ct_by16 (ct_mul D (ct_add (ct_add D X0) X0)))) (ct_mul ct_c8 (ct_inv (ct_add D X0)))) (ct_mul (ct_add (ct_add (rd_rise n h D X1 (ct_hint i) (ct_hint j)) (rd_saved n h)) (ct_by16 (ct_mul D (ct_add (ct_add D X1) X1)))) (ct_mul ct_c8 (ct_inv (ct_add D X1))))) ct_c64
  obtain ⟨r0, r1, m0, m1, H⟩ := F.rise hd h0 h1 (mem_hint (k := i)) (mem_hint (k := j)) ht hl
  --> r0 r1 : ℝ;  m0 : r0 ∊ rd_rise n h D X0 (ct_hint i) (ct_hint j)
  --> m1 : r1 ∊ rd_rise n h D X1 (ct_hint i) (ct_hint j)
  --> H : (1 - t) * r0 + t * r1 ≤ risk P.g (P.a + P.ℓ) - P.H
  have {r x A B} (hr : r ∊ A) (hx : x ∊ B) := ((hr.add F.saved).add (hd.mul ((hd.add hx).add hx)).by16).mul (.mul .c8 (hd.add hx).inv)
  --> this : ∀ {r x : ℝ} {A B : ℕ}, r ∊ A → x ∊ B → (r + P.area / 16 + d * (d + x + x) / 16) * (8 * (d + x)⁻¹) ∊ ct_mul (ct_add (ct_add A (rd_saved n h)) (ct_by16 (ct_mul D (ct_add (ct_add D B) B)))) (ct_mul ct_c8 (ct_inv (ct_add D B)))
  refine mem_top (min_rec' (· ∊ _) (this m0 h0).left (this m1 h1).right) (le_of_forall_le fun T k => ?_)
  --> T : ℝ
  --> k : T ≤ min ((r0 + P.area / 16 + d * (d + x0 + x0) / 16) * (8 * (d + x0)⁻¹)) ((r1 + P.area / 16 + d * (d + x1 + x1) / 16) * (8 * (d + x1)⁻¹))
  --> ⊢ T ≤ P.T
  rw [le_min_iff, ← mul_assoc, ← mul_assoc, le_mul_inv_iff₀ p0, le_mul_inv_iff₀ (p0.trans_le (add_le_add le_rfl p1))] at k
  --> k : T * (d + x0) ≤ … * 8 ∧ T * (d + x1) ≤ … * 8
  have t0 := ht.1; have t1 := sub_nonneg.2 ht.2
  --> t0 : 0 ≤ t;  t1 : 0 ≤ 1 - t
  refine le_of_mul_le_mul_left ?_ (by linear_combination p0 + t * p1 - hl : 0 < P.ℓ)
  --> ⊢ P.ℓ * T ≤ P.ℓ * P.T
  linear_combination (1 - t) * k.1 + t * k.2 + 8 * H + 8 * P.energy + (T - d) * hl + sq_nonneg (P.ℓ - d) / 2

theorem Half.rest (hd : d ∊ D) (H : d ≤ P.ℓ) : P.T ∊ rd_rest n h D := by
  rw [rd_rest]
  --> ⊢ P.T ∊ if ct_gt ct_c1_2 D = 0 then ct_hull (ct_sub (ct_mul ct_c1_2 D) (ct_mul (ct_imax (ct_sub (ct_st n (2 + h) 1) (rd_saved n h)) ct_c0) (ct_mul ct_c8 (ct_inv D)))) ct_c64 else ct_fail
  refine mem_guard fun g => mem_top ((Mem.c1_2.mul hd).sub (((F.H.sub F.saved).imax .c0).mul (.mul .c8 hd.inv))) ?_
  --> g : ct_gt ct_c1_2 D = 0  ⊢ 1 / 2 * d - max (P.H - P.area / 16) 0 * (8 * d⁻¹) ≤ P.T
  have h0 := one_half_pos.trans_le (Mem.c1_2.le hd g)
  --> h0 : 0 < d
  have h1 := h0.trans_le H
  --> h1 : 0 < P.ℓ
  refine le_of_mul_le_mul_left ?_ h1
  --> ⊢ P.ℓ * (1 / 2 * d - max (P.H - P.area / 16) 0 * (8 * d⁻¹)) ≤ P.ℓ * P.T
  linear_combination P.ℓ / 2 * H + 8 * (max (P.H - P.area / 16) 0 * (one_le_div h0).2 H + le_max_left (P.H - P.area / 16) 0 +
    P.energy + risk_nonneg P.g (P.a + P.ℓ))

theorem Half.exits (H : rd_exits n h = 0) : P.ℓ ∊ ct_box (n + 1) (2 + h) 4 ∧ P.T ∊ ct_box (n + 1) (2 + h) 2 := by
  rw [rd_exits, Nat.add_eq_zero_iff, Nat.add_eq_zero_iff] at H
  generalize ct_par n (16 + h) = m at H
  --> m : ℕ
  --> H : (∑ u ∈ Finset.range (rd_nd n h * rd_fine n), ct_leave n (2 + h) (rd_move n u) (rd_state n h u) = 0 ∧ ∑ k ∈ Finset.range m, ct_leave n (2 + h) (ct_hull (rd_stop n h (2 * k)) (rd_stop n h (2 * k + 2))) (rd_climb n h k) = 0) ∧ ct_leave n (2 + h) (ct_hull (rd_stop n h (2 * m)) ct_c64) (if m = 0 then ct_st n (2 + h) 2 else rd_rest n h (rd_stop n h (2 * m))) = 0
  have leave {A B} := of_leave (A := A) (B := B) F.ℓ F.T
  --> leave : ∀ {A B : ℕ}, ct_leave n (2 + h) A B = 0 → P.ℓ ∊ A → P.T ∊ B → P.ℓ ∊ ct_box (n + 1) (2 + h) 4 ∧ P.T ∊ ct_box (n + 1) (2 + h) 2
  rcases lt_or_ge P.ℓ ((rd_nd n h * rd_dd n : ℕ) / 1048576) with h0 | h0
  --> h0 : P.ℓ < ↑(rd_nd n h * rd_dd n) / 1048576
  · obtain ⟨u, hu, hm, hs, -⟩ := F.cover P.best_ℓ ((Nat.cast_pos (α := ℝ)).1 (by linear_combination 1048576 * (h0 + P.ℓ_nonneg))) P.ℓ_nonneg h0.le
    --> u : ℕ;  hu : u < rd_nd n h * rd_fine n;  hm : P.ℓ ∊ rd_move n u;  hs : P.T ∊ rd_state n h u
    exact leave (of_sum_zero H.1.1 hu :) hm hs
  --> h0 : ↑(rd_nd n h * rd_dd n) / 1048576 ≤ P.ℓ
  obtain ⟨s, hs, s1⟩ := (mem_of_eq _ (F.ℓ.imax .pt) (max_eq_left h0).symm).low_le
  --> s : ℝ;  hs : s ∊ ct_low (ct_imax (ct_st n (2 + h) 4) (ct_pt (rd_nd n h * rd_dd n)));  s1 : s ≤ P.ℓ
  obtain ⟨c, hc, c0⟩ : ∃ c : ℝ, c = rd_de n / 1048576 ∧ 0 < c := ⟨_, rfl, by rw [rd_de]; /-> ⊢ 0 < ↑(ct_par n 12 + 1) / 1048576 -/ positivity⟩
  have stop (k : ℕ) : s + k * c ∊ rd_stop n h k := by rw [rd_stop, hc]; iv; push_cast; /-> ⊢ s + ↑k * (↑(rd_de n) / 1048576) = s + ↑k * ↑(rd_de n) / 1048576 -/ ring
  rcases le_or_gt (s + (2 * m : ℕ) * c) P.ℓ with h1 | h1
  --> h1 : s + ↑(2 * m) * c ≤ P.ℓ
  · exact leave H.2 ((stop _).Icc .c64 h1 F.ℓ_le) (mem_ite (fun _ => F.T) fun _ => F.rest (stop _) h1)
  --> h1 : P.ℓ < s + ↑(2 * m) * c
  push_cast at h1
  --> h1 : P.ℓ < s + 2 * ↑m * c
  obtain ⟨k, hk, t, ht, e⟩ := exists_frac (n := m) ((Nat.cast_pos (α := ℝ)).1 (pos_of_mul_pos_left (by linear_combination (h1 + s1) / 2) c0.le))
    (mul_pos two_pos c0) (sub_nonneg.2 s1) (by linear_combination h1)
  --> k : ℕ;  hk : k < m;  t : ℝ;  ht : t ∈ Icc 0 1;  e : P.ℓ - s = (↑k + t) * (2 * c)
  refine leave (of_sum_zero H.1.2 hk :) ((stop _).Icc (stop _) (by push_cast; /-> ⊢ s + 2 * ↑k * c ≤ P.ℓ -/ linear_combination 2 * c * ht.1 - e)
    (by push_cast; linear_combination 2 * c * ht.2 + e)) ?_
  --> ⊢ P.T ∊ rd_climb n h k
  replace hc := mem_of_eq _ .pt hc
  --> hc : c ∊ ct_pt (rd_de n)
  rw [rd_climb]
  --> ⊢ P.T ∊ if ct_gt ct_c1_2 (rd_stop n h (2 * k)) = 0 then ct_hull (ct_hull (rd_time n h (rd_stop n h (2 * k + 1)) (ct_neg (ct_pt (rd_de n)))) (rd_time n h (rd_stop n h (2 * k + 1)) (ct_pt (rd_de n)))) ct_c64 else ct_fail
  refine mem_guard fun g => F.time (stop _) hc.neg hc ht (by push_cast; linear_combination e) ?_ (neg_le_self c0.le)
  --> g : ct_gt ct_c1_2 (rd_stop n h (2 * k)) = 0  ⊢ 0 < s + ↑(2 * k + 1) * c + -c
  rw [Nat.cast_succ]; /-> ⊢ 0 < s + (↑(2 * k) + 1) * c + -c -/ linear_combination Mem.c1_2.le (stop _) g

end

end Rd

open Numerics Rd in
theorem Known.round {C : Cfg} {n : ℕ} (K : Known C n) (S : Seen C n) : Round C n := by
  have own {h} (hh : h < 2) : |(C.half (2 + h)).a| = |(C.well 1).a| ∧ (C.half (2 + h)).H = (C.well 1).H := by
    rw [C.half_own hh, Pt.side]; /-> ⊢ |(if h % 2 = 1 then C.well 1 else (C.well 1).neg).a| = |(C.well 1).a| ∧ (if h % 2 = 1 then C.well 1 else (C.well 1).neg).H = (C.well 1).H -/ split_ifs <;> simp
  have F {h} (hh : h < 2) : Half (C.half (2 + h)) n h :=
    have h6 : 2 + h < 6 := by omega
    ⟨C.hv, (own hh).1.trans_le C.abs_a, S.seen h hh, K.H _ h6, K.T _ h6, K.ℓ _ h6, K.ℓ_le _ h6, by rw [rd_saved]; /-> h : ℕ;  hh : h < 2;  h6 : 2 + h < 6  ⊢ (C.half (2 + h)).area / 16 ∊ ct_by16 (ct_swept n (2 + h) (ct_st n (2 + h) 2)) -/ exact (K.swept _ h6).by16⟩
  have force : 0 ∊ ct_meet (rd_force n) ct_c0 := by
    rw [rd_force, if_neg (by rw [rd_alive]; /-> ⊢ ¬ct_some (rd_omega n 0) * ct_some (rd_omega n 1) = 0 -/ exact Nat.mul_ne_zero (S.omega 0 two_pos).some (S.omega 1 one_lt_two).some)]
    --> ⊢ 0 ∊ ct_meet (rd_linear n ct_c0 ct_c1) ct_c0
    exact mem_meet (mem_of_eq _ ((F one_lt_two).linear .c0 .c1) (zero_mul _).symm) .c0
  have hazard : (C.well 1).H ∊ rd_hazard n := by
    have {k} : (C.well 1).H ∊ rd_height n k := by rw [rd_height]; /-> ⊢ (C.well 1).H ∊ rd_linear n ct_c1 (ct_hint k) -/ exact mem_of_eq _ ((F one_lt_two).linear .c1 mem_hint) (one_mul _).symm
    rw [rd_hazard, if_neg force.some]; /-> ⊢ (C.well 1).H ∊ ct_meet (ct_st n 3 1) (if ct_par n 18 = ct_par n 19 then rd_height n (ct_par n 18) else ct_meet (rd_height n (ct_par n 18)) (rd_height n (ct_par n 19))) -/ exact mem_meet (K.H 3 (by decide)) (mem_both this this)
  have e := (round_eq n).trans (if_neg (not_or_intro force.some hazard.some))
  --> e : ct_round n = 1 + ∑ h ∈ Finset.range 2, (ct_claim n (2 + h) 0 (ct_st n (2 + h) 0) + ct_claim n (2 + h) 1 (rd_hazard n) + ct_claim n (2 + h) 3 (ct_st n (2 + h) 3) + rd_exits n h + ct_claim n (2 + h) 5 (ct_meet (ct_st n (2 + h) 5) (ct_imax (ct_imin (rd_omega n h) ct_c16) ct_cm64)) + (ct_st n (2 + h) 2 - 18446744073709551615) + ∑ j ∈ Finset.range (ct_cells (rd_s n) (ct_st n (2 + h) 2)), rd_slopes n h j)
  refine ⟨fun H => Nat.one_ne_zero (Nat.eq_zero_of_add_eq_zero_right (e.symm.trans H)), fun H h hh => ?_⟩
  --> H : ct_round n = 1;  h : ℕ;  hh : h < 2  ⊢ C.Fits (2 + h) (ct_box (n + 1) (2 + h))
  have h6 : 2 + h < 6 := Nat.add_lt_add_left (hh.trans (by decide : 2 < 4)) 2
  replace H := of_sum_zero (Nat.add_eq_left.1 (e.symm.trans H)) hh
  --> H : ct_claim n (2 + h) 0 (ct_st n (2 + h) 0) + ct_claim n (2 + h) 1 (rd_hazard n) + ct_claim n (2 + h) 3 (ct_st n (2 + h) 3) + rd_exits n h + ct_claim n (2 + h) 5 (ct_meet (ct_st n (2 + h) 5) (ct_imax (ct_imin (rd_omega n h) ct_c16) ct_cm64)) + (ct_st n (2 + h) 2 - 18446744073709551615) + ∑ j ∈ Finset.range (ct_cells (rd_s n) (ct_st n (2 + h) 2)), rd_slopes n h j = 0
  iterate 6 rw [Nat.add_eq_zero_iff] at H
  --> H : (((((… = 0 ∧ ct_claim n (2 + h) 1 (rd_hazard n) = 0) ∧ … = 0) ∧ rd_exits n h = 0) ∧ … = 0) ∧ ct_st n (2 + h) 2 - 18446744073709551615 = 0) ∧ … = 0
  obtain ⟨⟨⟨⟨⟨⟨ha, hH⟩, hG⟩, hL⟩, hW⟩, hT⟩, hS⟩ := H
  --> hS : ∑ j ∈ Finset.range (ct_cells (rd_s n) (ct_st n (2 + h) 2)), rd_slopes n h j = 0
  --> hT : ct_st n (2 + h) 2 - 18446744073709551615 = 0
  --> hW : ct_claim n (2 + h) 5 (ct_meet (ct_st n (2 + h) 5) (ct_imax (ct_imin (rd_omega n h) ct_c16) ct_cm64)) = 0
  --> hL : rd_exits n h = 0;  hG : ct_claim n (2 + h) 3 (ct_st n (2 + h) 3) = 0
  --> ha : ct_claim n (2 + h) 0 (ct_st n (2 + h) 0) = 0;  hH : ct_claim n (2 + h) 1 (rd_hazard n) = 0
  refine ⟨fun k hk => ?_, fun j ξ c => ?_⟩
  --> k : ℕ;  hk : k < 6  ⊢ C.val (2 + h) k ∊ ct_box (n + 1) (2 + h) k
  · interval_cases k
    --> hk : 0 < 6  ⊢ C.val (2 + h) 0 ∊ ct_box (n + 1) (2 + h) 0
    exacts [(K.a _ h6).claim ha, (mem_of_eq _ hazard (own hh).2).claim hH, ((F hh).exits hL).2, (K.G _ h6).claim hG, ((F hh).exits hL).1,
      (mem_meet (K.ω h hh) (((S.omega h hh).imin .c16).imax .cm64)).claim hW |> (mem_of_eq _ · (by simp only [Cfg.val, Nat.add_sub_cancel_left]))]
  --> j : ℕ;  ξ : ℝ;  c : C.Cell (2 + h) j ξ  ⊢ (C.half (2 + h)).d ξ / ξ ∊ ct_box (n + 1) (2 + h) (6 + j)
  have hs : rd_s n = ct_step C.q := by rw [rd_s, K.job]
  rw [hs] at hS
  --> hS : ∑ j ∈ Finset.range (ct_cells (ct_step C.q) (ct_st n (2 + h) 2)), rd_slopes n h j = 0
  replace hT := Nat.le_of_sub_eq_zero hT
  --> hT : ct_st n (2 + h) 2 ≤ 18446744073709551615
  replace hS := of_sum_zero hS ((F hh).T.lt_cells hT step_pos (c.gt.trans c.lt))
  --> hS : rd_slopes n h j = 0
  exact (F hh).slopes hS (c.gt.trans_le' (by positivity)) c.lt (hs ▸ mem_cell c.gt.le c.le) (hs ▸ K.slope _ h6 j ξ c)

end W.Ct

end

section -- Final.L.Ct.Main




/-! The Contract step. See gen/Ct/NOTES.md. -/

namespace W.Ct

open Numerics

theorem step {i : ℕ} (H : Hyp) (hv : value ≤ 0.2343) (hi : i < kn_count) (hk : kn_kind i = 5) (ih : ∀ n, Know (Kn.rec (kn_src i n))) :
    Know (Kn.rec i) :=
  Tree.row (fun _ _ K => K.round K.seen) H hv hi hk ih

end W.Ct

end

section -- Final.Main






/-! The lower bound. gen/Final/build.sh adds `main`, with the digits of `gl_L`. -/

namespace W

open Numerics

theorem lower_of (Ev : Ev.Hyp) (Rb : Rb.Hyp) (Gl : Gl.Hyp) (Kn : Kn.Hyp) (Pf : Pf.Hyp) (St : St.Hyp) (Ct : Ct.Hyp) (Sg : Sg.Hyp)
    (Wk : Wk.Hyp) : Lower gl_L := by
  refine le_of_not_gt fun h => ?_
  --> h : value < gl_L  ⊢ False
  have hv := h.le.trans W.Wk.L_le
  --> hv : value ≤ 0.2343
  have C : Cover (sg_B / 32) (sg_A / 32) := W.St.cover St Pf hv (by norm_num [sg_B, st_B]) (by norm_num [sg_B, sg_A])
  refine W.Wk.sound Ev Rb Gl Wk h (fun i => ?_) (W.Sg.cover Sg C)
  --> i : ℕ  ⊢ i < kn_count → Know (W.Kn.rec i)
  induction i using Nat.strong_induction_on with | _ i ih
  --> ih : ∀ m < i, m < kn_count → Know (W.Kn.rec m)
  intro hi
  --> hi : i < kn_count
  have K (j) (hj : j < i) := ih j hj (hj.trans hi)
  --> K : ∀ j < i, Know (W.Kn.rec j)
  by_cases k0 : kn_kind i = 0
  --> k0 : kn_kind i = 0
  · exact W.St.step St Pf hv hi k0
  --> k0 : ¬kn_kind i = 0
  by_cases k5 : kn_kind i = 5
  --> k5 : kn_kind i = 5
  · exact W.Ct.step Ct hv hi k5 fun n => K _ (W.Kn.src_lt Kn k0 n)
  --> k5 : ¬kn_kind i = 5
  · exact W.Sg.step Sg Kn hv (fun _ => W.Pf.valid Pf hv) C hi k0 k5 K

theorem lower (h : Facts) : Lower gl_L := by
  unfold Facts at h
  obtain ⟨Ev, Rb, Gl, Kn, Pf, St, Ct, Sg, Wk, -⟩ := h
  --> Ev : ev_all = 1
  --> Rb : ∀ k < rb_count, rb_instOK (rb_head k 0) (rb_head k 1) (rb_head k 2) = 1 ∧ ∀ i < rb_head k 1 - 1, rb_linkOK (rb_head k 0 + i) = 1
  --> Gl : ∀ p < gl_count, gl_okPiece p (gl_piece p 0) = 1
  --> Kn : kn_kind 0 = 0 ∧ ∀ i < kn_count, kn_kind i ≠ 1 ∨ 0 < kn_nsrc i ∧ kn_data 0 (kn_src i 0) ≤ kn_data 0 i ∧ ∀ n < kn_nsrc i, kn_sub (kn_src i n) i = 1 ∧ (if n + 1 < kn_nsrc i then kn_data 0 (kn_src i (n + 1)) else kn_data 1 i) ≤ kn_data 1 (kn_src i n)
  --> Pf : (∀ r < 588, ∀ n < 546, ∀ c < 3, pf_entry r n c ≤ ↑(pf_T r n c)) ∧ (∀ n < 546, pf_F n + pf_T 1 n 0 ≤ 17179869184) ∧ ∀ p < pf_count, pf_okEnv p = 1 ∧ pf_okH p = 1 ∧ (∀ k < 97, pf_okPsi p k = 1 ∧ pf_okXi p k = 1) ∧ (32 < pf_head p 6 ∨ pf_okS p = 1 ∧ ∀ i < 32, pf_okCell p i = 1)
  --> St : st_all = 1
  --> Ct : (∀ n < ct_size 2, ct_node n = 0) ∧ ∀ i < kn_count, kn_kind i ≠ 5 ∨ ct_row i (ct_which i / 2) (ct_which i % 2) = 0
  --> Sg : 128 ≤ sg_B ∧ (∀ n < sg_size 1, sg_nodeOk n = 1) ∧ ∀ i < kn_count, sg_rowOk i = 1
  --> Wk : wk_all = 1
  exact lower_of Ev Rb Gl Kn Pf St Ct Sg Wk

end W

end
theorem main : Facts → Lower (0.23427733423478750041115978564115270525134273879264704944632372693615216633250078499081168303849198121426722566644588187295564078284593333926492211611073312206601514549857773884842664285892811837551184200310591279140496635085127778988894427761330394196622036987052825199519417604053508829145818529344719643) := by
  rw [← Numerics.gl_L.eq_1]; /-> ⊢ Facts → Lower Numerics.gl_L -/ exact W.lower
```

## Numerical facts for the upper bound

These assertions were checked in ball arithmetic. The proof assumes them, as the proposition `Facts` about exact real numbers, with their definitions in the namespace `Numerics`. A body of `...` stands for an array in the certificate.

```python
from chance import *
bits = 1152

# Ev: enclosures of Ref.val and Ref.res2 for polynomial references. See gen/Ev/NOTES.md.

# ---- The decoder. The proof treats all of this as opaque. ----
def ev_size(k: Nat) -> Nat: ...
def ev_byte(k: Nat) -> Nat: ...
def ev_len(k: Nat) -> Nat: ...
def ev_expo(k: Nat) -> Nat: ...
def ev_int(k: Nat) -> Nat: ...
def ev_rawp(k: Nat, r: Nat) -> Nat: ...
def ev_refp(k: Nat, e: Nat) -> Nat: ...
def ev_rulep(k: Nat, r: Nat) -> Nat: ...

ev_count = ev_size(0)
ev_rules = ev_size(1)

@table(ev_size(2))
def ev_start(k: Nat) -> Nat:
    return 0 if k == 0 else ev_start(k - 1) + ev_len(k - 1)

@table(ev_size(2))
def ev_num(k: Nat) -> Real:
    x = sum(real(ev_byte(ev_start(k) + j)) * real(256) ** j for j in range(ev_len(k))) / real(2) ** (ev_expo(k) // 2)
    return x if ev_expo(k) % 2 == 0 else -x

# Raw staircase r.
def ev_n(r: Nat) -> Nat:
    return ev_rawp(0, r)
def ev_yL(r: Nat) -> Real:
    return ev_num(ev_rawp(2, r))
def ev_yR(r: Nat) -> Real:
    return ev_num(ev_rawp(2, r) + 1)
def ev_T(r: Nat, i: Nat) -> Real:
    return ev_num(ev_rawp(2, r) + 2 + i) if i <= ev_n(r) else 0
def ev_deg(r: Nat, i: Nat) -> Nat:
    return ev_int(ev_rawp(1, r) + i + 1) - ev_int(ev_rawp(1, r) + i) if i < ev_n(r) else 0
def ev_c(r: Nat, i: Nat, k: Nat) -> Real:
    return ev_num(ev_rawp(2, r) + ev_int(ev_rawp(1, r) + i) + k) if k < ev_deg(r, i) else 0

# Reference e is raw ev_base(e) + ev_theta(e) * raw ev_dir(e). The rest are the claimed enclosures.
def ev_base(e: Nat) -> Nat:
    return ev_refp(0, e)
def ev_dir(e: Nat) -> Nat:
    return ev_refp(1, e)
def ev_theta(e: Nat) -> Real:
    return ev_num(ev_refp(2, e))
def ev_val(e: Nat) -> Real:
    return ev_num(ev_refp(2, e) + 1)
def ev_valErr(e: Nat) -> Real:
    return ev_num(ev_refp(2, e) + 2)
def ev_res2(e: Nat) -> Real:
    return ev_num(ev_refp(2, e) + 3)
def ev_res2Err(e: Nat) -> Real:
    return ev_num(ev_refp(2, e) + 4)

# Quadrature rule r.
def ev_small(k: Nat) -> Real:
    return 64 / real(2) ** k
def ev_N(r: Nat) -> Nat:
    return ev_rulep(0, r)
def ev_rho(r: Nat) -> Real:
    return ev_rulep(1, r) / 16
def ev_eps(r: Nat) -> Real:
    return ev_small(ev_rulep(2, r))
def ev_t(r: Nat, m: Nat) -> Real:
    return ev_num(ev_rulep(4, r) + m) if m % 2 == 0 else -ev_num(ev_rulep(4, r) + m - 1)
def ev_w(r: Nat, m: Nat) -> Real:
    return ev_num(ev_rulep(4, r) + m // 2 * 2 + 1)

# Hints for branch i, for panel p of y, and for both.
def ev_NP(e: Nat) -> Nat:
    return ev_refp(4, e)
def ev_A(e: Nat) -> Real:
    return ev_refp(5, e)
def ev_lam(e: Nat) -> Real:
    return ev_res2Err(e) / (2 * (ev_res2(e) + ev_res2Err(e)))
def ev_hb(e: Nat, k: Nat, i: Nat) -> Nat:
    return ev_int(ev_refp(3, e) + k * ev_n(ev_base(e)) + i)
def ev_hp(e: Nat, k: Nat, p: Nat) -> Nat:
    return ev_hb(e, 7, k * ev_NP(e) + p)
def ev_R(e: Nat, i: Nat) -> Real:
    return ev_hb(e, 0, i) / 256
def ev_Y(e: Nat, p: Nat) -> Real:
    return ev_yL(ev_base(e)) if p == 0 else ev_yR(ev_base(e)) if p == ev_NP(e) else ev_hp(e, 0, p) / 128 - 256
def ev_gam(e: Nat, p: Nat) -> Real:
    return ev_hp(e, 1, p) / 16 - 256
def ev_del(e: Nat, p: Nat) -> Real:
    return ev_small(ev_hp(e, 3, p))
def ev_J(e: Nat, k: Nat, p: Nat, i: Nat) -> Nat:
    return ev_hp(e, 4 + 2 * i + k, p) % 1024
def ev_L(e: Nat, k: Nat, p: Nat, i: Nat) -> Nat:
    return ev_hp(e, 4 + 2 * i + k, p) // 1024

@table(64)
def ev_big(l: Nat) -> Real:
    return 0 if 1152 <= 64 * l else real(2) ** (1152 + 8 - 64 * l) / 3

# ---- The algorithm, which lean/Ev/Algo.lean mirrors. ----

# x, rounded to l limbs.
def ev_cut(x: Real, l: Nat) -> Real:
    return x + ev_big(l) - ev_big(l)

ev_rt = 1 / sqrt(2 * pi)

def ev_bell(x: Real, l: Nat) -> Real:
    return exp(ev_cut(x * x * -0.5, l))

def ev_pX(x: Real, l: Nat) -> Real:
    return ev_bell(x / 4, l) * ev_rt / 4

# A bound for phi on the disc of radius r about s.
def ev_Phi(s: Real, r: Real) -> Real:
    return exp(ev_cut(abs(s) * r + (r * r - s * s) / 2, 1))

def ev_tr(x: Real, j: Nat) -> Real:
    return x ** j / factorial(j)

def ev_kap(g: Real, tau: Real, d: Real) -> Real:
    z = ev_cut(tau * d, 1)
    s = g * cos(ev_cut(min(z, pi), 1)) - d
    return min(s * exp(z), s * exp(-z))

def ev_ruleErr(r: Nat) -> Real:
    @table(ev_rulep(3, r), ev_N(r))
    def pw(k: Nat, m: Nat) -> Real:
        return ev_w(r, m) if k == 0 else pw(k - 1, m) * ev_t(r, m)
    return sum(abs((1 + (-1) ** k) / (k + 1) - sum(pw(k, m) for m in range(ev_N(r)))) / ev_rho(r) ** k for k in range(ev_rulep(3, r))) + 5 / ev_rho(r) ** ev_rulep(3, r) / (1 - 1 / ev_rho(r))

def ev_check(e: Nat) -> Nat:
    n = ev_n(ev_base(e))
    NP = ev_NP(e)
    A = ev_A(e)

    # The branches, and their moments.
    @table(n + 1)
    def T(i: Nat) -> Real:
        return ev_T(ev_base(e), i) + ev_theta(e) * ev_T(ev_dir(e), i)
    @table(n, ev_refp(7, e))
    def c(i: Nat, k: Nat) -> Real:
        return ev_c(ev_base(e), i, k) + ev_theta(e) * ev_c(ev_dir(e), i, k)
    def V(i: Nat, z: Real) -> Real:
        @table(ev_deg(ev_base(e), i) + 1)
        def hV(j: Nat) -> Real:
            return 0 if j == 0 else hV(j - 1) * z + c(i, ev_deg(ev_base(e), i) - j)
        return ev_cut(hV(ev_deg(ev_base(e), i)) - c(i, 0), ev_hb(e, 2, i))
    @table(n)
    def xm(i: Nat) -> Real:
        return (T(i) + T(i + 1)) / 2
    @table(n)
    def xw(i: Nat) -> Real:
        return (T(i + 1) - T(i)) / 2
    def x(i: Nat, m: Nat) -> Real:
        return xm(i) + xw(i) * ev_t(ev_hb(e, 1, i), m)
    @table(n, ev_refp(8, e))
    def v(i: Nat, m: Nat) -> Real:
        return V(i, ev_t(ev_hb(e, 1, i), m)) if m < ev_N(ev_hb(e, 1, i)) else 0
    @table(n, ev_refp(8, e))
    def wx(i: Nat, m: Nat) -> Real:
        return xw(i) * ev_w(ev_hb(e, 1, i), m) * ev_pX(x(i, m), ev_hb(e, 2, i)) if m < ev_N(ev_hb(e, 1, i)) else 0
    @table(n, ev_refp(8, e))
    def wb(i: Nat, m: Nat) -> Real:
        return wx(i, m) * ev_bell(v(i, m), ev_hb(e, 2, i))
    @table(n)
    def mass(i: Nat) -> Real:
        return sum(wx(i, m) for m in range(ev_N(ev_hb(e, 1, i))))
    @table(n)
    def EX(i: Nat) -> Real:
        return xw(i) * ev_eps(ev_hb(e, 1, i)) * (ev_Phi(xm(i) / 4, ev_rho(ev_hb(e, 1, i)) * xw(i) / 4) / 4)
    @table(n, ev_refp(9, e) + 2)
    def mu(i: Nat, j: Nat) -> Real:
        return sum(wb(i, m) * v(i, m) ** j for m in range(ev_N(ev_hb(e, 1, i)))) if j < ev_hb(e, 3, i) + 2 else 0
    @table(n, 3, ev_refp(9, e))
    def cc(i: Nat, k: Nat, j: Nat) -> Real:
        return (mu(i, j) if k == 0 else mu(i, j + 1) + c(i, 0) * mu(i, j) if k == 1 else mu(i, j + 2) + c(i, 0) * (2 * mu(i, j + 1) + c(i, 0) * mu(i, j))) / factorial(j)
    def ser(i: Nat, k: Nat, J: Nat, s: Real) -> Real:
        @table(J + 1)
        def hS(j: Nat) -> Real:
            return 0 if j == 0 else hS(j - 1) * s + cc(i, k, J - j)
        return hS(J)

    # The panels, and the posterior mean at their nodes.
    @table(NP)
    def ym(p: Nat) -> Real:
        return (ev_Y(e, p) + ev_Y(e, p + 1)) / 2
    @table(NP)
    def yw(p: Nat) -> Real:
        return (ev_Y(e, p + 1) - ev_Y(e, p)) / 2
    def y(p: Nat, m: Nat) -> Real:
        return ym(p) + yw(p) * ev_t(ev_hp(e, 2, p), m)
    def wy(p: Nat, m: Nat) -> Real:
        return yw(p) * ev_w(ev_hp(e, 2, p), m)
    def mi(p: Nat, i: Nat, k: Nat, z: Real) -> Real:
        s = ev_cut(z - c(i, 0), ev_L(e, 0, p, i))
        return ev_bell(s, ev_L(e, 0, p, i)) * ser(i, k, ev_J(e, 0, p, i), s)
    @table(NP, ev_refp(10, e), 3)
    def M(p: Nat, m: Nat, k: Nat) -> Real:
        return ev_rt * sum(0 if ev_J(e, 0, p, i) == 0 else mi(p, i, k, y(p, m)) for i in range(n)) if m < ev_N(ev_hp(e, 2, p)) else 0
    @table(NP, ev_refp(10, e))
    def G(p: Nat, m: Nat) -> Real:
        return M(p, m, 1) / M(p, m, 0) if m < ev_N(ev_hp(e, 2, p)) else 0

    # The errors.
    @table(NP, n)
    def PH(p: Nat, i: Nat) -> Real:
        return ev_Phi(ym(p) - c(i, 0), yw(p) + ev_R(e, i))
    def tr(k: Nat, p: Nat, i: Nat, r: Real) -> Real:
        return ev_tr(ev_cut((abs(ym(p) - c(i, 0)) + r) * ev_R(e, i), 1), ev_J(e, k, p, i))
    @table(NP)
    def EP(p: Nat) -> Real:
        return sum(PH(p, i) * (EX(i) + mass(i) * tr(0, p, i, yw(p))) for i in range(n))
    @table(2, n)
    def EY(k: Nat, i: Nat) -> Real:
        return 16 * A ** 2 * sum(yw(p) * (ev_del(e, p) * ev_Phi(ym(p) - c(i, 0), ev_rho(ev_hp(e, 2, p)) * yw(p) + ev_R(e, i)) + PH(p, i) * tr(k, p, i, yw(p))) for p in range(NP))
    def Z(p: Nat, i: Nat) -> Real:
        k = ev_kap(A - abs(ev_gam(e, p)), ev_rho(ev_hp(e, 2, p)) * yw(p), abs(c(i, 0) - ev_gam(e, p)) + ev_R(e, i))
        return ev_rt * mi(p, i, 0, ym(p)) * k - ev_Phi(ym(p) - c(i, 0), ev_R(e, i)) * (EX(i) + mass(i) * tr(0, p, i, 0)) * abs(k)

    # The residuals.
    def pT(i: Nat) -> Real:
        return ev_pX(T(i), 63) if 0 < i and i < n else 0
    def br(i: Nat) -> Real:
        J = ev_hb(e, 4, i)
        p0 = ev_hb(e, 5, i)
        @table(ev_hb(e, 6, i), ev_refp(10, e))
        def s(q: Nat, m: Nat) -> Real:
            return ev_cut(y(p0 + q, m) - c(i, 0), ev_L(e, 1, p0 + q, i)) if m < ev_N(ev_hp(e, 2, p0 + q)) else 0
        @table(ev_hb(e, 6, i), 3, ev_refp(10, e))
        def ga(q: Nat, k: Nat, m: Nat) -> Real:
            return ev_cut((G(p0 + q, m) - c(i, 0)) ** k, ev_L(e, 1, p0 + q, i))
        @table(ev_hb(e, 6, i), J, ev_refp(10, e))
        def pw(q: Nat, j: Nat, m: Nat) -> Real:
            return (wy(p0 + q, m) * ev_bell(s(q, m), ev_L(e, 1, p0 + q, i)) if j == 0 else pw(q, j - 1, m) * s(q, m)) if m < ev_N(ev_hp(e, 2, p0 + q)) and j < ev_J(e, 1, p0 + q, i) else 0
        @table(3, J + 4)
        def b(k: Nat, j: Nat) -> Real:
            return ev_rt * sum(sum(pw(p - p0, j, m) * ga(p - p0, k, m) for m in range(ev_N(ev_hp(e, 2, p)))) if j < ev_J(e, 1, p, i) else 0 for p in range(NP)) / factorial(j)
        def Q0(j: Nat) -> Real:
            return b(2, j) + (0 if j == 0 else -2 * b(1, j - 1) + (0 if j - 1 == 0 else b(0, j - 1 - 1)))
        @table(J + 3)
        def Q(j: Nat) -> Real:
            return (j + 1) * Q0(j + 1) - (0 if j == 0 else Q0(j - 1))
        def res(z: Real, u: Real) -> Real:
            @table(J + 4)
            def hQ(j: Nat) -> Real:
                return 0 if j == 0 else hQ(j - 1) * u + Q(J + 3 - j)
            return (c(i, 0) + u - z) / 8 + ev_bell(u, ev_hb(e, 2, i)) * hQ(J + 3)
        return sum(wx(i, m) * res(x(i, m), v(i, m)) ** 2 for m in range(ev_N(ev_hb(e, 1, i)))) + pT(i) * res(T(i), V(i, -1)) ** 2 + pT(i + 1) * res(T(i + 1), V(i, 1)) ** 2
    def cost(i: Nat, z: Real, u: Real) -> Real:
        return (u - z) ** 2 / 16 + ev_rt * sum(0 if ev_J(e, 1, p, i) == 0 else sum(wy(p, m) * ev_bell(y(p, m) - u, ev_L(e, 1, p, i)) * ev_cut(u - G(p, m), ev_L(e, 1, p, i)) ** 2 for m in range(ev_N(ev_hp(e, 2, p)))) for p in range(NP))

    val = sum(wx(i, m) * ((c(i, 0) + v(i, m) - x(i, m)) ** 2 / 16) for i in range(n) for m in range(ev_N(ev_hb(e, 1, i)))) + sum(wy(p, m) * (M(p, m, 2) - G(p, m) * (2 * M(p, m, 1) - G(p, m) * M(p, m, 0))) for p in range(NP) for m in range(ev_N(ev_hp(e, 2, p))))
    valErr = sum(EX(i) * (9 * A ** 2) + mass(i) * EY(0, i) for i in range(n))
    res2 = sum(br(i) for i in range(n)) + sum(pT(i + 1) * (cost(i, T(i + 1), c(i, 0) + V(i, 1)) - cost(i + 1, T(i + 1), c(i + 1, 0) + V(i + 1, -1))) ** 2 for i in range(n - 1))
    E2 = sum((mass(i) + pT(i) + pT(i + 1)) * (64 * EY(1, i)) ** 2 for i in range(n)) + sum(pT(i + 1) * (EY(1, i) + EY(1, i + 1)) ** 2 for i in range(n - 1))
    res2Quad = sum(EX(i) * (513 * A ** 2) ** 2 for i in range(n))
    res2Err = res2Quad + (ev_lam(e) * res2 + (1 + 1 / ev_lam(e)) * E2)

    def okB(i: Nat) -> Nat:
        return 1 if (ev_hb(e, 1, i) < ev_rules and T(i) < T(i + 1) and 0 < ev_deg(ev_base(e), i)
            and sum(abs(c(i, k + 1)) * ev_rho(ev_hb(e, 1, i)) ** (k + 1) for k in range(ev_deg(ev_base(e), i) - 1)) + 1 / 64 <= ev_R(e, i)
            and ev_R(e, i) <= 1 and abs(c(i, 0)) + 1 <= A and abs(c(i, 0) - xm(i)) + 1 + ev_rho(ev_hb(e, 1, i)) * xw(i) <= A
            and all(ev_J(e, 0, p, i) <= ev_hb(e, 3, i) and ev_J(e, 1, p, i) <= ev_hb(e, 4, i) and (ev_J(e, 1, p, i) == 0 or ev_hb(e, 5, i) <= p) for p in range(NP))) else 0
    def okP(p: Nat) -> Nat:
        return 1 if (ev_hp(e, 2, p) < ev_rules and ev_Y(e, p) < ev_Y(e, p + 1) and ev_eps(ev_hp(e, 2, p)) <= ev_del(e, p) and abs(ev_gam(e, p)) <= A and 0 < sum(Z(p, i) for i in range(n))
            and all(2 * EP(p) < ev_del(e, p) * M(p, m, 0) and abs(G(p, m)) <= A for m in range(ev_N(ev_hp(e, 2, p))))) else 0
    return 1 if (all(okB(i) == 1 for i in range(n)) and all(okP(p) == 1 for p in range(NP))
        and ev_Y(e, 0) == ev_yL(ev_base(e)) and ev_Y(e, NP) == ev_yR(ev_base(e)) and 0 < n and 0 < ev_lam(e)
        and abs(val - ev_val(e)) + valErr <= ev_valErr(e) and abs(res2 - ev_res2(e)) + res2Err <= ev_res2Err(e)) else 0

# The large references. A table that uses itself is filled in order, so their inner loops get all the cores.
def ev_large(N: Nat) -> Nat:
    @table(N + 1)
    def run(k: Nat) -> Nat:
        return 1 if k == 0 else run(k - 1) if ev_refp(6, k - 1) == 0 or ev_check(k - 1) == 1 else 0
    return run(N)

def ev_rule(r: Nat) -> Nat:
    return 1 if 1 < ev_rho(r) and all(abs(ev_t(r, m)) <= 1 and 0 <= ev_w(r, m) for m in range(ev_N(r))) and sum(ev_w(r, m) for m in range(ev_N(r))) <= 3 and ev_ruleErr(r) <= ev_eps(r) else 0

def ev_all() -> Nat:
    return ev_large(ev_count) if all(ev_rule(r) == 1 for r in range(ev_rules)) and all(ev_refp(6, e) != 0 or ev_check(e) == 1 for e in range(ev_count)) else 0

assert ev_all() == 1

# The upper bound: reference 0, and the cost beyond its cut-offs.
def up_T(i: Nat) -> Real:
    return ev_T(ev_base(0), i) + ev_theta(0) * ev_T(ev_dir(0), i)

up_X = 150.5
up_A = real(142)
up_D = real(38)
up_tail = 8 * up_A ** 2 * (ev_rt * ev_bell(up_D, 63) / up_D) + 2 * ((up_A ** 2 + 1) * (16 * ev_pX(up_X, 63) / up_X) + up_X * ev_pX(up_X, 63))

assert (0 < ev_count and all(abs(ev_c(ev_base(0), i, 0) + ev_theta(0) * ev_c(ev_dir(0), i, 0)) + 1 <= up_A for i in range(ev_n(ev_base(0))))
    and up_T(0) == -up_X and up_T(ev_n(ev_base(0))) == up_X and ev_yL(ev_base(0)) <= -(up_A + up_D) and up_A + up_D <= ev_yR(ev_base(0))
    and 0 < up_X and 0 < up_D and ev_val(0) + ev_valErr(0) + show(up_tail) <= 0.234277334234787500411159…(306 characters))
```

The certificate's arrays, by value or by size: ev_size = [1, 23, 7542]; ev_byte: 453188; ev_len: 7542; ev_int: 10570; ev_expo: 7542; ev_rawp = [[25, 0], [0, 26], [4050, 7534]]; ev_refp = [[0], [1], [7537], [27], [192], [191], [1], [162], [402], [245], [402]]; ev_rulep: 5 × 23.

The calls to `show` printed:

```text
[1.811645019197935578046221e-305 +/- 3.53e-331]
```

## Proof for the upper bound

What is the same as in the lower bound's proof, or nearly so, is left out.

```lean
-- Left out here: 419 repetitive declarations (phi, pX, risk, …, value_nonneg).
section
namespace W.Up
open MeasureTheory Finset
variable {R : Ref} {g : ℝ → ℝ} {A : ℝ}

theorem risk_le (hg : Tame g) {a b u B : ℝ} (hB : ∀ y, |u - g y| ≤ B) :
    risk g u ≤ riskT a b g u + B ^ 2 * (gtail (u - a) + gtail (b - u)) := by
  have := intervalIntegral_le_integral (F := fun y => phi (y - u) * (B ^ 2 - (u - g y) ^ 2))
    (Tame.integrable_phi_sub (by fun_prop) u)
    (fun y => mul_nonneg (phi_nonneg _) (sub_nonneg.2 (sq_le_sq' (abs_le.1 (hB y)).1 (abs_le.1 (hB y)).2))) a b
  --> this : ∫ (x : ℝ) in a..b, phi (x - u) * (B ^ 2 - (u - g x) ^ 2) ≤ ∫ (x : ℝ), phi (x - u) * (B ^ 2 - (u - g x) ^ 2)
  simp only [mul_sub] at this
  --> this : ∫ (x : ℝ) in a..b, phi (x - u) * B ^ 2 - phi (x - u) * (u - g x) ^ 2 ≤ ∫ (x : ℝ), phi (x - u) * B ^ 2 - phi (x - u) * (u - g x) ^ 2
  rw [intervalIntegral.integral_sub (LocB.intervalIntegrable (by fun_prop)) (LocB.intervalIntegrable (by fun_prop)),
    integral_sub (Tame.integrable_phi_sub (by fun_prop) u) (Tame.integrable_phi_sub (by fun_prop) u),
    ← risk_eq, ← riskT, integral_mul_const, integral_phi_sub, intervalIntegral.integral_mul_const,
    intervalIntegral.integral_comp_sub_right, intervalIntegral_phi, ← neg_sub u a, gtail_neg] at this
  --> this : (1 - gtail (u - a) - gtail (b - u)) * B ^ 2 - riskT a b g u ≤ 1 * B ^ 2 - risk g u
  linarith

theorem exists_glued (h : R.Reg) (hg : Tame g) (hA : ∀ i < R.n, ∀ x ∈ Set.Icc (R.T i) (R.T (i + 1)), |R.F i x| ≤ A)
    {k : ℕ} (hk : k ≤ R.n) : ∃ f : ℝ → ℝ, Tame f ∧ (∀ x, R.T k < x → f x = 0) ∧
      J f g = J (fun _ => 0) g + ∑ i ∈ range k, ∫ x in R.T i..R.T (i + 1),
        pX x * ((R.F i x - x) ^ 2 / 16 + risk g (R.F i x)) - pX x * ((0 - x) ^ 2 / 16 + risk g 0) := by
  induction k with
  --> hk : 0 ≤ R.n
  --> ⊢ ∃ f, Tame f ∧ (∀ (x : ℝ), R.T 0 < x → f x = 0) ∧ J f g = J (fun x => 0) g + ∑ i ∈ range 0, …
  | zero => exact ⟨fun _ => 0, by fun_prop, by simp, by simp⟩
  | succ k ih =>
    --> ih : k ≤ R.n → ∃ f, Tame f ∧ (∀ (x : ℝ), R.T k < x → f x = 0) ∧ J f g = J (fun x => 0) g + ∑ i ∈ range k, ∫ (x : ℝ) in R.T i..R.T (i + 1), pX x * ((R.F i x - x) ^ 2 / 16 + risk g (R.F i x)) - pX x * ((0 - x) ^ 2 / 16 + risk g 0)
    --> hk : k + 1 ≤ R.n
    --> ⊢ ∃ f, Tame f ∧ (∀ (x : ℝ), R.T (k + 1) < x → f x = 0) ∧ J f g = J (fun x => 0) g + ∑ i ∈ range (k + 1), …
    obtain ⟨f, hf, h0, hJ⟩ := ih (by omega)
    --> f : ℝ → ℝ;  hf : Tame f;  h0 : ∀ (x : ℝ), R.T k < x → f x = 0
    --> hJ : J f g = J (fun x => 0) g + ∑ i ∈ range k, ∫ (x : ℝ) in R.T i..R.T (i + 1), pX x * ((R.F i x - x) ^ 2 / 16 + risk g (R.F i x)) - pX x * ((0 - x) ^ 2 / 16 + risk g 0)
    have hT := h.T_lt k hk
    --> hT : R.T k < R.T (k + 1)
    have hf' : Tame fun x => if x ∈ Set.Ioc (R.T k) (R.T (k + 1)) then R.F k x else f x := by
      refine Tame.of_le (g := fun x => max A |f x|) (by fun_prop)
        (Measurable.ite measurableSet_Ioc (h.cont k hk).measurable hf.1) fun x => ?_
      --> x : ℝ  ⊢ |if x ∈ Set.Ioc (R.T k) (R.T (k + 1)) then R.F k x else f x| ≤ max A |f x|
      split_ifs with hx
      --> hx : x ∈ Set.Ioc (R.T k) (R.T (k + 1))  ⊢ |R.F k x| ≤ max A |f x|
      exacts [le_max_of_le_left (hA k hk x (Set.Ioc_subset_Icc_self hx)), le_max_right _ _]
    refine ⟨_, hf', fun x hx => by simp [hx.not_ge, h0 x (hT.trans hx)], ?_⟩
    --> ⊢ J (fun x => if x ∈ Set.Ioc (R.T k) (R.T (k + 1)) then R.F k x else f x) g = …
    rw [sum_range_succ, ← add_assoc, ← hJ, ← sub_eq_iff_eq_add', J, J,
      ← integral_sub (integrable_J hf' hg) (integrable_J hf hg), intervalIntegral.integral_of_le hT.le,
      ← integral_indicator measurableSet_Ioc]
    --> ⊢ ∫ (a : ℝ), pX a * (((if a ∈ Set.Ioc (R.T k) (R.T (k + 1)) then R.F k a else f a) - a) ^ 2 / 16 + risk g (if a ∈ Set.Ioc (R.T k) (R.T (k + 1)) then R.F k a else f a)) - pX a * ((f a - a) ^ 2 / 16 + risk g (f a)) = ∫ (x : ℝ), (Set.Ioc (R.T k) (R.T (k + 1))).indicator (fun x => pX x * ((R.F k x - x) ^ 2 / 16 + risk g (R.F k x)) - …) x ∂volume
    congr 1; ext x
    --> x : ℝ
    --> ⊢ pX x * (((if x ∈ Set.Ioc (R.T k) (R.T (k + 1)) then R.F k x else f x) - x) ^ 2 / 16 + risk g (if x ∈ Set.Ioc (R.T k) (R.T (k + 1)) then R.F k x else f x)) - pX x * ((f x - x) ^ 2 / 16 + risk g (f x)) = …
    rw [Set.indicator_apply]
    --> ⊢ … = if x ∈ Set.Ioc (R.T k) (R.T (k + 1)) then … else 0
    split_ifs with hx
    --> hx : x ∈ Set.Ioc (R.T k) (R.T (k + 1))
    --> ⊢ … - pX x * ((f x - x) ^ 2 / 16 + risk g (f x)) = pX x * ((R.F k x - x) ^ 2 / 16 + risk g (R.F k x)) - …
    · rw [h0 x hx.1]
    --> hx : x ∉ Set.Ioc (R.T k) (R.T (k + 1))
    --> ⊢ pX x * ((f x - x) ^ 2 / 16 + risk g (f x)) - pX x * ((f x - x) ^ 2 / 16 + risk g (f x)) = 0
    · exact sub_self _

theorem value_le_val (h : R.Reg) {X D : ℝ} (hA : ∀ i < R.n, ∀ x ∈ Set.Icc (R.T i) (R.T (i + 1)), |R.F i x| ≤ A)
    (h0 : R.T 0 = -X) (hn : R.T R.n = X) (hL : R.yL ≤ -(A + D)) (hR : A + D ≤ R.yR) (hX : 0 < X) (hD : 0 < D) :
    value ≤ R.val + 8 * A ^ 2 * (phi D / D) + 2 * ((A ^ 2 + 1) * (16 * pX X / X) + X * pX X) := by
  have hgA := Ev.post_le h hA
  --> hgA : ∀ (y : ℝ), |R.g y| ≤ A
  have hg := Tame.of_bounded h.continuous_g.measurable A hgA
  --> hg : Tame R.g
  obtain ⟨f, hf, -, hJ⟩ := exists_glued h hg hA le_rfl
  --> f : ℝ → ℝ;  hf : Tame f
  --> hJ : J f R.g = J (fun x => 0) R.g + ∑ i ∈ range R.n, ∫ (x : ℝ) in R.T i..R.T (i + 1), pX x * ((R.F i x - x) ^ 2 / 16 + risk R.g (R.F i x)) - pX x * ((0 - x) ^ 2 / 16 + risk R.g 0)
  have hε : 0 ≤ 8 * A ^ 2 * (phi D / D) := by positivity
  have h1 {u : ℝ} (hu : |u| ≤ A) : risk R.g u ≤ riskT R.yL R.yR R.g u + 8 * A ^ 2 * (phi D / D) := by
    have {t : ℝ} (ht : D ≤ t) : gtail t ≤ phi D / D := (gtail_anti ht).trans ((le_div_iff₀' hD).2 (mul_gtail_le D))
    grw [risk_le (a := R.yL) (b := R.yR) hg fun y => (abs_sub _ _).trans (add_le_add hu (hgA y)),
      this (t := u - R.yL) (by linarith [(abs_le.1 hu).1]), this (by linarith [(abs_le.1 hu).2])]
    --> ⊢ riskT R.yL R.yR R.g u + (A + A) ^ 2 * (phi D / D + phi D / D) ≤ …
    linarith
  generalize 8 * A ^ 2 * (phi D / D) = ε at hε h1
  --> ε : ℝ;  hε : 0 ≤ ε;  h1 : ∀ {u : ℝ}, |u| ≤ A → risk R.g u ≤ riskT R.yL R.yR R.g u + ε
  --> ⊢ value ≤ R.val + ε + 2 * ((A ^ 2 + 1) * (16 * pX X / X) + X * pX X)
  have h2 : risk R.g 0 ≤ A ^ 2 := (risk_le (a := 0) (b := 0) (B := A) hg (by simpa using hgA)).trans_eq
    (by norm_num [riskT, gtail_zero])
  have h3 : gtail (X / 4) ≤ 16 * pX X / X := by rw [le_div_iff₀' hX, pX]; /-> ⊢ X * gtail (X / 4) ≤ 16 * (phi (X / 4) / 4) -/ linarith [mul_gtail_le (X / 4)]
  have h4 : J (fun _ => 0) R.g = risk R.g 0 + 16 * (1 / 16) := by
    rw [← integral_pX_quad _ 0, J]; congr 1; ext x; /-> x : ℝ  ⊢ pX x * ((0 - x) ^ 2 / 16 + risk R.g 0) = pX x * (risk R.g 0 + 0 * x + 1 / 16 * x ^ 2) -/ ring
  --> h4 : J (fun x => 0) R.g = risk R.g 0 + 16 * (1 / 16)
  have h5 : J f R.g ≤ J (fun _ => 0) R.g +
      (R.val - ∫ x in R.T 0..R.T R.n, pX x * (risk R.g 0 - ε + 0 * x + 1 / 16 * x ^ 2)) := by
    rw [hJ, ← intervalIntegral.sum_integral_adjacent_intervals fun _ _ => LocB.intervalIntegrable (by fun_prop),
      Ref.val, ← sum_sub_distrib]
    --> ⊢ J (fun x => 0) R.g + ∑ i ∈ range R.n, ∫ (x : ℝ) in R.T i..R.T (i + 1), pX x * ((R.F i x - x) ^ 2 / 16 + risk R.g (R.F i x)) - pX x * ((0 - x) ^ 2 / 16 + risk R.g 0) ≤ J (fun x => 0) R.g + ∑ x ∈ range R.n, ((∫ (x_1 : ℝ) in R.T x..R.T (x + 1), pX x_1 * R.V x x_1) - ∫ (x : ℝ) in R.T x..R.T (x + 1), …)
    refine add_le_add le_rfl (sum_le_sum fun i hi => ?_)
    --> i : ℕ;  hi : i ∈ range R.n
    --> ⊢ … ≤ (∫ (x : ℝ) in R.T i..R.T (i + 1), pX x * R.V i x) - ∫ (x : ℝ) in R.T i..R.T (i + 1), …
    rw [mem_range] at hi
    --> hi : i < R.n
    have := h.cont i hi
    --> this : Continuous (R.F i)
    have := h.continuous_V hi
    --> this : Continuous (R.V i)
    rw [← intervalIntegral.integral_sub (LocB.intervalIntegrable (by fun_prop)) (LocB.intervalIntegrable (by fun_prop))]
    --> ⊢ … ≤ ∫ (x : ℝ) in R.T i..R.T (i + 1), pX x * R.V i x - …
    refine intervalIntegral.integral_mono_on (h.T_lt i hi).le (LocB.intervalIntegrable (by fun_prop))
      (LocB.intervalIntegrable (by fun_prop)) fun x hx => ?_
    --> x : ℝ;  hx : x ∈ Set.Icc (R.T i) (R.T (i + 1))
    --> ⊢ pX x * ((R.F i x - x) ^ 2 / 16 + risk R.g (R.F i x)) - pX x * ((0 - x) ^ 2 / 16 + risk R.g 0) ≤ pX x * R.V i x - pX x * (risk R.g 0 - ε + 0 * x + 1 / 16 * x ^ 2)
    rw [Ref.V]
    --> ⊢ … ≤ pX x * ((R.F i x - x) ^ 2 / 16 + riskT R.yL R.yR R.g (R.F i x)) - …
    linarith [mul_le_mul_of_nonneg_left (h1 (hA i hi x hx)) (pX_nonneg x)]
  --> h5 : J f R.g ≤ J (fun x => 0) R.g + (R.val - ∫ (x : ℝ) in R.T 0..R.T R.n, pX x * (risk R.g 0 - ε + 0 * x + 1 / 16 * x ^ 2))
  rw [intervalIntegral_pX_quad, h0, hn, neg_div, gtail_neg, pX_neg, h4] at h5
  --> h5 : J f R.g ≤ risk R.g 0 + 16 * (1 / 16) + (R.val - ((risk R.g 0 - ε + 16 * (1 / 16)) * (1 - gtail (X / 4) - gtail (X / 4)) + 16 * (0 + 1 / 16 * -X) * pX X - 16 * (0 + 1 / 16 * X) * pX X))
  have h6 := (gtail_pos (X / 4)).le
  --> h6 : 0 ≤ gtail (X / 4)
  have : (risk R.g 0 + 1) * gtail (X / 4) ≤ (A ^ 2 + 1) * (16 * pX X / X) := by gcongr
  linarith [value_le_J_of_tame hf hg, mul_nonneg hε h6]

end W.Up

end

section -- Up.Main



/-! The upper hand-in. gen/Ev/upper.py fills in the bound. -/

open W W.Ev Numerics in
theorem main : Facts → Upper (0.234277334234787500411159785641152705251342738792647049446323726936152166332500784990811683038491981214267225666445881872955640782845933339264922116110733122066015145498577738848426642858928118375511842003105912791404966350851277789888944277613303941966220369870528251995194176040535088291458185293447196650) := by
  rintro ⟨H, ⟨he, hA, h0, hn, hL, hR, hX, hD, hU⟩, -⟩
  have h := (Hyp.cert H he).1
  have := Up.value_le_val (reg H he) (fun i hi _ hx => ((h.branch i hi).F_le hx).trans (hA i hi)) h0 hn hL hR hX hD
  refine le_trans ?_ hU
  rw [up_tail, bell_eq, ← phi_eq, evpX_eq]
  linarith only [this, (abs_le.1 (sound H he).1).2]

end
```
